# Speed of an excited random walk on the square lattice: bounds proved in Lean

## Problem

A walk on the square lattice starts at the origin. From a site that it is visiting for the first time, it steps east, west, north or south with probabilities 0.6, 0.1, 0.2 and 0.1. From a site that it has visited before, the probabilities are 0.3, 0.1, 0.2 and 0.4. The number is its eastward speed: the limit of the expected first coordinate after n steps, divided by n.

## Result

The exact value is between 0.428594071873747685543688 and 0.428594072203252314456312. The gap is 7.7e-10 of its size.

## The claim in Lean 4

```lean
import Mathlib

namespace Problem

noncomputable section

abbrev Site := ℤ × ℤ

def step : Fin 4 → Site := ![(1, 0), (-1, 0), (0, 1), (0, -1)]

def firstVisit : Fin 4 → ℝ := ![6 / 10, 1 / 10, 2 / 10, 1 / 10]

def laterVisit : Fin 4 → ℝ := ![3 / 10, 1 / 10, 2 / 10, 4 / 10]

/-- The expected first coordinate after `n` more steps of a walk that is at `x`, and was earlier at
the sites of `past`. -/
def meanEnd : (n : ℕ) → (past : Finset Site) → (x : Site) → ℝ
  | 0, _, x => x.1
  | n + 1, past, x =>
    ∑ i, (if x ∈ past then laterVisit i else firstVisit i) * meanEnd n (insert x past) (x + step i)

end

end Problem

noncomputable def value : ℝ :=
  Filter.limsup (fun n : ℕ => Problem.meanEnd n ∅ (0, 0) / (n : ℝ)) Filter.atTop

def Lower (b : ℝ) : Prop := b ≤ value

def Upper (b : ℝ) : Prop := value ≤ b
```

## Numerical facts

The proof assumes some finite numerical facts, as the proposition `Facts`, with their definitions in the namespace `Numerics`. They were checked in ball arithmetic by a generated program, which isn't shown.

## Proof

These are the proof's source modules, each compiled separately. Generated modules, and some other modules and declarations, are left out, often including the final theorem. Some of these lemmas weren't needed in the end, and some belong to baselines or tests with numerical facts of their own. Only the facts behind the result above were checked. Comments that start with `-->` or `/->` are Lean's own output: what is new in the first goal and its hypotheses before the next tactic, apart from very long entries. In them, … is a subterm that hasn't changed since that goal or hypothesis was last shown.

```lean
section -- Base.Mix
/-! The walk seen from the walker forgets its past exponentially fast.  The reason is that `x - y` is a
simple random walk that ignores the cookies, so two walks that use the same digits agree after a cut edge. -/

namespace Base
open Finset Classical

def dx (i : ℕ) : ℤ := if i = 0 then 1 else if i = 1 then -1 else 0
def dy (i : ℕ) : ℤ := if i = 2 then 1 else if i = 3 then -1 else 0

/-- The direction chosen by the digit `a`, where `o` is 1 at an old site and 0 at a fresh one. -/
def dir (o a : ℕ) : ℕ :=
  if a < 3 then 0 else if a < 6 then 3 * o else if a < 7 then 3 else if a < 8 then 1 else 2

/-- The past, relative to the walker, after a step in direction `i`. -/
def shift (i : ℕ) (S : ℤ → ℤ → Prop) (x y : ℤ) : Prop :=
  (x + dx i = 0 ∧ y + dy i = 0) ∨ S (x + dx i) (y + dy i)

/-- The past sites `S`, the past directions `v` in base 4, and a bound `e` for `x - y` on the past. -/
structure St where
  S : ℤ → ℤ → Prop
  v : ℕ
  e : ℕ
  le : ∀ x y, S x y → x - y ≤ e

def St.go (s : St) (i : ℕ) : St where
  S := shift i s.S
  v := s.v * 4 + i
  e := (s.e - (dx i - dy i)).toNat
  le x y h := by
    --> ⊢ x - y ≤ ↑(↑s.e - (dx i - dy i)).toNat
    rcases h with h | h
    --> h : x + dx i = 0 ∧ y + dy i = 0
    · omega
    --> h : s.S (x + dx i) (y + dy i)
    · have := s.le _ _ h; /-> this : x + dx i - (y + dy i) ≤ ↑s.e -/ omega

noncomputable def St.old (s : St) : ℕ := if s.S 0 0 then 1 else 0

theorem St.old_cases (s : St) : s.old = 0 ∨ s.old = 1 := by unfold St.old; /-> ⊢ (if s.S 0 0 then 1 else 0) = 0 ∨ (if s.S 0 0 then 1 else 0) = 1 -/ split_ifs <;> simp

theorem St.dir_lt (s : St) (a : ℕ) : dir s.old a < 4 := by
  have := s.old_cases; unfold dir; /-> this : s.old = 0 ∨ s.old = 1  ⊢ (if a < 3 then 0 else if a < 6 then 3 * s.old else if a < 7 then 3 else if a < 8 then 1 else 2) < 4 -/ split_ifs <;> omega

theorem St.du (s : St) (a : ℕ) : dx (dir s.old a) - dy (dir s.old a) = if a < 7 then 1 else -1 := by
  rcases s.old_cases with h | h <;> rw [h] <;> unfold dir <;> split_ifs <;> first | rfl | omega

noncomputable def St.next (s : St) (a : ℕ) : St := s.go (dir s.old a)

theorem St.next_e (s : St) (a : ℕ) : (s.next a).e = if a < 7 then s.e - 1 else s.e + 1 := by
  simp only [St.next, St.go, s.du]; /-> ⊢ (↑s.e - if a < 7 then 1 else -1).toNat = if a < 7 then s.e - 1 else s.e + 1 -/ split_ifs <;> omega

noncomputable def P (g : St → ℝ) (s : St) : ℝ := (∑ a ∈ range 10, g (s.next a)) / 10

/-- The expectation of `g` after `n` steps from `s`. -/
noncomputable def Ex (n : ℕ) (g : St → ℝ) (s : St) : ℝ := P^[n] g s

theorem Ex_succ (n : ℕ) (g : St → ℝ) : Ex (n + 1) g = P (Ex n g) := Function.iterate_succ_apply' ..

theorem Ex_mono {f g : St → ℝ} (h : ∀ s, f s ≤ g s) (n : ℕ) (s : St) : Ex n f s ≤ Ex n g s := by
  induction n generalizing s with
  --> ⊢ Ex 0 f s ≤ Ex 0 g s
  | zero => exact h s
  --> ih : ∀ (s : St), Ex n f s ≤ Ex n g s  ⊢ Ex (n + 1) f s ≤ Ex (n + 1) g s
  | succ n ih => simp only [Ex_succ, P]; gcongr; /-> a : ℕ;  a✝ : a ∈ range 10  ⊢ Ex n f (s.next a) ≤ Ex n g (s.next a) -/ exact ih _

theorem Ex_add (f g : St → ℝ) (n : ℕ) (s : St) : Ex n (fun s => f s + g s) s = Ex n f s + Ex n g s := by
  induction n generalizing s with
  --> ⊢ Ex 0 (fun s => f s + g s) s = Ex 0 f s + Ex 0 g s
  | zero => rfl
  --> ih : ∀ (s : St), Ex n (fun s => f s + g s) s = Ex n f s + Ex n g s
  --> ⊢ Ex (n + 1) (fun s => f s + g s) s = Ex (n + 1) f s + Ex (n + 1) g s
  | succ n ih => simp only [Ex_succ, P, ih, sum_add_distrib, add_div]

theorem Ex_affine (a b : ℝ) (g : St → ℝ) (n : ℕ) (s : St) :
    Ex n (fun s => a * g s + b) s = a * Ex n g s + b := by
  induction n generalizing s with
  --> ⊢ Ex 0 (fun s => a * g s + b) s = a * Ex 0 g s + b
  | zero => rfl
  --> ih : ∀ (s : St), Ex n (fun s => a * g s + b) s = a * Ex n g s + b
  --> ⊢ Ex (n + 1) (fun s => a * g s + b) s = a * Ex (n + 1) g s + b
  | succ n ih => simp [Ex_succ, P, ih, sum_add_distrib, ← mul_sum]; /-> ⊢ (a * ∑ i ∈ range 10, Ex n g (s.next i) + 10 * b) / 10 = a * ((∑ i ∈ range 10, Ex n g (s.next i)) / 10) + b -/ ring

theorem P_sub_le {g : St → ℝ} {s t : St} {A B : ℝ} (hA : ∀ a, a < 7 → g (s.next a) - g (t.next a) ≤ A)
    (hB : ∀ a, ¬a < 7 → g (s.next a) - g (t.next a) ≤ B) : P g s - P g t ≤ 0.7 * A + 0.3 * B := by
  have : ∑ a ∈ range 10, (g (s.next a) - g (t.next a)) ≤ ∑ a ∈ range 10, if a < 7 then A else B :=
    sum_le_sum fun a _ => by split_ifs with h; /-> a : ℕ;  x✝ : a ∈ range 10;  h : a < 7  ⊢ g (s.next a) - g (t.next a) ≤ A -/ exacts [hA a h, hB a h]
  rw [sum_sub_distrib] at this
  --> this : ∑ x ∈ range 10, g (s.next x) - ∑ x ∈ range 10, g (t.next x) ≤ ∑ a ∈ range 10, if a < 7 then A else B
  conv_rhs at this => simp [sum_range_succ]
  --> this : ∑ x ∈ range 10, g (s.next x) - ∑ x ∈ range 10, g (t.next x) ≤ A + A + A + A + A + A + A + B + B + B
  unfold P; /-> ⊢ (∑ a ∈ range 10, g (s.next a)) / 10 - (∑ a ∈ range 10, g (t.next a)) / 10 ≤ 0.7 * A + 0.3 * B -/ linarith

/-- The pasts agree down to depth `d`, and so do the last `k` directions. -/
def Agree (d k : ℕ) (s t : St) : Prop :=
  (∀ x y : ℤ, -(d : ℤ) ≤ x - y → (s.S x y ↔ t.S x y)) ∧ s.v ≡ t.v [MOD 4 ^ k]

theorem Agree.old {d k s t} (h : Agree d k s t) : s.old = t.old := by
  simp only [St.old, h.1 0 0 (by omega)]

theorem Agree.next {d k s t} (h : Agree d k s t) {d' k' : ℕ} (a : ℕ)
    (hd : (d' : ℤ) = d + if a < 7 then 1 else -1) (hk : k' ≤ k + 1) : Agree d' k' (s.next a) (t.next a) := by
  rw [← t.du] at hd
  --> hd : ↑d' = ↑d + (dx (dir t.old a) - dy (dir t.old a))
  simp only [Agree, St.next, St.go, shift, h.old]
  --> ⊢ (∀ (x y : ℤ), -↑d' ≤ x - y → (x + dx (dir t.old a) = 0 ∧ y + dy (dir t.old a) = 0 ∨ s.S (x + dx (dir t.old a)) (y + dy (dir t.old a)) ↔ x + dx (dir t.old a) = 0 ∧ y + dy (dir t.old a) = 0 ∨ t.S (x + dx (dir t.old a)) (y + dy (dir t.old a)))) ∧ s.v * 4 + dir t.old a ≡ t.v * 4 + dir t.old a [MOD 4 ^ k']
  exact ⟨fun x y hx => by rw [h.1 _ _ (by omega)],
    ((h.2.mul_right' 4).add_right _).of_dvd (pow_dvd_pow 4 hk)⟩

theorem agree_record {s t : St} (hs : s.e = 0) (ht : t.e = 0) {a : ℕ} (ha : a < 7) :
    Agree 0 0 (s.next a) (t.next a) := by
  have key (s : St) (hs : s.e = 0) (x y : ℤ) (h : 0 ≤ x - y) : ¬(s.next a).S x y := by
    have := s.du a
    --> this : dx (dir s.old a) - dy (dir s.old a) = if a < 7 then 1 else -1
    rw [if_pos ha] at this
    --> this : dx (dir s.old a) - dy (dir s.old a) = 1
    rintro (h | h)
    --> h : x + dx (dir s.old a) = 0 ∧ y + dy (dir s.old a) = 0  ⊢ False
    · omega
    --> h : s.S (x + dx (dir s.old a)) (y + dy (dir s.old a))  ⊢ False
    · have := s.le _ _ h; /-> this : x + dx (dir s.old a) - (y + dy (dir s.old a)) ≤ ↑s.e -/ omega
  exact ⟨fun x y h => by simp [key s hs x y h, key t ht x y h], Nat.modEq_one⟩

noncomputable def phi (d e : ℕ) : ℝ := 1.18 ^ e * 0.5968 ^ (d + 1) * (1 + 0.4 * 0.5968 ^ e)

/-- A function with values in `[0, B]` of the present site's status and the last 31 directions. -/
structure Local (g : St → ℝ) (B : ℝ) : Prop where
  mem : ∀ s, 0 ≤ g s ∧ g s ≤ B
  congr : ∀ s t : St, s.old = t.old → s.v % 4 ^ 31 = t.v % 4 ^ 31 → g s = g t

theorem Ex_mem {g : St → ℝ} {B : ℝ} (h : ∀ s, 0 ≤ g s ∧ g s ≤ B) (n : ℕ) (s : St) :
    0 ≤ Ex n g s ∧ Ex n g s ≤ B := by
  have c (b : ℝ) : Ex n (fun _ => b) s = b := by simpa using Ex_affine 0 b g n s
  --> c : ∀ (b : ℝ), Ex n (fun x => b) s = b
  exact ⟨(c 0).ge.trans (Ex_mono (fun s => (h s).1) n s), (Ex_mono (fun s => (h s).2) n s).trans (c B).le⟩

theorem coupling {g : St → ℝ} {B : ℝ} (hg : Local g B) (hB : 0 ≤ B) (n : ℕ) :
    ∀ (s t : St) (e : ℕ), s.e ≤ e → t.e ≤ e → Ex n g s - Ex n g t ≤ 5.4 * B * 0.9473 ^ n * 1.18 ^ e ∧
      ∀ d, Agree d (31 - n) s t → Ex n g s - Ex n g t ≤ 5.4 * B * 0.9473 ^ n * phi d e := by
  have small (n : ℕ) (hn : n ≤ 31) (s t : St) (e : ℕ) :
      Ex n g s - Ex n g t ≤ 5.4 * B * 0.9473 ^ n * 1.18 ^ e :=
    calc _ ≤ 5.4 * B * 0.9473 ^ 31 * 1 := by
          linarith [(Ex_mem hg.mem n s).2, (Ex_mem hg.mem n t).1]
      _ ≤ _ := by
          gcongr _ * ?_ * ?_
          --> ⊢ 0.9473 ^ 31 ≤ 0.9473 ^ n
          exacts [pow_le_pow_of_le_one (by norm_num) (by norm_num) hn, one_le_pow₀ (by norm_num)]
  induction n with
  | zero =>
    --> ⊢ ∀ (s t : St) (e : ℕ), s.e ≤ e → t.e ≤ e → Ex 0 g s - Ex 0 g t ≤ 5.4 * B * 0.9473 ^ 0 * 1.18 ^ e ∧ ∀ (d : ℕ), Agree d (31 - 0) s t → Ex 0 g s - Ex 0 g t ≤ 5.4 * B * 0.9473 ^ 0 * phi d e
    refine fun s t e _ _ => ⟨small 0 (by omega) .., fun d h => ?_⟩
    --> s t : St;  e : ℕ;  x✝¹ : s.e ≤ e;  x✝ : t.e ≤ e;  d : ℕ;  h : Agree d (31 - 0) s t
    rw [show Ex 0 g s = Ex 0 g t from hg.congr s t h.old h.2, sub_self]
    --> ⊢ 0 ≤ 5.4 * B * 0.9473 ^ 0 * phi d e
    unfold phi; /-> ⊢ 0 ≤ 5.4 * B * 0.9473 ^ 0 * (1.18 ^ e * 0.5968 ^ (d + 1) * (1 + 0.4 * 0.5968 ^ e)) -/ positivity
  | succ n ih =>
    --> ih : ∀ (s t : St) (e : ℕ), s.e ≤ e → t.e ≤ e → Ex n g s - Ex n g t ≤ 5.4 * B * 0.9473 ^ n * 1.18 ^ e ∧ ∀ (d : ℕ), Agree d (31 - n) s t → Ex n g s - Ex n g t ≤ 5.4 * B * 0.9473 ^ n * phi d e
    --> ⊢ ∀ (s t : St) (e : ℕ), s.e ≤ e → t.e ≤ e → Ex (n + 1) g s - Ex (n + 1) g t ≤ 5.4 * B * 0.9473 ^ (n + 1) * 1.18 ^ e ∧ ∀ (d : ℕ), Agree d (31 - (n + 1)) s t → Ex (n + 1) g s - Ex (n + 1) g t ≤ 5.4 * B * 0.9473 ^ (n + 1) * phi d e
    intro s t e hs ht
    --> s t : St;  e : ℕ;  hs : s.e ≤ e;  ht : t.e ≤ e
    have up (a) (ha : a < 7) := ih (s.next a) (t.next a) (e - 1)
      (by rw [St.next_e, if_pos ha]; omega) (by rw [St.next_e, if_pos ha]; /-> a : ℕ;  ha : a < 7  ⊢ t.e - 1 ≤ e - 1 -/ omega)
    --> up : ∀ a < 7, Ex n g (s.next a) - Ex n g (t.next a) ≤ 5.4 * B * 0.9473 ^ n * 1.18 ^ (e - 1) ∧ ∀ (d : ℕ), Agree d (31 - n) (s.next a) (t.next a) → Ex n g (s.next a) - Ex n g (t.next a) ≤ 5.4 * B * 0.9473 ^ n * phi d (e - 1)
    have dn (a) (ha : ¬a < 7) := ih (s.next a) (t.next a) (e + 1)
      (by rw [St.next_e, if_neg ha]; omega) (by rw [St.next_e, if_neg ha]; /-> a : ℕ;  ha : ¬a < 7  ⊢ t.e + 1 ≤ e + 1 -/ omega)
    --> dn : ∀ (a : ℕ), ¬a < 7 → Ex n g (s.next a) - Ex n g (t.next a) ≤ 5.4 * B * 0.9473 ^ n * 1.18 ^ (e + 1) ∧ ∀ (d : ℕ), Agree d (31 - n) (s.next a) (t.next a) → Ex n g (s.next a) - Ex n g (t.next a) ≤ 5.4 * B * 0.9473 ^ n * phi d (e + 1)
    have step {X Y Z : ℝ} (h1 : ∀ a, a < 7 → Ex n g (s.next a) - Ex n g (t.next a) ≤ 5.4 * B * 0.9473 ^ n * X)
        (h2 : ∀ a, ¬a < 7 → Ex n g (s.next a) - Ex n g (t.next a) ≤ 5.4 * B * 0.9473 ^ n * Y)
        (h : 0 ≤ 0.9473 * Z - 0.7 * X - 0.3 * Y) :
        Ex (n + 1) g s - Ex (n + 1) g t ≤ 5.4 * B * 0.9473 ^ (n + 1) * Z := by
      rw [Ex_succ, pow_succ]
      --> ⊢ P (Ex n g) s - P (Ex n g) t ≤ 5.4 * B * (0.9473 ^ n * 0.9473) * Z
      have : 0 ≤ B * 0.9473 ^ n * (0.9473 * Z - 0.7 * X - 0.3 * Y) := by positivity
      linarith [P_sub_le h1 h2]
    refine ⟨?_, fun d h => ?_⟩
    --> ⊢ Ex (n + 1) g s - Ex (n + 1) g t ≤ 5.4 * B * 0.9473 ^ (n + 1) * 1.18 ^ e
    · by_cases hn : n < 31
      --> hn : n < 31
      · exact small _ hn ..
      --> hn : ¬n < 31
      rcases e with _ | e
      --> hs : s.e ≤ 0;  ht : t.e ≤ 0
      --> up : ∀ a < 7, … ≤ 5.4 * B * 0.9473 ^ n * 1.18 ^ (0 - 1) ∧ ∀ (d : ℕ), … → … ≤ 5.4 * B * 0.9473 ^ n * phi d (0 - 1)
      --> dn : ∀ (a : ℕ), ¬a < 7 → … ≤ 5.4 * B * 0.9473 ^ n * 1.18 ^ (0 + 1) ∧ ∀ (d : ℕ), … → … ≤ 5.4 * B * 0.9473 ^ n * phi d (0 + 1)
      --> ⊢ Ex (n + 1) g s - Ex (n + 1) g t ≤ 5.4 * B * 0.9473 ^ (n + 1) * 1.18 ^ 0
      · refine step (fun a ha => (up a ha).2 0 ?_) (fun a ha => (dn a ha).1) (by norm_num [phi])
        --> a : ℕ;  ha : a < 7  ⊢ Agree 0 (31 - n) (s.next a) (t.next a)
        rw [show 31 - n = 0 by omega]
        --> ⊢ Agree 0 0 (s.next a) (t.next a)
        exact agree_record (by omega) (by omega) ha
      --> hs : s.e ≤ e + 1;  ht : t.e ≤ e + 1
      --> up : ∀ a < 7, … ≤ 5.4 * B * 0.9473 ^ n * 1.18 ^ (e + 1 - 1) ∧ ∀ (d : ℕ), … → … ≤ 5.4 * B * 0.9473 ^ n * phi d (e + 1 - 1)
      --> dn : ∀ (a : ℕ), ¬a < 7 → … ≤ 5.4 * B * 0.9473 ^ n * 1.18 ^ (e + 1 + 1) ∧ ∀ (d : ℕ), … → … ≤ 5.4 * B * 0.9473 ^ n * phi d (e + 1 + 1)
      --> ⊢ Ex (n + 1) g s - Ex (n + 1) g t ≤ 5.4 * B * 0.9473 ^ (n + 1) * 1.18 ^ (e + 1)
      · refine step (fun a ha => (up a ha).1) (fun a ha => (dn a ha).1) ?_
        --> ⊢ 0 ≤ 0.9473 * 1.18 ^ (e + 1) - 0.7 * 1.18 ^ (e + 1 - 1) - 0.3 * 1.18 ^ (e + 1 + 1)
        rw [Nat.add_sub_cancel]; ring_nf; /-> ⊢ 0 ≤ (59 / 50) ^ e * (47 / 500000) -/ positivity
    --> d : ℕ;  h : Agree d (31 - (n + 1)) s t
    · have up' (a) (ha : a < 7) := (up a ha).2 (d + 1) (h.next a (by simp [ha]) (by omega))
      --> up' : ∀ a < 7, Ex n g (s.next a) - Ex n g (t.next a) ≤ 5.4 * B * 0.9473 ^ n * phi (d + 1) (e - 1)
      rcases d with _ | d
      --> h : Agree 0 (31 - (n + 1)) s t
      --> up' : ∀ a < 7, Ex n g (s.next a) - Ex n g (t.next a) ≤ 5.4 * B * 0.9473 ^ n * phi (0 + 1) (e - 1)
      --> ⊢ Ex (n + 1) g s - Ex (n + 1) g t ≤ 5.4 * B * 0.9473 ^ (n + 1) * phi 0 e
      · refine step up' (fun a ha => (dn a ha).1) ?_
        --> ⊢ 0 ≤ 0.9473 * phi 0 e - 0.7 * phi (0 + 1) (e - 1) - 0.3 * 1.18 ^ (e + 1)
        rcases e with _ | e
        --> hs : s.e ≤ 0;  ht : t.e ≤ 0
        --> up : ∀ a < 7, … ≤ 5.4 * B * 0.9473 ^ n * 1.18 ^ (0 - 1) ∧ ∀ (d : ℕ), … → … ≤ 5.4 * B * 0.9473 ^ n * phi d (0 - 1)
        --> dn : ∀ (a : ℕ), ¬a < 7 → … ≤ 5.4 * B * 0.9473 ^ n * 1.18 ^ (0 + 1) ∧ ∀ (d : ℕ), … → … ≤ 5.4 * B * 0.9473 ^ n * phi d (0 + 1)
        --> up' : ∀ a < 7, Ex n g (s.next a) - Ex n g (t.next a) ≤ 5.4 * B * 0.9473 ^ n * phi (0 + 1) (0 - 1)
        --> ⊢ 0 ≤ 0.9473 * phi 0 0 - 0.7 * phi (0 + 1) (0 - 1) - 0.3 * 1.18 ^ (0 + 1)
        · norm_num [phi]
        --> hs : s.e ≤ e + 1;  ht : t.e ≤ e + 1
        --> up : ∀ a < 7, … ≤ 5.4 * B * 0.9473 ^ n * 1.18 ^ (e + 1 - 1) ∧ ∀ (d : ℕ), … → … ≤ 5.4 * B * 0.9473 ^ n * phi d (e + 1 - 1)
        --> dn : ∀ (a : ℕ), ¬a < 7 → … ≤ 5.4 * B * 0.9473 ^ n * 1.18 ^ (e + 1 + 1) ∧ ∀ (d : ℕ), … → … ≤ 5.4 * B * 0.9473 ^ n * phi d (e + 1 + 1)
        --> up' : ∀ a < 7, Ex n g (s.next a) - Ex n g (t.next a) ≤ 5.4 * B * 0.9473 ^ n * phi (0 + 1) (e + 1 - 1)
        --> ⊢ 0 ≤ 0.9473 * phi 0 (e + 1) - 0.7 * phi (0 + 1) (e + 1 - 1) - 0.3 * 1.18 ^ (e + 1 + 1)
        · simp only [phi, Nat.add_sub_cancel]; ring_nf; /-> ⊢ 0 ≤ (373 / 625) ^ e * (59 / 50) ^ e * (29065022003 / 488281250000) + (59 / 50) ^ e * (22571 / 312500000) -/ positivity
      --> h : Agree (d + 1) (31 - (n + 1)) s t
      --> up' : ∀ a < 7, Ex n g (s.next a) - Ex n g (t.next a) ≤ 5.4 * B * 0.9473 ^ n * phi (d + 1 + 1) (e - 1)
      --> ⊢ Ex (n + 1) g s - Ex (n + 1) g t ≤ 5.4 * B * 0.9473 ^ (n + 1) * phi (d + 1) e
      · refine step up' (fun a ha => (dn a ha).2 d (h.next a (by simp [ha]) (by omega))) ?_
        --> ⊢ 0 ≤ 0.9473 * phi (d + 1) e - 0.7 * phi (d + 1 + 1) (e - 1) - 0.3 * phi d (e + 1)
        rcases e with _ | e <;> simp only [phi, Nat.add_sub_cancel, Nat.zero_sub] <;> ring_nf <;> positivity

theorem Ex_pow_e (n : ℕ) {s : St} (hs : s.e = 0) : Ex n (fun s => 1.18 ^ s.e) s ≤ 2.04 := by
  induction n with
  --> ⊢ Ex 0 (fun s => 1.18 ^ s.e) s ≤ 2.04
  | zero => norm_num [Ex, hs]
  | succ n ih =>
    --> ih : Ex n (fun s => 1.18 ^ s.e) s ≤ 2.04  ⊢ Ex (n + 1) (fun s => 1.18 ^ s.e) s ≤ 2.04
    have h (s : St) : P (fun s => 1.18 ^ s.e) s ≤ 0.9473 * 1.18 ^ s.e + 0.107 := by
      rcases h : s.e with _ | e <;> norm_num [P, St.next_e, sum_range_succ, h, pow_succ]
      --> e : ℕ;  h : s.e = e + 1
      --> ⊢ ((59 / 50) ^ e + (59 / 50) ^ e + (59 / 50) ^ e + (59 / 50) ^ e + (59 / 50) ^ e + (59 / 50) ^ e + (59 / 50) ^ e + (59 / 50) ^ e * (59 / 50) * (59 / 50) + (59 / 50) ^ e * (59 / 50) * (59 / 50) + (59 / 50) ^ e * (59 / 50) * (59 / 50)) / 10 ≤ 9473 / 10000 * ((59 / 50) ^ e * (59 / 50)) + 107 / 1000
      linarith [show (0 : ℝ) < (59 / 50) ^ e by positivity]
    refine (Ex_mono h n s).trans ?_
    --> ⊢ Ex n (fun s => 0.9473 * 1.18 ^ s.e + 0.107) s ≤ 2.04
    rw [Ex_affine]; /-> ⊢ 0.9473 * Ex n (fun s => 1.18 ^ s.e) s + 0.107 ≤ 2.04 -/ linarith

theorem mixing {g : St → ℝ} {B : ℝ} (hg : Local g B) {s t : St} (hs : s.e = 0) (ht : t.e = 0) {n : ℕ}
    (hn : 400 ≤ n) : |Ex n g s - Ex 400 g t| ≤ 5e-9 * B := by
  have hB : 0 ≤ B := (hg.mem s).1.trans (hg.mem s).2
  have hp : (0.9473 : ℝ) ^ 400 ≤ 4e-10 := by
    rw [show 400 = 200 * 2 by rfl, pow_mul]; /-> ⊢ (0.9473 ^ 200) ^ 2 ≤ 4e-10 -/ norm_num
  generalize 400 = m at *
  --> m : ℕ;  hn : m ≤ n;  hp : 0.9473 ^ m ≤ 4e-10  ⊢ |Ex n g s - Ex m g t| ≤ 5e-9 * B
  obtain ⟨j, rfl⟩ := Nat.exists_eq_add_of_le' hn
  --> j : ℕ;  hn : m ≤ j + m  ⊢ |Ex (j + m) g s - Ex m g t| ≤ 5e-9 * B
  rw [show Ex (j + m) g s = Ex j (Ex m g) s from congrFun (Function.iterate_add_apply ..) s]
  --> ⊢ |Ex j (Ex m g) s - Ex m g t| ≤ 5e-9 * B
  have h1 := Ex_mono (f := Ex m g) (g := fun s => 5.4 * B * 0.9473 ^ m * 1.18 ^ s.e + Ex m g t)
    (fun s => by linarith [(coupling hg hB m s t s.e le_rfl (by omega)).1]) j s
  --> h1 : Ex j (Ex m g) s ≤ Ex j (fun s => 5.4 * B * 0.9473 ^ m * 1.18 ^ s.e + Ex m g t) s
  have h2 := Ex_mono (g := Ex m g) (f := fun s => -(5.4 * B * 0.9473 ^ m) * 1.18 ^ s.e + Ex m g t)
    (fun s => by linarith [(coupling hg hB m t s s.e (by omega) le_rfl).1]) j s
  --> h2 : Ex j (fun s => -(5.4 * B * 0.9473 ^ m) * 1.18 ^ s.e + Ex m g t) s ≤ Ex j (Ex m g) s
  rw [Ex_affine] at h1 h2
  --> h1 : Ex j (Ex m g) s ≤ 5.4 * B * 0.9473 ^ m * Ex j (fun s => 1.18 ^ s.e) s + Ex m g t
  --> h2 : -(5.4 * B * 0.9473 ^ m) * Ex j (fun s => 1.18 ^ s.e) s + Ex m g t ≤ Ex j (Ex m g) s
  have : 5.4 * B * 0.9473 ^ m * Ex j (fun s => 1.18 ^ s.e) s ≤ 5.4 * B * 4e-10 * 2.04 := by
    grw [Ex_pow_e j hs, hp]
  rw [abs_le]; /-> ⊢ -(5e-9 * B) ≤ Ex j (Ex m g) s - Ex m g t ∧ Ex j (Ex m g) s - Ex m g t ≤ 5e-9 * B -/ constructor <;> linarith

theorem meanEnd_eq (n : ℕ) (past : Finset Problem.Site) (p : Problem.Site) (s : St)
    (h : ∀ x y, s.S x y ↔ p + (x, y) ∈ past) :
    Problem.meanEnd n past p = p.1 + ∑ t ∈ range n, (0.5 - 0.3 * Ex t (fun s => s.old) s) := by
  induction n generalizing past p s with
  --> ⊢ Problem.meanEnd 0 past p = ↑p.1 + ∑ t ∈ range 0, (0.5 - 0.3 * Ex t (fun s => ↑s.old) s)
  | zero => simp [Problem.meanEnd]
  | succ n ih =>
    --> ih : ∀ (past : Finset Problem.Site) (p : Problem.Site) (s : St), (∀ (x y : ℤ), s.S x y ↔ p + (x, y) ∈ past) → Problem.meanEnd n past p = ↑p.1 + ∑ t ∈ range n, (0.5 - 0.3 * Ex t (fun s => ↑s.old) s)
    --> ⊢ Problem.meanEnd (n + 1) past p = ↑p.1 + ∑ t ∈ range (n + 1), (0.5 - 0.3 * Ex t (fun s => ↑s.old) s)
    have hs (i : Fin 4) : Problem.step i = (dx i, dy i) := by fin_cases i <;> rfl
    have key (i : Fin 4) := ih (insert p past) (p + Problem.step i) (s.go i) fun x y => by
      --> i : Fin 4;  x y : ℤ  ⊢ (s.go ↑i).S x y ↔ p + Problem.step i + (x, y) ∈ insert p past
      simp [St.go, shift, h, hs, add_assoc, add_comm x, add_comm y]
    --> key : ∀ (i : Fin 4), Problem.meanEnd n (insert p past) (p + Problem.step i) = ↑(p + Problem.step i).1 + ∑ t ∈ range n, (0.5 - 0.3 * Ex t (fun s => ↑s.old) (s.go ↑i))
    have h0 : p ∈ past ↔ s.old = 1 := by simp [St.old, h, Prod.mk_zero_zero]
    rw [sum_range_succ', show Ex 0 (fun s => s.old) s = s.old from rfl]
    --> ⊢ Problem.meanEnd (n + 1) past p = ↑p.1 + (∑ k ∈ range n, (0.5 - 0.3 * Ex (k + 1) (fun s => ↑s.old) s) + (0.5 - 0.3 * ↑s.old))
    simp only [Problem.meanEnd, key, h0, Ex_succ, P, St.next, Fin.sum_univ_four]
    rcases s.old_cases with ho | ho <;>
      simp [ho, sum_range_succ, dir, sum_add_distrib, ← mul_sum, ← sum_div, Problem.firstVisit,
        Problem.laterVisit, Problem.step] <;> ring

/-- The speed is determined, to `15e-10`, by the probability of being at an old site after 400 steps. -/
theorem value_near {s : St} (hs : s.e = 0) : |value - (0.5 - 0.3 * Ex 400 (fun s => s.old) s)| ≤ 15e-10 := by
  have hg : Local (fun s => s.old) 1 :=
    ⟨fun s => by rcases s.old_cases with h | h <;> simp [h], fun s t h _ => by simp [h]⟩
  let z : St := ⟨fun _ _ => False, 0, 0, by simp⟩
  have hm (n) (hn : 400 ≤ n) := abs_le.1 (mixing hg (s := z) rfl hs hn)
  --> hm : ∀ (n : ℕ), 400 ≤ n → -(5e-9 * 1) ≤ Ex n (fun s => ↑s.old) z - Ex 400 (fun s => ↑s.old) s ∧ Ex n (fun s => ↑s.old) z - Ex 400 (fun s => ↑s.old) s ≤ 5e-9 * 1
  generalize Ex 400 (fun s => s.old) s = r at *
  --> r : ℝ
  --> hm : ∀ (n : ℕ), 400 ≤ n → -(5e-9 * 1) ≤ Ex n (fun s => ↑s.old) z - r ∧ Ex n (fun s => ↑s.old) z - r ≤ 5e-9 * 1
  --> ⊢ |value - (0.5 - 0.3 * r)| ≤ 15e-10
  have hf (n) := meanEnd_eq n ∅ (0, 0) z (by simp [z])
  --> hf : ∀ (n : ℕ), Problem.meanEnd n ∅ (0, 0) = ↑(0, 0).1 + ∑ t ∈ range n, (0.5 - 0.3 * Ex t (fun s => ↑s.old) z)
  unfold value
  --> ⊢ |Filter.limsup (fun n => Problem.meanEnd n ∅ (0, 0) / ↑n) Filter.atTop - (0.5 - 0.3 * r)| ≤ 15e-10
  obtain ⟨f, e⟩ : ∃ f : ℕ → ℝ, ∀ n, Problem.meanEnd n ∅ (0, 0) = f n := ⟨_, fun _ => rfl⟩
  simp only [e] at hf ⊢
  --> hf : ∀ (n : ℕ), f n = ↑0 + ∑ t ∈ range n, (0.5 - 0.3 * Ex t (fun s => ↑s.old) z)
  --> ⊢ |Filter.limsup (fun n => f n / ↑n) Filter.atTop - (0.5 - 0.3 * r)| ≤ 15e-10
  have hb (n : ℕ) (hn : 400 ≤ n) : f 400 + (n - 400) * (0.5 - 0.3 * r - 15e-10) ≤ f n ∧
      f n ≤ f 400 + (n - 400) * (0.5 - 0.3 * r + 15e-10) := by
    induction n, hn using Nat.le_induction with
    --> ⊢ f 400 + (↑400 - 400) * (0.5 - 0.3 * r - 15e-10) ≤ f 400 ∧ f 400 ≤ f 400 + (↑400 - 400) * (0.5 - 0.3 * r + 15e-10)
    | base => simp
    | succ n hn ih =>
      --> ih : f 400 + (↑n - 400) * (0.5 - 0.3 * r - 15e-10) ≤ f n ∧ f n ≤ f 400 + (↑n - 400) * (0.5 - 0.3 * r + 15e-10)
      --> ⊢ f 400 + (↑(n + 1) - 400) * (0.5 - 0.3 * r - 15e-10) ≤ f (n + 1) ∧ f (n + 1) ≤ f 400 + (↑(n + 1) - 400) * (0.5 - 0.3 * r + 15e-10)
      rw [hf (n + 1), sum_range_succ, ← add_assoc, ← hf n]; push_cast
      --> ⊢ f 400 + (↑n + 1 - 400) * (0.5 - 0.3 * r - 15e-10) ≤ f n + (0.5 - 0.3 * Ex n (fun s => ↑s.old) z) ∧ f n + (0.5 - 0.3 * Ex n (fun s => ↑s.old) z) ≤ f 400 + (↑n + 1 - 400) * (0.5 - 0.3 * r + 15e-10)
      constructor <;> linarith [hm n hn]
  have lim (c : ℝ) : Filter.Tendsto (fun n : ℕ => (f 400 + (n - 400) * c) / n) .atTop (nhds c) := by
    have := (tendsto_const_div_atTop_nhds_zero_nat (f 400 - 400 * c)).add_const c
    --> this : Filter.Tendsto (fun x => (f 400 - 400 * c) / ↑x + c) Filter.atTop (nhds (0 + c))
    rw [zero_add] at this
    --> this : Filter.Tendsto (fun x => (f 400 - 400 * c) / ↑x + c) Filter.atTop (nhds c)
    refine this.congr' ((Filter.eventually_gt_atTop 0).mono fun n hn => ?_)
    --> n : ℕ;  hn : 0 < n  ⊢ (f 400 - 400 * c) / ↑n + c = (fun n => (f 400 + (↑n - 400) * c) / ↑n) n
    dsimp only; field_simp; /-> ⊢ f 400 - 400 * c + c * ↑n = f 400 + c * (↑n - 400) -/ ring
  have lo := (Filter.eventually_ge_atTop 400).mono fun n hn => div_le_div_of_nonneg_right (hb n hn).1 n.cast_nonneg
  --> lo : ∀ᶠ (x : ℕ) in Filter.atTop, (f 400 + (↑x - 400) * (0.5 - 0.3 * r - 15e-10)) / ↑x ≤ f x / ↑x
  have hi := (Filter.eventually_ge_atTop 400).mono fun n hn => div_le_div_of_nonneg_right (hb n hn).2 n.cast_nonneg
  --> hi : ∀ᶠ (x : ℕ) in Filter.atTop, f x / ↑x ≤ (f 400 + (↑x - 400) * (0.5 - 0.3 * r + 15e-10)) / ↑x
  have h1 := Filter.limsup_le_limsup lo (lim _).isCoboundedUnder_le ((lim _).isBoundedUnder_le.mono_le hi)
  --> h1 : Filter.limsup (fun x => (f 400 + (↑x - 400) * (0.5 - 0.3 * r - 15e-10)) / ↑x) Filter.atTop ≤ Filter.limsup (fun x => f x / ↑x) Filter.atTop
  have h2 := Filter.limsup_le_limsup hi ((lim _).isBoundedUnder_ge.mono_ge lo).isCoboundedUnder_le
    (lim _).isBoundedUnder_le
  --> h2 : Filter.limsup (fun x => f x / ↑x) Filter.atTop ≤ Filter.limsup (fun x => (f 400 + (↑x - 400) * (0.5 - 0.3 * r + 15e-10)) / ↑x) Filter.atTop
  rw [(lim _).limsup_eq] at h1 h2
  --> h1 : 0.5 - 0.3 * r - 15e-10 ≤ Filter.limsup (fun x => f x / ↑x) Filter.atTop
  --> h2 : Filter.limsup (fun x => f x / ↑x) Filter.atTop ≤ 0.5 - 0.3 * r + 15e-10
  rw [abs_le]; /-> ⊢ -15e-10 ≤ … ∧ Filter.limsup (fun n => f n / ↑n) Filter.atTop - (0.5 - 0.3 * r) ≤ 15e-10 -/ constructor <;> linarith

end Base
end

section -- Base.Prob
/-! Expectations of a machine that reads decimal digits, 19 to a `randint`, and a product test. -/

namespace Base
open Finset MeasureTheory ProbabilityTheory Chance
open scoped ENNReal

noncomputable def filt : Filtration ℕ (inferInstance : MeasurableSpace Draw) :=
  Filtration.natural (fun j d => uniform d j) fun j => (measurable_uniform j).stronglyMeasurable

theorem randint_comap (j M : ℕ) : Measurable[.comap (uniform · j) inferInstance] (randint · j M) :=
  (measurable_from_nat (f := … (left out)

theorem measurable_choose {X Y : Type} {m : MeasurableSpace X} [MeasurableSpace Y] {F : ℕ → X → Y} {r : X → ℕ}
    (hF : ∀ a, Measurable (F a)) (hr : Measurable r) : Measurable fun x => F (r x) x :=
  (measurable_from_prod_countable_left (f := fun p : X × ℕ => F p.2 p.1) hF).comp (measurable_id.prodMk hr)

theorem lintegral_randint {n M : ℕ} (hM : 0 < M) {F : ℕ → Draw → ℝ≥0∞} (hF : ∀ a, Measurable[filt n] (F a)) :
    M * ∫⁻ d, F (randint d (n + 1) M) d ∂law = ∑ a ∈ range M, ∫⁻ d, F a d ∂law := by
  have hs (a) := randint_comap (n + 1) M (measurableSet_singleton a)
  --> hs : ∀ (a : ℕ), MeasurableSet ((fun x => randint x (n + 1) M) ⁻¹' {a})
  have hs' (a) := measurable_randint (n + 1) M (measurableSet_singleton a)
  --> hs' : ∀ (a : ℕ), MeasurableSet ((fun x => randint x (n + 1) M) ⁻¹' {a})
  have e (d) : F (randint d (n + 1) M) d =
      ∑ a ∈ range M, ((randint · (n + 1) M) ⁻¹' {a}).indicator 1 d * F a d := by
    simp [Set.indicator, randint_lt d _ hM]
  simp only [e]
  --> ⊢ ↑M * ∫⁻ (d : Draw), ∑ a ∈ range M, ((fun x => randint x (n + 1) M) ⁻¹' {a}).indicator 1 d * F a d ∂law = …
  rw [lintegral_finsetSum, mul_sum]
  swap
  --> ⊢ ∀ b ∈ range M, Measurable fun d => ((fun x => randint x (n + 1) M) ⁻¹' {b}).indicator 1 d * F b d
  · exact fun a _ => (measurable_one.indicator (hs' a)).mul ((hF a).mono (filt.le n) le_rfl)
  --> ⊢ ∑ i ∈ range M, ↑M * ∫⁻ (a : Draw), ((fun x => randint x (n + 1) M) ⁻¹' {i}).indicator 1 a * F i a ∂law = …
  refine sum_congr rfl fun a ha => ?_
  --> a : ℕ;  ha : a ∈ range M
  --> ⊢ ↑M * ∫⁻ (a_1 : Draw), ((fun x => randint x (n + 1) M) ⁻¹' {a}).indicator 1 a_1 * F a a_1 ∂law = ∫⁻ (d : Draw), F a d ∂law
  have hl : law ((randint · (n + 1) M) ⁻¹' {a}) = (M : ℝ≥0∞)⁻¹ := by
    rw [← ofReal_measureReal, show law.real ((randint · (n + 1) M) ⁻¹' {a}) = _ from law_randint _ (mem_range.1 ha),
      one_div, ENNReal.ofReal_inv_of_pos (by positivity), ENNReal.ofReal_natCast]
  rw [lintegral_mul_eq_lintegral_mul_lintegral_of_independent_measurableSpace
    (measurable_uniform (n + 1)).comap_le (filt.le n) (indep_uniform.indep_comap_natural_of_lt _ n.lt_succ_self)
    (Measurable.indicator (f := 1) measurable_const (hs a)) (hF a), lintegral_indicator_one (hs' a), hl, ← mul_assoc,
    ENNReal.mul_inv_cancel (by positivity) (by simp), one_mul]

theorem sum_digits (G : ℕ → ℕ → ℝ≥0∞) (M : ℕ) :
    ∑ r ∈ range (M * 10), G (r / 10) (r % 10) = ∑ q ∈ range M, ∑ a ∈ range 10, G q a := by
  induction M with
  --> ⊢ ∑ r ∈ range (0 * 10), G (r / 10) (r % 10) = ∑ q ∈ range 0, ∑ a ∈ range 10, G q a
  | zero => simp
  | succ M ih =>
    --> ih : ∑ r ∈ range (M * 10), G (r / 10) (r % 10) = ∑ q ∈ range M, ∑ a ∈ range 10, G q a
    --> ⊢ ∑ r ∈ range ((M + 1) * 10), G (r / 10) (r % 10) = ∑ q ∈ range (M + 1), ∑ a ∈ range 10, G q a
    rw [Nat.succ_mul, sum_range_add, ih, sum_range_succ _ M]
    --> ⊢ ∑ q ∈ range M, ∑ a ∈ range 10, G q a + ∑ x ∈ range 10, G ((M * 10 + x) / 10) ((M * 10 + x) % 10) = ∑ x ∈ range M, ∑ a ∈ range 10, G x a + ∑ a ∈ range 10, G M a
    congr 1
    --> ⊢ ∑ x ∈ range 10, G ((M * 10 + x) / 10) ((M * 10 + x) % 10) = ∑ a ∈ range 10, G M a
    refine sum_congr rfl fun a ha => ?_
    --> a : ℕ;  ha : a ∈ range 10  ⊢ G ((M * 10 + a) / 10) ((M * 10 + a) % 10) = G M a
    have := mem_range.1 ha
    --> this : a < 10
    congr 1 <;> omega

/-- `F n r s d` is the output of a machine in state `s`, with `n` steps to go and the unused digits `r`. -/
theorem machine {σ : Type} (F : ℕ → ℕ → σ → Draw → ℕ) (V : ℕ → σ → ℝ) (hV : ∀ n s, 0 ≤ V n s)
    (h : ∀ n s, (∃ c : ℕ, c ≤ V n s ∧ ∀ r d, F n r s d = c) ∨ ∃ (k : ℕ) (next : ℕ → σ), n = k + 1 ∧
      ∑ a ∈ range 10, V k (next a) ≤ 10 * V n s ∧ ∀ r d r', r' = (if n % 19 = 0 then randint d n (10 ^ 19) else r) →
        F n r s d = F k (r' / 10) (next (r' % 10)) d) (n : ℕ) (s : σ) :
    (∀ r, Measurable[filt n] (F n r s)) ∧
      ∑ r ∈ range (10 ^ (n % 19)), ∫⁻ d, F n r s d ∂law ≤ 10 ^ (n % 19) * ENNReal.ofReal (V n s) := by
  induction n using Nat.strong_induction_on generalizing s with | _ n ih
  --> ih : ∀ m < n, ∀ (s : σ), (∀ (r : ℕ), Measurable (F m r s)) ∧ ∑ r ∈ range (10 ^ (m % 19)), ∫⁻ (d : Draw), ↑(F m r s d) ∂law ≤ 10 ^ (m % 19) * ENNReal.ofReal (V m s)
  rcases h n s with ⟨c, hc, e⟩ | ⟨k, next, rfl, hs, e⟩
  --> c : ℕ;  hc : ↑c ≤ V n s;  e : ∀ (r : ℕ) (d : Draw), F n r s d = c
  · refine ⟨fun r => by rw [funext (e r)]; exact measurable_const, ?_⟩
    --> ⊢ ∑ r ∈ range (10 ^ (n % 19)), ∫⁻ (d : Draw), ↑(F n r s d) ∂law ≤ 10 ^ (n % 19) * ENNReal.ofReal (V n s)
    grw [← hc]; /-> ⊢ ∑ r ∈ range (10 ^ (n % 19)), ∫⁻ (d : Draw), ↑(F n r s d) ∂law ≤ 10 ^ (n % 19) * ENNReal.ofReal ↑c -/ simp [e]
  --> k : ℕ;  next : ℕ → σ;  ih : ∀ m < k + 1, …;  hs : ∑ a ∈ range 10, V k (next a) ≤ 10 * V (k + 1) s
  --> e : ∀ (r : ℕ) (d : Draw) (r' : ℕ), (r' = if (k + 1) % 19 = 0 then randint d (k + 1) (10 ^ 19) else r) → F (k + 1) r s d = F k (r' / 10) (next (r' % 10)) d
  --> ⊢ (∀ (r : ℕ), Measurable (F (k + 1) r s)) ∧ ∑ r ∈ range (10 ^ ((k + 1) % 19)), ∫⁻ (d : Draw), ↑(F (k + 1) r s d) ∂law ≤ 10 ^ ((k + 1) % 19) * ENNReal.ofReal (V (k + 1) s)
  replace ih := ih k k.lt_succ_self
  --> ih : ∀ (s : σ), (∀ (r : ℕ), Measurable (F k r s)) ∧ ∑ r ∈ range (10 ^ (k % 19)), ∫⁻ (d : Draw), ↑(F k r s d) ∂law ≤ 10 ^ (k % 19) * ENNReal.ofReal (V k s)
  replace e (r) := funext fun d => e r d _ rfl
  --> e : ∀ (r : ℕ), F (k + 1) r s = fun d => F k ((if (k + 1) % 19 = 0 then randint d (k + 1) (10 ^ 19) else r) / 10) (next ((if (k + 1) % 19 = 0 then randint d (k + 1) (10 ^ 19) else r) % 10)) d
  have key : ∑ r ∈ range (10 ^ (k % 19 + 1)), ∫⁻ d, F k (r / 10) (next (r % 10)) d ∂law ≤
      10 ^ (k % 19 + 1) * ENNReal.ofReal (V (k + 1) s) := by
    rw [pow_succ, sum_digits fun q a => ∫⁻ d, F k q (next a) d ∂law, sum_comm]
    --> ⊢ ∑ y ∈ range 10, ∑ x ∈ range (10 ^ (k % 19)), ∫⁻ (d : Draw), ↑(F k x (next y) d) ∂law ≤ …
    refine (sum_le_sum fun a _ => (ih _).2).trans ?_
    --> ⊢ ∑ i ∈ range 10, 10 ^ (k % 19) * ENNReal.ofReal (V k (next i)) ≤ …
    rw [← mul_sum, ← ENNReal.ofReal_sum_of_nonneg fun _ _ => hV ..]
    --> ⊢ 10 ^ (k % 19) * ENNReal.ofReal (∑ i ∈ range 10, V k (next i)) ≤ …
    grw [hs]; /-> ⊢ 10 ^ (k % 19) * ENNReal.ofReal (10 * V (k + 1) s) ≤ 10 ^ (k % 19 + 1) * ENNReal.ofReal (V (k + 1) s) -/ simp [ENNReal.ofReal_mul, pow_succ, mul_assoc]
  by_cases hk : (k + 1) % 19 = 0
  --> hk : (k + 1) % 19 = 0
  · simp only [e, hk, if_true]
    --> ⊢ (∀ (r : ℕ), Measurable fun d => F k (randint d (k + 1) (10 ^ 19) / 10) (next (randint d (k + 1) (10 ^ 19) % 10)) d) ∧ ∑ x ∈ range (10 ^ 0), ∫⁻ (d : Draw), ↑(F k (randint d (k + 1) (10 ^ 19) / 10) (next (randint d (k + 1) (10 ^ 19) % 10)) d) ∂law ≤ 10 ^ 0 * ENNReal.ofReal (V (k + 1) s)
    refine ⟨fun _ => measurable_choose (F := fun r => F k (r / 10) (next (r % 10)))
      (fun a => ((ih _).1 _).mono (filt.mono k.le_succ) le_rfl) ((randint_comap _ _).mono ?_ le_rfl), ?_⟩
    --> ⊢ MeasurableSpace.comap (fun x => uniform x (k + 1)) inferInstance ≤ ↑filt (k + 1)
    · exact (Filtration.stronglyAdapted_natural (u := fun j d => uniform d j) _ (k + 1)).measurable.comap_le
    --> ⊢ ∑ x ∈ range (10 ^ 0), ∫⁻ (d : Draw), ↑(F k (randint d (k + 1) (10 ^ 19) / 10) (next (randint d (k + 1) (10 ^ 19) % 10)) d) ∂law ≤ 10 ^ 0 * ENNReal.ofReal (V (k + 1) s)
    · rw [show k % 19 + 1 = 19 by omega, ← lintegral_randint (n := k) (by positivity)
        (F := fun r d => F k (r / 10) (next (r % 10)) d) fun a => measurable_from_nat.comp ((ih _).1 _),
        Nat.cast_pow, Nat.cast_ofNat, ENNReal.mul_le_mul_iff_right (by simp) (by simp)] at key
      --> key : ∫⁻ (d : Draw), ↑(F k (randint d (k + 1) (10 ^ 19) / 10) (next (randint d (k + 1) (10 ^ 19) % 10)) d) ∂law ≤ ENNReal.ofReal (V (k + 1) s)
      simpa using key
  --> hk : ¬(k + 1) % 19 = 0
  · simp only [e, hk, if_false]
    --> ⊢ (∀ (r : ℕ), Measurable fun d => F k (r / 10) (next (r % 10)) d) ∧ ∑ x ∈ range (10 ^ ((k + 1) % 19)), ∫⁻ (d : Draw), ↑(F k (x / 10) (next (x % 10)) d) ∂law ≤ …
    exact ⟨fun r => ((ih _).1 _).mono (filt.mono k.le_succ) le_rfl, by rwa [show (k + 1) % 19 = k % 19 + 1 by omega]⟩

theorem product_test {X : Draw → ℕ} (hX : Measurable X) {μ : ℝ} (hμ : 0 < μ)
    (h : ∫⁻ d, X d ∂law ≤ ENNReal.ofReal μ) (N : ℕ) :
    law.real {d | 10 ^ 9 ≤ ∏ i ∈ range N, X (part d i) / μ} ≤ 1 / 10 ^ 9 := by
  let f (d : Draw) := ENNReal.ofReal (X d / μ)
  have hf : Measurable f := (measurable_from_nat (f := fun n : ℕ => ENNReal.ofReal (n / μ))).comp hX
  have hm (i) : Measurable fun d => f (part d i) := hf.comp (measurable_part i)
  have h1 : ∫⁻ d, f d ∂law ≤ 1 := by
    simp only [f, ENNReal.ofReal_div_of_pos hμ, ENNReal.ofReal_natCast]
    --> ⊢ ∫⁻ (d : Draw), ↑(X d) / ENNReal.ofReal μ ∂law ≤ 1
    simp only [div_eq_mul_inv]
    --> ⊢ ∫⁻ (d : Draw), ↑(X d) * (ENNReal.ofReal μ)⁻¹ ∂law ≤ 1
    rw [lintegral_mul_const' _ _ (by simpa)]
    --> ⊢ (∫⁻ (a : Draw), ↑(X a) ∂law) * (ENNReal.ofReal μ)⁻¹ ≤ 1
    grw [h]; /-> ⊢ ENNReal.ofReal μ * (ENNReal.ofReal μ)⁻¹ ≤ 1 -/ exact ENNReal.mul_inv_le_one _
  have h2 : ∫⁻ d, ∏ i ∈ range N, f (part d i) ∂law ≤ 1 := by
    rw [lintegral_prod_eq_prod_lintegral_of_indepFun _ (fun i d => f (part d i)) (indep_part.comp _ fun _ => hf) hm]
    --> ⊢ ∏ i ∈ range N, ∫⁻ (ω : Draw), f (part ω i) ∂law ≤ 1
    exact prod_le_one' fun i _ => ((law_part i).lintegral_comp hf).trans_le h1
  have h3 := (mul_meas_ge_le_lintegral (measurable_prod _ fun i _ => hm i) (ENNReal.ofReal (10 ^ 9))).trans h2
  --> h3 : ENNReal.ofReal (10 ^ 9) * law {x | ENNReal.ofReal (10 ^ 9) ≤ ∏ i ∈ range N, f (part x i)} ≤ 1
  refine ENNReal.toReal_le_of_le_ofReal (by positivity) ?_
  --> ⊢ law {d | 10 ^ 9 ≤ ∏ i ∈ range N, ↑(X (part d i)) / μ} ≤ ENNReal.ofReal (1 / 10 ^ 9)
  rw [one_div, ENNReal.ofReal_inv_of_pos (by positivity), ENNReal.le_inv_iff_mul_le, mul_comm]
  --> ⊢ ENNReal.ofReal (10 ^ 9) * law {d | 10 ^ 9 ≤ ∏ i ∈ range N, ↑(X (part d i)) / μ} ≤ 1
  refine le_trans (mul_le_mul_right (measure_mono fun d hd => ?_) _) h3
  --> d : Draw;  hd : d ∈ {d | 10 ^ 9 ≤ ∏ i ∈ range N, ↑(X (part d i)) / μ}
  --> ⊢ d ∈ {x | ENNReal.ofReal (10 ^ 9) ≤ ∏ i ∈ range N, f (part x i)}
  exact (ENNReal.ofReal_le_ofReal hd).trans_eq (ENNReal.ofReal_prod_of_nonneg fun _ _ => by positivity)

end Base
end

section -- Base.Sim
/-! The program's `trial` is nonnegative, and its mean is at most `reserve + window * rate` (plus a tiny bias). -/

namespace Base
open Finset MeasureTheory Chance Numerics

/-- The last `n` digits of `H` describe how the past `S` came about. -/
def Rep : ℕ → ℕ → (ℤ → ℤ → Prop) → Prop
  | 0, _, _ => True
  | n + 1, H, S => (H % 5 = 0 → ∀ x y, S x y → x < 0) ∧ ∃ S', S = shift (H % 5 - 1) S' ∧ Rep n (H / 5) S'

theorem Rep.drop {n H G k : ℕ} {S} (h : Rep (n + 1) H S) (e : H = G + 5 ^ n * k) : Rep n G S := by
  induction n generalizing H G S with
  --> h : Rep (0 + 1) H S;  e : H = G + 5 ^ 0 * k  ⊢ Rep 0 G S
  | zero => trivial
  | succ n ih =>
    --> ih : ∀ {H G : ℕ} {S : ℤ → ℤ → Prop}, Rep (n + 1) H S → H = G + 5 ^ n * k → Rep n G S
    --> h : Rep (n + 1 + 1) H S;  e : H = G + 5 ^ (n + 1) * k  ⊢ Rep (n + 1) G S
    rw [pow_succ', mul_assoc] at e
    --> e : H = G + 5 * (5 ^ n * k)
    rw [Rep, show H % 5 = G % 5 by omega] at h
    --> h : (G % 5 = 0 → ∀ (x y : ℤ), S x y → x < 0) ∧ ∃ S', S = shift (G % 5 - 1) S' ∧ Rep (n + 1) (H / 5) S'
    exact ⟨h.1, h.2.imp fun _ h => ⟨h.1, ih h.2 (by omega)⟩⟩

def join (w0 w1 w2 w3 w4 w5 w6 : ℕ) : ℕ :=
  w0 + 5 ^ 27 * (w1 + 5 ^ 27 * (w2 + 5 ^ 27 * (w3 + 5 ^ 27 * (w4 + 5 ^ 27 * (w5 + 5 ^ 27 * w6)))))

def Says (o : ℕ) (p : Prop) : Prop := (o = 0 → ¬p) ∧ (o = 1 → p)

theorem scan_spec (n x y w0 w1 w2 w3 w4 w5 w6 : ℕ) {S} (h : Rep n (join w0 w1 w2 w3 w4 w5 w6) S)
    (hx : n ≤ x) (hy : n ≤ y) : Says (scan n x y w0 w1 w2 w3 w4 w5 w6) (S (x - 1000) (y - 1000)) := by
  induction n generalizing x y w0 w1 w2 w3 w4 w5 w6 S with
  --> h : Rep 0 (join w0 w1 w2 w3 w4 w5 w6) S;  hx : 0 ≤ x;  hy : 0 ≤ y
  --> ⊢ Says (scan 0 x y w0 w1 w2 w3 w4 w5 w6) (S (↑x - 1000) (↑y - 1000))
  | zero => rw [scan]; simp [Says]
  | succ n ih =>
    --> ih : ∀ (x y w0 w1 w2 w3 w4 w5 w6 : ℕ) {S : ℤ → ℤ → Prop}, Rep n (join w0 w1 w2 w3 w4 w5 w6) S → n ≤ x → n ≤ y → Says (scan n x y w0 w1 w2 w3 w4 w5 w6) (S (↑x - 1000) (↑y - 1000))
    --> h : Rep (n + 1) (join w0 w1 w2 w3 w4 w5 w6) S;  hx : n + 1 ≤ x;  hy : n + 1 ≤ y
    --> ⊢ Says (scan (n + 1) x y w0 w1 w2 w3 w4 w5 w6) (S (↑x - 1000) (↑y - 1000))
    rw [Rep, show join w0 w1 w2 w3 w4 w5 w6 % 5 = w0 % 5 by unfold join; omega] at h
    --> h : (w0 % 5 = 0 → ∀ (x y : ℤ), S x y → x < 0) ∧ ∃ S', S = shift (w0 % 5 - 1) S' ∧ Rep n (join w0 w1 w2 w3 w4 w5 w6 / 5) S'
    obtain ⟨h0, S', hS, h⟩ := h
    --> h0 : w0 % 5 = 0 → ∀ (x y : ℤ), S x y → x < 0;  S' : ℤ → ℤ → Prop;  hS : S = shift (w0 % 5 - 1) S'
    --> h : Rep n (join w0 w1 w2 w3 w4 w5 w6 / 5) S'
    rw [scan]
    have hs : w0 % 5 < 5 := by omega
    generalize w0 % 5 = s at *
    --> s : ℕ;  h0 : s = 0 → ∀ (x y : ℤ), S x y → x < 0;  hS : S = shift (s - 1) S';  hs : s < 5  ⊢ (long)
    generalize ex : (if s < 2 then x + 1 else if s = 2 then x - 1 else x) = x2
    --> x2 : ℕ;  ex : (if s < 2 then x + 1 else if s = 2 then x - 1 else x) = x2  ⊢ (long)
    generalize ey : (if s < 3 then y else if s = 3 then y + 1 else y - 1) = y2
    --> y2 : ℕ;  ey : (if s < 3 then y else if s = 3 then y + 1 else y - 1) = y2
    --> ⊢ Says (if n + 1 = 0 then 2 else if s = 0 ∧ x ≥ 1000 then 0 else if x2 = 1000 ∧ y2 = 1000 then 1 else scan (n + 1 - 1) x2 y2 (w0 / 5 + w1 % 5 * 1490116119384765625) (w1 / 5 + w2 % 5 * 1490116119384765625) (w2 / 5 + w3 % 5 * 1490116119384765625) (w3 / 5 + w4 % 5 * 1490116119384765625) (w4 / 5 + w5 % 5 * 1490116119384765625) (w5 / 5 + w6 % 5 * 1490116119384765625) (w6 / 5)) (S (↑x - 1000) (↑y - 1000))
    have e : (x : ℤ) - 1000 + dx (s - 1) = x2 - 1000 ∧ (y : ℤ) - 1000 + dy (s - 1) = y2 - 1000 ∧ n ≤ x2 ∧ n ≤ y2 := by
      interval_cases s <;> simp [dx, dy] at ex ey ⊢ <;> omega
    rw [if_neg n.succ_ne_zero]
    --> ⊢ Says (if s = 0 ∧ x ≥ 1000 then 0 else …) (S (↑x - 1000) (↑y - 1000))
    split_ifs with h1 h2
    --> h1 : s = 0 ∧ x ≥ 1000  ⊢ Says 0 (S (↑x - 1000) (↑y - 1000))
    · exact ⟨fun _ h => by have := h0 h1.1 _ _ h; omega, by simp⟩
    --> h1 : ¬(s = 0 ∧ x ≥ 1000);  h2 : x2 = 1000 ∧ y2 = 1000  ⊢ Says 1 (S (↑x - 1000) (↑y - 1000))
    · exact ⟨by simp, fun _ => hS ▸ Or.inl (by omega)⟩
    --> h1 : ¬(s = 0 ∧ x ≥ 1000);  h2 : ¬(x2 = 1000 ∧ y2 = 1000)
    --> ⊢ Says (scan (n + 1 - 1) x2 y2 … … … … … … (w6 / 5)) (S (↑x - 1000) (↑y - 1000))
    · rw [hS, shift, e.1, e.2.1, or_iff_right (by omega)]
      --> ⊢ Says … (S' (↑x2 - 1000) (↑y2 - 1000))
      refine ih _ _ _ _ _ _ _ _ _ ?_ e.2.2.1 e.2.2.2
      --> ⊢ Rep n (join … … … … … … (w6 / 5)) S'
      convert h using 1
      --> ⊢ join … … … … … … (w6 / 5) = join w0 w1 w2 w3 w4 w5 w6 / 5
      unfold join; /-> ⊢ w0 / 5 + w1 % 5 * 1490116119384765625 + 5 ^ 27 * (w1 / 5 + w2 % 5 * 1490116119384765625 + 5 ^ 27 * (w2 / 5 + w3 % 5 * 1490116119384765625 + 5 ^ 27 * (w3 / 5 + w4 % 5 * 1490116119384765625 + 5 ^ 27 * (w4 / 5 + w5 % 5 * 1490116119384765625 + 5 ^ 27 * (w5 / 5 + w6 % 5 * 1490116119384765625 + 5 ^ 27 * (w6 / 5)))))) = (w0 + 5 ^ 27 * (w1 + 5 ^ 27 * (w2 + 5 ^ 27 * (w3 + 5 ^ 27 * (w4 + 5 ^ 27 * (w5 + 5 ^ 27 * w6)))))) / 5 -/ omega

theorem quick_spec {w0 w1 w2 w3 w4 w5 w6 : ℕ} {S} (h : Rep 189 (join w0 w1 w2 w3 w4 w5 w6) S) :
    Says (quick (w0 % 78125)) (S 0 0) := by
  have mono (H k) : Rep (8 + k) H S → Rep 8 H S := by
    induction k with
    --> ⊢ Rep (8 + 0) H S → Rep 8 H S
    | zero => exact id
    --> ih : Rep (8 + k) H S → Rep 8 H S  ⊢ Rep (8 + (k + 1)) H S → Rep 8 H S
    | succ k ih => exact fun h => ih (h.drop (k := 0) rfl)
  exact scan_spec 7 1000 1000 _ 0 0 0 0 0 0
    ((mono _ 181 h).drop (k := join w0 w1 w2 w3 w4 w5 w6 / 78125) (by unfold join; omega)) (by omega) (by omega)

/-- The program's registers, with the true state of the walk. -/
structure Regs where
  s : St
  (acc e w0 w1 w2 w3 w4 w5 w6 b0 b1 b2 b3 : ℕ)
  rep : Rep 189 (join w0 w1 w2 w3 w4 w5 w6) s.S
  le : ∀ x y, s.S x y → x ≤ e

noncomputable def exec (n r : ℕ) (m : Regs) (d : Draw) : ℕ :=
  run n r d m.acc m.e (m.s.v % 4611686018427387904) m.w0 m.w1 m.w2 m.w3 m.w4 m.w5 m.w6 m.b0 m.b1 m.b2 m.b3

noncomputable def point (s : St) : ℕ := if side = 1 then s.old else 1 - s.old

noncomputable def endpay (s : St) : ℕ := edge (s.v % 4611686018427387904)

noncomputable def pay (n : ℕ) (s : St) : ℕ :=
  if n > window then 0 else point s * 20480 + if n = window then reserve - endpay s else 0

def bet (o c acc i : ℕ) : ℕ :=
  let cost := (6 - 3 * o) * (c % 65536) + c / 65536 % 65536 + 2 * (c / 4294967296 % 65536) +
    (1 + 3 * o) * (c / 281474976710656)
  if acc < cost then acc else acc - cost + 10 * if i = 0 then c % 65536 else
    if i = 2 then c / 4294967296 % 65536 else if i = 3 then c / 281474976710656 else c / 65536 % 65536

theorem bet_fair (s : St) (c acc : ℕ) : ∑ a ∈ range 10, bet s.old c acc (dir s.old a) = 10 * acc := by
  simp only [bet, sum_ite_irrel]
  split_ifs with h
  --> h : acc < (6 - 3 * s.old) * (c % 65536) + c / 65536 % 65536 + 2 * (c / 4294967296 % 65536) + (1 + 3 * s.old) * (c / 281474976710656)
  --> ⊢ ∑ x ∈ range 10, acc = 10 * acc
  · simp
  --> h : ¬acc < (6 - 3 * s.old) * (c % 65536) + c / 65536 % 65536 + 2 * (c / 4294967296 % 65536) + (1 + 3 * s.old) * (c / 281474976710656)
  --> ⊢ ∑ x ∈ range 10, (acc - ((6 - 3 * s.old) * (c % 65536) + c / 65536 % 65536 + 2 * (c / 4294967296 % 65536) + (1 + 3 * s.old) * (c / 281474976710656)) + 10 * if dir s.old x = 0 then c % 65536 else if dir s.old x = 2 then c / 4294967296 % 65536 else if dir s.old x = 3 then c / 281474976710656 else c / 65536 % 65536) = 10 * acc
  rcases s.old_cases with ho | ho <;> simp [ho, sum_range_succ, dir] at h ⊢ <;> omega

theorem Regs.go (m : Regs) {i : ℕ} (hi : i < 4) (acc b0 b1 b2 b3 : ℕ) :
    ∃ m' : Regs, m'.s = m.s.go i ∧ m'.acc = acc ∧ ∀ n r d, exec n r m' d =
      run n r d acc (if i = 0 then m.e - 1 else if i = 1 then m.e + 1 else m.e)
        ((m.s.v % 4611686018427387904 * 4 + i) % 4611686018427387904) (m.w0 % 5 ^ 26 * 5 + if i = 0 then min m.e 1 else i + 1)
        (m.w1 % 5 ^ 26 * 5 + m.w0 / 5 ^ 26) (m.w2 % 5 ^ 26 * 5 + m.w1 / 5 ^ 26) (m.w3 % 5 ^ 26 * 5 + m.w2 / 5 ^ 26)
        (m.w4 % 5 ^ 26 * 5 + m.w3 / 5 ^ 26) (m.w5 % 5 ^ 26 * 5 + m.w4 / 5 ^ 26) (m.w6 % 5 ^ 26 * 5 + m.w5 / 5 ^ 26)
        b0 b1 b2 b3 := by
  have le (x y) (h : shift i m.s.S x y) : x + dx i ≤ m.e := h.elim (by omega) (m.le _ _)
  rw [show (m.s.v % 4611686018427387904 * 4 + i) % 4611686018427387904 = (m.s.go i).v % 4611686018427387904 by simp only [St.go]; /-> ⊢ (m.s.v % 4611686018427387904 * 4 + i) % 4611686018427387904 = (m.s.v * 4 + i) % 4611686018427387904 -/ omega]
  --> ⊢ ∃ m', m'.s = m.s.go i ∧ m'.acc = acc ∧ ∀ (n r : ℕ) (d : Draw), exec n r m' d = run n r d acc … ((m.s.go i).v % 4611686018427387904) … (m.w1 % 5 ^ 26 * 5 + m.w0 / 5 ^ 26) (m.w2 % 5 ^ 26 * 5 + m.w1 / 5 ^ 26) (m.w3 % 5 ^ 26 * 5 + m.w2 / 5 ^ 26) (m.w4 % 5 ^ 26 * 5 + m.w3 / 5 ^ 26) (m.w5 % 5 ^ 26 * 5 + m.w4 / 5 ^ 26) (m.w6 % 5 ^ 26 * 5 + m.w5 / 5 ^ 26) b0 b1 b2 b3
  refine ⟨⟨m.s.go i, acc, if i = 0 then m.e - 1 else if i = 1 then m.e + 1 else m.e,
    _, _, _, _, _, _, _, b0, b1, b2, b3, ?_, fun x y h => ?_⟩, rfl, rfl, fun n r d => exec.eq_1 ..⟩
  --> ⊢ Rep 189 (join … (m.w1 % 5 ^ 26 * 5 + m.w0 / 5 ^ 26) (m.w2 % 5 ^ 26 * 5 + m.w1 / 5 ^ 26) (m.w3 % 5 ^ 26 * 5 + m.w2 / 5 ^ 26) (m.w4 % 5 ^ 26 * 5 + m.w3 / 5 ^ 26) (m.w5 % 5 ^ 26 * 5 + m.w4 / 5 ^ 26) (m.w6 % 5 ^ 26 * 5 + m.w5 / 5 ^ 26)) (m.s.go i).S
  · generalize hs : (if i = 0 then min m.e 1 else i + 1) = s
    --> s : ℕ;  hs : (if i = 0 then min m.e 1 else i + 1) = s
    --> ⊢ Rep 189 (join (m.w0 % 5 ^ 26 * 5 + s) (m.w1 % 5 ^ 26 * 5 + m.w0 / 5 ^ 26) (m.w2 % 5 ^ 26 * 5 + m.w1 / 5 ^ 26) (m.w3 % 5 ^ 26 * 5 + m.w2 / 5 ^ 26) (m.w4 % 5 ^ 26 * 5 + m.w3 / 5 ^ 26) (m.w5 % 5 ^ 26 * 5 + m.w4 / 5 ^ 26) (m.w6 % 5 ^ 26 * 5 + m.w5 / 5 ^ 26)) (m.s.go i).S
    have h : s < 5 ∧ s - 1 = i ∧ (s = 0 → m.e = 0) := by split_ifs at hs <;> omega
    generalize hH : join .. = H
    --> H : ℕ
    --> hH : join (m.w0 % 5 ^ 26 * 5 + s) (m.w1 % 5 ^ 26 * 5 + m.w0 / 5 ^ 26) (m.w2 % 5 ^ 26 * 5 + m.w1 / 5 ^ 26) (m.w3 % 5 ^ 26 * 5 + m.w2 / 5 ^ 26) (m.w4 % 5 ^ 26 * 5 + m.w3 / 5 ^ 26) (m.w5 % 5 ^ 26 * 5 + m.w4 / 5 ^ 26) (m.w6 % 5 ^ 26 * 5 + m.w5 / 5 ^ 26) = H
    --> ⊢ Rep 189 H (m.s.go i).S
    unfold join at hH
    --> hH : m.w0 % 5 ^ 26 * 5 + s + 5 ^ 27 * (m.w1 % 5 ^ 26 * 5 + m.w0 / 5 ^ 26 + 5 ^ 27 * (m.w2 % 5 ^ 26 * 5 + m.w1 / 5 ^ 26 + 5 ^ 27 * (m.w3 % 5 ^ 26 * 5 + m.w2 / 5 ^ 26 + 5 ^ 27 * (m.w4 % 5 ^ 26 * 5 + m.w3 / 5 ^ 26 + 5 ^ 27 * (m.w5 % 5 ^ 26 * 5 + m.w4 / 5 ^ 26 + 5 ^ 27 * (m.w6 % 5 ^ 26 * 5 + m.w5 / 5 ^ 26)))))) = H
    rw [Rep, show H % 5 = s by omega, h.2.1]
    --> ⊢ (s = 0 → ∀ (x y : ℤ), (m.s.go i).S x y → x < 0) ∧ ∃ S', (m.s.go i).S = shift i S' ∧ Rep 188 (H / 5) S'
    refine ⟨fun _ x y h => ?_, _, rfl, m.rep.drop (k := m.w6 / 5 ^ 26) (by unfold join; /-> ⊢ m.w0 + 5 ^ 27 * (m.w1 + 5 ^ 27 * (m.w2 + 5 ^ 27 * (m.w3 + 5 ^ 27 * (m.w4 + 5 ^ 27 * (m.w5 + 5 ^ 27 * m.w6))))) = H / 5 + 5 ^ 188 * (m.w6 / 5 ^ 26) -/ omega)⟩
    --> x✝ : s = 0;  x y : ℤ;  h : (m.s.go i).S x y  ⊢ x < 0
    have := le x y h
    --> this : x + dx i ≤ ↑m.e
    rw [dx, if_pos (by omega)] at this; /-> this : x + 1 ≤ ↑m.e -/ omega
  --> x y : ℤ;  h : (m.s.go i).S x y  ⊢ x ≤ ↑(if i = 0 then m.e - 1 else if i = 1 then m.e + 1 else m.e)
  · have := le x y h
    --> this : x + dx i ≤ ↑m.e
    unfold dx at this; /-> this : (x + if i = 0 then 1 else if i = 1 then -1 else 0) ≤ ↑m.e -/ split_ifs at this ⊢ <;> omega

theorem exec_succ (k : ℕ) (m : Regs) : (∀ r d, exec (k + 1) r m d = 20480) ∨ ∃ c, ∀ a, ∃ m' : Regs,
    m'.s = m.s.next a ∧ m'.acc = bet m.s.old c (m.acc + pay (k + 1) m.s) (dir m.s.old a) ∧
    ∀ r d r', r' = (if (k + 1) % 19 = 0 then randint d (k + 1) 10000000000000000000 else r) → r' % 10 = a →
      exec (k + 1) r m d = exec k (r' / 10) m' d := by
  obtain ⟨o, ho⟩ : ∃ o, (if quick (m.w0 % 78125) < 2 then quick (m.w0 % 78125) else
    scan 189 1000 1000 m.w0 m.w1 m.w2 m.w3 m.w4 m.w5 m.w6) = o := ⟨_, rfl⟩
  have hs : Says o (m.s.S 0 0) := by
    rw [← ho]; split_ifs
    --> h✝ : quick (m.w0 % 78125) < 2  ⊢ Says (quick (m.w0 % 78125)) (m.s.S 0 0)
    exacts [quick_spec m.rep, scan_spec 189 1000 1000 _ _ _ _ _ _ _ m.rep (by omega) (by omega)]
  by_cases h : o > 1
  --> h : o > 1
  · refine .inl fun r d => ?_
    --> r : ℕ;  d : Draw  ⊢ exec (k + 1) r m d = 20480
    rw [exec, run]; simp only [ho, h, k.succ_ne_zero, if_true, if_false]
  --> h : ¬o > 1
  obtain rfl : o = m.s.old := by unfold St.old; unfold Says at hs; clear ho; /-> hs : (o = 0 → ¬m.s.S 0 0) ∧ (o = 1 → m.s.S 0 0)  ⊢ o = if m.s.S 0 0 then 1 else 0 -/ grind
  refine .inr ⟨if k + 1 > window then 0 else cv m.b0 m.b1 m.b2 m.b3, fun a => ?_⟩
  --> a : ℕ
  --> ⊢ ∃ m', m'.s = m.s.next a ∧ m'.acc = bet m.s.old (if k + 1 > window then 0 else cv m.b0 m.b1 m.b2 m.b3) (m.acc + pay (k + 1) m.s) (dir m.s.old a) ∧ …
  have hi : (if a < 6 - 3 * m.s.old then 0 else if a < 7 then 3 else if a < 8 then 1 else 2) = dir m.s.old a := by
    clear ho; unfold dir; /-> ⊢ … = if a < 3 then 0 else if a < 6 then 3 * m.s.old else if a < 7 then 3 else if a < 8 then 1 else 2 -/ split_ifs <;> omega
  have hp : (if k + 1 > window then m.acc else m.acc + (if side = 1 then m.s.old else 1 - m.s.old) * 20480 +
      if k + 1 = window then reserve - edge (m.s.v % 4611686018427387904) else 0) = m.acc + pay (k + 1) m.s := by
    rw [pay, apply_ite (m.acc + ·), add_assoc]; /-> ⊢ (if k + 1 > window then m.acc else m.acc + (… + …)) = if k + 1 > window then m.acc + 0 else m.acc + (point m.s * 20480 + if k + 1 = window then reserve - endpay m.s else 0) -/ rfl
  apply (m.go (m.s.dir_lt a) _ _ _ _ _).imp
  refine fun m' hm => ⟨hm.1, hm.2.1, fun r d r' hr ha => ?_⟩
  --> m' : Regs;  r : ℕ;  d : Draw;  r' : ℕ
  --> hr : r' = if (k + 1) % 19 = 0 then randint d (k + 1) 10000000000000000000 else r;  ha : r' % 10 = a
  rw [exec, run]
  simp only [ho, h, k.succ_ne_zero, if_false, ← hr, ha, hi, hp, Nat.add_sub_cancel]
  exact (hm.2.2 k (r' / 10) d).symm

/-- The expected income of the last `n` steps. -/
noncomputable def worth : ℕ → St → ℝ
  | 0 => fun s => endpay s
  | n + 1 => fun s => pay (n + 1) s + P (worth n) s

theorem worth_nonneg (n : ℕ) (s : St) : 0 ≤ worth n s := by
  induction n generalizing s with
  --> ⊢ 0 ≤ worth 0 s
  | zero => simp [worth]
  --> ih : ∀ (s : St), 0 ≤ worth n s  ⊢ 0 ≤ worth (n + 1) s
  | succ n ih => exact add_nonneg (by simp) (div_nonneg (sum_nonneg fun _ _ => ih _) (by simp))

def start : St := ⟨fun x y => x < 0 ∧ y = 0, 0, 0, by omega⟩

theorem start_rep (n : ℕ) : Rep n 0 start.S := by
  induction n with
  --> ⊢ Rep 0 0 start.S
  | zero => trivial
  --> ih : Rep n 0 start.S  ⊢ Rep (n + 1) 0 start.S
  | succ n ih => exact ⟨fun _ _ _ h => h.1, _, by ext x y; simp [start, shift, dx, dy]; omega, ih⟩

theorem trial_mean : Measurable trial ∧ ∫⁻ d, trial d ∂law ≤ ENNReal.ofReal (worth (400 + window) start + 20480) := by
  have := machine exec (fun n m => m.acc + worth n m.s + 20480)
    (fun n m => by have := worth_nonneg n m.s; positivity) ?_ (400 + window)
    ⟨start, 0, 0, 0, 0, 0, 0, 0, 0, 0, 0, 0, 0, 0, start_rep _, fun _ _ h => h.1.le⟩
  · refine ⟨(this.1 0).mono (filt.le _) le_rfl, ?_⟩
    --> ⊢ ∫⁻ (d : Draw), ↑(trial d) ∂law ≤ ENNReal.ofReal (worth (400 + window) start + 20480)
    simpa [show (400 + window) % 19 = 0 from rfl, exec, trial, start] using this.2
  --> ⊢ ∀ (n : ℕ) (s : Regs), (∃ c, ↑c ≤ ↑s.acc + worth n s.s + 20480 ∧ ∀ (r : ℕ) (d : Draw), exec n r s d = c) ∨ ∃ k next, n = k + 1 ∧ ∑ a ∈ range 10, (↑(next a).acc + worth k (next a).s + 20480) ≤ 10 * (↑s.acc + worth n s.s + 20480) ∧ ∀ (r : ℕ) (d : Draw) (r' : ℕ), (r' = if n % 19 = 0 then randint d n (10 ^ 19) else r) → exec n r s d = exec k (r' / 10) (next (r' % 10)) d
  rintro (_ | k) m
  --> m : Regs
  --> ⊢ (∃ c, ↑c ≤ ↑m.acc + worth 0 m.s + 20480 ∧ ∀ (r : ℕ) (d : Draw), exec 0 r m d = c) ∨ ∃ k next, 0 = k + 1 ∧ … ≤ 10 * (↑m.acc + worth 0 m.s + 20480) ∧ ∀ (r : ℕ) (d : Draw) (r' : ℕ), (r' = if 0 % 19 = 0 then randint d 0 (10 ^ 19) else r) → exec 0 r m d = exec k (r' / 10) (next (r' % 10)) d
  · exact .inl ⟨m.acc + endpay m.s + 20480, by simp [worth], fun r d => by rw [exec, run]; /-> r : ℕ;  d : Draw  ⊢ (long) -/ exact if_pos rfl⟩
  --> k : ℕ;  m : Regs
  --> ⊢ (∃ c, ↑c ≤ ↑m.acc + worth (k + 1) m.s + 20480 ∧ ∀ (r : ℕ) (d : Draw), exec (k + 1) r m d = c) ∨ ∃ k_1 next, k + 1 = k_1 + 1 ∧ ∑ a ∈ range 10, (↑(next a).acc + worth k_1 (next a).s + 20480) ≤ 10 * (↑m.acc + worth (k + 1) m.s + 20480) ∧ ∀ (r : ℕ) (d : Draw) (r' : ℕ), (r' = if (k + 1) % 19 = 0 then randint d (k + 1) (10 ^ 19) else r) → exec (k + 1) r m d = exec k_1 (r' / 10) (next (r' % 10)) d
  rcases exec_succ k m with h | ⟨c, h⟩
  --> h : ∀ (r : ℕ) (d : Draw), exec (k + 1) r m d = 20480
  · exact .inl ⟨_, by have := worth_nonneg (k + 1) m.s; simp; positivity, h⟩
  --> c : ℕ
  --> h : ∀ (a : ℕ), ∃ m', m'.s = m.s.next a ∧ m'.acc = bet m.s.old c (m.acc + pay (k + 1) m.s) (dir m.s.old a) ∧ ∀ (r : ℕ) (d : Draw) (r' : ℕ), (r' = if (k + 1) % 19 = 0 then randint d (k + 1) 10000000000000000000 else r) → r' % 10 = a → exec (k + 1) r m d = exec k (r' / 10) m' d
  choose next h1 h2 h3 using h
  --> next : ℕ → Regs;  h1 : ∀ (a : ℕ), (next a).s = m.s.next a
  --> h2 : ∀ (a : ℕ), (next a).acc = bet m.s.old c (m.acc + pay (k + 1) m.s) (dir m.s.old a)
  --> h3 : ∀ (a r : ℕ) (d : Draw) (r' : ℕ), (r' = if (k + 1) % 19 = 0 then randint d (k + 1) 10000000000000000000 else r) → r' % 10 = a → exec (k + 1) r m d = exec k (r' / 10) (next a) d
  refine .inr ⟨k, next, rfl, ?_, fun r d r' h => h3 _ r d r' h rfl⟩
  --> ⊢ ∑ a ∈ range 10, (↑(next a).acc + worth k (next a).s + 20480) ≤ 10 * (↑m.acc + worth (k + 1) m.s + 20480)
  simp only [h1, h2, sum_add_distrib, ← Nat.cast_sum, bet_fair, worth, P]
  --> ⊢ ↑(10 * (m.acc + pay (k + 1) m.s)) + ∑ x ∈ range 10, worth k (m.s.next x) + ∑ x ∈ range 10, 20480 ≤ 10 * (↑m.acc + (↑(pay (k + 1) m.s) + (∑ x ∈ range 10, worth k (m.s.next x)) / 10) + 20480)
  simp; /-> ⊢ 10 * (↑m.acc + ↑(pay (k + 1) m.s)) + … + 10 * 20480 ≤ … -/ linarith

noncomputable def rate : ℝ := Ex 400 (fun s => point s) start

theorem worth_le : worth (400 + window) start ≤ reserve * (1 + 5e-9) + window * 20480 * (rate + 5e-9) := by
  have hr (s) : endpay s ≤ reserve := min_le_left ..
  have l1 : Local (fun s => endpay s) reserve := ⟨fun s => by simp [hr], fun s t _ h => by simp_all [endpay]⟩
  have l2 : Local (fun s => point s) 1 :=
    ⟨fun s => by unfold point; rcases s.old_cases with h | h <;> split_ifs <;> simp [h], fun s t h _ => by simp only [point, h]⟩
  have step (t n) : Ex t (worth (n + 1)) start = Ex t (fun s => pay (n + 1) s) start + Ex (t + 1) (worth n) start :=
    Ex_add ..
  have h1 (n) (hn : n ≤ window) : ∀ t ≥ 400, Ex t (worth n) start ≤
      (if n = window then (reserve : ℝ) + Ex 400 (fun s => endpay s) start - Ex t (fun s => endpay s) start
        else Ex 400 (fun s => endpay s) start) + 5e-9 * reserve + n * 20480 * (rate + 5e-9) := by
    induction n with
    | zero =>
      --> hn : 0 ≤ window
      --> ⊢ ∀ t ≥ 400, Ex t (worth 0) start ≤ (if 0 = window then … else Ex 400 (fun s => ↑(endpay s)) start) + 5e-9 * ↑reserve + ↑0 * 20480 * (rate + 5e-9)
      intro t ht
      --> t : ℕ;  ht : t ≥ 400
      rw [if_neg (by simp [window]), worth]; push_cast
      --> ⊢ Ex t (fun s => ↑(endpay s)) start ≤ Ex 400 (fun s => ↑(endpay s)) start + 5e-9 * ↑reserve + 0 * 20480 * (rate + 5e-9)
      linarith [(abs_le.1 (mixing l1 (s := start) (t := start) rfl rfl ht)).2]
    | succ n ih =>
      --> ih : n ≤ window → ∀ t ≥ 400, Ex t (worth n) start ≤ (if n = window then ↑reserve + Ex 400 (fun s => ↑(endpay s)) start - Ex t (fun s => ↑(endpay s)) start else Ex 400 (fun s => ↑(endpay s)) start) + 5e-9 * ↑reserve + ↑n * 20480 * (rate + 5e-9)
      --> hn : n + 1 ≤ window
      --> ⊢ ∀ t ≥ 400, Ex t (worth (n + 1)) start ≤ (if n + 1 = window then … else Ex 400 (fun s => ↑(endpay s)) start) + 5e-9 * ↑reserve + ↑(n + 1) * 20480 * (rate + 5e-9)
      intro t ht
      --> t : ℕ;  ht : t ≥ 400
      have ih := ih (by omega) (t + 1) (by omega)
      --> ih : Ex (t + 1) (worth n) start ≤ (if n = window then … - Ex (t + 1) (fun s => ↑(endpay s)) start else Ex 400 (fun s => ↑(endpay s)) start) + 5e-9 * ↑reserve + ↑n * 20480 * (rate + 5e-9)
      have := (abs_le.1 (mixing l2 (s := start) (t := start) rfl rfl ht)).2
      --> this : Ex t (fun s => ↑(point s)) start - Ex 400 (fun s => ↑(point s)) start ≤ 5e-9 * 1
      have e (s) : (pay (n + 1) s : ℝ) = (20480 * point s + 0) +
          ((if n + 1 = window then -1 else 0) * endpay s + if n + 1 = window then (reserve : ℝ) else 0) := by
        rw [pay, if_neg (by omega)]; /-> ⊢ ↑(point s * 20480 + if n + 1 = window then reserve - endpay s else 0) = … -/ split_ifs <;> push_cast [hr] <;> ring
      rw [if_neg (by omega)] at ih
      --> ih : Ex (t + 1) (worth n) start ≤ Ex 400 (fun s => ↑(endpay s)) start + 5e-9 * ↑reserve + ↑n * 20480 * (rate + 5e-9)
      rw [← rate] at this
      --> this : Ex t (fun s => ↑(point s)) start - rate ≤ 5e-9 * 1
      rw [step, funext e, Ex_add, Ex_affine, Ex_affine]; push_cast
      --> ⊢ 20480 * Ex t (fun x => ↑(point x)) start + 0 + ((if n + 1 = window then -1 else 0) * Ex t (fun x => ↑(endpay x)) start + if n + 1 = window then ↑reserve else 0) + Ex (t + 1) (worth n) start ≤ … + (↑n + 1) * 20480 * (rate + 5e-9)
      split_ifs <;> linarith
  have h2 (j t) : Ex t (worth (j + window)) start = Ex (t + j) (worth window) start := by
    induction j generalizing t with
    --> ⊢ Ex t (worth (0 + window)) start = Ex (t + 0) (worth window) start
    | zero => simp
    | succ j ih =>
      --> ih : ∀ (t : ℕ), Ex t (worth (j + window)) start = Ex (t + j) (worth window) start
      --> ⊢ Ex t (worth (j + 1 + window)) start = Ex (t + (j + 1)) (worth window) start
      have := Ex_affine 0 0 0 t start
      --> this : Ex t (fun s => 0 * 0 s + 0) start = 0 * Ex t 0 start + 0
      rw [add_right_comm, step, ih, add_right_comm t, add_assoc t]
      --> ⊢ Ex t (fun s => ↑(pay (j + window + 1) s)) start + … = Ex (t + (j + 1)) (worth window) start
      simpa [pay, show j + window + 1 > window by omega] using this
  have := (h2 400 0).trans_le (h1 _ le_rfl 400 le_rfl)
  --> this : Ex 0 (worth (400 + window)) start ≤ (if window = window then ↑reserve + Ex 400 (fun s => ↑(endpay s)) start - Ex 400 (fun s => ↑(endpay s)) start else Ex 400 (fun s => ↑(endpay s)) start) + 5e-9 * ↑reserve + ↑window * 20480 * (rate + 5e-9)
  rw [if_pos rfl, Ex, Function.iterate_zero_apply] at this
  --> this : worth (400 + window) start ≤ … + 5e-9 * ↑reserve + ↑window * 20480 * (rate + 5e-9)
  linarith

theorem rate_gt (h : Facts) : mu < reserve * (1 + 5e-9) + window * 20480 * (rate + 5e-9) + 20480 := by
  by_contra! hm
  --> hm : ↑reserve * (1 + 5e-9) + ↑window * 20480 * (rate + 5e-9) + 20480 ≤ mu  ⊢ False
  refine h.1.not_ge (le_trans (measureReal_mono fun d hd => ?_) (product_test trial_mean.1 (μ := mu) (by norm_num [mu])
    (trial_mean.2.trans (ENNReal.ofReal_le_ofReal (by linarith [worth_le]))) samples))
  --> d : Draw;  hd : d ∈ {d | Passes d}
  --> ⊢ d ∈ {d | 10 ^ 9 ≤ ∏ i ∈ range samples, ↑(trial (part d i)) / mu}
  exact le_trans (by norm_num) hd.1

theorem rate_le : rate ≤ (if side = 1 then 0.5 - value else value - 0.2) / 0.3 + 5e-9 := by
  have := abs_le.1 (value_near (s := start) rfl)
  --> this : -15e-10 ≤ value - (0.5 - 0.3 * Ex 400 (fun s => ↑s.old) start) ∧ value - (0.5 - 0.3 * Ex 400 (fun s => ↑s.old) start) ≤ 15e-10
  have e (s : St) : ((1 - s.old : ℕ) : ℝ) = -1 * s.old + 1 := by rcases s.old_cases with h | h <;> simp [h]
  unfold rate point
  --> ⊢ Ex 400 (fun s => ↑(if side = 1 then s.old else 1 - s.old)) start ≤ …
  split_ifs
  --> h✝ : side = 1  ⊢ Ex 400 (fun s => ↑s.old) start ≤ (0.5 - value) / 0.3 + 5e-9
  · norm_num; /-> ⊢ Ex 400 (fun s => ↑s.old) start ≤ (1 / 2 - value) / (3 / 10) + 1 / 200000000 -/ linarith
  --> h✝ : ¬side = 1  ⊢ Ex 400 (fun s => ↑(1 - s.old)) start ≤ (value - 0.2) / 0.3 + 5e-9
  · rw [funext e, Ex_affine]; norm_num; /-> ⊢ 1 ≤ Ex 400 (fun x => ↑x.old) start + ((value - 1 / 5) / (3 / 10) + 1 / 200000000) -/ linarith

end Base
end

section -- Base.Main
end

section -- TL.Run
/-! What a passing run means, and tools that leave the matching with a numerics program to the kernel. -/
namespace TL
def IsHeap [VM] (j : ℕ) (h : ℕ → ℕ) : Prop :=
  (∀ t, ∃ a, h t = step a h t (page (jPage j + t / 4096))) ∧ jobBad h j = 0
def Run [VM] : Prop := ∀ j < nJobs, ∃ h, IsHeap j h

theorem of_ite {p : Prop} {_ : Decidable p} (h : (if p then 0 else 1) = 0) : p := by simpa using h

theorem Run.intro [VM] (h : ℕ → ℕ → ℕ) (a : ℕ → ℕ → ℕ → ℕ → ℕ → ℕ → ℕ)
    (e : ∀ j t, h j t = step (a j t) (h j) t (page (jPage j + t / 4096)))
    (ok : ∀ j < nJobs, jobBad (h j) j = 0) : Run :=
  fun j hj => ⟨h j, fun t => ⟨_, e j t⟩, ok j hj⟩

open Lean Meta Elab Term
/-- A term whose type only the kernel compares with the expected one. -/
elab "kernel% " e:term : term <= type => do mkExpectedTypeHint (← elabTermAndSynthesize e none) type

/-- `part% h i j` is conjunct `j` of conjunct `i`. -/
elab "part% " h:term:max path:num* : term => do
  return path.foldl (fun e k => .proj ``And 0 (k.getNat.repeat (.proj ``And 1) e)) (← elabTerm h none)

def letValue (n : Name) : Expr → Option Expr
  | .letE m t v b _ => if m == n then some v else letValue n v <|> (letValue n b).map fun e =>
      if e.hasLooseBVar 0 then .letE m t v e false else e.lowerLooseBVars 1 1
  | .lam m t b _ => (letValue n b).map (.letE m t (mkRawNatLit 0) · false)
  | .mdata _ e => letValue n e
  | _ => none

/-- `let% f e` is the local definition `f` on the right side of the equation `e`. -/
elab "let% " n:ident e:term:max : term => do
  let some v := letValue n.getId (← inferType (← elabTermAndSynthesize e none)).appArg! | throwError "not found"
  return v

partial def pick (e : Expr) : MetaM Expr := do
  let_expr ite α c i a b := e | mkEqRefl e
  let_expr LT.lt _ _ x y := c | mkEqRefl e
  let (some x, some y) := (x.nat?, y.nat?) | mkEqRefl e
  mkEqTrans (mkApp6 (.const (if x < y then ``if_pos else ``if_neg) [1]) c i (← mkDecideProof (if x < y then c else mkNot c)) α a b) (← pick (if x < y then a else b))
/-- `pick% f n ..` equates a call to the branch of `f` that comparisons of numerals select. -/
elab "pick% " e:term : term <= type => do
  let e ← elabTermAndSynthesize e none
  mkExpectedTypeHint (← pick ((← getConstInfo e.getAppFn.constName!).value!.beta e.getAppArgs)) type

elab "rfl%" : term <= type => do mkExpectedTypeHint (← mkEqRefl (← whnfR type).appArg!) type

/-- A theorem whose statement is inferred. -/
elab "step% " n:ident " := " e:term : command => Command.liftTermElabM <| withoutErrToSorry do
  let value ← elabTermAndSynthesize e none
  addDecl <| .thmDecl { name := (← getCurrNamespace) ++ n.getId, levelParams := [], type := ← Core.betaReduce (← inferType value), value }
end TL
end

section -- TL.Basic
/-! Magnitudes, the ℓ² norm, and arithmetic modulo `W`. -/
set_option maxHeartbeats 200000
namespace TL
open Finset
scoped notation "W" => 4294967296
scoped notation "H" => 65536
scoped notation "BAD" => 9223372036854775808
scoped notation "ONES" => 281479271743489
scoped notation "CAP" => 17592186044416
noncomputable section

theorem beta_pow : beta ^ 128 = 2 := by
  have (x : ℝ) : x ^ 128 = ((((((x ^ 2) ^ 2) ^ 2) ^ 2) ^ 2) ^ 2) ^ 2 := by ring
  simp [this, beta]
theorem beta_ge : 1.001 ≤ beta :=
  le_of_pow_le_pow_left₀ (n := 128) (by simp) (Real.sqrt_nonneg _) (by rw [beta_pow]; /-> ⊢ 1.001 ^ 128 ≤ 2 -/ norm_num)
theorem beta_gt : 1 < beta := by linarith [beta_ge]
theorem beta_pos : 0 < beta := by linarith [beta_ge]

def bz (z : ℤ) : ℝ := beta ^ z
theorem bz_pos {z} : 0 < bz z := zpow_pos beta_pos _
theorem bz_zero : bz 0 = 1 := zpow_zero _
theorem bz_mul (a b) : bz a * bz b = bz (a + b) := (zpow_add₀ beta_pos.ne' ..).symm
theorem bz_div (a b) : bz a / bz b = bz (a - b) := (zpow_sub₀ beta_pos.ne' ..).symm
theorem bz_pow (a) (n : ℕ) : bz a ^ n = bz (a * n) := by simp [bz, zpow_mul]
theorem bz_le {a b} : bz a ≤ bz b ↔ a ≤ b := zpow_le_zpow_iff_right₀ beta_gt
theorem bz_inj {a b} : bz a = bz b ↔ a = b := by simp [le_antisymm_iff, bz_le]
theorem two_pow (n : ℕ) : (2 : ℝ) ^ n = bz (128 * n) := by rw [← bz_pow, ← beta_pow]; /-> ⊢ (beta ^ 128) ^ n = bz 128 ^ n -/ rfl
theorem val_eq (v) : val v = bz (v - 16384) := by rw [val, two_pow, ← bz_div]; /-> ⊢ beta ^ v / bz (128 * ↑128) = bz ↑v / bz 16384 -/ rfl
theorem scaleOf_eq (e) : scaleOf e = bz (128 * e - 16384) := by simp only [scaleOf, two_pow, bz_div]; /-> ⊢ bz (128 * ↑e - 128 * ↑128) = bz (128 * ↑e - 16384) -/ rfl
/-- Compares products of powers. -/
scoped macro "expo" : tactic => `(tactic| (simp only [val_eq, scaleOf_eq, two_pow, bz_mul, bz_div, bz_pow, bz_le, bz_inj] <;> omega))
theorem val_pos {v} : 0 < val v := val_eq v ▸ bz_pos
theorem val_mono {a b} (h : a ≤ b) : val a ≤ val b := by expo
theorem le_bz {x : ℝ} {n : ℕ} (h : x ^ 128 ≤ 2 ^ n) : x ≤ bz n :=
  le_of_pow_le_pow_left₀ (n := 128) (by simp) bz_pos.le (h.trans (by expo))

def nrm (n : ℕ) (f : ℕ → ℝ) : ℝ := √(∑ u ∈ range n, f u ^ 2)
section
variable {n : ℕ} {f g k : ℕ → ℝ} {c : ℝ}
theorem nrm_nonneg : 0 ≤ nrm n f := Real.sqrt_nonneg _
theorem nrm_sq : nrm n f ^ 2 = ∑ u ∈ range n, f u ^ 2 := Real.sq_sqrt (by positivity)
theorem nrm_le (h : 0 ≤ c) : ∑ u ∈ range n, f u ^ 2 ≤ c ^ 2 → nrm n f ≤ c := (Real.sqrt_le_left h).2
theorem nrm_congr (h : ∀ u < n, f u = g u) : nrm n f = nrm n g :=
  congrArg Real.sqrt (sum_congr rfl fun u hu => by rw [h u (mem_range.1 hu)])
@[simp] theorem nrm_zero : nrm n 0 = 0 := by simp [nrm]
theorem le_nrm {u} (h : u < n) : |f u| ≤ nrm n f :=
  Real.abs_le_sqrt (single_le_sum (fun i _ => sq_nonneg (f i)) (mem_range.2 h))
theorem nrm_add (h : f = g + k) : nrm n f ≤ nrm n g + nrm n k := by
  have (f : ℕ → ℝ) : nrm n f = ‖WithLp.toLp 2 fun i : Fin n => f i‖ := by simp [nrm, EuclideanSpace.norm_eq, sum_range]
  simp only [this, h]
  --> ⊢ ‖WithLp.toLp 2 fun i => (g + k) ↑i‖ ≤ ‖WithLp.toLp 2 fun i => g ↑i‖ + ‖WithLp.toLp 2 fun i => k ↑i‖
  exact norm_add_le (WithLp.toLp 2 fun i : Fin n => g i) (WithLp.toLp 2 fun i : Fin n => k i)
theorem nrm_sum {ι} (s : Finset ι) (F : ι → ℕ → ℝ) : nrm n (∑ i ∈ s, F i) ≤ ∑ i ∈ s, nrm n (F i) :=
  le_sum_of_subadditive _ nrm_zero.le (fun _ _ => nrm_add rfl) _ _
theorem nrm_le_mul {a : ℝ} (ha : 0 ≤ a * c) (hn : n ≤ a ^ 2) (h : ∀ u < n, |f u| ≤ c) : nrm n f ≤ a * c := by
  refine nrm_le ha ((sum_le_card_nsmul _ _ (c ^ 2) fun u hu => ?_).trans ?_)
  --> u : ℕ;  hu : u ∈ range n  ⊢ f u ^ 2 ≤ c ^ 2
  · grw [← sq_abs, h u (mem_range.1 hu)]
  --> ⊢ #(range n) • c ^ 2 ≤ (a * c) ^ 2
  · grw [card_range, nsmul_eq_mul, hn, mul_pow]
theorem sum_comp_le {α β M} [AddCommMonoid M] [Preorder M] [AddLeftMono M] {s : Finset α} {t : Finset β} {f : β → M} (e : α → β) (h0 : ∀ x, 0 ≤ f x)
    (hm : ∀ x ∈ s, e x ∈ t) (hi : Set.InjOn e s) : ∑ x ∈ s, f (e x) ≤ ∑ y ∈ t, f y := by
  classical rw [← sum_image hi]; /-> ⊢ ∑ x ∈ image e s, f x ≤ ∑ y ∈ t, f y -/ exact sum_le_sum_of_subset_of_nonneg (image_subset_iff.2 hm) fun _ _ _ => h0 _
theorem sum_range_mul {α} [AddCommMonoid α] (n m : ℕ) (f : ℕ → α) : ∑ u ∈ range (n * m), f u = ∑ i ∈ range n, ∑ k ∈ range m, f (i + n * k) := by
  induction m with
  --> ⊢ ∑ u ∈ range (n * 0), f u = ∑ i ∈ range n, ∑ k ∈ range 0, f (i + n * k)
  | zero => simp
  --> ih : ∑ u ∈ range (n * m), f u = ∑ i ∈ range n, ∑ k ∈ range m, f (i + n * k)
  --> ⊢ ∑ u ∈ range (n * (m + 1)), f u = ∑ i ∈ range n, ∑ k ∈ range (m + 1), f (i + n * k)
  | succ m ih => rw [Nat.mul_succ, sum_range_add, ih]; /-> ⊢ ∑ i ∈ range n, ∑ k ∈ range m, f (i + n * k) + ∑ x ∈ range n, f (n * m + x) = … -/ simp only [sum_range_succ, sum_add_distrib, add_comm (n * m)]
end

/-- The rows of two factors that each of `N` entries uses. -/
structure Rows (N nx ny : ℕ) where
  (x y : ℕ → ℕ)
  lt : ∀ u < N, x u < nx ∧ y u < ny
  inj : ∀ u < N, ∀ v < N, x u = x v → y u = y v → u = v
section
variable {N nx ny : ℕ} (R : Rows N nx ny) (K : ℕ) (X Y : ℕ → ℝ)
def Rows.mul (u : ℕ) : ℝ := ∑ k ∈ range K, X (R.x u + nx * k) * Y (R.y u + ny * k)
theorem Rows.nrm_mul : nrm N (R.mul K X Y) ≤ nrm (nx * K) X * nrm (ny * K) Y := by
  refine nrm_le (mul_nonneg nrm_nonneg nrm_nonneg) ?_
  --> ⊢ ∑ u ∈ range N, R.mul K X Y u ^ 2 ≤ (nrm (nx * K) X * nrm (ny * K) Y) ^ 2
  rw [mul_pow, nrm_sq, nrm_sq, sum_range_mul, sum_range_mul, sum_mul_sum, ← sum_product']
  --> ⊢ ∑ u ∈ range N, R.mul K X Y u ^ 2 ≤ ∑ x ∈ range nx ×ˢ range ny, (∑ k ∈ range K, X (x.1 + nx * k) ^ 2) * ∑ k ∈ range K, Y (x.2 + ny * k) ^ 2
  refine le_trans (sum_le_sum fun u _ => ?_) (sum_comp_le (fun u => (R.x u, R.y u)) (fun _ => by positivity)
    (by simpa using R.lt) (by simpa [Set.InjOn] using R.inj))
  --> u : ℕ;  x✝ : u ∈ range N
  --> ⊢ R.mul K X Y u ^ 2 ≤ (∑ k ∈ range K, X ((R.x u, R.y u).1 + nx * k) ^ 2) * ∑ k ∈ range K, Y ((R.x u, R.y u).2 + ny * k) ^ 2
  exact sum_mul_sq_le_sq_mul_sq ..
theorem Rows.nrm_comp (R : Rows N nx 1) : nrm N (X ∘ R.x) ≤ nrm nx X := by
  simpa [nrm, mul] using R.nrm_mul 1 X 1
end

/-- `x` is congruent to an integer within `s` of `v`. -/
def Near (x : ℕ) (v : ℝ) (s : ℕ) : Prop := ∃ z : ℤ, z % W = x % W ∧ |z - v| ≤ s
def sgn (n : ℕ) : ℝ := if n = 0 then 1 else -1
theorem nrm_sgn {n k f} : nrm n (sgn k • f) = nrm n f := by unfold sgn; /-> ⊢ nrm n ((if k = 0 then 1 else -1) • f) = nrm n f -/ split <;> simp [nrm]
theorem Near.add {x y v w s r} : Near x v s → Near y w r → Near (x + y) (v + w) (s + r) :=
  fun ⟨a, _, ha⟩ ⟨b, _, hb⟩ => ⟨a + b, by omega, by push_cast; /-> ⊢ |↑a + ↑b - (v + w)| ≤ ↑s + ↑r -/ grw [add_sub_add_comm, abs_add_le, ha, hb]⟩
theorem Near.mono {x v s r} (h : Near x v s) (le : s ≤ r) : Near x v r := h.imp fun _ => .imp_right (·.trans (Nat.cast_le.2 le))
theorem Near.zero {s} : Near 0 0 s := ⟨0, by simp⟩
theorem Near.sum {n} {x s : ℕ → ℕ} {v : ℕ → ℝ} (h : ∀ k < n, Near (x k) (v k) (s k)) :
    Near (∑ k ∈ range n, x k) (∑ k ∈ range n, v k) (∑ k ∈ range n, s k) := by
  induction n with
  --> h : ∀ k < 0, Near (x k) (v k) (s k)
  --> ⊢ Near (∑ k ∈ range 0, x k) (∑ k ∈ range 0, v k) (∑ k ∈ range 0, s k)
  | zero => exact .zero
  --> ih : (∀ k < n, Near (x k) (v k) (s k)) → Near (∑ k ∈ range n, x k) (∑ k ∈ range n, v k) (∑ k ∈ range n, s k)
  --> h : ∀ k < n + 1, Near (x k) (v k) (s k)
  --> ⊢ Near (∑ k ∈ range (n + 1), x k) (∑ k ∈ range (n + 1), v k) (∑ k ∈ range (n + 1), s k)
  | succ n ih => simp only [sum_range_succ]; /-> ⊢ Near (∑ k ∈ range n, x k + x n) (∑ k ∈ range n, v k + v n) (∑ k ∈ range n, s k + s n) -/ exact (ih fun k _ => h k (by omega)).add (h n (by omega))
theorem Near.signed {x v s} (a) : Near x v s → Near (signed a x) (sgn (vFlags a % 2) * v) s := by
  rintro ⟨z, _, h⟩
  --> z : ℤ;  left✝ : z % 4294967296 = ↑x % 4294967296;  h : |↑z - v| ≤ ↑s
  unfold TL.signed sgn; split
  --> h✝ : vFlags a % 2 = 0  ⊢ Near x (1 * v) s
  exacts [⟨z, by omega, by simpa⟩, ⟨-z, by omega, by rw [← abs_neg]; /-> h✝ : ¬vFlags a % 2 = 0  ⊢ |(-(↑(-z) - -1 * v))| ≤ ↑s -/ simpa [neg_add_eq_sub]⟩]

theorem near_div (x c : ℕ) (a : ℤ) : |((x / c : ℕ) - a : ℤ) - (x / c - a : ℝ)| ≤ (1 : ℕ) := by
  rw [Int.cast_sub, sub_sub_sub_cancel_right, Int.cast_natCast, ← Nat.floor_div_eq_div (K := ℝ), Nat.cast_one]
  --> ⊢ |↑⌊↑x / ↑c⌋₊ - ↑x / ↑c| ≤ 1
  exact Nat.abs_floor_sub_le (by positivity)
theorem near_shift {x} (hx : x < 2 ^ 64) (up down : ℕ) : Near (shift x up down) ((x - 2 ^ 63) * (2 ^ up / 2 ^ down)) 1 := by
  have e : (2 : ℝ) ^ up / 2 ^ down = 2 ^ (up - down) / 2 ^ (down - up) := by expo
  have : up - down = 0 ∨ down - up = 0 := by omega
  simp only [shift, pw, e]
  --> ⊢ Near (if down - up = 0 then if up - down < 32 then x % 4294967296 * 2 ^ ((down - up + (up - down)) % 64) % 4294967296 else 0 else if down - up ≥ 64 then 0 else x / 2 ^ ((down - up + (up - down)) % 64) % 4294967296 + (4294967296 - 9223372036854775808 / 2 ^ ((down - up + (up - down)) % 64) % 4294967296)) ((↑x - 2 ^ 63) * (2 ^ (up - down) / 2 ^ (down - up))) 1
  generalize up - down = a, down - up = r at *
  --> a r : ℕ;  e : 2 ^ up / 2 ^ down = 2 ^ a / 2 ^ r;  this : a = 0 ∨ r = 0
  --> ⊢ Near (if r = 0 then if a < 32 then x % 4294967296 * 2 ^ ((r + a) % 64) % 4294967296 else 0 else if r ≥ 64 then 0 else x / 2 ^ ((r + a) % 64) % 4294967296 + (4294967296 - 9223372036854775808 / 2 ^ ((r + a) % 64) % 4294967296)) ((↑x - 2 ^ 63) * (2 ^ a / 2 ^ r)) 1
  split_ifs with h1 h2 h3
  --> h1 : r = 0;  h2 : a < 32
  --> ⊢ Near (x % 4294967296 * 2 ^ ((r + a) % 64) % 4294967296) ((↑x - 2 ^ 63) * (2 ^ a / 2 ^ r)) 1
  · refine ⟨(x - 2 ^ 63) * 2 ^ a, ?_, by simp [h1]; /-> ⊢ |(↑x - 9223372036854775808) * 2 ^ a - (↑x - 2 ^ 63) * 2 ^ a| ≤ 1 -/ norm_num⟩
    --> ⊢ (↑x - 2 ^ 63) * 2 ^ a % 4294967296 = ↑(x % 4294967296 * 2 ^ ((r + a) % 64) % 4294967296) % 4294967296
    rw [show (r + a) % 64 = a by omega, Nat.mod_mul_mod, sub_mul]; push_cast; generalize (2 : ℤ) ^ a = c; /-> c : ℤ  ⊢ (↑x * c - 9223372036854775808 * c) % 4294967296 = ↑x * c % 4294967296 % 4294967296 -/ omega
  --> h1 : r = 0;  h2 : ¬a < 32  ⊢ Near 0 ((↑x - 2 ^ 63) * (2 ^ a / 2 ^ r)) 1
  · refine ⟨(x - 2 ^ 63) * 2 ^ a, ?_, by simp [h1]; norm_num⟩
    --> ⊢ (↑x - 2 ^ 63) * 2 ^ a % 4294967296 = ↑0 % 4294967296
    exact Int.emod_eq_zero_of_dvd ((pow_dvd_pow 2 (not_lt.1 h2)).mul_left _)
  --> h1 : ¬r = 0;  h3 : r ≥ 64  ⊢ Near 0 ((↑x - 2 ^ 63) * (2 ^ a / 2 ^ r)) 1
  · refine ⟨0, rfl, ?_⟩
    --> ⊢ |↑0 - (↑x - 2 ^ 63) * (2 ^ a / 2 ^ r)| ≤ ↑1
    have : (x : ℝ) < 2 ^ 64 := mod_cast hx
    have : (2 : ℝ) ^ 64 ≤ 2 ^ r := by expo
    suffices |(x : ℝ) - 2 ^ 63| ≤ 2 ^ r by simpa [show a = 0 by omega, mul_inv_le_iff₀]
    rw [abs_le]; /-> ⊢ -2 ^ r ≤ ↑x - 2 ^ 63 ∧ ↑x - 2 ^ 63 ≤ 2 ^ r -/ constructor <;> linarith [x.cast_nonneg (α := ℝ)]
  --> h1 : ¬r = 0;  h3 : ¬r ≥ 64
  --> ⊢ Near (x / 2 ^ ((r + a) % 64) % 4294967296 + …) ((↑x - 2 ^ 63) * (2 ^ a / 2 ^ r)) 1
  · obtain rfl : a = 0 := by omega
    --> ⊢ Near (x / 2 ^ ((r + 0) % 64) % 4294967296 + (4294967296 - 9223372036854775808 / 2 ^ ((r + 0) % 64) % 4294967296)) ((↑x - 2 ^ 63) * (2 ^ 0 / 2 ^ r)) 1
    rw [show (r + 0) % 64 = r by omega]
    --> ⊢ Near (x / 2 ^ r % 4294967296 + (4294967296 - 9223372036854775808 / 2 ^ r % 4294967296)) ((↑x - 2 ^ 63) * (2 ^ 0 / 2 ^ r)) 1
    refine ⟨_, ?_, le_of_eq_of_le (congrArg (|_ - ·|) ?_) (near_div x (2 ^ r) (9223372036854775808 / 2 ^ r : ℕ))⟩
    --> ⊢ (↑(x / 2 ^ r) - ↑(9223372036854775808 / 2 ^ r)) % 4294967296 = ↑… % 4294967296
    · generalize x / 2 ^ r = u, 9223372036854775808 / 2 ^ r = v; /-> u v : ℕ  ⊢ (↑u - ↑v) % 4294967296 = ↑(u % 4294967296 + (4294967296 - v % 4294967296)) % 4294967296 -/ omega
    --> ⊢ (↑x - 2 ^ 63) * (2 ^ 0 / 2 ^ r) = ↑x / ↑(2 ^ r) - ↑↑(9223372036854775808 / 2 ^ r)
    · rw [Int.cast_natCast, Nat.cast_div_charZero (m := 9223372036854775808) (pow_dvd_pow 2 (by omega : r ≤ 63))]; push_cast; /-> ⊢ (↑x - 2 ^ 63) * (2 ^ 0 / 2 ^ r) = ↑x / 2 ^ r - 9223372036854775808 / 2 ^ r -/ ring
theorem scaled_error (x z : ℕ) : (x * (2 ^ z / 2 ^ 45) - (x / 8192 * pw z / W : ℕ) : ℝ) ∈ Set.Icc 0 (1 + (pw z / W : ℕ) : ℝ) := by
  have a : x / 8192 * pw z % W + pw z % W ≤ W := by
    obtain d | d : pw z ∣ W ∨ W ∣ pw z := (le_total z 32).imp (pow_dvd_pow 2) (pow_dvd_pow 2)
    have := Nat.le_of_dvd (by omega) (Nat.dvd_sub d ((Nat.dvd_mod_iff d).2 (dvd_mul_left _ (x / 8192))))
    --> this : pw z ≤ 4294967296 - x / 8192 * pw z % 4294967296
    all_goals omega
  have b : x * pw z = 8192 * (x / 8192 * pw z) + x % 8192 * pw z := by rw [← mul_assoc, ← add_mul, Nat.div_add_mod]
  have c : x % 8192 * pw z ≤ 8192 * pw z := by gcongr; /-> ⊢ x % 8192 ≤ 8192 -/ omega
  generalize e : _ * _ / W = F, f : pw z / W = E
  --> F E : ℕ;  e : x / 8192 * pw z / 4294967296 = F;  f : pw z / 4294967296 = E
  --> ⊢ ↑x * (2 ^ z / 2 ^ 45) - ↑F ∈ Set.Icc 0 (1 + ↑E)
  have : F * 2 ^ 45 ≤ x * pw z ∧ x * pw z ≤ (F + 1 + E) * 2 ^ 45 := by omega
  rw [pw] at this; rify at this; /-> this : ↑F * 2 ^ 45 ≤ ↑x * 2 ^ z ∧ ↑x * 2 ^ z ≤ (↑F + 1 + ↑E) * 2 ^ 45 -/ constructor <;> linarith [this.1, this.2]
theorem scaled_near {x y z s : ℕ} (h : if s = 0 then y ≤ x ∧ y ≤ BAD else x < y ∧ BAD < y) :
    |scaled x y (pw z) - scaled BAD y (pw z) - sgn s * ((x - 2 ^ 63) * (2 ^ z / 2 ^ 45))| ≤ (1 + (pw z / W : ℕ) : ℝ) := by
  have this a b := abs_sub_le_of_nonneg_of_le (scaled_error a z).1 (scaled_error a z).2 (scaled_error b z).1 (scaled_error b z).2
  --> this : ∀ (a b : ℕ), |↑a * (2 ^ z / 2 ^ 45) - ↑(a / 8192 * pw z / 4294967296) - (↑b * (2 ^ z / 2 ^ 45) - ↑(b / 8192 * pw z / 4294967296))| ≤ 1 + ↑(pw z / 4294967296)
  unfold scaled sgn; split at h
  --> h✝ : s = 0;  h : y ≤ x ∧ y ≤ 9223372036854775808
  --> ⊢ |↑((if y ≤ x then x - y else y - x) / 8192 * pw z / 4294967296) - ↑((if y ≤ 9223372036854775808 then 9223372036854775808 - y else y - 9223372036854775808) / 8192 * pw z / 4294967296) - (if s = 0 then 1 else -1) * ((↑x - 2 ^ 63) * (2 ^ z / 2 ^ 45))| ≤ 1 + ↑(pw z / 4294967296)
  · rw [if_pos h.1, if_pos h.2, if_pos ‹_›]; refine (congrArg _ ?_).trans_le (this (BAD - y) (x - y)); push_cast [h.1, h.2]; /-> ⊢ ↑((x - y) / 8192 * pw z / 4294967296) - ↑((9223372036854775808 - y) / 8192 * pw z / 4294967296) - 1 * ((↑x - 2 ^ 63) * (2 ^ z / 2 ^ 45)) = (9223372036854775808 - ↑y) * (2 ^ z / 2 ^ 45) - ↑((9223372036854775808 - y) / 8192 * pw z / 4294967296) - ((↑x - ↑y) * (2 ^ z / 2 ^ 45) - ↑((x - y) / 8192 * pw z / 4294967296)) -/ ring
  --> h✝ : ¬s = 0;  h : x < y ∧ 9223372036854775808 < y
  --> ⊢ |↑((if y ≤ x then x - y else y - x) / 8192 * pw z / 4294967296) - ↑((if y ≤ 9223372036854775808 then 9223372036854775808 - y else y - 9223372036854775808) / 8192 * pw z / 4294967296) - (if s = 0 then 1 else -1) * ((↑x - 2 ^ 63) * (2 ^ z / 2 ^ 45))| ≤ 1 + ↑(pw z / 4294967296)
  · rw [if_neg h.1.not_ge, if_neg h.2.not_ge, if_neg ‹_›]; refine (congrArg _ ?_).trans_le (this (y - BAD) (y - x)); push_cast [h.1.le, h.2.le]; /-> ⊢ ↑((y - x) / 8192 * pw z / 4294967296) - ↑((y - 9223372036854775808) / 8192 * pw z / 4294967296) - -1 * ((↑x - 2 ^ 63) * (2 ^ z / 2 ^ 45)) = (↑y - 9223372036854775808) * (2 ^ z / 2 ^ 45) - ↑((y - 9223372036854775808) / 8192 * pw z / 4294967296) - ((↑y - ↑x) * (2 ^ z / 2 ^ 45) - ↑((y - x) / 8192 * pw z / 4294967296)) -/ ring
theorem atLeast_eq {a n} (h : n ≤ a) : atLeast a n = a := if_pos h

theorem split_lt {a b u : ℕ} (h : u < a * b) : u % a < a ∧ u / a < b :=
  ⟨Nat.mod_lt _ (Nat.pos_of_lt_mul_right h), Nat.div_lt_of_lt_mul h⟩
theorem join_lt {a b r k : ℕ} (hr : r < a) (hk : k < b) : r + a * k < a * b := by nlinarith
theorem join_eq {a r : ℕ} (hr : r < a) (k) : (r + a * k) / a = k ∧ (r + a * k) % a = r := (Nat.div_mod_unique hr.pos).2 ⟨rfl, hr⟩
theorem guarded_ne {p : Prop} {_ : Decidable p} {a b : ℕ} (h : (if p then a else b) ≠ b) : p := by simp_all
theorem rd_eq {h t x} (hx : x < t) : rd h t x = h x := by simp [rd, hx]

variable [VM] [Checked]
/-- `m` units bound `x`, unless `m` has saturated. -/
def Fits (s : ℤ) (x : ℝ) (m : ℕ) : Prop := m < CAP → x ≤ m * bz s
theorem mant_ge {v} (h : mant v < CAP) : bz v ≤ mant v := by
  obtain rfl | v0 := eq_or_ne v 0; /-> h : mant 0 < 17592186044416  ⊢ bz ↑0 ≤ ↑(mant 0) -/ simp [mant, bz_zero]
  --> v0 : v ≠ 0
  have c : bz (v % 128 + 2432) ≤ frac (v % 128) :=
    le_of_pow_le_pow_left₀ (n := 128) (by simp) (by simp) ((Checked.frac_ok _ (by omega)).trans' (by expo))
  have a : bz v * 2 ^ 19 ≤ frac (v % 128) * 2 ^ (v / 128) := by grw [← c]; /-> ⊢ bz ↑v * 2 ^ 19 ≤ bz (↑v % 128 + 2432) * 2 ^ (v / 128) -/ expo
  have b : frac (v % 128) * 2 ^ (v / 128) ≤ mant v * 2 ^ 19 := by rw [mant, if_pos (guarded_ne h.ne), if_neg v0]; /-> ⊢ frac (v % 128) * 2 ^ (v / 128) ≤ (frac (v % 128) * 2 ^ (v / 128) / 524288 + 1) * 2 ^ 19 -/ omega
  rify at b; /-> b : ↑(frac (v % 128)) * 2 ^ (v / 128) ≤ ↑(mant v) * 2 ^ 19 -/ linarith
theorem mant_fits {s x} {v : ℕ} (h : x ≤ bz (v + s)) : Fits s x (mant v) := fun a => by
  --> ⊢ x ≤ ↑(mant v) * bz s
  grw [h, ← bz_mul, mant_ge a]; /-> ⊢ 0 ≤ bz s -/ exact bz_pos.le
theorem lg_ge (x : ℕ) : x ≤ bz (lg x) := by
  have (x n c k s : ℕ) (e : c = 2 ^ k ∧ s = 128 * k) : x ≤ shorter x n c * bz (if x < n then 0 else s : ℕ) := by
    obtain ⟨rfl, rfl⟩ := e
    --> ⊢ ↑x ≤ ↑(shorter x n (2 ^ k)) * bz ↑(if x < n then 0 else 128 * k)
    unfold shorter; split; /-> h✝ : x < n  ⊢ ↑x ≤ ↑x * bz ↑0 -/ simp [bz_zero]
    --> h✝ : ¬x < n  ⊢ ↑x ≤ ↑(x / 2 ^ k + 1) * bz ↑(128 * k)
    rw [Nat.cast_mul, Nat.cast_ofNat, ← two_pow, mul_comm]; /-> ⊢ ↑x ≤ 2 ^ k * ↑(x / 2 ^ k + 1) -/ exact mod_cast (Nat.lt_mul_div_succ _ (by simp)).le
  unfold lg log2; extract_lets u v y; split
  --> u v y : ℕ;  h✝ : y ≤ 65536
  --> ⊢ ↑x ≤ bz ↑(((lgSmall y + if v < 65536 then 0 else 1152) + if u < 33554432 then 0 else 2304) + if x < 4398046511104 then 0 else 2816)
  · grw [this x 4398046511104 4194304 22 2816 (by decide), this u 33554432 262144 18 2304 (by decide), this v H 512 9 1152 (by decide), le_bz (Checked.lg_ok y (by omega))]
    --> ⊢ bz ↑(lgSmall y) * bz ↑(if v < 65536 then 0 else 1152) * bz ↑(if u < 33554432 then 0 else 2304) * bz ↑(if x < 4398046511104 then 0 else 2816) ≤ …
    expo; /-> ⊢ 0 ≤ bz ↑(if v < 65536 then 0 else 1152) -/ all_goals exact bz_pos.le
  --> u v y : ℕ;  h✝ : ¬y ≤ 65536  ⊢ ↑x ≤ bz ↑(128 * x)
  · exact le_trans (b := 2 ^ x) (mod_cast x.lt_two_pow_self.le) (by expo)
theorem Fits.le {c m : ℕ} {x} (f : Fits (-c) x m) (lt : m < CAP) : x ≤ val (lg m + 16384 - c) :=
  (f lt).trans ((mul_le_mul_of_nonneg_right (lg_ge _) bz_pos.le).trans (by expo))
theorem ladd_ge (a b) : val a + val b ≤ val (ladd a b) := by
  unfold ladd; extract_lets s x; clear_value s; split
  --> s x : ℕ;  h✝ : x < 4096  ⊢ val a + val b ≤ val (lgSmall x + s)
  · have (a : ℕ) : Fits (s - 16384) (val a) (mant (a - s)) := mant_fits (by expo)
    grw [this a (by omega), this b (by omega), ← add_mul, ← Nat.cast_add, le_bz (Checked.lg_ok x (by omega))]
    --> ⊢ bz ↑(lgSmall x) * bz (↑s - 16384) ≤ val (lgSmall x + s)
    exacts [by expo, bz_pos.le]
  --> s x : ℕ;  h✝ : ¬x < 4096  ⊢ val a + val b ≤ val (a + b + 128)
  · grw [val_mono (a.le_add_right b), val_mono (b.le_add_left a), ← two_mul, ← pow_one (2 : ℝ)]; /-> ⊢ 2 ^ 1 * val (a + b) ≤ val (a + b + 128) -/ expo
omit [Checked] in
theorem nrm_le_rlog {n f x} (h : rlog x < H) (hx : ∑ u ∈ range n, f u ^ 2 ≤ x) : nrm n f ≤ val (rlog x) := by
  rw [rlog, if_pos (guarded_ne h.ne)]; /-> ⊢ nrm n f ≤ val (rsearch (√(x + 1e-78) * 1.0000001234567) 0 32768) -/ exact nrm_le val_pos.le (hx.trans (guarded_ne h.ne))

/-- What a tile's final word `f` says about its entries `X` and midpoints `M`. -/
structure Ball (f n : ℕ) (X M : ℕ → ℝ) : Prop where
  norm : nrm n X ≤ val (fN f)
  mid : nrm n M ≤ val (fN f)
  rad : nrm n (X - M) ≤ val (fR f)
theorem result_spec {n r b} (h : result n r b ≠ BAD) : n < H ∧ r < H ∧ result n r b % W = b ∧
    ∀ {N X M}, nrm N M ≤ val n → nrm N (X - M) ≤ val r → Ball (result n r b) N X M := by
  have c := guarded_ne h
  --> c : n < 65536 ∧ r < 65536 ∧ b < 4294967296 ∧ ladd n r < 24576
  obtain ⟨e1, e2, e3⟩ : ladd n r ≤ fN (result n r b) ∧ fR (result n r b) = r ∧ result n r b % W = b := by
    rw [result, if_pos c, fN, fR]; /-> ⊢ ladd n r ≤ ((if b = 0 then (ladd n r + 3) / 4 * 4 else (ladd n r + 2) / 4 * 4 + 1) * 281474976710656 + r * 4294967296 + b) / 281474976710656 ∧ ((if b = 0 then (ladd n r + 3) / 4 * 4 else (ladd n r + 2) / 4 * 4 + 1) * 281474976710656 + r * 4294967296 + b) / 4294967296 % 65536 = r ∧ ((if b = 0 then (ladd n r + 3) / 4 * 4 else (ladd n r + 2) / 4 * 4 + 1) * 281474976710656 + r * 4294967296 + b) % 4294967296 = b -/ split <;> omega
  have := (ladd_ge n r).trans (val_mono e1)
  --> this : val n + val r ≤ val (fN (result n r b))
  exact ⟨c.1, c.2.1, e3, fun {N X M} _ _ => ⟨by linarith [nrm_add (n := N) (add_sub_cancel M X).symm], by linarith [@val_pos r], by rwa [e2]⟩⟩
end
end TL
end

section -- TL.Index
/-! Multi-indices, tiles, and the packed numbers that stand for them. -/
set_option maxHeartbeats 200000
namespace TL
open Finset
noncomputable section

def pack (B : ℕ) : List ℕ → ℕ
  | [] => 0
  | x :: l => x + 1 + B * pack B l
def horner : List ℕ → ℕ
  | [] => 0
  | x :: l => x + 1024 * horner l
abbrev Short (B : ℕ) (L : List ℕ) : Prop := L.length ≤ 6 ∧ ∀ x ∈ L, x < B

section
variable {α β : Type} {S : α → Finset ℕ} {L M : List α} {I J s : List ℕ} {a : α}
def sel [Zero α] (s : List ℕ) (L : List α) : List α := s.map (L.getD · 0)
theorem map_sel [Zero α] [Zero β] (f : α → β) (h : ∀ j ∈ s, j < L.length) : (sel s L).map f = sel s (L.map f) := by
  simp +contextual [sel, h]
theorem mem_sel [Zero α] (h : ∀ j ∈ s, j < L.length) (ha : a ∈ sel s L) : a ∈ L := by
  obtain ⟨j, hj, rfl⟩ := List.mem_map.1 ha; /-> j : ℕ;  hj : j ∈ s;  ha : L.getD j 0 ∈ sel s L  ⊢ L.getD j 0 ∈ L -/ simp [h j hj]
theorem sel_range [Zero α] : sel (.range L.length) L = L := by
  apply List.ext_getElem <;> simp +contextual [sel]
theorem sel_sel [Zero α] (h : ∀ j ∈ s, j < I.length) : sel s (sel I L) = sel (sel s I) L := (map_sel _ h).symm

def box (S : α → Finset ℕ) : List α → Finset (List ℕ)
  | [] => {[]}
  | a :: L => (S a ×ˢ box S L).image fun x => x.1 :: x.2
@[simp] theorem mem_box_nil : I ∈ box S [] ↔ I = [] := mem_singleton
theorem mem_box_cons : I ∈ box S (a :: L) ↔ ∃ i ∈ S a, ∃ J ∈ box S L, i :: J = I := by simp [box, and_assoc]
theorem mem_box : I ∈ box S L ↔ List.Forall₂ (fun a i => i ∈ S a) L I := by
  induction L generalizing I <;> cases I <;> simp [mem_box_cons, *]
theorem box_length (h : I ∈ box S L) : I.length = L.length := (mem_box.1 h).length_eq.symm
theorem box_append (h : I ∈ box S L) (k : J ∈ box S M) : I ++ J ∈ box S (L ++ M) :=
  mem_box.2 (List.rel_append (mem_box.1 h) (mem_box.1 k))
theorem box_sel [Zero α] (h : I ∈ box S L) (hs : ∀ j ∈ s, j < L.length) : sel s I ∈ box S (sel s L) := by
  simp only [mem_box, sel, List.forall₂_map_left_iff, List.forall₂_map_right_iff, List.forall₂_same]
  --> ⊢ ∀ x ∈ s, I.getD x 0 ∈ S (L.getD x 0)
  intro j hj
  --> j : ℕ;  hj : j ∈ s  ⊢ I.getD j 0 ∈ S (L.getD j 0)
  simpa [hs j hj, box_length h] using (mem_box.1 h).get (hs j hj) (box_length h ▸ hs j hj)

/-- One binder for each element of a list. -/
def nest (σ : α → (ℕ → β) → β) : List α → (List ℕ → β) → β
  | [], f => f []
  | a :: L, f => σ a fun i => nest σ L fun I => f (i :: I)
theorem nest_sum {σ} {f : List ℕ → ℝ} (h : ∀ a ∈ L, ∀ f, σ a f = ∑ i ∈ S a, f i) : nest σ L f = ∑ I ∈ box S L, f I := by
  induction L generalizing f with
  --> h : ∀ a ∈ [], ∀ (f : ℕ → ℝ), σ a f = ∑ i ∈ S a, f i  ⊢ nest σ [] f = ∑ I ∈ box S [], f I
  | nil => simp [nest, box]
  --> a : α
  --> ih : ∀ {f : List ℕ → ℝ}, (∀ a ∈ L, ∀ (f : ℕ → ℝ), σ a f = ∑ i ∈ S a, f i) → nest σ L f = ∑ I ∈ box S L, f I
  --> h : ∀ a_1 ∈ a :: L, ∀ (f : ℕ → ℝ), σ a_1 f = ∑ i ∈ S a_1, f i
  --> ⊢ nest σ (a :: L) f = ∑ I ∈ box S (a :: L), f I
  | cons a L ih => rw [box, sum_image (by intro; grind), sum_product]; /-> ⊢ nest σ (a :: L) f = ∑ x ∈ S a, ∑ y ∈ box S L, f ((x, y).1 :: (x, y).2) -/ simp_all [nest]
theorem nest_all {σ} {P : List ℕ → Prop} (h : ∀ a P, σ a P ↔ ∀ i ∈ S a, P i) : nest σ L P ↔ ∀ I ∈ box S L, P I := by
  induction L generalizing P <;> simp [nest, mem_box_cons, *]; /-> head✝ : α;  tail_ih✝ : ∀ {P : List ℕ → Prop}, nest σ tail✝ P ↔ ∀ I ∈ box S tail✝, P I  ⊢ (∀ i ∈ S head✝, ∀ I ∈ box S tail✝, P (i :: I)) ↔ ∀ (I : List ℕ), ∀ x ∈ S head✝, ∀ x_1 ∈ box S tail✝, x :: x_1 = I → P I -/ grind
end

variable [VM]
/-- A leg and one of its tiles, for each axis. -/
abbrev Tile := List (ℕ × ℕ)
variable {T C : Tile} {L I J s : List ℕ} {u r k j key l : ℕ}
def sz (x : ℕ × ℕ) : ℕ := size x.1 x.2
def st (x : ℕ × ℕ) : ℕ := tlStart x.1 x.2
def Valid (T : Tile) : Prop := ∀ x ∈ T, x.2 < tlTiles x.1
abbrev cells (T : Tile) := box (fun x => Ico (st x) (st x + sz x)) T
abbrev full (L : List ℕ) := box (fun l => range (tlDim l)) L
abbrev sumOver := nest fun l (f : ℕ → ℝ) => ∑ i : Fin (tlDim l), f i
abbrev allOver := nest fun l (P : ℕ → Prop) => ∀ i : Fin (tlDim l), P i
theorem sumOver_eq {f} : sumOver L f = ∑ I ∈ full L, f I := nest_sum fun _ _ _ => (sum_range _).symm
theorem allOver_iff {P} : allOver L P ↔ ∀ I ∈ full L, P I := nest_all (by simp [Fin.forall_iff])

@[simp] def tvol : Tile → ℕ
  | [] => 1
  | x :: T => sz x * tvol T
def idx : Tile → ℕ → List ℕ
  | [], _ => []
  | x :: T, u => (st x + u % sz x) :: idx T (u / sz x)
def flat : Tile → List ℕ → ℕ
  | x :: T, i :: I => i - st x + sz x * flat T I
  | _, _ => 0
theorem tvol_append : tvol (T ++ C) = tvol T * tvol C := by induction T <;> simp [*, mul_assoc]
theorem valid_of_lt (h : u < tvol T) : Valid T := by
  replace h := h.pos
  --> h : 0 < tvol T
  induction T with
  --> h : 0 < tvol []  ⊢ Valid []
  | nil => nofun
  --> x : ℕ × ℕ;  T : List (ℕ × ℕ);  ih : 0 < tvol T → Valid T;  h : 0 < tvol (x :: T)  ⊢ Valid (x :: T)
  | cons x T ih => simp at h; /-> h : 0 < sz x ∧ 0 < tvol T -/ exact List.forall_mem_cons.2 ⟨guarded_ne h.1.ne', ih h.2⟩
@[simp] theorem length_idx : (idx T u).length = T.length := by induction T generalizing u <;> simp [idx, *]
theorem flat_idx (h : u < tvol T) : idx T u ∈ cells T ∧ flat T (idx T u) = u := by
  induction T generalizing u with
  --> h : u < tvol []  ⊢ idx [] u ∈ cells [] ∧ flat [] (idx [] u) = u
  | nil => simp_all [idx, flat]
  --> x : ℕ × ℕ;  T : List (ℕ × ℕ);  ih : ∀ {u : ℕ}, u < tvol T → idx T u ∈ cells T ∧ flat T (idx T u) = u
  --> h : u < tvol (x :: T)  ⊢ idx (x :: T) u ∈ cells (x :: T) ∧ flat (x :: T) (idx (x :: T) u) = u
  | cons x T ih => simp [idx, flat, mem_box_cons, ih (split_lt h).2, split_lt h, Nat.mod_add_div]
theorem idx_flat (h : I ∈ cells T) : flat T I < tvol T ∧ idx T (flat T I) = I := by
  rw [mem_box] at h
  --> h : List.Forall₂ (fun a i => i ∈ Ico (st a) (st a + sz a)) T I
  induction h with
  --> ⊢ flat [] [] < tvol [] ∧ idx [] (flat [] []) = []
  | nil => simp [idx, flat]
  | @cons x i T I h _ ih =>
    --> x : ℕ × ℕ;  i : ℕ;  T : List (ℕ × ℕ);  h : i ∈ Ico (st x) (st x + sz x)
    --> ih : flat T I < tvol T ∧ idx T (flat T I) = I
    --> ⊢ flat (x :: T) (i :: I) < tvol (x :: T) ∧ idx (x :: T) (flat (x :: T) (i :: I)) = i :: I
    rw [mem_Ico] at h
    --> h : st x ≤ i ∧ i < st x + sz x
    have : i - st x < sz x := by omega
    exact ⟨join_lt this ih.1, by simp only [idx, flat, join_eq this, ih, Nat.add_sub_cancel' h.1]⟩
theorem sum_cells (f : List ℕ → ℝ) : ∑ I ∈ cells T, f I = ∑ u ∈ range (tvol T), f (idx T u) := by
  apply sum_nbij' (flat T) (idx T) <;> simp +contextual [flat_idx, idx_flat]
theorem idx_append (h : r < tvol T) : idx (T ++ C) (r + tvol T * k) = idx T r ++ idx C k := by
  induction T generalizing r with
  --> h : r < tvol []  ⊢ idx ([] ++ C) (r + tvol [] * k) = idx [] r ++ idx C k
  | nil => simp_all [idx]
  --> x : ℕ × ℕ;  T : List (ℕ × ℕ)
  --> ih : ∀ {r : ℕ}, r < tvol T → idx (T ++ C) (r + tvol T * k) = idx T r ++ idx C k
  --> h : r < tvol (x :: T)  ⊢ idx (x :: T ++ C) (r + tvol (x :: T) * k) = idx (x :: T) r ++ idx C k
  | cons x T ih => simp [idx, mul_assoc, Nat.add_mul_div_left _ _ (split_lt h).1.pos, ih (split_lt h).2]

def tiles : List ℕ → List Tile
  | [] => [[]]
  | l :: L => (List.range (tlTiles l)).flatMap fun k => (tiles L).map ((l, k) :: ·)
theorem mem_tiles : T ∈ tiles L ↔ T.map (·.1) = L ∧ Valid T := by
  induction L generalizing T <;> rcases T with _ | ⟨⟨_, _⟩, _⟩ <;> simp [tiles, Valid, -Prod.forall, *]; /-> head✝ : ℕ;  tail_ih✝ : ∀ {T : Tile}, T ∈ tiles tail✝¹ ↔ List.map (fun x => x.1) T = tail✝¹ ∧ Valid T;  tail✝ : List (ℕ × ℕ);  fst✝ snd✝ : ℕ  ⊢ snd✝ < tlTiles head✝ ∧ (List.map (fun x => x.1) tail✝ = tail✝¹ ∧ ∀ x ∈ tail✝, x.2 < tlTiles x.1) ∧ head✝ = fst✝ ↔ (fst✝ = head✝ ∧ List.map (fun x => x.1) tail✝ = tail✝¹) ∧ snd✝ < tlTiles fst✝ ∧ ∀ a ∈ tail✝, a.2 < tlTiles a.1 -/ grind
theorem nodup_tiles : (tiles L).Nodup := by
  induction L with
  --> ⊢ (tiles []).Nodup
  | nil => simp [tiles]
  --> l : ℕ;  ih : (tiles L).Nodup  ⊢ (tiles (l :: L)).Nodup
  | cons l L ih => exact List.nodup_flatMap.2 ⟨fun _ _ => ih.map List.cons_injective,
      List.nodup_range.imp fun h => by simp [Function.onFun, List.Disjoint, h.symm]⟩
open Classical in
def enum (L : List ℕ) (P : Tile → Prop) : List Tile := (tiles L).filter (P ·)
theorem mem_enum {P} : T ∈ enum L P ↔ T.map (·.1) = L ∧ Valid T ∧ P T := by simp [enum, mem_tiles, and_assoc]
theorem nodup_enum {P} : (enum L P).Nodup := nodup_tiles.filter _

def tileOf : List ℕ → List ℕ → Tile
  | l :: L, i :: I => (l, tlTile l i) :: tileOf L I
  | _, _ => []
def tileAt : List ℕ → ℕ → Tile
  | [], _ => []
  | l :: L, key => (l, key % 1024) :: tileAt L (key / 1024)
@[simp] theorem fst_tileAt : (tileAt L key).map (·.1) = L := by induction L generalizing key <;> simp [tileAt, *]
@[simp] theorem length_tileAt : (tileAt L key).length = L.length := by induction L generalizing key <;> simp [tileAt, *]
theorem dropLanes_succ (x) (h : j < 5) : dropLanes x (j + 1) = dropLanes (x / 1024) j := by
  interval_cases j <;> simp [dropLanes, Nat.div_div_eq_div_mul]
theorem headSize_eq {x} (h : l < 1023) : headSize (l + 1 + 1024 * x) key = sz (l, key % 1024) :=
  congrArg₂ size (by omega) (by omega)
theorem pack_cons (h : l < 1023) (x) : (l + 1 + 1024 * x) / 1024 = x ∧ (l + 1 + 1024 * x) % 1024 - 1 = l := by omega
theorem lane_eq (h : j < L.length) (h6 : j < 6) : lane key j = ((tileAt L key).getD j 0).2 := by
  induction j generalizing L key <;> obtain _ | ⟨l, L⟩ := L <;> simp at h
  --> h6 : 0 < 6;  l : ℕ;  h : True  ⊢ lane key 0 = (List.getD (tileAt (l :: L) key) 0 0).2
  · rfl
  --> a✝ : ∀ {L : List ℕ} {key : ℕ}, n✝ < L.length → n✝ < 6 → lane key n✝ = (List.getD (tileAt L key) n✝ 0).2
  --> h6 : n✝ + 1 < 6;  l : ℕ;  h : n✝ < L.length
  --> ⊢ lane key (n✝ + 1) = (List.getD (tileAt (l :: L) key) (n✝ + 1) 0).2
  · rename_i j ih; rw [lane, dropLanes_succ _ (by omega)]; /-> ih : ∀ {L : List ℕ} {key : ℕ}, j < L.length → j < 6 → lane key j = (List.getD (tileAt L key) j 0).2;  h6 : j + 1 < 6;  h : j < L.length  ⊢ dropLanes (key / 1024) j % 1024 = (List.getD (tileAt (l :: L) key) (j + 1) 0).2 -/ exact ih h (by omega)
theorem size_eq (hL : ∀ l ∈ L, l < 1023) (h : j < L.length) (h6 : j < 6) :
    headSize (dropLanes (pack 1024 L) j) (dropLanes key j) = sz ((tileAt L key).getD j 0) := by
  induction j generalizing L key <;> obtain _ | ⟨l, L⟩ := L <;> simp at h hL
  --> h6 : 0 < 6;  l : ℕ;  h : True;  hL : l < 1023 ∧ ∀ a ∈ L, a < 1023
  --> ⊢ headSize (dropLanes (pack 1024 (l :: L)) 0) (dropLanes key 0) = sz (List.getD (tileAt (l :: L) key) 0 0)
  · exact headSize_eq hL.1
  --> a✝ : ∀ {L : List ℕ} {key : ℕ}, (∀ l ∈ L, l < 1023) → n✝ < L.length → n✝ < 6 → headSize (dropLanes (pack 1024 L) n✝) (dropLanes key n✝) = sz (List.getD (tileAt L key) n✝ 0)
  --> h6 : n✝ + 1 < 6;  l : ℕ;  h : n✝ < L.length;  hL : l < 1023 ∧ ∀ a ∈ L, a < 1023
  --> ⊢ headSize (dropLanes (pack 1024 (l :: L)) (n✝ + 1)) (dropLanes key (n✝ + 1)) = sz (List.getD (tileAt (l :: L) key) (n✝ + 1) 0)
  · rename_i j ih; simp only [dropLanes_succ _ (by omega : j < 5), pack, pack_cons hL.1]; /-> ih : ∀ {L : List ℕ} {key : ℕ}, (∀ l ∈ L, l < 1023) → j < L.length → j < 6 → headSize (dropLanes (pack 1024 L) j) (dropLanes key j) = sz (List.getD (tileAt L key) j 0);  h6 : j + 1 < 6;  h : j < L.length  ⊢ headSize (dropLanes (pack 1024 L) j) (dropLanes (key / 1024) j) = sz (List.getD (tileAt (l :: L) key) (j + 1) 0) -/ exact ih hL.2 h (by omega)
theorem valid_of_lanes (hL : Short 1023 L) (h : ∀ j < L.length, lane key j < tilesOf (lane (pack 1024 L) j)) : Valid (tileAt L key) := by
  induction L generalizing key with
  --> hL : Short 1023 [];  h : ∀ j < [].length, lane key j < tilesOf (lane (pack 1024 []) j)
  --> ⊢ Valid (tileAt [] key)
  | nil => nofun
  | cons l L ih =>
    --> l : ℕ
    --> ih : ∀ {key : ℕ}, Short 1023 L → (∀ j < L.length, lane key j < tilesOf (lane (pack 1024 L) j)) → Valid (tileAt L key)
    --> hL : Short 1023 (l :: L)
    --> h : ∀ j < (l :: L).length, lane key j < tilesOf (lane (pack 1024 (l :: L)) j)
    --> ⊢ Valid (tileAt (l :: L) key)
    simp [Short] at hL; obtain ⟨a, b⟩ := Nat.forall_lt_succ_left.1 h
    --> hL : L.length < 6 ∧ l < 1023 ∧ ∀ a ∈ L, a < 1023
    --> a : lane key 0 < tilesOf (lane (pack 1024 (l :: L)) 0)
    --> b : ∀ m < L.length, lane key (m + 1) < tilesOf (lane (pack 1024 (l :: L)) (m + 1))
    refine List.forall_mem_cons.2 ⟨a.trans_eq (congrArg tlTiles (pack_cons hL.2.1 _).2), ih ⟨by omega, hL.2.2⟩ fun j hj => ?_⟩
    --> j : ℕ;  hj : j < L.length  ⊢ lane (key / 1024) j < tilesOf (lane (pack 1024 L) j)
    simpa only [lane, dropLanes_succ _ (by omega : j < 5), pack, pack_cons hL.2.1] using b j hj

/-- Induction for an unrolled loop. -/
theorem unrolled {α β : Type} {F : β → β} {f : β} (P : List α → β → Prop) (h0 : P [] f) (h1 : ∀ g, P [] (F g))
    (h : ∀ a L g, P L g → P (a :: L) (F g)) : ∀ n L, L.length ≤ n → P L (F^[n] f)
  | 0, [], _ => h0
  | n + 1, [], _ => by rw [Function.iterate_succ_apply']; /-> ⊢ P [] (F (F^[n] f)) -/ apply h1
  | n + 1, a :: L, k => by rw [Function.iterate_succ_apply']; /-> ⊢ P (a :: L) (F (F^[n] f)) -/ exact h _ _ _ (unrolled P h0 h1 h n L (by simpa using k))
theorem vol_eq (h : Short 1023 L) : vol (pack 1024 L) key = tvol (tileAt L key) := by
  rw [vol, volume_iterate]
  --> ⊢ volume.F^[6] (fun legs key => 1) (pack 1024 L) key = tvol (tileAt L key)
  refine unrolled (fun L (g : ℕ → ℕ → ℕ) => (∀ l ∈ L, l < 1023) → ∀ key, g (pack 1024 L) key = tvol (tileAt L key)) ?_ ?_ ?_ 6 L h.1 h.2 key <;>
    simp +contextual [volume.F, tileAt, pack, headSize_eq, pack_cons]
theorem index_eq (h : Short 1023 L) (v : Valid (tileAt L key)) : index (pack 1024 L) key u j = (idx (tileAt L key) u).getD j 0 := by
  rw [index, indexing_iterate]
  --> ⊢ indexing.F^[6] (fun legs key u j => 0) (pack 1024 L) key u j = (idx (tileAt L key) u).getD j 0
  refine unrolled (fun L (g : ℕ → ℕ → ℕ → ℕ → ℕ) => ∀ j key u, (∀ l ∈ L, l < 1023) → Valid (tileAt L key) → g (pack 1024 L) key u j = (idx (tileAt L key) u).getD j 0)
    (by intros; rfl) (by intros; rfl) ?_ 6 L h.1 j key u h.2 v
  --> ⊢ ∀ (a : ℕ) (L : List ℕ) (g : ℕ → ℕ → ℕ → ℕ → ℕ), (∀ (j key u : ℕ), (∀ l ∈ L, l < 1023) → Valid (tileAt L key) → g (pack 1024 L) key u j = (idx (tileAt L key) u).getD j 0) → ∀ (j key u : ℕ), (∀ l ∈ a :: L, l < 1023) → Valid (tileAt (a :: L) key) → indexing.F g (pack 1024 (a :: L)) key u j = (idx (tileAt (a :: L) key) u).getD j 0
  intro l L g ih j key u h v
  --> h✝ : Short 1023 L✝;  v✝ : Valid (tileAt L✝ key✝);  l : ℕ;  g : ℕ → ℕ → ℕ → ℕ → ℕ
  --> ih : ∀ (j key u : ℕ), (∀ l ∈ L, l < 1023) → Valid (tileAt L key) → g (pack 1024 L) key u j = (idx (tileAt L key) u).getD j 0
  --> h : ∀ l_1 ∈ l :: L, l_1 < 1023;  v : Valid (tileAt (l :: L) key)
  --> ⊢ indexing.F g (pack 1024 (l :: L)) key u j = (idx (tileAt (l :: L) key) u).getD j 0
  replace h := List.forall_mem_cons.1 h; replace v := List.forall_mem_cons.1 v
  --> h : l < 1023 ∧ ∀ x ∈ L, x < 1023
  --> v : (l, key % 1024).2 < tlTiles (l, key % 1024).1 ∧ ∀ x ∈ tileAt L (key / 1024), x.2 < tlTiles x.1
  have : starts ((l + 1 + 1024 * pack 1024 L) % 1024 * 1024 + key % 1024) = tlStart l (key % 1024) := by
    rw [show (l + 1 + 1024 * pack 1024 L) % 1024 * 1024 + key % 1024 = key % 1024 + 1024 * (l + 1) by omega]
    --> ⊢ starts (key % 1024 + 1024 * (l + 1)) = tlStart l (key % 1024)
    simp only [starts, join_eq (Nat.mod_lt key (by simp : 0 < 1024)), Nat.add_sub_cancel]; /-> ⊢ (if key % 1024 < tlTiles l then tlStart l (key % 1024) else 0) = tlStart l (key % 1024) -/ exact if_pos v.1
  cases j <;> simp [indexing.F, tileAt, pack, idx, st, pack_cons h.1, headSize_eq h.1, this, ih _ _ _ h.2 v.2, -Nat.add_mul_mod_self_left]
theorem pack_take (h : ∀ l ∈ L, l < 1023) : pack 1024 L % 1024 ^ r = pack 1024 (L.take r) := by
  induction L generalizing r with
  --> h : ∀ l ∈ [], l < 1023  ⊢ pack 1024 [] % 1024 ^ r = pack 1024 (List.take r [])
  | nil => simp [pack]
  | cons l L ih =>
    --> l : ℕ;  ih : ∀ {r : ℕ}, (∀ l ∈ L, l < 1023) → pack 1024 L % 1024 ^ r = pack 1024 (List.take r L)
    --> h : ∀ l_1 ∈ l :: L, l_1 < 1023  ⊢ pack 1024 (l :: L) % 1024 ^ r = pack 1024 (List.take r (l :: L))
    simp at h
    --> h : l < 1023 ∧ ∀ a ∈ L, a < 1023
    cases r; /-> ⊢ pack 1024 (l :: L) % 1024 ^ 0 = pack 1024 (List.take 0 (l :: L)) -/ exact Nat.mod_one _
    --> ⊢ pack 1024 (l :: L) % 1024 ^ (n✝ + 1) = pack 1024 (List.take (n✝ + 1) (l :: L))
    simp only [pow_succ', Nat.mod_mul, pack, List.take, pack_cons h.1, ih h.2]; /-> ⊢ (l + 1 + 1024 * pack 1024 L) % 1024 + 1024 * pack 1024 (List.take n✝ L) = l + 1 + 1024 * pack 1024 (List.take n✝ L) -/ omega
theorem tileAt_take : tileAt (L.take r) key = (tileAt L key).take r := by
  induction L generalizing r key <;> cases r <;> simp [tileAt, *]

/-- The position of an index within its tile. -/
def loc (T : Tile) (I : List ℕ) (j : ℕ) : ℕ := I.getD j 0 - st (T.getD j 0)
theorem stride_eq (hL : Short 1023 L) (h : Short L.length s) :
    ∑ j ∈ range L.length, loc (tileAt L key) I j * stride (pack 1024 L) key (pack 8 s) j = flat (sel s (tileAt L key)) (sel s I) := by
  simp only [stride, striding_iterate]
  --> ⊢ ∑ j ∈ range L.length, loc (tileAt L key) I j * striding.F^[6] (fun legs key sel j => 0) (pack 1024 L) key (pack 8 s) j = …
  refine unrolled (fun s (g : ℕ → ℕ → ℕ → ℕ → ℕ) => (∀ j ∈ s, j < L.length) → ∑ j ∈ range L.length, loc (tileAt L key) I j * g (pack 1024 L) key (pack 8 s) j
    = flat (sel s (tileAt L key)) (sel s I)) (fun _ => sum_const_zero) (fun _ _ => sum_const_zero) ?_ 6 s h.1 h.2
  --> ⊢ ∀ (a : ℕ) (L_1 : List ℕ) (g : ℕ → ℕ → ℕ → ℕ → ℕ), ((∀ j ∈ L_1, j < L.length) → ∑ j ∈ range L.length, loc (tileAt L key) I j * g (pack 1024 L) key (pack 8 L_1) j = flat (sel L_1 (tileAt L key)) (sel L_1 I)) → (∀ j ∈ a :: L_1, j < L.length) → ∑ j ∈ range L.length, loc (tileAt L key) I j * striding.F g (pack 1024 L) key (pack 8 (a :: L_1)) j = flat (sel (a :: L_1) (tileAt L key)) (sel (a :: L_1) I)
  intro a s g ih h
  --> h✝ : Short L.length s✝;  a : ℕ;  g : ℕ → ℕ → ℕ → ℕ → ℕ
  --> ih : (∀ j ∈ s, j < L.length) → ∑ j ∈ range L.length, loc (tileAt L key) I j * g (pack 1024 L) key (pack 8 s) j = flat (sel s (tileAt L key)) (sel s I)
  --> h : ∀ j ∈ a :: s, j < L.length
  --> ⊢ ∑ j ∈ range L.length, loc (tileAt L key) I j * striding.F g (pack 1024 L) key (pack 8 (a :: s)) j = flat (sel (a :: s) (tileAt L key)) (sel (a :: s) I)
  simp at h
  --> h : a < L.length ∧ ∀ a ∈ s, a < L.length
  have e := join_eq (by omega : a + 1 < 8) (pack 8 s)
  --> e : (a + 1 + 8 * pack 8 s) / 8 = pack 8 s ∧ (a + 1 + 8 * pack 8 s) % 8 = a + 1
  simp only [striding.F, pack, e, Nat.add_sub_cancel, size_eq hL.2 h.1 (by omega), mul_add, sum_add_distrib, if_neg (by omega : a + 1 + 8 * pack 8 s ≠ 0)]
  --> ⊢ ((∑ x ∈ range L.length, loc (tileAt L key) I x * if a = x then 1 else 0) + ∑ x ∈ range L.length, loc (tileAt L key) I x * if a + 1 + 8 * pack 8 s < 8 then 0 else sz (List.getD (tileAt L key) a 0) * g (pack 1024 L) key (pack 8 s) x) = …
  refine congrArg₂ _ (by simp [h.1, loc]) ?_
  --> ⊢ (∑ x ∈ range L.length, …) = sz ((fun x => List.getD (tileAt L key) x 0) a) * flat (List.map (fun x => List.getD (tileAt L key) x 0) s) (List.map (fun x => I.getD x 0) s)
  cases s; simp [pack, flat, show a + 1 < 8 by omega]
  --> ih : (∀ j ∈ head✝ :: tail✝, j < L.length) → ∑ j ∈ range L.length, loc (tileAt L key) I j * g (pack 1024 L) key (pack 8 (head✝ :: tail✝)) j = flat (sel (head✝ :: tail✝) (tileAt L key)) (sel (head✝ :: tail✝) I)
  --> h : a < L.length ∧ ∀ a ∈ head✝ :: tail✝, a < L.length
  --> e : (a + 1 + 8 * pack 8 (head✝ :: tail✝)) / 8 = pack 8 (head✝ :: tail✝) ∧ (a + 1 + 8 * pack 8 (head✝ :: tail✝)) % 8 = a + 1
  --> ⊢ (∑ x ∈ range L.length, loc (tileAt L key) I x * if a + 1 + 8 * pack 8 (head✝ :: tail✝) < 8 then 0 else sz (List.getD (tileAt L key) a 0) * g (pack 1024 L) key (pack 8 (head✝ :: tail✝)) x) = … * flat (List.map … (head✝ :: tail✝)) (List.map (fun x => I.getD x 0) (head✝ :: tail✝))
  simp only [if_neg (by rw [pack]; omega : ¬a + 1 + 8 * pack 8 (‹_› :: ‹_›) < 8), mul_left_comm _ (sz _), ← mul_sum, ih h.2]; /-> ⊢ sz (List.getD (tileAt L key) a 0) * flat (sel (head✝ :: tail✝) (tileAt L key)) (sel (head✝ :: tail✝) I) = sz (List.getD (tileAt L key) a 0) * … -/ rfl

theorem decode_eq {h t a} (h6 : T.length ≤ 6) (hu : u < tvol T)
    (hw : ∀ j < T.length, rd h t (a - j) % 1024 = if j + 1 = T.length then 0 else sz (T.getD j 0)) :
    decode h t a u = ∑ j ∈ range T.length, loc T (idx T u) j * (rd h t (a - j) / 1024) := by
  rw [decode, decoding_iterate]
  --> ⊢ (decoding.F h t)^[6] (fun a u => 0) a u = …
  generalize 6 = n at *
  --> n : ℕ;  h6 : List.length T ≤ n  ⊢ (decoding.F h t)^[n] (fun a u => 0) a u = …
  induction n generalizing T a u with
  --> h6 : List.length T ≤ 0  ⊢ (decoding.F h t)^[0] (fun a u => 0) a u = …
  | zero => simp_all
  | succ n ih =>
    --> ih : ∀ {T : Tile} {u a : ℕ}, u < tvol T → (∀ j < List.length T, rd h t (a - j) % 1024 = if j + 1 = List.length T then 0 else sz (List.getD T j 0)) → List.length T ≤ n → (decoding.F h t)^[n] (fun a u => 0) a u = ∑ j ∈ range (List.length T), loc T (idx T u) j * (rd h t (a - j) / 1024)
    --> h6 : List.length T ≤ n + 1  ⊢ (decoding.F h t)^[n + 1] (fun a u => 0) a u = …
    rw [Function.iterate_succ_apply', decoding.F]
    --> ⊢ (u % (rd h t a % 1024) * (rd h t a / 1024) + if rd h t a % 1024 = 0 then 0 else (decoding.F h t)^[n] (fun a u => 0) (a - 1) (u / (rd h t a % 1024))) = …
    obtain _ | ⟨x, T⟩ := T
    --> hu : u < tvol []
    --> hw : ∀ j < [].length, rd h t (a - j) % 1024 = if j + 1 = [].length then 0 else sz ([].getD j 0)
    --> h6 : [].length ≤ n + 1  ⊢ … = ∑ j ∈ range [].length, loc [] (idx [] u) j * (rd h t (a - j) / 1024)
    · obtain rfl : u = 0 := by simpa using hu
      --> ⊢ (0 % (rd h t a % 1024) * (rd h t a / 1024) + if rd h t a % 1024 = 0 then 0 else (decoding.F h t)^[n] (fun a u => 0) (a - 1) (0 / (rd h t a % 1024))) = ∑ j ∈ range [].length, loc [] (idx [] 0) j * (rd h t (a - j) / 1024)
      simp [ih hu nofun n.zero_le]
    --> x : ℕ × ℕ;  T : List (ℕ × ℕ);  hu : u < tvol (x :: T)
    --> hw : ∀ j < (x :: T).length, rd h t (a - j) % 1024 = if j + 1 = (x :: T).length then 0 else sz ((x :: T).getD j 0)
    --> h6 : (x :: T).length ≤ n + 1
    --> ⊢ … = ∑ j ∈ range (x :: T).length, loc (x :: T) (idx (x :: T) u) j * (rd h t (a - j) / 1024)
    have e (j) : a - (j + 1) = a - 1 - j := by omega
    obtain ⟨h0, hw⟩ := Nat.forall_lt_succ_left.1 hw
    --> h0 : rd h t (a - 0) % 1024 = if 0 + 1 = (x :: T).length then 0 else sz ((x :: T).getD 0 0)
    --> hw : ∀ m < T.length, rd h t (a - (m + 1)) % 1024 = if m + 1 + 1 = (x :: T).length then 0 else sz ((x :: T).getD (m + 1) 0)
    have := ih (a := a - 1) (split_lt hu).2 (fun j hj => by rw [← e]; simpa using hw j hj) (by simpa using h6)
    --> this : (decoding.F h t)^[n] (fun a u => 0) (a - 1) (u / sz x) = ∑ j ∈ range T.length, loc T (idx T (u / sz x)) j * (rd h t (a - 1 - j) / 1024)
    simp at h0
    --> h0 : rd h t a % 1024 = if T = [] then 0 else sz x
    by_cases hT : T = []
    --> hT : T = []
    · simp [h0, hT, loc, idx, Nat.mod_eq_of_lt (by simpa [hT] using hu : u < sz x)]
    --> hT : ¬T = []
    · simp [h0, hT, loc, idx, sum_range_succ', (split_lt hu).1.pos.ne', this, ← e, add_comm (_ * _)]
theorem decode_append {h t a} (h6 : T.length + C.length ≤ 6) (hr : r < tvol T) (hk : k < tvol C)
    (hw : ∀ j < T.length + C.length, rd h t (a - j) % 1024 = if j + 1 = T.length ∨ j + 1 = T.length + C.length then 0 else sz ((T ++ C).getD j 0)) :
    decode h t a r + decode h t (a - T.length) k = ∑ j ∈ range (T.length + C.length), loc (T ++ C) (idx (T ++ C) (r + tvol T * k)) j * (rd h t (a - j) / 1024) := by
  rw [decode_eq (by omega) hr fun j hj => by grind, decode_eq (by omega) hk fun j hj => by rw [Nat.sub_sub, hw] <;> grind, idx_append hr, sum_range_add]
  --> ⊢ ∑ j ∈ range (List.length T), loc T (idx T r) j * (rd h t (a - j) / 1024) + ∑ j ∈ range (List.length C), loc C (idx C k) j * (rd h t (a - List.length T - j) / 1024) = ∑ x ∈ range (List.length T), loc (T ++ C) (idx T r ++ idx C k) x * (rd h t (a - x) / 1024) + ∑ x ∈ range (List.length C), loc (T ++ C) (idx T r ++ idx C k) (List.length T + x) * (rd h t (a - (List.length T + x)) / 1024)
  congr 1 <;> refine sum_congr rfl ?_ <;> simp +contextual [loc, List.getElem?_append, Nat.sub_sub]

variable [Checked]
theorem mem_span {i} (h : l < nLegs) : i ∈ Ico (st (l, k)) (st (l, k) + sz (l, k)) ↔ i < tlDim l ∧ tlTile l i = k := by
  obtain ⟨h0, h1, -, h⟩ := Checked.legs_ok l h
  --> h0 : tlStart l 0 = 0;  h1 : tlStart l (tlTiles l) = tlDim l
  --> h : ∀ k < tlTiles l, tlStart l k < tlStart l (k + 1) ∧ tlStart l (k + 1) - tlStart l k < 1024 ∧ ∀ u < tlStart l (k + 1) - tlStart l k, tlTile l (tlStart l k + u) = k
  suffices ∀ n ≤ tlTiles l, (k < n ∧ tlStart l k ≤ i ∧ i < tlStart l (k + 1) ↔ i < tlStart l n ∧ tlTile l i = k) by
    --> this : ∀ n ≤ tlTiles l, k < n ∧ tlStart l k ≤ i ∧ i < tlStart l (k + 1) ↔ i < tlStart l n ∧ tlTile l i = k
    rw [← h1, ← this _ le_rfl]; simp only [mem_Ico, st, sz, size]; /-> ⊢ (tlStart l k ≤ i ∧ i < tlStart l k + if k < tlTiles l then tlStart l (k + 1) - tlStart l k else 0) ↔ k < tlTiles l ∧ tlStart l k ≤ i ∧ i < tlStart l (k + 1) -/ split <;> omega
  intro n hn
  --> n : ℕ;  hn : n ≤ tlTiles l
  induction n with
  --> hn : 0 ≤ tlTiles l
  --> ⊢ k < 0 ∧ tlStart l k ≤ i ∧ i < tlStart l (k + 1) ↔ i < tlStart l 0 ∧ tlTile l i = k
  | zero => omega
  --> ih : n ≤ tlTiles l → (k < n ∧ tlStart l k ≤ i ∧ i < tlStart l (k + 1) ↔ i < tlStart l n ∧ tlTile l i = k)
  --> hn : n + 1 ≤ tlTiles l
  --> ⊢ k < n + 1 ∧ tlStart l k ≤ i ∧ i < tlStart l (k + 1) ↔ i < tlStart l (n + 1) ∧ tlTile l i = k
  | succ n ih => have := (h n hn).1; have := (h n hn).2.2 (i - tlStart l n); clear h; /-> h : l < nLegs;  this✝ : tlStart l n < tlStart l (n + 1);  this : i - tlStart l n < tlStart l (n + 1) - tlStart l n → tlTile l (tlStart l n + (i - tlStart l n)) = n -/ grind
theorem mem_cells (h : ∀ l ∈ L, l < nLegs) : T.map (·.1) = L ∧ I ∈ cells T ↔ I ∈ full L ∧ tileOf L I = T := by
  induction L generalizing T I <;> rcases T with _ | ⟨⟨_, k⟩, T⟩ <;> rcases I with _ | ⟨i, I⟩ <;> simp [tileOf, mem_box_cons, -mem_Ico] at h ⊢
  --> head✝ : ℕ
  --> tail_ih✝ : ∀ {T : Tile} {I : List ℕ}, (∀ l ∈ tail✝, l < nLegs) → (List.map (fun x => x.1) T = tail✝ ∧ I ∈ cells T ↔ I ∈ full tail✝ ∧ tileOf tail✝ I = T)
  --> T : List (ℕ × ℕ);  fst✝ k i : ℕ;  h : head✝ < nLegs ∧ ∀ a ∈ tail✝, a < nLegs
  --> ⊢ (fst✝ = head✝ ∧ List.map (fun x => x.1) T = tail✝) ∧ i ∈ Ico (st (fst✝, k)) (st (fst✝, k) + sz (fst✝, k)) ∧ I ∈ box (fun x => Ico (st x) (st x + sz x)) T ↔ (i < tlDim head✝ ∧ I ∈ box (fun l => range (tlDim l)) tail✝) ∧ (head✝ = fst✝ ∧ tlTile head✝ i = k) ∧ tileOf tail✝ I = T
  rename_i ih _; have := @ih T I h.2; have := mem_span (i := i) (k := k) h.1; clear ih; /-> this✝ : List.map (fun x => x.1) T = tail✝ ∧ I ∈ cells T ↔ I ∈ full tail✝ ∧ tileOf tail✝ I = T;  this : i ∈ Ico (st (head✝, k)) (st (head✝, k) + sz (head✝, k)) ↔ i < tlDim head✝ ∧ tlTile head✝ i = k -/ grind
theorem sum_getD {α} (E : List α) (a : α) (f : α → ℝ) : (E.map f).sum = ∑ p ∈ range E.length, f (E.getD p a) := by
  simp [sum_range]
theorem sum_full {P} {f : List ℕ → ℝ} (h : ∀ l ∈ L, l < nLegs) (law : ∀ T : Tile, T.map (·.1) = L → ∀ I ∈ cells T, f I ≠ 0 → P T) :
    ∑ I ∈ full L, f I = ∑ p ∈ range (enum L P).length, ∑ I ∈ cells ((enum L P).getD p []), f I := by
  rw [← sum_getD _ _ (∑ I ∈ cells ·, f I), ← List.sum_toFinset _ nodup_enum, ← sum_filter_of_ne (p := (tileOf L · ∈ (enum L P).toFinset)), ← sum_fiberwise_eq_sum_filter]
  --> ⊢ ∑ j ∈ (enum L P).toFinset, ∑ i ∈ full L with tileOf L i = j, f i = ∑ x ∈ (enum L P).toFinset, ∑ I ∈ cells x, f I
  · refine sum_congr rfl fun T hT => sum_congr ?_ fun _ _ => rfl
    --> T : Tile;  hT : T ∈ (enum L P).toFinset  ⊢ {i ∈ full L | tileOf L i = T} = cells T
    ext I; /-> I : List ℕ  ⊢ I ∈ {i ∈ full L | tileOf L i = T} ↔ I ∈ cells T -/ simp [← mem_cells h, (mem_enum.1 (List.mem_toFinset.1 hT)).1]
  --> ⊢ ∀ x ∈ full L, f x ≠ 0 → tileOf L x ∈ (enum L P).toFinset
  · intro I hI hf
    --> I : List ℕ;  hI : I ∈ full L;  hf : f I ≠ 0  ⊢ tileOf L I ∈ (enum L P).toFinset
    obtain ⟨a, b⟩ := (mem_cells h).2 ⟨hI, rfl⟩
    --> a : List.map (fun x => x.1) (tileOf L I) = L;  b : I ∈ cells (tileOf L I)
    exact List.mem_toFinset.2 (mem_enum.2 ⟨a, valid_of_lt (idx_flat b).1, law _ a I b hf⟩)
end
end TL
end

section -- TL.Op
/-! Ops, the numbering of their tiles, and how their legs meet those of their arguments. -/
set_option maxHeartbeats 200000
namespace TL
open Finset
noncomputable section
variable [VM] {T R C : Tile} {L I s : List ℕ} {P : Tile → Prop} {a l u w p key cs : ℕ}

def tq (x : ℕ × ℕ) : ℤ × ℤ := (tlB x.1 x.2 - 128, tlF x.1 x.2 - 128)
def coef (cs : ℕ) : ℤ := Int.subNatNat (cs % 16) 8
def charge (cs : ℕ) : Tile → ℤ × ℤ
  | [] => 0
  | x :: T => coef cs * tq x + charge (cs / 16) T
def weight (j cs : ℕ) : List ℕ → ℤ
  | [] => 0
  | a :: s => bif a.beq j then coef cs + weight j (cs / 16) s else weight j (cs / 16) s
theorem charge_sel {n} (h : ∀ j ∈ s, j < n) : charge cs (sel s T) = ∑ j ∈ range n, weight j cs s * tq (T.getD j 0) := by
  have (a j) (x y : ℤ) : (bif Nat.beq a j then x + y else y) = (if a = j then x else 0) + y := by simp [ite_add, cond_eq_ite]
  induction s generalizing cs <;> simp_all [sel, charge, weight, add_mul, sum_add_distrib]

/-- `a` is the node that enumerates the tiles on `L` that satisfy `P`. -/
def Node (a : ℕ) (L : List ℕ) (P : Tile → Prop) : Prop := ∃ s b f, inBox s b f ∧ a = node s b f ∧ vLegs s = pack 1024 L ∧
  (∀ l ∈ L, l < 1023) ∧ ∀ T, P T ↔ charge (vCoefs s) T = ((b : ℤ) - 4096, (f : ℤ) - 4096)
theorem node_ok [Checked] {s b f} (h : inBox s b f) : nodeBad s b f = 0 := by
  convert Checked.nodes_ok s h.1 (b - vB s) (by omega) (f - vF s) (by omega) <;> omega
theorem Node.cons [Checked] : Node a (l :: L) P → edge (a + 1) / W = 0 ∧ edge (a + 1 + tlTiles l) / W = edge a ∧ ∀ k < tlTiles l,
    Node (edge (a + 1 + k) % W) L (P <| (l, k) :: ·) ∧ edge (a + 1 + k + 1) / W = edge (a + 1 + k) / W + edge (edge (a + 1 + k) % W) := by
  rintro ⟨s, b, f, h, rfl, e, hL, hP⟩
  --> s b f : ℕ;  h : inBox s b f;  e : vLegs s = pack 1024 (l :: L);  hL : ∀ l_1 ∈ l :: L, l_1 < 1023
  --> hP : ∀ (T : Tile), P T ↔ charge (vCoefs s) T = (↑b - 4096, ↑f - 4096)
  --> ⊢ edge (node s b f + 1) / 4294967296 = 0 ∧ edge (node s b f + 1 + tlTiles l) / 4294967296 = edge (node s b f) ∧ ∀ k < tlTiles l, (Node (edge (node s b f + 1 + k) % 4294967296) L fun x => P ((l, k) :: x)) ∧ edge (node s b f + 1 + k + 1) / 4294967296 = edge (node s b f + 1 + k) / 4294967296 + edge (edge (node s b f + 1 + k) % 4294967296)
  simp at hL
  --> hL : l < 1023 ∧ ∀ a ∈ L, a < 1023
  have := node_ok h
  --> this : nodeBad s b f = 0
  simp only [nodeBad, e, pack, pack_cons hL.1] at this
  --> this : (if l + 1 + 1024 * pack 1024 L = 0 then if edge (node s b f) = if b = 4096 ∧ f = 4096 then 1 else 0 then 0 else 1 else if vLegs (vTail s) = pack 1024 L ∧ vCoefs (vTail s) = vCoefs s / 16 ∧ edge (node s b f + 1) / 4294967296 = 0 ∧ edge (node s b f + 1 + tlTiles l) / 4294967296 = edge (node s b f) ∧ ∑ x ∈ range (tlTiles l), edgeBad (node s b f + 1 + x) (vTail s) (nextB s b x) (nextF s f x) = 0 then 0 else 1) = 0
  rw [if_neg (by omega)] at this
  --> this : (if … then 0 else 1) = 0
  obtain ⟨h1, h2, h3, h4, h5⟩ := of_ite this
  --> h1 : vLegs (vTail s) = pack 1024 L;  h2 : vCoefs (vTail s) = vCoefs s / 16
  --> h3 : edge (node s b f + 1) / 4294967296 = 0
  --> h4 : edge (node s b f + 1 + tlTiles l) / 4294967296 = edge (node s b f)
  --> h5 : ∑ x ∈ range (tlTiles l), edgeBad (node s b f + 1 + x) (vTail s) (nextB s b x) (nextF s f x) = 0
  refine ⟨h3, h4, fun k hk => ?_⟩
  --> k : ℕ;  hk : k < tlTiles l
  obtain ⟨k1, k2, k3⟩ := of_ite (sum_eq_zero_iff.1 h5 k (mem_range.2 hk))
  --> k1 : inBox (vTail s) (nextB s b k) (nextF s f k)
  --> k2 : edge (node s b f + 1 + k) % 4294967296 = node (vTail s) (nextB s b k) (nextF s f k)
  --> k3 : edge (node s b f + 1 + k + 1) / 4294967296 = edge (node s b f + 1 + k) / 4294967296 + edge (node (vTail s) (nextB s b k) (nextF s f k))
  refine ⟨⟨_, _, _, k1, k2, h1, hL.2, fun T => ?_⟩, k2 ▸ k3⟩
  --> T : Tile
  --> ⊢ (fun x => P ((l, k) :: x)) T ↔ charge (vCoefs (vTail s)) T = (↑(nextB s b k) - 4096, ↑(nextF s f k) - 4096)
  have {q c x} (h : 0 < moved q c x) : (moved q c x : ℤ) = q - Int.subNatNat c 8 * (x - 128) := by
    unfold moved at *; rw [Nat.cast_sub (by omega), Int.subNatNat_eq_coe]; push_cast; /-> h : 0 < q + 128 * c + 8 * x - (c * x + 1024)  ⊢ ↑q + 128 * ↑c + 8 * ↑x - (↑c * ↑x + 1024) = ↑q - (↑c - 8) * (↑x - 128) -/ ring
  obtain ⟨-, -, -, -, -, hb, hf⟩ := k1
  --> hb : 0 < nextB s b k;  hf : 0 < nextF s f k
  simp only [hP, charge, h2, nextB, nextF, this hb, this hf]
  --> ⊢ ↑(coef (vCoefs s)) * tq (l, k) + charge (vCoefs s / 16) T = (↑b - 4096, ↑f - 4096) ↔ charge (vCoefs s / 16) T = (↑b - Int.subNatNat (vCoefs s % 16) 8 * (↑(tlB (vLegs s % 1024 - 1) k) - 128) - 4096, ↑f - Int.subNatNat (vCoefs s % 16) 8 * (↑(tlF (vLegs s % 1024 - 1) k) - 128) - 4096)
  simp only [e, pack, pack_cons hL.1, Prod.ext_iff, tq, coef]; dsimp; /-> ⊢ Int.subNatNat (vCoefs s % 16) 8 * (↑(tlB l k) - 128) + (charge (vCoefs s / 16) T).1 = ↑b - 4096 ∧ Int.subNatNat (vCoefs s % 16) 8 * (↑(tlF l k) - 128) + (charge (vCoefs s / 16) T).2 = ↑f - 4096 ↔ (charge (vCoefs s / 16) T).1 = ↑b - Int.subNatNat (vCoefs s % 16) 8 * (↑(tlB l k) - 128) - 4096 ∧ (charge (vCoefs s / 16) T).2 = ↑f - Int.subNatNat (vCoefs s % 16) 8 * (↑(tlF l k) - 128) - 4096 -/ omega
theorem flatMap_spec {α} {F : ℕ → List α} (c : ℕ → ℕ) (n) (h0 : c 0 = 0) (h : ∀ k < n, c (k + 1) = c k + (F k).length) :
    ((List.range n).flatMap F).length = c n ∧ ∀ k < n, ∀ j x, (F k)[j]? = some x → ((List.range n).flatMap F)[c k + j]? = some x := by
  induction n with
  --> h : ∀ k < 0, c (k + 1) = c k + (F k).length
  --> ⊢ (List.flatMap F (List.range 0)).length = c 0 ∧ ∀ k < 0, ∀ (j : ℕ) (x : α), (F k)[j]? = some x → (List.flatMap F (List.range 0))[c k + j]? = some x
  | zero => simp [h0]
  | succ n ih =>
    --> ih : (∀ k < n, c (k + 1) = c k + (F k).length) → (List.flatMap F (List.range n)).length = c n ∧ ∀ k < n, ∀ (j : ℕ) (x : α), (F k)[j]? = some x → (List.flatMap F (List.range n))[c k + j]? = some x
    --> h : ∀ k < n + 1, c (k + 1) = c k + (F k).length
    --> ⊢ (List.flatMap F (List.range (n + 1))).length = c (n + 1) ∧ ∀ k < n + 1, ∀ (j : ℕ) (x : α), (F k)[j]? = some x → (List.flatMap F (List.range (n + 1)))[c k + j]? = some x
    obtain ⟨a, b⟩ := ih fun k _ => h k (by omega)
    --> a : (List.flatMap F (List.range n)).length = c n
    --> b : ∀ k < n, ∀ (j : ℕ) (x : α), (F k)[j]? = some x → (List.flatMap F (List.range n))[c k + j]? = some x
    rw [List.range_succ, List.flatMap_append, List.flatMap_singleton, Nat.forall_lt_succ_right, h n (by omega)]
    --> ⊢ (List.flatMap F (List.range n) ++ F n).length = c n + (F n).length ∧ (∀ m < n, ∀ (j : ℕ) (x : α), (F m)[j]? = some x → (List.flatMap F (List.range n) ++ F n)[c m + j]? = some x) ∧ ∀ (j : ℕ) (x : α), (F n)[j]? = some x → (List.flatMap F (List.range n) ++ F n)[c n + j]? = some x
    generalize (List.range n).flatMap F = E at *
    --> E : List α
    --> ih : … → E.length = c n ∧ ∀ k < n, ∀ (j : ℕ) (x : α), (F k)[j]? = some x → E[c k + j]? = some x
    --> a : E.length = c n;  b : ∀ k < n, ∀ (j : ℕ) (x : α), (F k)[j]? = some x → E[c k + j]? = some x
    --> ⊢ (E ++ F n).length = c n + (F n).length ∧ (∀ m < n, ∀ (j : ℕ) (x : α), (F m)[j]? = some x → (E ++ F n)[c m + j]? = some x) ∧ ∀ (j : ℕ) (x : α), (F n)[j]? = some x → (E ++ F n)[c n + j]? = some x
    clear ih h; grind
theorem Node.count [Checked] (h : Node a L P) : (enum L P).length = edge a ∧ ∀ l M, L = l :: M → ∀ k < tlTiles l, ∀ j C,
    (enum M (P <| (l, k) :: ·))[j]? = some C → (enum L P)[edge (a + 1 + k) / W + j]? = some ((l, k) :: C) := by
  induction L generalizing a P with
  | nil =>
    --> h : Node a [] P
    --> ⊢ (enum [] P).length = edge a ∧ ∀ (l : ℕ) (M : List ℕ), [] = l :: M → ∀ k < tlTiles l, ∀ (j : ℕ) (C : List (ℕ × ℕ)), … → (enum [] P)[edge (a + 1 + k) / 4294967296 + j]? = some ((l, k) :: C)
    obtain ⟨s, b, f, h, rfl, e, -, hP⟩ := h
    --> s b f : ℕ;  h : inBox s b f;  e : vLegs s = pack 1024 []
    --> hP : ∀ (T : Tile), P T ↔ charge (vCoefs s) T = (↑b - 4096, ↑f - 4096)
    --> ⊢ (enum [] P).length = edge (node s b f) ∧ ∀ (l : ℕ) (M : List ℕ), [] = l :: M → ∀ k < tlTiles l, ∀ (j : ℕ) (C : List (ℕ × ℕ)), … → (enum [] P)[edge (node s b f + 1 + k) / 4294967296 + j]? = some ((l, k) :: C)
    have := of_ite ((if_pos e).symm.trans (node_ok h))
    --> this : edge (node s b f) = if b = 4096 ∧ f = 4096 then 1 else 0
    simp [enum, tiles, List.filter_cons, hP, charge, Prod.ext_iff, this]; /-> ⊢ (if decide (0 = ↑b - 4096) = true ∧ decide (0 = ↑f - 4096) = true then [[]] else []).length = if b = 4096 ∧ f = 4096 then 1 else 0 -/ grind
  | cons l L ih =>
    --> l : ℕ
    --> ih : ∀ {P : Tile → Prop} {a : ℕ}, Node a L P → (enum L P).length = edge a ∧ ∀ (l : ℕ) (M : List ℕ), L = l :: M → ∀ k < tlTiles l, ∀ (j : ℕ) (C : List (ℕ × ℕ)), (enum M fun x => P ((l, k) :: x))[j]? = some C → (enum L P)[edge (a + 1 + k) / 4294967296 + j]? = some ((l, k) :: C)
    --> h : Node a (l :: L) P
    --> ⊢ (enum (l :: L) P).length = edge a ∧ ∀ (l_1 : ℕ) (M : List ℕ), l :: L = l_1 :: M → ∀ k < tlTiles l_1, ∀ (j : ℕ) (C : List (ℕ × ℕ)), (enum M fun x => P ((l_1, k) :: x))[j]? = some C → (enum (l :: L) P)[edge (a + 1 + k) / 4294967296 + j]? = some ((l_1, k) :: C)
    obtain ⟨h0, h1, h⟩ := h.cons
    --> h0 : edge (a + 1) / 4294967296 = 0;  h1 : edge (a + 1 + tlTiles l) / 4294967296 = edge a
    --> h : ∀ k < tlTiles l, (Node (edge (a + 1 + k) % 4294967296) L fun x => P ((l, k) :: x)) ∧ edge (a + 1 + k + 1) / 4294967296 = edge (a + 1 + k) / 4294967296 + edge (edge (a + 1 + k) % 4294967296)
    have e : enum (l :: L) P = (List.range (tlTiles l)).flatMap fun k => (enum L (P <| (l, k) :: ·)).map ((l, k) :: ·) := by
      simp only [enum, tiles, List.filter_flatMap, List.filter_map]; /-> ⊢ List.flatMap (fun a => List.map (fun x => (l, a) :: x) (List.filter ((fun x => decide (P x)) ∘ fun x => (l, a) :: x) (tiles L))) (List.range (tlTiles l)) = List.flatMap (fun k => List.map (fun x => (l, k) :: x) (List.filter (fun x => decide (P ((l, k) :: x))) (tiles L))) (List.range (tlTiles l)) -/ rfl
    rw [e, ← h1]
    refine (flatMap_spec (fun k => edge (a + 1 + k) / W) _ h0 fun k hk => ?_).imp_right ?_
    --> k : ℕ;  hk : k < tlTiles l
    --> ⊢ edge (a + 1 + (k + 1)) / 4294967296 = edge (a + 1 + k) / 4294967296 + (List.map (fun x => (l, k) :: x) (enum L fun x => P ((l, k) :: x))).length
    · rw [List.length_map, (ih (h k hk).1).1]; /-> ⊢ edge (a + 1 + (k + 1)) / 4294967296 = edge (a + 1 + k) / 4294967296 + edge (edge (a + 1 + k) % 4294967296) -/ exact (h k hk).2
    · rintro h _ _ ⟨⟩ k hk j C e; exact h k hk j _ (by simp [e])

/-- The selector `w` picks the tile `R` out of `key`. -/
def Picks (w key : ℕ) (R : Tile) : Prop := ∃ s, Short 6 s ∧ w = pack 8 s ∧ R.map (·.2) = s.map (lane key) ∧ Valid R
def Reaches (e e' : ℕ) (R : Tile) (L : List ℕ) : Prop := ∀ P, Node (e % W) (R.map (·.1) ++ L) P → Node (e' % W) L (P <| R ++ ·) ∧
  ∃ c, e' / W = e / W + c ∧ ∀ j C, (enum L (P <| R ++ ·))[j]? = some C → (enum (R.map (·.1) ++ L) P)[c + j]? = some (R ++ C)
theorem Picks.reaches [Checked] (e) : Picks w key R → Reaches e (walk e w key) R L := by
  rintro ⟨s, hs, rfl, hR, hv⟩
  --> s : List ℕ;  hs : Short 6 s;  hR : List.map (fun x => x.2) R = List.map (lane key) s;  hv : Valid R
  --> ⊢ Reaches e (walk e (pack 8 s) key) R L
  have h0 e R (_ : ∀ x ∈ [], x < 6) (h : R.map (·.2) = []) (_ : Valid R) : Reaches e e R L := by simp_all [Reaches]
  rw [walk, walking_iterate]
  --> ⊢ Reaches e (walking.F^[6] (fun e sel key => e) e (pack 8 s) key) R L
  refine unrolled (fun s (g : ℕ → ℕ → ℕ → ℕ) => ∀ e R, (∀ x ∈ s, x < 6) → R.map (·.2) = s.map (lane key) → Valid R → Reaches e (g e (pack 8 s) key) R L)
    h0 (fun _ => h0) ?_ 6 s hs.1 e R hs.2 hR hv
  --> ⊢ ∀ (a : ℕ) (L_1 : List ℕ) (g : ℕ → ℕ → ℕ → ℕ), (∀ (e : ℕ) (R : Tile), (∀ x ∈ L_1, x < 6) → List.map (fun x => x.2) R = List.map (lane key) L_1 → Valid R → Reaches e (g e (pack 8 L_1) key) R L) → ∀ (e : ℕ) (R : Tile), (∀ x ∈ a :: L_1, x < 6) → List.map (fun x => x.2) R = List.map (lane key) (a :: L_1) → Valid R → Reaches e (walking.F g e (pack 8 (a :: L_1)) key) R L
  rintro a s g ih e (_ | ⟨⟨l, k⟩, R⟩) hs hR hv P h <;> simp at hs hR
  --> hs✝ : Short 6 s✝;  hR✝ : List.map (fun x => x.2) R✝ = List.map (lane key) s✝;  hv✝ : Valid R✝;  a : ℕ
  --> g : ℕ → ℕ → ℕ → ℕ
  --> ih : ∀ (e : ℕ) (R : Tile), (∀ x ∈ s, x < 6) → List.map (fun x => x.2) R = List.map (lane key) s → Valid R → Reaches e (g e (pack 8 s) key) R L
  --> R : List (ℕ × ℕ);  l k : ℕ;  hv : Valid ((l, k) :: R);  P : Tile → Prop
  --> h : Node (e % 4294967296) (List.map (fun x => x.1) ((l, k) :: R) ++ L) P;  hs : a < 6 ∧ ∀ a ∈ s, a < 6
  --> hR : k = lane key a ∧ List.map (fun x => x.2) R = List.map (lane key) s
  --> ⊢ (Node (walking.F g e (pack 8 (a :: s)) key % 4294967296) L fun x => P ((l, k) :: R ++ x)) ∧ ∃ c, walking.F g e (pack 8 (a :: s)) key / 4294967296 = e / 4294967296 + c ∧ ∀ (j : ℕ) (C : Tile), (enum L fun x => P ((l, k) :: R ++ x))[j]? = some C → (enum (List.map (fun x => x.1) ((l, k) :: R) ++ L) P)[c + j]? = some ((l, k) :: R ++ C)
  obtain ⟨hk, hv⟩ := List.forall_mem_cons.1 hv
  --> hk : (l, k).2 < tlTiles (l, k).1;  hv : ∀ x ∈ R, x.2 < tlTiles x.1
  simp only [walking.F, pack, join_eq (by omega : a + 1 < 8), Nat.add_sub_cancel]
  --> ⊢ (Node ((if a + 1 + 8 * pack 8 s = 0 then e else g (down e (lane key a)) (pack 8 s) key) % 4294967296) L fun x => P ((l, k) :: R ++ x)) ∧ ∃ c, (if a + 1 + 8 * pack 8 s = 0 then e else g (down e (lane key a)) (pack 8 s) key) / 4294967296 = e / 4294967296 + c ∧ …
  rw [if_neg (by omega), ← hR.1, down]
  --> ⊢ (Node (g (e - e % 4294967296 + edge (e % 4294967296 + 1 + k)) (pack 8 s) key % 4294967296) L fun x => P ((l, k) :: R ++ x)) ∧ ∃ c, g (e - e % 4294967296 + edge (e % 4294967296 + 1 + k)) (pack 8 s) key / 4294967296 = e / 4294967296 + c ∧ …
  obtain ⟨h1, c, h2, h3⟩ := ih (e - e % W + edge (e % W + 1 + k)) R hs.2 hR.2 hv (P <| (l, k) :: ·) (by convert (h.cons.2.2 k hk).1 using 1 <;> first | omega | rfl)
  --> h1 : Node (g (e - e % 4294967296 + edge (e % 4294967296 + 1 + k)) (pack 8 s) key % 4294967296) L fun x => P ((l, k) :: (R ++ x))
  --> c : ℕ
  --> h2 : g (e - e % 4294967296 + edge (e % 4294967296 + 1 + k)) (pack 8 s) key / 4294967296 = (e - e % 4294967296 + edge (e % 4294967296 + 1 + k)) / 4294967296 + c
  --> h3 : ∀ (j : ℕ) (C : Tile), (enum L fun x => P ((l, k) :: (R ++ x)))[j]? = some C → (enum (List.map (fun x => x.1) R ++ L) fun x => P ((l, k) :: x))[c + j]? = some (R ++ C)
  exact ⟨h1, edge (e % W + 1 + k) / W + c, by omega, fun j C hC => by rw [add_assoc _ c]; /-> j : ℕ;  C : Tile;  hC : (enum L fun x => P ((l, k) :: R ++ x))[j]? = some C  ⊢ …[edge (e % 4294967296 + 1 + k) / 4294967296 + (c + j)]? = some ((l, k) :: R ++ C) -/ exact h.count.2 _ _ rfl k hk _ _ (h3 j C hC)⟩
theorem picks_sel (h6 : L.length ≤ 6) (hs : Short L.length s) (hR : R.map (·.2) = (sel s (tileAt L key)).map (·.2)) (hv : Valid R) : Picks (pack 8 s) key R :=
  ⟨s, ⟨hs.1, fun j h => (hs.2 j h).trans_le h6⟩, rfl, by
    --> ⊢ List.map (fun x => x.2) R = List.map (lane key) s
    rw [hR, sel, List.map_map]; exact List.map_congr_left fun j h => (lane_eq (hs.2 j h) ((hs.2 j h).trans_le h6)).symm, hv⟩

/-- `cs` packs the coefficients of its law, and `sx`, `sy`, or in the second group `su`, `sv`, are the positions of the rows of its `n` pairs of arguments. -/
structure Op where
  (id mode cs rows b f n : ℕ)
  (legs sx sy su sv : List ℕ)
abbrev Covers (n : ℕ) (sx sy : List ℕ) : Prop := Short n sx ∧ Short n sy ∧ ∀ j ∈ List.range n, j ∈ sx ∨ j ∈ sy
def row (T : Tile) (s : List ℕ) (u : ℕ) : ℕ := flat (sel s T) (sel s (idx T u))
theorem row_spec (hs : Short T.length s) (hu : u < tvol T) : row T s u < tvol (sel s T) ∧ idx (sel s T) (row T s u) = sel s (idx T u) :=
  idx_flat (box_sel (flat_idx hu).1 hs.2)
def Covers.rows {sx sy} (h : Covers T.length sx sy) : Rows (tvol T) (tvol (sel sx T)) (tvol (sel sy T)) where
  x := row T sx
  y := row T sy
  lt u hu := ⟨(row_spec h.1 hu).1, (row_spec h.2.1 hu).1⟩
  inj u hu v hv a b := by
    --> ⊢ u = v
    have {s} (hs : Short T.length s) (e : row T s u = row T s v) : sel s (idx T u) = sel s (idx T v) := by rw [← (row_spec hs hu).2, e, (row_spec hs hv).2]
    rw [← (flat_idx hu).2, ← (flat_idx hv).2, ← sel_range (L := idx T u), ← sel_range (L := idx T v), length_idx, length_idx]
    --> ⊢ flat T (sel (List.range (List.length T)) (idx T u)) = flat T (sel (List.range (List.length T)) (idx T v))
    exact congrArg _ (List.map_congr_left fun j hj => (h.2.2 j hj).elim (List.map_inj_left.1 (this h.1 a) j) (List.map_inj_left.1 (this h.2.1 b) j))

namespace Op
variable (o : Op)
def q : ℤ × ℤ := (o.b - 4096, o.f - 4096)
def left (f : ℕ) := if f < 2 then o.sx else o.su
def right (f : ℕ) := if f < 2 then o.sy else o.sv
def Allows (T : Tile) : Prop := charge o.cs T = o.q
abbrev tiles := enum o.legs o.Allows
/-- The lane of the tile `T` of instance `i` is `a`. -/
def At (i a : ℕ) (T : Tile) : Prop := ∃ k, iLo i + k < iHi i ∧ a = iFin i + k ∧ o.tiles[iLo i + k]? = some T
structure Ok : Prop where
  checked : Checked
  lt : o.id < nOps
  mode : oMode o.id = o.mode
  legs : oLegs o.id = pack 1024 o.legs
  rank : oRank o.id = o.legs.length
  rows : oRows o.id = o.rows
  sels : oSel o.id 0 = pack 8 o.sx ∧ oSel o.id 1 = pack 8 o.sy ∧ oSel o.id 2 = pack 8 o.su ∧ oSel o.id 3 = pack 8 o.sv
  n : oTerms o.id = o.n
  node : Node (oRoot o.id) o.legs o.Allows
  short : Short 1023 o.legs
  known : ∀ l ∈ o.legs, l < nLegs
  rows_le : o.rows ≤ o.legs.length
  covers : o.mode < 5 → Covers o.legs.length o.sx o.sy ∧ Covers o.legs.length o.su o.sv ∧ (o.mode ≠ 2 → o.su = o.sx ∧ o.sv = o.sy)
def wf : Bool := Short 1023 o.legs && (∀ l ∈ o.legs, l < nLegs) && o.rows ≤ o.legs.length && (o.mode < 5 → Covers o.legs.length o.sx o.sy ∧ Covers o.legs.length o.su o.sv ∧ (o.mode ≠ 2 → o.su = o.sx ∧ o.sv = o.sy))
variable {o}
theorem Ok.intro (c : Checked) (h : opBad o.id o.mode (pack 1024 o.legs) o.cs o.legs.length o.rows o.b o.f (pack 8 o.sx) (pack 8 o.sy) (pack 8 o.su) (pack 8 o.sv) o.n = 0) (w : o.wf) : o.Ok := by
  obtain ⟨h0, h1, h2, h3, h4, h5, h6, h7, hn, x, y, u, v⟩ := of_ite h
  --> h0 : o.id < nOps;  h1 : oMode o.id = o.mode;  h2 : oLegs o.id = pack 1024 o.legs
  --> h3 : vCoefs (oLevel o.id) = o.cs;  h4 : oRank o.id = o.legs.length;  h5 : oRows o.id = o.rows
  --> h6 : oB o.id = o.b;  h7 : oF o.id = o.f;  hn : oTerms o.id = o.n;  x : oSel o.id 0 = pack 8 o.sx
  --> y : oSel o.id 1 = pack 8 o.sy;  u : oSel o.id 2 = pack 8 o.su;  v : oSel o.id 3 = pack 8 o.sv
  simp only [wf, Bool.and_eq_true, decide_eq_true_eq] at w
  --> w : ((Short 1023 o.legs ∧ ∀ l ∈ o.legs, l < nLegs) ∧ o.rows ≤ o.legs.length) ∧ (o.mode < 5 → Covers o.legs.length o.sx o.sy ∧ Covers o.legs.length o.su o.sv ∧ (o.mode ≠ 2 → o.su = o.sx ∧ o.sv = o.sy))
  exact ⟨c, h0, h1, h2, h4, h5, ⟨x, y, u, v⟩, hn, ⟨_, _, _, (c.ops_ok _ h0).1, rfl, h2, w.1.1.1.2, by simp [Allows, q, *]⟩, w.1.1.1, w.1.1.2, w.1.2, w.2⟩

variable (ho : o.Ok)
include ho
theorem Ok.walk (h : Picks w key R) (hl : o.legs = R.map (·.1) ++ L) : (enum L (o.Allows <| R ++ ·)).length = edge (walk (oRoot o.id) w key % W) ∧
    ∀ j C, (enum L (o.Allows <| R ++ ·))[j]? = some C → o.tiles[walk (oRoot o.id) w key / W + j]? = some (R ++ C) := by
  have := ho.checked
  --> this : Checked
  have lt := (this.ops_ok _ ho.lt).2.2
  --> lt : oRoot o.id < 4294967296
  obtain ⟨a, c, e, b⟩ := h.reaches (L := L) (oRoot o.id) o.Allows (by rw [← hl, Nat.mod_eq_of_lt lt]; /-> ⊢ Node (oRoot o.id) o.legs o.Allows -/ exact ho.node)
  --> a : Node (TL.walk (oRoot o.id) w key % 4294967296) L fun x => o.Allows (R ++ x);  c : ℕ
  --> e : TL.walk (oRoot o.id) w key / 4294967296 = oRoot o.id / 4294967296 + c
  --> b : ∀ (j : ℕ) (C : Tile), (enum L fun x => o.Allows (R ++ x))[j]? = some C → (enum (List.map (fun x => x.1) R ++ L) o.Allows)[c + j]? = some (R ++ C)
  exact ⟨a.count.1, by rwa [e, Nat.div_eq_of_lt lt, zero_add, tiles, hl]⟩
theorem Ok.walk_all (h : Picks w key T) (hl : T.map (·.1) = o.legs) : (edge (TL.walk (oRoot o.id) w key % W) = 1 ↔ o.Allows T) ∧
    (o.Allows T → o.tiles[TL.walk (oRoot o.id) w key / W]? = some T) := by
  obtain ⟨a, b⟩ := ho.walk (L := []) h (by simp [hl])
  --> a : (enum [] fun x => o.Allows (T ++ x)).length = edge (TL.walk (oRoot o.id) w key % 4294967296)
  --> b : ∀ (j : ℕ) (C : Tile), (enum [] fun x => o.Allows (T ++ x))[j]? = some C → o.tiles[TL.walk (oRoot o.id) w key / 4294967296 + j]? = some (T ++ C)
  have := b 0 []
  --> this : (enum [] fun x => o.Allows (T ++ x))[0]? = some [] → o.tiles[TL.walk (oRoot o.id) w key / 4294967296 + 0]? = some (T ++ [])
  revert this; /-> ⊢ ((enum [] fun x => o.Allows (T ++ x))[0]? = some [] → o.tiles[… + 0]? = some (T ++ [])) → (edge (TL.walk (oRoot o.id) w key % 4294967296) = 1 ↔ o.Allows T) ∧ (o.Allows T → o.tiles[TL.walk (oRoot o.id) w key / 4294967296]? = some T) -/ by_cases h : o.Allows T <;> simp [← a, enum, TL.tiles, h]
theorem Ok.picks (hv : Valid (tileAt o.legs key)) : Picks (oAll o.id) key (tileAt o.legs key) := by
  rw [oAll, ho.rank, (by decide : ∀ n ≤ 6, 219345 % 8 ^ n = pack 8 (.range n)) _ ho.short.1]
  --> ⊢ Picks (pack 8 (List.range o.legs.length)) key (tileAt o.legs key)
  exact picks_sel ho.short.1 (by simp [Short, ho.short.1]) (by rw [← length_tileAt, sel_range]) hv
theorem Ok.vol : vol (oLegs o.id) key = tvol (tileAt o.legs key) := ho.legs ▸ vol_eq ho.short
theorem Ok.valid (e : oRank o.id = 4) (h : ∀ j < 4, lane key j < oTiles (4 * o.id + j)) : Valid (tileAt o.legs key) :=
  valid_of_lanes ho.short fun j hj => by rw [← ho.rank, e] at hj; /-> hj : j < 4  ⊢ lane key j < tilesOf (lane (pack 1024 o.legs) j) -/ simpa only [oTiles, add_comm _ j, join_eq hj, ho.legs] using h j hj
theorem Ok.pos (hT : T.map (·.1) = o.legs) (v : Valid T) : 0 < tvol T := by
  have h x (hx : x ∈ T) : 0 < sz x := by simp [sz, size, v x hx, (ho.checked.legs_ok _ (ho.known _ (hT ▸ List.mem_map_of_mem hx))).2.2.2 _ (v x hx)]
  clear hT v ho; induction T <;> simp_all [-Prod.forall]
theorem Ok.vol_rows : TL.vol (oRowLegs o.id) key = tvol ((tileAt o.legs key).take o.rows) := by
  rw [oRowLegs, ho.legs, ho.rows, pack_take ho.short.2, vol_eq ⟨by simp [ho.short.1], fun _ h => ho.short.2 _ (List.mem_of_mem_take h)⟩, tileAt_take]
theorem Ok.tile (h : keyBad o.id key p = 0) : 0 < tvol (tileAt o.legs key) ∧ o.tiles[p]? = some (tileAt o.legs key) := by
  obtain ⟨a, rfl, b⟩ := of_ite h
  --> a : 0 < TL.vol (oLegs o.id) key;  b : edge (TL.walk (oRoot o.id) (oAll o.id) key % 4294967296) = 1
  --> h : keyBad o.id key (TL.walk (oRoot o.id) (oAll o.id) key / 4294967296) = 0
  --> ⊢ 0 < tvol (tileAt o.legs key) ∧ o.tiles[TL.walk (oRoot o.id) (oAll o.id) key / 4294967296]? = some (tileAt o.legs key)
  rw [ho.vol] at a
  --> a : 0 < tvol (tileAt o.legs key)
  have := ho.walk_all (ho.picks (valid_of_lt a)) fst_tileAt
  --> this : (edge (TL.walk (oRoot o.id) (oAll o.id) key % 4294967296) = 1 ↔ o.Allows (tileAt o.legs key)) ∧ (o.Allows (tileAt o.legs key) → o.tiles[TL.walk (oRoot o.id) (oAll o.id) key / 4294967296]? = some (tileAt o.legs key))
  exact ⟨a, this.2 (this.1.1 b)⟩
theorem Ok.locate {i} (hi : iOp i = o.id) (h : Picks w key R) (hl : o.legs = R.map (·.1) ++ L) (h0 : locate i w key ≠ 0) :
    (enum L (o.Allows <| R ++ ·)).length = locate i w key % W ∧ ∀ j C, (enum L (o.Allows <| R ++ ·))[j]? = some C → o.At i (locate i w key / W + j) (R ++ C) := by
  obtain ⟨a, b⟩ := ho.walk h hl
  --> a : (enum L fun x => o.Allows (R ++ x)).length = edge (TL.walk (oRoot o.id) w key % 4294967296)
  --> b : ∀ (j : ℕ) (C : Tile), (enum L fun x => o.Allows (R ++ x))[j]? = some C → o.tiles[TL.walk (oRoot o.id) w key / 4294967296 + j]? = some (R ++ C)
  have := guarded_ne h0
  --> this : iLo i ≤ TL.walk (oRoot (iOp i)) w key / 4294967296 ∧ TL.walk (oRoot (iOp i)) w key / 4294967296 + edge (TL.walk (oRoot (iOp i)) w key % 4294967296) ≤ iHi i ∧ edge (TL.walk (oRoot (iOp i)) w key % 4294967296) < 4294967296
  rw [TL.locate, if_pos this]; rw [hi] at *
  --> hi : o.id = o.id
  --> this : iLo i ≤ TL.walk (oRoot o.id) w key / 4294967296 ∧ TL.walk (oRoot o.id) w key / 4294967296 + edge (TL.walk (oRoot o.id) w key % 4294967296) ≤ iHi i ∧ edge (TL.walk (oRoot o.id) w key % 4294967296) < 4294967296
  --> ⊢ … = ((iFin i + (TL.walk (oRoot o.id) w key / 4294967296 - iLo i)) * 4294967296 + edge (TL.walk (oRoot o.id) w key % 4294967296)) % 4294967296 ∧ ∀ (j : ℕ) (C : Tile), … → o.At i (((iFin i + (TL.walk (oRoot o.id) w key / 4294967296 - iLo i)) * 4294967296 + edge (TL.walk (oRoot o.id) w key % 4294967296)) / 4294967296 + j) (R ++ C)
  generalize TL.walk .. = e at *
  --> e : ℕ;  a : (enum L fun x => o.Allows (R ++ x)).length = edge (e % 4294967296)
  --> b : ∀ (j : ℕ) (C : Tile), … → o.tiles[e / 4294967296 + j]? = some (R ++ C)
  --> this : iLo i ≤ e / 4294967296 ∧ e / 4294967296 + edge (e % 4294967296) ≤ iHi i ∧ edge (e % 4294967296) < 4294967296
  --> ⊢ … = ((iFin i + (e / 4294967296 - iLo i)) * 4294967296 + edge (e % 4294967296)) % 4294967296 ∧ ∀ (j : ℕ) (C : Tile), … → o.At i (((iFin i + (e / 4294967296 - iLo i)) * 4294967296 + edge (e % 4294967296)) / 4294967296 + j) (R ++ C)
  exact ⟨by omega, fun j C h => ⟨e / W - iLo i + j, by have := (List.getElem?_eq_some_iff.1 h).1; omega, by omega, by convert b j C h using 2; /-> j : ℕ;  C : Tile;  h : (enum L fun x => o.Allows (R ++ x))[j]? = some C  ⊢ iLo i + (e / 4294967296 - iLo i + j) = e / 4294967296 + j -/ omega⟩⟩
theorem Ok.locate_all {i} (hi : iOp i = o.id) (h : Picks w key T) (hl : T.map (·.1) = o.legs) (h1 : TL.locate i w key % W = 1) : o.At i (TL.locate i w key / W) T := by
  obtain ⟨a, b⟩ := ho.locate (L := []) hi h (by simp [hl]) (by omega)
  --> a : (enum [] fun x => o.Allows (T ++ x)).length = TL.locate i w key % 4294967296
  --> b : ∀ (j : ℕ) (C : Tile), (enum [] fun x => o.Allows (T ++ x))[j]? = some C → o.At i (TL.locate i w key / 4294967296 + j) (T ++ C)
  by_cases h : o.Allows T
  --> h : o.Allows T
  · simpa [enum, TL.tiles, h] using b 0 []
  --> h : ¬o.Allows T
  · simp [enum, TL.tiles, h, h1] at a

theorem Ok.decode {h t z sx sy} (c : Covers o.legs.length sx sy) (ex : TL.sels (4 * o.id + z) = pack 8 sx) (ey : TL.sels (4 * o.id + (z + 1)) = pack 8 sy)
    (hT : T = tileAt o.legs key) (hu : u < tvol T) (hw : ∀ j < o.legs.length, rd h t (a - j) = strideWord o.id key z j) :
    decode h t a (u % tvol (T.take o.rows)) + decode h t (a - o.rows) (u / tvol (T.take o.rows)) = row T sx u + W * row T sy u := by
  have small j (hj : j < o.legs.length) : sz (T.getD j 0) < 1024 := by
    have e : T.map (·.1) = o.legs := by simp [hT]
    have := ho.known _ (e ▸ List.mem_map_of_mem (show T.getD j 0 ∈ T by simp [hT, hj]))
    --> this : (List.getD T j 0).1 < nLegs
    unfold sz size; split; /-> h✝ : (List.getD T j 0).2 < tlTiles (List.getD T j 0).1  ⊢ tlStart (List.getD T j 0).1 ((List.getD T j 0).2 + 1) - tlStart (List.getD T j 0).1 (List.getD T j 0).2 < 1024 -/ exacts [((ho.checked.legs_ok _ this).2.2.2 _ ‹_›).2.1, by simp]
  have h6 := ho.short.1
  --> h6 : o.legs.length ≤ 6
  have e1 : (T.take o.rows).length = o.rows := by simp [hT, ho.rows_le]
  have e2 : o.rows + (T.drop o.rows).length = o.legs.length := by simp [hT, ho.rows_le]
  rw [← T.take_append_drop o.rows, tvol_append] at hu
  --> hu : u < tvol (List.take o.rows T) * tvol (List.drop o.rows T)
  have := decode_append (h := h) (t := t) (a := a) (by omega) (split_lt hu).1 (split_lt hu).2
  rw [e1, e2, T.take_append_drop, Nat.mod_add_div] at this
  --> this : (∀ j < o.legs.length, rd h t (a - j) % 1024 = if j + 1 = o.rows ∨ j + 1 = o.legs.length then 0 else sz (List.getD T j 0)) → TL.decode h t a (u % tvol (List.take o.rows T)) + TL.decode h t (a - o.rows) (u / tvol (List.take o.rows T)) = ∑ j ∈ range o.legs.length, loc T (idx T u) j * (rd h t (a - j) / 1024)
  subst hT
  --> hu : u < tvol (List.take o.rows (tileAt o.legs key)) * tvol (List.drop o.rows (tileAt o.legs key))
  --> small : ∀ j < o.legs.length, sz (List.getD (tileAt o.legs key) j 0) < 1024
  --> e1 : (List.take o.rows (tileAt o.legs key)).length = o.rows
  --> e2 : o.rows + (List.drop o.rows (tileAt o.legs key)).length = o.legs.length
  --> this : (∀ j < o.legs.length, rd h t (a - j) % 1024 = if … then 0 else sz (List.getD (tileAt o.legs key) j 0)) → TL.decode h t a (u % tvol (List.take o.rows (tileAt o.legs key))) + TL.decode h t (a - o.rows) (u / tvol (List.take o.rows (tileAt o.legs key))) = ∑ j ∈ range o.legs.length, loc (tileAt o.legs key) (idx (tileAt o.legs key) u) j * (rd h t (a - j) / 1024)
  --> ⊢ TL.decode h t a (u % tvol (List.take o.rows (tileAt o.legs key))) + TL.decode h t (a - o.rows) (u / tvol (List.take o.rows (tileAt o.legs key))) = row (tileAt o.legs key) sx u + 4294967296 * row (tileAt o.legs key) sy u
  rw [this, row, row, ← stride_eq ho.short c.1, ← stride_eq ho.short c.2.1, mul_sum, ← sum_add_distrib]
  --> ⊢ ∑ j ∈ range o.legs.length, loc (tileAt o.legs key) (idx (tileAt o.legs key) u) j * (rd h t (a - j) / 1024) = ∑ x ∈ range o.legs.length, (loc (tileAt o.legs key) (idx (tileAt o.legs key) u) x * stride (pack 1024 o.legs) key (pack 8 sx) x + 4294967296 * (loc (tileAt o.legs key) (idx (tileAt o.legs key) u) x * stride (pack 1024 o.legs) key (pack 8 sy) x))
  refine sum_congr rfl fun j hj => ?_
  --> j : ℕ;  hj : j ∈ range o.legs.length
  --> ⊢ … = loc (tileAt o.legs key) (idx (tileAt o.legs key) u) j * stride (pack 1024 o.legs) key (pack 8 sx) j + 4294967296 * (loc (tileAt o.legs key) (idx (tileAt o.legs key) u) j * stride (pack 1024 o.legs) key (pack 8 sy) j)
  rw [mul_left_comm, ← mul_add]; apply congrArg; rw [mem_range] at hj
  on_goal 2 => intro j hj
  --> hj : j < o.legs.length  ⊢ rd h t (a - j) / 1024 = … + 4294967296 * …
  all_goals
    have := small j hj; have e := hw j hj
    simp only [strideWord, ho.legs, ho.rows, ho.rank, ex, ey, size_eq ho.short.2 hj (by omega)] at e
    split_ifs at e ⊢ <;> omega
theorem Ok.argSel {k f} (hk : k < o.n) (hf : oFlags o.id k = f) (lt : f < 4) :
    argSel (16 * o.id + 2 * k) = pack 8 (o.left f) ∧ argSel (16 * o.id + (2 * k + 1)) = pack 8 (o.right f) := by
  have := ho.n ▸ (ho.checked.ops_ok _ ho.lt).2.1
  --> this : o.n ≤ 8
  have e {x} (_ : x < 16) := add_comm x _ ▸ join_eq ‹_› o.id
  --> e : ∀ {x : ℕ}, x < 16 → (16 * o.id + x) / 16 = o.id ∧ (16 * o.id + x) % 16 = x
  simp only [TL.argSel, e (by omega : 2 * k < 16), e (by omega : 2 * k + 1 < 16), show (2 * k + 1) / 2 = k ∧ 2 * k / 2 = k ∧ (16 * o.id + 2 * k) % 2 = 0 ∧ (16 * o.id + (2 * k + 1)) % 2 = 1 by omega, hf]
  --> ⊢ oSel o.id (f / 2 * 2 + 0) = pack 8 (o.left f) ∧ oSel o.id (f / 2 * 2 + 1) = pack 8 (o.right f)
  interval_cases f <;> simp [left, right, ho.sels]
theorem Ok.group (hm : o.mode < 5) (f) : Covers o.legs.length (o.left f) (o.right f) := by
  unfold left right; split; /-> h✝ : f < 2  ⊢ Covers o.legs.length o.sx o.sy -/ exacts [(ho.covers hm).1, (ho.covers hm).2.1]
omit ho

def cols (o : Op) := o.legs.drop o.rows
/-- The law of `o` is that of its only argument. -/
abbrev Moves (o x : Op) : Prop := o.sy = [] ∧ x.q = o.q ∧ ∀ j ∈ List.range o.legs.length, weight j x.cs o.sx = weight j o.cs (.range o.legs.length)
theorem Moves.allows {x} (h : o.Moves x) (hs : Short o.legs.length o.sx) (hT : T.length = o.legs.length) : x.Allows (sel o.sx T) ↔ o.Allows T := by
  conv_rhs => rw [← sel_range (L := T), hT]
  --> ⊢ x.Allows (sel o.sx T) ↔ o.Allows (sel (List.range o.legs.length) T)
  rw [Allows, Allows, charge_sel hs.2, charge_sel fun _ => List.mem_range.1, h.2.1, sum_congr rfl fun j hj => by rw [h.2.2 j hj]]
/-- The law of `o` is `α` times that of `x` plus `β` times that of `y`. -/
abbrev Joins (o x y : Op) (f : ℕ) (α β : ℤ) : Prop := o.q = α * x.q + β * y.q ∧ ∀ j ∈ List.range (o.legs.length + x.cols.length), weight j o.cs (.range o.legs.length) =
  α * weight j x.cs (o.left f ++ .range' o.legs.length x.cols.length) + β * weight j y.cs (o.right f ++ .range' o.legs.length x.cols.length)
theorem Joins.eq {x y f α β} (h : o.Joins x y f α β) (hs : Covers o.legs.length (o.left f) (o.right f)) (hT : T.length = o.legs.length) (hC : C.length = x.cols.length) :
    charge o.cs T - o.q = α • (charge x.cs (sel (o.left f) T ++ C) - x.q) + β • (charge y.cs (sel (o.right f) T ++ C) - y.q) := by
  simp only [Joins, ← hT, ← hC] at h hs
  --> h : o.q = ↑α * x.q + ↑β * y.q ∧ ∀ j ∈ List.range (List.length T + List.length C), weight j o.cs (List.range (List.length T)) = α * weight j x.cs (o.left f ++ List.range' (List.length T) (List.length C)) + β * weight j y.cs (o.right f ++ List.range' (List.length T) (List.length C))
  --> hs : Covers (List.length T) (o.left f) (o.right f)
  have a {s} (h : ∀ j ∈ s, j < T.length) : sel s (T ++ C) = sel s T := List.map_congr_left fun j hj => List.getD_append _ _ _ _ (h j hj)
  have b : sel (.range' T.length C.length) (T ++ C) = C := by apply List.ext_getElem <;> simp +contextual [sel]
  have c {s} (h : Short T.length s) : sel s T ++ C = sel (s ++ .range' T.length C.length) (T ++ C) := (List.map_append.trans (congrArg₂ _ (a h.2) b)).symm
  conv_lhs => rw [← sel_range (L := T), ← a (by simp)]
  --> ⊢ charge o.cs (sel (List.range (List.length T)) (T ++ C)) - o.q = …
  rw [c hs.1, c hs.2.1]
  --> ⊢ … = α • (charge x.cs (sel (o.left f ++ List.range' (List.length T) (List.length C)) (T ++ C)) - x.q) + β • (charge y.cs (sel (o.right f ++ List.range' (List.length T) (List.length C)) (T ++ C)) - y.q)
  iterate 3 rw [charge_sel (n := T.length + C.length) (by clear a b c h; grind)]
  --> ⊢ ∑ j ∈ range (List.length T + List.length C), ↑(weight j o.cs (List.range (List.length T))) * tq (List.getD (T ++ C) j 0) - o.q = α • (∑ j ∈ range (List.length T + List.length C), ↑(weight j x.cs …) * tq (List.getD (T ++ C) j 0) - x.q) + β • (∑ j ∈ range (List.length T + List.length C), ↑(weight j y.cs …) * tq (List.getD (T ++ C) j 0) - y.q)
  rw [sum_congr rfl fun j hj => by rw [h.2 j hj], h.1]
  simp only [zsmul_eq_mul, Int.cast_add, Int.cast_mul, add_mul, sum_add_distrib, mul_assoc, ← mul_sum]; ring
end Op
end
end TL
end

section -- TL.Lanes
/-! Four magnitudes in a word. -/
set_option maxHeartbeats 200000
namespace TL
open Finset
variable [VM] {h v w : ℕ → ℕ} {top t a x y j k c n : ℕ}

theorem le_sum (f : ℕ → ℕ) (h : k < n) : f k ≤ ∑ k ∈ range n, f k := single_le_sum (by simp) (mem_range.2 h)
def packed (v : ℕ → ℕ) := v 0 + H * v 1 + W * v 2 + 281474976710656 * v 3
theorem sum_packed : ∑ j ∈ range 4, pw (16 * j) * v j = packed v := by simp [sum_range_succ, pw, packed]
theorem unpack (h : ∀ j < 4, v j < H) : packed v % H = v 0 ∧ packed v / H % H = v 1 ∧ packed v / W % H = v 2 ∧ packed v / 281474976710656 % H = v 3 := by
  simp only [Nat.forall_lt_succ_right] at h; unfold packed; omega
theorem quarter_packed (h : ∀ j < 4, v j < H) : quarter (packed v) k = v (k % 4) := by
  simp only [quarter, ← Nat.mod_mod_of_dvd k (by decide : 2 ∣ 4)]
  --> ⊢ (if k % 4 % 2 = 0 then if k % 4 < 2 then packed v else packed v / 4294967296 else (if k % 4 < 2 then packed v else packed v / 4294967296) / 65536) % 65536 = v (k % 4)
  have := k.mod_lt four_pos; /-> this : k % 4 < 4 -/ interval_cases k % 4 <;> simp [Nat.div_div_eq_div_mul, unpack h]
theorem wordBad_spec (h : wordBad x = 0) : ∃ v, x = packed v ∧ ∀ j, v j < 24576 := by
  have := of_ite h
  --> this : x % 65536 < 24576 ∧ x / 65536 % 65536 < 24576 ∧ x / 4294967296 % 65536 < 24576 ∧ x / 281474976710656 < 24576
  exact ⟨quarter x, by simp [packed, quarter]; omega, fun j => by simp only [quarter]; /-> j : ℕ  ⊢ (if j % 2 = 0 then if j % 4 < 2 then x else x / 4294967296 else (if j % 4 < 2 then x else x / 4294967296) / 65536) % 65536 < 24576 -/ split_ifs <;> omega⟩
theorem masked_packed (h : ∀ j < 4, v j < H) (hn : 0 < n) : masked (packed v) n = packed fun j => if j < n then v j else 0 := by
  simp only [Nat.forall_lt_succ_right] at h
  --> h : ((((∀ m < 0, v m < 65536) ∧ v 0 < 65536) ∧ v 1 < 65536) ∧ v 2 < 65536) ∧ v 3 < 65536
  obtain _ | _ | _ | _ | n := n <;> simp [masked, packed] <;> omega

/-- The two words from lane `a` on are below `t`, and have passed the final check. -/
def Safe (h : ℕ → ℕ) (t a : ℕ) : Prop := a / 4 + 1 < t ∧ wordBad (h (a / 4)) = 0 ∧ wordBad (h (a / 4 + 1)) = 0
namespace Safe
variable (S : Safe h top a)
include S
theorem mono (ht : top ≤ t) : Safe h t a := ⟨S.1.trans_le ht, S.2⟩
theorem lane : laneAt h top a = laneOf h a := by rw [laneAt, rd_eq (Nat.lt_of_succ_lt S.1)]; /-> ⊢ quarter (h (a / 4)) a = laneOf h a -/ rfl
theorem lt (j) (hj : j < 4) : laneOf h (a + j) < 24576 := by
  obtain ⟨v, e, lt⟩ := wordBad_spec (x := h ((a + j) / 4)) <| by
    --> ⊢ wordBad (h ((a + j) / 4)) = 0
    obtain e | e : (a + j) / 4 = a / 4 ∨ (a + j) / 4 = a / 4 + 1 := by omega
    all_goals simp only [e, S.2]
  --> v : ℕ → ℕ;  e : h ((a + j) / 4) = packed v;  lt : ∀ (j : ℕ), v j < 24576
  rw [laneOf, quarterOf, e, quarter_packed fun j _ => (lt j).trans (by simp)]; /-> ⊢ v ((a + j) % 4) < 24576 -/ apply lt
theorem four : four h top a = packed (laneOf h <| a + ·) := by
  obtain ⟨v, x, p⟩ := wordBad_spec S.2.1; obtain ⟨w, y, q⟩ := wordBad_spec S.2.2
  --> v : ℕ → ℕ;  x : h (a / 4) = packed v;  p : ∀ (j : ℕ), v j < 24576;  w : ℕ → ℕ
  --> y : h (a / 4 + 1) = packed w;  q : ∀ (j : ℕ), w j < 24576
  have e j : (a + j) / 4 = a / 4 + (a % 4 + j) / 4 ∧ (a + j) % 4 = (a % 4 + j) % 4 := by omega
  have f {v : ℕ → ℕ} (lt : ∀ j, v j < 24576) k := quarter_packed (k := k) fun j _ => (lt j).trans (by simp)
  --> f : ∀ {v : ℕ → ℕ}, (∀ (j : ℕ), v j < 24576) → ∀ (k : ℕ), quarter (packed v) k = v (k % 4)
  rw [TL.four, rd_eq S.1, rd_eq (Nat.lt_of_succ_lt S.1), packed]
  --> ⊢ (if a % 4 < 2 then if a % 4 = 0 then h (a / 4) else h (a / 4) / 65536 + h (a / 4 + 1) % 65536 * 281474976710656 else if a % 4 = 2 then h (a / 4) / 4294967296 + h (a / 4 + 1) % 4294967296 * 4294967296 else h (a / 4) / 281474976710656 + h (a / 4 + 1) % 281474976710656 * 65536) = laneOf h (a + 0) + 65536 * laneOf h (a + 1) + 4294967296 * laneOf h (a + 2) + 281474976710656 * laneOf h (a + 3)
  simp only [laneOf, quarterOf, e]
  --> ⊢ … = quarter (h (a / 4 + (a % 4 + 0) / 4)) (a + 0) + 65536 * quarter (h (a / 4 + (a % 4 + 1) / 4)) (a + 1) + 4294967296 * quarter (h (a / 4 + (a % 4 + 2) / 4)) (a + 2) + 281474976710656 * quarter (h (a / 4 + (a % 4 + 3) / 4)) (a + 3)
  have := p 0; have := p 1; have := p 2; have := q 0; have := q 1; have := q 2
  --> this✝⁴ : v 0 < 24576;  this✝³ : v 1 < 24576;  this✝² : v 2 < 24576;  this✝¹ : w 0 < 24576
  --> this✝ : w 1 < 24576;  this : w 2 < 24576
  have := a.mod_lt four_pos; /-> this : a % 4 < 4 -/ interval_cases c : a % 4 <;> simp [x, y, f p, f q, e, c] <;> unfold packed <;> omega
end Safe

theorem window_eq (S : Safe h t (x / W + j)) (hj : j < x % W) : window h t x j = packed fun u => if u < x % W - j then laneOf h (x / W + j + u) else 0 := by
  rw [window, if_neg hj.not_ge, S.four, masked_packed (fun j hj => (S.lt j hj).trans (by simp)) (by omega)]
theorem window_mono (S : ∀ j < x % W, Safe h top (x / W + j)) (ht : top ≤ t) : window h t x j = window h top x j :=
  ite_congr rfl (fun _ => rfl) fun hj => by rw [(S j (not_le.1 hj)).four, ((S j (not_le.1 hj)).mono ht).four]
theorem looked_packed (h : ∀ j < 4, v j + w j + c < H) : looked (packed v + packed w + ONES * c) = ∑ j ∈ range 4, look (v j + w j + c) := by
  rw [show packed v + packed w + ONES * c = packed fun j => v j + w j + c by simp only [packed]; /-> ⊢ v 0 + 65536 * v 1 + 4294967296 * v 2 + 281474976710656 * v 3 + (w 0 + 65536 * w 1 + 4294967296 * w 2 + 281474976710656 * w 3) + 281479271743489 * c = v 0 + w 0 + c + 65536 * (v 1 + w 1 + c) + 4294967296 * (v 2 + w 2 + c) + 281474976710656 * (v 3 + w 3 + c) -/ omega]
  --> ⊢ looked (packed fun j => v j + w j + c) = ∑ j ∈ range 4, look (v j + w j + c)
  simp [looked, unpack h, sum_range_succ]
theorem dense_ge (hc : c < 16384) (le : x % W ≤ y % W) (S : ∀ j < x % W, Safe h t (x / W + j) ∧ Safe h t (y / W + j)) :
    ∑ j ∈ range (x % W), look (laneOf h (x / W + j) + laneOf h (y / W + j) + c) ≤ dense h t x y (ONES * c) := by
  rw [show range (x % W) = {j ∈ range (4 * ((x % W + 3) / 4)) | j < x % W} by ext; simp; omega, sum_filter, sum_range_mul, sum_comm]
  --> ⊢ (∑ y_1 ∈ range ((x % 4294967296 + 3) / 4), ∑ x_1 ∈ range 4, if x_1 + 4 * y_1 < x % 4294967296 then look (laneOf h (x / 4294967296 + (x_1 + 4 * y_1)) + laneOf h (y / 4294967296 + (x_1 + 4 * y_1)) + c) else 0) ≤ dense h t x y (281479271743489 * c)
  refine sum_le_sum fun k hk => ?_
  --> k : ℕ;  hk : k ∈ range ((x % 4294967296 + 3) / 4)
  --> ⊢ (∑ x_1 ∈ range 4, if x_1 + 4 * k < x % 4294967296 then look (laneOf h (x / 4294967296 + (x_1 + 4 * k)) + laneOf h (y / 4294967296 + (x_1 + 4 * k)) + c) else 0) ≤ looked (window h t x (4 * k) + window h t y (4 * k) + 281479271743489 * c)
  have lt : 4 * k < x % W := by rw [mem_range] at hk; /-> hk : k < (x % 4294967296 + 3) / 4 -/ omega
  obtain ⟨a, b⟩ := S _ lt
  --> a : Safe h t (x / 4294967296 + 4 * k);  b : Safe h t (y / 4294967296 + 4 * k)
  rw [window_eq a lt, window_eq b (lt.trans_le le), looked_packed fun j hj => by have := a.lt j hj; have := b.lt j hj; /-> j : ℕ;  hj : j < 4;  this✝ : laneOf h (x / 4294967296 + 4 * k + j) < 24576;  this : laneOf h (y / 4294967296 + 4 * k + j) < 24576  ⊢ ((if j < x % 4294967296 - 4 * k then laneOf h (x / 4294967296 + 4 * k + j) else 0) + if j < y % 4294967296 - 4 * k then laneOf h (y / 4294967296 + 4 * k + j) else 0) + c < 65536 -/ split_ifs <;> omega]
  --> ⊢ … ≤ ∑ j ∈ range 4, look (((if j < x % 4294967296 - 4 * k then laneOf h (x / 4294967296 + 4 * k + j) else 0) + if j < y % 4294967296 - 4 * k then laneOf h (y / 4294967296 + 4 * k + j) else 0) + c)
  refine sum_le_sum fun j _ => ?_
  --> j : ℕ;  x✝ : j ∈ range 4
  --> ⊢ (if j + 4 * k < x % 4294967296 then look (laneOf h (x / 4294967296 + (j + 4 * k)) + laneOf h (y / 4294967296 + (j + 4 * k)) + c) else 0) ≤ …
  split; swap; /-> h✝ : ¬j + 4 * k < x % 4294967296  ⊢ 0 ≤ look (((if j < x % 4294967296 - 4 * k then laneOf h (x / 4294967296 + 4 * k + j) else 0) + if j < y % 4294967296 - 4 * k then laneOf h (y / 4294967296 + 4 * k + j) else 0) + c) -/ simp
  --> h✝ : j + 4 * k < x % 4294967296
  --> ⊢ look (laneOf h (x / 4294967296 + (j + 4 * k)) + laneOf h (y / 4294967296 + (j + 4 * k)) + c) ≤ look (((if j < x % 4294967296 - 4 * k then laneOf h (x / 4294967296 + 4 * k + j) else 0) + if j < y % 4294967296 - 4 * k then laneOf h (y / 4294967296 + 4 * k + j) else 0) + c)
  rw [if_pos (by omega), if_pos (by omega), add_comm j, ← add_assoc, ← add_assoc]

theorem looked_le : looked x ≤ sifted x := by simp only [looked, sifted, sift]; omega
theorem dense_le (hc : c < 16384) (le : x % W ≤ 8) : dense h t x y (ONES * c) ≤ sifted (window h t x 0 + window h t y 0 + ONES * c) +
    if window h t x 4 + window h t y 4 = 0 then 4 else sifted (window h t x 4 + window h t y 4 + ONES * c) := by
  refine (sum_le_sum_of_subset (range_mono (by omega : (x % W + 3) / 4 ≤ 2))).trans ?_
  --> ⊢ ∑ x_1 ∈ range 2, looked (window h t x (4 * x_1) + window h t y (4 * x_1) + 281479271743489 * c) ≤ …
  rw [sum_range_succ, sum_range_one, mul_zero, mul_one]
  --> ⊢ looked … + looked … ≤ sifted (window h t x 0 + window h t y 0 + 281479271743489 * c) + if window h t x 4 + window h t y 4 = 0 then 4 else sifted (window h t x 4 + window h t y 4 + 281479271743489 * c)
  refine add_le_add looked_le ?_
  --> ⊢ looked (window h t x 4 + window h t y 4 + 281479271743489 * c) ≤ if window h t x 4 + window h t y 4 = 0 then 4 else sifted (window h t x 4 + window h t y 4 + 281479271743489 * c)
  split_ifs with e; swap; /-> e : ¬window h t x 4 + window h t y 4 = 0  ⊢ looked (window h t x 4 + window h t y 4 + 281479271743489 * c) ≤ sifted (window h t x 4 + window h t y 4 + 281479271743489 * c) -/ exact looked_le
  --> e : window h t x 4 + window h t y 4 = 0
  --> ⊢ looked (window h t x 4 + window h t y 4 + 281479271743489 * c) ≤ 4
  have := looked_packed (v := 0) (w := 0) (c := c) (by simp; /-> ⊢ ∀ j < 4, c < 65536 -/ omega)
  --> this : looked (packed 0 + packed 0 + 281479271743489 * c) = ∑ j ∈ range 4, look (0 j + 0 j + c)
  simp [packed, look, mant, show c - 32768 = 0 by omega] at this
  --> this : looked (281479271743489 * c) = 4
  rw [e, zero_add, this]
end TL
end

section -- TL.Inst
/-! The regions of an instance, and why its sieve is at least `errors`. -/
set_option maxHeartbeats 200000
namespace TL
open Finset
variable [VM] {h : ℕ → ℕ} {i t key k r s a b q w c : ℕ}

theorem quarter_mod : quarter a (k % 4) = quarter a k := by simp [quarter]
theorem lane_horner {K : List ℕ} (lt : ∀ x ∈ K, x < 1024) (hk : k < 6) : lane (horner K) k = K.getD k 0 := by
  induction K generalizing k with
  --> lt : ∀ x ∈ [], x < 1024  ⊢ lane (horner []) k = [].getD k 0
  | nil => interval_cases k <;> rfl
  | cons x K ih =>
    --> x : ℕ;  ih : ∀ {k : ℕ}, (∀ x ∈ K, x < 1024) → k < 6 → lane (horner K) k = K.getD k 0
    --> lt : ∀ x_1 ∈ x :: K, x_1 < 1024  ⊢ lane (horner (x :: K)) k = (x :: K).getD k 0
    rw [List.forall_mem_cons] at lt
    --> lt : x < 1024 ∧ ∀ x ∈ K, x < 1024
    cases k; /-> hk : 0 < 6  ⊢ lane (horner (x :: K)) 0 = (x :: K).getD 0 0 -/ exact (join_eq lt.1 _).2
    --> hk : n✝ + 1 < 6  ⊢ lane (horner (x :: K)) (n✝ + 1) = (x :: K).getD (n✝ + 1) 0
    rw [lane, dropLanes_succ _ (by omega), horner, (join_eq lt.1 _).1]; /-> ⊢ dropLanes (horner K) n✝ % 1024 = (x :: K).getD (n✝ + 1) 0 -/ exact ih lt.2 (by omega)
theorem lane_lt : lane key k < 1024 := Nat.mod_lt _ (by simp)
theorem walk_two {e} (ha : a < 4) (hb : b < 4) : walk e (a + 1 + 8 * (b + 1)) key = walk e 17 (lane key a + 1024 * lane key b) := by
  change _ = down (down e (_ % 1024)) ((_ + _) / 1024 % 1024)
  --> ⊢ walk e (a + 1 + 8 * (b + 1)) key = down (down e (dropLanes (lane key a + 1024 * lane key b) (17 % 8 - 1) % 1024)) ((lane key a + 1024 * lane key b) / 1024 % 1024)
  simp only [dropLanes, reduceIte, Nat.reduceMod, Nat.sub_self, join_eq lane_lt, Nat.mod_eq_of_lt lane_lt]
  --> ⊢ walk e (a + 1 + 8 * (b + 1)) key = down (down e (lane key a)) (lane key b)
  interval_cases a <;> interval_cases b <;> rfl

noncomputable def heap (i : ℕ) := Classical.epsilon (IsHeap (iJob i))
structure Inst (h : ℕ → ℕ) (i : ℕ) : Prop where
  checked : Checked
  run : Run
  lo : nSrc ≤ i
  hi : i < nInst
  eq : heap i = h
namespace Inst
step% ok := fun [VM] {h i} (I : Inst h i) => (I.checked.inst_ok i I.hi).resolve_left I.lo.not_gt
step% args := fun [VM] {h i k} (I : Inst h i) hk => of_ite (I.ok.2.2.2.1 k hk)
variable (I : Inst h i)
include I
theorem isHeap : IsHeap (iJob i) h := I.eq ▸ Classical.epsilon_spec (I.run _ I.ok.1)
theorem le (r s) (hr : r ≤ s ∧ s ≤ 10 := by omega) : region i r ≤ region i s := by
  obtain ⟨a, b⟩ := hr
  --> a : r ≤ s;  b : s ≤ 10
  induction a with
  --> b : r ≤ 10  ⊢ region i r ≤ region i r
  | refl => rfl
  --> a✝ : r.le m✝;  ih : m✝ ≤ 10 → region i r ≤ region i m✝;  b : m✝.succ ≤ 10
  --> ⊢ region i r ≤ region i m✝.succ
  | step _ ih => exact (ih (by omega)).trans (of_ite (I.ok.2.2.1 _ b)).1
theorem arg (hk : k < 2 * oTerms (iOp i)) (hm : oMode (iOp i) ≠ 1) : Inst h (arg (16 * i + k)) ∧ region (arg (16 * i + k)) 10 ≤ region i 0 := by
  obtain ⟨lo, job, e⟩ := (I.args hk).2.2.1.resolve_left hm
  --> lo : nSrc ≤ TL.arg (16 * i + k);  job : iJob (TL.arg (16 * i + k)) = iJob i
  --> e : region (TL.arg (16 * i + k)) 10 ≤ region i 0
  exact ⟨⟨I.checked, I.run, lo, (I.args hk).1.trans I.hi, by rw [heap, job]; exact I.eq⟩, e⟩
theorem step (hr : r < 10) (lo : region i r ≤ t) (hi : t < region i (r + 1)) : ∃ a p, h t = step a h t p ∧ p % 16 = r ∧ (p / 16 % 16777216 = i ∧ p / 268435456 % 16 = oStrides (iOp i) % 16) ∧
    p / W = if r ≠ 6 then region i r else (W + start (16 * i + r - 1) - region i r / 8) % W := by
  obtain ⟨a, e⟩ := I.isHeap.1 t
  --> a : ℕ → ℕ → ℕ → ℕ → ℕ;  e : h t = TL.step a h t (page (jPage (iJob i) + t / 4096))
  simp only [region, ← add_assoc] at lo hi ⊢
  --> lo : start (16 * i + r) ≤ t;  hi : t < start (16 * i + r + 1)
  --> ⊢ ∃ a p, h t = TL.step a h t p ∧ p % 16 = r ∧ … ∧ p / 4294967296 = if r ≠ 6 then start (16 * i + r) else (4294967296 + start (16 * i + r - 1) - start (16 * i + r) / 8) % 4294967296
  have := (of_ite (I.ok.2.2.1 r hr)).2 (t / 4096 - start (16 * i + r) / 4096) (by omega)
  --> this : page (jPage (iJob i) + (start (16 * i + r) / 4096 + (t / 4096 - start (16 * i + r) / 4096))) = pageWord (16 * i + r)
  rw [Nat.add_sub_cancel' (by omega), pageWord, show (16 * i + r) % 16 = r by omega, show (16 * i + r) / 16 = i by omega] at this
  --> this : page (jPage (iJob i) + t / 4096) = 16 * i + r + 268435456 * (oStrides (iOp i) % 16) + 4294967296 * if r ≠ 6 then start (16 * i + r) else (4294967296 + start (16 * i + r - 1) - start (16 * i + r) / 8) % 4294967296
  have _ := I.ok.2.1.1
  --> x✝ : i < 16777216
  exact ⟨a, _, e, by omega⟩
theorem word (r) (ht : t = region i r + k) (hi : t < region i (r + 1)) (hr : r ∈ [2, 7, 8, 9] := by simp) :
    h t = if r = 7 then finish h t i k else if r = 9 then rowWord h t i k else lanes h t i k r := by
  simp at hr
  --> hr : r = 2 ∨ r = 7 ∨ r = 8 ∨ r = 9
  obtain ⟨a, p, e⟩ := I.step (by omega) (by omega) hi
  --> a : ℕ → ℕ → ℕ → ℕ → ℕ;  p : ℕ
  --> e : h t = TL.step a h t p ∧ p % 16 = r ∧ (p / 16 % 16777216 = i ∧ p / 268435456 % 16 = oStrides (iOp i) % 16) ∧ p / 4294967296 = if r ≠ 6 then region i r else (4294967296 + start (16 * i + r - 1) - region i r / 8) % 4294967296
  obtain rfl | rfl | rfl | rfl := hr <;> simp [e, TL.step, rare, Nat.sub_eq_of_eq_add' ht]
theorem block (lo : region i 6 ≤ t) (hi : t < region i 7) (hb : 16 < b ∧ b < W) (own : rd h t (((W + region i 5 - region i 6 / 8) % W + t / 8) % W) = b + W * q) :
    (b < t → h t = cell h t b) ∧ ∀ j < oStrides (iOp i) % 16, b - t = 4 + j → h t = strideAt h t i q j := by
  obtain ⟨a, p, e, x, y, z : _ = (W + region i 5 - _) % W⟩ := I.step (by omega) lo hi
  --> a : ℕ → ℕ → ℕ → ℕ → ℕ;  p : ℕ;  e : h t = TL.step a h t p;  x : p % 16 = 6
  --> y : p / 16 % 16777216 = i ∧ p / 268435456 % 16 = oStrides (iOp i) % 16
  --> z : p / 4294967296 = (4294967296 + region i 5 - region i 6 / 8) % 4294967296
  simp only [e, TL.step, x, z, if_true, own, rare, y, join_eq hb.2]
  exact ⟨fun lt => if_pos ⟨hb.1, lt⟩, fun j hj e => by simp [e, hj, show ¬b < t by omega]⟩
theorem safe (lo : iFin i ≤ a) (hi : a < iFin i + (iHi i - iLo i)) : Safe h (region i 9) a := by
  have e := I.ok.2.1; rw [iEnd] at e
  --> e : i < 16777216 ∧ region i 10 < 4294967296 ∧ iFin i = 4 * region i 8 ∧ iFin i + (iHi i - iLo i) + 8 ≤ 4 * region i 9
  have := sum_eq_zero_iff.1 (Nat.eq_zero_of_add_eq_zero I.isHeap.2).1 i (mem_range.2 I.hi)
  --> this : (if nSrc ≤ i ∧ iJob i = iJob i then ∑ k ∈ range ((iHi i - iLo i) / 4 + 2), wordBad (h (iFin i / 4 + k)) else 0) = 0
  simp [I.lo] at this
  --> this : ∀ i_1 < (iHi i - iLo i) / 4 + 2, wordBad (h (iFin i / 4 + i_1)) = 0
  have this j (_ : j < 2) : wordBad (h (a / 4 + j)) = 0 := by convert this (a / 4 + j - iFin i / 4) (by omega) using 3; /-> ⊢ a / 4 + j = iFin i / 4 + (a / 4 + j - iFin i / 4) -/ omega
  exact ⟨by omega, this 0 two_pos, this 1 one_lt_two⟩
theorem safe_locate (j) (hj : j < locate i w key % W) : Safe h (region i 9) (locate i w key / W + j) := by
  have := guarded_ne (by omega : locate i w key ≠ 0)
  --> this : iLo i ≤ walk (oRoot (iOp i)) w key / 4294967296 ∧ walk (oRoot (iOp i)) w key / 4294967296 + edge (walk (oRoot (iOp i)) w key % 4294967296) ≤ iHi i ∧ edge (walk (oRoot (iOp i)) w key % 4294967296) < 4294967296
  rw [locate, if_pos this] at hj ⊢; /-> hj : j < ((iFin i + (walk (oRoot (iOp i)) w key / 4294967296 - iLo i)) * 4294967296 + edge (walk (oRoot (iOp i)) w key % 4294967296)) % 4294967296  ⊢ Safe h (region i 9) (((iFin i + (walk (oRoot (iOp i)) w key / 4294967296 - iLo i)) * 4294967296 + edge (walk (oRoot (iOp i)) w key % 4294967296)) / 4294967296 + j) -/ apply I.safe <;> omega

variable (S : sieved i) (ht : region i 0 ≤ t) (small : ∀ j < 4, lane key j < oTiles (4 * iOp i + j))
include S ht small
theorem row (hk : k < 2 * oTerms (iOp i)) : ∃ z < W, rowWeight i k 0 + ∑ j ∈ range 4, lane key j * rowWeight i k (j + 1) = z ∧
    (rd h t (z + 1) < 9223372036854775807 → 0 < located i k key ∧ located i k key % W ≤ 8 ∧ rd h t z = window h t (located i k key) 0 ∧ rd h t (z + 1) = window h t (located i k key) 4) := by
  obtain ⟨-, hm, le⟩ := I.ok.2.2.2.2.1.resolve_left (· S)
  --> hm : oMode (iOp i) ≠ 1;  le : ∀ j < 4, oTiles (4 * iOp i + j) ≤ side
  obtain ⟨J, _⟩ := I.arg hk hm
  --> J : Inst h (TL.arg (16 * i + k));  right✝ : region (TL.arg (16 * i + k)) 10 ≤ region i 0
  have c := (I.args hk).2.2.2.resolve_left (· S)
  --> c : region (TL.arg (16 * i + k)) 9 + 2 * (side * side) ≤ region (TL.arg (16 * i + k)) 10 ∧ 0 < argSel (16 * iOp i + k) % 8 ∧ argSel (16 * iOp i + k) % 8 < 5 ∧ 0 < argSel (16 * iOp i + k) / 8 ∧ argSel (16 * iOp i + k) / 8 < 5
  simp only [located, rowWeight] at c ⊢
  generalize VM.arg _ = x, argSel _ = w at *
  --> x w : ℕ;  J : Inst h x;  right✝ : region x 10 ≤ region i 0
  --> c : region x 9 + 2 * (side * side) ≤ region x 10 ∧ 0 < w % 8 ∧ w % 8 < 5 ∧ 0 < w / 8 ∧ w / 8 < 5
  --> ⊢ ∃ z < 4294967296, ((if True then region x 9 else (if w % 8 = 0 then 2 * side else 0) + if w / 8 = 0 then 2 else 0) + ∑ j ∈ range 4, lane key j * if j + 1 = 0 then region x 9 else (if w % 8 = j + 1 then 2 * side else 0) + if w / 8 = j + 1 then 2 else 0) = z ∧ (… → 0 < locate x w key ∧ locate x w key % 4294967296 ≤ 8 ∧ rd h t z = window h t (locate x w key) 0 ∧ rd h t (z + 1) = window h t (locate x w key) 4)
  obtain ⟨a, ha, b, hb, rfl⟩ : ∃ a < 4, ∃ b < 4, w = a + 1 + 8 * (b + 1) := ⟨w % 8 - 1, by omega, w / 8 - 1, by omega⟩
  replace small j hj := (small j hj).trans_le (le j hj)
  --> small : ∀ j < 4, lane key j < side  ⊢ (long)
  have := join_lt (small b hb) (small a ha); have := J.ok.2.1.2.1
  --> this✝ : lane key b + side * lane key a < side * side;  this : region x 10 < 4294967296  ⊢ (long)
  refine ⟨region x 9 + 2 * (lane key b + side * lane key a), by omega, ?_, ?_⟩
  --> ⊢ ((if True then region x 9 else (if (a + 1 + 8 * (b + 1)) % 8 = 0 then 2 * side else 0) + if (a + 1 + 8 * (b + 1)) / 8 = 0 then 2 else 0) + ∑ j ∈ range 4, lane key j * if j + 1 = 0 then region x 9 else (if (a + 1 + 8 * (b + 1)) % 8 = j + 1 then 2 * side else 0) + if (a + 1 + 8 * (b + 1)) / 8 = j + 1 then 2 else 0) = region x 9 + 2 * (lane key b + side * lane key a)
  · simp only [join_eq (by omega : a + 1 < 8)]; simp [mul_add, sum_add_distrib, ha, hb]; /-> ⊢ lane key a * (2 * side) + lane key b * 2 = 2 * lane key b + 2 * (side * lane key a) -/ ring
  --> ⊢ rd h t (region x 9 + 2 * (lane key b + side * lane key a) + 1) < 9223372036854775807 → 0 < locate x (a + 1 + 8 * (b + 1)) key ∧ locate x (a + 1 + 8 * (b + 1)) key % 4294967296 ≤ 8 ∧ rd h t (region x 9 + 2 * (lane key b + side * lane key a)) = window h t (locate x (a + 1 + 8 * (b + 1)) key) 0 ∧ rd h t (region x 9 + 2 * (lane key b + side * lane key a) + 1) = window h t (locate x (a + 1 + 8 * (b + 1)) key) 4
  rw [locate, walk_two ha hb, ← locate]
  --> ⊢ … → 0 < locate x 17 (lane key a + 1024 * lane key b) ∧ locate x 17 (lane key a + 1024 * lane key b) % 4294967296 ≤ 8 ∧ … = window h t (locate x 17 (lane key a + 1024 * lane key b)) 0 ∧ … = window h t (locate x 17 (lane key a + 1024 * lane key b)) 4
  have e := join_eq (small b hb) (lane key a)
  --> e : (lane key b + side * lane key a) / side = lane key a ∧ (lane key b + side * lane key a) % side = lane key b
  generalize lane key b + _ = n at *
  --> n : ℕ;  this : n < side * side;  e : n / side = lane key a ∧ n % side = lane key b
  --> ⊢ rd h t (region x 9 + 2 * n + 1) < 9223372036854775807 → … ∧ … ∧ rd h t (region x 9 + 2 * n) = … ∧ rd h t (region x 9 + 2 * n + 1) = …
  have this j (_ : j < 2) := (rd_eq (t := t) (by omega)).trans (J.word 9 (add_assoc _ (2 * n) j) (by change _ < region x 10; /-> j : ℕ;  x✝ : j < 2  ⊢ region x 9 + 2 * n + j < region x 10 -/ omega))
  --> this : ∀ j < 2, rd h t (region x 9 + 2 * n + j) = if 9 = 7 then finish h (region x 9 + 2 * n + j) x (2 * n + j) else if 9 = 9 then rowWord h (region x 9 + 2 * n + j) x (2 * n + j) else lanes h (region x 9 + 2 * n + j) x (2 * n + j) 9
  have mono {k j w key} := window_mono (j := j) (J.safe_locate (w := w) (key := key)) (Nat.le_add_right _ k)
  --> mono : ∀ {k j w key : ℕ}, window h (region x 9 + k) (locate x w key) j = window h (region x 9) (locate x w key) j
  rw [this 1 one_lt_two, show rd h t (_ + 2 * n) = _ from this 0 two_pos]
  simp only [rowWord, show 2 * n / 2 = n ∧ (2 * n + 1) / 2 = n by omega, add_zero, e, Nat.reduceEqDiff, reduceIte, window_mono J.safe_locate (by omega : _ ≤ t)]
  clear * - mono; split_ifs <;> simp [add_assoc, mono] <;> omega
theorem sift (hc : c < 16384) (h8 : oTerms (iOp i) ≤ 8)
    (e : s = ∑ k ∈ range (oTerms (iOp i)), siftTerm h t (max (64 * i + 8 * k + 4) 4) (lane key 0) (lane key 1) (lane key 2) (lane key 3) (ONES * c)) (lt : s < CAP) :
    errors h t i key c 0 0 0 ≤ s := by
  subst e; rw [errors, if_pos (by simp), add_zero]; refine (Nat.sub_le ..).trans (sum_le_sum fun k hk => ?_)
  --> lt : ∑ k ∈ range (oTerms (iOp i)), siftTerm h t (max (64 * i + 8 * k + 4) 4) (lane key 0) (lane key 1) (lane key 2) (lane key 3) (281479271743489 * c) < 17592186044416
  --> k : ℕ;  hk : k ∈ range (oTerms (iOp i))
  --> ⊢ term h t i key c 0 k ≤ siftTerm h t (max (64 * i + 8 * k + 4) 4) (lane key 0) (lane key 1) (lane key 2) (lane key 3) (281479271743489 * c)
  rw [mem_range] at hk
  --> hk : k < oTerms (iOp i)
  have ok := guarded_ne ((le_sum _ hk).trans_lt lt).ne
  obtain ⟨x, x0, x1, x2⟩ := I.row S ht small (by omega : 2 * k < _)
  --> x : ℕ;  x0 : x < 4294967296
  --> x1 : rowWeight i (2 * k) 0 + ∑ j ∈ range 4, lane key j * rowWeight i (2 * k) (j + 1) = x
  --> x2 : rd h t (x + 1) < 9223372036854775807 → 0 < located i (2 * k) key ∧ located i (2 * k) key % 4294967296 ≤ 8 ∧ rd h t x = window h t (located i (2 * k) key) 0 ∧ rd h t (x + 1) = window h t (located i (2 * k) key) 4
  obtain ⟨y, -, y1, y2⟩ := I.row S ht small (by omega : 2 * k + 1 < _)
  --> y : ℕ
  --> y1 : rowWeight i (2 * k + 1) 0 + ∑ j ∈ range 4, lane key j * rowWeight i (2 * k + 1) (j + 1) = y
  --> y2 : rd h t (y + 1) < 9223372036854775807 → 0 < located i (2 * k + 1) key ∧ located i (2 * k + 1) key % 4294967296 ≤ 8 ∧ rd h t y = window h t (located i (2 * k + 1) key) 0 ∧ rd h t (y + 1) = window h t (located i (2 * k + 1) key) 4
  have this j (_ : j < 8) : weights (64 * i + 8 * k + j) = rowWeight i (2 * k) j + W * rowWeight i (2 * k + 1) j := by rw [weights, mul_comm _ 2]; /-> ⊢ rowWeight ((64 * i + 8 * k + j) / 64) (2 * ((64 * i + 8 * k + j) / 8 % 8)) ((64 * i + 8 * k + j) % 8) + 4294967296 * rowWeight ((64 * i + 8 * k + j) / 64) (2 * ((64 * i + 8 * k + j) / 8 % 8) + 1) ((64 * i + 8 * k + j) % 8) = … -/ congr 5 <;> omega
  have zero : weights (64 * i + 8 * k) = _ := this 0 (by simp)
  --> zero : weights (64 * i + 8 * k) = rowWeight i (2 * k) 0 + 4294967296 * rowWeight i (2 * k + 1) 0
  rw [siftTerm, if_pos ok]
  generalize e : _ + weights _ = z at ok ⊢
  --> z : ℕ
  --> e : lane key 3 * weights (max (64 * i + 8 * k + 4) 4) + lane key 2 * weights (max (64 * i + 8 * k + 4) 4 - 1) + lane key 1 * weights (max (64 * i + 8 * k + 4) 4 - 2) + lane key 0 * weights (max (64 * i + 8 * k + 4) 4 - 3) + weights (max (64 * i + 8 * k + 4) 4 - 4) = z
  --> ok : rd h t (z % 4294967296 + 1) < 9223372036854775807 ∧ rd h t (z / 4294967296 + 1) < 9223372036854775807
  --> ⊢ term h t i key c 0 k ≤ sifted (rd h t (z % 4294967296) + rd h t (z / 4294967296) + 281479271743489 * c) + if rd h t (z % 4294967296 + 1) + rd h t (z / 4294967296 + 1) = 0 then 4 else sifted (rd h t (z % 4294967296 + 1) + rd h t (z / 4294967296 + 1) + 281479271743489 * c)
  obtain rfl : z = x + W * y := by simp [← e, ← x1, ← y1, this, zero, sum_range_succ]; ring
  --> ⊢ term h t i key c 0 k ≤ sifted (rd h t ((x + 4294967296 * y) % 4294967296) + rd h t ((x + 4294967296 * y) / 4294967296) + 281479271743489 * c) + if rd h t ((x + 4294967296 * y) % 4294967296 + 1) + rd h t ((x + 4294967296 * y) / 4294967296 + 1) = 0 then 4 else sifted (rd h t ((x + 4294967296 * y) % 4294967296 + 1) + rd h t ((x + 4294967296 * y) / 4294967296 + 1) + 281479271743489 * c)
  simp only [join_eq x0] at ok ⊢
  --> ok : rd h t (x + 1) < 9223372036854775807 ∧ rd h t (y + 1) < 9223372036854775807
  --> ⊢ term h t i key c 0 k ≤ sifted (rd h t x + rd h t y + 281479271743489 * c) + if rd h t (x + 1) + rd h t (y + 1) = 0 then 4 else sifted (rd h t (x + 1) + rd h t (y + 1) + 281479271743489 * c)
  simpa only [term, x2 ok.1, y2 ok.2, true_or, and_self, if_true] using dense_le hc (x2 ok.1).2.1
end Inst
end TL
end

section -- TL.Row
/-! Winograd's inner product of two rows, and the splitting of a number into digits. -/
set_option maxHeartbeats 200000
namespace TL
open Finset
variable {h : ℕ → ℕ} {t a b k m K : ℕ}

def rawAt (h : ℕ → ℕ) (a k : ℕ) : ℕ := half (h (a - (k / 2 + 1))) k
def dig (h : ℕ → ℕ) (a k : ℕ) : ℝ := rawAt h a k - 8388608
def past (a K : ℕ) := if K ≤ 2 then a + 1 else a
def padded (K : ℕ) := if K ≤ 2 then 2 else 4 * ((K + 3) / 4)
theorem le_padded (K) : 2 * ((K + 1) / 2) ≤ padded K := by unfold padded; /-> ⊢ 2 * ((K + 1) / 2) ≤ if K ≤ 2 then 2 else 4 * ((K + 3) / 4) -/ split <;> omega
theorem width_pos (K) : 0 < width K := by unfold width; /-> ⊢ 0 < if K ≤ 2 then 1 else (K + 3) / 4 * 2 + 1 -/ split <;> omega
/-- A row of `K` digits ends at `a`. -/
structure Row (h : ℕ → ℕ) (a K : ℕ) : Prop where
  size : 0 < K ∧ K ≤ 16384 ∧ width K + 6 ≤ a
  lt : ∀ k < padded K, rawAt h (past a K) k < 16777216 ∧ (K ≤ k → rawAt h (past a K) k = 8388608)
  last : ¬K ≤ 2 → h a = correction h a ((K + 3) / 4)
structure Long (h : ℕ → ℕ) (a K : ℕ) : Prop where
  size : 0 < K ∧ K ≤ 16384 ∧ (K + 3) / 4 * 2 + 1 + 6 ≤ a
  lt : ∀ k < 4 * ((K + 3) / 4), rawAt h a k < 16777216 ∧ (K ≤ k → rawAt h a k = 8388608)
  last : h a = correction h a ((K + 3) / 4)
theorem Row.long (c : ¬K ≤ 2) : Row h a K → Long h a K := fun ⟨x, y, z⟩ => by simp only [width, padded, past, if_neg c] at x y; /-> x : 0 < K ∧ K ≤ 16384 ∧ (K + 3) / 4 * 2 + 1 + 6 ≤ a;  y : ∀ k < 4 * ((K + 3) / 4), rawAt h a k < 16777216 ∧ (K ≤ k → rawAt h a k = 8388608)  ⊢ Long h a K -/ exact ⟨x, y, z c⟩

def upTo (h : ℕ → ℕ) (t a b m : ℕ) := ∑ k ∈ range m, unitAt h t a b (2 + 2 * k)
theorem units_eq : units h t a b k m = ∑ q ∈ range (min 7 (m / 2)), unitAt h t a b (k + 2 * q) :=
  sum_congr (congrArg _ (by unfold few; split <;> omega)) fun q hq => congrArg _ (by rw [mem_range] at hq; /-> hq : q < min 7 (m / 2)  ⊢ k + 2 * (q % 8) = k + 2 * q -/ omega)
theorem rowDot_eq (hm : ¬m < 3) : rowDot h t a b m = rd h t (a + m) + rd h t (b + m) + upTo h t a b (m / 2) := by
  rw [rowDot, if_neg hm, units_eq, upTo, add_assoc, rest]; split
  --> h✝ : m < 16
  --> ⊢ rd h t (a + m) + rd h t (b + m) + (∑ q ∈ range (min 7 (m / 2)), unitAt h t a b (2 + 2 * q) + 0) = rd h t (a + m) + rd h t (b + m) + ∑ q ∈ range (m / 2), unitAt h t a b (2 + 2 * q)
  · rw [min_eq_right (by omega)]; /-> ⊢ rd h t (a + m) + rd h t (b + m) + (… + 0) = rd h t (a + m) + rd h t (b + m) + ∑ q ∈ range (m / 2), unitAt h t a b (2 + 2 * q) -/ rfl
  --> h✝ : ¬m < 16
  --> ⊢ rd h t (a + m) + rd h t (b + m) + (∑ q ∈ range (min 7 (m / 2)), unitAt h t a b (2 + 2 * q) + ∑ k ∈ range (m / 2 - 7), unitAt h t a b (16 + 2 * k)) = rd h t (a + m) + rd h t (b + m) + ∑ q ∈ range (m / 2), unitAt h t a b (2 + 2 * q)
  · rw [show m / 2 = 7 + (m / 2 - 7) by omega, sum_range_add]; /-> ⊢ rd h t (a + m) + rd h t (b + m) + (∑ q ∈ range (min 7 (7 + (m / 2 - 7))), unitAt h t a b (2 + 2 * q) + ∑ k ∈ range (7 + (m / 2 - 7) - 7), unitAt h t a b (16 + 2 * k)) = rd h t (a + m) + rd h t (b + m) + (∑ x ∈ range 7, unitAt h t a b (2 + 2 * x) + ∑ x ∈ range (m / 2 - 7), unitAt h t a b (2 + 2 * (7 + x))) -/ simp [mul_add, ← add_assoc]
theorem quickDot_eq (odd : m % 2 = 1) (hw : m < 102) : quickDot h t a b m = rowDot h t a b m := by
  by_cases c : m < 3; /-> c : m < 3 -/ exact (if_pos c).trans (if_pos c).symm
  --> c : ¬m < 3
  have base c : c ≤ 7 → ∑ k ∈ range c, units h t a b (2 + 14 * (k % 8)) (m - 2 - 2 - 2 - 14 * (k % 8)) = upTo h t a b (min (7 * c) ((m - 2 - 2 - 2) / 2)) := by
    generalize m - 2 - 2 - 2 = m; clear * -
    --> ⊢ c ≤ 7 → ∑ k ∈ range c, units h t a b (2 + 14 * (k % 8)) (m - 14 * (k % 8)) = upTo h t a b (min (7 * c) (m / 2))
    induction c with
    --> ⊢ 0 ≤ 7 → ∑ k ∈ range 0, … = upTo h t a b (min (7 * 0) (m / 2))
    | zero => simp [upTo]
    | succ c ih =>
      --> ih : c ≤ 7 → ∑ k ∈ range c, units h t a b (2 + 14 * (k % 8)) (m - 14 * (k % 8)) = upTo h t a b (min (7 * c) (m / 2))
      --> ⊢ c + 1 ≤ 7 → ∑ k ∈ range (c + 1), … = upTo h t a b (min (7 * (c + 1)) (m / 2))
      intro _
      --> a✝ : c + 1 ≤ 7
      rw [sum_range_succ, ih (by omega), units_eq, show min (7 * (c + 1)) (m / 2) = min (7 * c) (m / 2) + min 7 ((m - 14 * (c % 8)) / 2) by omega, upTo, upTo, sum_range_add]
      --> ⊢ ∑ k ∈ range (min (7 * c) (m / 2)), unitAt h t a b (2 + 2 * k) + ∑ q ∈ range (min 7 ((m - 14 * (c % 8)) / 2)), unitAt h t a b (2 + 14 * (c % 8) + 2 * q) = ∑ x ∈ range (min (7 * c) (m / 2)), unitAt h t a b (2 + 2 * x) + ∑ x ∈ range (min 7 ((m - 14 * (c % 8)) / 2)), unitAt h t a b (2 + 2 * (min (7 * c) (m / 2) + x))
      exact congrArg _ (sum_congr rfl fun q hq => congrArg _ (by rw [mem_range] at hq; /-> q : ℕ;  hq : q < min 7 ((m - 14 * (c % 8)) / 2)  ⊢ 2 + 14 * (c % 8) + 2 * q = 2 + 2 * (min (7 * c) (m / 2) + q) -/ omega))
  have step {f w x y} (ih : 5 ≤ w → ∀ z, f a b (x - 2) (y - 2) (w - 2) z = z + upTo h t a b ((w - 2) / 2)) (e : w % 2 = 1 ∧ 3 ≤ w ∧ x = a + w ∧ y = b + w) (z) :
      longDot.F h t f a b x y w z = z + upTo h t a b (w / 2) := by
    clear * - ih e
    have : unitAt h t a b (2 + 2 * ((w - 2) / 2)) = unit h t (atLeast x 3 - 1) (atLeast y 3 - 1) := by apply congrArg₂ (unit h t) <;> rw [atLeast_eq, atLeast_eq] <;> omega
    rw [show w / 2 = (w - 2) / 2 + 1 by omega, upTo, sum_range_succ_comm, this, ← add_assoc, longDot.F]; split
    --> h✝ : w < 5
    --> ⊢ z + unit h t (atLeast x 3 - 1) (atLeast y 3 - 1) = z + unit h t (atLeast x 3 - 1) (atLeast y 3 - 1) + ∑ x ∈ range ((w - 2) / 2), unitAt h t a b (2 + 2 * x)
    · rw [Nat.div_eq_of_lt (by omega)]; /-> ⊢ … = … + ∑ x ∈ range 0, unitAt h t a b (2 + 2 * x) -/ rfl
    --> h✝ : ¬w < 5
    --> ⊢ f a b (x - 2) (y - 2) (w - 2) (z + unit h t (atLeast x 3 - 1) (atLeast y 3 - 1)) = z + unit h t (atLeast x 3 - 1) (atLeast y 3 - 1) + ∑ x ∈ range ((w - 2) / 2), unitAt h t a b (2 + 2 * x)
    · apply ih; /-> ⊢ 5 ≤ w -/ omega
  rw [rowDot_eq c, quickDot, if_neg c]
  --> ⊢ longDot h t a b (a + m) (b + m) m (rd h t (a + m) + rd h t (b + m)) = rd h t (a + m) + rd h t (b + m) + upTo h t a b (m / 2)
  refine step (fun _ => step (fun _ => step (fun _ _ => congrArg _ ((base _ ?_).trans (congrArg _ ?_))) (by omega)) (by omega)) (by omega) _ <;> split_ifs <;> omega

theorem Long.quad (r : Long h a K) (ht : a ≤ t) (hk : k < (K + 3) / 4) :
    rd h t (a - 2 * k - 1) % W = rawAt h a (0 + 4 * k) ∧ rd h t (a - 2 * k - 1) / W = rawAt h a (1 + 4 * k) ∧
    rd h t (a - 2 * k - 2) % W = rawAt h a (2 + 4 * k) ∧ rd h t (a - 2 * k - 2) / W = rawAt h a (3 + 4 * k) := by
  have := r.size
  --> this : 0 < K ∧ K ≤ 16384 ∧ (K + 3) / 4 * 2 + 1 + 6 ≤ a
  have e (i) : (i + 4 * k) / 2 = 2 * k + i / 2 ∧ (i + 4 * k) % 2 = i % 2 := by omega
  rw [rd_eq (by omega), rd_eq (by omega)]
  --> ⊢ h (a - 2 * k - 1) % 4294967296 = rawAt h a (0 + 4 * k) ∧ h (a - 2 * k - 1) / 4294967296 = rawAt h a (1 + 4 * k) ∧ h (a - 2 * k - 2) % 4294967296 = rawAt h a (2 + 4 * k) ∧ h (a - 2 * k - 2) / 4294967296 = rawAt h a (3 + 4 * k)
  simp only [rawAt, half, e]; simp [Nat.sub_sub]
theorem Long.correction (r : Long h a K) : h a + ∑ k ∈ range ((K + 3) / 4), excessOf h a (a - 2 * k) = 2 ^ 62 + 2 ^ 47 * ((K + 3) / 4) := by
  have := sum_le_card_nsmul (range ((K + 3) / 4)) (fun k => excessOf h a (a - 2 * k)) (2 ^ 50) fun k hk => by
    --> k : ℕ;  hk : k ∈ range ((K + 3) / 4)  ⊢ excessOf h a (a - 2 * k) ≤ 2 ^ 50
    rw [mem_range] at hk
    --> hk : k < (K + 3) / 4
    have (i) (_ : i < 4) := (r.lt (i + 4 * k) (by omega)).1.le
    --> this : ∀ i < 4, rawAt h a (i + 4 * k) ≤ 16777216
    simp only [excessOf, r.quad le_rfl hk]
    --> ⊢ rawAt h a (0 + 4 * k) * rawAt h a (2 + 4 * k) + rawAt h a (1 + 4 * k) * rawAt h a (3 + 4 * k) + 8388608 * (rawAt h a (0 + 4 * k) + rawAt h a (2 + 4 * k) + rawAt h a (1 + 4 * k) + rawAt h a (3 + 4 * k)) ≤ 2 ^ 50
    grw [this 0, this 1, this 2, this 3] <;> norm_num
  --> this : ∑ k ∈ range ((K + 3) / 4), excessOf h a (a - 2 * k) ≤ #(range ((K + 3) / 4)) • 2 ^ 50
  rw [card_range, smul_eq_mul] at this
  --> this : ∑ k ∈ range ((K + 3) / 4), excessOf h a (a - 2 * k) ≤ (K + 3) / 4 * 2 ^ 50
  have := r.size
  --> this : 0 < K ∧ K ≤ 16384 ∧ (K + 3) / 4 * 2 + 1 + 6 ≤ a
  rw [r.last, TL.correction, ite_eq_right_iff.2 fun e => by simp [e], sum_congr rfl fun k hk => congrArg _ (atLeast_eq (by rw [mem_range] at hk; omega))]; /-> ⊢ 4611686018427387904 + 140737488355328 * ((K + 3) / 4) - … + ∑ k ∈ range ((K + 3) / 4), excessOf h a (a - 2 * k) = 2 ^ 62 + 2 ^ 47 * ((K + 3) / 4) -/ omega
theorem Long.dot (ra : Long h a K) (rb : Long h b K) (ha : a < t) (hb : b < t) :
    (h a + h b + upTo h t (a - ((K + 3) / 4 * 2 + 1)) (b - ((K + 3) / 4 * 2 + 1)) ((K + 3) / 4) : ℕ) - 2 ^ 63 = ∑ k ∈ range K, dig h a k * dig h b k := by
  have : ∀ k ∈ range ((K + 3) / 4), ∑ i ∈ range 4, dig h a (i + 4 * k) * dig h b (i + 4 * k) =
      unit h t (a - 2 * k - 1) (b - 2 * k - 1) + 2 ^ 48 - excessOf h a (a - 2 * k) - excessOf h b (b - 2 * k) := fun k hk => by
    --> k : ℕ;  hk : k ∈ range ((K + 3) / 4)
    --> ⊢ ∑ i ∈ range 4, dig h a (i + 4 * k) * dig h b (i + 4 * k) = ↑(unit h t (a - 2 * k - 1) (b - 2 * k - 1)) + 2 ^ 48 - ↑(excessOf h a (a - 2 * k)) - ↑(excessOf h b (b - 2 * k))
    rw [mem_range] at hk
    --> hk : k < (K + 3) / 4
    have {a b} (ra : Long h a K) (rb : Long h b K) (x y) (_ : x % W = rawAt h a (0 + 4 * k)) (_ : y % W = rawAt h b (2 + 4 * k)) :
        (x + y) / W = x / W + y / W ∧ (x + y) % W = x % W + y % W := by
      have := ra.lt (0 + 4 * k); have := rb.lt (2 + 4 * k); /-> this✝ : 0 + 4 * k < 4 * ((K + 3) / 4) → rawAt h a (0 + 4 * k) < 16777216 ∧ (K ≤ 0 + 4 * k → rawAt h a (0 + 4 * k) = 8388608);  this : 2 + 4 * k < 4 * ((K + 3) / 4) → rawAt h b (2 + 4 * k) < 16777216 ∧ (K ≤ 2 + 4 * k → rawAt h b (2 + 4 * k) = 8388608) -/ omega
    have p := ra.quad ha.le hk; have q := rb.quad hb.le hk
    --> p : rd h t (a - 2 * k - 1) % 4294967296 = rawAt h a (0 + 4 * k) ∧ rd h t (a - 2 * k - 1) / 4294967296 = rawAt h a (1 + 4 * k) ∧ rd h t (a - 2 * k - 2) % 4294967296 = rawAt h a (2 + 4 * k) ∧ rd h t (a - 2 * k - 2) / 4294967296 = rawAt h a (3 + 4 * k)
    --> q : rd h t (b - 2 * k - 1) % 4294967296 = rawAt h b (0 + 4 * k) ∧ rd h t (b - 2 * k - 1) / 4294967296 = rawAt h b (1 + 4 * k) ∧ rd h t (b - 2 * k - 2) % 4294967296 = rawAt h b (2 + 4 * k) ∧ rd h t (b - 2 * k - 2) / 4294967296 = rawAt h b (3 + 4 * k)
    simp only [unit, Nat.sub_sub _ 1 1, excessOf, this ra rb _ _ p.1 q.2.2.1, this rb ra _ _ q.1 p.2.2.1, p, q, ra.quad le_rfl hk, rb.quad le_rfl hk, sum_range_succ, sum_range_zero, dig]
    push_cast; ring
  rw [sum_subset (range_mono (by omega : K ≤ 4 * ((K + 3) / 4))) fun k p q => by simp [dig, (ra.lt k (mem_range.1 p)).2 (by simpa using q)],
    sum_range_mul, sum_comm, sum_congr rfl this, upTo, ← sum_range_reflect, sum_congr (g := fun k => unit h t (a - 2 * k - 1) (b - 2 * k - 1)) rfl]
  --> ⊢ ↑(h a + h b + ∑ k ∈ range ((K + 3) / 4), unit h t (a - 2 * k - 1) (b - 2 * k - 1)) - 2 ^ 63 = ∑ x ∈ range ((K + 3) / 4), (↑(unit h t (a - 2 * x - 1) (b - 2 * x - 1)) + 2 ^ 48 - ↑(excessOf h a (a - 2 * x)) - ↑(excessOf h b (b - 2 * x)))
  · have p := ra.correction; have q := rb.correction
    --> p : h a + ∑ k ∈ range ((K + 3) / 4), excessOf h a (a - 2 * k) = 2 ^ 62 + 2 ^ 47 * ((K + 3) / 4)
    --> q : h b + ∑ k ∈ range ((K + 3) / 4), excessOf h b (b - 2 * k) = 2 ^ 62 + 2 ^ 47 * ((K + 3) / 4)
    generalize (K + 3) / 4 = m at p q ⊢
    --> m : ℕ;  p : h a + ∑ k ∈ range m, excessOf h a (a - 2 * k) = 2 ^ 62 + 2 ^ 47 * m
    --> q : h b + ∑ k ∈ range m, excessOf h b (b - 2 * k) = 2 ^ 62 + 2 ^ 47 * m
    --> ⊢ ↑(h a + h b + ∑ k ∈ range m, …) - 2 ^ 63 = ∑ x ∈ range m, …
    rify at p q; simp [sum_add_distrib]; /-> p : ↑(h a) + ∑ x ∈ range m, ↑(excessOf h a (a - 2 * x)) = 2 ^ 62 + 2 ^ 47 * ↑m;  q : ↑(h b) + ∑ x ∈ range m, ↑(excessOf h b (b - 2 * x)) = 2 ^ 62 + 2 ^ 47 * ↑m  ⊢ ↑(h a) + ↑(h b) + ∑ x ∈ range m, … - 2 ^ 63 = ∑ x ∈ range m, ↑(unit h t (a - 2 * x - 1) (b - 2 * x - 1)) + ↑m * 2 ^ 48 - ∑ x ∈ range m, ↑(excessOf h a (a - 2 * x)) - ∑ x ∈ range m, ↑(excessOf h b (b - 2 * x)) -/ linarith
  --> ⊢ ∀ x ∈ range ((K + 3) / 4), unitAt h t (a - ((K + 3) / 4 * 2 + 1)) (b - ((K + 3) / 4 * 2 + 1)) (2 + 2 * ((K + 3) / 4 - 1 - x)) = unit h t (a - 2 * x - 1) (b - 2 * x - 1)
  · intro k hk; have := ra.size; have := rb.size; rw [mem_range] at hk; /-> k : ℕ;  hk : k < (K + 3) / 4;  this✝ : 0 < K ∧ K ≤ 16384 ∧ (K + 3) / 4 * 2 + 1 + 6 ≤ a;  this : 0 < K ∧ K ≤ 16384 ∧ (K + 3) / 4 * 2 + 1 + 6 ≤ b  ⊢ unitAt h t (a - ((K + 3) / 4 * 2 + 1)) (b - ((K + 3) / 4 * 2 + 1)) (2 + 2 * ((K + 3) / 4 - 1 - k)) = unit h t (a - 2 * k - 1) (b - 2 * k - 1) -/ apply congrArg₂ (unit h t) <;> rw [atLeast_eq] <;> omega
theorem Row.dot (ra : Row h a K) (rb : Row h b K) (ha : a < t) (hb : b < t) :
    rowDot h t (a - width K) (b - width K) (width K) - 2 ^ 63 = ∑ k ∈ range K, dig h (past a K) k * dig h (past b K) k := by
  have e {a} (r : Row h a K) (ha : a < t) : rd h t (a - width K + width K) = h a := by rw [Nat.sub_add_cancel (Nat.le_of_add_right_le r.size.2.2), rd_eq ha]
  by_cases c : K ≤ 2; swap
  --> c : ¬K ≤ 2
  · rw [rowDot_eq (by rw [width, if_neg c]; omega), e ra ha, e rb hb, past, past, if_neg c, if_neg c, ← (ra.long c).dot (rb.long c) ha hb, width, if_neg c]; congr 4; /-> ⊢ ((K + 3) / 4 * 2 + 1) / 2 = (K + 3) / 4 -/ omega
  --> c : K ≤ 2
  have p := ra.lt; have q := rb.lt
  --> p : ∀ k < padded K, rawAt h (past a K) k < 16777216 ∧ (K ≤ k → rawAt h (past a K) k = 8388608)
  --> q : ∀ k < padded K, rawAt h (past b K) k < 16777216 ∧ (K ≤ k → rawAt h (past b K) k = 8388608)
  rw [rowDot, e ra ha, e rb hb]; simp only [width, past, padded, c, Nat.reduceLT, if_true] at p q ⊢
  --> p : ∀ k < 2, rawAt h (a + 1) k < 16777216 ∧ (K ≤ k → rawAt h (a + 1) k = 8388608)
  --> q : ∀ k < 2, rawAt h (b + 1) k < 16777216 ∧ (K ≤ k → rawAt h (b + 1) k = 8388608)
  --> ⊢ ↑(shortDot (h a) (h b) (h a + h b)) - 2 ^ 63 = ∑ x ∈ range K, dig h (a + 1) x * dig h (b + 1) x
  rw [sum_subset (range_mono c) fun k x y => by simp [dig, (p k (mem_range.1 x)).2 (by simpa using y)]]
  --> ⊢ ↑(shortDot (h a) (h b) (h a + h b)) - 2 ^ 63 = ∑ x ∈ range 2, dig h (a + 1) x * dig h (b + 1) x
  simp only [Nat.forall_lt_succ_right] at p q; simp [rawAt, half] at p q
  --> p : (h a % 4294967296 < 16777216 ∧ (K = 0 → h a % 4294967296 = 8388608)) ∧ h a / 4294967296 < 16777216 ∧ (K ≤ 1 → h a / 4294967296 = 8388608)
  --> q : (h b % 4294967296 < 16777216 ∧ (K = 0 → h b % 4294967296 = 8388608)) ∧ h b / 4294967296 < 16777216 ∧ (K ≤ 1 → h b / 4294967296 = 8388608)
  have : (h a + h b) % W + (h a + h b) / W = h a % W + h b % W + h a / W + h b / W := by omega
  rw [shortDot, this, Nat.cast_add, Nat.cast_sub (by omega)]
  --> ⊢ ↑(h a % 4294967296 * (h b % 4294967296) + h a / 4294967296 * (h b / 4294967296)) + (↑9223512774343131136 - ↑(8388608 * (h a % 4294967296 + h b % 4294967296 + h a / 4294967296 + h b / 4294967296))) - 2 ^ 63 = …
  simp [sum_range_succ, dig, rawAt, half]; /-> ⊢ ↑(h a % 4294967296) * ↑(h b % 4294967296) + ↑(h a / 4294967296) * ↑(h b / 4294967296) + (9223512774343131136 - 8388608 * (↑(h a % 4294967296) + ↑(h b % 4294967296) + ↑(h a / 4294967296) + ↑(h b / 4294967296))) - 2 ^ 63 = (↑(h a % 4294967296) - 8388608) * (↑(h b % 4294967296) - 8388608) + (↑(h a / 4294967296) - 8388608) * (↑(h b / 4294967296) - 8388608) -/ ring
theorem Row.dot_lt (ra : Row h a K) (rb : Row h b K) (ha : a < t) (hb : b < t) : rowDot h t (a - width K) (b - width K) (width K) < 2 ^ 64 := by
  have {a k} (r : Row h a K) (hk : k ∈ range K) : |dig h (past a K) k| ≤ 8388608 := by
    have := (r.lt k (by rw [mem_range] at hk; have := le_padded K; omega)).1
    --> this : rawAt h (past a K) k < 16777216
    rify at this; simp [dig, abs_le]; /-> this : ↑(rawAt h (past a K) k) < 16777216  ⊢ ↑(rawAt h (past a K) k) ≤ 8388608 + 8388608 -/ linarith
  have := sum_le_card_nsmul (range K) (fun k => dig h (past a K) k * dig h (past b K) k) (2 ^ 46) fun k hk => le_of_abs_le (by grw [abs_mul, this ra hk, this rb hk]; /-> k : ℕ;  hk : k ∈ range K  ⊢ 8388608 * 8388608 ≤ 2 ^ 46 -/ norm_num)
  --> this : ∑ k ∈ range K, dig h (past a K) k * dig h (past b K) k ≤ #(range K) • 2 ^ 46
  have hK := ra.size.2.1
  --> hK : K ≤ 16384
  rw [card_range, nsmul_eq_mul] at this
  --> this : ∑ k ∈ range K, dig h (past a K) k * dig h (past b K) k ≤ ↑K * 2 ^ 46
  rify at hK ⊢; /-> hK : ↑K ≤ 16384  ⊢ ↑(rowDot h t (a - width K) (b - width K) (width K)) < 2 ^ 64 -/ linarith [ra.dot rb ha hb]

theorem Near.leading {x v s} : Near x v s → ∃ U : ℤ, (U + 8388608) % 16777216 = leading x % 16777216 ∧ |v - 256 * U| ≤ 128 + s := by
  refine fun ⟨z, _, h⟩ => ⟨(z + 128) / 256, by unfold TL.leading; omega, ?_⟩
  --> x✝ : Near x v s;  z : ℤ;  left✝ : z % 4294967296 = ↑x % 4294967296;  h : |↑z - v| ≤ ↑s
  --> ⊢ |v - 256 * ↑((z + 128) / 256)| ≤ 128 + ↑s
  have : |z - 256 * ((z + 128) / 256)| ≤ 128 := by rw [abs_le]; /-> ⊢ -128 ≤ z - 256 * ((z + 128) / 256) ∧ z - 256 * ((z + 128) / 256) ≤ 128 -/ omega
  generalize (z + 128) / 256 = U at *
  --> U : ℤ;  this : |z - 256 * U| ≤ 128  ⊢ |v - 256 * ↑U| ≤ 128 + ↑s
  rify at this; /-> this : |↑z - 256 * ↑U| ≤ 128 -/ grw [abs_sub_le _ (z : ℝ), abs_sub_comm, h, this, add_comm]
theorem digits {g s P : ℕ} {v : ℝ} (D : ℕ → ℕ) (hg : 12 ≤ g) (h1 : (128 + s) * (2 ^ g + 1) < 2147483648) (h2 : |v| + s + 128 < 2147483648)
    (h : ∀ p ≤ P, ∃ x, Near x (v * 2 ^ (g * p)) s ∧ D p = (leading x + if p = 0 then 0 else (16777216 - D (p - 1)) * 2 ^ g) % 16777216) :
    ∃ V : ℤ, (D P < 16777216 ∧ V % 4096 = D P % 4096) ∧ ∑ j ∈ range (P + 1), (D j - 8388608 : ℝ) / 2 ^ (g * j) = V / 2 ^ (g * P) ∧
      |v * 2 ^ (g * P) - 256 * V| ≤ 128 + s := by
  induction P
  --> h : ∀ p ≤ 0, ∃ x, Near x (v * 2 ^ (g * p)) s ∧ D p = (leading x + if p = 0 then 0 else (16777216 - D (p - 1)) * 2 ^ g) % 16777216
  --> ⊢ ∃ V, (D 0 < 16777216 ∧ V % 4096 = ↑(D 0) % 4096) ∧ ∑ j ∈ range (0 + 1), (↑(D j) - 8388608) / 2 ^ (g * j) = ↑V / 2 ^ (g * 0) ∧ |v * 2 ^ (g * 0) - 256 * ↑V| ≤ 128 + ↑s
  all_goals obtain ⟨x, hx, e⟩ := h _ le_rfl; obtain ⟨U, u1, u2⟩ := hx.leading; have u := abs_le.1 u2
  --> x : ℕ;  hx : Near x (v * 2 ^ (g * 0)) s
  --> e : D 0 = (leading x + if 0 = 0 then 0 else (16777216 - D (0 - 1)) * 2 ^ g) % 16777216;  U : ℤ
  --> u1 : (U + 8388608) % 16777216 = ↑(leading x) % 16777216;  u2 : |v * 2 ^ (g * 0) - 256 * ↑U| ≤ 128 + ↑s
  --> u : -(128 + ↑s) ≤ v * 2 ^ (g * 0) - 256 * ↑U ∧ v * 2 ^ (g * 0) - 256 * ↑U ≤ 128 + ↑s
  case zero =>
    have : -8388608 < U ∧ U < 8388608 := by simp at u; rify; /-> u : -↑s ≤ v - 256 * ↑U + 128 ∧ v ≤ 128 + ↑s + 256 * ↑U  ⊢ -8388608 < ↑U ∧ ↑U < 8388608 -/ constructor <;> linarith [le_abs_self v, neg_abs_le v]
    obtain rfl : U = D 0 - 8388608 := by rw [if_pos rfl] at e; /-> e : D 0 = (leading x + 0) % 16777216 -/ omega
    exact ⟨D 0 - 8388608, by omega, by simp, u2⟩
  --> a✝ : (∀ p ≤ n✝, ∃ x, Near x (v * 2 ^ (g * p)) s ∧ D p = (leading x + if p = 0 then 0 else (16777216 - D (p - 1)) * 2 ^ g) % 16777216) → ∃ V, (D n✝ < 16777216 ∧ V % 4096 = ↑(D n✝) % 4096) ∧ ∑ j ∈ range (n✝ + 1), (↑(D j) - 8388608) / 2 ^ (g * j) = ↑V / 2 ^ (g * n✝) ∧ |v * 2 ^ (g * n✝) - 256 * ↑V| ≤ 128 + ↑s
  --> h : ∀ p ≤ n✝ + 1, …;  x : ℕ;  hx : Near x (v * 2 ^ (g * (n✝ + 1))) s
  --> e : D (n✝ + 1) = (leading x + if n✝ + 1 = 0 then 0 else (16777216 - D (n✝ + 1 - 1)) * 2 ^ g) % 16777216
  --> U : ℤ;  u1 : (U + 8388608) % 16777216 = ↑(leading x) % 16777216
  --> u2 : |v * 2 ^ (g * (n✝ + 1)) - 256 * ↑U| ≤ 128 + ↑s
  --> u : -(128 + ↑s) ≤ v * 2 ^ (g * (n✝ + 1)) - 256 * ↑U ∧ v * 2 ^ (g * (n✝ + 1)) - 256 * ↑U ≤ 128 + ↑s
  --> ⊢ ∃ V, (D (n✝ + 1) < 16777216 ∧ V % 4096 = ↑(D (n✝ + 1)) % 4096) ∧ ∑ j ∈ range (n✝ + 1 + 1), (↑(D j) - 8388608) / 2 ^ (g * j) = ↑V / 2 ^ (g * (n✝ + 1)) ∧ |v * 2 ^ (g * (n✝ + 1)) - 256 * ↑V| ≤ 128 + ↑s
  case succ P ih =>
    --> ih : (∀ p ≤ P, ∃ x, Near x (v * 2 ^ (g * p)) s ∧ D p = (leading x + if p = 0 then 0 else (16777216 - D (p - 1)) * 2 ^ g) % 16777216) → ∃ V, (D P < 16777216 ∧ V % 4096 = ↑(D P) % 4096) ∧ ∑ j ∈ range (P + 1), (↑(D j) - 8388608) / 2 ^ (g * j) = ↑V / 2 ^ (g * P) ∧ |v * 2 ^ (g * P) - 256 * ↑V| ≤ 128 + ↑s
    --> h : ∀ p ≤ P + 1, …;  hx : Near x (v * 2 ^ (g * (P + 1))) s
    --> e : D (P + 1) = (leading x + if P + 1 = 0 then 0 else (16777216 - D (P + 1 - 1)) * 2 ^ g) % 16777216
    --> u2 : |v * 2 ^ (g * (P + 1)) - 256 * ↑U| ≤ 128 + ↑s
    --> u : -(128 + ↑s) ≤ v * 2 ^ (g * (P + 1)) - 256 * ↑U ∧ v * 2 ^ (g * (P + 1)) - 256 * ↑U ≤ 128 + ↑s
    --> ⊢ ∃ V, (D (P + 1) < 16777216 ∧ V % 4096 = ↑(D (P + 1)) % 4096) ∧ ∑ j ∈ range (P + 1 + 1), (↑(D j) - 8388608) / 2 ^ (g * j) = ↑V / 2 ^ (g * (P + 1)) ∧ |v * 2 ^ (g * (P + 1)) - 256 * ↑V| ≤ 128 + ↑s
    obtain ⟨V, v0, v1, v2⟩ := ih fun p _ => h p (by omega)
    --> V : ℤ;  v0 : D P < 16777216 ∧ V % 4096 = ↑(D P) % 4096
    --> v1 : ∑ j ∈ range (P + 1), (↑(D j) - 8388608) / 2 ^ (g * j) = ↑V / 2 ^ (g * P)
    --> v2 : |v * 2 ^ (g * P) - 256 * ↑V| ≤ 128 + ↑s
    have : -8388608 < U - V * 2 ^ g ∧ U - V * 2 ^ g < 8388608 := by
      have : (0 : ℝ) ≤ 2 ^ g := by simp
      rw [Nat.mul_succ, pow_add] at u; rw [abs_le] at v2; rify at h1 ⊢
      --> u : -(128 + ↑s) ≤ v * (2 ^ (g * P) * 2 ^ g) - 256 * ↑U ∧ v * (2 ^ (g * P) * 2 ^ g) - 256 * ↑U ≤ 128 + ↑s
      --> v2 : -(128 + ↑s) ≤ v * 2 ^ (g * P) - 256 * ↑V ∧ v * 2 ^ (g * P) - 256 * ↑V ≤ 128 + ↑s
      --> h1 : (128 + ↑s) * (2 ^ g + 1) < 2147483648  ⊢ -8388608 < ↑U - ↑V * 2 ^ g ∧ ↑U - ↑V * 2 ^ g < 8388608
      constructor <;> linarith [mul_le_mul_of_nonneg_right v2.1 this, mul_le_mul_of_nonneg_right v2.2 this]
    have m : 4096 * 4096 ∣ (V + (16777216 - D P : ℕ)) * 2 ^ g := mul_dvd_mul (by omega) (pow_dvd_pow 2 hg)
    rw [if_neg (by omega), Nat.add_sub_cancel] at e; rw [add_mul] at m
    --> e : D (P + 1) = (leading x + (16777216 - D P) * 2 ^ g) % 16777216
    --> m : 4096 * 4096 ∣ V * 2 ^ g + ↑(16777216 - D P) * 2 ^ g
    generalize 16777216 - D P = y at e m
    --> y : ℕ;  e : D (P + 1) = (leading x + y * 2 ^ g) % 16777216;  m : 4096 * 4096 ∣ V * 2 ^ g + ↑y * 2 ^ g
    have _ : 4096 ∣ V * 2 ^ g := (pow_dvd_pow 2 hg).mul_left _
    zify at e; generalize hG : (2 : ℤ) ^ g = G at *
    --> G : ℤ;  hG : 2 ^ g = G;  this : -8388608 < U - V * G ∧ U - V * G < 8388608
    --> m : 4096 * 4096 ∣ V * G + ↑y * G;  x✝ : 4096 ∣ V * G
    --> e : ↑(D (P + 1)) = (↑(leading x) + ↑y * G) % 16777216
    have : U = D (P + 1) - 8388608 + V * G := by omega
    refine ⟨U, by omega, ?_, u2⟩
    --> ⊢ ∑ j ∈ range (P + 1 + 1), (↑(D j) - 8388608) / 2 ^ (g * j) = ↑U / 2 ^ (g * (P + 1))
    rw [sum_range_succ, v1, this, ← hG]; push_cast; field_simp; /-> ⊢ ↑V * 2 ^ (g * (P + 1)) + 2 ^ (g * P) * (↑(D (P + 1)) - 8388608) = 2 ^ (g * P) * (↑(D (P + 1)) - 8388608 + ↑V * 2 ^ g) -/ ring
end TL
end

section -- TL.Block
/-! A block of the heap: its midpoints, their norm, and how near they are to what it was told to compute. -/
set_option maxHeartbeats 200000
namespace TL
open Finset
noncomputable section
variable [VM] {h : ℕ → ℕ} {top t b n r k p u e x N : ℕ} {r0 r1 : ℕ → ℕ} {M : ℕ → ℝ}

/-- The block at `b` has `n` rows in each plane, and ends below `top`. -/
structure Block (h : ℕ → ℕ) (top b n : ℕ) : Prop where
  low : 16 < b
  rows : h (b - 1) / W = n
  pos : 0 < n * eCols (h b)
  cols : eCols (h b) ≤ 16384
  gap : 12 ≤ eGap (h b)
  planes : 0 < ePlanes (h b)
  root : lg (n * eCols (h b)) ≤ 2 * eRoot (h b)
  high : b + n * ePlanes (h b) * width (eCols (h b)) < top
  cell : ∀ t, b < t → t ≤ b + n * ePlanes (h b) * width (eCols (h b)) → h t = cell h t b
abbrev rowEnd (h : ℕ → ℕ) (b r : ℕ) : ℕ := b + (r + 1) * width (eCols (h b))
abbrev rowPast (h : ℕ → ℕ) (b r : ℕ) : ℕ := past (rowEnd h b r) (eCols (h b))
/-- The midpoints given by the first `p` planes. -/
def mid (h : ℕ → ℕ) (b n p u : ℕ) : ℝ := (∑ j ∈ range p, dig h (rowPast h b (u % n + n * j)) (u / n) / 2 ^ (eGap (h b) * j)) * scaleOf (eExp (h b))
def quick (h : ℕ → ℕ) (t b r0 r1 : ℕ) := grouped h t (h (b - 2)) 1 r0 0 r1 0
abbrev Biased (h : ℕ → ℕ) (b : ℕ) := h (b - 1) % 16 < 8 ∧ 0 < h (b - 3) % W
/-- `x` is a number whose leading bits may go to plane `p` of entry `u`. Quick sums share a word, so they are right only if none carries. -/
def Total (h : ℕ → ℕ) (t b N : ℕ) (r0 r1 : ℕ → ℕ) (u p x : ℕ) : Prop :=
  Biased h b ∧ p = 0 ∧ ((∀ u < N, quick h t b (r0 u) (r1 u) < W) → x = quick h t b (r0 u) (r1 u) + h (b - 3) % W) ∨
  x = if h (b - 1) % 16 < 8 then ∑ q ∈ range (h (b - 2) / W), careful h t (itemAt (h (b - 2)) q) (r0 u) (r1 u) (h b) p else load (h (b - 2) % W) (h (b - 2) / W) (r0 u) (h b) p
abbrev rowAt (h : ℕ → ℕ) (t b z r k : ℕ) := decode h t (b - 4 - z) r + decode h t (b - 4 - z - h (b - 1) % 8) k
/-- Entry `u` of the block uses the operand rows `r0 u` in the first group of terms, and `r1 u` in the second. -/
def Strides (h : ℕ → ℕ) (b n N : ℕ) (r0 r1 : ℕ → ℕ) : Prop :=
  ∀ u < N, ∀ t, b < t → rowAt h t b 0 (u % n) (u / n) = r0 u ∧ rowAt h t b (h (b - 1) % W / 16) (u % n) (u / n) = r1 u
/-- `M` has the digits that the header at `b` asks for. They need not be stored. -/
def Rounds (h : ℕ → ℕ) (b N : ℕ) (r0 r1 : ℕ → ℕ) (M : ℕ → ℝ) : Prop := 12 ≤ eGap (h b) ∧ 0 < ePlanes (h b) ∧ lg N ≤ 2 * eRoot (h b) ∧
  ∀ u < N, ∃ D : ℕ → ℕ, M u = (∑ j ∈ range (ePlanes (h b)), (D j - 8388608 : ℝ) / 2 ^ (eGap (h b) * j)) * scaleOf (eExp (h b)) ∧
    ∀ p < ePlanes (h b), ∃ t x, b < t ∧ Total h t b N r0 r1 u p x ∧
      D p = (leading x + if p = 0 then 0 else (16777216 - D (p - 1)) * 2 ^ eGap (h b)) % 16777216
theorem nrm_le_root [Checked] {z} (root : lg N ≤ 2 * r) (hf : ∀ u < N, |M u| ≤ bz z) : nrm N M ≤ bz r * bz z :=
  nrm_le_mul (mul_pos bz_pos bz_pos).le ((lg_ge _).trans (by expo)) hf
theorem nrm_le_rootOf [Checked] (D : ℕ → ℕ → ℕ) (le : ∑ r ∈ range n, ∑ c ∈ range ((k + 1) / 2), squares (D r c) ≤ x) :
    nrm (n * k) (fun u => (half (D (u % n) (u / n / 2)) (u / n) - 8388608) * scaleOf (eExp e)) ≤ val (rootOf x e) := by
  have a (x) : (squares x : ℝ) = ((x % W : ℕ) - 8388608) ^ 2 + ((x / W : ℕ) - 8388608) ^ 2 := by
    rw [squares]; generalize x % W = y, x / W = z
    --> y z : ℕ
    --> ⊢ ↑(y * y + z * z + 140737488355328 - 16777216 * (y + z)) = (↑y - 8388608) ^ 2 + (↑z - 8388608) ^ 2
    rw [Nat.cast_sub (by zify; linarith [sq_nonneg (y - 8388608 : ℤ), sq_nonneg (z - 8388608 : ℤ)])]; push_cast; /-> ⊢ ↑y * ↑y + ↑z * ↑z + 140737488355328 - 16777216 * (↑y + ↑z) = (↑y - 8388608) ^ 2 + (↑z - 8388608) ^ 2 -/ ring
  have c : x * scaleOf (eExp e) ^ 2 ≤ val ((lg x + 1) / 2 + 128 * eExp e) ^ 2 := by grw [lg_ge x]; /-> ⊢ bz ↑(lg x) * scaleOf (eExp e) ^ 2 ≤ val ((lg x + 1) / 2 + 128 * eExp e) ^ 2 -/ expo
  refine nrm_le val_pos.le (le_trans ?_ c)
  --> ⊢ ∑ u ∈ range (n * k), (… * scaleOf (eExp e)) ^ 2 ≤ ↑x * scaleOf (eExp e) ^ 2
  grw [← le, sum_range_mul]; simp only [Nat.cast_sum, sum_mul]
  --> ⊢ ∑ i ∈ range n, ∑ k ∈ range k, ((↑(half (D ((i + n * k) % n) ((i + n * k) / n / 2)) ((i + n * k) / n)) - 8388608) * scaleOf (eExp e)) ^ 2 ≤ ∑ x ∈ range n, ∑ i ∈ range ((k + 1) / 2), ↑(squares (D x i)) * scaleOf (eExp e) ^ 2
  refine sum_le_sum fun r hr => (sum_le_sum_of_subset_of_nonneg (range_mono (by omega : k ≤ 2 * ((k + 1) / 2))) fun _ _ _ => sq_nonneg _).trans ?_
  --> r : ℕ;  hr : r ∈ range n
  --> ⊢ ∑ i ∈ range (2 * ((k + 1) / 2)), ((↑(half (D ((r + n * i) % n) ((r + n * i) / n / 2)) ((r + n * i) / n)) - 8388608) * scaleOf (eExp e)) ^ 2 ≤ ∑ i ∈ range ((k + 1) / 2), ↑(squares (D r i)) * scaleOf (eExp e) ^ 2
  simp only [a, join_eq (mem_range.1 hr), mul_pow]
  --> ⊢ ∑ x ∈ range (2 * ((k + 1) / 2)), (↑(half (D r (x / 2)) x) - 8388608) ^ 2 * scaleOf (eExp e) ^ 2 ≤ ∑ x ∈ range ((k + 1) / 2), ((↑(D r x % 4294967296) - 8388608) ^ 2 + (↑(D r x / 4294967296) - 8388608) ^ 2) * scaleOf (eExp e) ^ 2
  simp [sum_range_mul, sum_range_succ, sum_add_distrib, half, add_mul, Nat.add_mul_div_left]

/-- `d` will do for column `k` of row `r`, where the rows of all planes are counted. -/
def Digit (h : ℕ → ℕ) (t b n r k d : ℕ) : Prop := d < 16777216 ∧ ∀ {r0 r1 u p}, Strides h b n (n * eCols (h b)) r0 r1 → u < n * eCols (h b) → r = u % n + n * p → k = u / n →
  ∃ x, Total h t b (n * eCols (h b)) r0 r1 u p x ∧ d = (leading x + if p = 0 then 0 else (16777216 - half (rd h t (t - n * width (eCols (h b)))) k) * 2 ^ eGap (h b)) % 16777216
def Pair (h : ℕ → ℕ) (t b n r k x : ℕ) : Prop := ∀ j, k = 2 * (j / 2) → k < eCols (h b) → if j < eCols (h b) then Digit h t b n r j (half x j) else half x j = 8388608
theorem Digit.pair {y} (a : Digit h t b n r k x) (c : k + 1 < eCols (h b) → Digit h t b n r (k + 1) y) :
    Pair h t b n r k (x + W * if (if k + 1 < eCols (h b) then 2 else 1) = 1 then 8388608 else y) := by
  intro j e lt
  --> j : ℕ;  e : k = 2 * (j / 2);  lt : k < eCols (h b)
  --> ⊢ if j < eCols (h b) then Digit h t b n r j (half … j) else half (x + 4294967296 * if (if k + 1 < eCols (h b) then 2 else 1) = 1 then 8388608 else y) j = 8388608
  simp only [half, join_eq (a.1.trans (by simp) : x < W)]
  --> ⊢ if j < eCols (h b) then Digit h t b n r j (if j % 2 = 0 then x else …) else (if j % 2 = 0 then x else …) = 8388608
  obtain ⟨rfl, f⟩ | ⟨rfl, f⟩ : j = k ∧ j % 2 = 0 ∨ j = k + 1 ∧ j % 2 = 1 := by omega
  --> ⊢ if j < eCols (h b) then Digit h t b n r j (if j % 2 = 0 then x else if (if j + 1 < eCols (h b) then 2 else 1) = 1 then 8388608 else y) else (if j % 2 = 0 then x else if (if j + 1 < eCols (h b) then 2 else 1) = 1 then 8388608 else y) = 8388608
  · simpa [lt, f]
  --> ⊢ if k + 1 < eCols (h b) then Digit h t b n r (k + 1) (if (k + 1) % 2 = 0 then x else …) else (if (k + 1) % 2 = 0 then x else …) = 8388608
  · split <;> rename_i x <;> simp [f, x, c]
theorem place_eq {a} : place h t a (rd h t a) (rd h t (a - 1)) u = decode h t a u := by
  rw [place, decode, decoding, decoding.F, decoding.F]; split_ifs <;> simp [*]
section
variable (hn : h (b - 1) / W = n) (ht : b < t) (c : ℕ) (hc : c = if k + 1 < eCols (h b) then 2 else 1)
include hn ht
theorem Digit.other : Digit h t b n r k (other h t b (h b) (h (b - 1)) (h (b - 2)) (rowAt h t b 0 (r % n) k) r k) := by
  refine ⟨by rw [TL.other]; exact Nat.mod_lt _ (by simp), ?_⟩
  --> ⊢ ∀ {r0 r1 : ℕ → ℕ} {u p : ℕ}, Strides h b n (n * eCols (h b)) r0 r1 → u < n * eCols (h b) → r = u % n + n * p → k = u / n → ∃ x, Total h t b (n * eCols (h b)) r0 r1 u p x ∧ TL.other h t b (h b) (h (b - 1)) (h (b - 2)) (rowAt h t b 0 (r % n) k) r k = (leading x + if p = 0 then 0 else (16777216 - half (rd h t (t - n * width (eCols (h b)))) k) * 2 ^ eGap (h b)) % 16777216
  rintro r0 r1 u p S hu rfl rfl
  --> r0 r1 : ℕ → ℕ;  u p : ℕ;  S : Strides h b n (n * eCols (h b)) r0 r1;  hu : u < n * eCols (h b)
  --> ⊢ ∃ x, … ∧ TL.other h t b (h b) (h (b - 1)) (h (b - 2)) (rowAt h t b 0 ((u % n + n * p) % n) (u / n)) (u % n + n * p) (u / n) = (leading x + if p = 0 then 0 else (16777216 - half … (u / n)) * 2 ^ eGap (h b)) % 16777216
  refine ⟨_, .inr rfl, ?_⟩
  --> ⊢ … = (leading (if h (b - 1) % 16 < 8 then ∑ q ∈ range (h (b - 2) / 4294967296), careful h t (itemAt (h (b - 2)) q) (r0 u) (r1 u) (h b) p else load (h (b - 2) % 4294967296) (h (b - 2) / 4294967296) (r0 u) (h b) p) + …) % 16777216
  have a r : (if r < n then 0 else r / n) = r / n := by simp +contextual [Nat.div_eq_of_lt]
  simp only [TL.other, hn, a]; simp only [join_eq (split_lt hu).1, ← (S u hu t ht).1, ← (S u hu t ht).2]
  rw [ite_eq_right_iff.2 fun e : h (b - 1) % W < 16 => by simp [Nat.div_eq_of_lt e, rowAt]]; simp only [pw, rowAt]
include hc
theorem Pair.others : Pair h t b n r k (others h t b (h b) (h (b - 1)) (h (b - 2)) c (rowAt h t b 0 (r % n) k) (if c = 1 then x else rowAt h t b 0 (r % n) (k + 1)) r k) := by
  refine (congrArg (Pair h t b n r k) ?_).mpr ((Digit.other hn ht).pair fun _ => .other hn ht)
  --> ⊢ TL.others h t b (h b) (h (b - 1)) (h (b - 2)) c (rowAt h t b 0 (r % n) k) … r k = other h t b (h b) (h (b - 1)) (h (b - 2)) (rowAt h t b 0 (r % n) k) r k + 4294967296 * if (if k + 1 < eCols (h b) then 2 else 1) = 1 then 8388608 else other h t b (h b) (h (b - 1)) (h (b - 2)) (rowAt h t b 0 (r % n) (k + 1)) r (k + 1)
  split at hc <;> simp [TL.others, sum_range_succ, mul_comm _ W, *]
theorem Pair.quick (B : Biased h b) (hr : r < n) (z y0 y1) (hz : h (b - 1) % W / 16 = z) (hy : c = 2 → y0 = rowAt h t b 0 r (k + 1) ∧ y1 = rowAt h t b z r (k + 1)) :
    Pair h t b n r k (twoDigits (grouped h t (h (b - 2)) c (rowAt h t b 0 r k) y0 (rowAt h t b z r k) y1) (h (b - 3) % W) c) := by
  let Q k := TL.quick h t b (rowAt h t b 0 r k) (rowAt h t b z r k)
  have {j x} (le : k ≤ j) (e : Q k < W → x = Q j) : Digit h t b n r j (leading (x + h (b - 3) % W) % 16777216) := by
    refine ⟨by omega, @fun r0 r1 u p S hu er ej => ?_⟩
    --> r0 r1 : ℕ → ℕ;  u p : ℕ;  S : Strides h b n (n * eCols (h b)) r0 r1;  hu : u < n * eCols (h b)
    --> er : r = u % n + n * p;  ej : j = u / n
    --> ⊢ ∃ x_1, Total h t b (n * eCols (h b)) r0 r1 u p x_1 ∧ … % 16777216 = (leading x_1 + if p = 0 then 0 else (16777216 - half (rd h t (t - n * width (eCols (h b)))) j) * 2 ^ eGap (h b)) % 16777216
    obtain rfl : p = 0 := by rw [← Nat.div_eq_of_lt hr, er, (join_eq (split_lt hu).1 p).1]
    --> ⊢ ∃ x_1, Total h t b (n * eCols (h b)) r0 r1 u 0 x_1 ∧ … = (leading x_1 + if 0 = 0 then 0 else …) % 16777216
    refine ⟨x + h (b - 3) % W, .inl ⟨B, rfl, fun a => ?_⟩, by rw [if_pos rfl, add_zero]⟩
    --> a : ∀ u < n * eCols (h b), TL.quick h t b (r0 u) (r1 u) < 4294967296
    --> ⊢ x + h (b - 3) % 4294967296 = TL.quick h t b (r0 u) (r1 u) + h (b - 3) % 4294967296
    have lt := join_lt hr (le.trans_lt (ej ▸ (split_lt hu).2))
    --> lt : r + n * k < n * eCols (h b)
    rw [e (by simpa only [← (S _ lt t ht).1, ← (S _ lt t ht).2, join_eq hr, hz] using a _ lt)]
    --> ⊢ Q j + h (b - 3) % 4294967296 = TL.quick h t b (r0 u) (r1 u) + h (b - 3) % 4294967296
    simp only [Q, er, ej, mul_zero, add_zero, ← hz, S u hu t ht]
  have e : grouped h t (h (b - 2)) c (rowAt h t b 0 r k) y0 (rowAt h t b z r k) y1 = Q k + W * if k + 1 < eCols (h b) then Q (k + 1) else 0 := by
    split_ifs at hc ⊢ <;> simp [Q, TL.quick, grouped, eitherAt, items, hc, hy, sum_add_distrib, mul_sum]
  rw [e, hc, twoDigits]
  --> ⊢ Pair h t b n r k (leading ((Q k + 4294967296 * if k + 1 < eCols (h b) then Q (k + 1) else 0) % 4294967296 + h (b - 3) % 4294967296) % 16777216 + 4294967296 * if (if k + 1 < eCols (h b) then 2 else 1) = 1 then 8388608 else leading ((Q k + 4294967296 * if k + 1 < eCols (h b) then Q (k + 1) else 0) / 4294967296 + h (b - 3) % 4294967296) % 16777216)
  exact (this le_rfl (join_eq · _ |>.2)).pair fun c => this k.le_succ fun lt => (join_eq lt _).1.trans (if_pos c)
omit hc
theorem Pair.pair : Pair h t b n r k (pair h t b (h b) r k) := by
  have a : (if r < n then r else r % n) = r % n := by simp +contextual [Nat.mod_eq_of_lt]
  simp only [TL.pair, place_eq]; simp only [rd_eq (Nat.sub_lt_of_lt ht), hn, a]
  generalize hc : @ite ℕ _ (_) 2 1 = c; split; swap; /-> c : ℕ;  hc : (if k + 1 < eCols (h b) then 2 else 1) = c;  h✝ : ¬(0 < h (b - 3) % 4294967296 ∧ r < n ∧ h (b - 1) % 4294967296 < 7)  ⊢ Pair h t b n r k (TL.others h t b (h b) (h (b - 1)) (h (b - 2)) c (decode h t (b - 4) (r % n) + decode h t (b - 4 - h (b - 1) % 8) k) (if c = 1 then 0 else decode h t (b - 4) (r % n) + decode h t (b - 4 - h (b - 1) % 8) (k + 1)) r k) -/ exact .others hn ht c hc.symm
  --> c : ℕ;  hc : (if k + 1 < eCols (h b) then 2 else 1) = c
  --> h✝ : 0 < h (b - 3) % 4294967296 ∧ r < n ∧ h (b - 1) % 4294967296 < 7
  --> ⊢ Pair h t b n r k (twoDigits (fast h t (h (b - 2)) c (decode h t (b - 4) (r % n) + decode h t (b - 4 - h (b - 1) % 8) k) (if c = 1 then 0 else decode h t (b - 4) (r % n) + decode h t (b - 4 - h (b - 1) % 8) (k + 1))) (h (b - 3) % 4294967296) c)
  have {l x y} : fast h t l c x y = grouped h t l c x y x y := by simp [fast, grouped, eitherAt, itemsAt, inGroup]
  rw [this, Nat.mod_eq_of_lt (by omega : r < n)]
  --> ⊢ Pair h t b n r k (twoDigits (grouped h t (h (b - 2)) c (decode h t (b - 4) r + …) (if c = 1 then 0 else decode h t (b - 4) r + …) (decode h t (b - 4) r + decode h t (b - 4 - h (b - 1) % 8) k) (if c = 1 then 0 else decode h t (b - 4) r + decode h t (b - 4 - h (b - 1) % 8) (k + 1))) (h (b - 3) % 4294967296) c)
  exact .quick hn ht c hc.symm (by constructor <;> omega) (by omega) 0 _ _ (by omega) (by simp +contextual [rowAt])
theorem Strides.unstored [Checked] (S : Strides h b n (n * eCols (h b)) r0 r1) (kind : h (b - 1) % 16 < 8 ∧ h (b - 1) % W / 16 + 13 ≤ b) (gap : 12 ≤ eGap (h b)) (one : ePlanes (h b) = 1)
    (root : lg (n * eCols (h b)) ≤ 2 * eRoot (h b)) : ∃ M, nrm (n * eCols (h b)) M ≤ val (unstored h t b (h b) (h (b - 1)) (h (b - 2)) (h (b - 3))) ∧ Rounds h b (n * eCols (h b)) r0 r1 M := by
  have (r) (hr : r < n) (k) : ∃ x, Pair h t b n r (2 * k) x ∧ pairSquares h t b (b - 4) (b - 4 - h (b - 1) % W / 16) (h b) (h (b - 1)) (h (b - 2)) (h (b - 3) % W) r (2 * k) = squares x := by
    simp only [pairSquares, place_eq]; refine ⟨_, ?_, rfl⟩
    generalize hc : @ite ℕ _ (_) 2 1 = c; split
    --> c : ℕ;  hc : (if 2 * k + 1 < eCols (h b) then 2 else 1) = c;  h✝ : 0 < h (b - 3) % 4294967296
    --> ⊢ (long)
    · exact .quick hn ht c hc.symm ⟨kind.1, ‹_›⟩ hr _ _ _ rfl fun _ => ⟨rfl, rfl⟩
    --> c : ℕ;  hc : (if 2 * k + 1 < eCols (h b) then 2 else 1) = c;  h✝ : ¬0 < h (b - 3) % 4294967296
    --> ⊢ Pair h t b n r (2 * k) (others h t b (h b) (h (b - 1)) (h (b - 2)) c (decode h t (b - 4) r + decode h t (b - 4 - h (b - 1) % 8) (2 * k)) (decode h t (b - 4) r + decode h t (b - 4 - h (b - 1) % 8) (2 * k + 1)) r (2 * k))
    · have := Pair.others hn ht c hc.symm (r := r) (x := rowAt h t b 0 r (2 * k + 1)); /-> this : Pair h t b n r (2 * k) (others h t b (h b) (h (b - 1)) (h (b - 2)) c (rowAt h t b 0 (r % n) (2 * k)) (if c = 1 then rowAt h t b 0 r (2 * k + 1) else rowAt h t b 0 (r % n) (2 * k + 1)) r (2 * k)) -/ rwa [Nat.mod_eq_of_lt hr, ite_self] at this
  choose! D P e using this
  --> D : ℕ → ℕ → ℕ;  P : ∀ r < n, ∀ (k : ℕ), Pair h t b n r (2 * k) (D r k)
  --> e : ∀ r < n, ∀ (k : ℕ), pairSquares h t b (b - 4) (b - 4 - h (b - 1) % 4294967296 / 16) (h b) (h (b - 1)) (h (b - 2)) (h (b - 3) % 4294967296) r (2 * k) = squares (D r k)
  rw [TL.unstored, atLeast_eq (by omega), atLeast_eq (by omega), sum_comm, hn]
  --> ⊢ ∃ M, nrm (n * eCols (h b)) M ≤ val (rootOf (∑ y ∈ range n, ∑ x ∈ range ((eCols (h b) + 1) / 2), pairSquares h t b (b - 4) (b - 4 - h (b - 1) % 4294967296 / 16) (h b) (h (b - 1)) (h (b - 2)) (h (b - 3) % 4294967296) y (2 * x)) (h b)) ∧ …
  refine ⟨_, nrm_le_rootOf D (sum_le_sum fun r hr => sum_le_sum fun k _ => (e r (mem_range.1 hr) k).ge), gap, by omega, root,
    fun u hu => ⟨fun _ => half (D (u % n) (u / n / 2)) (u / n), by simp [one], fun p hp => ?_⟩⟩
  --> u : ℕ;  hu : u < n * eCols (h b);  p : ℕ;  hp : p < ePlanes (h b)
  --> ⊢ ∃ t x, b < t ∧ Total h t b (n * eCols (h b)) r0 r1 u p x ∧ (fun x => half (D (u % n) (u / n / 2)) (u / n)) p = (leading x + if p = 0 then 0 else (16777216 - (fun x => half (D (u % n) (u / n / 2)) (u / n)) (p - 1)) * 2 ^ eGap (h b)) % 16777216
  obtain rfl : p = 0 := by omega
  --> ⊢ ∃ t x, b < t ∧ Total h t b (n * eCols (h b)) r0 r1 u 0 x ∧ … 0 = (leading x + if 0 = 0 then 0 else (16777216 - … (0 - 1)) * 2 ^ eGap (h b)) % 16777216
  have lt := split_lt hu
  --> lt : u % n < n ∧ u / n < eCols (h b)
  obtain ⟨x, a⟩ := ((if_pos lt.2).mp (P _ lt.1 _ _ rfl (by omega))).2 (p := 0) S hu rfl rfl
  --> x : ℕ
  --> a : Total h t b (n * eCols (h b)) r0 r1 u 0 x ∧ half (D (u % n) (u / n / 2)) (u / n) = (leading x + if 0 = 0 then 0 else (16777216 - half (rd h t (t - n * width (eCols (h b)))) (u / n)) * 2 ^ eGap (h b)) % 16777216
  exact ⟨t, x, ht, a⟩
end

theorem pairAt_eq (a K k) : pairAt a (width K) k = past a K - (k + 1) := by unfold pairAt width past; /-> ⊢ a - (k + if (if K ≤ 2 then 1 else (K + 3) / 4 * 2 + 1) = 1 then 0 else 1) = (if K ≤ 2 then a + 1 else a) - (k + 1) -/ split_ifs <;> omega

namespace Block
variable (B : Block h top b n)
include B
theorem mono (ht : top ≤ t) : Block h t b n := { B with high := B.high.trans_le ht }
theorem lt : b < top := by have := B.high; /-> this : b + n * ePlanes (h b) * width (eCols (h b)) < top -/ omega
theorem rowEnd_lt (hr : r < n * ePlanes (h b)) : rowEnd h b r < top := B.high.trans_le' (by unfold rowEnd; gcongr; /-> ⊢ r + 1 ≤ n * ePlanes (h b) -/ exact hr)
theorem word (hr : r < n * ePlanes (h b)) (hk : k < width (eCols (h b))) (ht : t = rowEnd h b r - k) : b < t ∧ h t =
    if k = 0 ∧ ¬eCols (h b) ≤ 2 then correction h t ((eCols (h b) + 3) / 4) else if eCols (h b) + 2 ≤ 2 * k then 36028797027352576 else pair h t b (h b) r (2 * k - 2) := by
  have := Nat.mul_le_mul_right (width (eCols (h b))) hr
  --> this : r.succ * width (eCols (h b)) ≤ n * ePlanes (h b) * width (eCols (h b))
  rw [rowEnd] at ht; rw [Nat.succ_mul, mul_comm r] at ht this
  --> ht : t = b + (width (eCols (h b)) * r + width (eCols (h b))) - k
  --> this : width (eCols (h b)) * r + width (eCols (h b)) ≤ n * ePlanes (h b) * width (eCols (h b))
  have lt : b < t := by omega
  refine ⟨lt, (B.cell t lt (by omega)).trans ?_⟩
  --> ⊢ TL.cell h t b = …
  have a : t - 1 - b = width (eCols (h b)) - 1 - k + width (eCols (h b)) * r ∧ b + width (eCols (h b)) + width (eCols (h b)) * r - t = k := by omega
  have c x w : rowOf x w = x / w := by unfold rowOf; /-> ⊢ (if w = 1 then x else if w = 3 then x / 3 else x / w) = x / w -/ split_ifs <;> subst_vars <;> simp
  simp only [TL.cell, rd_eq lt, a, c, join_eq (Nat.sub_one_sub_lt_of_lt hk)]
  --> ⊢ (if 2 * k = 0 ∧ width (eCols (h b)) ≠ 1 then correction h t (width (eCols (h b)) / 2) else …) = if k = 0 ∧ ¬eCols (h b) ≤ 2 then correction h t ((eCols (h b) + 3) / 4) else if eCols (h b) + 2 ≤ 2 * k then 36028797027352576 else pair h t b (h b) r (2 * k - 2)
  refine ite_congr (propext ?_) (fun _ => congrArg _ ?_) fun _ => rfl <;> clear a this ht <;> unfold width <;> split <;> omega
theorem raw (hr : r < n * ePlanes (h b)) (hk : k < padded (eCols (h b))) (ht : t = rowPast h b r - (k / 2 + 1)) : b < t ∧
    if k < eCols (h b) then Digit h t b n r k (rawAt h (rowPast h b r) k) else rawAt h (rowPast h b r) k = 8388608 := by
  rw [padded] at hk
  --> hk : k < if eCols (h b) ≤ 2 then 2 else 4 * ((eCols (h b) + 3) / 4)
  obtain ⟨lt, e⟩ := B.word hr (by unfold width; grind) (ht.trans (pairAt_eq ..).symm)
  --> lt : b < t
  --> e : h t = if (k / 2 + if width (eCols (h b)) = 1 then 0 else 1) = 0 ∧ ¬eCols (h b) ≤ 2 then correction h t ((eCols (h b) + 3) / 4) else if eCols (h b) + 2 ≤ 2 * (k / 2 + if width (eCols (h b)) = 1 then 0 else 1) then 36028797027352576 else pair h t b (h b) r (2 * (k / 2 + if width (eCols (h b)) = 1 then 0 else 1) - 2)
  refine ⟨lt, ?_⟩
  --> ⊢ if k < eCols (h b) then Digit h t b n r k (rawAt h (rowPast h b r) k) else rawAt h (rowPast h b r) k = 8388608
  have pos := Nat.pos_of_lt_mul_left B.pos
  --> pos : 0 < eCols (h b)
  have P := Pair.pair B.rows lt (r := r) k rfl
  --> P : 2 * (k / 2) < eCols (h b) → if k < eCols (h b) then Digit h t b n r k (half (pair h t b (h b) r (2 * (k / 2))) k) else half (pair h t b (h b) r (2 * (k / 2))) k = 8388608
  simp only [rawAt, ← ht, e, width]
  have : half 36028797027352576 k = 8388608 := by simp [half]
  clear * - P hk pos this; grind
theorem row (hr : r < n * ePlanes (h b)) : Row h (rowEnd h b r) (eCols (h b)) where
  size := ⟨Nat.pos_of_lt_mul_left B.pos, B.cols, by have := B.low; rw [rowEnd, add_mul]; /-> this : 16 < b  ⊢ width (eCols (h b)) + 6 ≤ b + (r * width (eCols (h b)) + 1 * width (eCols (h b))) -/ omega⟩
  lt k hk := by
    --> ⊢ rawAt h (past (rowEnd h b r) (eCols (h b))) k < 16777216 ∧ (eCols (h b) ≤ k → rawAt h (past (rowEnd h b r) (eCols (h b))) k = 8388608)
    obtain ⟨lt, e⟩ := B.raw hr hk rfl
    --> lt : b < rowPast h b r - (k / 2 + 1)
    --> e : if k < eCols (h b) then Digit h (rowPast h b r - (k / 2 + 1)) b n r k (rawAt h (rowPast h b r) k) else rawAt h (rowPast h b r) k = 8388608
    split at e; /-> h✝ : k < eCols (h b);  e : Digit h (rowPast h b r - (k / 2 + 1)) b n r k (rawAt h (rowPast h b r) k) -/ exacts [⟨e.1, by omega⟩, by simp [e]]
  last c := (B.word hr (width_pos _) rfl).2.trans (if_pos ⟨rfl, c⟩)

variable [Checked]
theorem tail (hp : p ≤ ePlanes (h b)) : nrm (n * eCols (h b)) (mid h b n (ePlanes (h b)) - mid h b n p) ≤ val (tail (h b) p) := by
  refine (nrm_le_root B.root (z := 2945 - 128 * (eGap (h b) * p : ℕ) + (128 * eExp (h b) - 16384)) fun u hu => ?_).trans (by unfold TL.tail; /-> ⊢ bz ↑(eRoot (h b)) * bz (2945 - 128 * ↑(eGap (h b) * p) + (128 * ↑(eExp (h b)) - 16384)) ≤ val (eRoot (h b) + 128 * eExp (h b) + 2945 - 128 * (eGap (h b) * p)) -/ expo)
  --> u : ℕ;  hu : u < n * eCols (h b)
  --> ⊢ |… u| ≤ bz (2945 - 128 * ↑(eGap (h b) * p) + (128 * ↑(eExp (h b)) - 16384))
  rw [Pi.sub_apply, mid, mid, ← sub_mul, ← sum_Ico_eq_sub _ hp, scaleOf_eq, ← bz_mul, abs_mul, abs_of_pos bz_pos, mul_le_mul_iff_left₀ bz_pos, ← bz_div, ← two_pow]
  --> ⊢ |∑ k ∈ Ico p (ePlanes (h b)), dig h (rowPast h b (u % n + n * k)) (u / n) / 2 ^ (eGap (h b) * k)| ≤ bz 2945 / 2 ^ (eGap (h b) * p)
  have : 2 ^ 23 * 1.001 ≤ bz 2945 := by grw [beta_ge, show beta = bz 1 by simp [bz]]; /-> ⊢ 2 ^ 23 * bz 1 ≤ bz 2945 -/ expo
  grw [← this]
  --> ⊢ … ≤ 2 ^ 23 * 1.001 / 2 ^ (eGap (h b) * p)
  induction hp using Nat.decreasingInduction with
  --> ⊢ |∑ k ∈ Ico (ePlanes (h b)) (ePlanes (h b)), …| ≤ 2 ^ 23 * 1.001 / 2 ^ (eGap (h b) * ePlanes (h b))
  | self => simp; /-> ⊢ 0 ≤ 2 ^ 23 * 1.001 / 2 ^ (eGap (h b) * ePlanes (h b)) -/ positivity
  | of_succ p hp ih =>
    --> hp : p < ePlanes (h b)
    --> ih : |∑ k ∈ Ico (p + 1) (ePlanes (h b)), dig h (rowPast h b (u % n + n * k)) (u / n) / 2 ^ (eGap (h b) * k)| ≤ 2 ^ 23 * 1.001 / 2 ^ (eGap (h b) * (p + 1))
    have := ((B.row (join_lt (split_lt hu).1 hp)).lt (u / n) (by have := split_lt hu; have := le_padded (eCols (h b)); omega)).1
    --> this : rawAt h (past (rowEnd h b (u % n + n * p)) (eCols (h b))) (u / n) < 16777216
    have a : |dig h (rowPast h b (u % n + n * p)) (u / n)| ≤ 2 ^ 23 := by norm_num [dig, abs_le, rowPast]; /-> ⊢ rawAt h (past (rowEnd h b (u % n + n * p)) (eCols (h b))) (u / n) ≤ 16777216 -/ omega
    have c : (2 : ℝ) ^ (eGap (h b) * p) * 2 ^ 12 ≤ 2 ^ (eGap (h b) * (p + 1)) := by have := B.gap; rw [Nat.mul_succ]; /-> this : 12 ≤ eGap (h b)  ⊢ 2 ^ (eGap (h b) * p) * 2 ^ 12 ≤ 2 ^ (eGap (h b) * p + eGap (h b)) -/ expo
    grw [sum_eq_sum_Ico_succ_bot hp, abs_add_le, ih, abs_div, a, ← c, abs_of_pos (by simp)]
    --> ⊢ 2 ^ 23 / 2 ^ (eGap (h b) * p) + 2 ^ 23 * 1.001 / (2 ^ (eGap (h b) * p) * 2 ^ 12) ≤ …
    field_simp; /-> ⊢ 2 ^ 12 + 1.001 ≤ 2 ^ 12 * 1.001 -/ norm_num
theorem blur (v) (hp : p ≤ ePlanes (h b)) : val v + nrm (n * eCols (h b)) (mid h b n (ePlanes (h b)) - mid h b n p) ≤ val (blur v (h b) p) := by
  unfold TL.blur; split
  --> h✝ : ePlanes (h b) ≤ p
  --> ⊢ val v + nrm (n * eCols (h b)) (mid h b n (ePlanes (h b)) - mid h b n p) ≤ val v
  · simp [hp.antisymm ‹_›]
  --> h✝ : ¬ePlanes (h b) ≤ p
  --> ⊢ val v + nrm (n * eCols (h b)) (mid h b n (ePlanes (h b)) - mid h b n p) ≤ val (blurred v (h b) p)
  · grw [B.tail hp]; /-> ⊢ val v + val (TL.tail (h b) p) ≤ val (blurred v (h b) p) -/ apply ladd_ge
theorem measure (ht : top ≤ t) (ok : measure h t b (h b) n < H) : nrm (n * eCols (h b)) (mid h b n (ePlanes (h b))) ≤ val (measure h t b (h b) n) := by
  have e {p r} (hp : p < ePlanes (h b)) (hr : r < n) (k) : rd h t (pairAt (b + (r + n * p + 1) * width (eCols (h b))) (width (eCols (h b))) k) = h (rowPast h b (r + n * p) - (k + 1)) := by
    rw [← pairAt_eq]; /-> ⊢ … = h (pairAt (rowEnd h b (r + n * p)) (width (eCols (h b))) k) -/ exact rd_eq (Nat.sub_lt_of_lt ((B.mono ht).rowEnd_lt (join_lt hr hp)))
  revert ok; unfold TL.measure; extract_lets w v; split <;> intro ok
  --> w v : ℕ;  h✝ : ePlanes (h b) = 1 ∨ TL.tail (h b) 1 + 768 < v;  ok : TL.blur v (h b) 1 < 65536
  --> ⊢ nrm (n * eCols (h b)) (mid h b n (ePlanes (h b))) ≤ val (TL.blur v (h b) 1)
  · grw [← B.blur (p := 1) v B.planes, nrm_add (add_sub_cancel (mid h b n 1) (mid h b n (ePlanes (h b)))).symm, add_le_add_iff_right]
    --> ⊢ nrm (n * eCols (h b)) (mid h b n 1) ≤ val v
    refine le_trans (le_of_eq (nrm_congr fun u _ => by simp [mid, dig, rawAt])) (nrm_le_rootOf (fun r c => h (rowPast h b r - (c + 1))) ?_)
    --> ⊢ ∑ r ∈ range n, ∑ c ∈ range ((eCols (h b) + 1) / 2), squares (h (rowPast h b r - (c + 1))) ≤ ∑ k ∈ range (n * w), digitSquares (rd h t (b + 1 + k))
    rw [mul_comm, sum_range_mul, sum_comm (s := range w)]
    --> ⊢ … ≤ ∑ y ∈ range n, ∑ x ∈ range w, digitSquares (rd h t (b + 1 + (x + w * y)))
    have W2 : eCols (h b) ≤ 2 ∧ w = 1 ∨ 2 < eCols (h b) ∧ (eCols (h b) + 1) / 2 < w := by clear * -; unfold w width; /-> ⊢ eCols (h b) ≤ 2 ∧ (if eCols (h b) ≤ 2 then 1 else (eCols (h b) + 3) / 4 * 2 + 1) = 1 ∨ 2 < eCols (h b) ∧ (eCols (h b) + 1) / 2 < if eCols (h b) ≤ 2 then 1 else (eCols (h b) + 3) / 4 * 2 + 1 -/ split <;> omega
    refine sum_le_sum fun r hr => le_trans (sum_le_sum fun c hc => ?_) (sum_comp_le (w - 2 - ·) (by simp) (by simp; omega) (by simp [Set.InjOn]; /-> r : ℕ;  hr : r ∈ range n  ⊢ ∀ ⦃x₁ : ℕ⦄, x₁ < (eCols (h b) + 1) / 2 → ∀ ⦃x₂ : ℕ⦄, x₂ < (eCols (h b) + 1) / 2 → w - 2 - x₁ = w - 2 - x₂ → x₁ = x₂ -/ omega))
    --> r : ℕ;  hr : r ∈ range n;  c : ℕ;  hc : c ∈ range ((eCols (h b) + 1) / 2)
    --> ⊢ squares (h (rowPast h b r - (c + 1))) ≤ digitSquares (rd h t (b + 1 + (w - 2 - c + w * r)))
    rw [mem_range] at hr hc
    --> hr : r < n;  hc : c < (eCols (h b) + 1) / 2
    have lt := ((B.row (join_lt hr B.planes)).lt (1 + 2 * c) ((le_padded _).trans_lt' (by omega))).1
    --> lt : rawAt h (past (rowEnd h b (r + n * 0)) (eCols (h b))) (1 + 2 * c) < 16777216
    simp [rawAt, half, Nat.add_mul_div_left] at lt
    --> lt : h (past (rowEnd h b r) (eCols (h b)) - (c + 1)) / 4294967296 < 16777216
    rw [show b + 1 + _ = pairAt (b + (r + n * 0 + 1) * w) w c by simp only [pairAt, mul_zero, add_zero, add_one_mul, mul_comm r]; split <;> omega, e B.planes hr, digitSquares, if_pos]
    --> ⊢ squares (h (rowPast h b r - (c + 1))) ≤ squares (h (rowPast h b (r + n * 0) - (c + 1)))
    exacts [by simp, by simp only [mul_zero, add_zero, rowPast]; /-> ⊢ h (past (rowEnd h b r) (eCols (h b)) - (c + 1)) < 72057594037927936 -/ omega]
  --> w v : ℕ;  h✝ : ¬(ePlanes (h b) = 1 ∨ TL.tail (h b) 1 + 768 < v)
  --> ok : rlog ((∑ u ∈ range (n * eCols (h b)), (∑ p ∈ range (ePlanes (h b)), (↑(halfOf (rd h t (pairAt (b + (u % n + n * p + 1) * w) w (u / n / 2))) (u / n)) - 8388608) / 2 ^ (eGap (h b) * p)) ^ 2) * scaleOf (eExp (h b)) ^ 2) < 65536
  --> ⊢ … ≤ val (rlog ((∑ u ∈ range (n * eCols (h b)), (∑ p ∈ range (ePlanes (h b)), (↑(halfOf (rd h t (pairAt (b + (u % n + n * p + 1) * w) w (u / n / 2))) (u / n)) - 8388608) / 2 ^ (eGap (h b) * p)) ^ 2) * scaleOf (eExp (h b)) ^ 2))
  · refine nrm_le_rlog ok ?_
    --> ⊢ ∑ u ∈ range (n * eCols (h b)), mid h b n (ePlanes (h b)) u ^ 2 ≤ … * scaleOf (eExp (h b)) ^ 2
    simp +contextual only [sum_mul _ _ (_ ^ 2), mid, dig, rawAt, halfOf, mul_pow, w, fun p u hp => @e p (u % n) (mem_range.1 hp) (u.mod_lt (Nat.pos_of_lt_mul_right B.pos)), le_refl]
theorem rounds (S : Strides h b n (n * eCols (h b)) r0 r1) : Rounds h b (n * eCols (h b)) r0 r1 (mid h b n (ePlanes (h b))) := by
  refine ⟨B.gap, B.planes, B.root, fun u hu => ⟨fun p => rawAt h (rowPast h b (u % n + n * p)) (u / n), rfl, fun p hp => ?_⟩⟩
  --> u : ℕ;  hu : u < n * eCols (h b);  p : ℕ;  hp : p < ePlanes (h b)
  --> ⊢ ∃ t x, b < t ∧ Total h t b (n * eCols (h b)) r0 r1 u p x ∧ (fun p => rawAt h (rowPast h b (u % n + n * p)) (u / n)) p = (leading x + if p = 0 then 0 else (16777216 - (fun p => rawAt h (rowPast h b (u % n + n * p)) (u / n)) (p - 1)) * 2 ^ eGap (h b)) % 16777216
  obtain ⟨u1, u2⟩ := split_lt hu
  --> u1 : u % n < n;  u2 : u / n < eCols (h b)
  obtain ⟨lt, e⟩ := B.raw (k := u / n) (join_lt u1 hp) ((le_padded _).trans_lt' (by omega)) rfl
  --> lt : b < rowPast h b (u % n + n * p) - (u / n / 2 + 1)
  --> e : if u / n < eCols (h b) then Digit h (rowPast h b (u % n + n * p) - (u / n / 2 + 1)) b n (u % n + n * p) (u / n) (rawAt h (rowPast h b (u % n + n * p)) (u / n)) else rawAt h (rowPast h b (u % n + n * p)) (u / n) = 8388608
  obtain ⟨x, x1, x2⟩ := ((if_pos u2).mp e).2 S hu rfl rfl
  --> x : ℕ;  x1 : Total h (rowPast h b (u % n + n * p) - (u / n / 2 + 1)) b (n * eCols (h b)) r0 r1 u p x
  --> x2 : rawAt h (rowPast h b (u % n + n * p)) (u / n) = (leading x + if p = 0 then 0 else (16777216 - half (rd h (rowPast h b (u % n + n * p) - (u / n / 2 + 1)) (rowPast h b (u % n + n * p) - (u / n / 2 + 1) - n * width (eCols (h b)))) (u / n)) * 2 ^ eGap (h b)) % 16777216
  refine ⟨_, x, lt, x1, x2.trans ?_⟩
  --> ⊢ (leading x + if p = 0 then 0 else (16777216 - half (rd h (rowPast h b (u % n + n * p) - (u / n / 2 + 1)) (rowPast h b (u % n + n * p) - (u / n / 2 + 1) - n * width (eCols (h b)))) (u / n)) * 2 ^ eGap (h b)) % 16777216 = …
  obtain _ | p := p; simp
  --> hp : p + 1 < ePlanes (h b);  lt : b < rowPast h b (u % n + n * (p + 1)) - (u / n / 2 + 1)
  --> e : if u / n < eCols (h b) then Digit h (rowPast h b (u % n + n * (p + 1)) - (u / n / 2 + 1)) b n (u % n + n * (p + 1)) (u / n) (rawAt h (rowPast h b (u % n + n * (p + 1))) (u / n)) else rawAt h (rowPast h b (u % n + n * (p + 1))) (u / n) = 8388608
  --> x1 : Total h (rowPast h b (u % n + n * (p + 1)) - (u / n / 2 + 1)) b (n * eCols (h b)) r0 r1 u (p + 1) x
  --> x2 : rawAt h (rowPast h b (u % n + n * (p + 1))) (u / n) = (leading x + if p + 1 = 0 then 0 else (16777216 - half (rd h (rowPast h b (u % n + n * (p + 1)) - (u / n / 2 + 1)) (rowPast h b (u % n + n * (p + 1)) - (u / n / 2 + 1) - n * width (eCols (h b)))) (u / n)) * 2 ^ eGap (h b)) % 16777216
  --> ⊢ (leading x + if p + 1 = 0 then 0 else (16777216 - half (rd h (rowPast h b (u % n + n * (p + 1)) - (u / n / 2 + 1)) (rowPast h b (u % n + n * (p + 1)) - (u / n / 2 + 1) - n * width (eCols (h b)))) (u / n)) * 2 ^ eGap (h b)) % 16777216 = (leading x + if p + 1 = 0 then 0 else (16777216 - … (p + 1 - 1)) * 2 ^ eGap (h b)) % 16777216
  rw [rd_eq (Nat.sub_lt lt.pos (Nat.mul_pos u1.pos (width_pos _))), Nat.sub_right_comm]
  --> ⊢ (leading x + if p + 1 = 0 then 0 else (16777216 - half (h (rowPast h b (u % n + n * (p + 1)) - n * width (eCols (h b)) - (u / n / 2 + 1))) (u / n)) * 2 ^ eGap (h b)) % 16777216 = …
  congr 8; /-> ⊢ rowPast h b (u % n + n * (p + 1)) - n * width (eCols (h b)) = rowPast h b (u % n + n * (p + 1 - 1)) -/ exact Nat.sub_eq_of_eq_add (by simp [rowEnd, past]; /-> ⊢ (if eCols (h b) ≤ 2 then b + (u % n + n * (p + 1) + 1) * width (eCols (h b)) + 1 else b + (u % n + n * (p + 1) + 1) * width (eCols (h b))) = (if eCols (h b) ≤ 2 then b + (u % n + n * p + 1) * width (eCols (h b)) + 1 else b + (u % n + n * p + 1) * width (eCols (h b))) + n * width (eCols (h b)) -/ split <;> ring)
end Block

theorem Rounds.rounding [Checked] {slack bound : ℕ} {X V : ℕ → ℝ} (R : Rounds h b N r0 r1 M) (ok : rounding (h b) slack bound r < H)
    (hr : nrm N (X - V) ≤ val r) (hb : Fits (128 * eExp (h b) - 17408) (nrm N V) bound)
    (near : (∀ u < N, |V u / bz (128 * eExp (h b) - 17408)| + slack + 128 < 2147483648) →
      ∀ u < N, ∀ p t x, b < t → Total h t b N r0 r1 u p x → Near x (V u * (2 ^ (eGap (h b) * p) / bz (128 * eExp (h b) - 17408))) slack) :
    nrm N (X - M) ≤ val (rounding (h b) slack bound r) := by
  obtain ⟨gap, planes, root, R⟩ := R
  --> gap : 12 ≤ eGap (h b);  planes : 0 < ePlanes (h b);  root : lg N ≤ 2 * eRoot (h b)
  --> R : ∀ u < N, ∃ D, M u = (∑ j ∈ range (ePlanes (h b)), (↑(D j) - 8388608) / 2 ^ (eGap (h b) * j)) * scaleOf (eExp (h b)) ∧ ∀ p < ePlanes (h b), ∃ t x, b < t ∧ Total h t b N r0 r1 u p x ∧ D p = (leading x + if p = 0 then 0 else (16777216 - D (p - 1)) * 2 ^ eGap (h b)) % 16777216
  have c := guarded_ne ok.ne
  --> c : r < 65536 ∧ (128 + slack) * (pw (eGap (h b)) + 1) < 2147483648 ∧ bound + slack + 128 < 2147483648
  obtain ⟨P, hP⟩ := Nat.exists_eq_add_one.2 planes
  --> P : ℕ;  hP : ePlanes (h b) = P + 1
  rw [TL.rounding, if_pos c, hP, Nat.add_sub_cancel]
  --> ⊢ nrm N (X - M) ≤ val (ladd r (eRoot (h b) + lg (128 + slack) + 128 * eExp (h b) - (1024 + 128 * (eGap (h b) * P))))
  refine (nrm_add (sub_add_sub_cancel _ V _).symm).trans ((add_le_add hr ?_).trans (ladd_ge ..))
  --> ⊢ nrm N (V - M) ≤ val (eRoot (h b) + lg (128 + slack) + 128 * eExp (h b) - (1024 + 128 * (eGap (h b) * P)))
  refine (nrm_le_root root (z := lg (128 + slack) + (128 * eExp (h b) - 17408 - 128 * (eGap (h b) * P : ℕ))) fun u hu => ?_).trans (by expo)
  --> u : ℕ;  hu : u < N
  --> ⊢ |(V - M) u| ≤ bz (↑(lg (128 + slack)) + (128 * ↑(eExp (h b)) - 17408 - 128 * ↑(eGap (h b) * P)))
  obtain ⟨D, eM, R⟩ := R u hu
  --> D : ℕ → ℕ
  --> eM : M u = (∑ j ∈ range (ePlanes (h b)), (↑(D j) - 8388608) / 2 ^ (eGap (h b) * j)) * scaleOf (eExp (h b))
  --> R : ∀ p < ePlanes (h b), ∃ t x, b < t ∧ Total h t b N r0 r1 u p x ∧ D p = (leading x + if p = 0 then 0 else (16777216 - D (p - 1)) * 2 ^ eGap (h b)) % 16777216
  have pos := @bz_pos (128 * eExp (h b) - 17408)
  --> pos : 0 < bz (128 * ↑(eExp (h b)) - 17408)
  have small u (hu : u < N) : |V u / bz (128 * eExp (h b) - 17408)| + slack + 128 < 2147483648 := by
    grw [abs_div, abs_of_pos pos, le_nrm (f := V) hu, hb (by omega), mul_div_cancel_right₀ _ pos.ne']; /-> ⊢ ↑bound + ↑slack + 128 < 2147483648 -/ exact mod_cast c.2.2
  obtain ⟨U, -, e, k⟩ := digits (P := P) D gap c.2.1 (small u hu) fun p hp => by
      --> p : ℕ;  hp : p ≤ P
      --> ⊢ ∃ x, Near x (V u / bz (128 * ↑(eExp (h b)) - 17408) * 2 ^ (eGap (h b) * p)) slack ∧ D p = (leading x + if p = 0 then 0 else (16777216 - D (p - 1)) * 2 ^ eGap (h b)) % 16777216
      obtain ⟨t, x, lt, a, e⟩ := R p (by omega)
      --> t x : ℕ;  lt : b < t;  a : Total h t b N r0 r1 u p x
      --> e : D p = (leading x + if p = 0 then 0 else (16777216 - D (p - 1)) * 2 ^ eGap (h b)) % 16777216
      exact ⟨x, by rw [mul_comm_div]; exact near small u hu p t x lt a, e⟩
  --> U : ℤ;  e : ∑ j ∈ range (P + 1), (↑(D j) - 8388608) / 2 ^ (eGap (h b) * j) = ↑U / 2 ^ (eGap (h b) * P)
  --> k : |V u / bz (128 * ↑(eExp (h b)) - 17408) * 2 ^ (eGap (h b) * P) - 256 * ↑U| ≤ 128 + ↑slack
  have s : scaleOf (eExp (h b)) = 2 ^ 8 * bz (128 * eExp (h b) - 17408) := by expo
  simp only [Pi.sub_apply, eM, hP, e, s]
  --> ⊢ |V u - ↑U / 2 ^ (eGap (h b) * P) * (2 ^ 8 * bz (128 * ↑(eExp (h b)) - 17408))| ≤ …
  grw [← bz_mul, ← bz_div _ (_ * _), ← two_pow, ← lg_ge, Nat.cast_add, Nat.cast_ofNat, ← k, ← abs_of_pos (div_pos pos (by simp : (0 : ℝ) < 2 ^ (eGap (h b) * P))), ← abs_mul]
  --> ⊢ … ≤ |(V u / bz (128 * ↑(eExp (h b)) - 17408) * 2 ^ (eGap (h b) * P) - 256 * ↑U) * (bz (128 * ↑(eExp (h b)) - 17408) / 2 ^ (eGap (h b) * P))|
  exact (congrArg _ (by field_simp; ring)).le

/-- `f` is a true final word for the tile `X`, which has `n` rows and `N` entries. -/
structure Good (h : ℕ → ℕ) (top f n N : ℕ) (X : ℕ → ℝ) : Prop where
  norm : fN f < 32768 → nrm N X ≤ val (fN f)
  block : 0 < f % W → Block h top (f % W) n ∧ n * eCols (h (f % W)) = N ∧ Ball f N X (mid h (f % W) n (ePlanes (h (f % W))))
theorem Good.mono {f N X} (G : Good h top f n N X) (ht : top ≤ t) : Good h t f n N X := ⟨G.norm, fun a => (G.block a).imp_left (·.mono ht)⟩
theorem Good.bad : Good h top BAD n N M := ⟨by simp [fN], by simp⟩
theorem Good.absent (hr : r < 32768 → nrm N M ≤ val r) : Good h top (absent r) n N M := by
  unfold TL.absent; split
  --> h✝ : r < 24576  ⊢ Good h top ((r + 3) / 4 * 1125899906842624) n N M
  exacts [⟨fun _ => (hr (by omega)).trans (val_mono (by unfold fN; omega)), by omega⟩, .bad]
end
end TL
end

section -- TL.Dot
/-! A tile that is a sum of products of tiles. -/
set_option maxHeartbeats 200000
namespace TL
open Finset
variable [VM] [Checked] {h : ℕ → ℕ} {top t e a b x y N nx ny K u i key s tb l n : ℕ} {R : Rows N nx ny} {r0 r1 : ℕ → ℕ} {Z : ℕ → ℝ}

/-- The product at `a` reads the blocks `x` and `y`. -/
structure Item (h : ℕ → ℕ) (top a x y nx ny K : ℕ) : Prop where
  X : Block h top x nx
  Y : Block h top y ny
  kx : eCols (h x) = K
  ky : eCols (h y) = K
  lt : a < top
  le : top ≤ W
  w : vWidth (h a) = width K
  ab : h (a - 1) = x + W * y
  p : vP (h a) ≤ ePlanes (h x)
  q : vQ (h a) ≤ ePlanes (h y)
namespace Item
variable (I : Item h top a x y nx ny K) (R : Rows N nx ny) (hu : u < N) (ht : top ≤ t)
include I hu ht
theorem dot {j k D} (hj : j < vP (h a)) (hk : k < vQ (h a)) (e : D = rowDot h t (x + (R.x u + nx * j) * width K) (y + (R.y u + ny * k) * width K) (width K)) :
    D < 2 ^ 64 ∧ D - 2 ^ 63 = ∑ c ∈ range K, dig h (rowPast h x (R.x u + nx * j)) c * dig h (rowPast h y (R.y u + ny * k)) c := by
  have p := join_lt (R.lt u hu).1 (hj.trans_le I.p); have q := join_lt (R.lt u hu).2 (hk.trans_le I.q)
  --> p : R.x u + nx * j < nx * ePlanes (h x);  q : R.y u + ny * k < ny * ePlanes (h y)
  have a := I.X.row p; have b := I.Y.row q; have c := (I.X.mono ht).rowEnd_lt p; have f := (I.Y.mono ht).rowEnd_lt q
  --> I : Item h top a✝ x y nx ny K;  hj : j < vP (h a✝);  hk : k < vQ (h a✝)
  --> a : Row h (rowEnd h x (R.x u + nx * j)) (eCols (h x))
  --> b : Row h (rowEnd h y (R.y u + ny * k)) (eCols (h y));  c : rowEnd h x (R.x u + nx * j) < t
  --> f : rowEnd h y (R.y u + ny * k) < t
  simp only [rowPast, rowEnd, I.kx, I.ky, e] at a b c f ⊢
  --> a : Row h (x + (R.x u + nx * j + 1) * width K) K;  b : Row h (y + (R.y u + ny * k + 1) * width K) K
  --> c : x + (R.x u + nx * j + 1) * width K < t;  f : y + (R.y u + ny * k + 1) * width K < t
  --> ⊢ rowDot h t (x + (R.x u + nx * j) * width K) (y + (R.y u + ny * k) * width K) (width K) < 2 ^ 64 ∧ ↑(rowDot h t (x + (R.x u + nx * j) * width K) (y + (R.y u + ny * k) * width K) (width K)) - 2 ^ 63 = ∑ x_1 ∈ range K, dig h (past (x + (R.x u + nx * j + 1) * width K) K) x_1 * dig h (past (y + (R.y u + ny * k + 1) * width K) K) x_1
  simpa only [add_one_mul, ← add_assoc, Nat.add_sub_cancel] using And.intro (a.dot_lt b c f) (a.dot b c f)
theorem expand (e p) : R.mul K (mid h x nx (vP (h a))) (mid h y ny (vQ (h a))) u * (2 ^ (eGap e * p) / bz (128 * eExp e - 17408)) =
    ∑ j ∈ range (vP (h a)), ∑ k ∈ range (vQ (h a)), (rowDot h t (x + (R.x u + nx * j) * width K) (y + (R.y u + ny * k) * width K) (width K) - 2 ^ 63 : ℝ) *
      (2 ^ (eExp (h x) + eExp (h y) + eGap e * p) / 2 ^ (eExp e + 120 + eGap (h x) * j + eGap (h y) * k)) := by
  simp only [Rows.mul, mid, join_eq (R.lt u hu).1, join_eq (R.lt u hu).2, mul_mul_mul_comm _ (scaleOf _), sum_mul_sum]
  --> ⊢ (∑ x_1 ∈ range K, (∑ i ∈ range (vP (h a)), ∑ j ∈ range (vQ (h a)), dig h (rowPast h x (R.x u + nx * i)) x_1 / 2 ^ (eGap (h x) * i) * (dig h (rowPast h y (R.y u + ny * j)) x_1 / 2 ^ (eGap (h y) * j))) * (scaleOf (eExp (h x)) * scaleOf (eExp (h y)))) * … = …
  simp only [sum_mul, sum_comm (s := range K)]
  --> ⊢ ∑ x_1 ∈ range (vP (h a)), ∑ x_2 ∈ range (vQ (h a)), ∑ i ∈ range K, dig h (rowPast h x (R.x u + nx * x_1)) i / 2 ^ (eGap (h x) * x_1) * (dig h (rowPast h y (R.y u + ny * x_2)) i / 2 ^ (eGap (h y) * x_2)) * … * … = …
  refine sum_congr rfl fun j hj => sum_congr rfl fun k hk => ?_
  --> j : ℕ;  hj : j ∈ range (vP (h a));  k : ℕ;  hk : k ∈ range (vQ (h a))
  --> ⊢ ∑ i ∈ range K, dig h (rowPast h x (R.x u + nx * j)) i / 2 ^ (eGap (h x) * j) * (dig h (rowPast h y (R.y u + ny * k)) i / 2 ^ (eGap (h y) * k)) * … * … = …
  rw [(I.dot R hu ht (mem_range.1 hj) (mem_range.1 hk) rfl).2, sum_mul]
  --> ⊢ … = ∑ i ∈ range K, dig h (rowPast h x (R.x u + nx * j)) i * dig h (rowPast h y (R.y u + ny * k)) i * …
  refine sum_congr rfl fun c _ => ?_
  --> c : ℕ;  x✝ : c ∈ range K
  --> ⊢ dig h (rowPast h x (R.x u + nx * j)) c / 2 ^ (eGap (h x) * j) * (dig h (rowPast h y (R.y u + ny * k)) c / 2 ^ (eGap (h y) * k)) * … * … = dig h (rowPast h x (R.x u + nx * j)) c * dig h (rowPast h y (R.y u + ny * k)) c * …
  rw [div_mul_div_comm, mul_assoc, mul_comm_div]; apply congrArg; /-> ⊢ scaleOf (eExp (h x)) * scaleOf (eExp (h y)) * … / (2 ^ (eGap (h x) * j) * 2 ^ (eGap (h y) * k)) = … / … -/ expo
theorem slow (e p) : Near (slow h t (h a) (h (a - 1)) (R.x u + W * R.y u) e p)
    (R.mul K (mid h x nx (vP (h a))) (mid h y ny (vQ (h a))) u * (2 ^ (eGap e * p) / bz (128 * eExp e - 17408))) (pairs (h a)) := by
  have lt := (I.X.mono I.le).rowEnd_lt (join_lt (R.lt u hu).1 I.X.planes)
  --> lt : rowEnd h x (R.x u + nx * 0) < 4294967296
  have : x < W ∧ R.x u < W := by rw [rowEnd, I.kx] at lt; /-> lt : x + (R.x u + nx * 0 + 1) * width K < 4294967296 -/ constructor <;> nlinarith [width_pos K]
  have r {x} (hx : x < top) : rd h t x = h x ∧ rd h t (x - 1) = h (x - 1) := ⟨rd_eq (by omega), rd_eq (by omega)⟩
  have z v : (if v = 0 then 0 else vP v) = vP v ∧ (if v = 0 then 0 else vQ v) = vQ v := by simp +contextual [vP, vQ]
  simp only [I.expand R hu ht, TL.slow, z, atLeast_eq (n := 1) I.X.low.pos, atLeast_eq (n := 1) I.Y.low.pos, r I.X.lt, r I.Y.lt, I.ab, I.w, join_eq this.1, join_eq this.2, Nat.add_sub_cancel, I.X.rows, I.Y.rows]
  refine Near.mono (s := ∑ j ∈ range (vP (h a)), ∑ k ∈ range (vQ (h a)), 1) ?_ (by simp [pairs])
  exact .sum fun j hj => .sum fun k hk => near_shift (I.dot R hu ht hj hk rfl).1 _ _
theorem items {V : ℝ} (hV : V = sgn (vFlags (h a) % 2) * R.mul K (mid h x nx (vP (h a))) (mid h y ny (vQ (h a))) u / bz (128 * eExp e - 17408)) (le : |V| ≤ bz (vBound (h a)))
    (c : h a / 2097152 % 16 = 5 ∧ vWidth (h a) < 102 ∧ vShift (h a) + eExp e + 75 = eExp (h x) + eExp (h y) ∧
      mant (vBound (h a) + 2944 - 128 * vShift (h a)) < if vFlags (h a) % 2 = 0 then 67108864 - h a / 137438953472 else (h a / 137438953472 - 67108864) % W) :
    |items h t (h a) (h (a - 1)) 1 (R.x u + W * R.y u) 0 - scaled BAD (vOrigin (h a)) (pw (vShift (h a))) - V| ≤ pairs (h a) := by
  obtain ⟨pq, w, z, m⟩ := c
  --> pq : h a / 2097152 % 16 = 5;  w : vWidth (h a) < 102
  --> z : vShift (h a) + eExp e + 75 = eExp (h x) + eExp (h y)
  --> m : mant (vBound (h a) + 2944 - 128 * vShift (h a)) < if vFlags (h a) % 2 = 0 then 67108864 - h a / 137438953472 else (h a / 137438953472 - 67108864) % 4294967296
  replace pq : vP (h a) = 1 ∧ vQ (h a) = 1 := by clear * - pq; unfold vP vQ; /-> ⊢ h a / 2097152 % 4 = 1 ∧ h a / 8388608 % 4 = 1 -/ omega
  have lt := (I.X.mono I.le).rowEnd_lt (join_lt (R.lt u hu).1 I.X.planes)
  --> lt : rowEnd h x (R.x u + nx * 0) < 4294967296
  rw [rowEnd, I.kx, add_one_mul, ← add_assoc] at lt
  --> lt : x + (R.x u + nx * 0) * width K + width K < 4294967296
  have : h (a - 1) + (R.x u + W * R.y u) * width K = x + (R.x u + nx * 0) * width K + W * (y + (R.y u + ny * 0) * width K) := by rw [I.ab]; /-> ⊢ x + 4294967296 * y + … = … -/ ring
  simp only [pairs, pq, TL.items, item, if_true, I.w, this, join_eq (Nat.lt_of_add_right_lt lt)]
  --> ⊢ |↑(scaled (quickDot h t (x + (R.x u + nx * 0) * width K) (y + (R.y u + ny * 0) * width K) (width K)) (vOrigin (h a)) (pw (vShift (h a)))) - … - V| ≤ ↑(1 * 1 + pw (vShift (h a)) / 4294967296)
  rw [quickDot_eq (by unfold width; split <;> simp) (I.w ▸ w)]
  --> ⊢ |↑(scaled (rowDot h t (x + (R.x u + nx * 0) * width K) (y + (R.y u + ny * 0) * width K) (width K)) (vOrigin (h a)) (pw (vShift (h a)))) - … - V| ≤ …
  have := I.expand R hu ht e 0
  --> this : R.mul K (mid h x nx (vP (h a))) (mid h y ny (vQ (h a))) u * (2 ^ (eGap e * 0) / bz (128 * ↑(eExp e) - 17408)) = ∑ j ∈ range (vP (h a)), ∑ k ∈ range (vQ (h a)), (↑(rowDot h t (x + (R.x u + nx * j) * width K) (y + (R.y u + ny * k) * width K) (width K)) - 2 ^ 63) * (2 ^ (eExp (h x) + eExp (h y) + eGap e * 0) / 2 ^ (eExp e + 120 + eGap (h x) * j + eGap (h y) * k))
  rw [mul_zero, pow_zero, mul_one_div] at this
  --> this : … / bz (128 * ↑(eExp e) - 17408) = ∑ j ∈ range (vP (h a)), ∑ k ∈ range (vQ (h a)), … * (2 ^ (eExp (h x) + eExp (h y) + 0) / …)
  rw [mul_div_assoc, this] at hV; simp only [pq, sum_range_one] at hV
  --> hV : V = sgn (vFlags (h a) % 2) * ((↑(rowDot h t (x + (R.x u + nx * 0) * width K) (y + (R.y u + ny * 0) * width K) (width K)) - 2 ^ 63) * (2 ^ (eExp (h x) + eExp (h y) + 0) / 2 ^ (eExp e + 120 + eGap (h x) * 0 + eGap (h y) * 0)))
  rw [show (2 : ℝ) ^ _ / 2 ^ (eExp e + 120 + eGap (h x) * 0 + eGap (h y) * 0) = 2 ^ vShift (h a) / 2 ^ 45 from ?_] at hV; swap; clear * - z; /-> ⊢ 2 ^ (eExp (h x) + eExp (h y) + 0) / 2 ^ (eExp e + 120 + eGap (h x) * 0 + eGap (h y) * 0) = 2 ^ vShift (h a) / 2 ^ 45 -/ expo
  --> hV : V = sgn (vFlags (h a) % 2) * (… * (2 ^ vShift (h a) / 2 ^ 45))
  generalize rowDot .. = D at hV ⊢
  --> D : ℕ;  hV : V = sgn (vFlags (h a) % 2) * ((↑D - 2 ^ 63) * (2 ^ vShift (h a) / 2 ^ 45))
  --> ⊢ |↑(scaled D (vOrigin (h a)) (pw (vShift (h a)))) - … - V| ≤ …
  subst hV; push_cast; apply scaled_near
  --> le : |sgn (vFlags (h a) % 2) * ((↑D - 2 ^ 63) * (2 ^ vShift (h a) / 2 ^ 45))| ≤ bz ↑(vBound (h a))
  --> ⊢ if vFlags (h a) % 2 = 0 then vOrigin (h a) ≤ D ∧ vOrigin (h a) ≤ 9223372036854775808 else D < vOrigin (h a) ∧ 9223372036854775808 < vOrigin (h a)
  have k := mant_ge (m.trans (by split <;> omega))
  --> k : bz ↑(vBound (h a) + 2944 - 128 * vShift (h a)) ≤ ↑(mant (vBound (h a) + 2944 - 128 * vShift (h a)))
  generalize mant _ = n at m k
  --> n : ℕ
  --> m : n < if vFlags (h a) % 2 = 0 then 67108864 - h a / 137438953472 else (h a / 137438953472 - 67108864) % 4294967296
  --> k : bz ↑(vBound (h a) + 2944 - 128 * vShift (h a)) ≤ ↑n
  have : |(D - 2 ^ 63 : ℝ)| ≤ 2 ^ 22 * n := by
    rw [abs_mul, show |sgn _| = 1 by unfold sgn; split <;> simp, one_mul, abs_mul, abs_of_pos (a := _ / _) (by positivity), ← le_div_iff₀ (by positivity)] at le
    --> le : |↑D - 2 ^ 63| ≤ bz ↑(vBound (h a)) / (2 ^ vShift (h a) / 2 ^ 45)
    grw [le, ← k]; clear * -; /-> ⊢ bz ↑(vBound (h a)) / (2 ^ vShift (h a) / 2 ^ 45) ≤ 2 ^ 22 * bz ↑(vBound (h a) + 2944 - 128 * vShift (h a)) -/ expo
  have : D ≤ BAD + 4194304 * n ∧ BAD ≤ D + 4194304 * n := by rw [abs_le] at this; rify; /-> this : -(2 ^ 22 * ↑n) ≤ ↑D - 2 ^ 63 ∧ ↑D - 2 ^ 63 ≤ 2 ^ 22 * ↑n  ⊢ ↑D ≤ 9223372036854775808 + 4194304 * ↑n ∧ 9223372036854775808 ≤ ↑D + 4194304 * ↑n -/ constructor <;> linarith [this.1, this.2]
  clear * - this m; unfold vOrigin; /-> ⊢ if vFlags (h a) % 2 = 0 then h a / 32768 + 9223090561878065152 ≤ D ∧ h a / 32768 + 9223090561878065152 ≤ 9223372036854775808 else D < h a / 32768 + 9223090561878065152 ∧ 9223372036854775808 < h a / 32768 + 9223090561878065152 -/ split_ifs at m ⊢ <;> omega
end Item

/-- What is known about the tile `X` of instance `i` whose lane is `a`. -/
structure Known (h : ℕ → ℕ) (top i a n N : ℕ) (X : ℕ → ℝ) : Prop where
  safe : Safe h top a
  norm : nrm N X ≤ val (laneOf h a)
  good : ∀ t, top ≤ t → Good h top (operand h t i a) n N X
theorem Known.mono (K : Known h top i a n N Z) (ht : top ≤ t) : Known h t i a n N Z := ⟨K.safe.mono ht, K.norm, fun _ le => (K.good _ (ht.trans le)).mono ht⟩
/-- `F` is the product, in term `k` of instance `i`, of the tiles whose lanes are `x` and `y`. -/
def Product (h : ℕ → ℕ) (top N : ℕ) (r0 r1 : ℕ → ℕ) (i k x y : ℕ) (F : ℕ → ℝ) : Prop := ∃ nx ny K X Y, ∃ R : Rows N nx ny,
  Known h top (arg (16 * i + 2 * k)) x nx (nx * K) X ∧ Known h top (arg (16 * i + (2 * k + 1))) y ny (ny * K) Y ∧
  (∀ u, (if oFlags (iOp i) k < 2 then r0 u else r1 u) = R.x u + W * R.y u) ∧ F = sgn (oFlags (iOp i) k % 2) • R.mul K X Y
def Computes (h : ℕ → ℕ) (top N : ℕ) (r0 r1 : ℕ → ℕ) (e a : ℕ) (G : ℕ → ℝ) : Prop := Fits (128 * eExp e - 17408) (nrm N G) (mant (vBound (h a))) ∧ ∀ u < N, ∀ t, top ≤ t →
  (∀ p, Near (careful h t a (r0 u) (r1 u) e p) (G u * (2 ^ (eGap e * p) / bz (128 * eExp e - 17408))) (pairs (h a))) ∧
  (offset (h a) < W → |items h t (h a) (h (a - 1)) 1 (inGroup (h a) (r0 u) (r1 u)) 0 - offset (h a) - G u / bz (128 * eExp e - 17408)| ≤ pairs (h a))
theorem Fits.add {s x y a b} (p : Fits s x a) (q : Fits s y b) : Fits s (x + y) (a + b) :=
  fun _ => by push_cast; /-> ⊢ x + y ≤ (↑a + ↑b) * bz s -/ linarith [p (by omega), q (by omega)]
theorem Fits.mono {s x y a b} (p : Fits s x a) (h : y ≤ x) (k : a ≤ b) : Fits s y b :=
  fun _ => by grw [h, p (by omega), k]; exact bz_pos.le
theorem Fits.sum {s ι} {S : Finset ι} {F : ι → ℕ → ℝ} {M : ι → ℕ} (h : ∀ i ∈ S, Fits s (nrm N (F i)) (M i)) : Fits s (nrm N (∑ i ∈ S, F i)) (∑ i ∈ S, M i) := by
  induction S using cons_induction with
  --> h : ∀ i ∈ ∅, Fits s (nrm N (F i)) (M i)  ⊢ Fits s (nrm N (∑ i ∈ ∅, F i)) (∑ i ∈ ∅, M i)
  | empty => simp [Fits]
  --> a : ι;  h✝ : a ∉ S
  --> ih : (∀ i ∈ S, Fits s (nrm N (F i)) (M i)) → Fits s (nrm N (∑ i ∈ S, F i)) (∑ i ∈ S, M i)
  --> h : ∀ i ∈ cons a S h✝, Fits s (nrm N (F i)) (M i)
  --> ⊢ Fits s (nrm N (∑ i ∈ cons a S h✝, F i)) (∑ i ∈ cons a S h✝, M i)
  | cons a S _ ih => rw [sum_cons, sum_cons]; rw [forall_mem_cons] at h; /-> h : Fits s (nrm N (F a)) (M a) ∧ ∀ x ∈ S, Fits s (nrm N (F x)) (M x)  ⊢ Fits s (nrm N (F a + ∑ x ∈ S, F x)) (M a + ∑ x ∈ S, M x) -/ exact (h.1.add (ih h.2)).mono (nrm_add rfl) le_rfl
theorem Rows.le {X Y} (hx : nrm (nx * K) X ≤ val a) (hy : nrm (ny * K) Y ≤ val b) (n) : nrm N (sgn n • R.mul K X Y) ≤ val a * val b := by
  rw [nrm_sgn]; /-> ⊢ nrm N (R.mul K X Y) ≤ val a * val b -/ exact (R.nrm_mul ..).trans (mul_le_mul hx hy nrm_nonneg val_pos.le)
theorem Rows.look {X Y} (hx : nrm (nx * K) X ≤ val a) (hy : nrm (ny * K) Y ≤ val b) (n) : Fits (-s) (nrm N (sgn n • R.mul K X Y)) (look (a + b + s)) :=
  mant_fits ((R.le hx hy n).trans (by expo))

theorem Product.item {k F fx fy} (P : Product h top N r0 r1 i k x y F) (ht : top ≤ t) (hW : top ≤ W) (ha : a < top)
    (hx : operand h t (arg (16 * i + 2 * k)) x = fx) (hy : operand h t (arg (16 * i + (2 * k + 1))) y = fy) (hn : vFlags (rd h t a) = oFlags (iOp i) k)
    (ok : productError (rd h t a) (rd h t (a - 1)) fx fy (rd h t (fx % W)) (rd h t (fy % W)) e s ≠ 18446744073709551615) :
    ∃ G, Computes h top N r0 r1 e a G ∧ Fits (-s) (nrm N (F - G)) (productError (rd h t a) (rd h t (a - 1)) fx fy (rd h t (fx % W)) (rd h t (fy % W)) e s) := by
  obtain ⟨nx, ny, K, X, Y, R, gx, gy, row, rfl⟩ := P
  --> nx ny K : ℕ;  X Y : ℕ → ℝ;  R : Rows N nx ny;  gx : Known h top (arg (16 * i + 2 * k)) x nx (nx * K) X
  --> gy : Known h top (arg (16 * i + (2 * k + 1))) y ny (ny * K) Y
  --> row : ∀ (u : ℕ), (if oFlags (iOp i) k < 2 then r0 u else r1 u) = R.x u + 4294967296 * R.y u
  --> ⊢ ∃ G, Computes h top N r0 r1 e a G ∧ Fits (-↑s) (nrm N (sgn (oFlags (iOp i) k % 2) • R.mul K X Y - G)) …
  have r {x} (hx : x < top) : rd h t x = h x := rd_eq (by omega)
  have c := guarded_ne ok
  rw [productError, if_pos c]
  --> ⊢ ∃ G, Computes h top N r0 r1 e a G ∧ Fits (-↑s) … (look (blur (fR fx) (rd h t (fx % 4294967296)) (vP (rd h t a)) + fN fy + s) + look (blur (fN fx) (rd h t (fx % 4294967296)) (vP (rd h t a)) + blur (fR fy) (rd h t (fy % 4294967296)) (vQ (rd h t a)) + s))
  simp only [← hn, r ha, r (Nat.sub_lt_of_lt (b := 1) ha)] at c row ⊢
  --> row : ∀ (u : ℕ), (if vFlags (h a) < 2 then r0 u else r1 u) = R.x u + 4294967296 * R.y u
  --> ⊢ ∃ G, Computes h top N r0 r1 e a G ∧ Fits (-↑s) (nrm N (sgn (vFlags (h a) % 2) • R.mul K X Y - G)) (look (blur (fR fx) (rd h t (fx % 4294967296)) (vP (h a)) + fN fy + s) + look (blur (fN fx) (rd h t (fx % 4294967296)) (vP (h a)) + blur (fR fy) (rd h t (fy % 4294967296)) (vQ (h a)) + s))
  obtain ⟨x2, y2, c⟩ := c
  --> x2 : 0 < fx % 4294967296;  y2 : 0 < fy % 4294967296
  obtain ⟨Bx, kx, mx⟩ := (hx ▸ gx.good t ht).block x2; obtain ⟨By, ky, my⟩ := (hy ▸ gy.good t ht).block y2
  --> Bx : Block h top (fx % 4294967296) nx;  kx : nx * eCols (h (fx % 4294967296)) = nx * K
  --> mx : Ball fx (nx * K) X (mid h (fx % 4294967296) nx (ePlanes (h (fx % 4294967296))))
  --> By : Block h top (fy % 4294967296) ny;  ky : ny * eCols (h (fy % 4294967296)) = ny * K
  --> my : Ball fy (ny * K) Y (mid h (fy % 4294967296) ny (ePlanes (h (fy % 4294967296))))
  replace kx := Nat.eq_of_mul_eq_mul_left (Nat.pos_of_lt_mul_right Bx.pos) kx; replace ky := Nat.eq_of_mul_eq_mul_left (Nat.pos_of_lt_mul_right By.pos) ky
  --> kx : eCols (h (fx % 4294967296)) = K;  ky : eCols (h (fy % 4294967296)) = K
  simp only [r Bx.lt, r By.lt, kx] at c ⊢
  --> ⊢ ∃ G, Computes h top N r0 r1 e a G ∧ Fits (-↑s) … (look (blur (fR fx) (h (fx % 4294967296)) (vP (h a)) + fN fy + s) + look (blur (fN fx) (h (fx % 4294967296)) (vP (h a)) + blur (fR fy) (h (fy % 4294967296)) (vQ (h a)) + s))
  obtain ⟨w, ab, p, q, le, c⟩ := c
  --> w : vWidth (h a) = width K;  ab : h (a - 1) = fx % 4294967296 + 4294967296 * (fy % 4294967296)
  --> p : vP (h a) ≤ ePlanes (h (fx % 4294967296));  q : vQ (h a) ≤ ePlanes (h (fy % 4294967296))
  --> le : blur (fN fx) (h (fx % 4294967296)) (vP (h a)) + blur (fN fy) (h (fy % 4294967296)) (vQ (h a)) ≤ vBound (h a) + 128 * (eExp e + 120)
  --> c : vShift (h a) = 0 ∨ h a / 2097152 % 16 = 5 ∧ vWidth (h a) < 102 ∧ vShift (h a) + eExp e + 75 = eExp (h (fx % 4294967296)) + eExp (h (fy % 4294967296)) ∧ mant (vBound (h a) + 2944 - 128 * vShift (h a)) < if vFlags (h a) % 2 = 0 then 67108864 - h a / 137438953472 else (h a / 137438953472 - 67108864) % 4294967296
  have I : Item h top a _ _ nx ny K := ⟨Bx, By, kx, ky, ha, hW, w, ab, p, q⟩
  --> I : Item h top a (fx % 4294967296) (fy % 4294967296) nx ny K
  have {b n f X p} (B : Block h top b n) (k : eCols (h b) = K) (m : Ball f (n * K) X (mid h b n (ePlanes (h b)))) (hp : p ≤ ePlanes (h b)) :
      nrm (n * K) (mid h b n p) ≤ val (blur (fN f) (h b) p) ∧ nrm (n * K) (X - mid h b n p) ≤ val (blur (fR f) (h b) p) := by
    grw [← B.blur _ hp, ← B.blur _ hp, k, ← m.mid, ← m.rad]
    --> ⊢ nrm (n * K) (mid h b n p) ≤ nrm (n * K) (mid h b n (ePlanes (h b))) + nrm (n * K) (mid h b n (ePlanes (h b)) - mid h b n p) ∧ nrm (n * K) (X - mid h b n p) ≤ nrm (n * K) (X - mid h b n (ePlanes (h b))) + nrm (n * K) (mid h b n (ePlanes (h b)) - mid h b n p)
    refine ⟨?_, nrm_add (by simp)⟩
    --> ⊢ nrm (n * K) (mid h b n p) ≤ nrm (n * K) (mid h b n (ePlanes (h b))) + nrm (n * K) (mid h b n (ePlanes (h b)) - mid h b n p)
    rw [← nrm_sgn (k := 1) (f := _ - _)]; /-> ⊢ nrm (n * K) (mid h b n p) ≤ … + nrm (n * K) (sgn 1 • …) -/ exact nrm_add (by simp [sgn])
  have ex := this Bx kx mx p; have ey := this By ky my q
  --> ex : nrm (nx * K) (mid h (fx % 4294967296) nx (vP (h a))) ≤ val (blur (fN fx) (h (fx % 4294967296)) (vP (h a))) ∧ nrm (nx * K) (X - mid h (fx % 4294967296) nx (vP (h a))) ≤ val (blur (fR fx) (h (fx % 4294967296)) (vP (h a)))
  --> ey : nrm (ny * K) (mid h (fy % 4294967296) ny (vQ (h a))) ≤ val (blur (fN fy) (h (fy % 4294967296)) (vQ (h a))) ∧ nrm (ny * K) (Y - mid h (fy % 4294967296) ny (vQ (h a))) ≤ val (blur (fR fy) (h (fy % 4294967296)) (vQ (h a)))
  have bound := (R.le ex.1 ey.1 (vFlags (h a) % 2)).trans (c := bz (vBound (h a) + (128 * eExp e - 17408))) (by clear * - le; /-> ⊢ val (blur (fN fx) (h (fx % 4294967296)) (vP (h a))) * val (blur (fN fy) (h (fy % 4294967296)) (vQ (h a))) ≤ bz (↑(vBound (h a)) + (128 * ↑(eExp e) - 17408)) -/ expo)
  --> bound : nrm N (sgn (vFlags (h a) % 2) • R.mul K (mid h (fx % 4294967296) nx (vP (h a))) (mid h (fy % 4294967296) ny (vQ (h a)))) ≤ bz (↑(vBound (h a)) + (128 * ↑(eExp e) - 17408))
  refine ⟨_, ⟨mant_fits bound, fun u hu t ht => ?_⟩,
    ((R.look ex.2 my.norm (vFlags (h a) % 2)).add (R.look ex.1 ey.2 (vFlags (h a) % 2))).mono (nrm_add ?_) le_rfl⟩
  --> ht✝ : top ≤ t✝;  hx : operand h t✝ (arg (16 * i + 2 * k)) x = fx
  --> hy : operand h t✝ (arg (16 * i + (2 * k + 1))) y = fy;  hn : vFlags (rd h t✝ a) = oFlags (iOp i) k
  --> ok : productError (rd h t✝ a) (rd h t✝ (a - 1)) fx fy (rd h t✝ (fx % 4294967296)) (rd h t✝ (fy % 4294967296)) e s ≠ 18446744073709551615
  --> r : ∀ {x : ℕ}, x < top → rd h t✝ x = h x;  u : ℕ;  hu : u < N  ⊢ (long)
  · replace row : inGroup (h a) (r0 u) (r1 u) = _ := (if_congr (by clear * -; unfold vFlags; omega) rfl rfl).trans (row u)
    --> row : inGroup (h a) (r0 u) (r1 u) = R.x u + 4294967296 * R.y u  ⊢ (long)
    simp only [careful, rd_eq (ha.trans_le ht), rd_eq (Nat.sub_lt_of_lt (ha.trans_le ht)), row]
    refine ⟨fun p => mul_assoc (sgn _) _ _ ▸ (I.slow R hu ht e p).signed _, fun lt => ?_⟩
    --> lt : offset (h a) < 4294967296
    --> ⊢ |↑(items h t (h a) (h (a - 1)) 1 (R.x u + 4294967296 * R.y u) 0) - ↑(offset (h a)) - (sgn (vFlags (h a) % 2) • R.mul K (mid h (fx % 4294967296) nx (vP (h a))) (mid h (fy % 4294967296) ny (vQ (h a)))) u / bz (128 * ↑(eExp e) - 17408)| ≤ ↑(pairs (h a))
    have z : vShift (h a) ≠ 0 := fun z => lt.ne (if_pos z)
    rw [offset, if_neg z]; refine I.items R hu ht rfl ?_ (c.resolve_left z)
    --> ⊢ |…| ≤ bz ↑(vBound (h a))
    rw [abs_div, abs_of_pos bz_pos, div_le_iff₀ bz_pos, bz_mul]; /-> ⊢ |…| ≤ bz (↑(vBound (h a)) + (128 * ↑(eExp e) - 17408)) -/ exact (le_nrm hu).trans bound
  --> ⊢ … - sgn (vFlags (h a) % 2) • R.mul K (mid h (fx % 4294967296) nx (vP (h a))) (mid h (fy % 4294967296) ny (vQ (h a))) = sgn (vFlags (h a) % 2) • R.mul K (X - mid h (fx % 4294967296) nx (vP (h a))) Y + sgn (vFlags (h a) % 2) • R.mul K (mid h (fx % 4294967296) nx (vP (h a))) (Y - mid h (fy % 4294967296) ny (vQ (h a)))
  · ext; /-> ⊢ (… - …) x✝ = (… + …) x✝ -/ simp [Rows.mul, sub_mul, mul_sub]

/-- Each computed product replaces its norm `M` by its error. -/
theorem account {s ι} {F : ι → ℕ → ℝ} {G : ℕ → ℕ → ℝ} {M : ι → ℕ} {D : ℕ → ℕ} (S : Finset ι) (c : ℕ → ι) (hF : ∀ i ∈ S, Fits s (nrm N (F i)) (M i))
    (hc : ∀ q < n, c q ∈ S ∧ ∀ r < q, c r ≠ c q) (hG : ∀ q < n, ∃ E, D q = CAP - M (c q) + E ∧ Fits s (nrm N (F (c q) - G q)) E) :
    ∃ m, Fits s (nrm N (∑ i ∈ S, F i - ∑ q ∈ range n, G q)) m ∧ m + CAP * n ≤ ∑ i ∈ S, M i + ∑ q ∈ range n, D q := by
  classical
  induction n generalizing S with
  --> hc : ∀ q < 0, c q ∈ S ∧ ∀ r < q, c r ≠ c q
  --> hG : ∀ q < 0, ∃ E, D q = 17592186044416 - M (c q) + E ∧ Fits s (nrm N (F (c q) - G q)) E
  --> ⊢ ∃ m, Fits s (nrm N (∑ i ∈ S, F i - ∑ q ∈ range 0, G q)) m ∧ m + 17592186044416 * 0 ≤ ∑ i ∈ S, M i + ∑ q ∈ range 0, D q
  | zero => exact ⟨_, by simpa using Fits.sum hF, by omega⟩
  | succ n ih =>
    --> ih : ∀ (S : Finset ι), (∀ i ∈ S, Fits s (nrm N (F i)) (M i)) → (∀ q < n, c q ∈ S ∧ ∀ r < q, c r ≠ c q) → (∀ q < n, ∃ E, D q = 17592186044416 - M (c q) + E ∧ Fits s (nrm N (F (c q) - G q)) E) → ∃ m, Fits s (nrm N (∑ i ∈ S, F i - ∑ q ∈ range n, G q)) m ∧ m + 17592186044416 * n ≤ ∑ i ∈ S, M i + ∑ q ∈ range n, D q
    --> hc : ∀ q < n + 1, c q ∈ S ∧ ∀ r < q, c r ≠ c q
    --> hG : ∀ q < n + 1, ∃ E, D q = 17592186044416 - M (c q) + E ∧ Fits s (nrm N (F (c q) - G q)) E
    --> ⊢ ∃ m, Fits s (nrm N (∑ i ∈ S, F i - ∑ q ∈ range (n + 1), G q)) m ∧ m + 17592186044416 * (n + 1) ≤ ∑ i ∈ S, M i + ∑ q ∈ range (n + 1), D q
    rw [Nat.forall_lt_succ_right] at hc hG
    --> hc : (∀ m < n, c m ∈ S ∧ ∀ r < m, c r ≠ c m) ∧ c n ∈ S ∧ ∀ r < n, c r ≠ c n
    --> hG : (∀ m < n, ∃ E, D m = 17592186044416 - M (c m) + E ∧ Fits s (nrm N (F (c m) - G m)) E) ∧ ∃ E, D n = 17592186044416 - M (c n) + E ∧ Fits s (nrm N (F (c n) - G n)) E
    obtain ⟨E, e, f⟩ := hG.2
    --> E : ℕ;  e : D n = 17592186044416 - M (c n) + E;  f : Fits s (nrm N (F (c n) - G n)) E
    simp only [← add_sum_erase _ _ hc.2.1, sum_range_succ]
    --> ⊢ ∃ m, Fits s (nrm N (F (c n) + ∑ i ∈ S.erase (c n), F i - (∑ q ∈ range n, G q + G n))) m ∧ m + 17592186044416 * (n + 1) ≤ M (c n) + ∑ i ∈ S.erase (c n), M i + (∑ q ∈ range n, D q + D n)
    obtain ⟨m, a, _⟩ := ih (S.erase (c n)) (fun i h => hF i (mem_of_mem_erase h)) (fun q h => (hc.1 q h).imp_left (mem_erase_of_ne_of_mem (hc.2.2 q h))) hG.1
    --> m : ℕ;  a : Fits s (nrm N (∑ i ∈ S.erase (c n), F i - ∑ q ∈ range n, G q)) m
    --> right✝ : m + 17592186044416 * n ≤ ∑ i ∈ S.erase (c n), M i + ∑ q ∈ range n, D q
    exact ⟨_, (f.add a).mono (nrm_add (by abel)) le_rfl, by omega⟩

/-- `Z` is term `k`: the sum of the products of the tiles in the ranges `x` and `y`. -/
def Products (h : ℕ → ℕ) (top N : ℕ) (r0 r1 : ℕ → ℕ) (i k x y : ℕ) (Z : ℕ → ℝ) : Prop := 0 < x → 0 < y → x % W ≤ y % W ∧
  ∃ F : ℕ → ℕ → ℝ, (∀ u < N, Z u = ∑ j ∈ range (x % W), F j u) ∧ ∀ j < x % W, Product h top N r0 r1 i k (x / W + j) (y / W + j) (F j)
def Sums (h : ℕ → ℕ) (top N : ℕ) (r0 r1 : ℕ → ℕ) (i key : ℕ) (X : ℕ → ℝ) : Prop := oTerms (iOp i) ≤ 8 ∧ top ≤ W ∧ ∃ Z : ℕ → ℕ → ℝ,
  (∀ k < oTerms (iOp i), Products h top N r0 r1 i k (located i (2 * k) key) (located i (2 * k + 1) key) (Z k)) ∧ X = ∑ k ∈ range (oTerms (iOp i)), Z k
theorem Sums.errors (S : Sums h top N r0 r1 i key Z) (ht : top ≤ t) (hl : l < 2 ^ 51) (hs : s < 16384) (items : ∀ q < l / W, 0 < tb ∧ l % W + 3 * q < top)
    (lt : errors h t i key s tb l e < CAP) : ∃ G : ℕ → ℕ → ℝ, Fits (-s) (nrm N (Z - ∑ q ∈ range (l / W), G q)) (errors h t i key s tb l e) ∧
      ∀ q < l / W, Computes h top N r0 r1 e (l % W + 3 * q) (G q) := by
  obtain ⟨h8, hW, Z, hZ, rfl⟩ := S
  --> h8 : oTerms (iOp i) ≤ 8;  hW : top ≤ 4294967296;  Z : ℕ → ℕ → ℝ
  --> hZ : ∀ k < oTerms (iOp i), Products h top N r0 r1 i k (located i (2 * k) key) (located i (2 * k + 1) key) (Z k)
  --> ⊢ ∃ G, Fits (-↑s) (nrm N (∑ k ∈ range (oTerms (iOp i)), Z k - ∑ q ∈ range (l / 4294967296), G q)) (TL.errors h t i key s tb l e) ∧ …
  rw [TL.errors, ite_eq_right_iff.2 fun h : l < W => by simp [Nat.div_eq_of_lt h]] at lt ⊢
  --> lt : ∑ k ∈ range (oTerms (iOp i)), term h t i key s tb k + ∑ q ∈ range (l / 4294967296), itemError h t i e s tb (l % 4294967296 + 3 * q) q - l / 4294967296 * 17592186044416 < 17592186044416
  --> ⊢ ∃ G, Fits (-↑s) … (∑ k ∈ range (oTerms (iOp i)), term h t i key s tb k + ∑ q ∈ range (l / 4294967296), itemError h t i e s tb (l % 4294967296 + 3 * q) q - l / 4294967296 * 17592186044416) ∧ …
  have terms k (hk : k < oTerms (iOp i)) := guarded_ne (show term h t i key s tb k ≠ 18446744073709551615 by have := le_sum (term h t i key s tb ·) hk; /-> this : term h t i key s tb k ≤ ∑ k ∈ range (oTerms (iOp i)), term h t i key s tb k -/ omega)
  --> terms : ∀ k < oTerms (iOp i), 0 < located i (2 * k) key ∧ 0 < located i (2 * k + 1) key ∧ (tb = 0 ∨ rd h t (tb + 2 * k) = located i (2 * k) key ∧ rd h t (tb + (2 * k + 1)) = located i (2 * k + 1) key)
  have small q (hq : q < l / W) : itemError h t i e s tb (l % W + 3 * q) q < 18446744073709551615 := by
    have := le_sum (fun q => itemError h t i e s tb (l % W + 3 * q) q) hq; /-> this : itemError h t i e s tb (l % 4294967296 + 3 * q) q ≤ ∑ k ∈ range (l / 4294967296), itemError h t i e s tb (l % 4294967296 + 3 * k) k -/ omega
  choose! le F eZ P using fun k hk => hZ k hk (terms k hk).1 (terms k hk).2.1
  --> le : ∀ k < oTerms (iOp i), located i (2 * k) key % 4294967296 ≤ located i (2 * k + 1) key % 4294967296
  --> F : ℕ → ℕ → ℕ → ℝ
  --> eZ : ∀ k < oTerms (iOp i), ∀ u < N, Z k u = ∑ j ∈ range (located i (2 * k) key % 4294967296), F k j u
  --> P : ∀ k < oTerms (iOp i), ∀ j < located i (2 * k) key % 4294967296, Product h top N r0 r1 i k (located i (2 * k) key / 4294967296 + j) (located i (2 * k + 1) key / 4294967296 + j) (F k j)
  let c q := rd h t (l % W + 3 * q - 2)
  let M k j := look (laneOf h (located i (2 * k) key / W + j) + laneOf h (located i (2 * k + 1) key / W + j) + s)
  have hc q hq := guarded_ne (small q hq).ne
  have tab q hq := (terms _ (hc q hq).1).2.2.resolve_left (items q hq).1.ne'
  --> tab : ∀ q < l / 4294967296, rd h t (tb + 2 * cTerm (rd h t (l % 4294967296 + 3 * q - 2))) = located i (2 * cTerm (rd h t (l % 4294967296 + 3 * q - 2))) key ∧ rd h t (tb + (2 * cTerm (rd h t (l % 4294967296 + 3 * q - 2)) + 1)) = located i (2 * cTerm (rd h t (l % 4294967296 + 3 * q - 2)) + 1) key
  have inside q hq := (hc q hq).2.1.trans_eq (congrArg (· % W) (tab q hq).1)
  --> inside : ∀ q < l / 4294967296, cPlace (rd h t (l % 4294967296 + 3 * q - 2)) < located i (2 * cTerm (rd h t (l % 4294967296 + 3 * q - 2))) key % 4294967296
  have safe {k x y F} : Product h top N r0 r1 i k x y F → Safe h t x ∧ Safe h t y := fun ⟨_, _, _, _, _, _, a, b, _⟩ => ⟨a.safe.mono ht, b.safe.mono ht⟩
  have this q (hq : q < l / W) : ∃ G, Computes h top N r0 r1 e (l % W + 3 * q) G ∧
      ∃ E, itemError h t i e s tb (l % W + 3 * q) q = CAP - M (cTerm (c q)) (cPlace (c q)) + E ∧ Fits (-s) (nrm N (F (cTerm (c q)) (cPlace (c q)) - G)) E := by
    have := small q hq; have k := (hc q hq).1; specialize P _ k _ (inside q hq)
    --> this : itemError h t i e s tb (l % 4294967296 + 3 * q) q < 18446744073709551615
    --> k : cTerm (rd h t (l % 4294967296 + 3 * q - 2)) < oTerms (iOp i)
    rw [itemError, if_pos (hc q hq)] at this ⊢; simp only [tab q hq, (safe P).1.lane, (safe P).2.lane] at this ⊢
    obtain ⟨G, a, b⟩ := P.item ht hW (items q hq).2 rfl rfl ((hc q hq).2.2.2.trans (by apply congrArg₂ oFlags <;> omega)) (Nat.lt_of_add_left_lt this).ne
    --> G : ℕ → ℝ;  a : Computes h top N r0 r1 e (l % 4294967296 + 3 * q) G  ⊢ (long)
    exact ⟨G, a, _, rfl, b⟩
  choose! G hG hE using this
  --> G : ℕ → ℕ → ℝ;  hG : ∀ q < l / 4294967296, Computes h top N r0 r1 e (l % 4294967296 + 3 * q) (G q)
  --> hE : ∀ q < l / 4294967296, ∃ E, itemError h t i e s tb (l % 4294967296 + 3 * q) q = 17592186044416 - M (cTerm (c q)) (cPlace (c q)) + E ∧ Fits (-↑s) (nrm N (F (cTerm (c q)) (cPlace (c q)) - G q)) E
  refine ⟨G, ?_, hG⟩
  --> ⊢ Fits (-↑s) (nrm N (∑ k ∈ range (oTerms (iOp i)), Z k - ∑ q ∈ range (l / 4294967296), G q)) (∑ k ∈ range (oTerms (iOp i)), term h t i key s tb k + ∑ q ∈ range (l / 4294967296), itemError h t i e s tb (l % 4294967296 + 3 * q) q - l / 4294967296 * 17592186044416)
  have := account (F := fun x => F x.1 x.2) (M := fun x => M x.1 x.2)
    ((range (oTerms (iOp i))).sigma fun k => range (located i (2 * k) key % W)) (fun q => ⟨cTerm (c q), cPlace (c q)⟩) (fun x hx => ?_) (fun q hq => ⟨?_, fun r hr => ?_⟩) hE
  --> this : ∃ m, Fits (-↑s) (nrm N (∑ i ∈ (range (oTerms (iOp i))).sigma fun k => range (located i (2 * k) key % 4294967296), F i.fst i.snd - ∑ q ∈ range (l / 4294967296), G q)) m ∧ m + 17592186044416 * (l / 4294967296) ≤ ∑ i ∈ (range (oTerms (iOp i))).sigma fun k => range (located i (2 * k) key % 4294967296), M i.fst i.snd + ∑ q ∈ range (l / 4294967296), …
  · obtain ⟨m, this, sum⟩ := this
    --> m : ℕ
    --> this : Fits (-↑s) (nrm N (∑ i ∈ (range (oTerms (iOp i))).sigma fun k => range (located i (2 * k) key % 4294967296), F i.fst i.snd - ∑ q ∈ range (l / 4294967296), G q)) m
    --> sum : m + 17592186044416 * (l / 4294967296) ≤ ∑ i ∈ (range (oTerms (iOp i))).sigma fun k => range (located i (2 * k) key % 4294967296), M i.fst i.snd + ∑ q ∈ range (l / 4294967296), itemError h t i e s tb (l % 4294967296 + 3 * q) q
    refine this.mono (nrm_congr fun u hu => ?_).le ((Nat.le_sub_of_add_le sum).trans ?_)
    --> u : ℕ;  hu : u < N
    --> ⊢ … u = (∑ i ∈ (range (oTerms (iOp i))).sigma fun k => range (located i (2 * k) key % 4294967296), F i.fst i.snd - ∑ q ∈ range (l / 4294967296), G q) u
    · simpa [sum_sigma] using sum_congr rfl fun k hk => eZ k (mem_range.1 hk) u hu
    --> ⊢ ∑ i ∈ (range (oTerms (iOp i))).sigma fun k => range (located i (2 * k) key % 4294967296), M i.fst i.snd + … - 17592186044416 * (l / 4294967296) ≤ ∑ k ∈ range (oTerms (iOp i)), term h t i key s tb k + ∑ q ∈ range (l / 4294967296), itemError h t i e s tb (l % 4294967296 + 3 * q) q - l / 4294967296 * 17592186044416
    · rw [sum_sigma, mul_comm CAP]; gcongr ∑ k ∈ _, ?_ + _ - _ with k hk
      --> k : ℕ;  hk : k ∈ range (oTerms (iOp i))
      --> ⊢ ∑ s ∈ range (located i (2 * k) key % 4294967296), M ⟨k, s⟩.fst ⟨k, s⟩.snd ≤ term h t i key s tb k
      rw [mem_range] at hk
      --> hk : k < oTerms (iOp i)
      exact (dense_ge hs (le k hk) fun j hj => safe (P k hk j hj)).trans (if_pos (terms k hk)).ge
  --> x : (_ : ℕ) × ℕ
  --> hx : x ∈ (range (oTerms (iOp i))).sigma fun k => range (located i (2 * k) key % 4294967296)
  --> ⊢ Fits (-↑s) (nrm N (F x.fst x.snd)) (M x.fst x.snd)
  · simp at hx
    --> hx : x.fst < oTerms (iOp i) ∧ x.snd < located i (2 * x.fst) key % 4294967296
    obtain ⟨_, _, K, X, Y, R, gx, gy, -, e⟩ := P _ hx.1 _ hx.2
    --> lt : … + ∑ q ∈ range (l / 4294967296), itemError h t i e✝ s tb (l % 4294967296 + 3 * q) q - l / 4294967296 * 17592186044416 < 17592186044416
    --> small : ∀ q < l / 4294967296, itemError h t i e✝ s tb (l % 4294967296 + 3 * q) q < 18446744073709551615
    --> hG : ∀ q < l / 4294967296, Computes h top N r0 r1 e✝ (l % 4294967296 + 3 * q) (G q)
    --> hE : ∀ q < l / 4294967296, ∃ E, itemError h t i e✝ s tb (l % 4294967296 + 3 * q) q = … ∧ …;  K : ℕ
    --> X Y : ℕ → ℝ;  R : Rows N w✝¹ w✝
    --> gx : Known h top (arg (16 * i + 2 * x.fst)) (located i (2 * x.fst) key / 4294967296 + x.snd) w✝¹ (w✝¹ * K) X
    --> gy : Known h top (arg (16 * i + (2 * x.fst + 1))) (located i (2 * x.fst + 1) key / 4294967296 + x.snd) w✝ (w✝ * K) Y
    --> e : F x.fst x.snd = sgn (oFlags (iOp i) x.fst % 2) • R.mul K X Y
    rw [e]; /-> ⊢ Fits (-↑s) (nrm N (sgn (oFlags (iOp i) x.fst % 2) • R.mul K X Y)) (M x.fst x.snd) -/ exact R.look gx.norm gy.norm _
  --> q : ℕ;  hq : q < l / 4294967296
  --> ⊢ ⟨cTerm (c q), cPlace (c q)⟩ ∈ (range (oTerms (iOp i))).sigma fun k => range (located i (2 * k) key % 4294967296)
  · simpa using ⟨(hc q hq).1, inside q hq⟩
  --> q : ℕ;  hq : q < l / 4294967296;  r : ℕ;  hr : r < q
  --> ⊢ ⟨cTerm (c r), cPlace (c r)⟩ ≠ ⟨cTerm (c q), cPlace (c q)⟩
  · suffices c r / W < c q / W by simp [cTerm, cPlace]; /-> this : c r / 4294967296 < c q / 4294967296  ⊢ c r / 2305843009213693952 = c q / 2305843009213693952 → ¬c r / 4294967296 % 536870912 = c q / 4294967296 % 536870912 -/ omega
    have step q (hq : q + 1 < l / W) : c q / W < c (q + 1) / W := by
      convert (hc _ hq).2.2.1.resolve_left q.succ_ne_zero using 2; /-> ⊢ c q = rd h t (l % 4294967296 + 3 * (q + 1) - 5) -/ exact congrArg (rd h t) (by omega)
    induction hr with
    --> hq : r.succ < l / 4294967296  ⊢ c r / 4294967296 < c r.succ / 4294967296
    | refl => exact step _ hq
    --> a✝ : r.succ.le m✝;  ih : m✝ < l / 4294967296 → c r / 4294967296 < c m✝ / 4294967296
    --> hq : m✝.succ < l / 4294967296  ⊢ c r / 4294967296 < c m✝.succ / 4294967296
    | step _ ih => exact (ih (by omega)).trans (step _ hq)
theorem Sums.radius (S : Sums h top N r0 r1 i key Z) (ht : top ≤ t) (hl : l < 2 ^ 51) (hs : s < 16384) (items : ∀ q < l / W, 0 < tb ∧ l % W + 3 * q < top)
    (ok : radius h t i key s tb l e < H) : ∃ G : ℕ → ℕ → ℝ, nrm N (Z - ∑ q ∈ range (l / W), G q) ≤ val (radius h t i key s tb l e) ∧
      ∀ q < l / W, Computes h top N r0 r1 e (l % W + 3 * q) (G q) := by
  obtain ⟨s, eq, hs⟩ : ∃ r, TL.radius h t i key s tb l e = attempt h t i key r tb l e ∧ r < 16384 := by
    simp only [TL.radius, retry]; /-> ⊢ ∃ r, (if attempt h t i key s tb l e < 65536 then attempt h t i key s tb l e else attempt h t i key (s - 2560 - 2560 * ∑ k ∈ range ((s - 2560) / 2560 + 1), attempt h t i key (s - 2560 - 2560 * k) tb l e / 65536) tb l e) = attempt h t i key r tb l e ∧ r < 16384 -/ split_ifs <;> exact ⟨_, rfl, by omega⟩
  --> ⊢ ∃ G, … ≤ val (TL.radius h t i key s✝ tb l e) ∧ …
  rw [eq] at ok ⊢
  --> ok : attempt h t i key s tb l e < 65536  ⊢ ∃ G, … ≤ val (attempt h t i key s tb l e) ∧ …
  have lt := guarded_ne ok.ne
  --> lt : TL.errors h t i key s tb l e < 17592186044416
  rw [attempt, if_pos lt]
  --> ⊢ ∃ G, … ≤ val (lg (TL.errors h t i key s tb l e) + 16384 - s) ∧ …
  exact (S.errors ht hl hs items lt).imp fun _ => .imp_left (·.le lt)
theorem Sums.dot {M} (S : Sums h b N r0 r1 i key Z) (R : Rounds h b N r0 r1 M) (ht : b ≤ t) (hs : s < 16384) (hg : h (b - 1) % 16 < 8)
    (ok : dotRadius h t i key s b (h b) (h (b - 2)) < H) : nrm N (Z - M) ≤ val (dotRadius h t i key s b (h b) (h (b - 2))) := by
  have c := guarded_ne ok.ne
  --> c : 0 < h (b - 2) % 4294967296 - (2 + oHead (iOp i)) ∧ h (b - 2) % 4294967296 + 3 * (h (b - 2) / 4294967296) ≤ b ∧ h (b - 2) < 2251799813685248 ∧ (rd h t (b - 3) % 4294967296 = 0 ∨ 2147483648 ≤ rd h t (b - 3) % 4294967296 ∧ offsets h t (h (b - 2)) + rd h t (b - 3) % 4294967296 = 4294967296)
  rw [dotRadius, if_pos c] at ok ⊢
  --> ok : rounding (h b) (slackOf h t (h (b - 2))) (∑ q ∈ range (h (b - 2) / 4294967296), mant (vBound (rd h t (h (b - 2) % 4294967296 + 3 * q)))) (TL.radius h t i key s (h (b - 2) % 4294967296 - (2 + oHead (iOp i))) (h (b - 2)) (h b)) < 65536
  --> ⊢ nrm N (Z - M) ≤ val (rounding (h b) (slackOf h t (h (b - 2))) (∑ q ∈ range (h (b - 2) / 4294967296), mant (vBound (rd h t (h (b - 2) % 4294967296 + 3 * q)))) (TL.radius h t i key s (h (b - 2) % 4294967296 - (2 + oHead (iOp i))) (h (b - 2)) (h b)))
  obtain ⟨G, hr, hG⟩ := S.radius ht c.2.2.1 hs (by omega) (guarded_ne ok.ne).1
  --> G : ℕ → ℕ → ℝ
  --> hr : nrm N (Z - ∑ q ∈ range (h (b - 2) / 4294967296), G q) ≤ val (TL.radius h t i key s (h (b - 2) % 4294967296 - (2 + oHead (iOp i))) (h (b - 2)) (h b))
  --> hG : ∀ q < h (b - 2) / 4294967296, Computes h b N r0 r1 (h b) (h (b - 2) % 4294967296 + 3 * q) (G q)
  refine R.rounding ok hr (.sum fun q hq => ?_) fun small u hu p t' x ht' e => ?_
  --> q : ℕ;  hq : q ∈ range (h (b - 2) / 4294967296)
  --> ⊢ Fits (128 * ↑(eExp (h b)) - 17408) (nrm N (G q)) (mant (vBound (rd h t (h (b - 2) % 4294967296 + 3 * q))))
  · rw [mem_range] at hq; rw [rd_eq (by omega)]; /-> hq : q < h (b - 2) / 4294967296  ⊢ Fits (128 * ↑(eExp (h b)) - 17408) (nrm N (G q)) (mant (vBound (h (h (b - 2) % 4294967296 + 3 * q)))) -/ exact (hG q hq).1
  --> small : ∀ u < N, |(∑ q ∈ range (h (b - 2) / 4294967296), G q) u / bz (128 * ↑(eExp (h b)) - 17408)| + ↑(slackOf h t (h (b - 2))) + 128 < 2147483648
  --> u : ℕ;  hu : u < N;  p t' x : ℕ;  ht' : b < t';  e : Total h t' b N r0 r1 u p x
  --> ⊢ Near x ((∑ q ∈ range (h (b - 2) / 4294967296), G q) u * (2 ^ (eGap (h b) * p) / bz (128 * ↑(eExp (h b)) - 17408))) (slackOf h t (h (b - 2)))
  have a q (_ : q < h (b - 2) / W) : itemAt (h (b - 2)) q = h (b - 2) % W + 3 * q := by rw [itemAt, atLeast_eq] <;> omega
  obtain ⟨⟨-, B⟩, rfl, e⟩ | rfl := e; swap
  --> ⊢ Near (if h (b - 1) % 16 < 8 then ∑ q ∈ range (h (b - 2) / 4294967296), careful h t' (itemAt (h (b - 2)) q) (r0 u) (r1 u) (h b) p else load (h (b - 2) % 4294967296) (h (b - 2) / 4294967296) (r0 u) (h b) p) … (slackOf h t (h (b - 2)))
  · rw [if_pos hg, Finset.sum_apply, sum_mul]
    --> ⊢ Near (∑ q ∈ range (h (b - 2) / 4294967296), …) (∑ i ∈ range (h (b - 2) / 4294967296), G i u * …) (slackOf h t (h (b - 2)))
    exact .sum fun q hq => by rw [a q hq, rd_eq (by omega)]; /-> q : ℕ;  hq : q < h (b - 2) / 4294967296  ⊢ Near (careful h t' (h (b - 2) % 4294967296 + 3 * q) (r0 u) (r1 u) (h b) p) (G q u * …) (pairs (h (h (b - 2) % 4294967296 + 3 * q))) -/ exact ((hG q hq).2 u hu _ ht'.le).1 p
  --> B : 0 < h (b - 3) % 4294967296
  --> e : (∀ u < N, quick h t' b (r0 u) (r1 u) < 4294967296) → x = quick h t' b (r0 u) (r1 u) + h (b - 3) % 4294967296
  --> ⊢ Near x (… * (2 ^ (eGap (h b) * 0) / bz (128 * ↑(eExp (h b)) - 17408))) (slackOf h t (h (b - 2)))
  rw [rd_eq (by omega)] at c
  --> c : … ∧ … ∧ h (b - 2) < 2251799813685248 ∧ (h (b - 3) % 4294967296 = 0 ∨ 2147483648 ≤ h (b - 3) % 4294967296 ∧ offsets h t (h (b - 2)) + h (b - 3) % 4294967296 = 4294967296)
  have B := c.2.2.2.resolve_left B.ne'
  --> B : 2147483648 ≤ h (b - 3) % 4294967296 ∧ offsets h t (h (b - 2)) + h (b - 3) % 4294967296 = 4294967296
  have near u (hu : u < N) : |quick h t' b (r0 u) (r1 u) - offsets h t (h (b - 2)) - (∑ q ∈ range (h (b - 2) / W), G q) u / bz (128 * eExp (h b) - 17408)| ≤ slackOf h t (h (b - 2)) := by
    simp only [quick, grouped, offsets, slackOf, Nat.cast_sum, Finset.sum_apply, sum_div, ← sum_sub_distrib]
    --> ⊢ |∑ x ∈ range (h (b - 2) / 4294967296), (↑(eitherAt h t' (h (b - 2)) x 1 (r0 u) 0 (r1 u) 0) - ↑(offset (rd h t (h (b - 2) % 4294967296 + 3 * x))) - G x u / bz (128 * ↑(eExp (h b)) - 17408))| ≤ ∑ x ∈ range (h (b - 2) / 4294967296), ↑(pairs (rd h t (h (b - 2) % 4294967296 + 3 * x)))
    refine (abs_sum_le_sum_abs ..).trans (sum_le_sum fun q hq => ?_)
    --> q : ℕ;  hq : q ∈ range (h (b - 2) / 4294967296)
    --> ⊢ |↑(eitherAt h t' (h (b - 2)) q 1 (r0 u) 0 (r1 u) 0) - ↑(offset (rd h t (h (b - 2) % 4294967296 + 3 * q))) - G q u / bz (128 * ↑(eExp (h b)) - 17408)| ≤ ↑(pairs (rd h t (h (b - 2) % 4294967296 + 3 * q)))
    rw [mem_range] at hq
    --> hq : q < h (b - 2) / 4294967296
    have : _ ≤ offsets h t (h (b - 2)) := le_sum _ hq
    --> this : offset (rd h t (h (b - 2) % 4294967296 + 3 * q)) ≤ offsets h t (h (b - 2))
    simp (disch := omega) only [eitherAt, a, rd_eq] at this ⊢
    --> this : offset (h (h (b - 2) % 4294967296 + 3 * q)) ≤ offsets h t (h (b - 2))
    --> ⊢ |↑(items h t' (h (h (b - 2) % 4294967296 + 3 * q)) (h (h (b - 2) % 4294967296 + 3 * q - 1)) 1 (inGroup (h (h (b - 2) % 4294967296 + 3 * q)) (r0 u) (r1 u)) (inGroup (h (h (b - 2) % 4294967296 + 3 * q)) 0 0)) - ↑(offset (h (h (b - 2) % 4294967296 + 3 * q))) - …| ≤ ↑(pairs (h (h (b - 2) % 4294967296 + 3 * q)))
    rw [show inGroup _ 0 0 = 0 from ite_self _]; /-> ⊢ |↑(items h t' … … 1 … 0) - … - …| ≤ … -/ exact ((hG q hq).2 u hu _ ht'.le).2 (by omega)
  rw [e fun u hu => by rify at B ⊢; /-> hu✝ : u✝ < N;  e : (∀ u < N, quick h t' b (r0 u) (r1 u) < 4294967296) → x = quick h t' b (r0 u✝) (r1 u✝) + h (b - 3) % 4294967296;  B : 2147483648 ≤ ↑(↑(h (b - 3)) % 4294967296) ∧ ↑(offsets h t (h (b - 2))) + ↑(↑(h (b - 3)) % 4294967296) = 4294967296  ⊢ ↑(quick h t' b (r0 u) (r1 u)) < 4294967296 -/ linarith [le_of_abs_le (near u hu), (le_abs_self _).trans_lt (lt_sub_iff_add_lt.2 (lt_sub_iff_add_lt.2 (small u hu))), B.1, B.2]]
  --> ⊢ Near (quick h t' b (r0 u) (r1 u) + h (b - 3) % 4294967296) … (slackOf h t (h (b - 2)))
  exact ⟨quick h t' b (r0 u) (r1 u) - offsets h t (h (b - 2)), by omega, by simpa [div_eq_mul_inv] using near u hu⟩
end TL
end

section -- TL.Sem
/-! What it means for an op to compute a tensor, and the ops that are sums of products. -/
set_option maxHeartbeats 200000
namespace TL
open Finset
noncomputable section
variable [VM] {h : ℕ → ℕ} {o x y : Op} {X Y Z : List ℕ → ℝ} {T C : Tile} {i t key k n q s a b : ℕ} {V : ℕ → ℝ}

def Below (x : ℝ) (r : ℕ) : Prop := r < 32768 → x ≤ val r
theorem Below.min {x} (B : Below x s) : Below x (min s 32768) := fun _ => (B (by omega)).trans (val_mono (by omega))
theorem Below.packed {x v} (le : ∀ j, v j ≤ 32768) (B : Below x (v (k % 4))) : Below x (quarter (packed v) k) := by
  rwa [quarter_packed fun j _ => (le j).trans_lt (by simp)]
theorem Below.unknown {x} : Below x (quarter 9223512776490647552 k) := .packed (fun _ => le_rfl) (by simp [Below])
theorem Inst.known {N} (I : Inst h i) (hk : iLo i + k < iHi i) (G : ∀ t, region i 8 ≤ t → Good h (region i 7) (TL.operand h t i (iFin i + k)) n N V)
    (B : ∀ t, region i 8 ≤ t → Below (nrm N V) (quarter (if oMode (iOp i) < 3 then merged h t i (k / 4) (iHi i - iLo i) else mapped h t i (k / 4) (oMode (iOp i))) k)) :
    Known h (region i 9) i (iFin i + k) n N V := by
  have S := I.safe (a := iFin i + k) (by omega) (by omega)
  --> S : Safe h (region i 9) (iFin i + k)
  have := I.ok.2.1; have := S.1
  --> this✝ : i < 16777216 ∧ region i 10 < 4294967296 ∧ iFin i = 4 * region i 8 ∧ iEnd i + 8 ≤ 4 * region i 9
  --> this : (iFin i + k) / 4 + 1 < region i 9
  refine ⟨S, (?_ : Below _ _) ((S.lt 0 four_pos).trans (by simp)), fun t ht => ?_⟩
  --> ⊢ Below (nrm N V) (laneOf h (iFin i + k))
  · rw [laneOf, quarterOf, I.word (k := k / 4) 8 (by omega) (Nat.lt_of_succ_lt this), ← quarter_mod, show (iFin i + k) % 4 = k % 4 by omega, quarter_mod, lanes, if_neg (by omega : ¬iHi i - iLo i ≤ _)]
    --> ⊢ Below (nrm N V) (quarter (if 8 = 7 then finish h ((iFin i + k) / 4) i (k / 4) else if 8 = 9 then rowWord h ((iFin i + k) / 4) i (k / 4) else if 8 = 2 then sieve h ((iFin i + k) / 4) i (k / 4) else if oMode (iOp i) < 3 then merged h ((iFin i + k) / 4) i (k / 4) (iHi i - iLo i) else mapped h ((iFin i + k) / 4) i (k / 4) (oMode (iOp i))) k)
    exact B _ (by omega)
  --> t : ℕ;  ht : region i 9 ≤ t  ⊢ Good h (region i 9) (operand h t i (iFin i + k)) n N V
  · exact (G t ((I.le 8 9).trans ht)).mono (I.le 7 9)

def Law (o : Op) (X : List ℕ → ℝ) : Prop := ∀ T : Tile, T.map (·.1) = o.legs → ∀ I ∈ cells T, X I ≠ 0 → o.Allows T
abbrev tn (X : List ℕ → ℝ) (T : Tile) : ℝ := nrm (tvol T) (X ∘ idx T)
structure Told (o : Op) : Prop extends o.Ok where
  run : Run
structure Sem (o : Op) (X : List ℕ → ℝ) : Prop extends Told o where
  law : Law o X
  good : ∀ {h i a T}, Inst h i → iOp i = o.id → o.At i a T → Known h (region i 9) i a (tvol (T.take o.rows)) (tvol T) (X ∘ idx T)
theorem Sem.congr (S : Sem o X) (Y : List ℕ → ℝ) (e : ∀ I, X I = Y I) : Sem o Y := funext e ▸ S

theorem Op.mem (e : o.tiles[k]? = some T) : T.map (·.1) = o.legs ∧ Valid T ∧ o.Allows T := mem_enum.1 (List.mem_of_getElem? e)
/-- `T` is tile `k` of the instance `i` of `o`. -/
structure Word (h : ℕ → ℕ) (o : Op) (i k : ℕ) (T : Tile) : Prop extends Inst h i, o.Ok where
  op : iOp i = o.id
  place : o.tiles[iLo i + k]? = some T
abbrev Op.rowOf (o : Op) (T : Tile) (f u : ℕ) := row T (o.left f) u + W * row T (o.right f) u
/-- What each mode has to show about the entries `V` of a tile. -/
structure Duty (h : ℕ → ℕ) (o : Op) (i key : ℕ) (T : Tile) (V : ℕ → ℝ) : Prop where
  sums : o.mode ≠ 1 → ∀ top, region i 0 ≤ top → top ≤ W → Sums h top (tvol T) (o.rowOf T 0) (o.rowOf T 2) i key V
  absent : o.mode = 1 → Below (nrm (tvol T) V) (fN (source i key))
  present : o.mode = 1 → ∀ {b M}, Rounds h b (tvol T) (o.rowOf T 0) (o.rowOf T 2) M → ¬h (b - 1) % 16 < 8 →
    loadRadius i key (h b) (h (b - 2)) < H → nrm (tvol T) (V - M) ≤ val (loadRadius i key (h b) (h (b - 2)))

namespace Word
variable (w : Word h o i k T)
include w
theorem fst : T.map (·.1) = o.legs := (Op.mem w.place).1
theorem length : T.length = o.legs.length := by simp [← w.fst]
theorem picks {s} (hT : T = tileAt o.legs key) (hs : Short T.length s) : Picks (pack 8 s) key (sel s T) :=
  picks_sel w.short.1 (w.length ▸ hs) (by rw [hT]) fun _ h => (Op.mem w.place).2.1 _ (mem_sel hs.2 h)
theorem arg_op (hk : q < 2 * o.n) (hx : oArg o.id q = x.id) : iOp (arg (16 * i + q)) = x.id := by
  rw [(w.args (by rwa [w.op, w.n])).2.1, w.op, hx]
theorem operand (S : Sem x X) (hk : q < 2 * o.n) (hx : oArg o.id q = x.id) (hm : o.mode ≠ 1) (ht : region i 0 ≤ t) (p : x.At (arg (16 * i + q)) a C) :
    Known h t (arg (16 * i + q)) a (tvol (C.take x.rows)) (tvol C) (X ∘ idx C) := by
  obtain ⟨J, le⟩ := w.arg (k := q) (by rwa [w.op, w.n]) (by rwa [w.op, w.mode])
  --> J : Inst h (arg (16 * i + q));  le : region (arg (16 * i + q)) 10 ≤ region i 0
  have := w.checked
  --> this : Checked
  exact (S.good J (w.arg_op hk hx) p).mono ((J.le 9 10).trans (by omega))
theorem strides (hm : o.mode < 3) (hT : T = tileAt o.legs key) (g : h (b - 1) % W = o.rows + 8 * (o.mode % 2) + 16 * (oStrides o.id - o.legs.length))
    (e : ∀ j < oStrides o.id, h (b - 4 - j) = strideWord o.id key (if j < o.legs.length then 0 else 2) (if j < o.legs.length then j else j - o.legs.length)) :
    Strides h b (tvol (T.take o.rows)) (tvol T) (o.rowOf T 0) (o.rowOf T 2) := by
  intro u hu t ht
  --> u : ℕ;  hu : u < tvol T;  t : ℕ;  ht : b < t
  --> ⊢ rowAt h t b 0 (u % tvol (List.take o.rows T)) (u / tvol (List.take o.rows T)) = o.rowOf T 0 u ∧ rowAt h t b (h (b - 1) % 4294967296 / 16) (u % tvol (List.take o.rows T)) (u / tvol (List.take o.rows T)) = o.rowOf T 2 u
  have := w.rows_le.trans w.short.1
  --> this : o.rows ≤ 6
  obtain ⟨c0, c1, same⟩ := w.covers (by omega)
  --> c0 : Covers o.legs.length o.sx o.sy;  c1 : Covers o.legs.length o.su o.sv
  --> same : o.mode ≠ 2 → o.su = o.sx ∧ o.sv = o.sy
  have s j (hj : j < 4) : TL.sels (4 * o.id + j) = oSel o.id j := by apply congrArg₂ oSel <;> omega
  have : o.legs.length ≤ oStrides o.id := by rw [oStrides, w.rank]; /-> ⊢ o.legs.length ≤ if oMode o.id = 2 then 2 * o.legs.length else o.legs.length -/ split <;> omega
  simp only [rowAt, show h (b - 1) % 8 = o.rows by omega]
  --> ⊢ decode h t (b - 4 - 0) (u % tvol (List.take o.rows T)) + decode h t (b - 4 - 0 - o.rows) (u / tvol (List.take o.rows T)) = o.rowOf T 0 u ∧ decode h t (b - 4 - h (b - 1) % 4294967296 / 16) (u % tvol (List.take o.rows T)) + decode h t (b - 4 - h (b - 1) % 4294967296 / 16 - o.rows) (u / tvol (List.take o.rows T)) = o.rowOf T 2 u
  have := w.decode (h := h) (t := t) (a := b - 4) (z := 0) c0 ((s 0 four_pos).trans w.sels.1) (by simp [s, w.sels]) hT hu fun j hj => by rw [rd_eq, e, if_pos, if_pos] <;> omega
  --> this : decode h t (b - 4) (u % tvol (List.take o.rows T)) + decode h t (b - 4 - o.rows) (u / tvol (List.take o.rows T)) = row T o.sx u + 4294967296 * row T o.sy u
  refine ⟨this, ?_⟩
  --> ⊢ decode h t (b - 4 - h (b - 1) % 4294967296 / 16) (u % tvol (List.take o.rows T)) + decode h t (b - 4 - h (b - 1) % 4294967296 / 16 - o.rows) (u / tvol (List.take o.rows T)) = o.rowOf T 2 u
  rw [oStrides, w.mode, w.rank] at g e; split_ifs at g e with two
  --> two : o.mode = 2
  --> g : h (b - 1) % 4294967296 = o.rows + 8 * (o.mode % 2) + 16 * (2 * o.legs.length - o.legs.length)
  --> e : ∀ j < 2 * o.legs.length, …
  · refine w.decode (z := 2) (sx := o.su) (sy := o.sv) c1 (by simp [s, w.sels]) (by simp [s, w.sels]) hT hu fun j hj => ?_
    --> j : ℕ;  hj : j < o.legs.length
    --> ⊢ rd h t (b - 4 - h (b - 1) % 4294967296 / 16 - j) = strideWord o.id key 2 j
    rw [rd_eq, Nat.sub_sub, show h (b - 1) % W / 16 = o.legs.length by omega, e, if_neg, if_neg, Nat.add_sub_cancel_left] <;> omega
  --> two : ¬o.mode = 2
  --> g : h (b - 1) % 4294967296 = o.rows + 8 * (o.mode % 2) + 16 * (o.legs.length - o.legs.length)
  --> e : ∀ j < o.legs.length, …
  · simpa [show h (b - 1) % W / 16 = 0 by omega, Op.rowOf, Op.left, Op.right, same two]

variable (hm : o.mode < 3) (D : ∀ {key}, T = tileAt o.legs key → Duty h o i key T V)
include hm D
theorem present (hT : T = tileAt o.legs (h (region i 4 + 3 * q + 1))) (hq : region i 4 + 3 * q + 1 < region i 6) (ht : region i 7 ≤ t) (hs : s < 16384) :
    Good h (region i 7) (present h t i q (h (region i 4 + 3 * q + 1)) s b) (tvol (T.take o.rows)) (tvol T) V := by
  have := w.checked; have := (w.le 7 10).trans_lt w.ok.2.1.2.1; have := w.le 0 6
  --> this✝¹ : Checked;  this✝ : region i 7 < 4294967296;  this : region i 0 ≤ region i 6
  refine (eq_or_ne _ BAD).elim (fun e => by rw [show TL.present .. = _ from e]; exact .bad) fun ok => ?_
  --> ok : TL.present h t i q (h (region i 4 + 3 * q + 1)) s b ≠ 9223372036854775808
  have c := guarded_ne ok
  rw [TL.present, if_pos c] at ok ⊢
  have b0 : b ≠ 0 := by omega
  simp only [ite_eq_left_iff, b0, imp_false, not_not, w.op, w.mode] at c ok ⊢
  obtain ⟨shape, _, lo, hi, own⟩ := c
  --> shape : shapeBad o.id (h (region i 4 + 3 * q + 1)) (rd h t b) (rd h t (b - 1)) = 0
  --> left✝ : 16 < region i 6;  lo : region i 6 ≤ b - (3 + oStrides o.id)
  --> hi : (if o.mode = 2 ∧ ePlanes (rd h t b) = 1 then b else b + rd h t (b - 1) / 4294967296 * ePlanes (rd h t b) * width (eCols (rd h t b))) < region i 7
  --> own : ∑ x ∈ range ((if o.mode = 2 ∧ ePlanes (rd h t b) = 1 then b else b + rd h t (b - 1) / 4294967296 * ePlanes (rd h t b) * width (eCols (rd h t b))) / 8 + 1 - (b - (3 + oStrides o.id)) / 8), ownerBad h t (((4294967296 + region i 5 - region i 6 / 8) % 4294967296 + ((b - (3 + oStrides o.id)) / 8 + x)) % 4294967296) (region i 6) (b + 4294967296 * q) = 0
  --> ⊢ (long)
  generalize el : (if o.mode = 2 ∧ ePlanes (rd h t b) = 1 then b else _) = last at hi own
  --> last : ℕ
  --> el : (if o.mode = 2 ∧ ePlanes (rd h t b) = 1 then b else b + rd h t (b - 1) / 4294967296 * ePlanes (rd h t b) * width (eCols (rd h t b))) = last
  --> hi : last < region i 7;  own : ∑ x ∈ range (last / 8 + 1 - (b - (3 + oStrides o.id)) / 8), … = 0
  --> ⊢ (long)
  have lt : b ≤ last ∧ b < t := by split at el <;> omega
  replace shape := of_ite shape
  simp only [rd_eq lt.2, rd_eq (Nat.sub_lt_of_lt lt.2), w.vol, w.vol_rows, ← hT, w.mode, w.rows, w.rank] at shape el ok ⊢
  --> shape : h (b - 1) / 4294967296 = tvol (List.take o.rows T) ∧ h (b - 1) / 4294967296 * eCols (h b) = tvol T ∧ eCols (h b) ≤ 16384 ∧ 12 ≤ eGap (h b) ∧ 0 < ePlanes (h b) ∧ lg (h (b - 1) / 4294967296 * eCols (h b)) ≤ 2 * eRoot (h b) ∧ h (b - 1) % 4294967296 = o.rows + 8 * (o.mode % 2) + 16 * (oStrides o.id - o.legs.length)
  --> el : (if o.mode = 2 ∧ ePlanes (h b) = 1 then b else b + h (b - 1) / 4294967296 * ePlanes (h b) * width (eCols (h b))) = last
  --> ok : result (if o.mode = 2 ∧ ePlanes (h b) = 1 then unstored h t b (h b) (h (b - 1)) (h (b - 2)) (h (b - 3)) else measure h t b (h b) (h (b - 1) / 4294967296)) (if o.mode = 1 then loadRadius i (h (region i 4 + 3 * q + 1)) (h b) (h (b - 2)) else dotRadius h t i (h (region i 4 + 3 * q + 1)) s b (h b) (h (b - 2))) (if o.mode = 2 ∧ ePlanes (h b) = 1 then 0 else b) ≠ 9223372036854775808
  --> ⊢ Good h (region i 7) (result (if o.mode = 2 ∧ ePlanes (h b) = 1 then unstored h t b (h b) (h (b - 1)) (h (b - 2)) (h (b - 3)) else measure h t b (h b) (h (b - 1) / 4294967296)) (if o.mode = 1 then loadRadius i (h (region i 4 + 3 * q + 1)) (h b) (h (b - 2)) else dotRadius h t i (h (region i 4 + 3 * q + 1)) s b (h b) (h (b - 2))) (if o.mode = 2 ∧ ePlanes (h b) = 1 then 0 else b)) (tvol (List.take o.rows T)) (tvol T) V
  obtain ⟨hn, size, c1, c2, c3, c4, g⟩ := shape
  --> hn : h (b - 1) / 4294967296 = tvol (List.take o.rows T)
  --> size : h (b - 1) / 4294967296 * eCols (h b) = tvol T;  c1 : eCols (h b) ≤ 16384;  c2 : 12 ≤ eGap (h b)
  --> c3 : 0 < ePlanes (h b);  c4 : lg (h (b - 1) / 4294967296 * eCols (h b)) ≤ 2 * eRoot (h b)
  --> g : h (b - 1) % 4294967296 = o.rows + 8 * (o.mode % 2) + 16 * (oStrides o.id - o.legs.length)
  replace own x (_ : b - (3 + oStrides o.id) ≤ x ∧ x ≤ last) := w.block (t := x) (b := b) (q := q) (by omega) (by omega) (by omega) <| by
    --> x : ℕ;  x✝ : b - (3 + oStrides o.id) ≤ x ∧ x ≤ last
    --> ⊢ rd h x (((4294967296 + region i 5 - region i 6 / 8) % 4294967296 + x / 8) % 4294967296) = b + 4294967296 * q
    obtain ⟨p, q⟩ := of_ite (sum_eq_zero_iff.1 own (x / 8 - (b - (3 + oStrides o.id)) / 8) (mem_range.2 (by omega)))
    --> hT : T = tileAt o.legs (h (region i 4 + 3 * q✝ + 1));  hq : region i 4 + 3 * q✝ + 1 < region i 6
    --> own : ∑ x ∈ …, ownerBad h t … (region i 6) (b + 4294967296 * q✝) = 0
    --> ok : result … (if o.mode = 1 then loadRadius i (h (region i 4 + 3 * q✝ + 1)) (h b) (h (b - 2)) else dotRadius h t i (h (region i 4 + 3 * q✝ + 1)) s b (h b) (h (b - 2))) … ≠ 9223372036854775808
    --> p : ((4294967296 + region i 5 - region i 6 / 8) % 4294967296 + ((b - (3 + oStrides o.id)) / 8 + (x / 8 - (b - (3 + oStrides o.id)) / 8))) % 4294967296 < region i 6
    --> q : rd h t (((4294967296 + region i 5 - region i 6 / 8) % 4294967296 + ((b - (3 + oStrides o.id)) / 8 + (x / 8 - (b - (3 + oStrides o.id)) / 8))) % 4294967296) = b + 4294967296 * q✝
    --> ⊢ rd h x (((4294967296 + region i 5 - region i 6 / 8) % 4294967296 + x / 8) % 4294967296) = b + 4294967296 * q✝
    rwa [rd_eq (p.trans (by omega)), ← rd_eq (h := h) (t := x) (p.trans_le (by omega)), Nat.add_sub_cancel' (by omega)] at q
  --> own : ∀ (x : ℕ), b - (3 + oStrides o.id) ≤ x ∧ x ≤ last → (b < x → h x = cell h x b) ∧ ∀ j < oStrides (iOp i) % 16, b - x = 4 + j → h x = strideAt h x i q j
  have : oStrides o.id < 16 := by have := w.short.1; rw [oStrides, w.rank]; /-> this : o.legs.length ≤ 6  ⊢ (if oMode o.id = 2 then 2 * o.legs.length else o.legs.length) < 16 -/ split <;> omega
  have S := w.strides hm hT g fun j hj => by rw [(own _ (by omega)).2 j (by rw [w.op]; omega) (by omega), strideAt, rd_eq (by omega), w.op, w.rank]
  --> S : Strides h b (tvol (List.take o.rows T)) (tvol T) (o.rowOf T 0) (o.rowOf T 2)
  have := w.rows_le.trans w.short.1
  --> this : o.rows ≤ 6
  obtain ⟨m, r, eb, ball⟩ := result_spec ok
  --> m : (if o.mode = 2 ∧ ePlanes (h b) = 1 then unstored h t b (h b) (h (b - 1)) (h (b - 2)) (h (b - 3)) else measure h t b (h b) (h (b - 1) / 4294967296)) < 65536
  --> r : (if o.mode = 1 then loadRadius i (h (region i 4 + 3 * q + 1)) (h b) (h (b - 2)) else dotRadius h t i (h (region i 4 + 3 * q + 1)) s b (h b) (h (b - 2))) < 65536
  --> eb : result (if o.mode = 2 ∧ ePlanes (h b) = 1 then unstored h t b (h b) (h (b - 1)) (h (b - 2)) (h (b - 3)) else measure h t b (h b) (h (b - 1) / 4294967296)) (if o.mode = 1 then loadRadius i (h (region i 4 + 3 * q + 1)) (h b) (h (b - 2)) else dotRadius h t i (h (region i 4 + 3 * q + 1)) s b (h b) (h (b - 2))) (if o.mode = 2 ∧ ePlanes (h b) = 1 then 0 else b) % 4294967296 = if o.mode = 2 ∧ ePlanes (h b) = 1 then 0 else b
  replace ball {M} le (R : Rounds h b (tvol T) (o.rowOf T 0) (o.rowOf T 2) M) := @ball (tvol T) V M le <| by
    --> M : ℕ → ℝ
    --> le : nrm (tvol T) M ≤ val (if o.mode = 2 ∧ ePlanes (h b) = 1 then unstored h t b (h b) (h (b - 1)) (h (b - 2)) (h (b - 3)) else measure h t b (h b) (h (b - 1) / 4294967296))
    --> R : Rounds h b (tvol T) (o.rowOf T 0) (o.rowOf T 2) M  ⊢ nrm (tvol T) (V - M) ≤ val …
    split_ifs at r ⊢ with one
    --> one : o.mode = 1;  r : loadRadius i (h (region i 4 + 3 * q + 1)) (h b) (h (b - 2)) < 65536
    --> ⊢ nrm (tvol T) (V - M) ≤ val (loadRadius i (h (region i 4 + 3 * q + 1)) (h b) (h (b - 2)))
    exacts [(D hT).present one R (by omega) r, ((D hT).sums one b (by omega) (by omega)).dot R lt.2.le hs (by omega) r]
  rw [← hn, ← size] at S ⊢; rw [← size] at ball; clear ok r
  --> S : Strides h b (h (b - 1) / 4294967296) (h (b - 1) / 4294967296 * eCols (h b)) (o.rowOf T 0) (o.rowOf T 2)
  --> ⊢ Good h (region i 7) … (h (b - 1) / 4294967296) (h (b - 1) / 4294967296 * eCols (h b)) V
  generalize result .. = f at *
  --> f : ℕ;  eb : f % 4294967296 = if o.mode = 2 ∧ ePlanes (h b) = 1 then 0 else b
  --> ball : ∀ {M : ℕ → ℝ}, nrm (h (b - 1) / 4294967296 * eCols (h b)) M ≤ val (if o.mode = 2 ∧ ePlanes (h b) = 1 then unstored h t b (h b) (h (b - 1)) (h (b - 2)) (h (b - 3)) else measure h t b (h b) (h (b - 1) / 4294967296)) → Rounds h b (h (b - 1) / 4294967296 * eCols (h b)) (o.rowOf T 0) (o.rowOf T 2) M → Ball f (h (b - 1) / 4294967296 * eCols (h b)) V M
  --> ⊢ Good h (region i 7) f (h (b - 1) / 4294967296) (h (b - 1) / 4294967296 * eCols (h b)) V
  split_ifs at m eb el ball with c
  --> c : o.mode = 2 ∧ ePlanes (h b) = 1
  --> m : unstored h t b (h b) (h (b - 1)) (h (b - 2)) (h (b - 3)) < 65536;  eb : f % 4294967296 = 0
  --> el : b = last
  --> ball : ∀ {M : ℕ → ℝ}, … ≤ val (unstored h t b (h b) (h (b - 1)) (h (b - 2)) (h (b - 3))) → …
  · obtain ⟨M, le, R⟩ := Strides.unstored rfl lt.2 S (by omega) c2 c.2 c4
    --> M : ℕ → ℝ
    --> le : nrm (h (b - 1) / 4294967296 * eCols (h b)) M ≤ val (unstored h t b (h b) (h (b - 1)) (h (b - 2)) (h (b - 3)))
    --> R : Rounds h b (h (b - 1) / 4294967296 * eCols (h b)) (o.rowOf T 0) (o.rowOf T 2) M
    exact ⟨fun _ => (ball le R).norm, by omega⟩
  --> c : ¬(o.mode = 2 ∧ ePlanes (h b) = 1);  m : measure h t b (h b) (h (b - 1) / 4294967296) < 65536
  --> eb : f % 4294967296 = b;  el : b + h (b - 1) / 4294967296 * ePlanes (h b) * width (eCols (h b)) = last
  --> ball : ∀ {M : ℕ → ℝ}, … ≤ val (measure h t b (h b) (h (b - 1) / 4294967296)) → …
  have B : Block h (region i 7) b _ := ⟨by omega, rfl, size ▸ w.pos w.fst (Op.mem w.place).2.1, c1, c2, c3, c4, by omega, fun x a _ => (own x (by omega)).1 a⟩
  --> B : Block h (region i 7) b (h (b - 1) / 4294967296)
  have := ball (B.measure ht m) (B.rounds S)
  --> this : Ball f (h (b - 1) / 4294967296 * eCols (h b)) V (mid h b (h (b - 1) / 4294967296) (ePlanes (h b)))
  exact ⟨fun _ => this.norm, fun _ => by rw [eb]; /-> x✝ : 0 < f % 4294967296  ⊢ Block h (region i 7) b (h (b - 1) / 4294967296) ∧ h (b - 1) / 4294967296 * eCols (h b) = h (b - 1) / 4294967296 * eCols (h b) ∧ Ball f … V (mid h b (h (b - 1) / 4294967296) (ePlanes (h b))) -/ exact ⟨B, rfl, this⟩⟩
theorem final (t) (ht : region i 8 ≤ t) : Good h (region i 7) (TL.operand h t i (iFin i + k)) (tvol (T.take o.rows)) (tvol T) V := by
  have := w.checked; have := w.le 5 6; have := w.le 6 7
  --> this✝¹ : Checked;  this✝ : region i 5 ≤ region i 6;  this : region i 6 ≤ region i 7
  have scale {x} : planScale x < 16384 := by unfold planScale; /-> ⊢ x / 4398046511104 % 512 * 32 < 16384 -/ omega
  unfold TL.operand; extract_lets k' z r q a; clear_value q
  --> k' z r q a : ℕ
  --> ⊢ Good h (region i 7) (if a < region i 8 ∧ (if z = 0 then q else rd h t (r + 3 * q)) = k' then rd h t a else 9223372036854775808) (tvol (List.take o.rows T)) (tvol T) V
  by_cases c : a < region i 8 ∧ (if z = 0 then q else rd h t (r + 3 * q)) = k'; swap; rw [if_neg c]; /-> c : ¬(a < region i 8 ∧ (if z = 0 then q else rd h t (r + 3 * q)) = k')  ⊢ Good h (region i 7) 9223372036854775808 (tvol (List.take o.rows T)) (tvol T) V -/ exact .bad
  --> c : a < region i 8 ∧ (if z = 0 then q else rd h t (r + 3 * q)) = k'
  rw [if_pos c, rd_eq (by omega), w.word 7 rfl c.1, if_pos rfl, finish, w.op, w.mode]
  split; /-> h✝ : iCount i ≤ q ∨ region i 5 ≤ region i 4 + 3 * q + 2 ∨ keyBad o.id (rd h (region i 7 + q) (min (region i 4 + 3 * q) (region i 7 + q - 3) + 1)) (iLo i + number h (region i 7 + q) i q) ≠ 0  ⊢ Good h (region i 7) 9223372036854775808 (tvol (List.take o.rows T)) (tvol T) V -/ exact .bad
  --> h✝ : ¬(iCount i ≤ q ∨ region i 5 ≤ region i 4 + 3 * q + 2 ∨ keyBad o.id (rd h (region i 7 + q) (min (region i 4 + 3 * q) (region i 7 + q - 3) + 1)) (iLo i + number h (region i 7 + q) i q) ≠ 0)
  --> ⊢ (long)
  rename_i ok; push Not at ok
  --> ok : q < iCount i ∧ region i 4 + 3 * q + 2 < region i 5 ∧ keyBad o.id (rd h (region i 7 + q) (min (region i 4 + 3 * q) (region i 7 + q - 3) + 1)) (iLo i + number h (region i 7 + q) i q) = 0
  --> ⊢ (long)
  rw [min_eq_left (by omega), rd_eq (x := _ + 1) (by omega : region i 4 + 3 * q + 1 < _)] at ok ⊢
  --> ok : q < iCount i ∧ region i 4 + 3 * q + 2 < region i 5 ∧ keyBad o.id (h (region i 4 + 3 * q + 1)) … = 0
  --> ⊢ (long)
  have hT := (w.tile ok.2.2).2
  --> hT : o.tiles[iLo i + number h (region i 7 + q) i q]? = some (tileAt o.legs (h (region i 4 + 3 * q + 1)))
  --> ⊢ (long)
  have : number h (region i 7 + q) i q = k := by rw [number]; rw [rd_eq (by omega)] at c ⊢; unfold sieved r at *; /-> c : a < region i 8 ∧ (if z = 0 then q else h (region i 4 + 3 * q)) = k'  ⊢ (if region i 2 < region i 3 then h (region i 4 + 3 * q) else q) = k -/ split_ifs at c ⊢ <;> omega
  rw [this, w.place, Option.some_inj] at hT
  --> hT : T = tileAt o.legs (h (region i 4 + 3 * q + 1))  ⊢ (long)
  split; /-> h✝ : planPlanes (rd h (region i 7 + q) (region i 4 + 3 * q + 2)) ≠ 0  ⊢ Good h (region i 7) (TL.present h (region i 7 + q) i q (h (region i 4 + 3 * q + 1)) (planScale (rd h (region i 7 + q) (region i 4 + 3 * q + 2))) (rd h (region i 7 + q) (region i 5 + planEnd (rd h (region i 7 + q) (region i 4 + 3 * q + 2)) - 1) % 4294967296)) (tvol (List.take o.rows T)) (tvol T) V -/ exact w.present hm D hT (by omega) (by omega) scale
  --> h✝ : ¬planPlanes (rd h (region i 7 + q) (region i 4 + 3 * q + 2)) ≠ 0
  --> ⊢ Good h (region i 7) (absent (if o.mode = 1 then fN (source i (h (region i 4 + 3 * q + 1))) else radius h (region i 7 + q) i (h (region i 4 + 3 * q + 1)) (planScale (rd h (region i 7 + q) (region i 4 + 3 * q + 2))) 0 0 0)) (tvol (List.take o.rows T)) (tvol T) V
  refine .absent ?_; split; /-> h✝ : o.mode = 1  ⊢ … < 32768 → nrm (tvol T) V ≤ val (fN (source i (h (region i 4 + 3 * q + 1)))) -/ exact (D hT).absent ‹_›
  --> h✝ : ¬o.mode = 1
  --> ⊢ … < 32768 → nrm (tvol T) V ≤ val (radius h (region i 7 + q) i (h (region i 4 + 3 * q + 1)) (planScale (rd h (region i 7 + q) (region i 4 + 3 * q + 2))) 0 0 0)
  intro _
  --> a✝ : radius h (region i 7 + q) i (h (region i 4 + 3 * q + 1)) (planScale (rd h (region i 7 + q) (region i 4 + 3 * q + 2))) 0 0 0 < 32768
  simpa using (((D hT).sums ‹_› _ (w.le 0 7) ((w.le 7 10).trans w.ok.2.1.2.1.le)).radius (l := 0) le_self_add (by simp) scale (by simp) (lt_trans ‹_› (by simp))).choose_spec.1
theorem sieve (S : sieved i) (ht : region i 0 ≤ t) : Below (nrm (tvol T) V) (quarter (sieve h t i (k / 4)) k) := by
  have := w.checked
  --> this : Checked
  unfold TL.sieve; extract_lets _ head; clear_value head; rw [sum_packed]
  --> head : ℕ
  --> ⊢ Below (nrm (tvol T) V) (quarter (packed fun j => siftTile h t i n✝ n2✝ n3✝ e✝ (p✝ + j) head (rd h t (b✝ + j))) k)
  refine .packed (fun j => by rw [siftTile]; split_ifs <;> simp) fun ok => ?_
  --> ok : siftTile h t i n✝ n2✝ n3✝ e✝ (p✝ + k % 4) head (rd h t (b✝ + k % 4)) < 32768
  --> ⊢ nrm (tvol T) V ≤ val (siftTile h t i n✝ n2✝ n3✝ e✝ (p✝ + k % 4) head (rd h t (b✝ + k % 4)))
  generalize rd .. = x at ok ⊢
  --> x : ℕ;  ok : siftTile h t i n✝ n2✝ n3✝ e✝ (p✝ + k % 4) head x < 32768
  --> ⊢ nrm (tvol T) V ≤ val (siftTile h t i n✝ n2✝ n3✝ e✝ (p✝ + k % 4) head x)
  have lt := guarded_ne ok.ne; have c := guarded_ne lt.ne; have c0 := guarded_ne c.1.pos.ne'
  --> c : x % 1024 < n2✝ ∧ x / 1024 % 1024 < n3✝ ∧ down (down e✝ (x % 1024)) (x / 1024 % 1024) / 4294967296 = p✝ + k % 4 ∧ edge (down (down e✝ (x % 1024)) (x / 1024 % 1024) % 4294967296) = 1
  --> c0 : head % 1024 < oTiles (4 * o✝) ∧ head / 1024 % 1024 < oTiles (4 * o✝ + 1)
  revert ok; rw [siftTile, if_pos lt]
  refine Below.min fun _ => ?_
  obtain ⟨key, e⟩ : ∃ key, ∀ j < 6, lane key j = [head % 1024, head / 1024 % 1024, x % 1024, x / 1024 % 1024].getD j 0 := ⟨_, fun _ => lane_horner (by simp [Nat.mod_lt])⟩
  obtain ⟨rank, one, -⟩ := w.ok.2.2.2.2.1.resolve_left (· S)
  --> rank : oRank (iOp i) = 4;  one : oMode (iOp i) ≠ 1  ⊢ (long)
  have small j (_ : j < 4) : lane key j < oTiles (4 * iOp i + j) := by rw [e j (by omega)]; interval_cases j; /-> x✝ : 0 < 4  ⊢ [head % 1024, head / 1024 % 1024, x % 1024, x / 1024 % 1024].getD 0 0 < oTiles (4 * iOp i + 0) -/ exacts [c0.1, c0.2, c.1.trans_eq (if_pos c0), c.2.1]
  have f : walk (oRoot (iOp i)) (oAll (iOp i)) key = down (down (down (down (oRoot (iOp i)) (lane key 0)) (lane key 1)) (lane key 2)) (lane key 3) := by rw [oAll, rank]; /-> ⊢ walk (oRoot (iOp i)) (219345 % 8 ^ 4) key = … -/ rfl
  simp [e] at f; rw [w.op] at rank one
  --> rank : oRank o.id = 4;  one : oMode o.id ≠ 1
  --> f : … = down (down (down (down (oRoot (iOp i)) (head % 1024)) (head / 1024 % 1024)) (x % 1024)) (x / 1024 % 1024)
  --> ⊢ (long)
  have a := w.walk_all (w.toOk.picks (w.valid rank (w.op ▸ small))) fst_tileAt
  --> a : (edge (walk (oRoot o.id) (oAll o.id) key % 4294967296) = 1 ↔ o.Allows (tileAt o.legs key)) ∧ (o.Allows (tileAt o.legs key) → o.tiles[walk (oRoot o.id) (oAll o.id) key / 4294967296]? = some (tileAt o.legs key))
  --> ⊢ (long)
  rw [← w.op, f] at a
  --> a : (edge (down (down (down (down (oRoot (iOp i)) (head % 1024)) (head / 1024 % 1024)) (x % 1024)) (x / 1024 % 1024) % 4294967296) = 1 ↔ o.Allows (tileAt o.legs key)) ∧ (o.Allows (tileAt o.legs key) → o.tiles[down (down (down (down (oRoot (iOp i)) (head % 1024)) (head / 1024 % 1024)) (x % 1024)) (x / 1024 % 1024) / 4294967296]? = some (tileAt o.legs key))
  --> ⊢ (long)
  have hT := a.2 (a.1.1 c.2.2.2)
  --> hT : o.tiles[down (down (down (down (oRoot (iOp i)) (head % 1024)) (head / 1024 % 1024)) (x % 1024)) (x / 1024 % 1024) / 4294967296]? = some (tileAt o.legs key)
  --> ⊢ (long)
  rw [c.2.2.1.trans (by omega : _ = iLo i + k), w.place, Option.some_inj] at hT
  --> hT : T = tileAt o.legs key  ⊢ (long)
  have U := (D hT).sums (w.mode ▸ one) _ le_rfl ((w.le 0 10).trans w.ok.2.1.2.1.le)
  --> U : Sums h (region i 0) (tvol T) (o.rowOf T 0) (o.rowOf T 2) i key V  ⊢ (long)
  have hc : min (head / 1048576 % 4096 - x / 1048576) 511 * 32 < 16384 := by omega
  have le := w.sift S ht small hc U.1 ((if_pos c).trans (by simp only [e, Nat.reduceLT]; rfl)) lt
  obtain ⟨_, F, -⟩ := U.errors ht (by simp) hc (by simp) (le.trans_lt lt)
  --> w✝ : ℕ → ℕ → ℝ
  --> F : Fits (-↑(min (head / 1048576 % 4096 - x / 1048576) 511 * 32)) (nrm (tvol T) (V - ∑ q ∈ range (0 / 4294967296), w✝ q)) (errors h t i key (min (head / 1048576 % 4096 - x / 1048576) 511 * 32) 0 0 0)
  --> ⊢ (long)
  exact ((F.mono (by simp) le).le lt).trans (val_mono (by unfold lg; omega))
end Word

theorem Sem.intro (ho : Told o) (hm : o.mode < 3) (law : Law o X) (D : ∀ {h i k T}, Word h o i k T → ∀ {key}, T = tileAt o.legs key → Duty h o i key T (X ∘ idx T)) : Sem o X := by
  refine ⟨ho, law, ?_⟩
  --> ⊢ ∀ {h : ℕ → ℕ} {i a : ℕ} {T : Tile}, Inst h i → iOp i = o.id → o.At i a T → Known h (region i 9) i a (tvol (List.take o.rows T)) (tvol T) (X ∘ idx T)
  rintro h i _ T I op ⟨k, hk, rfl, place⟩
  --> h : ℕ → ℕ;  i : ℕ;  T : Tile;  I : Inst h i;  op : iOp i = o.id;  k : ℕ;  hk : iLo i + k < iHi i
  --> place : o.tiles[iLo i + k]? = some T
  --> ⊢ Known h (region i 9) i (iFin i + k) (tvol (List.take o.rows T)) (tvol T) (X ∘ idx T)
  have w : Word h o i k T := { I, ho with op, place }
  have G := w.final hm (D w)
  --> G : ∀ (t : ℕ), region i 8 ≤ t → Good h (region i 7) (operand h t i (iFin i + k)) (tvol (List.take o.rows T)) (tvol T) (X ∘ idx T)
  refine I.known hk G fun t ht => ?_
  --> t : ℕ;  ht : region i 8 ≤ t
  --> ⊢ Below (nrm (tvol T) (X ∘ idx T)) (quarter (if oMode (iOp i) < 3 then merged h t i (k / 4) (iHi i - iLo i) else mapped h t i (k / 4) (oMode (iOp i))) k)
  rw [op, ho.mode, if_pos hm]; unfold merged; extract_lets a x
  --> a x : ℕ
  --> ⊢ Below (nrm (tvol T) (X ∘ idx T)) (quarter (if unknowns x = 0 then x else ∑ j ∈ range 4, pw (16 * j) * resolved h t i (4 * (k / 4) + j) (iHi i - iLo i) (quarter x j)) k)
  have B : Below (tn X T) (quarter x k) := by
    unfold x; split; swap; /-> h✝ : ¬a < region i 3  ⊢ Below (tn X T) (quarter 9223512776490647552 k) -/ exact .unknown
    --> h✝ : a < region i 3  ⊢ Below (tn X T) (quarter (rd h t a) k)
    have := I.le 3 8; have := I.le 0 2
    --> this✝ : region i 3 ≤ region i 8;  this : region i 0 ≤ region i 2
    rw [rd_eq (by omega), I.word 2 rfl ‹_›, lanes, if_neg (by omega : ¬iHi i - iLo i ≤ _)]
    --> ⊢ Below (tn X T) (quarter (if 2 = 7 then finish h (region i 2 + k / 4) i (k / 4) else if 2 = 9 then rowWord h (region i 2 + k / 4) i (k / 4) else if 2 = 2 then sieve h (region i 2 + k / 4) i (k / 4) else if oMode (iOp i) < 3 then merged h (region i 2 + k / 4) i (k / 4) (iHi i - iLo i) else mapped h (region i 2 + k / 4) i (k / 4) (oMode (iOp i))) k)
    exact w.sieve hm (D w) (by omega) (by omega)
  split; /-> h✝ : unknowns x = 0  ⊢ Below (nrm (tvol T) (X ∘ idx T)) (quarter x k) -/ exact B
  --> h✝ : ¬unknowns x = 0  ⊢ Below (nrm (tvol T) (X ∘ idx T)) (quarter (∑ j ∈ range 4, …) k)
  rw [sum_packed]; refine .packed (fun _ => by unfold resolved; split_ifs <;> omega) ?_
  --> ⊢ Below (nrm (tvol T) (X ∘ idx T)) (resolved h t i (4 * (k / 4) + k % 4) (iHi i - iLo i) (quarter x (k % 4)))
  rw [quarter_mod, Nat.div_add_mod, resolved]; split_ifs
  --> h✝ : quarter x k < 32768  ⊢ Below (nrm (tvol T) (X ∘ idx T)) (quarter x k)
  exacts [B, .min (G t ht).norm, by omega]
theorem fst_sel {s L} (hT : T.map (·.1) = L) (hs : Short L.length s) : (sel s T).map (·.1) = sel s L := by
  subst hT; /-> hs : Short (List.map (fun x => x.1) T).length s  ⊢ List.map (fun x => x.1) (sel s T) = sel s (List.map (fun x => x.1) T) -/ exact map_sel _ (by simpa using hs.2)

abbrev Op.Fit (o x y : Op) (α β : ℤ) (f neg : ℕ) : Prop := f < 4 ∧ f % 2 = neg ∧ x.legs = sel (o.left f) o.legs ++ x.cols ∧ y.legs = sel (o.right f) o.legs ++ x.cols ∧
  x.rows = (o.left f).length ∧ y.rows = (o.right f).length ∧ o.Joins x y f α β ∧ (α ≠ 0 ∧ β ≠ 0 ∨ x.cols = [] ∧ (β ≠ 0 ∨ o.right f = [] ∧ y.q = 0))
/-- Term `k` of `o` is `±Z`. -/
def Term (o : Op) (k neg : ℕ) (Z : List ℕ → ℝ) : Prop := o.Ok → o.mode = 0 ∨ o.mode = 2 → k < o.n → Law o Z ∧
  ∀ {h i p key T top}, Word h o i p T → T = tileAt o.legs key → region i 0 ≤ top →
    Products h top (tvol T) (o.rowOf T 0) (o.rowOf T 2) i k (located i (2 * k) key) (located i (2 * k + 1) key) fun u => sgn neg * Z (idx T u)
set_option synthInstance.maxSize 999 in
def Op.fit (o x y : Op) (α β : ℤ) (f neg : ℕ) : Bool := o.Fit x y α β f neg
theorem Term.mul {neg} (Sx : Sem x X) (Sy : Sem y Y) (α β f) (told : termBad o.id k f x.id y.id = 0) (fit : o.fit x y α β f neg) :
    Term o k neg fun I => sumOver x.cols fun J => X (sel (o.left f) I ++ J) * Y (sel (o.right f) I ++ J) := by
  intro ho hm hk
  --> ho : o.Ok;  hm : o.mode = 0 ∨ o.mode = 2;  hk : k < o.n
  --> ⊢ (Law o …) ∧ ∀ {h : ℕ → ℕ} {i p key : ℕ} {T : Tile} {top : ℕ}, Word h o i p T → T = tileAt o.legs key → region i 0 ≤ top → Products h top (tvol T) (o.rowOf T 0) (o.rowOf T 2) i k (located i (2 * k) key) (located i (2 * k + 1) key) fun u => sgn neg * (fun I => sumOver x.cols fun J => X (sel (o.left f) I ++ J) * Y (sel (o.right f) I ++ J)) (idx T u)
  have := ho.checked
  --> this : Checked
  obtain ⟨hf, ax, ay⟩ := of_ite told
  --> hf : oFlags o.id k = f;  ax : oArg o.id (2 * k) = x.id;  ay : oArg o.id (2 * k + 1) = y.id
  obtain ⟨lt, rfl, lx, ly, rx, ry, joins, cases⟩ := @of_decide_eq_true _ (_) fit
  --> lt : f < 4;  fit : o.fit x y α β f (f % 2) = true;  lx : x.legs = sel (o.left f) o.legs ++ x.cols
  --> ly : y.legs = sel (o.right f) o.legs ++ x.cols;  rx : x.rows = (o.left f).length
  --> ry : y.rows = (o.right f).length;  joins : o.Joins x y f α β
  --> cases : α ≠ 0 ∧ β ≠ 0 ∨ x.cols = [] ∧ (β ≠ 0 ∨ o.right f = [] ∧ y.q = 0)
  --> ⊢ … ∧ ∀ {h : ℕ → ℕ} {i p key : ℕ} {T : Tile} {top : ℕ}, Word h o i p T → T = tileAt o.legs key → region i 0 ≤ top → Products h top (tvol T) (o.rowOf T 0) (o.rowOf T 2) i k (located i (2 * k) key) (located i (2 * k + 1) key) fun u => sgn (f % 2) * …
  have cov := ho.group (by omega) f
  --> cov : Covers o.legs.length (o.left f) (o.right f)
  have known l (h : l ∈ x.cols) := Sx.known l (List.mem_of_mem_drop h)
  --> known : ∀ l ∈ x.cols, l < nLegs
  have sum {T : Tile} {I} (hT : T.map (·.1) = o.legs) (hI : I ∈ cells T) :=
    sum_full (P := (x.Allows <| sel (o.left f) T ++ ·)) (f := fun J => X (sel (o.left f) I ++ J) * Y (sel (o.right f) I ++ J)) known fun C hC J hJ ne =>
      Sx.law _ (by rw [List.map_append, hC, fst_sel hT cov.1, ← lx]) _ (box_append (box_sel hI (by simpa [← hT] using cov.1.2)) hJ) (left_ne_zero_of_mul ne)
  --> sum : ∀ {T : Tile} {I : List ℕ}, List.map (fun x => x.1) T = o.legs → I ∈ cells T → ∑ I_1 ∈ full x.cols, X (sel (o.left f) I ++ I_1) * Y (sel (o.right f) I ++ I_1) = ∑ p ∈ range (enum x.cols fun x_1 => x.Allows (sel (o.left f) T ++ x_1)).length, ∑ I_1 ∈ cells ((enum x.cols fun x_1 => x.Allows (sel (o.left f) T ++ x_1)).getD p []), X (sel (o.left f) I ++ I_1) * Y (sel (o.right f) I ++ I_1)
  have eq {T C : Tile} (hT : T.map (·.1) = o.legs) (hC : C.map (·.1) = x.cols) := joins.eq (T := T) (C := C) cov (by simp [← hT]) (by simp [← hC])
  --> eq : ∀ {T C : Tile}, List.map (fun x => x.1) T = o.legs → List.map (fun x => x.1) C = x.cols → charge o.cs T - o.q = α • (charge x.cs (sel (o.left f) T ++ C) - x.q) + β • (charge y.cs (sel (o.right f) T ++ C) - y.q)
  simp only [sumOver_eq]
  --> ⊢ (Law o fun I => ∑ J ∈ full x.cols, …) ∧ ∀ {h : ℕ → ℕ} {i p key : ℕ} {T : Tile} {top : ℕ}, Word h o i p T → T = tileAt o.legs key → region i 0 ≤ top → Products h top (tvol T) (o.rowOf T 0) (o.rowOf T 2) i k (located i (2 * k) key) (located i (2 * k + 1) key) fun u => sgn (f % 2) * ∑ J ∈ full x.cols, X (sel (o.left f) (idx T u) ++ J) * Y (sel (o.right f) (idx T u) ++ J)
  refine ⟨fun T hT I hI ne => ?_, @fun h i p key T top w hT le x0 y0 => ?_⟩
  --> T : Tile;  hT : List.map (fun x => x.1) T = o.legs;  I : List ℕ;  hI : I ∈ cells T
  --> ne : (fun I => ∑ J ∈ full x.cols, X (sel (o.left f) I ++ J) * Y (sel (o.right f) I ++ J)) I ≠ 0
  --> ⊢ o.Allows T
  · obtain ⟨J, hJ, ne⟩ := exists_ne_zero_of_sum_ne_zero ne
    --> J : List ℕ;  hJ : J ∈ full x.cols;  ne : X (sel (o.left f) I ++ J) * Y (sel (o.right f) I ++ J) ≠ 0
    obtain ⟨hC, hJ⟩ := (mem_cells known).2 ⟨hJ, rfl⟩
    --> hC : List.map (fun x => x.1) (tileOf x.cols J) = x.cols;  hJ : J ∈ cells (tileOf x.cols J)
    have {z Z s} (S : Sem z Z) (hs : Short o.legs.length s) (l : z.legs = sel s o.legs ++ x.cols) :=
      S.law _ (by rw [List.map_append, hC, fst_sel hT hs, ← l]) _ (box_append (box_sel (s := s) hI (by simpa [← hT] using hs.2)) hJ)
    --> this : ∀ {z : Op} {Z : List ℕ → ℝ} {s : List ℕ}, Sem z Z → Short o.legs.length s → z.legs = sel s o.legs ++ x.cols → Z (sel s I ++ J) ≠ 0 → z.Allows (sel s T ++ tileOf x.cols J)
    rw [Op.Allows, ← sub_eq_zero, eq hT hC, this Sx cov.1 lx (left_ne_zero_of_mul ne), this Sy cov.2.1 ly (right_ne_zero_of_mul ne)]; /-> ⊢ α • (x.q - x.q) + β • (y.q - y.q) = 0 -/ simp
  --> h : ℕ → ℕ;  i p key : ℕ;  T : Tile;  top : ℕ;  w : Word h o i p T;  hT : T = tileAt o.legs key
  --> le : region i 0 ≤ top;  x0 : 0 < located i (2 * k) key;  y0 : 0 < located i (2 * k + 1) key
  --> ⊢ located i (2 * k) key % 4294967296 ≤ located i (2 * k + 1) key % 4294967296 ∧ ∃ F, (∀ u < tvol T, (fun u => …) u = ∑ j ∈ range (located i (2 * k) key % 4294967296), F j u) ∧ ∀ j < located i (2 * k) key % 4294967296, Product h top (tvol T) (o.rowOf T 0) (o.rowOf T 2) i k (located i (2 * k) key / 4294967296 + j) (located i (2 * k + 1) key / 4294967296 + j) (F j)
  have c := w.length ▸ cov
  --> c : Covers (List.length T) (o.left f) (o.right f)
  simp only [located, w.op, w.argSel hk hf lt] at x0 y0 ⊢
  --> x0 : 0 < locate (arg (16 * i + 2 * k)) (pack 8 (o.left f)) key
  --> y0 : 0 < locate (arg (16 * i + (2 * k + 1))) (pack 8 (o.right f)) key  ⊢ (long)
  obtain ⟨len, px⟩ := Sx.locate (w.arg_op (by omega) ax) (w.picks hT c.1) (fst_sel w.fst cov.1 ▸ lx) x0.ne'
  --> len : (enum x.cols fun x_1 => x.Allows (sel (o.left f) T ++ x_1)).length = locate (arg (16 * i + 2 * k)) (pack 8 (o.left f)) key % 4294967296
  --> px : ∀ (j : ℕ) (C : Tile), (enum x.cols fun x_1 => x.Allows (sel (o.left f) T ++ x_1))[j]? = some C → x.At (arg (16 * i + 2 * k)) (locate (arg (16 * i + 2 * k)) (pack 8 (o.left f)) key / 4294967296 + j) (sel (o.left f) T ++ C)
  --> ⊢ (long)
  obtain ⟨len', py⟩ := Sy.locate (w.arg_op (by omega) ay) (w.picks hT c.2.1) (fst_sel w.fst cov.2.1 ▸ ly) y0.ne'
  --> len' : (enum x.cols fun x => y.Allows (sel (o.right f) T ++ x)).length = locate (arg (16 * i + (2 * k + 1))) (pack 8 (o.right f)) key % 4294967296
  --> py : ∀ (j : ℕ) (C : Tile), (enum x.cols fun x => y.Allows (sel (o.right f) T ++ x))[j]? = some C → y.At (arg (16 * i + (2 * k + 1))) (locate (arg (16 * i + (2 * k + 1))) (pack 8 (o.right f)) key / 4294967296 + j) (sel (o.right f) T ++ C)
  --> ⊢ (long)
  set E := enum x.cols (x.Allows <| sel (o.left f) T ++ ·)
  have same : E <+: enum x.cols (y.Allows <| sel (o.right f) T ++ ·) := by
    replace eq C hC := (@eq T C w.fst hC).symm.trans (sub_eq_zero.2 (Op.mem w.place).2.2)
    --> eq : ∀ (C : Tile), List.map (fun x => x.1) C = x.cols → … = 0
    obtain ⟨a, b⟩ | ⟨a, b⟩ := cases
    --> a : α ≠ 0;  b : β ≠ 0
    · refine ⟨[], E.append_nil.trans (List.filter_congr fun C hC => ?_)⟩
      --> C : Tile;  hC : C ∈ tiles x.cols
      --> ⊢ decide ((fun x_1 => x.Allows (sel (o.left f) T ++ x_1)) C) = decide ((fun x => y.Allows (sel (o.right f) T ++ x)) C)
      specialize eq C (mem_tiles.1 hC).1
      --> eq : α • (charge x.cs (sel (o.left f) T ++ C) - x.q) + β • (charge y.cs (sel (o.right f) T ++ C) - y.q) = 0
      rw [decide_eq_decide]; unfold Op.Allows; /-> ⊢ (fun x_1 => charge x.cs (sel (o.left f) T ++ x_1) = x.q) C ↔ (fun x => charge y.cs (sel (o.right f) T ++ x) = y.q) C -/ constructor <;> intro e <;> simpa [e, a, b, sub_eq_zero, -zsmul_eq_mul] using eq
    --> a : x.cols = [];  b : β ≠ 0 ∨ o.right f = [] ∧ y.q = 0
    · have (e : charge x.cs (sel (o.left f) T) = x.q) : y.Allows (sel (o.right f) T) := by
        obtain b | b := b
        --> b : β ≠ 0
        · simpa [e, a, b, sub_eq_zero, Op.Allows, -zsmul_eq_mul] using eq []
        --> b : o.right f = [] ∧ y.q = 0
        · rw [Op.Allows, b.1, b.2]; /-> ⊢ charge y.cs (sel [] T) = 0 -/ rfl
      by_cases e : x.Allows (sel (o.left f) T)
      --> e : x.Allows (sel (o.left f) T)
      · simp [E, a, enum, tiles, e, this e]
      --> e : ¬x.Allows (sel (o.left f) T)
      · simp [E, a, enum, tiles, e]
  rw [← len, ← len']
  --> ⊢ E.length ≤ (enum x.cols fun x => y.Allows (sel (o.right f) T ++ x)).length ∧ ∃ F, (∀ u < tvol T, … = ∑ x ∈ range E.length, F x u) ∧ ∀ j < E.length, Product h top (tvol T) (o.rowOf T 0) (o.rowOf T 2) i k (locate (arg (16 * i + 2 * k)) (pack 8 (o.left f)) key / 4294967296 + j) (locate (arg (16 * i + (2 * k + 1))) (pack 8 (o.right f)) key / 4294967296 + j) (F j)
  refine ⟨same.length_le, fun j => sgn (f % 2) • c.rows.mul (tvol (E.getD j [])) (X ∘ idx (sel (o.left f) T ++ E.getD j [])) (Y ∘ idx (sel (o.right f) T ++ E.getD j [])), fun u hu => ?_, fun j hj => ?_⟩
  --> u : ℕ;  hu : u < tvol T
  --> ⊢ … = ∑ x ∈ range E.length, (fun j => sgn (f % 2) • c.rows.mul (tvol (E.getD j [])) (X ∘ idx (sel (o.left f) T ++ E.getD j [])) (Y ∘ idx (sel (o.right f) T ++ E.getD j []))) x u
  · simp only [sum w.fst (flat_idx hu).1, sum_cells, Pi.smul_apply, smul_eq_mul, ← mul_sum, Rows.mul, Covers.rows, Function.comp, idx_append, row_spec c.1 hu, row_spec c.2.1 hu, E]
  --> j : ℕ;  hj : j < E.length
  --> ⊢ Product h top (tvol T) (o.rowOf T 0) (o.rowOf T 2) i k … … ((fun j => sgn (f % 2) • c.rows.mul (tvol (E.getD j [])) (X ∘ idx (sel (o.left f) T ++ E.getD j [])) (Y ∘ idx (sel (o.right f) T ++ E.getD j []))) j)
  have x2 := w.operand Sx (by omega) ax (by omega) le (px j (E.getD j []) (by simp [hj]))
  --> x2 : Known h top (arg (16 * i + 2 * k)) (locate (arg (16 * i + 2 * k)) (pack 8 (o.left f)) key / 4294967296 + j) (tvol (List.take x.rows (sel (o.left f) T ++ E.getD j []))) (tvol (sel (o.left f) T ++ E.getD j [])) (X ∘ idx (sel (o.left f) T ++ E.getD j []))
  have y2 := w.operand Sy (by omega) ay (by omega) le (py j (E.getD j []) (by obtain ⟨_, e⟩ := same; /-> e : E ++ w✝ = enum x.cols fun x => y.Allows (sel (o.right f) T ++ x)  ⊢ (enum x.cols fun x => y.Allows (sel (o.right f) T ++ x))[j]? = some (E.getD j []) -/ simp [← e, hj, List.getElem?_append]))
  --> y2 : Known h top (arg (16 * i + (2 * k + 1))) (locate (arg (16 * i + (2 * k + 1))) (pack 8 (o.right f)) key / 4294967296 + j) (tvol (List.take y.rows (sel (o.right f) T ++ E.getD j []))) (tvol (sel (o.right f) T ++ E.getD j [])) (Y ∘ idx (sel (o.right f) T ++ E.getD j []))
  rw [List.take_left' (by simp [sel, rx, ry]), tvol_append] at x2 y2
  --> x2 : Known h top (arg (16 * i + 2 * k)) … (tvol (sel (o.left f) T)) (tvol (sel (o.left f) T) * tvol (E.getD j [])) …
  --> y2 : Known h top (arg (16 * i + (2 * k + 1))) … (tvol (sel (o.right f) T)) (tvol (sel (o.right f) T) * tvol (E.getD j [])) …
  refine ⟨_, _, _, _, _, c.rows, x2, y2, fun u => ?_, ?_⟩ <;> rw [w.op, hf]
  --> u : ℕ  ⊢ (if f < 2 then o.rowOf T 0 u else o.rowOf T 2 u) = c.rows.x u + 4294967296 * c.rows.y u
  simp only [Covers.rows, Op.left, Op.right]; /-> ⊢ … = row T (if f < 2 then o.sx else o.su) u + 4294967296 * row T (if f < 2 then o.sy else o.sv) u -/ split <;> rfl
theorem Term.right {neg} (Sx : Sem x X) (Sy : Sem y Y) (α β f) (told : termBad o.id k f x.id y.id = 0) (fit : o.fit x y α β f neg && x.cols = []) (one : X = 1) :
    Term o k neg fun I => Y (sel (o.right f) I) := by
  simp at fit; /-> fit : o.fit x y α β f neg = true ∧ x.cols = [] -/ simpa [fit, nest, one] using Term.mul Sx Sy α β f told fit.1
theorem Term.left {neg} (Sx : Sem x X) (Sy : Sem y Y) (α β f) (told : termBad o.id k f x.id y.id = 0) (fit : o.fit x y α β f neg && x.cols = []) (one : Y = 1) :
    Term o k neg fun I => X (sel (o.left f) I) := by
  simp at fit; simpa [fit, nest, one] using Term.mul Sx Sy α β f told fit.1

inductive Terms (o : Op) : ℕ → (List ℕ → ℝ) → Prop
  | pos {Z : _} : Term o 0 0 Z → Terms o 1 Z
  | neg {Z : _} : Term o 0 1 Z → Terms o 1 fun I => -Z I
  | add {n Y Z : _} : Terms o n Y → Term o n 0 Z → Terms o n.succ fun I => Y I + Z I
  | sub {n Y Z : _} : Terms o n Y → Term o n 1 Z → Terms o n.succ fun I => Y I - Z I
theorem Terms.sum (h : Terms o n Z) : ∃ F : ℕ → ℕ × (List ℕ → ℝ), (∀ k < n, Term o k (F k).1 (F k).2) ∧ ∀ I, Z I = ∑ k ∈ range n, sgn (F k).1 * (F k).2 I := by
  induction h with
  | pos h | neg h => exact ⟨fun _ => (_, _), fun | 0, _ => h, by simp [sgn]⟩
  | @add n _ _ _ h ih | @sub n _ _ _ h ih =>
    obtain ⟨F, a, b⟩ := ih
    refine ⟨fun k => if k < n then F k else (_, _), Nat.forall_lt_succ_right.2 ⟨?_, by simp only [lt_irrefl, if_false]; exact h⟩, fun I => ?_⟩
    · simpa +contextual
    · simp only [sum_range_succ, b]; simp [sum_range, sgn, sub_eq_add_neg]
theorem Sem.dot (ho : Told o) (ts : Terms o n Z) (ok : (o.mode = 0 || o.mode = 2) && o.n = n) : Sem o Z := by
  simp at ok; obtain ⟨hm, rfl⟩ := ok
  --> hm : o.mode = 0 ∨ o.mode = 2;  ts : Terms o o.n Z
  obtain ⟨F, a, e⟩ := ts.sum
  --> F : ℕ → ℕ × (List ℕ → ℝ);  a : ∀ k < o.n, Term o k (F k).1 (F k).2
  --> e : ∀ (I : List ℕ), Z I = ∑ k ∈ range o.n, sgn (F k).1 * (F k).2 I
  replace a k hk := a k hk ho.toOk hm hk
  --> a : ∀ k < o.n, Law o (F k).2 ∧ ∀ {h : ℕ → ℕ} {i p key : ℕ} {T : Tile} {top : ℕ}, Word h o i p T → T = tileAt o.legs key → region i 0 ≤ top → Products h top (tvol T) (o.rowOf T 0) (o.rowOf T 2) i k (located i (2 * k) key) (located i (2 * k + 1) key) fun u => sgn (F k).1 * (F k).2 (idx T u)
  refine .intro ho (by omega) (fun T hT I hI ne => ?_) fun w _ hT => ⟨fun _ top le hW => ?_, by omega, by omega⟩
  --> T : Tile;  hT : List.map (fun x => x.1) T = o.legs;  I : List ℕ;  hI : I ∈ cells T;  ne : Z I ≠ 0
  --> ⊢ o.Allows T
  · obtain ⟨k, hk, ne⟩ := exists_ne_zero_of_sum_ne_zero (e I ▸ ne)
    --> k : ℕ;  hk : k ∈ range o.n;  ne : sgn (F k).1 * (F k).2 I ≠ 0
    exact (a k (mem_range.1 hk)).1 T hT I hI (right_ne_zero_of_mul ne)
  --> h✝ : ℕ → ℕ;  T✝ : Tile;  w : Word h✝ o i✝ k✝ T✝;  hT : T✝ = tileAt o.legs x✝¹;  x✝ : o.mode ≠ 1
  --> top : ℕ;  le : region i✝ 0 ≤ top;  hW : top ≤ 4294967296
  --> ⊢ Sums h✝ top (tvol T✝) (o.rowOf T✝ 0) (o.rowOf T✝ 2) i✝ x✝¹ (Z ∘ idx T✝)
  rw [Sums, w.op, w.n]
  --> ⊢ o.n ≤ 8 ∧ top ≤ 4294967296 ∧ ∃ Z_1, (∀ k < o.n, Products h✝ top (tvol T✝) (o.rowOf T✝ 0) (o.rowOf T✝ 2) i✝ k (located i✝ (2 * k) x✝¹) (located i✝ (2 * k + 1) x✝¹) (Z_1 k)) ∧ Z ∘ idx T✝ = ∑ k ∈ range o.n, Z_1 k
  exact ⟨w.n ▸ (w.checked.ops_ok _ ho.lt).2.1, hW, _, fun k hk => (a k hk).2 w hT le, by ext; /-> hT : T✝ = tileAt o.legs x✝²  ⊢ (Z ∘ idx T✝) x✝ = (∑ k ∈ range o.n, fun u => sgn (F k).1 * (F k).2 (idx T✝ u)) x✝ -/ simp [e]⟩
end
end TL
end

section -- TL.Unary
/-! Views, masses and roots. -/
set_option maxHeartbeats 200000
namespace TL
open Finset
noncomputable section
variable [VM] {h : ℕ → ℕ} {o x : Op} {X Z : List ℕ → ℝ} {T C : Tile} {I J L s : List ℕ} {i t key p : ℕ}

/-- The identity on `o`'s indices. The kernel can see the length of its result. -/
abbrev Op.fix (o : Op) (I : List ℕ) := sel (.range o.legs.length) I
theorem Op.fix_eq (hT : T.map (·.1) = o.legs) (hI : I ∈ cells T) : o.fix I = I := by
  rw [fix, ← hT, List.length_map, ← box_length hI, sel_range]

theorem tn_sel (c : Covers T.length s []) : tn (X <| sel s ·) T ≤ tn X (sel s T) :=
  (nrm_congr fun _ hu => congrArg X (row_spec c.1 hu).2.symm).trans_le (Rows.nrm_comp (X ∘ idx (sel s T)) c.rows)
theorem tn_sq : tn X T ^ 2 = ∑ I ∈ cells T, X I ^ 2 := by rw [nrm_sq, sum_cells]; /-> ⊢ ∑ u ∈ range (tvol T), (X ∘ idx T) u ^ 2 = ∑ u ∈ range (tvol T), X (idx T u) ^ 2 -/ rfl
theorem le_tn (h : I ∈ cells T) : |X I| ≤ tn X T := by simpa [idx_flat h] using le_nrm (f := X ∘ idx T) (idx_flat h).1
theorem Law.allows (l : Law o X) (hT : T.map (·.1) = o.legs) (ne : tn X T ≠ 0) : o.Allows T := by
  obtain ⟨I, hI, ne⟩ := exists_ne_zero_of_sum_ne_zero (tn_sq ▸ pow_ne_zero 2 ne)
  --> I : List ℕ;  hI : I ∈ cells T;  ne : X I ^ 2 ≠ 0
  exact l T hT I hI (by simpa using ne)
theorem sum_box_sel {α : Type} [Zero α] {S : α → Finset ℕ} {L} (c : Covers (List.length L) s []) : ∑ I ∈ box S L, X (sel s I) ^ 2 ≤ ∑ J ∈ box S (sel s L), X J ^ 2 := by
  refine sum_comp_le (f := (X · ^ 2)) _ (fun _ => sq_nonneg _) (fun I h => box_sel h c.1.2) fun I hI J hJ e => ?_
  --> I : List ℕ;  hI : I ∈ ↑(box S L);  J : List ℕ;  hJ : J ∈ ↑(box S L);  e : sel s I = sel s J  ⊢ I = J
  rw [← sel_range (L := I), ← sel_range (L := J), box_length hI, box_length hJ]
  --> ⊢ sel (List.range L.length) I = sel (List.range L.length) J
  exact List.map_congr_left fun j hj => List.map_inj_left.1 e j (by simpa using c.2.2 j hj)

/-- `o` is `x` with its legs in another order. -/
abbrev Op.View (o x : Op) : Prop := sel o.sx o.legs = x.legs ∧ Covers o.legs.length o.sx [] ∧ o.Moves x ∧ ∀ l ∈ o.legs, l < nLegs
def Op.view (o x : Op) : Bool := o.View x
theorem Law.view (l : Law x X) (v : o.View x) : Law o (X <| sel o.sx ·) := fun T hT I hI ne =>
  (v.2.2.1.allows v.2.1.1 (by simp [← hT])).1 (l _ (v.1 ▸ fst_sel hT v.2.1.1) _ (box_sel hI (by simpa [← hT] using v.2.1.1.2)) ne)

structure Capped (o : Op) (X : List ℕ → ℝ) : Prop extends o.Ok where
  law : Law o X
  le : ∀ p T, o.tiles[p]? = some T → tn X T ≤ val (cap (oCap o.id + p))

/-- The states of the second list of legs are the tiles of the first. -/
def Coarse : List ℕ → List ℕ → Prop := List.Forall₂ (coarseBad · · = 0)
theorem Coarse.nil : Coarse [] [] := List.Forall₂.nil
theorem Coarse.cons (l c) (h : coarseBad l c = 0) : Coarse L s → Coarse (l :: L) (c :: s) := List.Forall₂.cons h
abbrev fine (L : List ℕ) (C : Tile) : Tile := L.zip (C.map (·.2))
theorem Coarse.spec (c : Coarse L s) (hC : C.map (·.1) = s) (v : Valid C) : cells C = {C.map (·.2)} ∧ (fine L C).map (·.1) = L ∧ ∀ cs, charge cs (fine L C) = charge cs C := by
  subst hC
  --> c : Coarse L (List.map (fun x => x.1) C)
  induction C generalizing L with
  --> v : Valid [];  c : Coarse L (List.map (fun x => x.1) [])
  --> ⊢ cells [] = {List.map (fun x => x.2) []} ∧ List.map (fun x => x.1) (fine L []) = L ∧ ∀ (cs : ℕ), charge cs (fine L []) = charge cs []
  | nil => cases c; /-> ⊢ … ∧ List.map (fun x => x.1) (fine [] []) = [] ∧ ∀ (cs : ℕ), charge cs (fine [] []) = charge cs [] -/ simp [box]
  | cons x C ih =>
    --> x : ℕ × ℕ;  C : List (ℕ × ℕ)
    --> ih : ∀ {L : List ℕ}, Valid C → Coarse L (List.map (fun x => x.1) C) → cells C = {List.map (fun x => x.2) C} ∧ List.map (fun x => x.1) (fine L C) = L ∧ ∀ (cs : ℕ), charge cs (fine L C) = charge cs C
    --> v : Valid (x :: C);  c : Coarse L (List.map (fun x => x.1) (x :: C))
    --> ⊢ cells (x :: C) = {List.map (fun x => x.2) (x :: C)} ∧ List.map (fun x => x.1) (fine L (x :: C)) = L ∧ ∀ (cs : ℕ), charge cs (fine L (x :: C)) = charge cs (x :: C)
    obtain _ | ⟨a, c⟩ := c
    --> a✝ : ℕ;  a : coarseBad a✝ ((fun x => x.1) x) = 0
    --> c : List.Forall₂ (fun x1 x2 => coarseBad x1 x2 = 0) l₁✝ (List.map (fun x => x.1) C)
    --> ⊢ … ∧ List.map (fun x => x.1) (fine (a✝ :: l₁✝) (x :: C)) = a✝ :: l₁✝ ∧ ∀ (cs : ℕ), charge cs (fine (a✝ :: l₁✝) (x :: C)) = charge cs (x :: C)
    replace v := List.forall_mem_cons.1 v
    --> v : x.2 < tlTiles x.1 ∧ ∀ x ∈ C, x.2 < tlTiles x.1
    have : st x = _ ∧ sz x = _ ∧ _ := (of_ite a).2 _ (v.1.trans_eq (of_ite a).1)
    --> this : st x = x.2 ∧ sz x = 1 ∧ tlB ((fun x => x.1) x) x.2 = tlB a✝ x.2 ∧ tlF ((fun x => x.1) x) x.2 = tlF a✝ x.2
    simp [box, fine, ih v.2 c, charge, tq, this]
theorem Coarse.cell (c : Coarse L s) (hC : C.map (·.1) = s) (h : J ∈ cells C) : Valid C ∧ J = C.map (·.2) :=
  have v := valid_of_lt (idx_flat h).1; ⟨v, mem_singleton.1 ((c.spec hC v).1 ▸ h)⟩
theorem Coarse.tiles (c : Coarse L s) : tiles L = (tiles s).map (fine L) := by
  induction c with
  --> ⊢ TL.tiles [] = List.map (fine []) (TL.tiles [])
  | nil => rfl
  --> a✝¹ b✝ : ℕ;  a : coarseBad a✝¹ b✝ = 0;  a✝ : List.Forall₂ (fun x1 x2 => coarseBad x1 x2 = 0) l₁✝ l₂✝
  --> ih : TL.tiles l₁✝ = List.map (fine l₁✝) (TL.tiles l₂✝)
  --> ⊢ TL.tiles (a✝¹ :: l₁✝) = List.map (fine (a✝¹ :: l₁✝)) (TL.tiles (b✝ :: l₂✝))
  | cons a _ ih => simp only [TL.tiles, ih, (of_ite a).1, List.map_flatMap, List.map_map]; /-> ⊢ List.flatMap (fun k => List.map ((fun x => (a✝¹, k) :: x) ∘ fine l₁✝) (TL.tiles l₂✝)) (List.range (tlTiles a✝¹)) = List.flatMap (fun a => List.map (fine (a✝¹ :: l₁✝) ∘ fun x => (b✝, a) :: x) (TL.tiles l₂✝)) (List.range (tlTiles a✝¹)) -/ rfl
def Op.power (o x : Op) : Bool := o.n = 1 ∧ o.cs = x.cs ∧ o.q = x.q
theorem Sem.power (ho : Told o) (S : Sem x X) (told : termBad o.id 0 0 x.id x.id = 0) (c : Coarse x.legs o.legs) (hm : 3 ≤ o.mode) (ok : o.power x)
    (hZ : ∀ C : Tile, C.map (·.1) = o.legs → Valid C → |Z (C.map (·.2))| ≤ if o.mode = 3 then tn X (fine x.legs C) ^ 2 else √(tn X (fine x.legs C))) :
    Sem o fun I => Z (o.fix I) := by
  obtain ⟨n, m⟩ := of_decide_eq_true ok
  --> n : o.n = 1;  m : o.cs = x.cs ∧ o.q = x.q
  have iff {C : Tile} (hC : C.map (·.1) = o.legs) (v : Valid C) : x.Allows (fine x.legs C) ↔ o.Allows C := by simp only [Op.Allows, m, c.spec hC v]
  refine ⟨ho, fun T hT I hI ne => ?_, ?_⟩
  --> T : Tile;  hT : List.map (fun x => x.1) T = o.legs;  I : List ℕ;  hI : I ∈ cells T
  --> ne : Z (o.fix I) ≠ 0  ⊢ o.Allows T
  · rw [o.fix_eq hT hI] at ne
    --> ne : Z I ≠ 0
    obtain ⟨v, rfl⟩ := c.cell hT hI
    --> v : Valid T;  hI : List.map (fun x => x.2) T ∈ cells T;  ne : Z (List.map (fun x => x.2) T) ≠ 0
    exact (iff hT v).1 (S.law.allows (c.spec hT v).2.1 fun z => ne (by simpa [z] using hZ _ hT v))
  --> ⊢ ∀ {h : ℕ → ℕ} {i a : ℕ} {T : Tile}, Inst h i → iOp i = o.id → o.At i a T → Known h (region i 9) i a (tvol (List.take o.rows T)) (tvol T) ((fun I => Z (o.fix I)) ∘ idx T)
  rintro h i _ T I op ⟨k, hk, rfl, place⟩
  --> h : ℕ → ℕ;  i : ℕ;  T : Tile;  I : Inst h i;  op : iOp i = o.id;  k : ℕ;  hk : iLo i + k < iHi i
  --> place : o.tiles[iLo i + k]? = some T
  --> ⊢ Known h (region i 9) i (iFin i + k) (tvol (List.take o.rows T)) (tvol T) ((fun I => Z (o.fix I)) ∘ idx T)
  have w : Word h o i k T := { I, ho with op, place }
  obtain ⟨hT, v, -⟩ := Op.mem place
  --> hT : List.map (fun x => x.1) T = o.legs;  v : Valid T
  have mode := op ▸ ho.mode
  --> mode : oMode (iOp i) = o.mode
  refine I.known hk (fun _ _ => ?_) fun t ht => ?_
  --> x✝ : region i 8 ≤ x✝¹
  --> ⊢ Good h (region i 7) (operand h x✝¹ i (iFin i + k)) (tvol (List.take o.rows T)) (tvol T) ((fun I => Z (o.fix I)) ∘ idx T)
  · have := I.ok.2.2.2.2.2; rw [operand, if_neg (by omega)]; /-> this : oMode (iOp i) < 3 ∨ region i 7 = region i 8  ⊢ Good h (region i 7) 9223372036854775808 (tvol (List.take o.rows T)) (tvol T) ((fun I => Z (o.fix I)) ∘ idx T) -/ exact .bad
  --> t : ℕ;  ht : region i 8 ≤ t
  --> ⊢ Below (nrm (tvol T) ((fun I => Z (o.fix I)) ∘ idx T)) (quarter (if oMode (iOp i) < 3 then merged h t i (k / 4) (iHi i - iLo i) else mapped h t i (k / 4) (oMode (iOp i))) k)
  rw [mode, if_neg (by omega), mapped]; split; swap; /-> h✝ : ¬(iLo (arg (16 * i)) ≤ iLo i ∧ iHi i ≤ iHi (arg (16 * i)))  ⊢ Below (nrm (tvol T) ((fun I => Z (o.fix I)) ∘ idx T)) (quarter 9223512776490647552 k) -/ exact .unknown
  --> h✝ : iLo (arg (16 * i)) ≤ iLo i ∧ iHi i ≤ iHi (arg (16 * i))
  --> ⊢ Below … (quarter (powers o.mode (four h t (iFin (arg (16 * i)) + (iLo i - iLo (arg (16 * i))) + 4 * (k / 4)))) k)
  obtain ⟨J, _⟩ := I.arg (k := 0) (by simp [op, ho.n, n]) (by omega)
  --> J : Inst h (arg (16 * i + 0));  right✝ : region (arg (16 * i + 0)) 10 ≤ region i 0
  have e : x.tiles = o.tiles.map (fine x.legs) := by
    rw [Op.tiles, enum, c.tiles, List.filter_map]
    --> ⊢ List.map (fine x.legs) (List.filter ((fun x_1 => decide (x.Allows x_1)) ∘ fine x.legs) (tiles o.legs)) = List.map (fine x.legs) o.tiles
    exact congrArg _ (List.filter_congr fun C h => decide_eq_decide.2 (iff (mem_tiles.1 h).1 (mem_tiles.1 h).2))
  have := I.le 0 8; have := J.le 9 10
  --> this✝ : region i 0 ≤ region i 8;  this : region (arg (16 * i + 0)) 9 ≤ region (arg (16 * i + 0)) 10
  have G a := w.operand (t := t) (a := a) (C := fine x.legs T) S (by omega) (of_ite told).2.1 (by omega) (by omega)
  --> G : ∀ (a : ℕ), x.At (arg (16 * i + 2 * 0)) a (fine x.legs T) → Known h t (arg (16 * i + 2 * 0)) a (tvol (List.take x.rows (fine x.legs T))) (tvol (fine x.legs T)) (X ∘ idx (fine x.legs T))
  simp only [mul_zero, add_zero] at *; generalize arg _ = j at *
  --> j : ℕ;  h✝ : iLo j ≤ iLo i ∧ iHi i ≤ iHi j;  J : Inst h j;  right✝ : region j 10 ≤ region i 0
  --> this : region j 9 ≤ region j 10
  --> G : ∀ (a : ℕ), x.At j a (fine x.legs T) → Known h t j a … (tvol (fine x.legs T)) (X ∘ idx (fine x.legs T))
  --> ⊢ Below … (quarter (powers o.mode (four h t (iFin j + (iLo i - iLo j) + 4 * (k / 4)))) k)
  replace G := (G (iFin j + (iLo i - iLo j) + 4 * (k / 4) + k % 4) ⟨iLo i + k - iLo j, by omega, by omega, by rw [Nat.add_sub_cancel' (by omega)]; simp [e, place]⟩).norm
  --> G : nrm (tvol (fine x.legs T)) (X ∘ idx (fine x.legs T)) ≤ val (laneOf h (iFin j + (iLo i - iLo j) + 4 * (k / 4) + k % 4))
  have F := (J.safe (a := iFin j + (iLo i - iLo j) + 4 * (k / 4)) (by omega) (by omega)).mono (by omega : _ ≤ t)
  --> F : Safe h t (iFin j + (iLo i - iLo j) + 4 * (k / 4))
  simp only [F.four, powers, unpack fun j hj => (F.lt j hj).trans (by simp)]
  --> ⊢ Below … (quarter (powered o.mode (laneOf h (iFin j + (iLo i - iLo j) + 4 * (k / 4) + 0)) + 65536 * powered o.mode (laneOf h (iFin j + (iLo i - iLo j) + 4 * (k / 4) + 1)) + 4294967296 * powered o.mode (laneOf h (iFin j + (iLo i - iLo j) + 4 * (k / 4) + 2)) + 281474976710656 * powered o.mode (laneOf h (iFin j + (iLo i - iLo j) + 4 * (k / 4) + 3))) k)
  refine .packed (v := fun u => powered _ (laneOf h (_ + u))) (fun _ => min_le_right ..) (.min fun _ => nrm_le val_pos.le ?_)
  --> x✝ : ((if o.mode = 3 then 2 * laneOf h (iFin j + (iLo i - iLo j) + 4 * (k / 4) + k % 4) - 16384 else (laneOf h (iFin j + (iLo i - iLo j) + 4 * (k / 4) + k % 4) + 16385) / 2) + 3) / 4 * 4 < 32768
  --> ⊢ ∑ u ∈ range (tvol T), ((fun I => Z (o.fix I)) ∘ idx T) u ^ 2 ≤ val (((if o.mode = 3 then 2 * laneOf h (… + k % 4) - 16384 else (laneOf h (… + k % 4) + 16385) / 2) + 3) / 4 * 4) ^ 2
  rw [← nrm_sq, tn_sq, (c.spec hT v).1, sum_singleton, o.fix_eq hT (by simp [c.spec hT v]), ← sq_abs]
  --> ⊢ |Z (List.map (fun x => x.2) T)| ^ 2 ≤ …
  gcongr; grw [hZ _ hT v]; split
  --> h✝ : o.mode = 3  ⊢ tn X (fine x.legs T) ^ 2 ≤ val ((… + 3) / 4 * 4)
  · exact (pow_le_pow_left₀ nrm_nonneg G 2).trans (by expo)
  --> h✝ : ¬o.mode = 3  ⊢ √(tn X (fine x.legs T)) ≤ val ((… + 3) / 4 * 4)
  · exact (Real.sqrt_le_left val_pos.le).2 (G.trans (by expo))
theorem Sem.root (ho : Told o) (S : Sem x X) (told : termBad o.id 0 0 x.id x.id = 0) (c : Coarse x.legs o.legs)
    (ok : o.mode = 4 && o.power x && o.legs = x.legs) : Sem o fun I => √(X (o.fix I)) := by
  simp at ok
  --> ok : (o.mode = 4 ∧ o.power x = true) ∧ o.legs = x.legs
  refine .power (Z := fun J => √(X J)) ho S told c (by omega) ok.1.2 fun C hC v => ?_
  --> C : Tile;  hC : List.map (fun x => x.1) C = o.legs;  v : Valid C
  --> ⊢ |√(X (List.map (fun x => x.2) C))| ≤ if o.mode = 3 then tn X (fine x.legs C) ^ 2 else √(tn X (fine x.legs C))
  grw [if_neg (by omega), fine, ← List.zip_of_prod (hC.trans ok.2) rfl, abs_of_nonneg (by simp), ← le_tn ((c.spec hC v).1 ▸ mem_singleton_self _), ← le_abs_self]
/-- The sums are in the order `r`, whose inverse is `s`. -/
theorem Sem.mass (ho : Told o) (S : Sem x X) (told : termBad o.id 0 0 x.id x.id = 0) (c : Coarse x.legs o.legs) (r s : List ℕ)
    (ok : o.mode = 3 && o.power x && Short x.legs.length r && Covers r.length s [] && sel s r = .range x.legs.length) :
    Sem o fun I => nest (fun (x : ℕ × ℕ) f => ∑ j : Fin (tlDim x.1) with tlTile x.1 j.1 = x.2, f j) (sel r (x.legs.zip (o.fix I))) fun J => X (sel s J) ^ 2 := by
  simp only [Bool.and_eq_true, decide_eq_true_eq] at ok; obtain ⟨⟨⟨⟨hm, ok⟩, hr⟩, cov⟩, inv⟩ := ok
  --> inv : sel s r = List.range x.legs.length;  cov : Covers r.length s [];  hr : Short x.legs.length r
  --> hm : o.mode = 3;  ok : o.power x = true
  have := ho.checked
  --> this : Checked
  refine .power (Z := fun J => nest _ (sel r (x.legs.zip J)) _) ho S told c (by omega) ok fun C hC v => ?_
  --> C : Tile;  hC : List.map (fun x => x.1) C = o.legs;  v : Valid C
  --> ⊢ |nest … (sel r (x.legs.zip (List.map (fun x => x.2) C))) fun J => X (sel s J) ^ 2| ≤ if o.mode = 3 then tn X (fine x.legs C) ^ 2 else √(tn X (fine x.legs C))
  have e := (c.spec hC v).2.1
  --> e : List.map (fun x => x.1) (fine x.legs C) = x.legs
  rw [← fine]; generalize fine x.legs C = T at e ⊢
  --> T : Tile;  e : List.map (fun x => x.1) T = x.legs
  --> ⊢ |nest … (sel r T) fun J => X (sel s J) ^ 2| ≤ if o.mode = 3 then tn X T ^ 2 else √(tn X T)
  rw [← e, List.length_map] at hr inv
  --> inv : sel s r = List.range (List.length T);  hr : Short (List.length T) r
  rw [if_pos hm, nest_sum (S := fun x => Ico (st x) (st x + sz x)), abs_of_nonneg (by positivity), tn_sq]
  --> ⊢ ∑ I ∈ box (fun x => Ico (st x) (st x + sz x)) (sel r T), X (sel s I) ^ 2 ≤ ∑ I ∈ cells T, X I ^ 2
  · grw [sum_box_sel (by rwa [sel, List.length_map]), sel_sel cov.1.2, inv, sel_range]
  --> ⊢ ∀ a ∈ sel r T, ∀ (f : ℕ → ℝ), ∑ j with tlTile a.1 ↑j = a.2, f ↑j = ∑ i ∈ Ico (st a) (st a + sz a), f i
  · intro ⟨l, k⟩ h f
    --> l k : ℕ;  h : (l, k) ∈ sel r T;  f : ℕ → ℝ
    --> ⊢ ∑ j with tlTile (l, k).1 ↑j = (l, k).2, f ↑j = ∑ i ∈ Ico (st (l, k)) (st (l, k) + sz (l, k)), f i
    rw [sum_filter, ← sum_range fun j => if tlTile l j = k then f j else 0, ← sum_filter]
    --> ⊢ ∑ a ∈ range (tlDim (l, k).1) with tlTile l a = k, f a = ∑ i ∈ Ico (st (l, k)) (st (l, k) + sz (l, k)), f i
    congr 1; ext; rw [mem_span (S.known l (e ▸ List.mem_map_of_mem (mem_sel hr.2 h)))]; /-> ⊢ a✝ ∈ {a ∈ range (tlDim (l, k).1) | tlTile l a = k} ↔ a✝ < tlDim l ∧ tlTile l a✝ = k -/ simp
end
end TL
end

section -- TL.Claim
/-! The conclusions, in the form in which tl/statements.py writes them. `u` is the tensor's own order of legs. -/
set_option maxHeartbeats 200000
namespace TL
open Finset
noncomputable section
section
variable {α β γ : Type} [Fintype α] [Fintype β] [Fintype γ] {c : ℝ}
theorem psd1 (M L : α → α → ℝ) (h : ∑ i, ∑ j, (M i j - ∑ k, L i k * L j k) ^ 2 ≤ c ^ 2 ∧ 0 ≤ c) (v : α → ℝ) :
    -c * ∑ i, v i ^ 2 ≤ ∑ i, ∑ j, v i * M i j * v j := by
  have a := sum_mul_sq_le_sq_mul_sq univ (fun x : α × α => M x.1 x.2 - ∑ k, L x.1 k * L x.2 k) fun x => v x.1 * v x.2
  --> a : (∑ i, (M i.1 i.2 - ∑ k, L i.1 k * L i.2 k) * (v i.1 * v i.2)) ^ 2 ≤ (∑ i, (M i.1 i.2 - ∑ k, L i.1 k * L i.2 k) ^ 2) * ∑ i, (v i.1 * v i.2) ^ 2
  simp only [Fintype.sum_prod_type, mul_pow, ← sum_mul_sum] at a
  --> a : (∑ x, ∑ x_1, (M x x_1 - ∑ x_2, L x x_2 * L x_1 x_2) * (v x * v x_1)) ^ 2 ≤ (∑ x, ∑ x_1, (M x x_1 - ∑ x_2, L x x_2 * L x_1 x_2) ^ 2) * ((∑ i, v i ^ 2) * ∑ i, v i ^ 2)
  grw [h.1, ← sq, ← mul_pow] at a
  --> a : (∑ x, ∑ x_1, (M x x_1 - ∑ x_2, L x x_2 * L x_1 x_2) * (v x * v x_1)) ^ 2 ≤ (c * ∑ i, v i ^ 2) ^ 2
  have b : 0 ≤ ∑ k, (∑ i, L i k * v i) ^ 2 := by positivity
  simp only [sq, sum_mul_sum, mul_mul_mul_comm _ (v _) (L _ _)] at b; rw [← sum_comm_cycle] at b
  --> b : 0 ≤ ∑ x, ∑ y, ∑ z, L x z * L y z * (v x * v y)
  have := (abs_le_of_sq_le_sq' a (mul_nonneg h.2 (by positivity))).1
  --> this : -(c * ∑ i, v i ^ 2) ≤ ∑ x, ∑ x_1, (M x x_1 - ∑ x_2, L x x_2 * L x_1 x_2) * (v x * v x_1)
  simp only [sub_mul, sum_sub_distrib, sum_mul, mul_left_comm (M _ _), ← mul_assoc _ (M _ _)] at this
  --> this : -(c * ∑ i, v i ^ 2) ≤ ∑ x, ∑ x_1, v x * M x x_1 * v x_1 - ∑ x, ∑ x_1, ∑ i, L x i * L x_1 i * (v x * v x_1)
  linarith
theorem psd2 (M L : α → β → α → β → ℝ) (h : ∑ i, ∑ i', ∑ j, ∑ j', (M i i' j j' - ∑ k, ∑ k', L i i' k k' * L j j' k k') ^ 2 ≤ c ^ 2 ∧ 0 ≤ c) (v : α → β → ℝ) :
    -c * ∑ i, ∑ i', v i i' ^ 2 ≤ ∑ i, ∑ i', ∑ j, ∑ j', v i i' * M i i' j j' * v j j' := by
  have := psd1 (c := c) (fun i j : α × β => M i.1 i.2 j.1 j.2) fun i j => L i.1 i.2 j.1 j.2
  --> this : ∑ i, ∑ j, (M i.1 i.2 j.1 j.2 - ∑ k, L i.1 i.2 k.1 k.2 * L j.1 j.2 k.1 k.2) ^ 2 ≤ c ^ 2 ∧ 0 ≤ c → ∀ (v : α × β → ℝ), -c * ∑ i, v i ^ 2 ≤ ∑ i, ∑ j, v i * M i.1 i.2 j.1 j.2 * v j
  simp only [Fintype.sum_prod_type] at this; /-> this : ∑ x, ∑ x_1, ∑ x_2, ∑ x_3, (M x x_1 x_2 x_3 - ∑ x_4, ∑ x_5, L x x_1 x_4 x_5 * L x_2 x_3 x_4 x_5) ^ 2 ≤ c ^ 2 ∧ 0 ≤ c → ∀ (v : α × β → ℝ), -c * ∑ x, ∑ y, v (x, y) ^ 2 ≤ ∑ x, ∑ x_1, ∑ x_2, ∑ x_3, v (x, x_1) * M x x_1 x_2 x_3 * v (x_2, x_3) -/ exact this h fun i => v i.1 i.2
theorem psd3 (M L : α → β → γ → α → β → γ → ℝ) (h : ∑ i, ∑ i', ∑ a, ∑ j, ∑ j', ∑ b, (M i i' a j j' b - ∑ k, ∑ k', ∑ e, L i i' a k k' e * L j j' b k k' e) ^ 2 ≤ c ^ 2 ∧ 0 ≤ c)
    (v : α → β → γ → ℝ) : -c * ∑ i, ∑ i', ∑ a, v i i' a ^ 2 ≤ ∑ i, ∑ i', ∑ a, ∑ j, ∑ j', ∑ b, v i i' a * M i i' a j j' b * v j j' b := by
  have := psd2 (c := c) (fun (i : α × β) a j => M i.1 i.2 a j.1 j.2) fun i a j => L i.1 i.2 a j.1 j.2
  --> this : ∑ i, ∑ i', ∑ j, ∑ j', (M i.1 i.2 i' j.1 j.2 j' - ∑ k, ∑ k', L i.1 i.2 i' k.1 k.2 k' * L j.1 j.2 j' k.1 k.2 k') ^ 2 ≤ c ^ 2 ∧ 0 ≤ c → ∀ (v : α × β → γ → ℝ), -c * ∑ i, ∑ i', v i i' ^ 2 ≤ ∑ i, ∑ i', ∑ j, ∑ j', v i i' * M i.1 i.2 i' j.1 j.2 j' * v j j'
  simp only [Fintype.sum_prod_type] at this; /-> this : ∑ x, ∑ x_1, ∑ x_2, ∑ x_3, ∑ x_4, ∑ x_5, (M x x_1 x_2 x_3 x_4 x_5 - ∑ x_6, ∑ x_7, ∑ x_8, L x x_1 x_2 x_6 x_7 x_8 * L x_3 x_4 x_5 x_6 x_7 x_8) ^ 2 ≤ c ^ 2 ∧ 0 ≤ c → ∀ (v : α × β → γ → ℝ), -c * ∑ x, ∑ y, ∑ i', v (x, y) i' ^ 2 ≤ ∑ x, ∑ x_1, ∑ x_2, ∑ x_3, ∑ x_4, ∑ x_5, v (x, x_1) x_2 * M x x_1 x_2 x_3 x_4 x_5 * v (x_3, x_4) x_5 -/ exact this h fun i => v i.1 i.2
end
variable [VM] {o u : Op} {X : List ℕ → ℝ} {T : Tile} {I : List ℕ} {x n : ℕ} {c : ℝ}

def addTerm (q : ℤ × ℤ) : ℤ → Option (ℤ × ℤ) → Option (ℤ × ℤ)
  | .ofNat .zero, a => a
  | .ofNat 1, none => q
  | .ofNat 1, some a => some (a + q)
  | .ofNat n, none => some (n * q)
  | .ofNat n, some a => some (a + n * q)
  | .negSucc 0, none => some (-q)
  | .negSucc 0, some a => some (a - q)
  | .negSucc n, none => some (-n.succ * q)
  | .negSucc n, some a => some (a - n.succ * q)
def form (cs : ℕ) (a : Option (ℤ × ℤ)) : Tile → ℤ × ℤ
  | [] => a.getD 0
  | x :: T => form (cs / 16) (addTerm (tq x) (coef cs) a) T
theorem form_eq (cs a) : form cs a T = a.getD 0 + charge cs T := by
  have this q c a : (addTerm q c a).getD 0 = a.getD 0 + c * q := by unfold addTerm; /-> ⊢ (match c, a with | Int.ofNat Nat.zero, a => a | Int.ofNat 1, none => some q | Int.ofNat 1, some a => some (a + q) | Int.ofNat n, none => some (↑n * q) | Int.ofNat n, some a => some (a + ↑n * q) | Int.negSucc 0, none => some (-q) | Int.negSucc 0, some a => some (a - q) | Int.negSucc n, none => some (-↑n.succ * q) | Int.negSucc n, some a => some (a - ↑n.succ * q)).getD 0 = a.getD 0 + ↑c * q -/ split <;> simp <;> ring
  induction T generalizing cs a <;> simp [form, charge, add_assoc, *]
abbrev Op.Holds (o : Op) (I : List ℕ) : Prop := form o.cs none (tileOf o.legs (o.fix I)) = o.q
theorem Op.holds_iff [Checked] (k : ∀ l ∈ o.legs, l < nLegs) (hT : T.map (·.1) = o.legs) (hI : I ∈ cells T) : o.Holds I ↔ o.Allows T := by
  rw [Holds, fix_eq hT hI, ((mem_cells k).1 ⟨hT, hI⟩).2, form_eq]; /-> ⊢ none.getD 0 + charge o.cs T = o.q ↔ o.Allows T -/ simp [Allows]
theorem allOver_cells [Checked] {L P} (k : ∀ l ∈ L, l < nLegs) : allOver L P ↔ ∀ T : Tile, T.map (·.1) = L → ∀ I ∈ cells T, P I := by
  refine allOver_iff.trans ⟨fun h T hT I hI => h I ((mem_cells k).1 ⟨hT, hI⟩).1, fun h I hI => ?_⟩
  --> h : ∀ (T : Tile), List.map (fun x => x.1) T = L → ∀ I ∈ cells T, P I;  I : List ℕ;  hI : I ∈ full L
  obtain ⟨a, b⟩ := (mem_cells k).2 ⟨hI, rfl⟩; /-> a : List.map (fun x => x.1) (tileOf L I) = L;  b : I ∈ cells (tileOf L I) -/ exact h _ a I b
theorem law_iff [Checked] (k : ∀ l ∈ o.legs, l < nLegs) : Law o X ↔ allOver o.legs fun I => X I ≠ 0 → o.Holds I := by
  rw [allOver_cells k]; /-> ⊢ Law o X ↔ ∀ (T : Tile), List.map (fun x => x.1) T = o.legs → ∀ I ∈ cells T, X I ≠ 0 → o.Holds I -/ exact forall₄_congr fun T hT I hI => by rw [o.holds_iff k hT hI]
theorem Law.charge (l : Law o X) (c : Checked) (u : Op) (v : u.view o) : allOver u.legs fun I => X (sel u.sx I) ≠ 0 → u.Holds I :=
  (law_iff (of_decide_eq_true v).2.2.2).1 (l.view (of_decide_eq_true v))

abbrev limit (o : Op) (x p : ℕ) := if pMax x = 0 then cap (oCap o.id + p) else pMax x
theorem Sem.piece (S : Sem o X) (hx : x < nPieces) (op : iOp (pInst x) = o.id) : pLo x ≤ pHi x ∧
    (∀ k < pHi x - pLo x, o.tiles[pLo x + k]?.elim 0 (tn X) ≤ val (limit o x (pLo x + k))) ∧
    ∑ k ∈ range (pHi x - pLo x), o.tiles[pLo x + k]?.elim 0 (tn X) ^ 2 ≤ val (pSum x) * scaleOf 40 := by
  have := S.checked
  --> this : Checked
  obtain ⟨lo, hi, _, le, _⟩ := Checked.pieces_ok x hx
  --> lo : nSrc ≤ pInst x;  hi : pInst x < nInst;  left✝ : iLo (pInst x) ≤ pLo x;  le : pLo x ≤ pHi x
  --> right✝ : pHi x ≤ iHi (pInst x)
  have I : Inst _ _ := ⟨this, S.run, lo, hi, rfl⟩
  --> I : Inst (heap (pInst x)) (pInst x)
  have lt := sum_eq_zero_iff.1 (Nat.eq_zero_of_add_eq_zero I.isHeap.2).2 x (mem_range.2 hx)
  --> lt : (if iJob (pInst x) = iJob (pInst x) then (∑ k ∈ range (pHi x - pLo x), share x (pLo x + k) (laneOf (heap (pInst x)) (iFin (pInst x) + (pLo x + k - iLo (pInst x))))) / 1099511627776 else 0) = 0
  replace lt := Nat.lt_of_div_eq_zero (by simp) ((if_pos rfl).symm.trans lt)
  --> lt : ∑ k ∈ range (pHi x - pLo x), … < 1099511627776
  have a k (hk : k ∈ range (pHi x - pLo x)) := ((single_le_sum (fun _ _ => Nat.zero_le _) hk).trans_lt lt).trans (by simp : 1099511627776 < CAP)
  --> a : ∀ k ∈ range (pHi x - pLo x), share x (pLo x + k) (laneOf (heap (pInst x)) (iFin (pInst x) + (pLo x + k - iLo (pInst x)))) < 17592186044416
  have b k (hk : k < pHi x - pLo x) : |o.tiles[pLo x + k]?.elim 0 (tn X)| ≤ val (laneOf (heap (pInst x)) (iFin (pInst x) + (pLo x + k - iLo (pInst x)))) := by
    cases e : o.tiles[pLo x + k]?; /-> e : o.tiles[pLo x + k]? = none  ⊢ |none.elim 0 (tn X)| ≤ val (laneOf (heap (pInst x)) (iFin (pInst x) + (pLo x + k - iLo (pInst x)))) -/ simpa using val_pos.le
    --> val✝ : Tile;  e : o.tiles[pLo x + k]? = some val✝
    --> ⊢ |(some val✝).elim 0 (tn X)| ≤ val (laneOf (heap (pInst x)) (iFin (pInst x) + (pLo x + k - iLo (pInst x))))
    exact (abs_of_nonneg nrm_nonneg).trans_le (S.good I op ⟨_, by omega, rfl, by rwa [Nat.add_sub_cancel' (by omega)]⟩).norm
  refine ⟨le, fun k hk => (le_of_abs_le (b k hk)).trans (val_mono (by rw [limit, ← op]; exact guarded_ne (a k (mem_range.2 hk)).ne)), ?_⟩
  --> ⊢ ∑ k ∈ range (pHi x - pLo x), o.tiles[pLo x + k]?.elim 0 (tn X) ^ 2 ≤ val (pSum x) * scaleOf 40
  replace lt := mul_le_mul_of_nonneg_right (Nat.cast_le.2 lt.le) (@bz_pos (pSum x - 32768)).le
  --> lt : ↑(∑ k ∈ range (pHi x - pLo x), …) * bz (↑(pSum x) - 32768) ≤ ↑1099511627776 * bz (↑(pSum x) - 32768)
  rw [Nat.cast_sum, sum_mul, show ((1099511627776 : ℕ) : ℝ) = 2 ^ 40 by norm_num] at lt
  --> lt : ∑ i ∈ range (pHi x - pLo x), ↑(share x (pLo x + i) (laneOf (heap (pInst x)) (iFin (pInst x) + (pLo x + i - iLo (pInst x))))) * bz (↑(pSum x) - 32768) ≤ 2 ^ 40 * bz (↑(pSum x) - 32768)
  refine (sum_le_sum fun k hk => ?_).trans (lt.trans (by expo))
  --> k : ℕ;  hk : k ∈ range (pHi x - pLo x)
  --> ⊢ … ≤ ↑(share x (pLo x + k) (laneOf (heap (pInst x)) (iFin (pInst x) + (pLo x + k - iLo (pInst x))))) * bz (↑(pSum x) - 32768)
  specialize a k hk
  --> a : share x (pLo x + k) (laneOf (heap (pInst x)) (iFin (pInst x) + (pLo x + k - iLo (pInst x)))) < 17592186044416
  have c := guarded_ne a.ne
  --> c : laneOf (heap (pInst x)) (iFin (pInst x) + (pLo x + k - iLo (pInst x))) ≤ if pMax x = 0 then cap (oCap (iOp (pInst x)) + (pLo x + k)) else pMax x
  rw [share, if_pos c] at a ⊢
  --> a : mant (2 * laneOf (heap (pInst x)) (iFin (pInst x) + (pLo x + k - iLo (pInst x))) - pSum x) < 17592186044416
  --> ⊢ … ≤ ↑(mant (2 * laneOf (heap (pInst x)) … - pSum x)) * bz (↑(pSum x) - 32768)
  exact mant_fits (by grw [← sq_abs, b k (mem_range.1 hk)]; expo) a
theorem Sem.span (S : Sem o X) (told : spanBad o.id x n = 0) : (∀ p T, o.tiles[p]? = some T → ∃ k < n + 1, tn X T ≤ val (limit o (x + k) p)) ∧
    ∑ I ∈ full o.legs, X I ^ 2 ≤ (∑ k ∈ range (n + 1), val (pSum (x + k))) * scaleOf 40 := by
  have := S.checked
  --> this : Checked
  obtain ⟨_, op, next, first, last⟩ := of_ite told
  --> left✝ : x + n < nPieces;  op : ∀ k < n + 1, iOp (pInst (x + k)) = o.id
  --> next : ∀ k < n, pHi (x + k) = pLo (x + (k + 1));  first : pLo x = 0
  --> last : pHi (x + n) = edge (oRoot o.id)
  have P k (hk : k < n + 1) := S.piece (by omega) (op k hk)
  --> P : ∀ k < n + 1, pLo (x + k) ≤ pHi (x + k) ∧ (∀ k_1 < pHi (x + k) - pLo (x + k), o.tiles[pLo (x + k) + k_1]?.elim 0 (tn X) ≤ val (limit o (x + k) (pLo (x + k) + k_1))) ∧ ∑ k_1 ∈ range (pHi (x + k) - pLo (x + k)), o.tiles[pLo (x + k) + k_1]?.elim 0 (tn X) ^ 2 ≤ val (pSum (x + k)) * scaleOf 40
  suffices ∀ m ≤ n, (∀ p < pHi (x + m), ∃ k < n + 1, o.tiles[p]?.elim 0 (tn X) ≤ val (limit o (x + k) p)) ∧
      ∑ p ∈ range (pHi (x + m)), o.tiles[p]?.elim 0 (tn X) ^ 2 ≤ (∑ k ∈ range (m + 1), val (pSum (x + k))) * scaleOf 40 by
    --> this : ∀ m ≤ n, (∀ p < pHi (x + m), ∃ k < n + 1, o.tiles[p]?.elim 0 (tn X) ≤ val (limit o (x + k) p)) ∧ ∑ p ∈ range (pHi (x + m)), o.tiles[p]?.elim 0 (tn X) ^ 2 ≤ (∑ k ∈ range (m + 1), val (pSum (x + k))) * scaleOf 40
    obtain ⟨a, b⟩ := this n le_rfl
    --> a : ∀ p < pHi (x + n), ∃ k < n + 1, o.tiles[p]?.elim 0 (tn X) ≤ val (limit o (x + k) p)
    --> b : ∑ p ∈ range (pHi (x + n)), o.tiles[p]?.elim 0 (tn X) ^ 2 ≤ (∑ k ∈ range (n + 1), val (pSum (x + k))) * scaleOf 40
    rw [last, ← S.node.count.1] at a b
    --> a : ∀ p < (enum o.legs o.Allows).length, ∃ k < n + 1, o.tiles[p]?.elim 0 (tn X) ≤ val (limit o (x + k) p)
    --> b : ∑ p ∈ range (enum o.legs o.Allows).length, o.tiles[p]?.elim 0 (tn X) ^ 2 ≤ …
    refine ⟨fun p T e => by simpa [e] using a p (List.getElem?_eq_some_iff.1 e).1, b.trans_eq' ?_⟩
    --> ⊢ ∑ p ∈ range (enum o.legs o.Allows).length, o.tiles[p]?.elim 0 (tn X) ^ 2 = ∑ I ∈ full o.legs, X I ^ 2
    rw [sum_full (P := o.Allows) S.known (by simpa [Law] using S.law)]
    --> ⊢ … = ∑ p ∈ range (enum o.legs o.Allows).length, ∑ I ∈ cells ((enum o.legs o.Allows).getD p []), X I ^ 2
    exact sum_congr rfl (by simp +contextual [tn_sq])
  intro m hm
  --> m : ℕ;  hm : m ≤ n
  induction m with
  --> hm : 0 ≤ n
  --> ⊢ (∀ p < pHi (x + 0), …) ∧ ∑ p ∈ range (pHi (x + 0)), o.tiles[p]?.elim 0 (tn X) ^ 2 ≤ (∑ k ∈ range (0 + 1), val (pSum (x + k))) * scaleOf 40
  | zero => obtain ⟨-, a, b⟩ := P 0 (by omega); simp [first] at a b; /-> a : ∀ k < pHi x, o.tiles[k]?.elim 0 (tn X) ≤ val (limit o x k);  b : ∑ x ∈ range (pHi x), o.tiles[x]?.elim 0 (tn X) ^ 2 ≤ val (pSum x) * scaleOf 40 -/ exact ⟨fun p h => ⟨0, by omega, a p h⟩, by simpa⟩
  | succ m ih =>
    --> ih : m ≤ n → (∀ p < pHi (x + m), ∃ k < n + 1, o.tiles[p]?.elim 0 (tn X) ≤ val (limit o (x + k) p)) ∧ ∑ p ∈ range (pHi (x + m)), o.tiles[p]?.elim 0 (tn X) ^ 2 ≤ (∑ k ∈ range (m + 1), val (pSum (x + k))) * scaleOf 40
    --> hm : m + 1 ≤ n
    --> ⊢ (∀ p < pHi (x + (m + 1)), …) ∧ ∑ p ∈ range (pHi (x + (m + 1))), o.tiles[p]?.elim 0 (tn X) ^ 2 ≤ (∑ k ∈ range (m + 1 + 1), val (pSum (x + k))) * scaleOf 40
    obtain ⟨le, a, b⟩ := P (m + 1) (by omega); obtain ⟨c, e⟩ := next m hm ▸ ih (by omega)
    --> le : pLo (x + (m + 1)) ≤ pHi (x + (m + 1))
    --> a : ∀ k < pHi (x + (m + 1)) - pLo (x + (m + 1)), o.tiles[pLo (x + (m + 1)) + k]?.elim 0 (tn X) ≤ val (limit o (x + (m + 1)) (pLo (x + (m + 1)) + k))
    --> b : ∑ k ∈ range (pHi (x + (m + 1)) - pLo (x + (m + 1))), o.tiles[pLo (x + (m + 1)) + k]?.elim 0 (tn X) ^ 2 ≤ val (pSum (x + (m + 1))) * scaleOf 40
    --> c : ∀ p < pLo (x + (m + 1)), ∃ k < n + 1, o.tiles[p]?.elim 0 (tn X) ≤ val (limit o (x + k) p)
    --> e : ∑ p ∈ range (pLo (x + (m + 1))), o.tiles[p]?.elim 0 (tn X) ^ 2 ≤ (∑ k ∈ range (m + 1), val (pSum (x + k))) * scaleOf 40
    refine ⟨fun p h => (lt_or_ge _ _).elim (c p) fun l => ⟨m + 1, by omega, Nat.add_sub_cancel' l ▸ a _ (by omega)⟩, ?_⟩
    --> ⊢ ∑ p ∈ range (pHi (x + (m + 1))), o.tiles[p]?.elim 0 (tn X) ^ 2 ≤ (∑ k ∈ range (m + 1 + 1), val (pSum (x + k))) * scaleOf 40
    rw [← Nat.add_sub_cancel' le, sum_range_add, sum_range_succ]; /-> ⊢ ∑ x ∈ range (pLo (x + (m + 1))), o.tiles[x]?.elim 0 (tn X) ^ 2 + ∑ x_1 ∈ range (pHi (x + (m + 1)) - pLo (x + (m + 1))), o.tiles[pLo (x + (m + 1)) + x_1]?.elim 0 (tn X) ^ 2 ≤ (∑ x_1 ∈ range (m + 1), val (pSum (x + x_1)) + val (pSum (x + (m + 1)))) * scaleOf 40 -/ linarith
theorem Sem.norm (S : Sem o X) (x n c) (told : normBad o.id x n c = 0) (u : Op) (v : u.view o) : (sumOver u.legs fun I => X (sel u.sx I) ^ 2) ≤ c ^ 2 ∧ 0 ≤ c := by
  obtain ⟨a, b, c⟩ := of_ite told; replace v := of_decide_eq_true v
  --> told : normBad o.id x n c✝ = 0;  a : spanBad o.id x n = 0
  --> b : (∑ k ∈ range (n + 1), val (pSum (x + k))) * scaleOf 40 ≤ c✝ ^ 2;  c : 0 ≤ c✝;  v : u.View o
  --> ⊢ (sumOver u.legs fun I => X (sel u.sx I) ^ 2) ≤ c✝ ^ 2 ∧ 0 ≤ c✝
  exact ⟨by grw [sumOver_eq, sum_box_sel v.2.1, v.1, (S.span a).2, b], c⟩
theorem Op.View.all {P : List ℕ → Prop} (v : u.View o) (c : Checked) (h : ∀ T : Tile, T.map (·.1) = o.legs → ∀ I ∈ cells T, P I) : allOver u.legs (P <| sel u.sx ·) :=
  (allOver_cells v.2.2.2).2 fun T hT I hI => h _ (v.1 ▸ fst_sel hT v.2.1.1) _ (box_sel hI (by simpa [← hT] using v.2.1.1.2))
theorem Sem.entries (S : Sem o X) (x n c) (told : maxBad o.id x n c = 0) (u : Op) (v : u.view o) : allOver u.legs fun I => |X (sel u.sx I)| ≤ c := by
  obtain ⟨a, b⟩ := of_ite told
  --> a : spanBad o.id x n = 0;  b : ∀ k < n + 1, 0 < pMax (x + k) ∧ val (pMax (x + k)) ≤ c
  refine Op.View.all (P := fun I => |X I| ≤ c) (of_decide_eq_true v) S.checked fun T hT I hI => ?_
  --> T : Tile;  hT : List.map (fun x => x.1) T = o.legs;  I : List ℕ;  hI : I ∈ cells T  ⊢ |X I| ≤ c
  by_cases ne : X I = 0
  --> ne : X I = 0
  · simpa [ne] using val_pos.le.trans (b 0 (by omega)).2
  --> ne : ¬X I = 0
  obtain ⟨p, e⟩ := List.getElem?_of_mem (mem_enum.2 ⟨hT, valid_of_lt (idx_flat hI).1, S.law T hT I hI ne⟩)
  --> p : ℕ;  e : (enum o.legs o.Allows)[p]? = some T
  obtain ⟨k, hk, le⟩ := (S.span a).1 p T e
  --> k : ℕ;  hk : k < n + 1;  le : tn X T ≤ val (limit o (x + k) p)
  grw [le_tn hI, le, limit, if_neg (b k hk).1.ne', (b k hk).2]
theorem Sem.capped (S : Sem o X) (x n) (told : capBad o.id x n = 0) : Capped o X := ⟨S.toOk, S.law, fun p T e => by
  --> ⊢ tn X T ≤ val (cap (oCap o.id + p))
  obtain ⟨k, hk, le⟩ := (S.span (of_ite told).1).1 p T e
  --> k : ℕ;  hk : k < n + 1;  le : tn X T ≤ val (limit o (x + k) p)
  rwa [limit, if_pos ((of_ite told).2 k hk)] at le⟩

theorem Op.Ok.horner (ho : o.Ok) (hT : T.map (·.1) = o.legs) (v : Valid T) : tileAt o.legs (horner (T.map (·.2))) = T := by
  have h x (hx : x ∈ T) := (v x hx).trans (ho.checked.legs_ok _ (ho.known _ (hT ▸ List.mem_map_of_mem hx))).2.2.1
  --> h : ∀ x ∈ T, x.2 < 1024
  rw [← hT]; clear hT v
  --> ⊢ tileAt (List.map (fun x => x.1) T) (TL.horner (List.map (fun x => x.2) T)) = T
  induction T with
  --> h : ∀ x ∈ [], x.2 < 1024
  --> ⊢ tileAt (List.map (fun x => x.1) []) (TL.horner (List.map (fun x => x.2) [])) = []
  | nil => rfl
  --> x : ℕ × ℕ;  T : List (ℕ × ℕ)
  --> ih : (∀ x ∈ T, x.2 < 1024) → tileAt (List.map (fun x => x.1) T) (TL.horner (List.map (fun x => x.2) T)) = T
  --> h : ∀ x_1 ∈ x :: T, x_1.2 < 1024
  --> ⊢ tileAt (List.map (fun x => x.1) (x :: T)) (TL.horner (List.map (fun x => x.2) (x :: T))) = x :: T
  | cons x T ih => rw [List.forall_mem_cons] at h; /-> h : x.2 < 1024 ∧ ∀ x ∈ T, x.2 < 1024 -/ simp only [List.map, tileAt, TL.horner, join_eq h.1, ih h.2]
theorem Capped.access (S : Capped o X) (c : Coarse o.legs o.legs) (u : Op) (v : u.view o) : allOver u.legs fun I => |X (sel u.sx I)| ≤ tlBound o.id (horner (sel u.sx I)) := by
  refine Op.View.all (P := fun I => |X I| ≤ tlBound o.id (horner I)) (of_decide_eq_true v) S.checked fun T hT I hI => ?_
  --> T : Tile;  hT : List.map (fun x => x.1) T = o.legs;  I : List ℕ;  hI : I ∈ cells T
  --> ⊢ |X I| ≤ tlBound o.id (horner I)
  obtain ⟨v, rfl⟩ := c.cell hT hI
  --> v : Valid T;  hI : List.map (fun x => x.2) T ∈ cells T
  --> ⊢ |X (List.map (fun x => x.2) T)| ≤ tlBound o.id (horner (List.map (fun x => x.2) T))
  have e := S.horner hT v
  --> e : tileAt o.legs (horner (List.map (fun x => x.2) T)) = T
  have := S.walk_all (e ▸ S.picks (e.symm ▸ v)) hT
  --> this : (edge (walk (oRoot o.id) (oAll o.id) (horner (List.map (fun x => x.2) T)) % 4294967296) = 1 ↔ o.Allows T) ∧ (o.Allows T → o.tiles[walk (oRoot o.id) (oAll o.id) (horner (List.map (fun x => x.2) T)) / 4294967296]? = some T)
  grw [le_tn hI, tlBound]; split_ifs with a
  --> a : edge (walk (oRoot o.id) (oAll o.id) (horner (List.map (fun x => x.2) T)) % 4294967296) = 1
  --> ⊢ tn X T ≤ val (cap (oCap o.id + walk (oRoot o.id) (oAll o.id) … / 4294967296))
  · exact S.le _ _ (this.2 (this.1.1 a))
  --> a : ¬edge (walk (oRoot o.id) (oAll o.id) (horner (List.map (fun x => x.2) T)) % 4294967296) = 1
  --> ⊢ tn X T ≤ 0
  · exact le_of_eq (of_not_not fun ne => a (this.1.2 (S.law.allows hT ne)))
end
end TL
end

section -- TL.Store
/-! The sources (data, formulas and extern tensors), and the ops that load them. -/
set_option maxHeartbeats 200000
namespace TL
open Finset
noncomputable section
variable [VM] {o x : Op} {X : List ℕ → ℝ} {T : Tile} {g a key u e : ℕ}

def stored (o a u : ℕ) : ℝ := if a = 0 then 0 else (entry (a + u) - 2 ^ 63) * scaleOf (oExp o)
abbrev addr (g : ℕ) := if sSize g = 0 then 0 else sAddr g
/-- `info` has accepted number `g`, which is the tile `T`, stored at `a`. -/
structure Info (o : Op) (g a : ℕ) (T : Tile) : Prop where
  inst : sSrc g < nInst
  op : iOp (sSrc g) = o.id
  place : o.At (sSrc g) g T
  tile : T = tileAt o.legs (sKey g)
  addr : addr g = a
  words : a = 0 ∨ ∀ x < tvol T, entry (a + x) ≤ 18446744073709551615
  live : o.mode ≠ 9 ∨ if a = 0 then liveAt o.id (sKey g) = 0 else liveAt o.id (sKey g) ≠ 0 ∧ nRaw ≤ a ∧ ∀ x < tvol T, sOwner (a + x - nRaw) = g
  pos : 0 < tvol T
  allows : o.Allows T
structure Src (o : Op) (X : List ℕ → ℝ) : Prop extends o.Ok where
  law : Law o X
  close : ∀ {g a T}, Info o g a T → ∑ u ∈ range (tvol T), (X (idx T u) - stored o.id a u) ^ 2 ≤ if o.mode = 7 then 0 else sourceRadius o.id (sKey g) a
theorem nrm_stored [Checked] {o n} : nrm n (stored o a) ≤ val (if a = 0 then 0 else sourceNorm a n + 128 * oExp o) := by
  unfold stored sourceNorm; split; /-> h✝ : a = 0  ⊢ (nrm n fun u => 0) ≤ val 0 -/ simp [nrm, val_pos.le]
  --> h✝ : ¬a = 0
  --> ⊢ (nrm n fun u => (↑(entry (a + u)) - 2 ^ 63) * scaleOf (oExp o)) ≤ val ((have p := ∑ u ∈ range n, distance (entry (a + u)) / 2097152; (lg (∑ u ∈ range n, squared ((distance (entry (a + u)) + p) / (p + 1))) + 1) / 2 + lg (p + 1)) + 128 * oExp o)
  extract_lets p; clear_value p
  --> p : ℕ  ⊢ … ≤ val (… + 128 * oExp o)
  have (y : ℕ) : (y - 2 ^ 63 : ℝ) ^ 2 ≤ squared ((distance y + p) / (p + 1)) * (p + 1 : ℕ) ^ 2 := by
    have := Nat.lt_div_mul_add (a := distance y + p) p.add_one_pos
    --> this : distance y + p < (distance y + p) / (p + 1) * (p + 1) + (p + 1)
    generalize (_ + p) / _ = c at *
    --> c : ℕ;  this : distance y + p < c * (p + 1) + (p + 1)
    --> ⊢ (↑y - 2 ^ 63) ^ 2 ≤ ↑(squared c) * ↑(p + 1) ^ 2
    have : |(y - 2 ^ 63 : ℤ)| ≤ (c * (p + 1) : ℕ) := by rw [abs_le]; rw [distance] at this; /-> this : y - 9223372036854775808 + (9223372036854775808 - y) + p < c * (p + 1) + (p + 1)  ⊢ -↑(c * (p + 1)) ≤ ↑y - 2 ^ 63 ∧ ↑y - 2 ^ 63 ≤ ↑(c * (p + 1)) -/ omega
    rify at this; grw [← sq_abs, this, squared]; push_cast; /-> this : |↑y - 2 ^ 63| ≤ ↑c * (↑p + 1)  ⊢ (↑c * (↑p + 1)) ^ 2 ≤ ↑c * ↑c * (↑p + 1) ^ 2 -/ linarith
  refine nrm_le val_pos.le ?_
  --> ⊢ ∑ u ∈ range n, ((↑(entry (a + u)) - 2 ^ 63) * scaleOf (oExp o)) ^ 2 ≤ … ^ 2
  simp only [mul_pow, ← sum_mul]
  --> ⊢ (∑ i ∈ range n, (↑(entry (a + i)) - 2 ^ 63) ^ 2) * scaleOf (oExp o) ^ 2 ≤ …
  grw [sum_le_sum fun _ _ => this _, ← sum_mul, ← Nat.cast_sum, lg_ge (p + 1), lg_ge (∑ _ ∈ _, _)]; /-> ⊢ bz ↑(lg (∑ x ∈ range n, squared ((distance (entry (a + x)) + p) / (p + 1)))) * bz ↑(lg (p + 1)) ^ 2 * scaleOf (oExp o) ^ 2 ≤ … -/ expo
theorem Src.info (S : Src o X) (lt : sSrc g < nInst) (op : iOp (sSrc g) = o.id) (place : o.At (sSrc g) g T) (ok : info g ≠ BAD) :
    Info o g (info g % W) T ∧ Ball (info g) (tvol T) (X ∘ idx T) (stored o.id (info g % W)) := by
  have := S.checked
  --> this : Checked
  have c := guarded_ne ok
  rw [TL.info, if_pos c] at ok ⊢
  --> ok : result (if (if sSize g = 0 then 0 else sAddr g) = 0 then 0 else sourceNorm (if sSize g = 0 then 0 else sAddr g) (vol (oLegs (iOp (sSrc g))) (sKey g)) + 128 * oExp (iOp (sSrc g))) (if oMode (iOp (sSrc g)) = 7 then 0 else rlog (sourceRadius (iOp (sSrc g)) (sKey g) (if sSize g = 0 then 0 else sAddr g))) (if sSize g = 0 then 0 else sAddr g) ≠ 9223372036854775808
  --> ⊢ (long)
  obtain ⟨k, -, e, hT⟩ := id place
  --> k : ℕ;  e : g = iFin (sSrc g) + k;  hT : o.tiles[iLo (sSrc g) + k]? = some T  ⊢ (long)
  simp only [op, S.vol, S.mode, show g - iFin (sSrc g) + iLo (sSrc g) = iLo (sSrc g) + k by omega] at c ok ⊢
  --> ok : result (if … then 0 else sourceNorm … (tvol (tileAt o.legs (sKey g))) + 128 * oExp o.id) (if o.mode = 7 then 0 else rlog (sourceRadius o.id (sKey g) …)) … ≠ 9223372036854775808
  --> ⊢ (long)
  obtain ⟨pos, eT⟩ := S.tile c.2.1
  --> pos : 0 < tvol (tileAt o.legs (sKey g))
  --> eT : o.tiles[iLo (sSrc g) + k]? = some (tileAt o.legs (sKey g))  ⊢ (long)
  obtain rfl : T = tileAt o.legs (sKey g) := by simpa [hT] using eT
  obtain ⟨n, r, e, ball⟩ := result_spec ok
  --> n : (if (if sSize g = 0 then 0 else sAddr g) = 0 then 0 else sourceNorm (if sSize g = 0 then 0 else sAddr g) (tvol (tileAt o.legs (sKey g))) + 128 * oExp o.id) < 65536
  --> r : (if o.mode = 7 then 0 else rlog (sourceRadius o.id (sKey g) (if sSize g = 0 then 0 else sAddr g))) < 65536
  --> e : result (if (if sSize g = 0 then 0 else sAddr g) = 0 then 0 else sourceNorm (if sSize g = 0 then 0 else sAddr g) (tvol (tileAt o.legs (sKey g))) + 128 * oExp o.id) (if o.mode = 7 then 0 else rlog (sourceRadius o.id (sKey g) (if sSize g = 0 then 0 else sAddr g))) (if sSize g = 0 then 0 else sAddr g) % 4294967296 = if sSize g = 0 then 0 else sAddr g
  --> ⊢ (long)
  rw [e]; clear e ok
  --> e : g = iFin (sSrc g) + k  ⊢ (long)
  generalize e : (if sSize g = 0 then 0 else sAddr g) = a at *
  --> a : ℕ;  e : (if sSize g = 0 then 0 else sAddr g) = a
  --> c : 0 < g ∧ keyBad o.id (sKey g) (iLo (sSrc g) + k) = 0 ∧ (a = 0 ∨ ∀ x < tvol (tileAt o.legs (sKey g)), entry (a + x) ≤ 18446744073709551615) ∧ (o.mode ≠ 9 ∨ if a = 0 then liveAt o.id (sKey g) = 0 else liveAt o.id (sKey g) ≠ 0 ∧ nRaw ≤ a ∧ ∀ x < tvol (tileAt o.legs (sKey g)), sOwner (a + x - nRaw) = g)
  --> n : (if a = 0 then 0 else sourceNorm a (tvol (tileAt o.legs (sKey g))) + 128 * oExp o.id) < 65536
  --> r : (if o.mode = 7 then 0 else rlog (sourceRadius o.id (sKey g) a)) < 65536
  --> ball : ∀ {N : ℕ} {X M : ℕ → ℝ}, nrm N M ≤ val (if a = 0 then 0 else sourceNorm a (tvol (tileAt o.legs (sKey g))) + 128 * oExp o.id) → nrm N (X - M) ≤ val (if o.mode = 7 then 0 else rlog (sourceRadius o.id (sKey g) a)) → Ball (result (if a = 0 then 0 else sourceNorm a (tvol (tileAt o.legs (sKey g))) + 128 * oExp o.id) (if o.mode = 7 then 0 else rlog (sourceRadius o.id (sKey g) a)) a) N X M
  --> ⊢ Info o g a (tileAt o.legs (sKey g)) ∧ Ball (result (if a = 0 then 0 else sourceNorm a (tvol (tileAt o.legs (sKey g))) + 128 * oExp o.id) (if o.mode = 7 then 0 else rlog (sourceRadius o.id (sKey g) a)) a) (tvol (tileAt o.legs (sKey g))) (X ∘ idx (tileAt o.legs (sKey g))) (stored o.id a)
  have I : Info o g a _ := ⟨lt, op, place, rfl, e, c.2.2.1, c.2.2.2, pos, (Op.mem hT).2.2⟩
  --> I : Info o g a (tileAt o.legs (sKey g))
  refine ⟨I, ball nrm_stored ?_⟩
  --> ⊢ nrm (tvol (tileAt o.legs (sKey g))) (X ∘ idx (tileAt o.legs (sKey g)) - stored o.id a) ≤ val …
  have := S.close I; split_ifs at r this ⊢
  --> h✝ : o.mode = 7;  r : 0 < 65536
  --> this : ∑ u ∈ range (tvol (tileAt o.legs (sKey g))), (X (idx (tileAt o.legs (sKey g)) u) - stored o.id a u) ^ 2 ≤ 0
  --> ⊢ nrm (tvol (tileAt o.legs (sKey g))) (X ∘ idx (tileAt o.legs (sKey g)) - stored o.id a) ≤ val 0
  exacts [nrm_le val_pos.le (this.trans (sq_nonneg _)), nrm_le_rlog r this]
theorem Sem.load (ho : Told o) (S : Src x X) (told : termBad o.id 0 0 x.id x.id = 0) (ok : o.mode = 1 && o.n = 1 && o.view x) : Sem o fun I => X (sel o.sx I) := by
  simp at ok; obtain ⟨⟨hm, n⟩, v⟩ := ok; replace v := of_decide_eq_true v
  --> hm : o.mode = 1;  n : o.n = 1;  v : o.View x
  refine .intro ho (by omega) (S.law.view v) @fun h i k T w key hT => ?_
  --> h : ℕ → ℕ;  i k : ℕ;  T : Tile;  w : Word h o i k T;  key : ℕ;  hT : T = tileAt o.legs key
  --> ⊢ Duty h o i key T ((fun I => X (sel o.sx I)) ∘ idx T)
  have := ho.checked; have op := w.arg_op (q := 0) (by omega) (of_ite told).2.1
  --> this : Checked;  op : iOp (arg (16 * i + 0)) = x.id
  have cov := w.length ▸ v.2.1
  --> cov : Covers (List.length T) o.sx []
  have src (ok : source i key ≠ BAD) : ∃ g, Info x g (source i key % W) (sel o.sx T) ∧ Ball (source i key) (tvol (sel o.sx T)) (X ∘ idx (sel o.sx T)) (stored x.id (source i key % W)) := by
    have c := guarded_ne ok
    --> c : located i 0 key % 4294967296 = 1 ∧ sSrc (located i 0 key / 4294967296) = arg (16 * i)
    rw [source, if_pos c] at ok ⊢; rw [located, w.op, (w.argSel (by omega) (of_ite told).1 four_pos).1] at c ok ⊢
    --> ok : info (locate (arg (16 * i + 0)) (pack 8 (o.left 0)) key / 4294967296) ≠ 9223372036854775808
    --> c : locate (arg (16 * i + 0)) (pack 8 (o.left 0)) key % 4294967296 = 1 ∧ sSrc (locate (arg (16 * i + 0)) (pack 8 (o.left 0)) key / 4294967296) = arg (16 * i)
    --> ⊢ ∃ g, Info x g (info (locate (arg (16 * i + 0)) (pack 8 (o.left 0)) key / 4294967296) % 4294967296) (sel o.sx T) ∧ Ball (info (locate (arg (16 * i + 0)) (pack 8 (o.left 0)) key / 4294967296)) (tvol (sel o.sx T)) (X ∘ idx (sel o.sx T)) (stored x.id (info (locate (arg (16 * i + 0)) (pack 8 (o.left 0)) key / 4294967296) % 4294967296))
    refine ⟨_, S.info ?_ ?_ ?_ ok⟩ <;> rw [c.2]
    --> ⊢ arg (16 * i) < nInst
    exacts [(w.args (k := 0) (by simp [w.op, w.n, n])).1.trans w.hi, op, S.locate_all op (w.picks hT cov.1) (v.1 ▸ fst_sel w.fst v.2.1.1) c.1]
  refine ⟨by omega, fun _ ok => (tn_sel cov).trans (src (by rw [fN] at ok; omega)).choose_spec.2.norm, fun _ b M P kind ok => ?_⟩
  --> b : ℕ;  M : ℕ → ℝ;  P : Rounds h b (tvol T) (o.rowOf T 0) (o.rowOf T 2) M;  kind : ¬h (b - 1) % 16 < 8
  --> ok : loadRadius i key (h b) (h (b - 2)) < 65536
  --> ⊢ nrm (tvol T) ((fun I => X (sel o.sx I)) ∘ idx T - M) ≤ val (loadRadius i key (h b) (h (b - 2)))
  have c := guarded_ne ok.ne
  --> c : 0 < source i key % 4294967296 ∧ h (b - 2) = source i key % 4294967296 + 4294967296 * iOp (arg (16 * i))
  rw [loadRadius, if_pos c] at ok ⊢
  --> ok : rounding (h b) 1 (mant (fN (source i key) + 1024 - 128 * eExp (h b))) (fR (source i key)) < 65536
  --> ⊢ … ≤ val (rounding (h b) 1 (mant (fN (source i key) + 1024 - 128 * eExp (h b))) (fR (source i key)))
  obtain ⟨g, I, B⟩ := src (by omega)
  --> g : ℕ;  I : Info x g (source i key % 4294967296) (sel o.sx T)
  --> B : Ball (source i key) (tvol (sel o.sx T)) (X ∘ idx (sel o.sx T)) (stored x.id (source i key % 4294967296))
  have R f := Rows.nrm_comp f cov.rows
  --> R : ∀ (f : ℕ → ℝ), nrm (tvol T) (f ∘ cov.rows.x) ≤ nrm (tvol (sel o.sx T)) f
  apply P.rounding (V := stored x.id (source i key % W) ∘ row T o.sx) ok
  --> ⊢ nrm (tvol T) ((fun I => X (sel o.sx I)) ∘ idx T - stored x.id (source i key % 4294967296) ∘ row T o.sx) ≤ val (fR (source i key))
  · exact (nrm_congr fun u hu => by simp [Covers.rows, row_spec cov.1 hu]).trans_le ((R _).trans B.rad)
  --> ⊢ Fits (128 * ↑(eExp (h b)) - 17408) (nrm (tvol T) (stored x.id (source i key % 4294967296) ∘ row T o.sx)) …
  · exact mant_fits (((R _).trans B.mid).trans (by expo))
  --> ⊢ (∀ u < tvol T, |(stored x.id (source i key % 4294967296) ∘ row T o.sx) u / bz (128 * ↑(eExp (h b)) - 17408)| + ↑1 + 128 < 2147483648) → ∀ u < tvol T, ∀ (p t x_1 : ℕ), b < t → Total h t b (tvol T) (o.rowOf T 0) (o.rowOf T 2) u p x_1 → Near x_1 ((stored x.id (source i key % 4294967296) ∘ row T o.sx) u * (2 ^ (eGap (h b) * p) / bz (128 * ↑(eExp (h b)) - 17408))) 1
  intro _ u hu p t _ _ e
  --> a✝¹ : ∀ u < tvol T, |(stored x.id (source i key % 4294967296) ∘ row T o.sx) u / bz (128 * ↑(eExp (h b)) - 17408)| + ↑1 + 128 < 2147483648
  --> u : ℕ;  hu : u < tvol T;  p t : ℕ;  a✝ : b < t
  --> e : Total h t b (tvol T) (o.rowOf T 0) (o.rowOf T 2) u p x✝  ⊢ Near x✝ … 1
  rw [e.resolve_left (kind ·.1.1), if_neg kind, show o.rowOf T 0 u = row T o.sx u by simp [Op.rowOf, Op.left, Op.right, v.2.2.1.1]; rfl, c.2, show iOp (arg (16 * i)) = _ from op]
  --> ⊢ Near (TL.load ((source i key % 4294967296 + 4294967296 * x.id) % 4294967296) ((source i key % 4294967296 + 4294967296 * x.id) / 4294967296) (row T o.sx u) (h b) p) … 1
  simp only [join_eq (Nat.mod_lt _ (by simp : 0 < W)), Function.comp, stored, if_neg c.1.ne', mul_assoc, TL.load]
  --> ⊢ Near (shift (entry (source i key % 4294967296 + row T o.sx u)) (oExp x.id + 8 + eGap (h b) * p) (eExp (h b))) ((↑(entry (source i key % 4294967296 + row T o.sx u)) - 2 ^ 63) * (scaleOf (oExp x.id) * …)) 1
  convert near_shift (Nat.lt_succ_of_le (I.words.resolve_left c.1.ne' _ (row_spec cov.1 hu).1)) _ _ using 2; /-> ⊢ scaleOf (oExp x.id) * … = 2 ^ (oExp x.id + 8 + eGap (h b) * p) / 2 ^ eExp (h b) -/ expo

open Classical in
def datum (o : Op) (I : List ℕ) : ℝ := let T := tileOf o.legs I; if o.Allows T then stored o.id (addr (iFin (oInst o.id) + (o.tiles.idxOf T - iLo (oInst o.id)))) (flat T I) else 0
theorem exists_data (o : Op) : ∃ X, X = datum o ∧ (o.Ok → o.mode = 7 → Src o (X <| o.fix ·)) := by
  unfold datum
  --> ⊢ ∃ X, (X = fun I => have T := tileOf o.legs I; if o.Allows T then stored o.id (addr (iFin (oInst o.id) + (List.idxOf T o.tiles - iLo (oInst o.id)))) (flat T I) else 0) ∧ …
  refine ⟨_, rfl, fun ho hm => ?_⟩
  --> ho : o.Ok;  hm : o.mode = 7
  --> ⊢ Src o fun x => have T := tileOf o.legs (o.fix x); if o.Allows T then stored o.id … (flat T (o.fix x)) else 0
  have := ho.checked
  --> this : Checked
  have e {T I} hT hI := And.intro (@Op.fix_eq _ o T I hT hI) ((mem_cells ho.known).1 ⟨hT, hI⟩).2
  --> e : ∀ {T : Tile} {I : List ℕ}, List.map (fun x => x.1) T = o.legs → I ∈ cells T → o.fix I = I ∧ tileOf o.legs I = T
  refine ⟨ho, fun T hT I hI => by simp +contextual [e hT hI], @fun g a T I => ?_⟩
  --> g a : ℕ;  T : Tile;  I : Info o g a T
  --> ⊢ ∑ u ∈ range (tvol T), ((have T_1 := tileOf o.legs (o.fix (idx T u)); if o.Allows T_1 then stored o.id (addr (iFin (oInst o.id) + (List.idxOf T_1 o.tiles - iLo (oInst o.id)))) (flat T_1 (o.fix (idx T u))) else 0) - stored o.id a u) ^ 2 ≤ if o.mode = 7 then 0 else sourceRadius o.id (sKey g) a
  obtain ⟨k, -, ha, hT⟩ := I.place
  --> k : ℕ;  ha : g = iFin (sSrc g) + k;  hT : o.tiles[iLo (sSrc g) + k]? = some T
  have inst := I.op ▸ (Checked.sources_ok _ I.inst).resolve_left (by rw [I.op, ho.mode]; /-> ⊢ ¬o.mode < 7 -/ omega)
  --> inst : oInst o.id = sSrc g
  have : o.tiles.idxOf T = iLo (sSrc g) + k := by obtain ⟨_, rfl⟩ := List.getElem?_eq_some_iff.1 hT; /-> w✝ : iLo (sSrc g) + k < o.tiles.length;  I : Info o g a o.tiles[iLo (sSrc g) + k];  hT : o.tiles[iLo (sSrc g) + k]? = some o.tiles[iLo (sSrc g) + k]  ⊢ List.idxOf o.tiles[iLo (sSrc g) + k] o.tiles = iLo (sSrc g) + k -/ exact nodup_enum.idxOf_getElem ..
  rw [if_pos hm]; refine (sum_eq_zero fun u hu => ?_).le
  --> u : ℕ;  hu : u ∈ range (tvol T)
  --> ⊢ ((have T_1 := tileOf o.legs (o.fix (idx T u)); if o.Allows T_1 then stored o.id (addr (iFin (oInst o.id) + (List.idxOf T_1 o.tiles - iLo (oInst o.id)))) (flat T_1 (o.fix (idx T u))) else 0) - stored o.id a u) ^ 2 = 0
  replace hu := flat_idx (mem_range.1 hu)
  --> hu : idx T u ∈ cells T ∧ flat T (idx T u) = u
  simp [e (Op.mem hT).1 hu.1, I.allows, hu, inst, this, ← ha, I.addr]
def data (o : Op) : List ℕ → ℝ := (exists_data o).choose
theorem Src.data (ho : Told o) (hm : o.mode == 7) : Src o fun I => data o (o.fix I) := (exists_data o).choose_spec.2 ho.toOk (by simpa using hm)

abbrev six {α : Type} (f : ℕ → ℕ → ℕ → ℕ → ℕ → ℕ → α) (I : List ℕ) : α := f (I.getD 0 0) (I.getD 1 0) (I.getD 2 0) (I.getD 3 0) (I.getD 4 0) (I.getD 5 0)
theorem Op.Ok.index (ho : o.Ok) (hT : T = tileAt o.legs key) (v : Valid T) (j) : index (oLegs o.id) key u j = (idx T u).getD j 0 := by rw [ho.legs, index_eq ho.short (hT ▸ v), hT]
theorem Src.formula (ho : Told o) (hm : o.mode == 8) (law : Law o X) (e : ∀ I, o.Holds I → six (userFormula o.id) I = X I) : Src o X := by
  simp at hm; have := ho.checked
  --> hm : o.mode = 8;  this : Checked
  refine ⟨ho.toOk, law, @fun g a T I => ?_⟩
  --> g a : ℕ;  T : Tile;  I : Info o g a T
  --> ⊢ ∑ u ∈ range (tvol T), (X (idx T u) - stored o.id a u) ^ 2 ≤ if o.mode = 7 then 0 else sourceRadius o.id (sKey g) a
  rw [if_neg (by omega), sourceRadius, ho.mode, if_neg (by omega), sourceError, ho.vol, ← I.tile]
  --> ⊢ … ≤ ∑ u ∈ range (tvol T), above ((formulaAt o.id (sKey g) u - if a = 0 then 0 else (↑(entry (a + u)) - 9223372036854775808) * scaleOf (oExp o.id)) ^ 2) (if a = 0 then 1e-80 else scaleOf (oExp o.id) ^ 2 * 123456789e-11)
  refine sum_le_sum fun u hu => ?_
  --> u : ℕ;  hu : u ∈ range (tvol T)  ⊢ (X (idx T u) - stored o.id a u) ^ 2 ≤ …
  simp only [formulaAt, ho.index I.tile (valid_of_lt I.pos), e _ ((o.holds_iff ho.known (by simp [I.tile]) (flat_idx (mem_range.1 hu)).1).2 I.allows), stored, show (2 : ℝ) ^ 63 = BAD by norm_num]
  --> ⊢ (X (idx T u) - …) ^ 2 ≤ above ((X (idx T u) - if a = 0 then 0 else (↑(entry (a + u)) - 9223372036854775808) * scaleOf (oExp o.id)) ^ 2) …
  exact (le_max_left ..).trans_eq (max_def_lt ..)
theorem Src.masked (ho : Told o) (X : List ℕ → ℝ) (e : ∀ I, six (userFormula o.id) I = X I) (hm : o.mode == 8) : Src o fun I => if o.Holds I then X I else 0 :=
  have := ho.checked
  .formula ho hm (fun T hT I hI => by simp +contextual [o.holds_iff ho.known hT hI]) fun I h => by rw [e, if_pos h]
theorem Src.diagonal (ho : Told o) (X : List ℕ → ℝ) (e : ∀ I, six (userFormula o.id) I = if I.getD 0 0 = I.getD 1 0 then X I else 0) (hm : o.mode == 8)
    (l) (ok : o.legs = [l, l] && o.q = 0 && coef o.cs = -coef (o.cs / 16)) : Src o fun I => if I.getD 0 0 = I.getD 1 0 then X I else 0 := by
  simp at ok; have := ho.checked
  --> ok : (o.legs = [l, l] ∧ o.q = 0) ∧ coef o.cs = -coef (o.cs / 16);  this : Checked
  refine .formula ho hm (fun T hT I hI => ?_) fun I _ => e I
  --> T : Tile;  hT : List.map (fun x => x.1) T = o.legs;  I : List ℕ;  hI : I ∈ cells T
  --> ⊢ (if I.getD 0 0 = I.getD 1 0 then X I else 0) ≠ 0 → o.Allows T
  obtain ⟨h, rfl⟩ := (mem_cells ho.known).1 ⟨hT, hI⟩
  --> h : I ∈ full o.legs;  hT : List.map (fun x => x.1) (tileOf o.legs I) = o.legs
  --> hI : I ∈ cells (tileOf o.legs I)
  --> ⊢ (if I.getD 0 0 = I.getD 1 0 then X I else 0) ≠ 0 → o.Allows (tileOf o.legs I)
  obtain ⟨i, j, rfl⟩ := List.length_eq_two.1 (box_length (ok.1.1 ▸ h))
  --> i j : ℕ;  h : [i, j] ∈ full o.legs;  hT : List.map (fun x => x.1) (tileOf o.legs [i, j]) = o.legs
  --> hI : [i, j] ∈ cells (tileOf o.legs [i, j])
  --> ⊢ (if [i, j].getD 0 0 = [i, j].getD 1 0 then X [i, j] else 0) ≠ 0 → o.Allows (tileOf o.legs [i, j])
  simp +contextual [Op.Allows, ok, tileOf, charge]
theorem Src.tested (ho : Told o) (X : List ℕ → ℝ) (e : ∀ I, six (userFormula o.id) I = X I) (hm : o.mode == 8) (told : lawBad o.id = 0) : Src o X := by
  refine .formula ho hm (fun T hT I hI ne => ?_) fun I _ => e I
  --> T : Tile;  hT : List.map (fun x => x.1) T = o.legs;  I : List ℕ;  hI : I ∈ cells T;  ne : X I ≠ 0
  --> ⊢ o.Allows T
  have v := valid_of_lt (idx_flat hI).1
  --> v : Valid T
  have ind n : ∀ T key c, Valid T → (∀ l ∈ T.map (·.1), l < 1023) → stray.F^[n] (fun _ _ _ _ => 1) o.id (pack 1024 (T.map (·.1))) key c = 0 → strayTile o.id (key + c * horner (T.map (·.2))) = 0 := by
    induction n with
    --> ⊢ ∀ (T : Tile) (key c : ℕ), Valid T → … → stray.F^[0] (fun x x_1 x_2 x_3 => 1) o.id … key c = 0 → …
    | zero => simp
    | succ n ih =>
      --> ih : ∀ (T : Tile) (key c : ℕ), Valid T → (∀ l ∈ List.map (fun x => x.1) T, l < 1023) → stray.F^[n] (fun x x_1 x_2 x_3 => 1) o.id (pack 1024 (List.map (fun x => x.1) T)) key c = 0 → strayTile o.id (key + c * horner (List.map (fun x => x.2) T)) = 0
      --> ⊢ ∀ (T : Tile) (key c : ℕ), Valid T → … → stray.F^[n + 1] (fun x x_1 x_2 x_3 => 1) o.id … key c = 0 → …
      rw [Function.iterate_succ_apply']
      --> ⊢ ∀ (T : Tile) (key c : ℕ), Valid T → … → stray.F (stray.F^[n] fun x x_1 x_2 x_3 => 1) o.id … key c = 0 → …
      rintro (_ | ⟨x, T⟩) key c v h e; /-> key c : ℕ;  v : Valid [];  h : ∀ l ∈ List.map (fun x => x.1) [], l < 1023;  e : stray.F (stray.F^[n] fun x x_1 x_2 x_3 => 1) o.id (pack 1024 (List.map (fun x => x.1) [])) key c = 0  ⊢ strayTile o.id (key + c * horner (List.map (fun x => x.2) [])) = 0 -/ exact e
      --> hT : List.map (fun x => x.1) T✝ = o.legs;  hI : I ∈ cells T✝;  v✝ : Valid T✝;  x : ℕ × ℕ
      --> T : List (ℕ × ℕ);  key c : ℕ;  v : Valid (x :: T)
      --> h : ∀ l ∈ List.map (fun x => x.1) (x :: T), l < 1023
      --> e : stray.F (stray.F^[n] fun x x_1 x_2 x_3 => 1) o.id (pack 1024 (List.map (fun x => x.1) (x :: T))) key c = 0
      --> ⊢ strayTile o.id (key + c * horner (List.map (fun x => x.2) (x :: T))) = 0
      replace v := List.forall_mem_cons.1 v; replace h := List.forall_mem_cons.1 h
      --> v : x.2 < tlTiles x.1 ∧ ∀ x ∈ T, x.2 < tlTiles x.1
      --> h : (fun x => x.1) x < 1023 ∧ ∀ x ∈ List.map (fun x => x.1) T, x < 1023
      simp [stray.F, pack, pack_cons h.1, -Nat.add_mul_mod_self_left] at e
      --> e : ∀ i < tlTiles x.1, stray.F^[n] (fun x x_1 x_2 x_3 => 1) o.id (pack 1024 (List.map (fun x => x.1) T)) (key + c * i) (1024 * c) = 0
      convert ih T _ _ v.2 h.2 (e _ v.1) using 2; simp only [List.map, horner]; /-> ⊢ key + c * (x.2 + 1024 * horner (List.map (fun x => x.2) T)) = key + c * x.2 + 1024 * c * horner (List.map (fun x => x.2) T) -/ ring
  --> ind : ∀ (n : ℕ) (T : Tile) (key c : ℕ), Valid T → (∀ l ∈ List.map (fun x => x.1) T, l < 1023) → stray.F^[n] (fun x x_1 x_2 x_3 => 1) o.id (pack 1024 (List.map (fun x => x.1) T)) key c = 0 → strayTile o.id (key + c * horner (List.map (fun x => x.2) T)) = 0
  rw [lawBad, stray_iterate, ho.legs, ← hT] at told
  --> told : stray.F^[7] (fun o legs key c => 1) o.id (pack 1024 (List.map (fun x => x.1) T)) 0 1 = 0
  have := of_ite (ind 7 T 0 1 v (hT ▸ ho.short.2) told)
  --> this : edge (walk (oRoot o.id) (oAll o.id) (0 + 1 * horner (List.map (fun x => x.2) T)) % 4294967296) = 1 ∨ ∀ u < vol (oLegs o.id) (0 + 1 * horner (List.map (fun x => x.2) T)), formulaAt o.id (0 + 1 * horner (List.map (fun x => x.2) T)) u = 0
  have k := ho.horner hT v
  --> k : tileAt o.legs (horner (List.map (fun x => x.2) T)) = T
  simp only [zero_add, one_mul, ho.vol, formulaAt, ho.index k.symm v, k, e, (ho.walk_all (k ▸ ho.picks (k.symm ▸ v)) hT).1] at this
  --> this : o.Allows T ∨ ∀ u < tvol T, X (idx T u) = 0
  exact this.resolve_right fun h => ne ((idx_flat hI).2 ▸ h _ (idx_flat hI).1)

theorem Info.entry (I : Info o g a T) (ho : o.Ok) (hm : o.mode = 9) (ha : a ≠ 0) (hu : u < tvol T) : entry (a + u) = six (userWord o.id) (idx T u) := by
  obtain ⟨-, _, h⟩ := (if_neg ha).mp (I.live.resolve_left (· hm))
  --> left✝ : nRaw ≤ a;  h : ∀ x < tvol T, sOwner (a + x - nRaw) = g
  rw [TL.entry, if_neg (by omega), cache, h _ hu, I.op, if_pos (ho.mode.trans hm), Nat.add_sub_cancel' (by omega),
    show sAddr g = a by have := I.addr; unfold TL.addr at this; split at this <;> omega, Nat.add_sub_cancel_left]
  --> ⊢ wordAt o.id (sKey g) u = six (userWord o.id) (idx T u)
  simp only [wordAt, ho.index I.tile (valid_of_lt hu)]
theorem Info.lanes {α f} {F : List ℕ → α} (I : Info o g a T) (ho : o.Ok) (e : ∀ I, six f I = F (o.fix I)) :
    f (lane (sKey g) 0) (lane (sKey g) 1) (lane (sKey g) 2) (lane (sKey g) 3) (lane (sKey g) 4) (lane (sKey g) 5) = F (T.map (·.2)) := by
  refine (e ((List.range 6).map (lane (sKey g)))).trans (congrArg F (List.ext_getElem (by simp [sel, I.tile]) fun j h _ => ?_))
  --> j : ℕ;  h : j < (o.fix (List.map (lane (sKey g)) (List.range 6))).length
  --> x✝ : j < (List.map (fun x => x.2) T).length
  --> ⊢ (o.fix (List.map (lane (sKey g)) (List.range 6)))[j] = (List.map (fun x => x.2) T)[j]
  simp [sel] at h; have := h.trans_le ho.short.1
  --> h : j < o.legs.length;  this : j < 6
  simp [sel, this, lane_eq h this, I.tile, h]
theorem scaleOf_zpow : scaleOf e = 2 ^ Int.subNatNat e 128 := by rw [Int.subNatNat_eq_coe, zpow_sub₀ two_ne_zero]; /-> ⊢ scaleOf e = 2 ^ ↑e / 2 ^ ↑128 -/ rfl
theorem Src.extern (ho : Told o) (e) (told : formatBad o.id e = 0) (hm : o.mode == 9) (X : List ℕ → ℝ) (hi lo live : List ℕ → ℕ) (err : List ℕ → ℝ)
    (e0 : ∀ I, six (userWord o.id) I = hi I) (e1 : ∀ I, lo I = BAD) (e2 : ∀ I, six (userLive o.id) I = live (o.fix I)) (e3 : ∀ I, six (userErr o.id) I = err (o.fix I))
    (law : allOver o.legs fun I => X I ≠ 0 → o.Holds I)
    (close : nest (fun l P => ∀ t < tlTiles l, P t) o.legs fun K => o.Holds ((o.legs.zip K).map st) →
      nest (fun (x : ℕ × ℕ) f => ∑ i ∈ Ico (st x) (tlStart x.1 (x.2 + 1)), f i) (o.legs.zip K)
        (fun I => (X I - if live K = 0 then 0 else (hi I - 2 ^ 63 + (lo I - 2 ^ 63) / 2 ^ 60 : ℝ) * 2 ^ Int.subNatNat e 128) ^ 2) ≤ err K) : Src o X := by
  simp at hm; have := ho.checked
  --> hm : o.mode = 9;  this : Checked
  obtain rfl := of_ite told
  --> told : formatBad o.id (oExp o.id) = 0
  --> close : nest (fun l P => ∀ t < tlTiles l, P t) o.legs fun K => … → (nest … (o.legs.zip K) fun I => (X I - if live K = 0 then 0 else … * 2 ^ Int.subNatNat (oExp o.id) 128) ^ 2) ≤ err K
  refine ⟨ho.toOk, (law_iff ho.known).2 law, @fun g a T I => ?_⟩
  --> g a : ℕ;  T : Tile;  I : Info o g a T
  --> ⊢ ∑ u ∈ range (tvol T), (X (idx T u) - stored o.id a u) ^ 2 ≤ if o.mode = 7 then 0 else sourceRadius o.id (sKey g) a
  have ha : live (T.map (·.2)) = 0 ↔ a = 0 := by have := I.live; rw [liveAt, I.lanes ho.toOk e2] at this; /-> this : o.mode ≠ 9 ∨ if a = 0 then live (List.map (fun x => x.2) T) = 0 else live (List.map (fun x => x.2) T) ≠ 0 ∧ nRaw ≤ a ∧ ∀ x < tvol T, sOwner (a + x - nRaw) = g -/ split at this <;> omega
  have v := valid_of_lt I.pos
  --> v : Valid T
  have hT : T.map (·.1) = o.legs := by simp [I.tile]
  have z (T : Tile) : T.map st = idx T 0 := by induction T <;> simp [idx, *]
  replace close := (nest_all (S := fun l => range (tlTiles l)) (by simp)).1 close (T.map (·.2)) (by simpa [← hT, mem_box, Valid] using v)
  --> close : o.Holds (List.map st (o.legs.zip (List.map (fun x => x.2) T))) → (nest … (o.legs.zip (List.map (fun x => x.2) T)) fun I => (X I - if live (List.map (fun x => x.2) T) = 0 then 0 else …) ^ 2) ≤ err (List.map (fun x => x.2) T)
  rw [← List.zip_of_prod hT rfl, z, o.holds_iff ho.known hT (flat_idx I.pos).1, nest_sum (S := fun x => Ico (st x) (st x + sz x)), sum_cells] at close
  --> close : o.Allows T → ∑ u ∈ range (tvol T), (X (idx T u) - if … then 0 else (↑(hi (idx T u)) - 2 ^ 63 + (↑(lo (idx T u)) - 2 ^ 63) / 2 ^ 60) * 2 ^ Int.subNatNat (oExp o.id) 128) ^ 2 ≤ err (List.map (fun x => x.2) T)
  · rw [if_neg (by omega), sourceRadius, if_pos (ho.mode.trans hm), I.lanes ho.toOk e3]
    --> ⊢ ∑ u ∈ range (tvol T), (X (idx T u) - stored o.id a u) ^ 2 ≤ err (List.map (fun x => x.2) T)
    refine (sum_congr rfl fun u hu => ?_).trans_le (close I.allows)
    --> u : ℕ;  hu : u ∈ range (tvol T)
    --> ⊢ (X (idx T u) - stored o.id a u) ^ 2 = (X (idx T u) - if live (List.map (fun x => x.2) T) = 0 then 0 else (↑(hi (idx T u)) - 2 ^ 63 + (↑(lo (idx T u)) - 2 ^ 63) / 2 ^ 60) * 2 ^ Int.subNatNat (oExp o.id) 128) ^ 2
    simp only [stored, ha]; split_ifs with z; /-> z : a = 0  ⊢ (X (idx T u) - 0) ^ 2 = (X (idx T u) - 0) ^ 2 -/ rfl
    --> z : ¬a = 0
    --> ⊢ (X (idx T u) - (↑(entry (a + u)) - 2 ^ 63) * scaleOf (oExp o.id)) ^ 2 = (X (idx T u) - …) ^ 2
    norm_num [scaleOf_zpow, (I.entry ho.toOk hm z (mem_range.1 hu)).trans (e0 _), e1]
  --> close : o.Allows T → (nest … T …) ≤ err (List.map (fun x => x.2) T)
  --> ⊢ ∀ a ∈ T, ∀ (f : ℕ → ℝ), ∑ i ∈ Ico (st a) (tlStart a.1 (a.2 + 1)), f i = ∑ i ∈ Ico (st a) (st a + sz a), f i
  · intro x hx f; congr 1; ext; simp [st, sz, size, v x hx]; /-> x : ℕ × ℕ;  hx : x ∈ T;  f : ℕ → ℝ  ⊢ tlStart x.1 x.2 ≤ a✝ → (a✝ < tlStart x.1 (x.2 + 1) ↔ a✝ < tlStart x.1 x.2 + (tlStart x.1 (x.2 + 1) - tlStart x.1 x.2)) -/ omega
end
end TL
end

section -- Net.Defs
/-! Ring tensor networks. A site tensor is `T w e s n`: operators have
rows to the west and columns to the east, and virtual matrices rows to the south and columns to the north. -/

namespace Net
open Matrix Kronecker
noncomputable section

/-- Net bosons and net fermions, counted eastward or northward. -/
abbrev Charge := ℤ × ℤ

/-- The net number of crossings. -/
def flux (c : Charge) : ℤ := c.1 + c.2

abbrev 𝔻 := DualNumber ℝ

variable {R S S' S'' V X ι G : Type*} {W : ℕ} [NeZero W]

def dual (a b : R) : DualNumber R := (a, b)

@[simp] theorem fst_dual (a b : R) : (dual a b).fst = a := rfl

@[simp] theorem snd_dual (a b : R) : (dual a b).snd = b := rfl

/-- `A + ε B`. -/
def dualMat (A B : Matrix X V R) : Matrix X V (DualNumber R) := of fun a b => dual (A a b) (B a b)

def dualTen (A B : S → Matrix X V R) (s : S) : Matrix X V (DualNumber R) := dualMat (A s) (B s)

/-- `A` absorbs the charge `c`. -/
def Charged [Zero R] [Add G] (qS : S → G) (qX : X → G) (c : G) (A : S → Matrix X X R) : Prop :=
  ∀ s a b, A s a b ≠ 0 → qS s + qX a = qX b + c

def Conserves [Zero R] [Add G] (qS : S → G) (qV : V → G) (T : S → S → Matrix V V R) : Prop :=
  ∀ w e s n, T w e s n ≠ 0 → qS w + qV s = qV n + qS e

/-- The shift-invariant vectors of charge `c`. -/
structure Sector [Zero R] (q : S → Charge) (c : Charge) (x : (Fin W → S) → R) : Prop where
  shift : ∀ σ : Fin W → S, x (fun y => σ (y + 1)) = x σ
  charge : ∀ σ, x σ ≠ 0 → ∑ y, q (σ y) = c

variable [CommRing R] [Fintype S'] [Fintype V] [Fintype X] [Fintype ι]

/-- `trace (M 0 * M 1 * ⋯ * M (W - 1))`. -/
def cyc (M : Fin W → Matrix X X R) : R := ∑ ξ : Fin W → X, ∏ y, M y (ξ y) (ξ (y + 1))

def act (T : S → S' → Matrix V V R) (A : S' → Matrix X X R) (w : S) : Matrix (V × X) (V × X) R :=
  ∑ e, T w e ⊗ₖ A e

def comp (T : S → S' → Matrix V V R) (U : S' → S'' → Matrix X X R) (w : S) (e : S'') :
    Matrix (V × X) (V × X) R := ∑ m, T w m ⊗ₖ U m e

/-- `(1 + μ N₁) T (1 + μ N₂)`. -/
def sunk (N₁ N₂ : Matrix V V R) (T : S → S' → Matrix V V R) (w : S) (e : S') : Matrix V V (DualNumber R) :=
  dualMat (T w e) (N₁ * T w e + T w e * N₂)

variable (W)

def mps (A : S → Matrix X X R) (σ : Fin W → S) : R := cyc fun y => A (σ y)

def mpo (T : S → S' → Matrix V V R) : Matrix (Fin W → S) (Fin W → S') R :=
  of fun σ τ => cyc fun y => T (σ y) (τ y)

/-- The coefficient of `ν` in `mps W (A + ν B)`. -/
def line (A B : S → Matrix X X R) (σ : Fin W → S) : R := (mps W (dualTen A B) σ).snd

def l2 (x : ι → ℝ) : ℝ := √(∑ i, x i ^ 2)

end
end Net
end

section -- Net.Ring
/-! The algebra of ring networks. -/

namespace Net
open Matrix Kronecker Finset TrivSqZeroExt
noncomputable section

variable {R R' S S' S'' V X ι G : Type*} {W : ℕ} [NeZero W] [CommRing R] [CommRing R']

@[simp] theorem dualMat_apply (A B : Matrix X V R) (a b) : dualMat A B a b = dual (A a b) (B a b) := rfl

@[simp] theorem fst_dualMat (A B : Matrix X V R) : (dualMat A B).map fst = A := rfl

@[simp] theorem snd_dualMat (A B : Matrix X V R) : (dualMat A B).map snd = B := rfl

theorem dualMat_mul [Fintype V] (A B : Matrix X V R) (C D : Matrix V S R) :
    dualMat A B * dualMat C D = dualMat (A * C) (A * D + B * C) := by
  ext <;> simp [mul_apply, fst_sum, snd_sum, sum_add_distrib]

theorem fst_mulVec [Fintype ι] (M : Matrix S ι (DualNumber R)) (x : ι → DualNumber R) (i : S) :
    ((M *ᵥ x) i).fst = (M.map fst *ᵥ fun j => (x j).fst) i := by simp [mulVec, dotProduct, fst_sum]

theorem snd_mulVec [Fintype ι] (M : Matrix S ι (DualNumber R)) (x : ι → DualNumber R) (i : S) :
    ((M *ᵥ x) i).snd = (M.map fst *ᵥ fun j => (x j).snd) i + (M.map snd *ᵥ fun j => (x j).fst) i := by
  simp only [mulVec, dotProduct, snd_sum, DualNumber.snd_mul, sum_add_distrib, map_apply]

/-- `ε ↦ c ε`. -/
@[simps] def scale (c : R) : DualNumber R →+* DualNumber R where
  toFun x := dual x.fst (c * x.snd)
  map_one' := by ext <;> simp
  map_zero' := by ext <;> simp
  map_add' x y := by ext <;> simp [mul_add]
  map_mul' x y := by ext <;> simp; /-> ⊢ c * (fst x * snd y + snd x * fst y) = fst x * (c * snd y) + c * snd x * fst y -/ ring

theorem fst_prod (s : Finset ι) (f : ι → DualNumber R) : (∏ i ∈ s, f i).fst = ∏ i ∈ s, (f i).fst :=
  map_prod (fstHom R R R) f s

theorem snd_prod [DecidableEq ι] (s : Finset ι) (f : ι → DualNumber R) :
    (∏ i ∈ s, f i).snd = ∑ j ∈ s, ∏ i ∈ s, if i = j then (f i).snd else (f i).fst := by
  induction s using Finset.induction with
  --> ⊢ snd (∏ i ∈ ∅, f i) = ∑ j ∈ ∅, ∏ i ∈ ∅, if i = j then snd (f i) else fst (f i)
  | empty => simp
  | insert a s ha ih =>
    --> a : ι;  ha : a ∉ s
    --> ih : snd (∏ i ∈ s, f i) = ∑ j ∈ s, ∏ i ∈ s, if i = j then snd (f i) else fst (f i)
    --> ⊢ snd (∏ i ∈ insert a s, f i) = ∑ j ∈ insert a s, ∏ i ∈ insert a s, if i = j then snd (f i) else fst (f i)
    simp only [prod_insert ha, sum_insert ha, DualNumber.snd_mul, ih, fst_prod, if_true, mul_sum]
    --> ⊢ (∑ i ∈ s, fst (f a) * ∏ i_1 ∈ s, if i_1 = i then snd (f i_1) else fst (f i_1)) + snd (f a) * ∏ i ∈ s, fst (f i) = (snd (f a) * ∏ i ∈ s, if i = a then snd (f i) else fst (f i)) + ∑ x ∈ s, (if a = x then snd (f a) else fst (f a)) * ∏ i ∈ s, if i = x then snd (f i) else fst (f i)
    rw [add_comm]
    --> ⊢ (snd (f a) * ∏ i ∈ s, fst (f i) + ∑ i ∈ s, …) = …
    congr! 2 with i hi i hi
    --> ⊢ ∏ i ∈ s, fst (f i) = ∏ i ∈ s, if i = a then snd (f i) else fst (f i)
    · exact prod_congr rfl fun i hi => (if_neg (ne_of_mem_of_not_mem hi ha)).symm
    --> i : ι;  hi : i ∈ s
    --> ⊢ (fst (f a) * …) = (if a = i then snd (f a) else fst (f a)) * ∏ i_1 ∈ s, if i_1 = i then snd (f i_1) else fst (f i_1)
    · rw [if_neg (ne_of_mem_of_not_mem hi ha).symm]

section
variable {q : S → Charge} {c : Charge} {x z : (Fin W → S) → R}

theorem Sector.map (hx : Sector q c x) (f : R → R') (h : f 0 = 0) : Sector q c fun σ => f (x σ) :=
  ⟨fun σ => by rw [hx.shift], fun σ k => hx.charge σ fun e => k (e ▸ h)⟩

theorem Sector.zero : Sector q c (0 : (Fin W → S) → R) := ⟨fun _ => rfl, fun _ k => (k rfl).elim⟩

theorem Sector.smul (hx : Sector q c x) (a : R) : Sector q c (a • x) := hx.map (a * ·) (mul_zero a)

theorem Sector.add (hx : Sector q c x) (hz : Sector q c z) : Sector q c (x + z) :=
  ⟨fun σ => by simp [hx.shift, hz.shift], fun σ k => by
    --> ⊢ ∑ y, q (σ y) = c
    by_cases e : x σ = 0
    --> e : x σ = 0
    exacts [hz.charge σ (by simpa [e] using k), hx.charge σ e]⟩

theorem Sector.sub (hx : Sector q c x) (hz : Sector q c z) : Sector q c (x - z) := by
  simpa [sub_eq_add_neg] using hx.add (hz.smul (-1))

open Fin.NatCast in
theorem Sector.rotate (hx : Sector q c x) (σ : Fin W → S) (j : Fin W) : x (fun y => σ (y + j)) = x σ := by
  rw [← Fin.cast_val_eq_self j]
  --> ⊢ (x fun y => σ (y + ↑↑j)) = x σ
  induction j.val with
  --> ⊢ (x fun y => σ (y + ↑0)) = x σ
  | zero => simp
  --> n : ℕ;  ih : (x fun y => σ (y + ↑n)) = x σ  ⊢ (x fun y => σ (y + ↑(n + 1))) = x σ
  | succ n ih => rw [← ih, ← hx.shift fun y => σ (y + n)]; congr! 3; ext; /-> ⊢ ↑(x✝ + ↑(n + 1)) = ↑(x✝ + 1 + ↑n) -/ simp [Fin.val_add, add_assoc, add_comm 1]

end

/-- `M` commutes with the shift and absorbs the charge `c`. -/
structure Equivariant (q : S → Charge) (q' : S' → Charge) (c : Charge) (M : Matrix (Fin W → S) (Fin W → S') R) : Prop where
  shift : ∀ (σ : Fin W → S) (τ : Fin W → S'), M (fun y => σ (y + 1)) (fun y => τ (y + 1)) = M σ τ
  charge : ∀ σ τ, M σ τ ≠ 0 → ∑ y, q (σ y) = ∑ y, q' (τ y) + c

section
variable {q : S → Charge} {q' : S' → Charge} {c d e : Charge} {M : Matrix (Fin W → S) (Fin W → S') R}

theorem Equivariant.transpose (h : Equivariant q q' c M) : Equivariant q' q (-c) Mᵀ :=
  ⟨fun σ τ => h.shift τ σ, fun σ τ k => by simp [h.charge τ σ k]⟩

theorem Equivariant.map (h : Equivariant q q' c M) (f : R → R') (f0 : f 0 = 0) : Equivariant q q' c (M.map f) :=
  ⟨fun σ τ => congrArg f (h.shift σ τ), fun σ τ k => h.charge σ τ fun e => k (by simp [e, f0])⟩

theorem sum_rotate [Fintype S] [AddCommMonoid G] (f : (Fin W → S) → G) (j : Fin W) :
    ∑ σ : Fin W → S, f (fun y => σ (y + j)) = ∑ σ, f σ :=
  (Equiv.addRight j).bijective.comp_right.sum_comp f

theorem Equivariant.mul [Fintype S'] (h : Equivariant q q' c M) {p : S'' → Charge} {N : Matrix (Fin W → S') (Fin W → S'') R}
    (k : Equivariant q' p d N) (he : d + c = e := by simp) : Equivariant q p e (M * N) := by
  refine ⟨fun σ _ => (sum_rotate _ 1).symm.trans (sum_congr rfl fun τ _ => ?_), fun σ _ a => ?_⟩
  --> σ : Fin W → S;  x✝¹ : Fin W → S'';  τ : Fin W → S';  x✝ : τ ∈ univ
  --> ⊢ (((fun j => M (fun y => σ (y + 1)) j) fun y => τ (y + 1)) * (fun j => N j fun y => x✝¹ (y + 1)) fun y => τ (y + 1)) = (fun j => M σ j) τ * (fun j => N j x✝¹) τ
  · simp only [h.shift, k.shift]
  --> σ : Fin W → S;  x✝ : Fin W → S'';  a : (M * N) σ x✝ ≠ 0  ⊢ ∑ y, q (σ y) = ∑ y, p (x✝ y) + e
  · obtain ⟨τ, -, a⟩ := exists_ne_zero_of_sum_ne_zero a
    --> τ : Fin W → S';  a : (fun j => M σ j) τ * (fun j => N j x✝) τ ≠ 0
    rw [h.charge σ τ (left_ne_zero_of_mul a), k.charge τ _ (right_ne_zero_of_mul a), add_assoc, he]

theorem Equivariant.mulVec [Fintype S'] (h : Equivariant q q' c M) {x} (hx : Sector q' d x) (he : d + c = e := by simp) :
    Sector q e (M *ᵥ x) :=
  have k := h.mul (p := fun _ : Unit => 0) (N := fun σ _ => x σ) ⟨fun σ _ => hx.shift σ, by simpa using hx.charge⟩ he
  ⟨(k.shift · 0), by simpa using! (k.charge · 0)⟩

theorem Equivariant.pow_mulVec [Fintype S] [DecidableEq S] {M : Matrix (Fin W → S) (Fin W → S) R}
    (h : Equivariant q q 0 M) {x} (hx : Sector q c x) (n : ℕ) : Sector q c (M ^ n *ᵥ x) := by
  induction n with
  --> ⊢ Sector q c (M ^ 0 *ᵥ x)
  | zero => simpa
  --> ih : Sector q c (M ^ n *ᵥ x)  ⊢ Sector q c (M ^ (n + 1) *ᵥ x)
  | succ n ih => simpa [pow_succ'] using h.mulVec ih

end

section
variable [AddCommGroup G] {qS : S → G} {qV : V → G} {qX : X → G} {c : G}

theorem Conserves.flip {T : S → S → Matrix V V R} (h : Conserves qS qV T) : Conserves qS (-qV) (flip T) :=
  fun w e s n k => by
    --> ⊢ qS w + (-qV) s = (-qV) n + qS e
    have := h e w s n k
    --> this : qS e + qV s = qV n + qS w
    simp only [Pi.neg_apply]; /-> ⊢ qS w + -qV s = -qV n + qS e -/ grind

theorem Conserves.act [Fintype S] {T : S → S → Matrix V V R} {A : S → Matrix X X R} (h : Conserves qS qV T)
    (hA : Charged qS qX c A) : Charged qS (fun u => qV u.1 + qX u.2) c (act T A) := fun w a b k => by
  --> ⊢ qS w + (fun u => qV u.1 + qX u.2) a = (fun u => qV u.1 + qX u.2) b + c
  rw [Net.act, Matrix.sum_apply] at k
  --> k : ∑ c, kroneckerMap (fun x1 x2 => x1 * x2) (T w c) (A c) a b ≠ 0
  obtain ⟨e, -, k⟩ := exists_ne_zero_of_sum_ne_zero k
  --> e : S;  k : kroneckerMap (fun x1 x2 => x1 * x2) (T w e) (A e) a b ≠ 0
  have := h _ _ _ _ (left_ne_zero_of_mul k)
  --> this : qS w + qV a.1 = qV b.1 + qS e
  have := hA _ _ _ (right_ne_zero_of_mul k)
  --> this : qS e + qX a.2 = qX b.2 + c
  grind

theorem Conserves.comp [Fintype S] {T : S → S → Matrix V V R} {U : S → S → Matrix X X R} (h : Conserves qS qV T)
    (hU : Conserves qS qX U) : Conserves qS (fun u => qV u.1 + qX u.2) (comp T U) :=
  fun w e => h.act (fun m => hU m e) w

end

variable [Fintype V] [Fintype X] [Fintype S']

theorem prod_ofFn_apply [DecidableEq X] {n : ℕ} (M : Fin (n + 1) → Matrix X X R) (a b : X) :
    (List.ofFn M).prod a b = ∑ ξ : Fin n → X, ∏ y, M y (Fin.cons (α := fun _ => X) a ξ y)
      (Fin.snoc (α := fun _ => X) ξ b y) := by
  induction n generalizing a with
  --> M : Fin (0 + 1) → Matrix X X R
  | zero => simp [Fin.snoc]
  | succ n ih =>
    --> ih : ∀ (M : Fin (n + 1) → Matrix X X R) (a : X), (List.ofFn M).prod a b = ∑ ξ, ∏ y, M y (Fin.cons a ξ y) (Fin.snoc ξ b y)
    --> M : Fin (n + 1 + 1) → Matrix X X R
    rw [List.ofFn_succ, List.prod_cons, mul_apply, ← (Fin.consEquiv _).sum_comp, Fintype.sum_prod_type]
    --> ⊢ ∑ j, M 0 a j * (List.ofFn fun i => M i.succ).prod j b = ∑ x, ∑ y, ∏ y_1, M y_1 (Fin.cons a ((Fin.consEquiv fun i => X) (x, y)) y_1) (Fin.snoc ((Fin.consEquiv fun i => X) (x, y)) b y_1)
    simp only [ih, mul_sum, Fin.prod_univ_succ (n := n + 1)]
    --> ⊢ ∑ x, ∑ i, M 0 a x * ∏ y, M y.succ (Fin.cons x i y) (Fin.snoc i b y) = ∑ x, ∑ x_1, M 0 (Fin.cons a ((Fin.consEquiv fun i => X) (x, x_1)) 0) (Fin.snoc ((Fin.consEquiv fun i => X) (x, x_1)) b 0) * ∏ i, M i.succ (Fin.cons a ((Fin.consEquiv fun i => X) (x, x_1)) i.succ) (Fin.snoc ((Fin.consEquiv fun i => X) (x, x_1)) b i.succ)
    simp [Fin.consEquiv, ← Fin.cons_snoc_eq_snoc_cons]

theorem cyc_eq_trace [DecidableEq X] (M : Fin W → Matrix X X R) : cyc M = trace (List.ofFn M).prod := by
  obtain ⟨n, rfl⟩ := Nat.exists_eq_succ_of_ne_zero (NeZero.ne W)
  --> n : ℕ;  M : Fin n.succ → Matrix X X R
  rw [cyc, ← (Fin.consEquiv _).sum_comp, Fintype.sum_prod_type]
  --> ⊢ ∑ x, ∑ y, ∏ y_1, M y_1 ((Fin.consEquiv fun i => X) (x, y) y_1) ((Fin.consEquiv fun i => X) (x, y) (y_1 + 1)) = (List.ofFn M).prod.trace
  simp only [trace, diag_apply, prod_ofFn_apply, Fin.snoc_eq_cons_rotate, finRotate_apply]
  --> ⊢ … = ∑ i, ∑ x, ∏ x_1, M x_1 (Fin.cons i x x_1) (Fin.cons i x (x_1 + 1))
  rfl

theorem cyc_const [DecidableEq X] (E : Matrix X X R) : cyc (fun _ : Fin W => E) = trace (E ^ W) := by
  simp [cyc_eq_trace]

theorem cyc_kron (M : Fin W → Matrix V V R) (N : Fin W → Matrix X X R) :
    cyc (fun y => M y ⊗ₖ N y) = cyc M * cyc N := by
  rw [cyc, ← (Equiv.arrowProdEquivProdArrow ..).symm.sum_comp, Fintype.sum_prod_type]
  --> ⊢ ∑ x, ∑ y, ∏ y_1, kroneckerMap (fun x1 x2 => x1 * x2) (M y_1) (N y_1) ((Equiv.arrowProdEquivProdArrow (Fin W) (fun i => V) fun i => X).symm (x, y) y_1) ((Equiv.arrowProdEquivProdArrow (Fin W) (fun i => V) fun i => X).symm (x, y) (y_1 + 1)) = cyc M * cyc N
  simp [cyc, sum_mul_sum, prod_mul_distrib]

theorem cyc_sum (A : Fin W → S' → Matrix X X R) :
    cyc (fun y => ∑ s, A y s) = ∑ σ : Fin W → S', cyc fun y => A y (σ y) := by
  simp only [cyc, Matrix.sum_apply, Fintype.prod_sum]
  --> ⊢ ∑ x, ∑ x_1, ∏ i, A i (x_1 i) (x i) (x (i + 1)) = ∑ σ, ∑ x, ∏ x_1, A x_1 (σ x_1) (x x_1) (x (x_1 + 1))
  exact sum_comm

theorem cyc_smul (c : Fin W → R) (M : Fin W → Matrix X X R) : cyc (fun y => c y • M y) = (∏ y, c y) * cyc M := by
  simp [cyc, prod_mul_distrib, mul_sum]

theorem cyc_rotate (M : Fin W → Matrix X X R) (j : Fin W) : cyc (fun y => M (y + j)) = cyc M :=
  (sum_rotate _ j).symm.trans <| sum_congr rfl fun ξ _ =>
    Fintype.prod_equiv (.addRight j) _ _ fun y => by simp [add_right_comm]

theorem cyc_map (f : R →+* R') (M : Fin W → Matrix X X R) : f (cyc M) = cyc fun y => (M y).map f := by
  simp [cyc]

/-- Gauge invariance. -/
theorem cyc_mul_comm (A : Fin W → Matrix X V R) (B : Fin W → Matrix V X R) :
    cyc (fun y => A y * B y) = cyc fun y => B y * A (y + 1) := by
  simp only [cyc, mul_apply, Fintype.prod_sum, prod_mul_distrib]
  --> ⊢ ∑ x, ∑ x_1, (∏ x_2, A x_2 (x x_2) (x_1 x_2)) * ∏ x_2, B x_2 (x_1 x_2) (x (x_2 + 1)) = ∑ x, ∑ x_1, (∏ x_2, B x_2 (x x_2) (x_1 x_2)) * ∏ x_2, A (x_2 + 1) (x_1 x_2) (x (x_2 + 1))
  rw [sum_comm]
  --> ⊢ ∑ y, ∑ x, (∏ x_1, A x_1 (x x_1) (y x_1)) * ∏ x_1, B x_1 (y x_1) (x (x_1 + 1)) = …
  refine sum_congr rfl fun η _ => .trans (sum_congr rfl fun ξ _ => ?_) (sum_rotate _ 1)
  --> η : Fin W → V;  x✝¹ : η ∈ univ;  ξ : Fin W → X;  x✝ : ξ ∈ univ
  --> ⊢ (∏ x, A x (ξ x) (η x)) * ∏ x, B x (η x) (ξ (x + 1)) = (∏ x, B x (η x) ((fun y => ξ (y + 1)) x)) * ∏ x, A (x + 1) ((fun y => ξ (y + 1)) x) (η (x + 1))
  rw [mul_comm, ← Equiv.prod_comp (.addRight 1) fun y => A y (ξ y) (η y)]
  --> ⊢ (∏ x, B x (η x) (ξ (x + 1))) * ∏ i, A ((Equiv.addRight 1) i) (ξ ((Equiv.addRight 1) i)) (η ((Equiv.addRight 1) i)) = …
  rfl

theorem cyc_charge [AddCommGroup G] {M : Fin W → Matrix X X R} {u v : Fin W → G} (q : X → G)
    (h : ∀ y a b, M y a b ≠ 0 → u y + q a = q b + v y) (k : cyc M ≠ 0) : ∑ y, u y = ∑ y, v y := by
  obtain ⟨ξ, -, k⟩ := exists_ne_zero_of_sum_ne_zero k
  --> ξ : Fin W → X;  k : ∏ y, M y (ξ y) (ξ (y + 1)) ≠ 0
  have a := sum_congr (s₁ := univ) rfl fun y hy => h y _ _ fun e => k (prod_eq_zero hy e)
  --> a : ∑ y, (u y + q (ξ y)) = ∑ y, (q (ξ (y + 1)) + v y)
  have b : ∑ y, q (ξ (y + 1)) = _ := Equiv.sum_comp (.addRight 1) fun y => q (ξ y)
  --> b : ∑ y, q (ξ (y + 1)) = ∑ i, q (ξ i)
  rwa [sum_add_distrib, sum_add_distrib, b, add_comm, add_right_inj] at a

theorem fst_cyc (M : Fin W → Matrix X X (DualNumber R)) : (cyc M).fst = cyc fun y => (M y).map fst := by
  simp [cyc, fst_sum, fst_prod]

theorem snd_cyc (M : Fin W → Matrix X X (DualNumber R)) :
    (cyc M).snd = ∑ j, cyc fun y => if y = j then (M y).map snd else (M y).map fst := by
  simp only [cyc, snd_sum, snd_prod]
  --> ⊢ (∑ x, ∑ j, ∏ i, if i = j then snd (M i (x i) (x (i + 1))) else fst (M i (x i) (x (i + 1)))) = ∑ j, ∑ x, ∏ x_1, (if x_1 = j then (M x_1).map snd else (M x_1).map fst) (x x_1) (x (x_1 + 1))
  rw [sum_comm]
  --> ⊢ (∑ y, ∑ x, ∏ i, if i = y then snd (M i (x i) (x (i + 1))) else fst (M i (x i) (x (i + 1)))) = …
  congr! 3
  --> x✝² : Fin W;  a✝² : x✝² ∈ univ;  x✝¹ : Fin W → X;  a✝¹ : x✝¹ ∈ univ;  x✝ : Fin W;  a✝ : x✝ ∈ univ
  --> ⊢ (if x✝ = x✝² then snd (M x✝ (x✝¹ x✝) (x✝¹ (x✝ + 1))) else fst (M x✝ (x✝¹ x✝) (x✝¹ (x✝ + 1)))) = (if x✝ = x✝² then (M x✝).map snd else (M x✝).map fst) (x✝¹ x✝) (x✝¹ (x✝ + 1))
  split_ifs <;> rfl

theorem mps_dotProduct [DecidableEq V] [DecidableEq X] (A : S' → Matrix V V R) (B : S' → Matrix X X R) :
    mps W A ⬝ᵥ mps W B = trace ((∑ s, A s ⊗ₖ B s) ^ W) := by
  simp [← cyc_const, cyc_sum, cyc_kron, dotProduct, mps]

theorem mpo_mulVec (T : S → S' → Matrix V V R) (A : S' → Matrix X X R) : mpo W T *ᵥ mps W A = mps W (act T A) := by
  ext σ; /-> σ : Fin W → S  ⊢ (mpo W T *ᵥ mps W A) σ = mps W (act T A) σ -/ simp [mulVec, dotProduct, mpo, mps, act, cyc_sum, cyc_kron]

theorem mpo_mul (T : S → S' → Matrix V V R) (U : S' → S'' → Matrix X X R) :
    mpo W T * mpo W U = mpo W (comp T U) := by
  ext σ τ; /-> σ : Fin W → S;  τ : Fin W → S''  ⊢ (mpo W T * mpo W U) σ τ = mpo W (comp T U) σ τ -/ simp [mul_apply, mpo, comp, cyc_sum, cyc_kron]

theorem mpo_transpose (T : S → S'' → Matrix V V R) : (mpo W T)ᵀ = mpo W (flip T) := rfl

theorem line_eq_sum (A B : S → Matrix X X R) (σ : Fin W → S) :
    line W A B σ = ∑ j, cyc fun y => (if y = j then B else A) (σ y) := by
  simp only [line, mps, snd_cyc, ite_apply]; /-> ⊢ (∑ j, cyc fun y => if y = j then (dualTen A B (σ y)).map snd else (dualTen A B (σ y)).map fst) = ∑ x, cyc fun y => if y = x then B (σ y) else A (σ y) -/ rfl

theorem mpo_mulVec_line (T : S → S' → Matrix V V R) (A B : S' → Matrix X X R) :
    mpo W T *ᵥ line W A B = line W (act T A) (act T B) := by
  ext σ
  --> σ : Fin W → S  ⊢ (mpo W T *ᵥ line W A B) σ = line W (act T A) (act T B) σ
  simp only [mulVec, dotProduct, line_eq_sum, ← apply_ite (act T), act, cyc_sum, cyc_kron, mul_sum]
  --> ⊢ (∑ x, ∑ i, mpo W T σ x * cyc fun y => (if y = i then B else A) (x y)) = ∑ x, ∑ x_1, (cyc fun y => T (σ y) (x_1 y)) * cyc fun y => (if y = x then B else A) (x_1 y)
  exact sum_comm

theorem smul_line (c : R) (A B : S → Matrix X X R) : c • line W A B = line W A (c • B) := by
  ext σ
  --> σ : Fin W → S  ⊢ (c • line W A B) σ = line W A (c • B) σ
  simp only [Pi.smul_apply, line_eq_sum, smul_sum]
  --> ⊢ (∑ x, c • cyc fun y => (if y = x then B else A) (σ y)) = ∑ j, cyc fun y => (if y = j then c • B else A) (σ y)
  congr! 1 with j
  --> j : Fin W;  a✝ : j ∈ univ
  --> ⊢ (c • cyc fun y => (if y = j then B else A) (σ y)) = cyc fun y => (if y = j then c • B else A) (σ y)
  convert (cyc_smul (fun y => if y = j then c else 1) fun y => (if y = j then B else A) (σ y)).symm using 1
  --> ⊢ … = (∏ y, if y = j then c else 1) * cyc fun y => (if y = j then B else A) (σ y)
  · simp
  --> ⊢ (cyc …) = cyc fun y => (if y = j then c else 1) • (if y = j then B else A) (σ y)
  · congr! 2; /-> ⊢ (if x✝ = j then c • B else A) (σ x✝) = (if x✝ = j then c else 1) • (if x✝ = j then B else A) (σ x✝) -/ split_ifs <;> simp

variable {qS : S → Charge} {qV : V → Charge} {qX : X → Charge} {c d : Charge} {A B C D : S → Matrix X X R}

theorem cyc_scale (c : R) (A B : Fin W → Matrix X X R) :
    cyc (fun y => dualMat (A y) (c • B y)) = scale c (cyc fun y => dualMat (A y) (B y)) := by rw [cyc_map]; /-> ⊢ (cyc fun y => dualMat (A y) (c • B y)) = cyc fun y => (dualMat (A y) (B y)).map ⇑(scale c) -/ rfl

theorem cyc_sunk (N₁ N₂ : Matrix X X R) (A : Fin W → Matrix X X R) :
    cyc (fun y => dualMat (A y) (N₁ * A y + A y * N₂)) = cyc fun y => dualMat (A y) (A y * (N₁ + N₂)) := by
  classical
  simpa [dualMat_mul, mul_add, add_comm] using cyc_mul_comm (fun _ => dualMat 1 N₁) fun y => dualMat (A y) (A y * N₂)

theorem Equivariant.of_sector {M : Matrix (Fin W → S) (Fin W → S) R}
    (h : Sector (fun s : S × S => qS s.1 - qS s.2) c fun σ => M (σ · |>.1) (σ · |>.2)) : Equivariant qS qS c M :=
  ⟨fun σ τ => h.shift fun y => (σ y, τ y), fun σ τ k => by simp [← h.charge (fun y => (σ y, τ y)) k]⟩

theorem Conserves.mpo {T : S → S → Matrix V V R} (h : Conserves qS qV T) : Equivariant qS qS 0 (mpo W T) :=
  ⟨fun σ τ => cyc_rotate (fun y => T (σ y) (τ y)) 1, fun _ _ k => by simpa using cyc_charge qV (fun _ => h _ _) k⟩

theorem mps_shift (A : S → Matrix X X R) (σ : Fin W → S) : mps W A (fun y => σ (y + 1)) = mps W A σ := cyc_rotate (A ∘ σ) 1

/-- The charges of the two parts of a trial vector. -/
structure Trial (q : S → Charge) (c d : Charge) (x : (Fin W → S) → DualNumber R) : Prop where
  fst : Sector q c fun σ => (x σ).fst
  snd : Sector q d fun σ => (x σ).snd

theorem Trial.mps (hA : Charged qS qX 0 A) (hB : Charged qS qX c B) : Trial qS 0 c (mps W (dualTen A B)) := by
  constructor <;> refine ⟨by simp [mps_shift], fun σ k => ?_⟩ <;> simp only [Net.mps, fst_cyc, snd_cyc] at k
  --> σ : Fin W → S;  k : (cyc fun y => (dualTen A B (σ y)).map TrivSqZeroExt.fst) ≠ 0  ⊢ ∑ y, qS (σ y) = 0
  · simpa using cyc_charge qX (fun _ => hA _) k
  --> σ : Fin W → S
  --> k : (∑ j, cyc fun y => if y = j then (dualTen A B (σ y)).map TrivSqZeroExt.snd else (dualTen A B (σ y)).map TrivSqZeroExt.fst) ≠ 0
  --> ⊢ ∑ y, qS (σ y) = c
  obtain ⟨j, -, k⟩ := exists_ne_zero_of_sum_ne_zero k
  --> j : Fin W
  --> k : (cyc fun y => if y = j then (dualTen A B (σ y)).map TrivSqZeroExt.snd else (dualTen A B (σ y)).map TrivSqZeroExt.fst) ≠ 0
  refine (cyc_charge (v := fun y => if y = j then c else 0) qX (fun y => ?_) k).trans (by simp)
  --> y : Fin W
  --> ⊢ ∀ (a b : X), (if y = j then (dualTen A B (σ y)).map TrivSqZeroExt.snd else (dualTen A B (σ y)).map TrivSqZeroExt.fst) a b ≠ 0 → qS (σ y) + qX a = qX b + if y = j then c else 0
  split_ifs
  --> h✝ : y = j
  --> ⊢ ∀ (a b : X), (dualTen A B (σ y)).map TrivSqZeroExt.snd a b ≠ 0 → qS (σ y) + qX a = qX b + c
  exacts [hB _, hA _]

theorem fst_line (σ : Fin W → S) : (line W (dualTen A C) (dualTen B D) σ).fst = line W A B σ := by
  simp [line_eq_sum, fst_sum, fst_cyc, ite_apply, apply_ite Matrix.map, dualTen]

theorem Trial.line (hA : Charged qS qX 0 A) (hB : Charged qS qX c B) (hC : Charged qS qX (-c) C) (hD : Charged qS qX 0 D) :
    Trial qS c 0 (line W (dualTen A C) (dualTen B D)) := by
  refine ⟨by simpa only [fst_line] using! (Trial.mps hA hB).snd, by simp [Net.line, mps_shift], fun σ k => ?_⟩
  --> σ : Fin W → S;  k : TrivSqZeroExt.snd (Net.line W (dualTen A C) (dualTen B D) σ) ≠ 0
  --> ⊢ ∑ y, qS (σ y) = 0
  simp only [line_eq_sum, snd_sum, snd_cyc, ← Fintype.sum_prod_type'] at k
  --> k : (∑ x, cyc fun y => if y = x.2 then ((if y = x.1 then dualTen B D else dualTen A C) (σ y)).map TrivSqZeroExt.snd else ((if y = x.1 then dualTen B D else dualTen A C) (σ y)).map TrivSqZeroExt.fst) ≠ 0
  obtain ⟨j, -, k⟩ := exists_ne_zero_of_sum_ne_zero k
  --> j : Fin W × Fin W
  --> k : (cyc fun y => if y = j.2 then ((if y = j.1 then dualTen B D else dualTen A C) (σ y)).map TrivSqZeroExt.snd else ((if y = j.1 then dualTen B D else dualTen A C) (σ y)).map TrivSqZeroExt.fst) ≠ 0
  refine (cyc_charge (v := fun y => (if y = j.1 then c else 0) - if y = j.2 then c else 0) qX (fun y => ?_) k).trans (by simp)
  --> y : Fin W
  --> ⊢ ∀ (a b : X), (if y = j.2 then ((if y = j.1 then dualTen B D else dualTen A C) (σ y)).map TrivSqZeroExt.snd else ((if y = j.1 then dualTen B D else dualTen A C) (σ y)).map TrivSqZeroExt.fst) a b ≠ 0 → qS (σ y) + qX a = qX b + ((if y = j.1 then c else 0) - if y = j.2 then c else 0)
  split_ifs <;> simp only [sub_self, sub_zero, zero_sub]
  --> h✝¹ : y = j.2;  h✝ : y = j.1
  --> ⊢ ∀ (a b : X), (dualTen B D (σ y)).map TrivSqZeroExt.snd a b ≠ 0 → qS (σ y) + qX a = qX b + 0
  exacts [hD _, hC _, hB _, hA _]

end
end Net
end

section -- Gap.Blocks
/-! The norms of the blocks of a ring network are at most the network of the norms of its tensors' blocks. -/

namespace Gap.Blocks
open Net Matrix Finset
noncomputable section

variable {ι κ μ S V K U : Type*} {W : ℕ} [NeZero W]

theorem add_le (s : Finset ι) (f g : ι → ℝ) {c : ℝ} (hc : 0 ≤ c) :
    √(∑ i ∈ s, (f i + c * g i) ^ 2) ≤ √(∑ i ∈ s, f i ^ 2) + c * √(∑ i ∈ s, g i ^ 2) := by
  have h := norm_add_le (WithLp.toLp 2 fun i : s => f i) (c • WithLp.toLp 2 fun i : s => g i)
  --> h : ‖(WithLp.toLp 2 fun i => f ↑i) + c • WithLp.toLp 2 fun i => g ↑i‖ ≤ ‖WithLp.toLp 2 fun i => f ↑i‖ + ‖c • WithLp.toLp 2 fun i => g ↑i‖
  rw [norm_smul_of_nonneg hc] at h
  --> h : … ≤ ‖WithLp.toLp 2 fun i => f ↑i‖ + c * ‖WithLp.toLp 2 fun i => g ↑i‖
  simpa [EuclideanSpace.norm_eq, ← sum_coe_sort s] using h

theorem sum_le {s : Finset ι} {t : Finset κ} {f : κ → ι → ℝ} {x : κ → ℝ} (h : ∀ k, √(∑ i ∈ s, f k i ^ 2) ≤ x k) :
    √(∑ i ∈ s, (∑ k ∈ t, f k i) ^ 2) ≤ ∑ k ∈ t, x k := by
  induction t using Finset.cons_induction with
  --> ⊢ √(∑ i ∈ s, (∑ k ∈ ∅, f k i) ^ 2) ≤ ∑ k ∈ ∅, x k
  | empty => simp
  --> a : κ;  h✝ : a ∉ t;  ih : √(∑ i ∈ s, (∑ k ∈ t, f k i) ^ 2) ≤ ∑ k ∈ t, x k
  --> ⊢ √(∑ i ∈ s, (∑ k ∈ cons a t h✝, f k i) ^ 2) ≤ ∑ k ∈ cons a t h✝, x k
  | cons a t _ ih => simp only [sum_cons]; grw [← ih, ← h]; /-> ⊢ √(∑ x ∈ s, (f a x + ∑ k ∈ t, f k x) ^ 2) ≤ √(∑ i ∈ s, f a i ^ 2) + √(∑ i ∈ s, (∑ k ∈ t, f k i) ^ 2) -/ simpa only [one_mul] using add_le s _ _ zero_le_one

theorem dot_le [Fintype κ] [Fintype μ] [DecidableEq κ] (c : μ → κ) {s : Finset ι} {f g : ι → μ → ℝ} {x : κ → ℝ}
    (h : ∀ k, √(∑ i ∈ s, (∑ j with c j = k, f i j ^ 2) * ∑ j with c j = k, g i j ^ 2) ≤ x k) :
    √(∑ i ∈ s, (∑ j, f i j * g i j) ^ 2) ≤ ∑ k, x k := by
  simp only [← sum_fiberwise univ c]
  --> ⊢ √(∑ x ∈ s, (∑ j, ∑ j with c j = j, f x j * g x j) ^ 2) ≤ ∑ k, x k
  exact sum_le fun k => (Real.sqrt_le_sqrt (sum_le_sum fun _ _ => sum_mul_sq_le_sq_mul_sq ..)).trans (h k)

variable [Fintype V]

theorem cyc_sq_le (hW : 2 ≤ W) (M : Fin W → Matrix V V ℝ) : cyc M ^ 2 ≤ ∏ y, ∑ s, ∑ n, M y s n ^ 2 := by
  classical
  let hs (A : Matrix V V ℝ) := ∑ s, ∑ n, A s n ^ 2
  have pos (A) : 0 ≤ hs A := by positivity
  have k (n) (M : Fin (n + 1) → Matrix V V ℝ) : hs (List.ofFn M).prod ≤ ∏ y, hs (M y) := by
    induction n with
    --> M : Fin (0 + 1) → Matrix V V ℝ
    | zero => simp
    | succ n ih =>
      --> ih : ∀ (M : Fin (n + 1) → Matrix V V ℝ), hs (List.ofFn M).prod ≤ ∏ y, hs (M y)
      --> M : Fin (n + 1 + 1) → Matrix V V ℝ
      rw [List.ofFn_succ, Fin.prod_univ_succ]
      --> ⊢ hs (M 0 :: List.ofFn fun i => M i.succ).prod ≤ hs (M 0) * ∏ i, hs (M i.succ)
      refine le_trans ?_ (mul_le_mul_of_nonneg_left (sum_comm.trans_le (ih _)) (pos _))
      --> ⊢ hs (M 0 :: List.ofFn fun i => M i.succ).prod ≤ hs (M 0) * ∑ x, ∑ y, (List.ofFn fun i => M i.succ).prod y x ^ 2
      rw [sum_mul_sum]
      --> ⊢ … ≤ ∑ i, ∑ j, (∑ n_1, M 0 i n_1 ^ 2) * ∑ y, (List.ofFn fun i => M i.succ).prod y j ^ 2
      exact sum_le_sum fun _ _ => sum_le_sum fun _ _ => sum_mul_sq_le_sq_mul_sq ..
  obtain ⟨n, rfl⟩ := Nat.exists_eq_add_of_le' hW
  --> n : ℕ;  hW : 2 ≤ n + 2;  M : Fin (n + 2) → Matrix V V ℝ
  rw [cyc_eq_trace, List.ofFn_succ, List.prod_cons, Fin.prod_univ_succ]
  --> ⊢ (M 0 * (List.ofFn fun i => M i.succ).prod).trace ^ 2 ≤ (∑ s, ∑ n_1, M 0 s n_1 ^ 2) * ∏ i, ∑ s, ∑ n_1, M i.succ s n_1 ^ 2
  refine le_trans ?_ (mul_le_mul_of_nonneg_left (sum_comm.trans_le (k ..)) (pos _))
  --> ⊢ … ≤ (∑ s, ∑ n_1, M 0 s n_1 ^ 2) * ∑ x, ∑ y, (List.ofFn fun i => M i.succ).prod y x ^ 2
  simp only [trace, diag_apply, mul_apply, ← Fintype.sum_prod_type']
  --> ⊢ (∑ x, M 0 x.1 x.2 * (List.ofFn fun i => M i.succ).prod x.2 x.1) ^ 2 ≤ (∑ x, M 0 x.1 x.2 ^ 2) * ∑ x, (List.ofFn fun i => M i.succ).prod x.2 x.1 ^ 2
  exact sum_mul_sq_le_sq_mul_sq ..

theorem sum_prod [DecidableEq U] {W} (c : V → U) (α : Fin W → U) (f : Fin W → V → ℝ) :
    ∑ σ with c ∘ σ = α, ∏ y, f y (σ y) = ∏ y, ∑ i with c i = α y, f y i := by
  rw [prod_univ_sum]; congr 1; ext; /-> a✝ : Fin W → V  ⊢ a✝ ∈ {σ | c ∘ σ = α} ↔ a✝ ∈ Fintype.piFinset fun y => {i | c i = α y} -/ simp [funext_iff]

variable [Fintype S] [Fintype U] [DecidableEq K] [DecidableEq U]

def norms (c : S → K) (x : S → ℝ) (k : K) : ℝ := √(∑ i with c i = k, x i ^ 2)

theorem l2_norms (c : V → U) (x : V → ℝ) : l2 (norms c x) = l2 x :=
  congrArg Real.sqrt <| .trans (sum_congr rfl fun _ _ => Real.sq_sqrt (by positivity)) (sum_fiberwise univ c _)

def Dom (c : S → K) (d : V → U) (T : S → S → Matrix V V ℝ) (X : K → K → Matrix U U ℝ) : Prop :=
  ∀ A B C D, √(∑ w with c w = A, ∑ e with c e = B, ∑ s with d s = C, ∑ n with d n = D, T w e s n ^ 2) ≤ X A B C D

variable {c : S → K} {d : V → U} {T : S → S → Matrix V V ℝ} {X : K → K → Matrix U U ℝ}

theorem Dom.sink [DecidableEq V] (h : Dom c d T X) {N : Matrix V V ℝ} {M : Matrix U U ℝ}
    (k : ∀ C D, √(∑ s with d s = C, ∑ n with d n = D, N s n ^ 2) ≤ M C D) :
    Dom c d (fun w e => (1 + N) * T w e) fun w e => (1 + M) * X w e := fun A B C D => by
  --> ⊢ √(∑ w with c w = A, ∑ e with c e = B, ∑ s with d s = C, ∑ n with d n = D, (fun w e => (1 + N) * T w e) w e s n ^ 2) ≤ (fun w e => (1 + M) * X w e) A B C D
  have a := h A B C D
  --> a : √(∑ w with c w = A, ∑ e with c e = B, ∑ s with d s = C, ∑ n with d n = D, T w e s n ^ 2) ≤ X A B C D
  simp only [add_mul, one_mul, Matrix.add_apply, ← sum_product'] at a ⊢
  --> a : √(∑ x ∈ {w | c w = A} ×ˢ {e | c e = B} ×ˢ {s | d s = C} ×ˢ {n | d n = D}, T x.1 x.2.1 x.2.2.1 x.2.2.2 ^ 2) ≤ X A B C D
  --> ⊢ √(∑ x ∈ {w | c w = A} ×ˢ {e | c e = B} ×ˢ {s | d s = C} ×ˢ {n | d n = D}, (T x.1 x.2.1 x.2.2.1 x.2.2.2 + (N * T x.1 x.2.1) x.2.2.1 x.2.2.2) ^ 2) ≤ X A B C D + (M * X A B) C D
  refine le_trans (by simp only [one_mul]; rfl) ((add_le _ _ _ zero_le_one).trans (add_le_add a ((one_mul _).trans_le
    (dot_le (f := fun p => N p.2.2.1) (g := fun p m => T p.1 p.2.1 m p.2.2.2) d fun E => ?_))))
  --> E : U
  --> ⊢ √(∑ i ∈ …, (∑ j with d j = E, N i.2.2.1 j ^ 2) * ∑ j with d j = E, T i.1 i.2.1 j i.2.2.2 ^ 2) ≤ (fun j => M C j) E * (fun j => X A B j D) E
  refine le_trans ?_ (mul_le_mul (k C E) (h A B E D) (Real.sqrt_nonneg _) ((Real.sqrt_nonneg _).trans (k ..)))
  --> ⊢ … ≤ √(∑ s with d s = C, ∑ n with d n = E, N s n ^ 2) * √(∑ w with c w = A, ∑ e with c e = B, ∑ s with d s = E, ∑ n with d n = D, T w e s n ^ 2)
  rw [← Real.sqrt_mul (by positivity)]
  --> ⊢ … ≤ √(… * ∑ w with c w = A, …)
  simp only [sum_product, ← mul_sum, ← sum_mul, sum_comm (s := {n | d n = D}), le_refl]

theorem Dom.mpo (h : Dom c d T X) (hW : 2 ≤ W) (α β) :
    √(∑ σ with c ∘ σ = α, ∑ τ with c ∘ τ = β, mpo W T σ τ ^ 2) ≤ mpo W X α β := by
  have e (σ τ) : Net.mpo W T σ τ =
      ∑ ξ : Fin W → U, cyc fun y => of fun s n => if d s = ξ y ∧ d n = ξ (y + 1) then T (σ y) (τ y) s n else 0 := by
    refine .trans (sum_congr rfl fun ξ _ => ?_) sum_comm
    --> ξ : Fin W → V;  x✝ : ξ ∈ univ
    --> ⊢ ∏ y, (fun y => T (σ y) (τ y)) y (ξ y) (ξ (y + 1)) = ∑ y, ∏ y_1, (fun y_2 => of fun s n => if d s = y y_2 ∧ d n = y (y_2 + 1) then T (σ y_2) (τ y_2) s n else 0) y_1 (ξ y_1) (ξ (y_1 + 1))
    rw [Fintype.sum_eq_single (d ∘ ξ) fun _ k => ?_]; /-> ⊢ … = ∏ y, (fun y => of fun s n => if d s = (d ∘ ξ) y ∧ d n = (d ∘ ξ) (y + 1) then T (σ y) (τ y) s n else 0) y (ξ y) (ξ (y + 1)) -/ simp
    --> x✝ : Fin W → U;  k : x✝ ≠ d ∘ ξ
    --> ⊢ ∏ y, (fun y => of fun s n => if d s = x✝ y ∧ d n = x✝ (y + 1) then T (σ y) (τ y) s n else 0) y (ξ y) (ξ (y + 1)) = 0
    obtain ⟨y, k⟩ := Function.ne_iff.1 k
    --> y : Fin W;  k : x✝ y ≠ (d ∘ ξ) y
    exact prod_eq_zero (mem_univ y) (if_neg (k ·.1.symm))
  simp only [e, ← sum_product']
  --> ⊢ √(∑ x ∈ {σ | c ∘ σ = α} ×ˢ {τ | c ∘ τ = β}, (∑ ξ, cyc fun y => of fun s n => if d s = ξ y ∧ d n = ξ (y + 1) then T (x.1 y) (x.2 y) s n else 0) ^ 2) ≤ Net.mpo W X α β
  refine sum_le fun ξ => le_trans ?_ (prod_le_prod (fun _ _ => Real.sqrt_nonneg _) fun _ _ => h ..)
  --> ξ : Fin W → U
  --> ⊢ √(∑ i ∈ {σ | c ∘ σ = α} ×ˢ {τ | c ∘ τ = β}, (cyc fun y => of fun s n => if d s = ξ y ∧ d n = ξ (y + 1) then T (i.1 y) (i.2 y) s n else 0) ^ 2) ≤ ∏ i, √(∑ w with c w = α i, ∑ e with c e = β i, ∑ s with d s = ξ i, ∑ n with d n = ξ (i + 1), T w e s n ^ 2)
  rw [← Real.sqrt_prod _ fun _ _ => by positivity]
  --> ⊢ … ≤ √(∏ i, ∑ w with c w = α i, …)
  refine Real.sqrt_le_sqrt ((sum_le_sum fun _ _ => cyc_sq_le hW _).trans_eq ?_)
  --> ⊢ ∑ i ∈ {σ | c ∘ σ = α} ×ˢ {τ | c ∘ τ = β}, ∏ y, ∑ s, ∑ n, of (fun s n => …) s n ^ 2 = ∏ i, …
  simp only [sum_product, ← sum_prod c]
  --> ⊢ ∑ x with c ∘ x = α, ∑ x_1 with c ∘ x_1 = β, ∏ x_2, ∑ x_3, ∑ x_4, of (fun s n => if d s = ξ x_2 ∧ d n = ξ (x_2 + 1) then T (x x_2) (x_1 x_2) s n else 0) x_3 x_4 ^ 2 = ∑ x with c ∘ x = α, ∑ σ with c ∘ σ = β, ∏ y, ∑ s with d s = ξ y, ∑ n with d n = ξ (y + 1), T (x y) (σ y) s n ^ 2
  simp [sum_filter (d · = _), ite_and]

theorem Dom.mulVec [Fintype K] (h : Dom c d T X) (hW : 2 ≤ W) (x α) :
    norms (c ∘ ·) (Net.mpo W T *ᵥ x) α ≤ (Net.mpo W X *ᵥ norms (c ∘ ·) x) α :=
  dot_le (c ∘ ·) fun β => by
    --> ⊢ √(∑ i with (fun x => c ∘ x) i = α, (∑ j with c ∘ j = β, Net.mpo W T i j ^ 2) * ∑ j with c ∘ j = β, x j ^ 2) ≤ (fun j => Net.mpo W X α j) β * norms (fun x => c ∘ x) x β
    rw [← sum_mul, Real.sqrt_mul (by positivity)]; /-> ⊢ √(∑ i with (fun x => c ∘ x) i = α, ∑ j with c ∘ j = β, Net.mpo W T i j ^ 2) * √(∑ j with c ∘ j = β, x j ^ 2) ≤ … -/ exact mul_le_mul_of_nonneg_right (h.mpo hW α β) (Real.sqrt_nonneg _)

end
end Gap.Blocks
end

section -- Gap.Chain
/-! Nonnegative matrix products: cutting a ring by Hölder's inequality, simulations, and Schur's test. -/

namespace Gap
open Matrix Finset Kronecker
open scoped NNReal
noncomputable section

variable {ι κ K : Type*} {n : ℕ}

def gm (f : Fin (n + 1) → ℝ≥0) : ℝ≥0 := (∏ j, f j) ^ ((n + 1 : ℕ) : ℝ)⁻¹

section
variable {f g : Fin (n + 1) → ℝ≥0} {x : ℝ≥0}

theorem gm_pow : gm f ^ (n + 1) = ∏ j, f j := NNReal.rpow_inv_natCast_pow _ n.succ_ne_zero

theorem le_gm : x ≤ gm f ↔ x ^ (n + 1) ≤ ∏ j, f j := by rw [← gm_pow, pow_le_pow_iff_left₀ zero_le zero_le n.succ_ne_zero]

theorem gm_mono (h : ∀ j, f j ≤ g j) : gm f ≤ gm g := le_gm.2 (gm_pow.trans_le (prod_le_prod' fun j _ => h j))

theorem gm_mul : gm f * gm g = gm fun j => f j * g j := by simp only [gm, prod_mul_distrib, NNReal.mul_rpow]

theorem mul_gm : x * gm f = gm fun j => x * f j := by
  rw [← gm_mul, gm.eq_1 fun _ => x, Fin.prod_const, NNReal.pow_rpow_inv_natCast _ n.succ_ne_zero]

variable {s : Finset ι} {x : ι → ℝ≥0} {f : ι → Fin (n + 1) → ℝ≥0} (h : ∀ i ∈ s, x i ≤ gm (f i))
include h

theorem prod_le_gm : ∏ i ∈ s, x i ≤ gm fun j => ∏ i ∈ s, f i j :=
  (prod_le_prod' h).trans (le_gm.2 (by simp only [← prod_pow, gm_pow, prod_comm (s := s), le_refl]))

theorem sum_le_gm : ∑ i ∈ s, x i ≤ gm fun j => ∑ i ∈ s, f i j := by
  let F (j) := ∑ i ∈ s, f i j
  have k (i) (hi : i ∈ s) : x i ≤ gm F * ∑ j, (↑(n + 1))⁻¹ * (f i j / F j) := by
    grw [← NNReal.geom_mean_le_arith_mean_weighted _ _ _ (by simp), NNReal.finsetProd_rpow, h i hi]
    --> ⊢ gm (f i) ≤ gm F * (∏ i_1, f i i_1 / F i_1) ^ ↑(↑(n + 1))⁻¹
    refine (gm_mono fun j => (mul_div_cancel_of_imp' fun e => ?_).ge).trans gm_mul.ge
    --> j : Fin (n + 1);  e : F j = 0  ⊢ f i j = 0
    exact sum_eq_zero_iff.1 e i hi
  grw [sum_le_sum k, ← mul_sum, sum_comm]
  --> ⊢ gm F * ∑ y, ∑ x ∈ s, (↑(n + 1))⁻¹ * (f x y / F y) ≤ gm fun j => ∑ i ∈ s, f i j
  refine mul_le_of_le_one_right' (le_trans (sum_le_sum (g := fun _ => (↑(n + 1))⁻¹) fun j _ => ?_) (by simp))
  --> j : Fin (n + 1);  x✝ : j ∈ univ  ⊢ ∑ x ∈ s, (↑(n + 1))⁻¹ * (f x j / F j) ≤ (↑(n + 1))⁻¹
  grw [← mul_sum, ← sum_div, div_self_le_one, mul_one]

end

abbrev Mat (ι : Type*) := Matrix ι ι ℝ≥0

variable [Fintype ι] [Fintype κ] [Fintype K] {N : Mat ι} {N' : Mat κ}

def chain (N : Mat ι) : ∀ {n}, (Fin (n + 1) → Mat ι) → Mat ι
  | 0, M => M 0
  | _ + 1, M => chain N (fun y => M y.castSucc) * N * M (.last _)

theorem chain_cons (M : Fin (n + 2) → Mat ι) : chain N M = M 0 * N * chain N fun y => M y.succ := by
  induction n with
  --> M : Fin (0 + 2) → Mat ι
  | zero => rfl
  --> ih : ∀ (M : Fin (n + 2) → Mat ι), chain N M = M 0 * N * chain N fun y => M y.succ
  --> M : Fin (n + 1 + 2) → Mat ι
  | succ n ih => rw [chain, ih, chain.eq_2]; simp only [Matrix.mul_assoc]; /-> ⊢ M (Fin.castSucc 0) * (N * ((chain N fun y => M y.succ.castSucc) * (N * M (Fin.last (n + 1 + 1))))) = M 0 * (N * ((chain N fun y => M y.castSucc.succ) * (N * M (Fin.last (n + 1)).succ))) -/ rfl

theorem chain_rev (M : Fin (n + 1) → Mat ι) : (chain N M)ᵀ = chain Nᵀ fun y => (M y.rev)ᵀ := by
  induction n with
  --> M : Fin (0 + 1) → Mat ι
  | zero => rfl
  --> ih : ∀ (M : Fin (n + 1) → Mat ι), (chain N M)ᵀ = chain Nᵀ fun y => (M y.rev)ᵀ
  --> M : Fin (n + 1 + 1) → Mat ι
  | succ n ih => rw [chain_cons, chain]; /-> ⊢ (M 0 * N * chain N fun y => M y.succ)ᵀ = (chain Nᵀ fun y => (M y.castSucc.rev)ᵀ) * Nᵀ * (M (Fin.last (n + 1)).rev)ᵀ -/ simp [ih, Fin.rev_castSucc, Matrix.mul_assoc]

theorem chain_act (G : Fin (n + 1) → K → Mat ι) (A : K → Mat κ) : chain (N ⊗ₖ N') (fun y => ∑ e, G y e ⊗ₖ A e) =
    ∑ τ : _ → K, chain N (fun y => G y (τ y)) ⊗ₖ chain N' fun y => A (τ y) := by
  induction n with
  --> G : Fin (0 + 1) → K → Mat ι
  | zero => exact ((Equiv.funUnique (Fin 1) K).sum_comp _).symm
  --> ih : ∀ (G : Fin (n + 1) → K → Mat ι), (chain (kroneckerMap (fun x1 x2 => x1 * x2) N N') fun y => ∑ e, kroneckerMap (fun x1 x2 => x1 * x2) (G y e) (A e)) = ∑ τ, kroneckerMap (fun x1 x2 => x1 * x2) (chain N fun y => G y (τ y)) (chain N' fun y => A (τ y))
  --> G : Fin (n + 1 + 1) → K → Mat ι
  | succ n ih => rw [← (Fin.snocEquiv _).sum_comp]; /-> ⊢ … = ∑ i, kroneckerMap (fun x1 x2 => x1 * x2) (chain N fun y => G y ((Fin.snocEquiv fun i => K) i y)) (chain N' fun y => A ((Fin.snocEquiv fun i => K) i y)) -/ simp [chain, ih, Fintype.sum_prod_type, mul_kronecker_mul, sum_mul, mul_sum]

theorem chain_le {M : Fin (n + 1) → Mat ι} {B : _ → Mat κ} (P Z : Matrix κ ι ℝ≥0) (ok : ι → Prop)
    (h1 : ∀ y q p, ok p → (P * M y) q p ≤ (B y * Z) q p) (h2 : ∀ q p, (Z * N) q p ≤ (N' * P) q p) (h3 : ∀ p r, ok p ∨ N p r = 0) (q p) :
    ok p → (P * chain N M) q p ≤ (chain N' B * Z) q p := by
  induction n generalizing p with
  --> M : Fin (0 + 1) → Mat ι;  B : Fin (0 + 1) → Mat κ
  --> h1 : ∀ (y : Fin (0 + 1)) (q : κ) (p : ι), ok p → (P * M y) q p ≤ (B y * Z) q p
  | zero => apply h1
  | succ n ih =>
    --> ih : ∀ {M : Fin (n + 1) → Mat ι} {B : Fin (n + 1) → Mat κ}, (∀ (y : Fin (n + 1)) (q : κ) (p : ι), ok p → (P * M y) q p ≤ (B y * Z) q p) → ∀ (p : ι), ok p → (P * chain N M) q p ≤ (chain N' B * Z) q p
    --> M : Fin (n + 1 + 1) → Mat ι;  B : Fin (n + 1 + 1) → Mat κ
    --> h1 : ∀ (y : Fin (n + 1 + 1)) (q : κ) (p : ι), ok p → (P * M y) q p ≤ (B y * Z) q p
    intro k
    --> k : ok p
    rw [chain, chain, ← Matrix.mul_assoc, ← Matrix.mul_assoc, Matrix.mul_assoc _ _ Z]
    --> ⊢ ((P * chain N fun y => M y.castSucc) * N * M (Fin.last (n + 1))) q p ≤ ((chain N' fun y => B y.castSucc) * N' * (B (Fin.last (n + 1)) * Z)) q p
    refine le_trans ?_ (sum_le_sum fun r _ => mul_le_mul_right (h1 _ r p k) _)
    --> ⊢ … ≤ ∑ i, ((chain N' fun y => B y.castSucc) * N') q i * (P * M (Fin.last (n + 1))) i p
    refine le_trans (sum_le_sum fun r _ => mul_le_mul_left ?_ _) (congrFun₂ (Matrix.mul_assoc (_ * N') P _) q p).le
    --> r : ι;  x✝ : r ∈ univ
    --> ⊢ (fun j => ((P * chain N fun y => M y.castSucc) * N) q j) r ≤ ((chain N' fun y => B y.castSucc) * N' * P) q r
    dsimp only
    --> ⊢ ((P * chain N fun y => M y.castSucc) * N) q r ≤ ((chain N' fun y => B y.castSucc) * N' * P) q r
    rw [Matrix.mul_assoc _ N']
    --> ⊢ ((P * chain N fun y => M y.castSucc) * N) q r ≤ ((chain N' fun y => B y.castSucc) * (N' * P)) q r
    refine le_trans ?_ (sum_le_sum fun s _ => mul_le_mul_right (h2 s r) _)
    --> ⊢ ((P * chain N fun y => M y.castSucc) * N) q r ≤ ∑ i, chain N' (fun y => B y.castSucc) q i * (Z * N) i r
    refine le_trans (sum_le_sum fun s _ => ?_) (congrFun₂ (Matrix.mul_assoc (chain _ _) Z N) q r).le
    --> s : ι;  x✝ : s ∈ univ
    --> ⊢ (fun j => (P * chain N fun y => M y.castSucc) q j) s * (fun j => N j r) s ≤ (fun j => ((chain N' fun y => B y.castSucc) * Z) q j) s * (fun j => N j r) s
    obtain k | k := h3 s r
    --> k : ok s
    exacts [mul_le_mul_left (ih (fun _ => h1 _) s k) _, by simp [k]]

theorem le_mul_apply (A B : Mat ι) (i j k) : A i j * B j k ≤ (A * B) i k :=
  single_le_sum_of_canonicallyOrdered (f := fun j => A i j * B j k) (mem_univ j)

def ring (M : Fin (n + 1) → Mat ι) : ℝ≥0 := ∑ ξ : _ → ι, ∏ y, M y (ξ y) (ξ (y + 1))

theorem coe_ring (M : Fin (n + 1) → Mat ι) : ring M = Net.cyc fun y => (M y).map NNReal.toRealHom := by simp [ring, Net.cyc]

theorem ring_cut (M : Fin (n + 1) → Mat ι) (j) :
    ∑ b, ∑ a, chain N M a b = ring fun y => (of fun a b => if y - j = 0 then 1 else N a b) * M (y - j) := by
  classical
  let L (y) := (of fun a b => if y = 0 then 1 else N a b) * M y
  have e : (List.ofFn L).prod = (of fun _ _ => 1) * chain N M := by
    unfold L; clear * -
    --> ⊢ (List.ofFn fun y => (of fun a b => if y = 0 then 1 else N a b) * M y).prod = (of fun x x_1 => 1) * chain N M
    induction n with
    --> M : Fin (0 + 1) → Mat ι
    | zero => simp [chain]
    --> ih : ∀ (M : Fin (n + 1) → Mat ι), (List.ofFn fun y => (of fun a b => if y = 0 then 1 else N a b) * M y).prod = (of fun x x_1 => 1) * chain N M
    --> M : Fin (n + 1 + 1) → Mat ι
    | succ n ih => rw [List.ofFn_succ', List.prod_concat]; simp only [Fin.castSucc_eq_zero_iff, ih, chain, mul_assoc]; /-> ⊢ (of fun x x_1 => 1) * ((chain N fun y => M y.castSucc) * ((of fun a b => if Fin.last (n + 1) = 0 then 1 else N a b) * M (Fin.last (n + 1)))) = (of fun x x_1 => 1) * ((chain N fun y => M y.castSucc) * (N * M (Fin.last (n + 1)))) -/ rfl
  --> e : (List.ofFn L).prod = (of fun x x_1 => 1) * chain N M
  refine NNReal.eq (.symm ?_)
  --> ⊢ ↑(ring fun y => (of fun a b => if y - j = 0 then 1 else N a b) * M (y - j)) = ↑(∑ b, ∑ a, chain N M a b)
  simp only [coe_ring, sub_eq_add_neg]
  --> ⊢ (Net.cyc fun y => ((of fun a b => if y + -j = 0 then 1 else N a b) * M (y + -j)).map ⇑NNReal.toRealHom) = ↑(∑ b, ∑ a, chain N M a b)
  refine (Net.cyc_rotate (NNReal.toRealHom.mapMatrix ∘ L) _).trans ?_
  --> ⊢ Net.cyc (⇑NNReal.toRealHom.mapMatrix ∘ L) = ↑(∑ b, ∑ a, chain N M a b)
  rw [Net.cyc_eq_trace, ← List.map_ofFn, ← map_list_prod, e]
  --> ⊢ (NNReal.toRealHom.mapMatrix ((of fun x x_1 => 1) * chain N M)).trace = ↑(∑ b, ∑ a, chain N M a b)
  simp [trace, mul_apply]

theorem ring_le {X : Fin (n + 1) → Mat ι} (l r : _ → ι → ℕ → ℝ≥0) {a : _ → ℝ≥0} {b : ℝ≥0}
    (h : ∀ y s t, N t s ≤ a y ^ (n + 1) * (l y s 1 * l y s 0 ^ n) ∧ 1 ≤ b ^ (n + 1) * (r y s 1 * r y s 0 ^ n)) :
    ring (N * X ·) ≤ (∏ y, a y * b) * gm fun j => ∑ t, ∑ s, chain N (fun y => of fun s t =>
      X (y + j) s t * r (y + j) t (if y = .last n then 1 else 0) * l (y + j) s (if y = 0 then 1 else 0)) s t := by
  refine le_trans ?_ (mul_le_mul_right (gm_mono fun j => (ring_cut _ j).ge) _)
  --> ⊢ (ring fun x => N * X x) ≤ (∏ y, a y * b) * gm fun j => ring fun y => (of fun a b => if y - j = 0 then 1 else N a b) * of fun s t => X (y - j + j) s t * r (y - j + j) t (if y - j = Fin.last n then 1 else 0) * l (y - j + j) s (if y - j = 0 then 1 else 0)
  simp only [mul_gm, ring, mul_sum, ← prod_mul_distrib, mul_apply, of_apply, sub_add_cancel]
  --> ⊢ ∑ x, ∏ x_1, ∑ j, N (x x_1) j * X x_1 j (x (x_1 + 1)) ≤ gm fun j => ∑ x, ∏ x_1, ∑ i, a x_1 * b * ((if x_1 - j = 0 then 1 else N (x x_1) i) * (X x_1 i (x (x_1 + 1)) * r x_1 (x (x_1 + 1)) (if x_1 - j = Fin.last n then 1 else 0) * l x_1 i (if x_1 - j = 0 then 1 else 0)))
  refine sum_le_gm fun ξ _ => prod_le_gm fun y _ => sum_le_gm fun s _ => le_gm.2 ?_
  --> ξ : Fin (n + 1) → ι;  x✝² : ξ ∈ univ;  y : Fin (n + 1);  x✝¹ : y ∈ univ;  s : ι;  x✝ : s ∈ univ
  --> ⊢ (N (ξ y) s * X y s (ξ (y + 1))) ^ (n + 1) ≤ ∏ j, a y * b * ((if y - j = 0 then 1 else N (ξ y) s) * (X y s (ξ (y + 1)) * r y (ξ (y + 1)) (if y - j = Fin.last n then 1 else 0) * l y s (if y - j = 0 then 1 else 0)))
  have e {α : Type} (f : α → ℝ≥0) (z u v) : ∏ j, f (if y - j = z then u else v) = f u * f v ^ n := by
    rw [← (Equiv.subLeft y).prod_comp, Fin.prod_univ_succAbove _ z]; /-> ⊢ f (if y - (Equiv.subLeft y) z = z then u else v) * ∏ i, f (if y - (Equiv.subLeft y) (z.succAbove i) = z then u else v) = f u * f v ^ n -/ simp
  simp only [prod_mul_distrib, e (l _ _), e (r _ _), e (·), Fin.prod_const]
  --> ⊢ … ≤ a y ^ (n + 1) * b ^ (n + 1) * (1 * N (ξ y) s ^ n * (X y s (ξ (y + 1)) ^ (n + 1) * (r y (ξ (y + 1)) 1 * r y (ξ (y + 1)) 0 ^ n) * (l y s 1 * l y s 0 ^ n)))
  convert! mul_le_mul_right (mul_le_mul' (h y s (ξ y)).1 (h y (ξ (y + 1)) s).2) (N (ξ y) s ^ n * X y s (ξ (y + 1)) ^ (n + 1)) using 1 <;> ring

def Graded (η : ℝ≥0) (d : ℤ) (x y : ℝ≥0) : Prop := (x ≠ 0 → 0 ≤ d) ∧ η ^ d.toNat * x ≤ y

theorem Graded.sum {η d} {x y : ι → ℝ≥0} (h : ∀ i, Graded η d (x i) (y i)) : Graded η d (∑ i, x i) (∑ i, y i) :=
  ⟨fun k => have ⟨i, _, k⟩ := exists_ne_zero_of_sum_ne_zero k; (h i).1 k, (mul_sum ..).trans_le (sum_le_sum fun i _ => (h i).2)⟩

theorem Graded.ring {η} {A B : Fin (n + 1) → Mat ι} (d : _ → ℤ) (q : ι → ℤ) (h : ∀ y a b, Graded η (d y + q a - q b) (A y a b) (B y a b)) :
    Graded η (∑ y, d y) (ring A) (ring B) := .sum fun ξ => by
  --> ⊢ Graded η (∑ y, d y) (∏ y, A y (ξ y) (ξ (y + 1))) (∏ y, B y (ξ y) (ξ (y + 1)))
  rw [← add_sub_cancel_right (∑ y, d y) (∑ y, q (ξ y)), ← sum_add_distrib, ← Equiv.sum_comp (.addRight 1) fun y => q (ξ y), ← sum_sub_distrib]
  --> ⊢ Graded η (∑ x, (d x + q (ξ x) - q (ξ ((Equiv.addRight 1) x)))) (∏ y, A y (ξ y) (ξ (y + 1))) (∏ y, B y (ξ y) (ξ (y + 1)))
  induction (univ : Finset (Fin _)) using Finset.cons_induction with
  --> ⊢ Graded η (∑ x ∈ ∅, …) (∏ y ∈ ∅, A y (ξ y) (ξ (y + 1))) (∏ y ∈ ∅, B y (ξ y) (ξ (y + 1)))
  | empty => simp [Graded]
  | cons y s _ ih =>
    --> y : Fin (n + 1);  s : Finset (Fin (n + 1));  h✝ : y ∉ s
    --> ih : Graded η (∑ x ∈ s, (d x + q (ξ x) - q (ξ ((Equiv.addRight 1) x)))) (∏ y ∈ s, A y (ξ y) (ξ (y + 1))) (∏ y ∈ s, B y (ξ y) (ξ (y + 1)))
    --> ⊢ Graded η (∑ x ∈ cons y s h✝, …) (∏ y ∈ cons y s h✝, A y (ξ y) (ξ (y + 1))) (∏ y ∈ cons y s h✝, B y (ξ y) (ξ (y + 1)))
    rw [sum_cons, prod_cons, prod_cons]
    --> ⊢ Graded η (d y + q (ξ y) - q (ξ ((Equiv.addRight 1) y)) + ∑ x ∈ s, …) (A y (ξ y) (ξ (y + 1)) * ∏ x ∈ s, A x (ξ x) (ξ (x + 1))) (B y (ξ y) (ξ (y + 1)) * ∏ x ∈ s, B x (ξ x) (ξ (x + 1)))
    suffices k : ∀ {d e x y u v}, Graded η d x u → Graded η e y v → Graded η (d + e) (x * y) (u * v) from k (h ..) ih
    intro d e x y u v h k
    --> h✝¹ : ∀ (y : Fin (n + 1)) (a b : ι), Graded η (d✝ y + q a - q b) (A y a b) (B y a b);  h✝ : y✝ ∉ s
    --> ih : Graded η (∑ x ∈ s, (d✝ x + q (ξ x) - q (ξ ((Equiv.addRight 1) x)))) (∏ y ∈ s, A y (ξ y) (ξ (y + 1))) (∏ y ∈ s, B y (ξ y) (ξ (y + 1)))
    --> d e : ℤ;  x y u v : ℝ≥0;  h : Graded η d x u;  k : Graded η e y v
    by_cases z : x * y = 0
    --> z : x * y = 0
    · simp [Graded, z]
    --> z : ¬x * y = 0
    obtain ⟨a, b⟩ := (mul_ne_zero_iff.1 z).imp h.1 k.1
    --> a : 0 ≤ d;  b : 0 ≤ e
    exact ⟨fun _ => add_nonneg a b, by grw [Int.toNat_add a b, pow_add, mul_mul_mul_comm, h.2, k.2]⟩

theorem ring_sq {A B C : Fin (n + 1) → Mat ι} (h : ∀ y a b, A y a b ^ 2 ≤ B y a b * C y a b) : ring (N * A ·) ^ 2 ≤ ring (N * B ·) * ring (N * C ·) := by
  refine sum_sq_le_sum_mul_sum_of_sq_le_mul _ (by simp) (by simp) fun ξ _ => ?_
  --> ξ : Fin (n + 1) → ι;  x✝ : ξ ∈ univ
  --> ⊢ (∏ y, (fun x => N * A x) y (ξ y) (ξ (y + 1))) ^ 2 ≤ (∏ y, (fun x => N * B x) y (ξ y) (ξ (y + 1))) * ∏ y, (fun x => N * C x) y (ξ y) (ξ (y + 1))
  rw [← prod_pow, ← prod_mul_distrib]
  --> ⊢ ∏ x, (fun x => N * A x) x (ξ x) (ξ (x + 1)) ^ 2 ≤ ∏ x, (fun x => N * B x) x (ξ x) (ξ (x + 1)) * (fun x => N * C x) x (ξ x) (ξ (x + 1))
  exact prod_le_prod' fun y _ => sum_sq_le_sum_mul_sum_of_sq_le_mul _ (by simp) (by simp) fun _ _ => by grw [mul_mul_mul_comm, mul_pow, sq, h]

theorem schur {D E E' : ι → ι → ℝ≥0} {x r g u g' u' a b : ι → ℝ≥0} (hx : ∀ i, x i ≤ r i + ∑ j, D i j * x j)
    (hD : ∀ i j, D i j ^ 2 ≤ E i j * E' i j) (h : ∀ i, ∑ j, E i j * (g j + u j) ≤ u i) (h' : ∀ j, ∑ i, E' i j * (g' i + u' i) ≤ u' j) (hg : ∀ i, g i ≠ 0)
    (ha : ∀ i, a i * u i ≤ g' i) (hb : ∀ i, u' i ≤ b i * g i) : ∑ i, a i * (∑ j, D i j * x j) ^ 2 ≤ ∑ i, b i * r i ^ 2 := by
  have hs (i) : ∃ s, g i * s = r i ^ 2 := ⟨_, mul_div_cancel₀ _ (hg i)⟩
  have ht (i) : ∃ t, u i * t = (∑ j, D i j * x j) ^ 2 := ⟨_, mul_div_cancel_of_imp' fun e => by have := h i; simp [e, hg] at this; /-> i : ι;  e : u i = 0;  this : ∀ (i_1 : ι), E i i_1 = 0  ⊢ (∑ j, D i j * x j) ^ 2 = 0 -/ simp [show D i = 0 from funext fun j => by simpa [this] using hD i j]⟩
  choose s hs using hs; choose t ht using fun i => show ∃ t, u i * t = (∑ j, D i j * x j) ^ 2 ∧ (u i = 0 → t = 0) from
    if e : u i = 0 then ⟨0, by simpa [e] using ht i⟩ else by simpa [e] using ht i
  --> s : ι → ℝ≥0;  hs : ∀ (i : ι), g i * s i = r i ^ 2;  t : ι → ℝ≥0
  --> ht : ∀ (i : ι), u i * t i = (∑ j, D i j * x j) ^ 2 ∧ (u i = 0 → t i = 0)
  have k (i) : t i ≤ ∑ j, E' i j * (s j + t j) := by
    obtain e | e := eq_zero_or_pos (u i)
    --> e : u i = 0
    · simp [(ht i).2 e]
    --> e : 0 < u i
    refine le_of_mul_le_mul_left ?_ e
    --> ⊢ u i * t i ≤ u i * ∑ j, E' i j * (s j + t j)
    grw [(ht i).1, ← h]
    --> ⊢ (∑ j, D i j * x j) ^ 2 ≤ (∑ j, E i j * (g j + u j)) * ∑ j, E' i j * (s j + t j)
    refine sum_sq_le_sum_mul_sum_of_sq_le_mul _ (by simp) (by simp) fun j _ => ?_
    --> j : ι;  x✝ : j ∈ univ  ⊢ (D i j * x j) ^ 2 ≤ E i j * (g j + u j) * (E' i j * (s j + t j))
    grw [mul_mul_mul_comm, mul_pow, hD, hx j]
    --> ⊢ E i j * E' i j * (r j + ∑ j_1, D j j_1 * x j_1) ^ 2 ≤ E i j * E' i j * ((g j + u j) * (s j + t j))
    refine mul_le_mul_right ?_ _
    --> ⊢ (r j + ∑ j_1, D j j_1 * x j_1) ^ 2 ≤ (g j + u j) * (s j + t j)
    simpa using sum_sq_le_sum_mul_sum_of_sq_le_mul univ (r := ![r j, ∑ k, D j k * x k]) (f := ![g j, u j]) (g := ![s j, t j]) (by simp) (by simp) (by simp [hs, ht])
  have k : ∑ i, (g' i + u' i) * t i ≤ ∑ j, u' j * (s j + t j) := by
    grw [sum_le_sum fun i _ => mul_le_mul_right (k i) _, ← sum_le_sum fun j _ => mul_le_mul_left (h' j) _]
    --> ⊢ ∑ i, (g' i + u' i) * ∑ j, E' i j * (s j + t j) ≤ ∑ i, (∑ i_1, E' i_1 i * (g' i_1 + u' i_1)) * (s i + t i)
    simp only [mul_sum, sum_mul]
    --> ⊢ ∑ x, ∑ i, (g' x + u' x) * (E' x i * (s i + t i)) ≤ ∑ x, ∑ i, E' i x * (g' i + u' i) * (s x + t x)
    exact sum_comm.trans_le (le_of_eq (by congr! 2; /-> x✝¹ : ι;  a✝¹ : x✝¹ ∈ univ;  x✝ : ι;  a✝ : x✝ ∈ univ  ⊢ (g' x✝ + u' x✝) * (E' x✝ x✝¹ * (s x✝¹ + t x✝¹)) = E' x✝ x✝¹ * (g' x✝ + u' x✝) * (s x✝¹ + t x✝¹) -/ ring))
  simp only [add_mul, mul_add, sum_add_distrib, add_le_add_iff_right] at k
  --> k : ∑ x, g' x * t x ≤ ∑ x, u' x * s x
  refine le_trans (sum_le_sum fun i _ => ?_) (k.trans (sum_le_sum fun i _ => ?_))
  --> i : ι;  x✝ : i ∈ univ  ⊢ a i * (∑ j, D i j * x j) ^ 2 ≤ g' i * t i
  exacts [by grw [← (ht i).1, ← ha, mul_assoc], by grw [← hs, hb, mul_assoc]]

end
end Gap
end

section -- Gap.Step
/-! What one step of the certificate proves. -/

namespace Gap.Code
open Matrix Finset Kronecker
open scoped NNReal
noncomputable section

theorem up_ge (x y : ℕ) (a b c : ℕ) (h : a + b = 32 + c := by rfl) : (x / 2 ^ a * (y / 2 ^ b) : ℝ≥0) ≤ Up x y / 2 ^ c := by
  have k : x * y ≤ 2 ^ 32 * Up x y := by
    have : x * y = 4294967296 * (x * (y / 4294967296) + x / 4294967296 * (y % 4294967296)) + x % 4294967296 * (y % 4294967296) := by
      linear_combination x * (y.div_add_mod 4294967296).symm + y % 4294967296 * (x.div_add_mod 4294967296).symm
    unfold Up; /-> ⊢ x * y ≤ 2 ^ 32 * (x * (y / 4294967296) + x / 4294967296 * (y % 4294967296) + (x % 4294967296 * (y % 4294967296) + 4294967295) / 4294967296) -/ omega
  rw [div_mul_div_comm, ← pow_add, h, pow_add, ← div_div]
  --> ⊢ ↑x * ↑y / 2 ^ 32 / 2 ^ c ≤ ↑(Up x y) / 2 ^ c
  exact div_le_div_of_nonneg_right (NNReal.div_le_of_le_mul' (mod_cast k)) zero_le

theorem le_up (x a : ℕ) : (x / 2 ^ (24 + a) : ℝ≥0) ≤ Up x 256 / 2 ^ a := (up_ge x 256 32 a a).trans_eq' (by push_cast; /-> ⊢ ↑x / 2 ^ 32 * (256 / 2 ^ a) = ↑x / 2 ^ (24 + a) -/ ring)

theorem cover {R ι : Type} [CommSemiring R] [PartialOrder R] [IsOrderedAddMonoid R] [CanonicallyOrderedAdd R] {n} {f : Fin n → R} {F : ι → R}
    {t : Finset ι} (o : ι → ℕ) (h : ∀ x, f x ≠ 0 → ∃ i ∈ t, o i = x ∧ f x ≤ F i) : ∑ x, f x ≤ ∑ i ∈ t, F i := by
  refine le_trans ?_ (sum_fiberwise_le_sum_of_sum_fiber_nonneg (t := range n) (g := o) fun _ _ => zero_le)
  --> ⊢ ∑ x, f x ≤ ∑ y ∈ range n, ∑ x ∈ t with o x = y, F x
  rw [sum_range]
  --> ⊢ ∑ x, f x ≤ ∑ i, ∑ x ∈ t with o x = ↑i, F x
  refine sum_le_sum fun x _ => (eq_or_ne (f x) 0).elim (·.trans_le zero_le) fun k => ?_
  --> x : Fin n;  x✝ : x ∈ univ;  k : f x ≠ 0  ⊢ f x ≤ ∑ x ∈ t with o x = ↑x, F x
  obtain ⟨i, a, b, c⟩ := h x k
  --> i : ι;  a : i ∈ t;  b : o i = ↑x;  c : f x ≤ F i
  exact c.trans (single_le_sum_of_canonicallyOrdered (mem_filter.2 ⟨a, b⟩))

theorem pick (f : ℕ → ℕ) (x n : ℕ) : ∑ i ∈ range n, (letI u := x * 4 / 4 + (i * 16 / 2 + 7)
    if 7 ≤ u then f (u - 7) + (f (u - 6) + (f (u - 5) + (f (u - 4) + (f (u - 3) + (f (u - 2) + (f (u - 1) + (f u))))))) else 0) =
    ∑ i ∈ range (8 * n), f (x + i) := by
  induction n with
  --> ⊢ (∑ i ∈ range 0, …) = ∑ i ∈ range (8 * 0), f (x + i)
  | zero => rfl
  --> ih : (∑ i ∈ range n, if 7 ≤ x * 4 / 4 + (i * 16 / 2 + 7) then f (x * 4 / 4 + (i * 16 / 2 + 7) - 7) + (f (x * 4 / 4 + (i * 16 / 2 + 7) - 6) + (f (x * 4 / 4 + (i * 16 / 2 + 7) - 5) + (f (x * 4 / 4 + (i * 16 / 2 + 7) - 4) + (f (x * 4 / 4 + (i * 16 / 2 + 7) - 3) + (f (x * 4 / 4 + (i * 16 / 2 + 7) - 2) + (f (x * 4 / 4 + (i * 16 / 2 + 7) - 1) + f (x * 4 / 4 + (i * 16 / 2 + 7)))))))) else 0) = ∑ i ∈ range (8 * n), f (x + i)
  --> ⊢ (∑ i ∈ range (n + 1), …) = ∑ i ∈ range (8 * (n + 1)), f (x + i)
  | succ n ih => rw [sum_range_succ, ih, show n * 16 / 2 = 8 * n by omega]; /-> ⊢ (∑ i ∈ range (8 * n), f (x + i) + if 7 ≤ x * 4 / 4 + (8 * n + 7) then f (x * 4 / 4 + (8 * n + 7) - 7) + (f (x * 4 / 4 + (8 * n + 7) - 6) + (f (x * 4 / 4 + (8 * n + 7) - 5) + (f (x * 4 / 4 + (8 * n + 7) - 4) + (f (x * 4 / 4 + (8 * n + 7) - 3) + (f (x * 4 / 4 + (8 * n + 7) - 2) + (f (x * 4 / 4 + (8 * n + 7) - 1) + f (x * 4 / 4 + (8 * n + 7)))))))) else 0) = … -/ simp [mul_add, sum_range_succ, ← add_assoc]

theorem dot (f g : ℕ → ℕ) (x y n : ℕ) : ∑ i ∈ range n, (letI u := x * 4 / 4 + (i * 16 / 2 + 7); letI v := y * 4 / 4 + (i * 16 / 2 + 7)
    if 7 ≤ u ∧ 7 ≤ v then f (u - 7) * g (v - 7) + (f (u - 6) * g (v - 6) + (f (u - 5) * g (v - 5) + (f (u - 4) * g (v - 4) + (f (u - 3) * g (v - 3) + (f (u - 2) * g (v - 2) + (f (u - 1) * g (v - 1) + (f u * g v))))))) else 0) =
    ∑ i ∈ range (8 * n), f (x + i) * g (y + i) := by simpa [← add_assoc] using pick (fun i => f (x + i) * g (y + i)) 0 n

theorem sum_chunks (f : ℕ → ℕ) (n) : ∑ i ∈ range (8 * n), f i = ∑ i ∈ range n, ∑ l ∈ range 8, f (8 * i + l) := by
  induction n with
  --> ⊢ ∑ i ∈ range (8 * 0), f i = ∑ i ∈ range 0, ∑ l ∈ range 8, f (8 * i + l)
  | zero => rfl
  --> ih : ∑ i ∈ range (8 * n), f i = ∑ i ∈ range n, ∑ l ∈ range 8, f (8 * i + l)
  --> ⊢ ∑ i ∈ range (8 * (n + 1)), f i = ∑ i ∈ range (n + 1), ∑ l ∈ range 8, f (8 * i + l)
  | succ n ih => rw [sum_range_succ _ n, mul_add, sum_range_add, ih]

theorem digits {j n : ℕ} (h : j < n) (i) : (i * n + j) / n = i ∧ (i * n + j) % n = j := (Nat.div_mod_unique h.pos).2 ⟨by ring, h⟩

variable [Data] {k d A B n : ℕ}

instance : NeZero (Dim d) := ⟨Nat.succ_ne_zero _⟩

def bond (k d : ℕ) : Mat (Fin (U d)) := of fun s n => Bond k s n / 2 ^ 48
def site (d w e : ℕ) : Mat (Fin (U d)) := of fun s n => Site d w e s n / 2 ^ 32
def vertex (k d i j w e : ℕ) : Mat (Fin (U d)) := of fun s n => site d w e s n * (Right k (Key w e) n j / 2 ^ 48) * (Left k (Key w e) s i / 2 ^ 32)
def link (k d : ℕ) : Mat (Fin (Dim d)) := of fun u t => Link k d u t / 2 ^ 48
def gate (k d w e : ℕ) : Mat (Fin (Dim d)) := of fun u t => Gate k d w e u t / 2 ^ 24

theorem vertex_le {i j w e s n} : vertex k d i j w e s n ≤ Vertex k d i j w e s n / 2 ^ 48 := by
  unfold Vertex; split_ifs with h
  --> h : Site d w e ↑s ↑n = 0  ⊢ vertex k d i j w e s n ≤ ↑0 / 2 ^ 48
  exacts [by simp [vertex, site, h], (mul_le_mul_left (up_ge _ _ 32 48 48) _).trans (up_ge _ _ 48 32 48)]

theorem src (e t) (s : Fin (U d)) : ∃ u : Fin (Dim d), u ≠ 0 ∧ State d u = s ∧ Src d e t s = u ∧ (t ≤ U d ∨ 3 ≤ e → u ≤ U d) :=
  ⟨⟨Src d e t s, by grind [Src, Flag, Dim]⟩, Fin.ne_of_val_ne (show _ ≠ 0 by grind [Src, Flag]), by grind [Src, Flag, State]⟩

/-- `h` says that a hard letter has been read. -/
def Rel (h : Prop) (f : Fin (U d) → ℝ≥0) (F : Fin (Dim d) → ℝ≥0) : Prop :=
  ∀ t s, t ≠ 0 → State d (Fin.val t) = Fin.val s → t ≤ U d ∨ h → f s ≤ F t

theorem Rel.step {h f F} (r : Rel (d := d) h f F) (e) {M : Mat _} {M' : Mat _}
    (hM : ∀ u t s n, u ≠ 0 ∧ t ≠ 0 ∧ State d (Fin.val u) = Fin.val s ∧ State d (Fin.val t) = Fin.val n ∧ Src d e t s = u → M s n ≤ M' u t) :
    Rel (d := d) (h ∨ 3 ≤ e) (f ᵥ* M) (F ᵥ* M') := fun t n a b c => cover (State d ·.1) fun s _ =>
  have ⟨u, x, y, z, k⟩ := src e t s
  ⟨u, mem_univ u, y, mul_le_mul' (r u s x y (by tauto)) (hM u t s n ⟨x, a, y, b, z⟩)⟩

theorem Rel.link {h f F} (r : Rel h f F) : Rel h (f ᵥ* bond k d) (F ᵥ* link k d) := by
  simpa using r.step 0 fun u t s n h => show bond k d s n ≤ Code.link k d u t by simp [bond, Code.link, Link, h]

theorem flagged (σ τ : Fin (n + 2) → ℕ) (h : ∃ y, 3 ≤ τ y) :
    ∑ t, ∑ s, chain (bond k d) (fun y => vertex k d (if y = 0 then 1 else 0) (if y = .last _ then 1 else 0) (σ y) (τ y)) s t ≤
      chain (link k d) (fun y => gate k d (σ y) (τ y)) 0 0 := by
  have a (n) (σ τ : Fin (n + 1) → ℕ) : Rel (∃ y, 3 ≤ τ y) (1 ᵥ* chain (bond k d) fun y => vertex k d (if y = 0 then 1 else 0) 0 (σ y) (τ y))
      (chain (link k d) (fun y => gate k d (σ y) (τ y)) 0) := by
    induction n with
    | zero =>
      --> σ τ : Fin (0 + 1) → ℕ
      refine fun t s a b c => le_trans ?_ (le_up _ 24)
      --> t : Fin (Dim d);  s : Fin (U d);  a : t ≠ 0;  b : State d ↑t = ↑s;  c : ↑t ≤ U d ∨ ∃ y, 3 ≤ τ y
      --> ⊢ … s ≤ ↑(if ↑t = 0 then ∑ n ∈ range (U d), Lift k d 1 (σ 0) (τ 0) (↑0) (Flag d n) else if ↑0 ≠ 0 then Lift k d 0 (σ 0) (τ 0) ↑0 ↑t else if ↑t ≤ U d ∨ 3 ≤ τ 0 then ∑ s ∈ range (U d), Vertex k d 1 0 (σ 0) (τ 0) s (State d ↑t) else 0) / 2 ^ (24 + 24)
      simpa [a, b, c.imp_right Fin.exists_fin_one.1, chain, vecMul, dotProduct, sum_range, sum_div] using sum_le_sum fun _ _ => vertex_le
    | succ n ih =>
      --> ih : ∀ (σ τ : Fin (n + 1) → ℕ), Rel (∃ y, 3 ≤ τ y) (1 ᵥ* chain (bond k d) fun y => vertex k d (if y = 0 then 1 else 0) 0 (σ y) (τ y)) (chain (link k d) (fun y => gate k d (σ y) (τ y)) 0)
      --> σ τ : Fin (n + 1 + 1) → ℕ
      rw [Fin.exists_fin_succ']
      --> ⊢ Rel ((∃ i, 3 ≤ τ i.castSucc) ∨ 3 ≤ τ (Fin.last (n + 1))) … …
      simp only [chain, ← vecMul_vecMul, Fin.castSucc_eq_zero_iff]
      --> ⊢ Rel … ((1 ᵥ* chain (bond k d) fun y => vertex k d (if y = 0 then 1 else 0) 0 (σ y.castSucc) (τ y.castSucc)) ᵥ* bond k d ᵥ* vertex k d (if Fin.last (n + 1) = 0 then 1 else 0) 0 (σ (Fin.last (n + 1))) (τ (Fin.last (n + 1)))) (((chain (link k d) fun y => gate k d (σ y.castSucc) (τ y.castSucc)) * link k d * gate k d (σ (Fin.last (n + 1))) (τ (Fin.last (n + 1)))) 0)
      exact (ih _ _).link.step _ fun u t s n h => vertex_le.trans (le_trans (by simp [h, Lift]) (le_up _ 24))
  replace a := ((a n (σ ·.castSucc) (τ ·.castSucc)).link (k := k)).step (τ (.last _)) (M := vertex k d 0 1 (σ (.last _)) (τ (.last _)))
    (M' := of fun u t => Lift k d 1 (σ (.last _)) (τ (.last _)) u t / 2 ^ 48) fun u t s n h => vertex_le.trans (by simp [h, Lift])
  --> a : Rel ((∃ y, 3 ≤ τ y.castSucc) ∨ 3 ≤ τ (Fin.last (n + 1))) ((1 ᵥ* chain (bond k d) fun y => vertex k d (if y = 0 then 1 else 0) 0 (σ y.castSucc) (τ y.castSucc)) ᵥ* bond k d ᵥ* vertex k d 0 1 (σ (Fin.last (n + 1))) (τ (Fin.last (n + 1)))) (chain (link k d) (fun y => gate k d (σ y.castSucc) (τ y.castSucc)) 0 ᵥ* link k d ᵥ* of fun u t => ↑(Lift k d 1 (σ (Fin.last (n + 1))) (τ (Fin.last (n + 1))) ↑u ↑t) / 2 ^ 48)
  refine le_trans ?_ (sum_le_sum fun u _ => mul_le_mul_right (le_up _ 24) _)
  simp only [Fin.val_zero, if_true, sum_range, Nat.cast_sum, sum_div, mul_sum]
  --> ⊢ … ≤ ∑ x, ∑ i, ((chain (link k d) fun y => gate k d (σ y.castSucc) (τ y.castSucc)) * link k d) 0 x * (↑(Lift k d 1 (σ (Fin.last (n + 1))) (τ (Fin.last (n + 1))) (↑x) (Flag d ↑i)) / 2 ^ (24 + 24))
  refine (sum_le_sum fun s _ => ?_).trans_eq sum_comm
  --> s : Fin (U d);  x✝ : s ∈ univ
  --> ⊢ ∑ s_1, chain (bond k d) … s_1 s ≤ ∑ y, … 0 y * (↑(Lift k d 1 (σ (Fin.last (n + 1))) (τ (Fin.last (n + 1))) (↑y) (Flag d ↑s)) / 2 ^ (24 + 24))
  obtain ⟨u, x, y, z, -⟩ := src 0 (U d + 1) s
  --> u : Fin (Dim d);  x : u ≠ 0;  y : State d ↑u = ↑s;  z : Src d 0 (U d + 1) ↑s = ↑u
  rw [show Flag d s = u by simpa [Src] using z]
  --> ⊢ … ≤ ∑ y, … * (↑(Lift k d 1 (σ (Fin.last (n + 1))) (τ (Fin.last (n + 1))) ↑y ↑u) / 2 ^ (24 + 24))
  refine le_trans ?_ (a u s x y (.inr (Fin.exists_fin_succ'.1 h)))
  --> ⊢ … ≤ ((1 ᵥ* chain (bond k d) fun y => vertex k d (if y = 0 then 1 else 0) 0 (σ y.castSucc) (τ y.castSucc)) ᵥ* bond k d ᵥ* vertex k d 0 1 (σ (Fin.last (n + 1))) (τ (Fin.last (n + 1)))) s
  simp only [vecMul_vecMul]; /-> ⊢ … ≤ (1 ᵥ* ((chain (bond k d) …) * bond k d * …)) s -/ simp [chain, vecMul, dotProduct]

abbrev States (A : ℕ) := Fin (8 * N A + 1)
abbrev Word := Fin (Mid + 2) → Fin K

def inner (A : ℕ) : Mat (States A) := diagonal (if · = 0 then 0 else 1)
def auto (A w : ℕ) : Mat (States A) := of fun q r => D (Row A q w + r)
def test (A : ℕ) (σ : Word) : ℝ≥0 := gm fun j => chain (inner A) (fun y => auto A (σ (y + j))) 0 0

def border (d A B : ℕ) (f : ℕ → ℕ → ℕ → ℕ) : Matrix (States B) (Fin (Dim d) × States A) ℝ≥0 :=
  of fun q p => if q = 0 then (if p = 0 then 2 ^ 28 else 0) else if p.1 = 0 ∨ p.2 = 0 then 0 else f q p.1 p.2

theorem of_ite {p : Prop} {_ : Decidable p} (h : (if p then 0 else 1) = 0) : p := by simpa using h

def fl (w : Fin K) : ℤ := Flux w - 128

def rate (k : ℕ) (f : ℤ) : ℝ≥0 := (‖Param k 0‖₊ * ‖Param k 1‖₊) ^ (Mid + 2) * ‖Param k 2‖₊ ^ f

theorem few (q w z) (hw : w < K) : SZ k d A B ((q * K + w) * 32) z 1 + SZ k d A B ((q * K + w) * 32 + 8) z 3 ≤ BZ k d A B (Row B q w + 1) z (N B) := by
  have e (x n) : SZ k d A B x z n = _ := pick (fun i => SZOne k d A B (S k d A B i) (z * 4 / 4)) x n
  --> e : ∀ (x n : ℕ), SZ k d A B x z n = ∑ i ∈ range (8 * n), SZOne k d A B (S k d A B (x + i)) (z * 4 / 4)
  simp only [e, Nat.mul_div_cancel z four_pos, add_assoc]
  --> ⊢ ∑ x ∈ range (8 * 1), SZOne k d A B (S k d A B ((q * K + w) * 32 + x)) z + ∑ x ∈ range (8 * 3), SZOne k d A B (S k d A B ((q * K + w) * 32 + (8 + x))) z ≤ BZ k d A B (Row B q w + 1) z (N B)
  rw [← sum_range_add _ 8, sum_range, show BZ _ _ _ _ _ _ _ = _ from dot D D ..]
  --> ⊢ ∑ i, SZOne k d A B (S k d A B ((q * K + w) * 32 + ↑i)) z ≤ ∑ i ∈ range (8 * N B), D (Row B q w + 1 + i) * D (z + i)
  refine cover (Rank B q w) fun j => ?_
  --> j : Fin (8 + 8 * 3)
  --> ⊢ SZOne k d A B (S k d A B ((q * K + w) * 32 + ↑j)) z ≠ 0 → ∃ i ∈ range (8 * N B), Rank B q w i = ↑j ∧ SZOne k d A B (S k d A B ((q * K + w) * 32 + ↑j)) z ≤ D (Row B q w + 1 + i) * D (z + i)
  simp only [S, digits (n := 32) j.2, digits hw, Term, SZOne]
  split_ifs with h
  --> h : Best B q w ↑j < 256 ∧ Best B q w ↑j < 8 * N B ∧ Rank B q w (Best B q w ↑j) = ↑j
  --> ⊢ (D (Row B q w + 1 + Best B q w ↑j) * 256 + Best B q w ↑j) / 256 * D (z + (D (Row B q w + 1 + Best B q w ↑j) * 256 + Best B q w ↑j) % 256) ≠ 0 → ∃ i ∈ range (8 * N B), Rank B q w i = ↑j ∧ (D (Row B q w + 1 + Best B q w ↑j) * 256 + Best B q w ↑j) / 256 * D (z + (D (Row B q w + 1 + Best B q w ↑j) * 256 + Best B q w ↑j) % 256) ≤ D (Row B q w + 1 + i) * D (z + i)
  exacts [fun _ => ⟨_, mem_range.2 h.2.1, h.2.2, by simp [digits h.1, -Nat.mul_add_mod_self_right]⟩, by simp]

theorem level (i) {l} (h : l < 8) : G k d A B (8 * i + l) ≤ Gam k d A B (Where d (8 * i + l) % (8 * Width d)) * H k d A B i :=
  (ceilDiv_le_iff_le_mul (Nat.succ_pos _)).1 (show Level k d A B _ ≤ _ by interval_cases l <;> simp [H, Most, add_assoc])

theorem staged {q j g o i w t b} (hw : w < K) (h : Test k d A B q j g o n (Grain k d A B q j i) w t b = 0) {f : ℕ → ℕ}
    (hf : ∀ l, f l = 0 ∨ f l = G k d A B (8 * g + l) * T k d A B q j (8 * o + l) ∧
      Gam k d A B (Where d (8 * g + l) % (8 * Width d)) = Gam k d A B (8 * o + l) ∧ (8 * o + l) / (8 * Width d) = i) :
    ∑ l ∈ range (64 * n), f l ≤ Out k d A B (Row B q w) t b := by
  set u := Grain k d A B q j i
  let F (s) := ∑ l ∈ range (64 * min s n), f l
  have part (s t) : F t ≤ F s + ∑ l ∈ range (64 * (min t n - s)), f (64 * s + l) := by
    by_cases e : s ≤ min t n
    --> e : s ≤ min t n
    · simp only [F, min_eq_left (le_min_iff.1 e).2, ← sum_range_add, ← mul_add, Nat.add_sub_of_le e, le_refl]
    --> e : ¬s ≤ min t n
    · exact le_add_right (sum_le_sum_of_subset (range_mono (by omega)))
  have front (s t) : F t ≤ F s + GT k d A B q j (8 * g + 64 * s) (8 * o + 64 * s) (8 * (min t n - s)) := by
    refine (part s t).trans (add_le_add_right (le_trans ?_ (dot (G k d A B) (T k d A B q j) ..).ge) _)
    --> ⊢ ∑ l ∈ range (64 * (min t n - s)), f (64 * s + l) ≤ ∑ i ∈ range (8 * (8 * (min t n - s))), G k d A B (8 * g + 64 * s + i) * T k d A B q j (8 * o + 64 * s + i)
    rw [← mul_assoc]
    --> ⊢ … ≤ ∑ i ∈ range (8 * 8 * (min t n - s)), …
    exact sum_le_sum fun l _ => by obtain e | ⟨e, -⟩ := hf (64 * s + l) <;> simp [e, add_assoc]
  have tail (s) : HC k d A B q j g o n - HC k d A B q j g o (min s n) = ∑ m ∈ range (8 * (n - s)), H k d A B (g + 8 * s + m) * C k d A B q j (o + 8 * s + m) := by
    obtain e | e := le_total n s
    --> e : n ≤ s
    · simp [e]
    --> e : s ≤ n
    obtain ⟨m, rfl⟩ := Nat.exists_eq_add_of_le e
    --> m : ℕ;  h : Test k d A B q j g o (s + m) u w t b = 0
    --> part : ∀ (s_1 t : ℕ), F t ≤ F s_1 + ∑ l ∈ range (64 * (min t (s + m) - s_1)), f (64 * s_1 + l)
    --> front : ∀ (s_1 t : ℕ), F t ≤ F s_1 + GT k d A B q j (8 * g + 64 * s_1) (8 * o + 64 * s_1) (8 * (min t (s + m) - s_1))
    --> e : s ≤ s + m
    --> ⊢ HC k d A B q j g o (s + m) - HC k d A B q j g o (min s (s + m)) = ∑ m ∈ range (8 * (s + m - s)), …
    have e (n) : HC k d A B q j g o n = _ := dot (H k d A B) (C k d A B q j) g o n
    --> e : ∀ (n : ℕ), HC k d A B q j g o n = ∑ i ∈ range (8 * n), H k d A B (g + i) * C k d A B q j (o + i)
    simp [e, mul_add, sum_range_add, add_assoc]
  have rest {s r} (h : Rest k d A B q j g o n u (HC k d A B q j g o n) s r = 0) : F n < F s + r := by
    refine (part s n).trans_lt (add_lt_add_right (lt_of_le_of_lt ?_ ((Nat.mul_lt_mul_of_pos_left (of_ite h) (Nat.succ_pos _)).trans_le (r.mul_div_le u))) _)
    --> ⊢ ∑ l ∈ range (64 * (min n n - s)), f (64 * s + l) ≤ ((∑ l ∈ range (Width d), Raw k d A B q j (i * Width d + l)) / 2 ^ 36).succ * (HC k d A B q j g o n - HC k d A B q j g o (min s n))
    rw [tail, min_self, show 64 * (n - s) = _ from mul_assoc 8 8 _, sum_chunks, mul_sum]
    --> ⊢ ∑ i ∈ range (8 * (n - s)), ∑ l ∈ range 8, f (64 * s + (8 * i + l)) ≤ ∑ i_1 ∈ range (8 * (n - s)), … * (H k d A B (g + 8 * s + i_1) * C k d A B q j (o + 8 * s + i_1))
    refine sum_le_sum fun m _ => ?_
    --> m : ℕ;  x✝ : m ∈ range (8 * (n - s))
    --> ⊢ ∑ l ∈ range 8, f (64 * s + (8 * m + l)) ≤ … * (H k d A B (g + 8 * s + m) * C k d A B q j (o + 8 * s + m))
    have a (l) (hl : l ∈ range 8) : f (64 * s + (8 * m + l)) ≤ if (o + 8 * s + m) / Width d = i then
        H k d A B (g + 8 * s + m) * (Gam k d A B (8 * (o + 8 * s + m) + l) * T k d A B q j (8 * (o + 8 * s + m) + l)) else 0 := by
      obtain e | ⟨e, a, b⟩ := hf (64 * s + (8 * m + l))
      --> e : f (64 * s + (8 * m + l)) = 0
      · simp [e]
      --> h✝ : Test k d A B q j g o n u w t b✝ = 0
      --> e : f (64 * s + (8 * m + l)) = G k d A B (8 * g + (64 * s + (8 * m + l))) * T k d A B q j (8 * o + (64 * s + (8 * m + l)))
      --> a : Gam k d A B (Where d (8 * g + (64 * s + (8 * m + l))) % (8 * Width d)) = Gam k d A B (8 * o + (64 * s + (8 * m + l)))
      --> b : (8 * o + (64 * s + (8 * m + l))) / (8 * Width d) = i
      rw [mem_range] at hl
      --> hl : l < 8
      have z (g) : 8 * g + (64 * s + (8 * m + l)) = 8 * (g + 8 * s + m) + l := by ring
      simp only [z, ← Nat.div_div_eq_div_mul] at e a b
      --> e : f (64 * s + (8 * m + l)) = G k d A B (8 * (g + 8 * s + m) + l) * T k d A B q j (8 * (o + 8 * s + m) + l)
      --> a : Gam k d A B (Where d (8 * (g + 8 * s + m) + l) % (8 * Width d)) = Gam k d A B (8 * (o + 8 * s + m) + l)
      --> b : (8 * (o + 8 * s + m) + l) / 8 / Width d = i
      grw [if_pos (.trans (by congr 1; omega) b), e, level _ hl, a, mul_assoc, mul_left_comm]
    grw [sum_le_sum a]
    --> ⊢ (∑ i_1 ∈ range 8, if (o + 8 * s + m) / Width d = i then H k d A B (g + 8 * s + m) * (Gam k d A B (8 * (o + 8 * s + m) + i_1) * T k d A B q j (8 * (o + 8 * s + m) + i_1)) else 0) ≤ …
    split_ifs with e
    --> e : (o + 8 * s + m) / Width d = i
    --> ⊢ ∑ x ∈ range 8, H k d A B (g + 8 * s + m) * (Gam k d A B (8 * (o + 8 * s + m) + x) * T k d A B q j (8 * (o + 8 * s + m) + x)) ≤ …
    · rw [← mul_sum, mul_left_comm, C, e]; /-> ⊢ H k d A B (g + 8 * s + m) * ∑ i ∈ range 8, Gam k d A B (8 * (o + 8 * s + m) + i) * T k d A B q j (8 * (o + 8 * s + m) + i) ≤ H k d A B (g + 8 * s + m) * (… * (Raw k d A B q j (o + 8 * s + m) / Grain k d A B q j i + 1)) -/ exact mul_le_mul_right (Nat.lt_mul_div_succ _ (Nat.succ_pos _)).le _
    --> e : ¬(o + 8 * s + m) / Width d = i  ⊢ ∑ x ∈ range 8, 0 ≤ …
    · simp
  have less {s t r} (h : F n < F t + Less k d A B q j g o n s t r) : F n < F s + r := by
    have : F t ≤ F n := sum_le_sum_of_subset (range_mono (by omega))
    have := front s t; unfold Less at h; /-> h : F n < F t + (r - GT k d A B q j (8 * g + 64 * s) (8 * o + 64 * s) (8 * (min t n - s)));  this : F t ≤ F s + GT k d A B q j (8 * g + 64 * s) (8 * o + 64 * s) (8 * (min t n - s)) -/ omega
  have or {s r x} (h : (if Rest k d A B q j g o n u (HC k d A B q j g o n) s r = 0 then 0 else x) = 0) : F n < F s + r ∨ x = 0 := by grind only
  have z : F 0 = 0 := by simp [F]
  rw [← min_self n]; show F n ≤ _
  --> ⊢ F n ≤ Out k d A B (Row B q w) t b
  unfold Test at h; split_ifs at h with e
  --> e : t ≠ 0 ∧ First k d A B q j g o n u ((q * K + w) * 32) (Z k t b + 1) = 0;  h : 0 = 0
  · have last {x} (h : 1 - x = 0) : F n < F n + x := by omega
    have first {r x} (h : (if HC k d A B q j g o n < r / u then 0 else x) = 0) : F n < F 0 + r ∨ x = 0 :=
      or (by simpa [Rest, show HC k d A B q j g o 0 = 0 from rfl] using h)
    have a := (first e.2).imp_right fun h => less ((or h).elim id fun h => less ((or h).elim id fun h => less ((or h).elim id fun h => less (last h))))
    --> a : F n < F 0 + SZ k d A B ((q * K + w) * 32) (Z k t b + 1) 1 ∨ F n < F 0 + (SZ k d A B ((q * K + w) * 32) (Z k t b + 1) 1 + SZ k d A B ((q * K + w) * 32 + 8) (Z k t b + 1) 3)
    grw [Out, if_neg e.1, ← few _ _ _ hw]; /-> ⊢ F n ≤ SZ k d A B ((q * K + w) * 32) (Z k t b + 1) 1 + SZ k d A B ((q * K + w) * 32 + 8) (Z k t b + 1) 3 -/ omega
  --> e : ¬(t ≠ 0 ∧ First k d A B q j g o n u ((q * K + w) * 32) (Z k t b + 1) = 0)
  --> h : GT k d A B q j (8 * g) (8 * o) (8 * n) - Out k d A B (Row B q w) t b = 0
  · exact (front 0 n).trans (by simpa [z, Nat.sub_eq_zero_iff_le] using h)

variable (h : Step k d A B = 0)
include h

theorem job (q : States B) (b : States A) (t : Fin (Dim d)) (w : Fin K) (ok : t = 0 ↔ b = 0) :
    ∑ u : Fin (Dim d), ∑ e : Fin K, Gate k d w e u t * In k d A B q u (Row A b e) ≤ Out k d A B (Row B q w) t b := by
  obtain ⟨-, -, o, h⟩ := of_ite h
  --> o : Fits d = 0;  h : ∀ q < 8 * N B + 1, ∀ j < (8 * N A + 1) / 28 + 1, Job k d A B q j = 0
  replace h := h q q.2 (b / 28) (by omega)
  --> h : Job k d A B (↑q) (↑b / 28) = 0
  simp only [Job, Excess, sum_eq_zero_iff, mem_range] at h
  --> h : ∀ i < Dim d, ∀ i_1 < K, ∀ i_2 < min 28 (8 * N A + 1 - 28 * (↑b / 28)), (if min i 1 = min (28 * (↑b / 28) + i_2) 1 then Test k d A B (↑q) (↑b / 28) (Start d (2 * (i * K + i_1) + min (↑q) 1)) (i_2 * Width d + From d (2 * (i * K + i_1) + min (↑q) 1)) (Length d (2 * (i * K + i_1) + min (↑q) 1)) (Grain k d A B (↑q) (↑b / 28) i_2) i_1 i (28 * (↑b / 28) + i_2) else 0) = 0
  specialize h t t.2 w w.2 (b % 28) (by omega)
  --> h : (if min (↑t) 1 = min (28 * (↑b / 28) + ↑b % 28) 1 then Test k d A B (↑q) (↑b / 28) (Start d (2 * (↑t * K + ↑w) + min (↑q) 1)) (↑b % 28 * Width d + From d (2 * (↑t * K + ↑w) + min (↑q) 1)) (Length d (2 * (↑t * K + ↑w) + min (↑q) 1)) (Grain k d A B (↑q) (↑b / 28) (↑b % 28)) (↑w) (↑t) (28 * (↑b / 28) + ↑b % 28) else 0) = 0
  rw [Nat.div_add_mod, if_pos (by simp only [← Fin.val_eq_zero_iff] at ok; omega)] at h
  --> h : Test k d A B (↑q) (↑b / 28) … … … … ↑w ↑t ↑b = 0
  generalize hx : 2 * (t * K + w) + min q.1 1 = x at h
  --> x : ℕ;  hx : 2 * (↑t * K + ↑w) + min (↑q) 1 = x
  --> h : Test k d A B (↑q) (↑b / 28) (Start d x) (↑b % 28 * Width d + From d x) (Length d x) … ↑w ↑t ↑b = 0
  let p (l) := 8 * From d x + l
  let F (y) := Gate k d w (y % K) (y / K) t * In k d A B q (y / K) (Row A b (y % K))
  refine le_trans ?_ (staged w.2 h (f := fun l =>
    if p l < 8 * Width d ∧ Where d (8 * Start d x + l) = (t * K + w) * (8 * Width d) + p l then F (Col d (p l)) else 0) fun l => ?_)
  --> ⊢ … ≤ ∑ l ∈ range (64 * Length d x), if p l < 8 * Width d ∧ Where d (8 * Start d x + l) = (↑t * K + ↑w) * (8 * Width d) + p l then F (Col d (p l)) else 0
  · rw [← Fintype.sum_prod_type', ← finProdFinEquiv.symm.sum_comp]
    --> ⊢ ∑ i, Gate k d ↑w ↑(finProdFinEquiv.symm i).2 ↑(finProdFinEquiv.symm i).1 ↑t * In k d A B (↑q) (↑(finProdFinEquiv.symm i).1) (Row A ↑b ↑(finProdFinEquiv.symm i).2) ≤ …
    refine cover (Col d ∘ p) fun y z => ?_
    --> y : Fin (Dim d * K)
    --> z : Gate k d ↑w ↑(finProdFinEquiv.symm y).2 ↑(finProdFinEquiv.symm y).1 ↑t * In k d A B (↑q) (↑(finProdFinEquiv.symm y).1) (Row A ↑b ↑(finProdFinEquiv.symm y).2) ≠ 0
    --> ⊢ ∃ i ∈ range (64 * Length d x), (Col d ∘ p) i = ↑y ∧ Gate k d ↑w ↑(finProdFinEquiv.symm y).2 ↑(finProdFinEquiv.symm y).1 ↑t * In k d A B (↑q) (↑(finProdFinEquiv.symm y).1) (Row A ↑b ↑(finProdFinEquiv.symm y).2) ≤ if p i < 8 * Width d ∧ Where d (8 * Start d x + i) = (↑t * K + ↑w) * (8 * Width d) + p i then F (Col d (p i)) else 0
    have e : min (y / K) 1 = min q.1 1 := by
      have : In k d A B q (y / K) _ ≠ 0 := right_ne_zero_of_mul z
      --> this : In k d A B (↑q) (↑y / K) (Row A ↑b ↑(finProdFinEquiv.symm y).2) ≠ 0
      clear * - this; generalize y.1 / K = u at *; /-> u : ℕ;  this : In k d A B (↑q) u (Row A ↑b ↑(finProdFinEquiv.symm y).2) ≠ 0  ⊢ min u 1 = min (↑q) 1 -/ grind [In]
    obtain ⟨a, b, c, o⟩ := of_ite ((of_ite (of_ite o w w.2 (y % K) y.modNat.2).1 (y / K) y.divNat.2 t t.2).resolve_left fun h =>
      left_ne_zero_of_mul z (by simp +contextual [Gate, Lift, Vertex, Up, h.1, h.2.1, ite_eq_right_iff.1 h.2.2, -Nat.div_eq_zero_iff]))
    --> ok : t = 0 ↔ b✝ = 0
    --> h : Test k d A B (↑q) (↑b✝ / 28) (Start d x) (↑b✝ % 28 * Width d + From d x) (Length d x) (Grain k d A B (↑q) (↑b✝ / 28) (↑b✝ % 28)) ↑w ↑t ↑b✝ = 0
    --> z : … * In k d A B (↑q) (↑(finProdFinEquiv.symm y).1) (Row A ↑b✝ ↑(finProdFinEquiv.symm y).2) ≠ 0
    --> a : Slot d (2 * (↑t * K + ↑w) + min (↑y / K) 1) (↑y / K * K + ↑y % K) < 64 * Length d (2 * (↑t * K + ↑w) + min (↑y / K) 1)
    --> b : 8 * From d (2 * (↑t * K + ↑w) + min (↑y / K) 1) + Slot d (2 * (↑t * K + ↑w) + min (↑y / K) 1) (↑y / K * K + ↑y % K) < 8 * Width d
    --> c : Col d (8 * From d (2 * (↑t * K + ↑w) + min (↑y / K) 1) + Slot d (2 * (↑t * K + ↑w) + min (↑y / K) 1) (↑y / K * K + ↑y % K)) = ↑y / K * K + ↑y % K
    --> o : Where d (8 * Start d (2 * (↑t * K + ↑w) + min (↑y / K) 1) + Slot d (2 * (↑t * K + ↑w) + min (↑y / K) 1) (↑y / K * K + ↑y % K)) = (2 * (↑t * K + ↑w) + min (↑y / K) 1) / 2 * (8 * Width d) + (8 * From d (2 * (↑t * K + ↑w) + min (↑y / K) 1) + Slot d (2 * (↑t * K + ↑w) + min (↑y / K) 1) (↑y / K * K + ↑y % K))
    --> ⊢ ∃ i ∈ range (64 * Length d x), (Col d ∘ p) i = ↑y ∧ … * In k d A B (↑q) (↑(finProdFinEquiv.symm y).1) (Row A ↑b✝ ↑(finProdFinEquiv.symm y).2) ≤ …
    simp only [e, hx, Nat.div_add_mod', show x / 2 = t * K + w by omega] at a b c o
    --> a : Slot d x ↑y < 64 * Length d x;  b : 8 * From d x + Slot d x ↑y < 8 * Width d
    --> c : Col d (8 * From d x + Slot d x ↑y) = ↑y
    --> o : Where d (8 * Start d x + Slot d x ↑y) = (↑t * K + ↑w) * (8 * Width d) + (8 * From d x + Slot d x ↑y)
    exact ⟨_, mem_range.2 a, c, ((if_pos ⟨b, o⟩).trans (congrArg F c)).ge⟩
  --> l : ℕ  ⊢ (long)
  rw [show 8 * (b % 28 * Width d + From d x) + l = b % 28 * (8 * Width d) + p l by ring]
  split_ifs with e
  --> e : p l < 8 * Width d ∧ Where d (8 * Start d x + l) = (↑t * K + ↑w) * (8 * Width d) + p l
  --> ⊢ F (Col d (p l)) = 0 ∨ F (Col d (p l)) = G k d A B (8 * Start d x + l) * T k d A B (↑q) (↑b / 28) (↑b % 28 * (8 * Width d) + p l) ∧ Gam k d A B (Where d (8 * Start d x + l) % (8 * Width d)) = Gam k d A B (↑b % 28 * (8 * Width d) + p l) ∧ (↑b % 28 * (8 * Width d) + p l) / (8 * Width d) = ↑b % 28
  exacts [.inr (by simp only [F, G, T, Gam, Entry, e.2, digits e.1, digits w.2, Nat.div_add_mod, Nat.mod_eq_of_lt e.1, and_self]), .inl rfl]

theorem zipper (σ : Word) : ∑ τ : Word, chain (link k d) (fun y => gate k d (σ y) (τ y)) 0 0 * chain (inner A) (fun y => (auto A (τ y))ᵀ) 0 0 ≤
    chain (inner B) (fun y => auto B (σ y)) 0 0 := by
  have a := chain_le (N := link k d ⊗ₖ inner A) (N' := inner B) (M := fun y => ∑ e : Fin K, gate k d (σ y) e ⊗ₖ (auto A e)ᵀ) (B := fun y => auto B (σ y))
    (border d A B (Pre k d A B)) (border d A B fun q t p => D (Z k t p + q)) (fun p => p.1 = 0 ↔ p.2 = 0) (fun y q (t, b) ok => ?_) (fun q (t, p) => ?_) (fun (u, p) r => ?_) 0 0 (by simp)
  --> a : (border d A B (Pre k d A B) * chain (kroneckerMap (fun x1 x2 => x1 * x2) (link k d) (inner A)) fun y => ∑ e, kroneckerMap (fun x1 x2 => x1 * x2) (gate k d ↑(σ y) ↑e) (auto A ↑e)ᵀ) 0 0 ≤ ((chain (inner B) fun y => auto B ↑(σ y)) * border d A B fun q t p => D (Z k t p + q)) 0 0
  · simpa [chain_act, mul_apply, border, Matrix.sum_apply, mul_comm ((2 : ℝ≥0) ^ 28)] using a
  --> y : Fin (Mid + 1 + 1);  q : States B;  x✝ : Fin (Dim d) × States A;  t : Fin (Dim d);  b : States A
  --> ok : (t, b).1 = 0 ↔ (t, b).2 = 0
  --> ⊢ (border d A B (Pre k d A B) * ∑ e, kroneckerMap (fun x1 x2 => x1 * x2) (gate k d ↑(σ y) ↑e) (auto A ↑e)ᵀ) q (t, b) ≤ (auto B ↑(σ y) * border d A B fun q t p => D (Z k t p + q)) q (t, b)
  · have a (u e) : ∑ p, border d A B (Pre k d A B) q (u, p) * auto A e b p ≤ 2 ^ 24 * In k d A B q u (Row A b e) := by
      by_cases hq : q = 0 <;> by_cases hu : u = 0 <;> simp [border, In, hq, hu, auto]
      --> hq : q = 0;  hu : u = 0  ⊢ 2 ^ 28 * ↑(D (Row A (↑b) e)) ≤ 2 ^ 24 * (16 * ↑(D (Row A (↑b) e)))
      · exact le_of_eq (by ring)
      --> hq : ¬q = 0;  hu : ¬u = 0
      --> ⊢ (∑ p, if p = 0 then 0 else ↑(Pre k d A B ↑q ↑u ↑p) * ↑(D (Row A (↑b) e + ↑p))) ≤ 2 ^ 24 * ↑(Up (PA k d A B ((↑q * Dim d + ↑u) * (8 * N A + 1) + 1) (Row A (↑b) e + 1) (N A)) 256)
      refine (div_le_iff₀' (by positivity)).1 (le_trans (div_le_div_of_nonneg_right ?_ zero_le) ((le_up _ 0).trans_eq (by simp; /-> ⊢ Up ?m.323 256 = Up (PA k d A B ((↑q * Dim d + ↑u) * (8 * N A + 1) + 1) (Row A (↑b) e + 1) (N A)) 256 -/ rfl)))
      --> ⊢ (∑ p, if p = 0 then 0 else ↑(Pre k d A B ↑q ↑u ↑p) * ↑(D (Row A (↑b) e + ↑p))) ≤ ↑(PA k d A B ((↑q * Dim d + ↑u) * (8 * N A + 1) + 1) (Row A (↑b) e + 1) (N A))
      rw [show PA _ _ _ _ _ _ _ = _ from dot (P k d A B) D .., sum_range, Fin.sum_univ_succ]
      --> ⊢ ((if 0 = 0 then 0 else ↑(Pre k d A B ↑q ↑u ↑0) * ↑(D (Row A (↑b) e + ↑0))) + ∑ i, if i.succ = 0 then 0 else ↑(Pre k d A B ↑q ↑u ↑i.succ) * ↑(D (Row A (↑b) e + ↑i.succ))) ≤ ↑(∑ i, P k d A B ((↑q * Dim d + ↑u) * (8 * N A + 1) + 1 + ↑i) * D (Row A (↑b) e + 1 + ↑i))
      have e (i : Fin (8 * N A)) := digits (Nat.succ_lt_succ i.2)
      --> e : ∀ (i : Fin (8 * N A)) (i_1 : ℕ), (i_1 * (8 * N A).succ + (↑i).succ) / (8 * N A).succ = i_1 ∧ (i_1 * (8 * N A).succ + (↑i).succ) % (8 * N A).succ = (↑i).succ
      --> ⊢ ((if 0 = 0 then 0 else ↑(Pre k d A B ↑q ↑u ↑0) * ↑(D (Row A (↑b) e✝ + ↑0))) + ∑ i, if i.succ = 0 then 0 else ↑(Pre k d A B ↑q ↑u ↑i.succ) * ↑(D (Row A (↑b) e✝ + ↑i.succ))) ≤ ↑(∑ i, … * D (Row A (↑b) e✝ + 1 + ↑i))
      simp only [P, add_assoc, add_comm 1, e, digits u.2]; /-> ⊢ ((if True then 0 else …) + …) ≤ ↑(∑ x, Pre k d A B (↑q) (↑u) (↑x).succ * D (Row A (↑b) e✝ + (↑x + 1))) -/ simp
    trans ↑(Out k d A B (Row B q (σ y)) t b)
    --> ⊢ … ≤ ↑(Out k d A B (Row B ↑q ↑(σ y)) ↑t ↑b)
    · grw [← job h q b t (σ y) ok]
      --> ⊢ … ≤ ↑(∑ u, ∑ e, Gate k d ↑(σ y) ↑e ↑u ↑t * In k d A B (↑q) (↑u) (Row A ↑b ↑e))
      simp only [mul_apply, Matrix.sum_apply, Fintype.sum_prod_type, mul_sum, Nat.cast_sum]
      --> ⊢ ∑ x, ∑ y_1, ∑ i, border d A B (Pre k d A B) q (x, y_1) * kroneckerMap (fun x1 x2 => x1 * x2) (gate k d ↑(σ y) ↑i) (auto A ↑i)ᵀ (x, y_1) (t, b) ≤ ∑ x, ∑ x_1, ↑(Gate k d ↑(σ y) ↑x_1 ↑x ↑t * In k d A B (↑q) (↑x) (Row A ↑b ↑x_1))
      refine sum_le_sum fun u _ => sum_comm.trans_le (sum_le_sum fun e _ => ?_)
      --> u : Fin (Dim d);  x✝¹ : u ∈ univ;  e : Fin K;  x✝ : e ∈ univ
      --> ⊢ ∑ x, border d A B (Pre k d A B) q (u, x) * kroneckerMap (fun x1 x2 => x1 * x2) (gate k d ↑(σ y) ↑e) (auto A ↑e)ᵀ (u, x) (t, b) ≤ ↑(Gate k d ↑(σ y) ↑e ↑u ↑t * In k d A B (↑q) (↑u) (Row A ↑b ↑e))
      convert! mul_le_mul_right (a u e) (gate k d (σ y) e u t) using 1
      --> ⊢ … = gate k d (↑(σ y)) (↑e) u t * ∑ p, border d A B (Pre k d A B) q (u, p) * auto A (↑e) b p
      exacts [by simp [mul_sum, mul_left_comm], by simp [gate, ← mul_assoc]]
    --> ⊢ ↑(Out k d A B (Row B ↑q ↑(σ y)) ↑t ↑b) ≤ (auto B ↑(σ y) * border d A B fun q t p => D (Z k t p + q)) q (t, b)
    dsimp only at ok
    --> ok : t = 0 ↔ b = 0
    by_cases hb : b = 0 <;> simp [Out, mul_apply, border, ok, hb, auto, Fin.sum_univ_succ]
    --> hb : b = 0  ⊢ ↑(D (Row B ↑q ↑(σ y))) * 268435456 ≤ ↑(D (Row B ↑q ↑(σ y))) * 2 ^ 28
    · norm_num
    --> hb : ¬b = 0
    --> ⊢ ↑(BZ k d A B (Row B ↑q ↑(σ y) + 1) (Z k ↑t ↑b + 1) (N B)) ≤ ∑ x, ↑(D (Row B ↑q ↑(σ y) + (↑x + 1))) * ↑(D (Z k ↑t ↑b + (↑x + 1)))
    rw [show BZ _ _ _ _ _ _ _ = _ from dot D D .., sum_range]; /-> ⊢ ↑(∑ i, D (Row B ↑q ↑(σ y) + 1 + ↑i) * D (Z k ↑t ↑b + 1 + ↑i)) ≤ … -/ simp [add_assoc, add_comm 1]
  --> q : States B;  x✝ : Fin (Dim d) × States A;  t : Fin (Dim d);  p : States A
  --> ⊢ ((border d A B fun q t p => D (Z k t p + q)) * kroneckerMap (fun x1 x2 => x1 * x2) (link k d) (inner A)) q (t, p) ≤ (inner B * border d A B (Pre k d A B)) q (t, p)
  · have z (t) : Link k d 0 t = 0 := by grind [Link, Src, Flag]
    simp only [inner, diagonal_mul]
    --> ⊢ (… * kroneckerMap (fun x1 x2 => x1 * x2) (link k d) (diagonal fun x => if x = 0 then 0 else 1)) q (t, p) ≤ (if q = 0 then 0 else 1) * border d A B (Pre k d A B) q (t, p)
    by_cases hq : q = 0 <;> by_cases hp : p = 0 <;> simp [mul_apply, Fintype.sum_prod_type, diagonal_apply, border, hq, hp, link]
    --> hq : ¬q = 0;  hp : ¬p = 0
    --> ⊢ (∑ x, if x = 0 then 0 else ↑(D (Z k ↑x ↑p + ↑q)) * (↑(Link k d ↑x ↑t) / 2 ^ 48)) ≤ if t = 0 then 0 else ↑(Pre k d A B ↑q ↑t ↑p)
    split_ifs with ht
    --> ht : t = 0  ⊢ (∑ x, if x = 0 then 0 else ↑(D (Z k ↑x ↑p + ↑q)) * (↑(Link k d ↑x ↑t) / 2 ^ 48)) ≤ 0
    · simp [ht, Link]
    --> ht : ¬t = 0
    --> ⊢ (∑ x, if x = 0 then 0 else ↑(D (Z k ↑x ↑p + ↑q)) * (↑(Link k d ↑x ↑t) / 2 ^ 48)) ≤ ↑(Pre k d A B ↑q ↑t ↑p)
    refine le_trans ?_ ((up_ge _ 65536 16 16 0).trans_eq (by simp; /-> ⊢ Up ?m.658 65536 = Pre k d A B ↑q ↑t ↑p -/ rfl))
    --> ⊢ … ≤ ↑(∑ u ∈ range (Dim d), if L k d A B (↑t) u = 0 then 0 else Up (D (Z k u ↑p + ↑q)) (L k d A B (↑t) u)) / 2 ^ 16 * (↑65536 / 2 ^ 16)
    simp only [sum_range, Nat.cast_sum, sum_div, sum_mul]
    --> ⊢ … ≤ ∑ i, ↑(if L k d A B ↑t ↑i = 0 then 0 else Up (D (Z k ↑i ↑p + ↑q)) (L k d A B ↑t ↑i)) / 2 ^ 16 * (↑65536 / 2 ^ 16)
    refine sum_le_sum fun u _ => ?_
    --> u : Fin (Dim d);  x✝ : u ∈ univ
    --> ⊢ (if u = 0 then 0 else ↑(D (Z k ↑u ↑p + ↑q)) * (↑(Link k d ↑u ↑t) / 2 ^ 48)) ≤ ↑(if L k d A B ↑t ↑u = 0 then 0 else Up (D (Z k ↑u ↑p + ↑q)) (L k d A B ↑t ↑u)) / 2 ^ 16 * (↑65536 / 2 ^ 16)
    split_ifs with _ _ e
    --> _✝ : u = 0;  _ : L k d A B ↑t ↑u = 0  ⊢ 0 ≤ ↑0 / 2 ^ 16 * (↑65536 / 2 ^ 16)
    exacts [zero_le, zero_le, by simp [show Link k d u t = 0 from e], by convert! up_ge (D (Z k u p + q)) (Link k d u t) 0 48 16 using 1 <;> norm_num [L]]
  --> x✝ r : Fin (Dim d) × States A;  u : Fin (Dim d);  p : States A
  --> ⊢ ((u, p).1 = 0 ↔ (u, p).2 = 0) ∨ kroneckerMap (fun x1 x2 => x1 * x2) (link k d) (inner A) (u, p) r = 0
  · have z (t) : Link k d 0 t = 0 := by grind [Link, Src, Flag]
    by_cases hu : u = 0 <;> by_cases hp : p = 0 <;> simp [hu, hp, link, z, inner, diagonal_apply]

theorem step (σ : Word) {s : Finset Word} (hs : ∀ τ ∈ s, ∃ y, 3 ≤ (τ y).1) :
    ∑ τ ∈ s, ring (fun y => bond k d * site d (σ y) (τ y)) * test A (τ ·.rev) ≤ rate k (∑ y, fl (σ y)) * test B σ := by
  obtain ⟨pos, seam, key, -⟩ := of_ite h
  --> pos : 0 < |Param k 2|;  seam : ∀ y < Keys, ∀ s < U d, Seam k d y s = 0;  key : Fits d = 0
  let a (w : ℕ) := ‖Param k 0‖₊ * (‖Param k 2‖₊ ^ Flux w / ‖Param k 2‖₊ ^ 128)
  have e : ∏ y, a (σ y) * ‖Param k 1‖₊ = rate k (∑ y, fl (σ y)) := by
    have z : ‖Param k 2‖₊ ≠ 0 := ne_of_gt pos
    simp only [a, mul_right_comm ‖Param k 0‖₊ _ ‖Param k 1‖₊]
    --> ⊢ ∏ x, ‖Param k 0‖₊ * ‖Param k 1‖₊ * (‖Param k 2‖₊ ^ Flux ↑(σ x) / ‖Param k 2‖₊ ^ 128) = rate k (∑ y, fl (σ y))
    rw [prod_mul_distrib, Fin.prod_const, rate]; congr 1
    --> ⊢ ∏ x, ‖Param k 2‖₊ ^ Flux ↑(σ x) / ‖Param k 2‖₊ ^ 128 = ‖Param k 2‖₊ ^ ∑ y, fl (σ y)
    induction (univ : Finset (Fin _)) using Finset.cons_induction with
    --> ⊢ ∏ x ∈ ∅, ‖Param k 2‖₊ ^ Flux ↑(σ x) / ‖Param k 2‖₊ ^ 128 = ‖Param k 2‖₊ ^ ∑ y ∈ ∅, fl (σ y)
    | empty => simp
    --> hs : ∀ τ ∈ s✝, ∃ y, 3 ≤ ↑(τ y);  y : Fin (Mid + 2);  s : Finset (Fin (Mid + 2));  h✝ : y ∉ s
    --> ih : ∏ x ∈ s, ‖Param k 2‖₊ ^ Flux ↑(σ x) / ‖Param k 2‖₊ ^ 128 = ‖Param k 2‖₊ ^ ∑ y ∈ s, fl (σ y)
    --> ⊢ ∏ x ∈ cons y s h✝, … = ‖Param k 2‖₊ ^ ∑ y ∈ cons y s h✝, fl (σ y)
    | cons y s _ ih => rw [prod_cons, sum_cons, ih, zpow_add₀ z, fl, zpow_sub₀ z, zpow_natCast, zpow_ofNat]
  have cut (τ : Word) := ring_le (N := bond k d) (X := fun y => site d (σ y) (τ y)) (a := fun y => a (σ y)) (b := ‖Param k 1‖₊)
    (fun y s i => Left k (Key (σ y) (τ y)) s i / 2 ^ 32) (fun y s i => Right k (Key (σ y) (τ y)) s i / 2 ^ 48) fun y s t => by
      --> hs : ∀ τ ∈ s✝, ∃ y, 3 ≤ ↑(τ y);  τ : Word;  y : Fin (Mid + 1 + 1);  s t : Fin (U d)
      --> ⊢ bond k d t s ≤ a ↑(σ y) ^ (Mid + 1 + 1) * (↑(Left k (Key ↑(σ y) ↑(τ y)) (↑s) 1) / 2 ^ 32 * (↑(Left k (Key ↑(σ y) ↑(τ y)) (↑s) 0) / 2 ^ 32) ^ (Mid + 1)) ∧ 1 ≤ ‖Param k 1‖₊ ^ (Mid + 1 + 1) * (↑(Right k (Key ↑(σ y) ↑(τ y)) (↑s) 1) / 2 ^ 48 * (↑(Right k (Key ↑(σ y) ↑(τ y)) (↑s) 0) / 2 ^ 48) ^ (Mid + 1))
      obtain ⟨-, lt, e⟩ := of_ite key _ (σ y).2 _ (τ y).2
      --> lt : Key ↑(σ y) ↑(τ y) < Keys;  e : Letter (Key ↑(σ y) ↑(τ y)) = ↑(σ y)
      have := of_ite (seam _ lt s s.2)
      --> this : (∀ t < U d, Bond k t ↑s = 0 ∨ ↑(Bond k t ↑s) / ↑(2 ^ 48) ≤ Scale k (Letter (Key ↑(σ y) ↑(τ y))) ^ (Mid + 2) * (↑(Left k (Key ↑(σ y) ↑(τ y)) (↑s) 1) / ↑(2 ^ 32) * (↑(Left k (Key ↑(σ y) ↑(τ y)) (↑s) 0) / ↑(2 ^ 32)) ^ (Mid + 1))) ∧ 1 ≤ |Param k 1| ^ (Mid + 2) * (↑(Right k (Key ↑(σ y) ↑(τ y)) (↑s) 1) / ↑(2 ^ 48) * (↑(Right k (Key ↑(σ y) ↑(τ y)) (↑s) 0) / ↑(2 ^ 48)) ^ (Mid + 1))
      simp only [e, Nat.cast_pow, Nat.cast_ofNat] at this
      --> this : (∀ t < U d, Bond k t ↑s = 0 ∨ ↑(Bond k t ↑s) / 2 ^ 48 ≤ Scale k ↑(σ y) ^ (Mid + 2) * (… / 2 ^ 32 * (… / 2 ^ 32) ^ (Mid + 1))) ∧ 1 ≤ |Param k 1| ^ (Mid + 2) * (… / 2 ^ 48 * (… / 2 ^ 48) ^ (Mid + 1))
      exact ⟨(this.1 t t.2).elim (fun z => by simp [bond, z]) id, this.2⟩
  --> cut : ∀ (τ : Word), (ring fun x => bond k d * site d ↑(σ x) ↑(τ x)) ≤ (∏ y, a ↑(σ y) * ‖Param k 1‖₊) * gm fun j => ∑ t, ∑ s, chain (bond k d) (fun y => of fun s t => site d (↑(σ (y + j))) (↑(τ (y + j))) s t * (↑(Right k (Key ↑(σ (y + j)) ↑(τ (y + j))) (↑t) (if y = Fin.last (Mid + 1) then 1 else 0)) / 2 ^ 48) * (↑(Left k (Key ↑(σ (y + j)) ↑(τ (y + j))) (↑s) (if y = 0 then 1 else 0)) / 2 ^ 32)) s t
  grw [sum_le_sum fun τ _ => mul_le_mul_left (cut τ) _, e]
  --> ⊢ (∑ i ∈ s, (rate k (∑ y, fl (σ y)) * gm fun j => ∑ t, ∑ s, chain (bond k d) (fun y => of fun s t => site d (↑(σ (y + j))) (↑(i (y + j))) s t * (↑(Right k (Key ↑(σ (y + j)) ↑(i (y + j))) (↑t) (if y = Fin.last (Mid + 1) then 1 else 0)) / 2 ^ 48) * (↑(Left k (Key ↑(σ (y + j)) ↑(i (y + j))) (↑s) (if y = 0 then 1 else 0)) / 2 ^ 32)) s t) * test A fun x => i x.rev) ≤ rate k (∑ y, fl (σ y)) * test B σ
  simp only [mul_assoc (rate ..), ← mul_sum]
  --> ⊢ (rate k (∑ y, fl (σ y)) * ∑ i ∈ s, (gm …) * test A fun x => i x.rev) ≤ rate k (∑ y, fl (σ y)) * test B σ
  refine mul_le_mul_right (le_trans (sum_le_gm fun τ hτ => ?_) (gm_mono fun j =>
    (sum_le_sum_of_subset s.subset_univ).trans ((Net.sum_rotate _ j).trans_le (zipper h fun y => σ (y + j))))) _
  --> τ : Word;  hτ : τ ∈ s  ⊢ (long)
  rw [← gm_mul]
  refine mul_le_mul' (gm_mono fun j => flagged _ _ ((Equiv.addRight j).surjective.exists.1 (hs τ hτ))) (le_gm.2 (gm_pow.trans ?_).le)
  --> ⊢ ∏ j, chain (inner A) (fun y => auto A ↑((fun x => τ x.rev) (y + j))) 0 0 = ∏ j, chain (inner A) (fun y => (auto A ↑((fun y => τ (y + j)) y))ᵀ) 0 0
  refine Fintype.prod_equiv (.neg _) _ _ fun j => ?_
  --> j : Fin (Mid + 1 + 1)
  --> ⊢ … = chain (inner A) (fun y => (auto A ↑((fun y => τ (y + (Equiv.neg (Fin (Mid + 1 + 1))) j)) y))ᵀ) 0 0
  rw [← transpose_apply (chain _ _), chain_rev]; /-> ⊢ chain (inner A)ᵀ (fun y => (auto A ↑((fun x => τ x.rev) (y.rev + j)))ᵀ) 0 0 = … -/ simp [inner, Fin.rev_add, sub_eq_add_neg]

end
end Gap.Code
end

section -- Net.Model
/-! The site tensor of the walk (as in ./ray/model.py), its caps, and changes of basis. -/

namespace Net
open Matrix Finset Problem
noncomputable section

/-- The forward (east or north) and the backward lane. A lane with `n` crossings holds `2 n`, or `2 n - 1` if
the last of them is a fermion. -/
abbrev Edge := ℕ × ℕ

def charge (a : Edge) : Charge := ((a.1 : ℤ) / 2 - (a.2 : ℤ) / 2, (a.1 : ℤ) % 2 - (a.2 : ℤ) % 2)

/-- At most `K` crossings in each lane, and a net flux of at most `N`. -/
def cap (K N : ℕ) : Finset Edge := {a ∈ range (2 * K + 1) ×ˢ range (2 * K + 1) | |flux (charge a)| ≤ N}

/-- The chance that the first exit uses a lane holding `a`, when the four lanes hold `m` in all. -/
def share (a m : ℕ) : ℝ := if m < 2 then a else (a / 2 : ℕ) / (m / 2 : ℕ)

/-- The chance that the exits from a site are the bosons of the lanes `o` (east, west, north, south), in any order,
and then their fermion. -/
def exits (o : Fin 4 → ℕ) : ℝ :=
  ((∑ d, o d) / 2).factorial * (∏ d, laterVisit d ^ ((o d + 1) / 2) / (o d / 2).factorial) *
    (1 + share (o 0) (∑ d, o d) - 3 / 4 * share (o 3) (∑ d, o d))

/-- Lanes in: `e.2 w.1 n.2 s.1`. Lanes out: `e.1 w.2 n.1 s.2`. -/
def site (w e s n : Edge) : ℝ :=
  if e.2 + w.1 + n.2 + s.1 = e.1 + w.2 + n.1 + s.2 ∧
      e.2 % 2 + w.1 % 2 + n.2 % 2 + s.1 % 2 ≤ 1 ∧ e.1 % 2 + w.2 % 2 + n.1 % 2 + s.2 % 2 ≤ 1 then
    (-1) ^ (w.1 * s.2 + e.2 * e.1 + n.2 * n.1 + n.2 * e.1 + n.2 + n.1) * exits ![e.1, w.2, n.1, s.2]
  else 0

/-- The walk ends on the northward lane, between a site to the south that sees `a` and one to the north that sees `b`. -/
def north (a b : Edge) : ℝ := if b.1 % 2 = 0 ∧ a = (b.1 + 2, b.2) then 1 else 0

def south (a b : Edge) : ℝ := if a.2 % 2 = 0 ∧ b = (a.1, a.2 + 2) then 1 else 0

/-- A basis `S` for the edge states `H`. `J` goes on west and south legs, and `J'` on east and north legs. -/
structure Frame (H : Finset Edge) (S : Type*) [Fintype S] where
  q : S → Charge
  J : S → Edge → ℝ
  J' : S → Edge → ℝ
  charged : ∀ i, ∀ a ∈ H, q i ≠ charge a → J i a = 0 ∧ J' i a = 0
  inv : ∀ a ∈ H, ∀ b ∈ H, ∑ i, J' i a * J i b = if a = b then 1 else 0

variable {S V : Type*} [Fintype S] [Fintype V] {EH EV : Finset Edge}

/-- The site tensor in the frames `h` and `v`, with the tilt `lam`. -/
def dressed (h : Frame EH S) (v : Frame EV V) (lam : ℝ) (w e : S) : Matrix V V ℝ := of fun s n =>
  lam ^ flux (h.q w) * ∑ w' ∈ EH, ∑ e' ∈ EH, ∑ s' ∈ EV, ∑ n' ∈ EV,
    h.J w w' * h.J' e e' * v.J s s' * v.J' n n' * site w' e' s' n'

def Frame.conj (v : Frame EV V) (x : Edge → Edge → ℝ) : Matrix V V ℝ :=
  of fun s n => ∑ a ∈ EV, ∑ b ∈ EV, v.J s a * v.J' n b * x a b

def Frame.sink (v : Frame EV V) (v0 : ℝ) : Matrix V V ℝ := (3 - 5 * v0) • v.conj north - v.conj south
end
end Net
end

section -- Net.Frame
/-! The column operator `T + μ S`, in the raw basis and in frames. -/

namespace Net
open Matrix Finset TrivSqZeroExt
noncomputable section

variable {S S' V : Type*} {EH EV : Finset Edge} {W : ℕ} [NeZero W] {lam v0 : ℝ}

theorem flux_add (a b : Charge) : flux (a + b) = flux a + flux b := add_add_add_comm ..

theorem flux_neg (a : Charge) : flux (-a) = -flux a := (neg_add ..).symm

theorem mem_cap {K N : ℕ} {a : Edge} :
    a ∈ cap K N ↔ a.1 ≤ 2 * K ∧ a.2 ≤ 2 * K ∧ (a.1 + 1) / 2 ≤ (a.2 + 1) / 2 + N ∧ (a.2 + 1) / 2 ≤ (a.1 + 1) / 2 + N := by
  simp only [cap, mem_filter, mem_product, mem_range, abs_le]; simp only [flux, charge]; /-> ⊢ (a.1 < 2 * K + 1 ∧ a.2 < 2 * K + 1) ∧ -↑N ≤ ↑a.1 / 2 - ↑a.2 / 2 + (↑a.1 % 2 - ↑a.2 % 2) ∧ ↑a.1 / 2 - ↑a.2 / 2 + (↑a.1 % 2 - ↑a.2 % 2) ≤ ↑N ↔ … -/ omega

theorem site_charge {w e s n : Edge} (h : site w e s n ≠ 0) : charge w + charge s = charge n + charge e := by
  obtain ⟨a, b, c⟩ := (ite_ne_right_iff.1 h).1
  --> a : e.2 + w.1 + n.2 + s.1 = e.1 + w.2 + n.1 + s.2;  b : e.2 % 2 + w.1 % 2 + n.2 % 2 + s.1 % 2 ≤ 1
  --> c : e.1 % 2 + w.2 % 2 + n.1 % 2 + s.2 % 2 ≤ 1
  have : e.2 % 2 + w.1 % 2 + n.2 % 2 + s.1 % 2 = e.1 % 2 + w.2 % 2 + n.1 % 2 + s.2 % 2 := by omega
  ext <;> simp only [charge, Prod.mk_add_mk] <;> omega

theorem north_charge (a b : Edge) (h : north a b ≠ 0) : charge a = charge b + (1, 0) := by
  simp [(ite_ne_right_iff.1 h).1.2, charge]; /-> ⊢ (↑b.1 + 2) / 2 - ↑b.2 / 2 = ↑b.1 / 2 - ↑b.2 / 2 + 1 -/ omega

theorem south_charge (a b : Edge) (h : south a b ≠ 0) : charge a = charge b + (1, 0) := by
  simp [(ite_ne_right_iff.1 h).1.2, charge]; /-> ⊢ ↑a.1 / 2 - ↑a.2 / 2 = ↑a.1 / 2 - (↑a.2 + 2) / 2 + 1 -/ omega

def restrict (EV : Finset Edge) (x : Edge → Edge → ℝ) : Matrix EV EV ℝ := of fun a b => x a b

def raw (W : ℕ) [NeZero W] (EH EV : Finset Edge) (v0 : ℝ) : Matrix (Fin W → EH) (Fin W → EH) 𝔻 :=
  mpo W (sunk (-restrict EV south) ((3 - 5 * v0) • restrict EV north) fun w e => restrict EV (site w e))

/-- `M = T + μ S`, where `T` conserves charge and `S` absorbs a boson. -/
structure Column (q : S → Charge) (M : Matrix (Fin W → S) (Fin W → S) 𝔻) : Prop where
  fst : Equivariant q q 0 (M.map fst)
  snd : Equivariant q q (1, 0) (M.map snd)

theorem raw_column : Column (charge ·.1) (raw W EH EV v0) := by
  suffices k : Trial (fun s : EH × EH => charge s.1 - charge s.2) 0 (1, 0) fun σ => raw W EH EV v0 (σ · |>.1) (σ · |>.2) from
    ⟨.of_sector k.1, .of_sector k.2⟩
  let A (s : EH × EH) := restrict EV (site s.1 s.2)
  refine Trial.mps (qX := (charge ·.1)) (A := A) (B := fun s => _ * A s + A s * _) (fun s a b k => ?_) fun s a b k => ?_
  --> s : ↥EH × ↥EH;  a b : ↥EV;  k : A s a b ≠ 0
  --> ⊢ charge ↑s.1 - charge ↑s.2 + (fun x => charge ↑x) a = (fun x => charge ↑x) b + 0
  · linear_combination site_charge k
  --> s : ↥EH × ↥EH;  a b : ↥EV
  --> k : (fun s => -restrict EV south * A s + A s * (3 - 5 * v0) • restrict EV north) s a b ≠ 0
  --> ⊢ charge ↑s.1 - charge ↑s.2 + (fun x => charge ↑x) a = (fun x => charge ↑x) b + (1, 0)
  obtain ⟨c, -, k⟩ := exists_ne_zero_of_sum_ne_zero (sum_add_distrib.trans_ne k)
  --> c : ↥EV
  --> k : (fun j => (-restrict EV south) a j) c * (fun j => A s j b) c + (fun j => A s a j) c * (fun j => ((3 - 5 * v0) • restrict EV north) j b) c ≠ 0
  have := south_charge a c; have := north_charge c b; have := @site_charge s.1 s.2 a c; have := @site_charge s.1 s.2 c b
  --> this✝² : south ↑a ↑c ≠ 0 → charge ↑a = charge ↑c + (1, 0)
  --> this✝¹ : north ↑c ↑b ≠ 0 → charge ↑c = charge ↑b + (1, 0)
  --> this✝ : site ↑s.1 ↑s.2 ↑a ↑c ≠ 0 → charge ↑s.1 + charge ↑a = charge ↑c + charge ↑s.2
  --> this : site ↑s.1 ↑s.2 ↑c ↑b ≠ 0 → charge ↑s.1 + charge ↑c = charge ↑b + charge ↑s.2
  simp [A, restrict] at k; /-> k : ¬-(south ↑a ↑c * site ↑s.1 ↑s.2 ↑c ↑b) + site ↑s.1 ↑s.2 ↑a ↑c * ((3 - 5 * v0) * north ↑c ↑b) = 0 -/ grind

def tensorPow (W : ℕ) (EH : Finset Edge) (J : S → Edge → ℝ) : Matrix (Fin W → S) (Fin W → EH) ℝ :=
  of fun σ τ => ∏ y, J (σ y) (τ y)

variable [Fintype S] [Fintype V] (h : Frame EH S) (v : Frame EV V)

theorem Frame.equivariant {J} (e : J = h.J ∨ J = h.J') : Equivariant h.q (charge ·.1) 0 (tensorPow W EH J) :=
  ⟨fun σ τ => Equiv.prod_comp (.addRight 1) fun y => J (σ y) (τ y), fun σ τ k => .trans (sum_congr rfl fun y hy =>
    by_contra fun c => k (prod_eq_zero hy (by grind [h.charged _ _ (τ y).2 c]))) (add_zero _).symm⟩

omit [NeZero W] in
theorem Frame.tensorPow_inv : (tensorPow W EH h.J')ᵀ * tensorPow W EH h.J = 1 := by
  ext σ τ : 1
  --> σ τ : Fin W → ↥EH  ⊢ ((tensorPow W EH h.J')ᵀ * tensorPow W EH h.J) σ τ = 1 σ τ
  simp only [mul_apply, transpose_apply, tensorPow, of_apply, ← prod_mul_distrib]
  --> ⊢ ∑ j, ∏ x, h.J' (j x) ↑(σ x) * h.J (j x) ↑(τ x) = 1 σ τ
  rw [← Fintype.prod_sum fun y i => h.J' i (σ y) * h.J i (τ y)]
  --> ⊢ ∏ i, ∑ j, h.J' j ↑(σ i) * h.J j ↑(τ i) = 1 σ τ
  simp [h.inv, prod_boole, one_apply, funext_iff]

/-- The operator that all the facts are about. -/
def Frame.op (W : ℕ) [NeZero W] (EV : Finset Edge) (v0 : ℝ) : Matrix (Fin W → S) (Fin W → S) 𝔻 :=
  of fun σ τ => ∑ a, tensorPow W EH h.J σ a • ∑ b, tensorPow W EH h.J' τ b • raw W EH EV v0 a b

theorem Frame.op_map {f : 𝔻 → ℝ} (e : f = fst ∨ f = snd) :
    (h.op W EV v0).map f = tensorPow W EH h.J * ((raw W EH EV v0).map f * (tensorPow W EH h.J')ᵀ) := by
  ext; /-> i✝ j✝ : Fin W → S  ⊢ (h.op W EV v0).map f i✝ j✝ = (tensorPow W EH h.J * ((raw W EH EV v0).map f * (tensorPow W EH h.J')ᵀ)) i✝ j✝ -/ rcases e with rfl | rfl <;> simp [op, fst_sum, snd_sum, mul_apply, mul_comm]

theorem Frame.column : Column h.q (h.op W EV v0) := by
  constructor <;> rw [h.op_map (by simp)]
  --> ⊢ Equivariant h.q h.q 0 (tensorPow W EH h.J * ((raw W EH EV v0).map fst * (tensorPow W EH h.J')ᵀ))
  exacts [(h.equivariant (.inl rfl)).mul (raw_column.1.mul (h.equivariant (.inr rfl)).transpose rfl),
    (h.equivariant (.inl rfl)).mul (raw_column.2.mul (h.equivariant (.inr rfl)).transpose rfl)]

theorem Frame.conj_charge {x c} (hx : ∀ a b, x a b ≠ 0 → charge a = charge b + c) (s n : V) (k : v.conj x s n ≠ 0) :
    v.q s = v.q n + c := by
  obtain ⟨a, ha, k⟩ := exists_ne_zero_of_sum_ne_zero k
  --> a : Edge;  ha : a ∈ EV;  k : ∑ b ∈ EV, v.J s a * v.J' n b * x a b ≠ 0
  obtain ⟨b, hb, k⟩ := exists_ne_zero_of_sum_ne_zero k
  --> b : Edge;  hb : b ∈ EV;  k : v.J s a * v.J' n b * x a b ≠ 0
  convert hx a b (right_ne_zero_of_mul k) using 2 <;> contrapose! k
  --> k : v.q s ≠ charge a  ⊢ v.J s a * v.J' n b * x a b = 0
  exacts [by simp [v.charged _ _ ha k], by simp [v.charged _ _ hb k]]

theorem dressed_apply (w e : S) (s n : V) :
    dressed h v lam w e s n = lam ^ flux (h.q w) * h.conj (fun a b => v.conj (site a b) s n) w e := by
  simp only [dressed, Frame.conj, of_apply, mul_sum, mul_assoc]

theorem dressed_conserves (lam : ℝ) : Conserves h.q v.q (dressed h v lam) := fun w e s n k => by
  --> ⊢ h.q w + v.q s = v.q n + h.q e
  rw [dressed_apply] at k
  --> k : lam ^ flux (h.q w) * h.conj (fun a b => v.conj (site a b) s n) w e ≠ 0
  linear_combination h.conj_charge (c := v.q n - v.q s) (fun a b k => by
    --> a b : Edge;  k : v.conj (site a b) s n ≠ 0  ⊢ charge a = charge b + (v.q n - v.q s)
    linear_combination v.conj_charge (x := site a b) (c := charge b - charge a)
      (fun _ _ k => by linear_combination site_charge k) s n k) w e (right_ne_zero_of_mul k)

theorem Frame.cyc_conj (A : Fin W → Edge → Edge → ℝ) :
    cyc (fun y => dualMat (v.conj (A y)) (v.conj (A y) * v.sink v0)) = cyc fun y => dualMat (restrict EV (A y))
      (restrict EV (A y) * (-restrict EV south + (3 - 5 * v0) • restrict EV north)) := by
  let J : Matrix V EV ℝ := of fun i a => v.J i a
  let J' : Matrix EV V ℝ := of fun a i => v.J' i a
  have inv : J' * J = 1 := by ext; /-> i✝ j✝ : ↥EV  ⊢ (J' * J) i✝ j✝ = 1 i✝ j✝ -/ simp [J, J', mul_apply, v.inv, one_apply]
  have e (x) : v.conj x = J * (restrict EV x * J') := by
    ext; /-> i✝ j✝ : V  ⊢ v.conj x i✝ j✝ = (J * (restrict EV x * J')) i✝ j✝ -/ simp [J, J', conj, restrict, mul_apply, ← sum_coe_sort EV, mul_sum, mul_assoc, mul_comm (x _ _)]
  generalize hN : -restrict EV south + _ = N
  --> N : Matrix ↥EV ↥EV ℝ;  hN : -restrict EV south + (3 - 5 * v0) • restrict EV north = N
  --> ⊢ … = cyc fun y => dualMat (restrict EV (A y)) (restrict EV (A y) * N)
  rw [show v.sink v0 = J * (N * J') by simp [sink, e, ← hN, neg_add_eq_sub, Matrix.sub_mul, Matrix.mul_sub]]
  --> ⊢ (cyc fun y => dualMat (v.conj (A y)) (v.conj (A y) * (J * (N * J')))) = …
  simpa [dualMat_mul, e, Matrix.mul_assoc, ← Matrix.mul_assoc J', inv] using
    cyc_mul_comm (fun _ => dualMat J 0) fun y => dualMat (restrict EV (A y) * J') (restrict EV (A y) * N * J')

theorem mpo_sunk (hl : lam ≠ 0) {N₁ N₂ : Matrix V V ℝ} (c : ℝ) (hN : N₁ + N₂ = c • v.sink v0) (σ τ : Fin W → S) :
    mpo W (sunk N₁ N₂ (dressed h v lam)) σ τ = lam ^ flux (∑ y, h.q (σ y)) • scale c (h.op W EV v0 σ τ) := by
  have p (t : Finset (Fin W)) : ∏ y ∈ t, lam ^ flux (h.q (σ y)) = lam ^ flux (∑ y ∈ t, h.q (σ y)) := by
    induction t using Finset.cons_induction with
    --> ⊢ ∏ y ∈ ∅, lam ^ flux (h.q (σ y)) = lam ^ flux (∑ y ∈ ∅, h.q (σ y))
    | empty => simp [flux]
    --> a : Fin W;  s : Finset (Fin W);  ha : a ∉ s
    --> ih : ∏ y ∈ s, lam ^ flux (h.q (σ y)) = lam ^ flux (∑ y ∈ s, h.q (σ y))
    --> ⊢ ∏ y ∈ cons a s ha, lam ^ flux (h.q (σ y)) = lam ^ flux (∑ y ∈ cons a s ha, h.q (σ y))
    | cons a s ha ih => rw [prod_cons, sum_cons, flux_add, zpow_add₀ hl, ih]
  have k (c : Fin W → ℝ) (M : Fin W → Matrix V V 𝔻) : cyc (fun y => c y • M y) = (∏ y, c y) • cyc M := by
    simp [cyc, prod_smul, smul_sum]
  have e (w e) (N : Matrix V V ℝ) : dualMat (dressed h v lam w e) (dressed h v lam w e * N) = lam ^ flux (h.q w) •
      ∑ a : EH, h.J w a • ∑ b : EH, h.J' e b • dualMat (v.conj (site a b)) (v.conj (site a b) * N) := by
    rw [show dressed h v lam w e = lam ^ flux (h.q w) • ∑ a : EH, h.J w a • ∑ b : EH, h.J' e b • v.conj (site a b) by
      ext; /-> i✝ j✝ : V  ⊢ dressed h v lam w e i✝ j✝ = (lam ^ flux (h.q w) • ∑ a, h.J w ↑a • ∑ b, h.J' e ↑b • v.conj (site ↑a ↑b)) i✝ j✝ -/ simp [dressed_apply, Frame.conj.eq_1 h, Matrix.sum_apply, ← sum_coe_sort EH, mul_sum, mul_assoc]]
    --> ⊢ dualMat (lam ^ flux (h.q w) • ∑ a, h.J w ↑a • ∑ b, h.J' e ↑b • v.conj (site ↑a ↑b)) ((lam ^ flux (h.q w) • ∑ a, h.J w ↑a • ∑ b, h.J' e ↑b • v.conj (site ↑a ↑b)) * N) = …
    ext <;> simp [fst_sum, snd_sum, Matrix.sum_apply, sum_mul]
  simp only [Frame.op, raw, mpo, of_apply, sunk, cyc_sunk, hN]
  --> ⊢ (cyc fun y => dualMat (dressed h v lam (σ y) (τ y)) (dressed h v lam (σ y) (τ y) * c • v.sink v0)) = lam ^ flux (∑ y, h.q (σ y)) • (scale c) (∑ x, tensorPow W EH h.J σ x • ∑ x_1, tensorPow W EH h.J' τ x_1 • cyc fun y => dualMat (restrict EV (site ↑(x y) ↑(x_1 y))) (restrict EV (site ↑(x y) ↑(x_1 y)) * (-restrict EV south + (3 - 5 * v0) • restrict EV north)))
  simp only [Matrix.mul_smul, cyc_scale, e, k, cyc_sum, p, v.cyc_conj, tensorPow, of_apply]
  --> ⊢ (scale c) (lam ^ flux (∑ y, h.q (σ y)) • ∑ x, (∏ y, h.J (σ y) ↑(x y)) • ∑ x_1, (∏ y, h.J' (τ y) ↑(x_1 y)) • …) = lam ^ flux (∑ y, h.q (σ y)) • (scale c) (∑ x, (∏ y, h.J (σ y) ↑(x y)) • ∑ x_1, (∏ y, h.J' (τ y) ↑(x_1 y)) • cyc fun y => dualMat (restrict EV (site ↑(x y) ↑(x_1 y))) (restrict EV (site ↑(x y) ↑(x_1 y)) * (-restrict EV south + (3 - 5 * v0) • restrict EV north)))
  ext <;> simp [mul_left_comm, -map_sum]

end
end Net
end

section -- Net.Sink
/-! The facts (R), (Q), (G) about `M = h.op W EV v0 = T + μ S`, and how to write them with ring tensors. The trial vectors
are `F = mps W (dualTen A C)` and `P = line W (dualTen A C) (dualTen B D)`. Each fact has its own `v`, `lam`, `N₁`, `N₂`. -/

namespace Net
open Matrix Finset TrivSqZeroExt Kronecker
noncomputable section

variable {S V X Y ι κ : Type*} [Fintype S] [Fintype V] [Fintype X] [Fintype Y] [Fintype ι] [Fintype κ] {W : ℕ} [NeZero W]

/-- (R), for `M`, `F` and each weight `w k` of (G), and for `Mᵀ`, `P` and each `w' k`. -/
structure FactR (M : Matrix ι ι 𝔻) (F : ι → 𝔻) (w : ι → ℝ) (r0 r1 : ℝ) : Prop where
  fst : l2 (fun i => w i * ((M *ᵥ F - F) i).fst) ≤ r0
  snd : l2 (fun i => w i * ((M *ᵥ F - F) i).snd) ≤ r1

/-- (Q). `d` is about `(1 - v0 / value) F(empty) P(one boson)`, and may be some hundred times the final error. -/
def FactQ (M : Matrix ι ι 𝔻) (P F : ι → 𝔻) (d q : ℝ) : Prop := |(P ⬝ᵥ (M *ᵥ F - F)).snd - d| ≤ q

/-- (G), for `T = M.map fst` and `N = M.map snd`. It adds `∑ k, g0 r0 p1 + g1 r1 p0 + g2 r0 p0` to the error `q`, where
`r` and `p` are the bounds (R) for `F` and `P`. For the plain norm, take one `k` and `w = w' = 1`. -/
def FactG (q : S → Charge) (T N : Matrix (Fin W → S) (Fin W → S) ℝ) (w w' : κ → (Fin W → S) → ℝ) (g0 g1 g2 : κ → ℝ) : Prop :=
  (∀ k σ, |w k σ| ≤ 1 ∧ |w' k σ| ≤ 1) ∧ ∃ b0 b1, ∀ x y, Sector q 0 x → Sector q (1, 0) y → b0 ⬝ᵥ x = 0 → b1 ⬝ᵥ y = 0 →
    (∀ p, Sector q 0 p → p ⬝ᵥ x ≤ ∑ k, l2 (w' k * p) * (g0 k * l2 (w k * (T *ᵥ x - x)))) ∧
    ∀ p, Sector q (1, 0) p → p ⬝ᵥ y ≤
      ∑ k, l2 (w' k * p) * (g1 k * l2 (w k * (T *ᵥ y + N *ᵥ x - y)) + g2 k * l2 (w k * (T *ᵥ x - x)))

omit [Fintype S] in
theorem Trial.tilt {q : S → Charge} {c d} {x : (Fin W → S) → 𝔻} (h : Trial q c d x) (lam : ℝ) (σ) :
    lam ^ flux (∑ y, q (σ y)) • x σ = dual (lam ^ flux c * (x σ).fst) (lam ^ flux d * (x σ).snd) := by
  have := h.1.charge σ; have := h.2.charge σ
  --> this✝ : TrivSqZeroExt.fst (x σ) ≠ 0 → ∑ y, q (σ y) = c
  --> this : TrivSqZeroExt.snd (x σ) ≠ 0 → ∑ y, q (σ y) = d
  ext <;> simp <;> grind

variable {EH EV : Finset Edge} {h : Frame EH S} {v : Frame EV V} {lam v0 : ℝ} {N₁ N₂ : Matrix V V ℝ} {qX : X → Charge}
  {A B C D : S → Matrix X X ℝ}

theorem op_future (hl : lam ≠ 0) (hN : N₁ + N₂ = lam⁻¹ • v.sink v0) (hF : Trial h.q 0 (1, 0) (mps W (dualTen A C))) :
    h.op W EV v0 *ᵥ mps W (dualTen A C) = mps W (act (sunk N₁ N₂ (dressed h v lam)) (dualTen A (lam⁻¹ • C))) := by
  rw [← mpo_mulVec, show mps W (dualTen A (lam⁻¹ • C)) = scale lam⁻¹ ∘ mps W (dualTen A C) from funext fun _ => cyc_scale ..]
  --> ⊢ h.op W EV v0 *ᵥ mps W (dualTen A C) = mpo W (sunk N₁ N₂ (dressed h v lam)) *ᵥ ⇑(scale lam⁻¹) ∘ mps W (dualTen A C)
  generalize mps W (dualTen A C) = F at hF
  --> F : (Fin W → S) → DualNumber ℝ;  hF : Trial h.q 0 (1, 0) F
  --> ⊢ h.op W EV v0 *ᵥ F = mpo W (sunk N₁ N₂ (dressed h v lam)) *ᵥ ⇑(scale lam⁻¹) ∘ F
  have k : Trial h.q 0 (1, 0) (h.op W EV v0 *ᵥ F) := by
    constructor <;> simp only [fst_mulVec, snd_mulVec]
    --> ⊢ Sector h.q 0 fun σ => ((h.op W EV v0).map fst *ᵥ fun j => fst (F j)) σ
    exacts [h.column.1.mulVec hF.1, (h.column.1.mulVec hF.2).add (h.column.2.mulVec hF.1)]
  funext σ
  --> σ : Fin W → S
  --> ⊢ (h.op W EV v0 *ᵥ F) σ = (mpo W (sunk N₁ N₂ (dressed h v lam)) *ᵥ ⇑(scale lam⁻¹) ∘ F) σ
  trans scale lam⁻¹ (lam ^ flux (∑ y, h.q (σ y)) • (h.op W EV v0 *ᵥ F) σ)
  --> ⊢ (h.op W EV v0 *ᵥ F) σ = (scale lam⁻¹) (lam ^ flux (∑ y, h.q (σ y)) • (h.op W EV v0 *ᵥ F) σ)
  · rw [k.tilt]; /-> ⊢ (h.op W EV v0 *ᵥ F) σ = (scale lam⁻¹) (dual (lam ^ flux 0 * fst ((h.op W EV v0 *ᵥ F) σ)) (lam ^ flux (1, 0) * snd ((h.op W EV v0 *ᵥ F) σ))) -/ ext <;> simp [flux, hl]
  --> ⊢ (scale lam⁻¹) (lam ^ flux (∑ y, h.q (σ y)) • (h.op W EV v0 *ᵥ F) σ) = …
  · simp only [mulVec, dotProduct, mpo_sunk h v hl _ hN, smul_sum, map_sum]
    --> ⊢ ∑ x, (scale lam⁻¹) (lam ^ flux (∑ y, h.q (σ y)) • (h.op W EV v0 σ x * F x)) = ∑ x, lam ^ flux (∑ y, h.q (σ y)) • (scale lam⁻¹) (h.op W EV v0 σ x) * (⇑(scale lam⁻¹) ∘ F) x
    congr! 1; ext <;> simp; /-> a✝ : x✝ ∈ univ  ⊢ lam⁻¹ * (lam ^ flux (∑ y, h.q (σ y)) * (fst (h.op W EV v0 σ x✝) * snd (F x✝) + snd (h.op W EV v0 σ x✝) * fst (F x✝))) = lam ^ flux (∑ y, h.q (σ y)) * (fst (h.op W EV v0 σ x✝) * (lam⁻¹ * snd (F x✝)) + lam⁻¹ * snd (h.op W EV v0 σ x✝) * fst (F x✝)) -/ ring

theorem op_past' (hl : lam ≠ 0) (hN : N₁ + N₂ = v.sink v0) (hP : Trial h.q (1, 0) 0 (line W (dualTen A C) (dualTen B D))) :
    line W (dualTen A C) (dualTen B D) ᵥ* h.op W EV v0 =
      line W (dualTen A (lam • C)) (dualTen (lam⁻¹ • B) D) ᵥ* mpo W (sunk N₁ N₂ (dressed h v lam)) := by
  have e : dualTen (lam⁻¹ • B) D = dual lam⁻¹ 0 • dualTen B (lam • D) := by ext <;> simp [dualTen, hl]
  have k (σ) : line W (dualTen A (lam • C)) (dualTen B (lam • D)) σ = scale lam (line W (dualTen A C) (dualTen B D) σ) := by
    simp only [line_eq_sum, map_sum, cyc_map]; congr! 3; /-> x✝¹ : Fin W;  a✝ : x✝¹ ∈ univ;  x✝ : Fin W  ⊢ (if x✝ = x✝¹ then dualTen B (lam • D) else dualTen A (lam • C)) (σ x✝) = ((if x✝ = x✝¹ then dualTen B D else dualTen A C) (σ x✝)).map ⇑(scale lam) -/ split_ifs <;> rfl
  refine funext fun τ => sum_congr rfl fun σ _ => ?_
  --> τ σ : Fin W → S;  x✝ : σ ∈ univ
  --> ⊢ line W (dualTen A C) (dualTen B D) σ * (fun i => h.op W EV v0 i τ) σ = line W (dualTen A (lam • C)) (dualTen (lam⁻¹ • B) D) σ * (fun i => mpo W (sunk N₁ N₂ (dressed h v lam)) i τ) σ
  have := TrivSqZeroExt.ext_iff.1 (hP.tilt lam σ)
  simp only [mpo_sunk h v hl 1 (hN.trans (one_smul ..).symm), e, ← smul_line, Pi.smul_apply, k]
  --> ⊢ … * h.op W EV v0 σ τ = dual lam⁻¹ 0 • (scale lam) (line W (dualTen A C) (dualTen B D) σ) * lam ^ flux (∑ y, h.q (σ y)) • (scale 1) (h.op W EV v0 σ τ)
  generalize lam ^ flux (∑ y, h.q (σ y)) = t at this
  --> t : ℝ
  --> this : fst (t • line W (dualTen A C) (dualTen B D) σ) = fst (dual (lam ^ flux (1, 0) * fst (line W (dualTen A C) (dualTen B D) σ)) (lam ^ flux 0 * snd (line W (dualTen A C) (dualTen B D) σ))) ∧ snd (t • line W (dualTen A C) (dualTen B D) σ) = snd (dual (lam ^ flux (1, 0) * fst (line W (dualTen A C) (dualTen B D) σ)) (lam ^ flux 0 * snd (line W (dualTen A C) (dualTen B D) σ)))
  --> ⊢ … = … * t • (scale 1) (h.op W EV v0 σ τ)
  simp [flux, -mul_eq_mul_right_iff] at this
  --> this : t * … = lam * … ∧ t * … = snd (line W (dualTen A C) (dualTen B D) σ)
  ext <;> simp <;> clear * - this hl <;> grind

theorem op_past (hl : lam ≠ 0) (hN : N₁ + N₂ = v.sink v0) (hP : Trial h.q (1, 0) 0 (line W (dualTen A C) (dualTen B D))) :
    (h.op W EV v0)ᵀ *ᵥ line W (dualTen A C) (dualTen B D) = line W
      (act (sunk N₁ N₂ (flip (dressed h v lam))) (dualTen A (lam • C)))
      (act (sunk N₁ N₂ (flip (dressed h v lam))) (dualTen (lam⁻¹ • B) D)) := by
  rw [mulVec_transpose, op_past' hl hN hP, ← mulVec_transpose, ← mpo_mulVec_line]; /-> ⊢ (mpo W (sunk N₁ N₂ (dressed h v lam)))ᵀ *ᵥ line W (dualTen A (lam • C)) (dualTen (lam⁻¹ • B) D) = mpo W … *ᵥ line W (dualTen A (lam • C)) (dualTen (lam⁻¹ • B) D) -/ rfl

/-- With `op_future`, or with `op_past'` and `mpo_mulVec`, this turns (Q) into two traces. -/
theorem line_dotProduct [DecidableEq X] [DecidableEq Y] (A B : S → Matrix X X 𝔻) (C : S → Matrix Y Y 𝔻) :
    line W A B ⬝ᵥ mps W C = (trace (dualMat (∑ s, A s ⊗ₖ C s) (∑ s, B s ⊗ₖ C s) ^ W)).snd := by
  convert! congrArg snd (mps_dotProduct (W := W) (dualTen A B) fun s => (C s).map (algebraMap 𝔻 _)) using 4
  --> ⊢ line W A B ⬝ᵥ mps W C = snd (mps W (dualTen A B) ⬝ᵥ mps W fun s => (C s).map ⇑(algebraMap 𝔻 (DualNumber 𝔻)))
  · simp [dotProduct, snd_sum, line, mps, ← cyc_map]; /-> ⊢ (∑ i, snd (cyc fun y => dualTen A B (i y)) * cyc fun y => C (i y)) = ∑ i, (fst (cyc fun y => dualTen A B (i y)) * snd ((algebraMap 𝔻 (DualNumber 𝔻)) (cyc fun y => C (i y))) + snd (cyc fun y => dualTen A B (i y)) * fst ((algebraMap 𝔻 (DualNumber 𝔻)) (cyc fun y => C (i y)))) -/ simp [algebraMap_eq_inl]
  --> ⊢ … = ∑ s, kroneckerMap (fun x1 x2 => x1 * x2) (dualTen A B s) ((C s).map ⇑(algebraMap 𝔻 (DualNumber 𝔻)))
  · ext : 1; /-> i✝ j✝ : X × Y  ⊢ dualMat … … i✝ j✝ = (∑ s, …) i✝ j✝ -/ apply TrivSqZeroExt.ext <;> simp [Matrix.sum_apply, fst_sum, snd_sum, dualTen, algebraMap_eq_inl]

end
end Net
end

section -- Gap.Spec
/-! (G) follows from `Hat`, which bounds the site tensor by a nonnegative one on classes of states, and `Stable`, which is about that one. -/

namespace Gap
open Net Matrix Finset

variable {S V : Type*} [Fintype S] [Fintype V] [DecidableEq S] [DecidableEq V] {K U : ℕ}

/-- `X` and `M` bound the blocks of `T + L` and `N`, in the bases `g` and `a`. Classes 0, 1, 2 span the vacuum and the two forward lines.
`L` raises the fermion number, so it does not change the diagonal blocks of the resolvent. -/
structure Hat (qS : S → Charge) (qV : V → Charge) (T : S → S → Matrix V V ℝ) (N : Matrix V V ℝ)
    (fl : Fin K → ℤ) (X : Fin K → Fin K → Matrix (Fin U) (Fin U) ℝ) (M : Matrix (Fin U) (Fin U) ℝ) where
  (cH : S → Fin K) (cV : V → Fin U) (g : Matrix S S ℝ) (a b : Matrix V V ℝ) (L : S → S → Matrix V V ℝ)
  orth : gᵀ * g = 1
  inv : b * a = 1
  keep : ∀ i j, g i j ≠ 0 → flux (qS j) = fl (cH i) ∧ ((cH i).1 < 3 ↔ (cH j).1 < 3)
  easy : ∃ o l, ∀ i, (cH i).1 < 3 → i = o ∧ qS i = 0 ∨ i = l ∧ qS i = (1, 0) ∨ qS i = (0, 1)
  raises : ∀ w e s n, L w e s n ≠ 0 → flux (qS w + qV s) = flux (qV n + qS e) ∧ (qV n + qS e).2 < (qS w + qV s).2
  site : ∀ A B C D, √(∑ w with cH w = A, ∑ e with cH e = B, ∑ s with cV s = C, ∑ n with cV n = D,
    (a * (∑ i, ∑ j, (g w i * g e j) • (T i j + L i j)) * b) s n ^ 2) ≤ X A B C D
  sink : ∀ C D, √(∑ s with cV s = C, ∑ n with cV n = D, (a * N * b) s n ^ 2) ≤ M C D

variable (W : ℕ) [NeZero W]

/-- `σ` has a hard letter, and flux between 0 and `f`. -/
def Live (fl : Fin K → ℤ) (f : ℤ) (σ : Fin W → Fin K) : Prop := (∃ y, 3 ≤ (σ y).1) ∧ 0 ≤ ∑ y, fl (σ y) ∧ ∑ y, fl (σ y) ≤ f

noncomputable def weight (θ : ℝ) (f : ℤ) : ℝ := 1 / θ ^ (1 - f.toNat)

/-- For `Y w e = (1 + M) * X w e`. It is applied to the class norms of `x + y + (terms with more fermions)`. -/
def Stable (Y : Fin K → Fin K → Matrix (Fin U) (Fin U) ℝ) (fl : Fin K → ℤ) (f : ℤ) (θ θ' C : ℝ) : Prop :=
  ∀ x r : (Fin W → Fin K) → ℝ, 0 ≤ x → 0 ≤ r →
    (∀ σ, x σ ≠ 0 → Live W fl f σ ∧ x σ ≤ r σ + (mpo W Y *ᵥ x) σ / 0.4375 ^ ∑ y, fl (σ y)) →
    l2 (fun σ => weight θ' (∑ y, fl (σ y)) * x σ) ≤ C * l2 fun σ => weight θ (∑ y, fl (σ y)) * r σ

end Gap
end

section -- Gap.Check
/-! The steps of the certificate make up a Schur test. -/

namespace Gap.Code
open Matrix Finset
open scoped NNReal
noncomputable section

variable [Data] {d j : ℕ}

def hats (w e : Fin K) : Matrix (Fin V) (Fin V) ℝ :=
  (1 + of fun s n : Fin V => (M (s * V + n) : ℝ) / 2 ^ 32) * of fun s n : Fin V => (X (((w * K + e) * V + s) * V + n) : ℝ) / 2 ^ 32

def sunk : Mat (Fin V) := 1 + of fun s n : Fin V => (M (s * V + n) : ℝ≥0) / 2 ^ 32
def column (Y : ℕ → ℕ → ℕ → ℕ → ℕ) (N : Mat (Fin V)) (σ τ : Word) := ring fun y => N * of fun s n : Fin V => (Y (σ y) (τ y) s n : ℝ≥0) / 2 ^ 32

instance : DecidablePred (Live (Mid + 2) fl 1) := Classical.decPred _
abbrev Words := {σ // Live (Mid + 2) fl 1 σ}
def sector (σ : Words) : ℕ := (∑ y, fl (σ.1 y)).toNat

theorem sector_eq (σ : Words) : ∑ y, fl (σ.1 y) = sector σ := (Int.toNat_of_nonneg σ.2.2.1).symm
theorem sector_lt (σ : Words) : sector σ < 2 := Nat.lt_succ_of_le (Int.toNat_le.2 σ.2.2.2)

def op (Y) (σ τ : Words) := column Y sunk σ τ / 0.4375 ^ sector σ
def coef (k f : ℕ) := ‖Param k (3 + f)‖₊
def coefA (d j f : ℕ) := if j = 0 then coef d (2 + f) else coef (6 * (j - 1) + d + 2) f
def coefB (d j f : ℕ) := coef (6 * j + d) f + if j = J then coef (6 * (j + 1) + d) f else 0
def total (d f : ℕ) := ∑ j ∈ range (J + 1), coef (6 * j + d + 4) f

theorem coefs (d f) : (∀ j, CoefA d j f = coefA d j f ∧ CoefB d j f = coefB d j f) ∧ Total d f = total d f :=
  ⟨fun j => by unfold CoefA coefA CoefB coefB; split_ifs <;> exact ⟨rfl, rfl⟩, by rw [total, NNReal.coe_sum]; /-> ⊢ Total d f = ∑ i ∈ range (J + 1), ↑(coef (6 * i + d + 4) f) -/ rfl⟩

def input (d j : ℕ) (σ : Words) := coefA d j (sector σ) * test (if j = 0 then 5 - d else 6 * (j - 1) + d + 2) (σ.1 ·.rev)
def output (d : ℕ) (σ : Words) := ∑ j ∈ range (J + 1), coefB d j (sector σ) * test (6 * j + d) σ

variable (h : Ok)
include h

theorem Ok.graded (hd : d < 2) (k) (σ τ : Word) : Graded (Eta k / 2 ^ 48) (∑ y, (fl (σ y) - fl (τ y))) (column (Split d) sunk σ τ) (column (Split d) (bond k 0) σ τ) := by
  refine .ring _ (fun s => Flux (K + s)) fun y a b => ?_
  --> y : Fin (Mid + 1 + 1);  a b : Fin V
  --> ⊢ Graded (↑(Eta k) / 2 ^ 48) (fl (σ y) - fl (τ y) + ↑(Flux (K + ↑a)) - ↑(Flux (K + ↑b))) ((sunk * of fun s n => ↑(Split d ↑(σ y) ↑(τ y) ↑s ↑n) / 2 ^ 32) a b) ((bond k 0 * of fun s n => ↑(Split d ↑(σ y) ↑(τ y) ↑s ↑n) / 2 ^ 32) a b)
  refine Graded.sum (x := fun s => sunk a s * (Split d (σ y) (τ y) s b / 2 ^ 32)) (y := fun s => Bond k a s / 2 ^ 48 * (Split d (σ y) (τ y) s b / 2 ^ 32)) fun s => ?_
  --> s : Fin V
  --> ⊢ Graded (↑(Eta k) / 2 ^ 48) … (sunk a s * (↑(Split d ↑(σ y) ↑(τ y) ↑s ↑b) / 2 ^ 32)) (↑(Bond k ↑a ↑s) / 2 ^ 48 * (↑(Split d ↑(σ y) ↑(τ y) ↑s ↑b) / 2 ^ 32))
  obtain x | x := (of_ite (h.mean _ (σ y).2 _ (τ y).2 s s.2 b b.2)).1
  --> x : Split 0 ↑(σ y) ↑(τ y) ↑s ↑b + Split 1 ↑(σ y) ↑(τ y) ↑s ↑b = 0
  · interval_cases d <;> simp [Graded, add_eq_zero.1 x]
  --> x : Flux ↑(σ y) + Flux (K + ↑s) = Flux (K + ↑b) + Flux ↑(τ y)
  rw [show fl (σ y) - fl (τ y) + Flux (K + a) - Flux (K + b) = Flux (K + a) - Flux (K + s) by unfold fl; /-> ⊢ ↑(Flux ↑(σ y)) - 128 - (↑(Flux ↑(τ y)) - 128) + ↑(Flux (K + ↑a)) - ↑(Flux (K + ↑b)) = ↑(Flux (K + ↑a)) - ↑(Flux (K + ↑s)) -/ omega]
  --> ⊢ Graded (↑(Eta k) / 2 ^ 48) (↑(Flux (K + ↑a)) - ↑(Flux (K + ↑s))) … …
  obtain m | m := h.sink a a.2 s s.2
  --> m : M (↑a * V + ↑s) = 0
  · by_cases e : a = s
    --> e : a = s
    · subst e; /-> x : Flux ↑(σ y) + Flux (K + ↑a) = Flux (K + ↑b) + Flux ↑(τ y);  m : M (↑a * V + ↑a) = 0  ⊢ Graded (↑(Eta k) / 2 ^ 48) (↑(Flux (K + ↑a)) - ↑(Flux (K + ↑a))) (sunk a a * (↑(Split d ↑(σ y) ↑(τ y) ↑a ↑b) / 2 ^ 32)) (↑(Bond k ↑a ↑a) / 2 ^ 48 * (↑(Split d ↑(σ y) ↑(τ y) ↑a ↑b) / 2 ^ 32)) -/ norm_num [Graded, sunk, m, Bond, Up]
    --> e : ¬a = s
    · simp [Graded, sunk, m, e]
  --> m : Flux (K + ↑a) = Flux (K + ↑s) + 1
  have e : a ≠ s := by rintro rfl; /-> x : Flux ↑(σ y) + Flux (K + ↑a) = Flux (K + ↑b) + Flux ↑(τ y);  m : Flux (K + ↑a) = Flux (K + ↑a) + 1  ⊢ False -/ omega
  simpa [Graded, sunk, m, e, Bond, Fin.val_inj, ← mul_assoc] using mul_le_mul_left ((mul_comm ..).trans_le (up_ge _ _ 32 48 48)) _

theorem Ok.next (hd : d < 2) (hj : j < J + 2) (σ) :
    ∑ τ, (if d = 0 then op (Split d) σ τ else op (Split d) τ σ) * input d j τ ≤ coef (6 * j + d) (sector σ) * test (6 * min j J + d) σ := by
  obtain ⟨a, b⟩ := h.steps d hd j hj
  --> a : Step (6 * j + d) d (if j = 0 then 5 - d else 6 * (j - 1) + d + 2) (6 * min j J + d) = 0
  --> b : ∀ w < 2, ∀ e < w + 1, CoefA d j (if d = 0 then e else w) / 0.4375 ^ w ≤ Coef (6 * j + d) (if d = 0 then w else e) / Rate (6 * j + d) (if d = 0 then w else e) * (↑(Eta (6 * j + d)) / ↑(2 ^ 48)) ^ (w - e)
  replace a := step a σ (s := univ.map (.subtype (Live _ fl 1))) (forall_mem_map.2 fun τ _ => τ.2.1)
  --> a : (∑ τ ∈ Finset.map (Function.Embedding.subtype (Live (Mid + 2) fl 1)) univ, (ring fun y => bond (6 * j + d) d * site d ↑(↑σ y) ↑(τ y)) * test … fun x => τ x.rev) ≤ rate (6 * j + d) (∑ y, fl (↑σ y)) * test (6 * min j J + d) ↑σ
  rw [sum_map, sector_eq] at a
  --> a : (∑ x, (ring fun y => bond (6 * j + d) d * site d ↑(↑σ y) ↑(… x y)) * test … fun x_1 => (Function.Embedding.subtype (Live (Mid + 2) fl 1)) x x_1.rev) ≤ rate (6 * j + d) ↑(sector σ) * test (6 * min j J + d) ↑σ
  simp only [coefs, Nat.cast_pow, Nat.cast_ofNat] at b
  --> b : ∀ w < 2, ∀ e < w + 1, ↑(coefA d j (if d = 0 then e else w)) / 0.4375 ^ w ≤ … * (↑(Eta (6 * j + d)) / 2 ^ 48) ^ (w - e)
  generalize 6 * j + d = k at a b ⊢
  --> k : ℕ;  a : (∑ x, (ring fun y => bond k d * …) * …) ≤ rate k ↑(sector σ) * test (6 * min j J + d) ↑σ
  --> b : ∀ w < 2, ∀ e < w + 1, … ≤ Coef k (if d = 0 then w else e) / Rate k (if d = 0 then w else e) * (↑(Eta k) / 2 ^ 48) ^ (w - e)
  --> ⊢ … ≤ coef k (sector σ) * test (6 * min j J + d) ↑σ
  refine le_trans ?_ (mul_le_mul_right (NNReal.div_le_of_le_mul' a) _)
  --> ⊢ … ≤ coef k (sector σ) * ((∑ x, (ring fun y => bond k d * site d ↑(↑σ y) ↑((Function.Embedding.subtype (Live (Mid + 2) fl 1)) x y)) * test (if j = 0 then 5 - d else 6 * (j - 1) + d + 2) fun x_1 => (Function.Embedding.subtype (Live (Mid + 2) fl 1)) x x_1.rev) / rate k ↑(sector σ))
  rw [← mul_comm_div, mul_sum]
  --> ⊢ … ≤ ∑ i, coef k (sector σ) / rate k ↑(sector σ) * ((ring fun y => bond k d * site d ↑(↑σ y) ↑(… i y)) * test … fun x => … i x.rev)
  refine sum_le_sum fun τ _ => ?_
  --> τ : Words;  x✝ : τ ∈ univ
  --> ⊢ … ≤ … * ((ring fun y => bond k d * site d ↑(↑σ y) ↑(… τ y)) * test … fun x => … τ x.rev)
  rw [input, ← mul_assoc, ← mul_assoc]
  --> ⊢ (… * coefA d j (sector τ) * test … fun x => ↑τ x.rev) ≤ (coef k (sector σ) / rate k ↑(sector σ) * ring fun y => bond k d * site d ↑(↑σ y) ↑(… τ y)) * test (if j = 0 then 5 - d else 6 * (j - 1) + d + 2) fun x => (Function.Embedding.subtype (Live (Mid + 2) fl 1)) τ x.rev
  refine mul_le_mul_left ?_ _
  --> ⊢ (if d = 0 then op (Split d) σ τ else op (Split d) τ σ) * coefA d j (sector τ) ≤ coef k (sector σ) / rate k ↑(sector σ) * ring fun y => bond k d * site d ↑(↑σ y) ↑((Function.Embedding.subtype (Live (Mid + 2) fl 1)) τ y)
  have c (σ τ) : op (Split d) σ τ * coefA d j (if d = 0 then sector τ else sector σ) ≤
      (fun f => coef k f / rate k f) (if d = 0 then sector σ else sector τ) * column (Split d) (bond k 0) σ τ := by
    have g := h.graded hd k σ τ
    --> g : Graded (↑(Eta k) / 2 ^ 48) (∑ y, (fl (↑σ y) - fl (↑τ y))) (column (Split d) sunk ↑σ ↑τ) (column (Split d) (bond k 0) ↑σ ↑τ)
    simp only [Graded, sum_sub_distrib, sector_eq, Int.toNat_sub] at g
    --> g : (column (Split d) sunk ↑σ ↑τ ≠ 0 → 0 ≤ ↑(sector σ) - ↑(sector τ)) ∧ (↑(Eta k) / 2 ^ 48) ^ (sector σ - sector τ) * column (Split d) sunk ↑σ ↑τ ≤ column (Split d) (bond k 0) ↑σ ↑τ
    by_cases z : column (Split d) sunk σ τ = 0
    --> z : column (Split d) sunk ↑σ ↑τ = 0
    · simp [op, z]
    --> z : ¬column (Split d) sunk ↑σ ↑τ = 0
    grw [← g.2, op, mul_comm_div, mul_comm, ← mul_assoc]
    --> ⊢ … / 0.4375 ^ sector σ * column (Split d) sunk ↑σ ↑τ ≤ … * (↑(Eta k) / 2 ^ 48) ^ (sector σ - sector τ) * column (Split d) sunk ↑σ ↑τ
    exact mul_le_mul_left (by exact b _ (sector_lt σ) _ (by have := g.1 z; omega)) _
  interval_cases d
  --> hd : 0 < 2
  --> a : (∑ x, (ring fun y => bond k 0 * site 0 ↑(↑σ y) …) * test (if j = 0 then 5 - 0 else 6 * (j - 1) + 0 + 2) …) ≤ rate k ↑(sector σ) * test (6 * min j J + 0) ↑σ
  --> b : ∀ w < 2, ∀ e < w + 1, ↑(coefA 0 j (if 0 = 0 then e else w)) / 0.4375 ^ w ≤ Coef k (if 0 = 0 then w else e) / Rate k (if 0 = 0 then w else e) * (↑(Eta k) / 2 ^ 48) ^ (w - e)
  --> c : ∀ (σ τ : Words), op (Split 0) σ τ * coefA 0 j (if 0 = 0 then sector τ else sector σ) ≤ (fun f => coef k f / rate k ↑f) (if 0 = 0 then sector σ else sector τ) * column (Split 0) (bond k 0) ↑σ ↑τ
  --> ⊢ (if 0 = 0 then op (Split 0) σ τ else op (Split 0) τ σ) * coefA 0 j (sector τ) ≤ … * ring fun y => bond k 0 * site 0 ↑(↑σ y) …
  exacts [c σ τ, c τ σ]

theorem Ok.join (hd : d < 2) (hj : j ∈ range (J + 1)) (i : Fin 2) (σ) : coefB d j (sector σ) * test (6 * j + d) σ ≤
    coef (6 * j + d + (2 * i + 2)) (sector σ) * test (if i.1 = 0 then 6 * j + d + 2 else 4 + d) (σ.1 ·.rev) := by
  obtain ⟨a, b⟩ := h.same d hd j (mem_range.1 hj) i i.2
  --> a : Step (6 * j + d + (2 * ↑i + 2)) 2 (6 * j + d) (if ↑i = 0 then 6 * j + d + 2 else 4 + d) = 0
  --> b : ∀ f < 2, CoefB d j f * Rate (6 * j + d + (2 * ↑i + 2)) f ≤ Coef (6 * j + d + (2 * ↑i + 2)) f
  replace a := step a (σ.1 ·.rev) (s := {(σ.1 ·.rev)}) (by simpa using Fin.rev_surjective.exists.1 σ.2.1)
  --> a : (∑ τ ∈ {fun x => ↑σ x.rev}, (ring fun y => bond (6 * j + d + (2 * ↑i + 2)) 2 * site 2 ↑(↑σ y.rev) ↑(τ y)) * test (6 * j + d) fun x => τ x.rev) ≤ rate (6 * j + d + (2 * ↑i + 2)) (∑ y, fl (↑σ y.rev)) * test … fun x => ↑σ x.rev
  simp only [coefs, sum_singleton, Fin.rev_rev, Fin.rev_bijective.sum_comp (fl <| σ.1 ·), sector_eq] at a b
  --> a : ((ring fun y => bond (6 * j + d + (2 * ↑i + 2)) 2 * site 2 ↑(↑σ y.rev) ↑(↑σ y.rev)) * test (6 * j + d) fun x => ↑σ x) ≤ rate (6 * j + d + (2 * ↑i + 2)) ↑(sector σ) * …
  --> b : ∀ f < 2, ↑(coefB d j f) * Rate (6 * j + d + (2 * ↑i + 2)) f ≤ Coef (6 * j + d + (2 * ↑i + 2)) f
  replace b : coefB d j _ * rate _ (sector σ) ≤ coef _ _ := b _ (sector_lt σ)
  --> b : coefB d j (sector σ) * rate (6 * j + d + (2 * ↑i + 2)) ↑(sector σ) ≤ coef (6 * j + d + (2 * ↑i + 2)) (sector σ)
  grw [← b, mul_assoc, ← a]
  --> ⊢ … ≤ coefB d j (sector σ) * ((ring fun y => bond (6 * j + d + (2 * ↑i + 2)) 2 * site 2 ↑(↑σ y.rev) ↑(↑σ y.rev)) * test (6 * j + d) fun x => ↑σ x)
  refine mul_le_mul_right (le_mul_of_one_le_left' ?_) _
  --> ⊢ 1 ≤ ring fun y => bond (6 * j + d + (2 * ↑i + 2)) 2 * site 2 ↑(↑σ y.rev) ↑(↑σ y.rev)
  let o : Fin (U 2) := ⟨0, one_pos⟩
  refine le_trans ?_ (single_le_sum_of_canonicallyOrdered (mem_univ fun _ => o))
  --> ⊢ 1 ≤ ∏ y, (fun y => bond (6 * j + d + (2 * ↑i + 2)) 2 * site 2 ↑(↑σ y.rev) ↑(↑σ y.rev)) y o o
  refine one_le_prod' fun y _ => le_trans ?_ (le_mul_apply _ _ o o o)
  --> y : Fin (Mid + 1 + 1);  x✝ : y ∈ univ
  --> ⊢ 1 ≤ bond (6 * j + d + (2 * ↑i + 2)) 2 o o * site 2 (↑(↑σ y.rev)) (↑(↑σ y.rev)) o o
  norm_num [bond, site, Bond, Site, one_le_div]

theorem Ok.side (hd : d < 2) (σ) : ∑ τ, (if d = 0 then op (Split d) σ τ else op (Split d) τ σ) * (input d 0 τ + output d τ) ≤ output d σ := by
  have a (τ) : input d 0 τ + output d τ ≤ ∑ j ∈ range (J + 2), input d j τ := by
    rw [sum_range_succ', add_comm]; /-> ⊢ output d τ + input d 0 τ ≤ ∑ k ∈ range (J + 1), input d (k + 1) τ + input d 0 τ -/ exact add_le_add_left (sum_le_sum fun j hj => h.join hd hj 0 τ) _
  grw [sum_le_sum fun τ _ => (mul_le_mul_right (a τ) _).trans_eq (mul_sum ..), sum_comm, sum_le_sum fun j hj => h.next hd (mem_range.1 hj) σ]
  --> ⊢ ∑ i ∈ range (J + 2), coef (6 * i + d) (sector σ) * test (6 * min i J + d) ↑σ ≤ output d σ
  simp only [output, coefB, add_mul, sum_add_distrib]
  --> ⊢ … ≤ ∑ x ∈ range (J + 1), coef (6 * x + d) (sector σ) * test (6 * x + d) ↑σ + ∑ x ∈ range (J + 1), (if x = J then coef (6 * (x + 1) + d) (sector σ) else 0) * test (6 * x + d) ↑σ
  exact (sum_range_succ ..).trans_le (add_le_add (sum_le_sum fun j hj => by simp [mem_range_succ_iff.1 hj]) (by simp))

theorem Ok.pos (σ) : 0 < test 5 σ := by
  have a (w : Fin K) (q r : States 5) (hq : q.1 < 2) (hr : r.1 < 2) : 0 < auto 5 w q r :=
    Nat.cast_pos.2 (by have := (h.ends.1 q hq).2.2.2.2 w w.2; /-> w : Fin K;  q r : States 5;  hq : ↑q < 2;  hr : ↑r < 2;  this : 0 < min (D (Row 5 ↑q ↑w)) (D (Row 5 ↑q ↑w + 1))  ⊢ 0 < D (Row 5 ↑q ↑w + ↑r) -/ interval_cases r.1 <;> simp_all)
  have b (n) (σ : Fin (n + 1) → Fin K) (r : States 5) (hr : r.1 < 2) : 0 < chain (inner 5) (fun y => auto 5 (σ y)) 0 r := by
    induction n generalizing r with
    --> σ : Fin (0 + 1) → Fin K
    | zero => exact a _ _ _ two_pos hr
    | succ n ih =>
      --> ih : ∀ (σ : Fin (n + 1) → Fin K) (r : States 5), ↑r < 2 → 0 < chain (inner 5) (fun y => auto 5 ↑(σ y)) 0 r
      --> σ : Fin (n + 1 + 1) → Fin K
      refine (mul_pos ?_ (a _ _ _ one_lt_two hr)).trans_le (le_mul_apply _ _ _ ⟨1, by have := h.ends.2; omega⟩ _)
      --> ⊢ 0 < ((chain (inner 5) fun y => (fun y => auto 5 ↑(σ y)) y.castSucc) * inner 5) 0 ⟨1, ⋯⟩
      simpa [inner] using ih _ ⟨1, _⟩ one_lt_two
  exact NNReal.rpow_pos (prod_pos fun _ _ => b _ _ _ two_pos)

theorem Ok.stable (θ θ' C : ℝ) (e : |Result 0| = θ ∧ |Result 1| = θ' ∧ |Result 3| + |Result 2| ≤ C) : Stable (Mid + 2) hats fl 1 θ θ' C := by
  obtain ⟨rfl, rfl, e⟩ := e
  --> e : |Result 3| + |Result 2| ≤ C  ⊢ Stable (Mid + 2) hats fl 1 |Result 0| |Result 1| C
  intro x r x0 r0 hx
  --> x r : (Fin (Mid + 2) → Fin K) → ℝ;  x0 : 0 ≤ x;  r0 : 0 ≤ r
  --> hx : ∀ (σ : Fin (Mid + 2) → Fin K), x σ ≠ 0 → Live (Mid + 2) fl 1 σ ∧ x σ ≤ r σ + (Net.mpo (Mid + 2) hats *ᵥ x) σ / 0.4375 ^ ∑ y, fl (σ y)
  --> ⊢ (Net.l2 fun σ => weight |Result 1| (∑ y, fl (σ y)) * x σ) ≤ C * Net.l2 fun σ => weight |Result 0| (∑ y, fl (σ y)) * r σ
  lift x to Word → ℝ≥0 using x0
  --> x : (Fin (Mid + 2) → Fin K) → ℝ≥0
  --> hx : ∀ (σ : Fin (Mid + 2) → Fin K), (fun i => ↑(x i)) σ ≠ 0 → Live (Mid + 2) fl 1 σ ∧ (fun i => ↑(x i)) σ ≤ r σ + (Net.mpo (Mid + 2) hats *ᵥ fun i => ↑(x i)) σ / 0.4375 ^ ∑ y, fl (σ y)
  --> ⊢ (Net.l2 fun σ => weight |Result 1| (∑ y, fl (σ y)) * (fun i => ↑(x i)) σ) ≤ …
  lift r to Word → ℝ≥0 using r0
  --> r : (Fin (Mid + 2) → Fin K) → ℝ≥0
  --> hx : ∀ (σ : Fin (Mid + 2) → Fin K), (fun i => ↑(x i)) σ ≠ 0 → Live (Mid + 2) fl 1 σ ∧ (fun i => ↑(x i)) σ ≤ (fun i => ↑(r i)) σ + …
  --> ⊢ … ≤ C * Net.l2 fun σ => weight |Result 0| (∑ y, fl (σ y)) * (fun i => ↑(r i)) σ
  have sub (f : Word → ℝ) : ∑ σ, f σ * x σ = ∑ σ : Words, f σ * x σ :=
    .trans (sum_filter_of_ne fun σ _ k => (hx σ (right_ne_zero_of_mul k)).1).symm (sum_subtype _ (by simp) _)
  let Y (w e s n) := X (((w * K + e) * V + s) * V + n)
  have le (σ : Words) : x σ ≤ r σ + ∑ τ, op Y σ τ * x τ := by
    by_cases k : x σ = 0
    --> k : x ↑σ = 0
    · simp [k]
    --> k : ¬x ↑σ = 0
    refine NNReal.coe_le_coe.1 ((hx σ (by simpa)).2.trans_eq ?_)
    --> ⊢ (fun i => ↑(r i)) ↑σ + (Net.mpo (Mid + 2) hats *ᵥ fun i => ↑(x i)) ↑σ / 0.4375 ^ ∑ y, fl (↑σ y) = ↑(r ↑σ + ∑ τ, op Y σ τ * x ↑τ)
    simp only [mulVec, dotProduct, sub, sector_eq, op, column]; push_cast [coe_ring, sum_div, mul_div_right_comm, Net.mpo, of_apply]
    --> ⊢ ↑(r ↑σ) + ∑ x_1, (Net.cyc fun y => hats (↑σ y) (↑x_1 y)) / 0.4375 ^ ↑(sector σ) * ↑(x ↑x_1) = ↑(r ↑σ) + ∑ i, (Net.cyc fun y => Matrix.map (sunk * of fun s n => ↑(Y ↑(↑σ y) ↑(↑i y) ↑s ↑n) / 2 ^ 32) ⇑NNReal.toRealHom) / 0.4375 ^ sector σ * ↑(x ↑i)
    congr! 6; ext; /-> a✝ : x✝¹ ∈ univ;  x✝ : Fin (Mid + 2);  i✝ j✝ : Fin V  ⊢ hats (↑σ x✝) (↑x✝¹ x✝) i✝ j✝ = Matrix.map (sunk * of fun s n => ↑(Y ↑(↑σ x✝) ↑(↑x✝¹ x✝) ↑s ↑n) / 2 ^ 32) (⇑NNReal.toRealHom) i✝ j✝ -/ simp [hats, sunk, mul_apply, Y, one_apply, apply_ite NNReal.toReal]
  have mean (σ τ) : op Y σ τ ^ 2 ≤ op (Split 0) σ τ * op (Split 1) σ τ := by
    have k {x y z c : ℝ≥0} (h : x ^ 2 ≤ y * z) : (x / c) ^ 2 ≤ y / c * (z / c) := by grw [div_pow, h, sq, div_mul_div_comm]
    refine k (ring_sq fun y s n => k ?_)
    --> y : Fin (Mid + 1 + 1);  s n : Fin V
    --> ⊢ ↑(Y ↑(↑σ y) ↑(↑τ y) ↑s ↑n) ^ 2 ≤ ↑(Split 0 ↑(↑σ y) ↑(↑τ y) ↑s ↑n) * ↑(Split 1 ↑(↑σ y) ↑(↑τ y) ↑s ↑n)
    obtain e | e := (of_ite (h.mean _ (σ.1 y).2 _ (τ.1 y).2 s s.2 n n.2)).2
    --> e : X (((↑(↑σ y) * K + ↑(↑τ y)) * V + ↑s) * V + ↑n) = 0
    exacts [by simp [Y, e], (sq _).trans_le e]
  have top (d) (hd : d < 2) (σ) : output d σ ≤ total d (sector σ) * test (4 + d) (σ.1 ·.rev) :=
    by rw [total, sum_mul]; /-> ⊢ output d σ ≤ ∑ i ∈ range (J + 1), coef (6 * i + d + 4) (sector σ) * test (4 + d) fun x => ↑σ x.rev -/ exact sum_le_sum fun j hj => h.join hd hj 1 σ
  have k (σ) := h.ends.1 _ (sector_lt σ)
  --> k : ∀ (σ : Words), 0 < Coef 0 (2 + sector σ) ∧ Weight 1 (sector σ) ^ 2 * Total 0 (sector σ) ≤ Coef 1 (2 + sector σ) ∧ Total 1 (sector σ) ≤ (|Result 2| * Weight 0 (sector σ)) ^ 2 * Coef 0 (2 + sector σ) ∧ Weight 1 (sector σ) ≤ |Result 3| * Weight 0 (sector σ) ∧ ∀ w < K, 0 < min (D (Row 5 (sector σ) w)) (D (Row 5 (sector σ) w + 1))
  simp only [coefs] at k
  --> k : ∀ (σ : Words), 0 < Coef 0 (2 + sector σ) ∧ Weight 1 (sector σ) ^ 2 * ↑(total 0 (sector σ)) ≤ Coef 1 (2 + sector σ) ∧ ↑(total 1 (sector σ)) ≤ … ∧ …
  let w (i σ) := 1 / ‖Result i‖₊ ^ (1 - sector σ)
  have s := schur (a := (w 1 · ^ 2)) (b := fun σ => (‖Result 2‖₊ * w 0 σ) ^ 2) le mean (h.side two_pos) (h.side one_lt_two)
    (fun σ => mul_ne_zero (ne_of_gt (k σ).1) (h.pos _).ne')
    (fun σ => by grw [top 0 two_pos, ← mul_assoc]; /-> σ : Words  ⊢ (w 1 σ ^ 2 * total 0 (sector σ) * test (4 + 0) fun x => ↑σ x.rev) ≤ input 1 0 σ -/ exact mul_le_mul_left (by exact (k σ).2.1) _)
    (fun σ => by grw [top 1 one_lt_two, input, ← mul_assoc]; /-> σ : Words  ⊢ (total 1 (sector σ) * test (4 + 1) fun x => ↑σ x.rev) ≤ (‖Result 2‖₊ * w 0 σ) ^ 2 * coefA 0 0 (sector σ) * test (if 0 = 0 then 5 - 0 else 6 * (0 - 1) + 0 + 2) fun x => ↑σ x.rev -/ exact mul_le_mul_left (by exact (k σ).2.2.1) _)
  --> s : ∑ i, w 1 i ^ 2 * (∑ j, op Y i j * x ↑j) ^ 2 ≤ ∑ i, (‖Result 2‖₊ * w 0 i) ^ 2 * r ↑i ^ 2
  have l {y : Words → ℝ} {c : ℝ} {r : Word → ℝ} (k : ∑ σ, y σ ^ 2 ≤ ∑ σ : Words, (|c| * r σ) ^ 2) : √(∑ σ, y σ ^ 2) ≤ |c| * Net.l2 r := by
    refine Real.sqrt_le_iff.2 ⟨by unfold Net.l2; positivity, ?_⟩
    --> ⊢ ∑ σ, y σ ^ 2 ≤ (|c| * Net.l2 r) ^ 2
    grw [k, mul_pow, Net.l2, Real.sq_sqrt (by positivity), ← Fintype.sum_subtype_add_sum_subtype (Live _ fl 1), mul_add, mul_sum]
    --> ⊢ ∑ σ, (|c| * r ↑σ) ^ 2 ≤ ∑ i, |c| ^ 2 * r ↑i ^ 2 + |c| ^ 2 * ∑ i, r ↑i ^ 2
    simp only [mul_pow, le_add_iff_nonneg_right]; /-> ⊢ 0 ≤ |c| ^ 2 * ∑ i, r ↑i ^ 2 -/ positivity
  refine le_trans ?_ (mul_le_mul_of_nonneg_right e (Real.sqrt_nonneg _))
  --> ⊢ … ≤ (|Result 3| + |Result 2|) * …
  grw [add_mul, ← l (y := fun σ => w 1 σ * r σ), ← l (y := fun σ => ↑(w 1 σ * ∑ τ, op Y σ τ * x τ))]
  --> ⊢ … ≤ √(∑ σ, (↑(w 1 σ) * ↑(r ↑σ)) ^ 2) + √(∑ σ, ↑(w 1 σ * ∑ τ, op Y σ τ * x ↑τ) ^ 2)
  · refine le_trans (Real.sqrt_le_sqrt ?_) ((Blocks.add_le _ _ _ zero_le_one).trans_eq (by rw [one_mul]))
    --> ⊢ ∑ i, (fun σ => …) i ^ 2 ≤ ∑ i, (↑(w 1 i) * ↑(r ↑i) + 1 * ↑(w 1 i * ∑ τ, op Y i τ * x ↑τ)) ^ 2
    simp only [mul_pow, sq (x _ : ℝ), ← mul_assoc, sub]
    --> ⊢ ∑ σ, weight |Result 1| (∑ y, fl (↑σ y)) ^ 2 * ↑(x ↑σ) * ↑(x ↑σ) ≤ …
    refine sum_le_sum fun σ _ => ?_
    --> σ : Words;  x✝ : σ ∈ univ  ⊢ … ≤ (↑(w 1 σ) * ↑(r ↑σ) + 1 * ↑(w 1 σ * ∑ τ, op Y σ τ * x ↑τ)) ^ 2
    rw [mul_assoc, ← sq, ← mul_pow, one_mul]
    --> ⊢ (weight |Result 1| (∑ y, fl (↑σ y)) * ↑(x ↑σ)) ^ 2 ≤ (↑(w 1 σ) * ↑(r ↑σ) + ↑(w 1 σ * ∑ τ, op Y σ τ * x ↑τ)) ^ 2
    exact pow_le_pow_left' ((mul_le_mul_right (le σ) (w 1 σ)).trans_eq (mul_add ..)) 2
  --> ⊢ ∑ σ, ↑(w 1 σ * ∑ τ, op Y σ τ * x ↑τ) ^ 2 ≤ ∑ σ, (|Result 2| * (weight |Result 0| (∑ y, fl (↑σ y)) * (fun i => ↑(r i)) ↑σ)) ^ 2
  · simpa only [← mul_pow, mul_assoc, ← NNReal.coe_le_coe, NNReal.coe_sum] using! s
  --> ⊢ ∑ σ, (↑(w 1 σ) * ↑(r ↑σ)) ^ 2 ≤ ∑ σ, (|Result 3| * (weight |Result 0| (∑ y, fl (↑σ y)) * (fun i => ↑(r i)) ↑σ)) ^ 2
  · exact sum_le_sum fun σ _ => pow_le_pow_left₀ (w 1 σ * r σ).2 ((mul_le_mul_of_nonneg_right (k σ).2.2.2.1 (r σ).2).trans_eq (mul_assoc ..)) 2

end
end Gap.Code
end

section -- Net.Final
/-! (R) and (G) bound the distance to an exact solution. -/

namespace Net
open Matrix Finset TrivSqZeroExt
noncomputable section

variable {S ι : Type*} [Fintype S] [Fintype ι] {W : ℕ}

theorem l2_eq (x : ι → ℝ) : l2 x = ‖WithLp.toLp 2 x‖ := by simp [l2, EuclideanSpace.norm_eq]

theorem l2_nonneg (x : ι → ℝ) : 0 ≤ l2 x := Real.sqrt_nonneg _

theorem l2_mul_le {w : ι → ℝ} (h : ∀ i, |w i| ≤ 1) (x : ι → ℝ) : l2 (w * x) ≤ l2 x :=
  Real.sqrt_le_sqrt (sum_le_sum fun i _ => by grw [sq_le_sq, Pi.mul_apply, abs_mul, h, one_mul])

theorem abs_dot_le {x z : ι → ℝ} {a b : ℝ} (h : l2 x ≤ a) (k : l2 z ≤ b) : |x ⬝ᵥ z| ≤ a * b := by
  refine le_trans ?_ (mul_le_mul h k (l2_nonneg _) ((l2_nonneg _).trans h))
  --> ⊢ |x ⬝ᵥ z| ≤ l2 x * l2 z
  rw [l2, l2, ← Real.sqrt_mul (by positivity)]; /-> ⊢ |x ⬝ᵥ z| ≤ √((∑ i, x i ^ 2) * ∑ i, z i ^ 2) -/ exact Real.abs_le_sqrt (sum_mul_sq_le_sq_mul_sq ..)

variable [NeZero W] {qS : S → Charge} {M : Matrix (Fin W → S) (Fin W → S) 𝔻} {F P : (Fin W → S) → 𝔻}
  {u1 r0 r1 p0 p1 r p θ θ' C : ℝ} {w w' : (Fin W → S) → ℝ}

/-- (G). It adds `C √(r1² + (r0 / θ)²) √(p0² + (θ' p1)²)` to the error of (Q). -/
def Gapped (q : S → Charge) (M : Matrix (Fin W → S) (Fin W → S) 𝔻) (w w' : (Fin W → S) → ℝ) (θ θ' C : ℝ) : Prop :=
  (∀ σ, |w σ| ≤ 1 ∧ |w' σ| ≤ 1) ∧ ∃ b0 b1, ∀ x y, Sector q 0 x → Sector q (1, 0) y → b0 ⬝ᵥ x = 0 → b1 ⬝ᵥ y = 0 →
    l2 x ≤ C / θ * θ' * l2 (w * (M.map fst *ᵥ x - x)) ∧ ∀ p,
    |p ⬝ᵥ (θ'⁻¹ • x + y)| ≤ l2 (w' * p) * (C * l2 (w * (θ⁻¹ • (M.map fst *ᵥ x - x) + (M.map fst *ᵥ y + M.map snd *ᵥ x - y))))

def Solves (q : S → Charge) (M : Matrix (Fin W → S) (Fin W → S) 𝔻) (u x y : (Fin W → S) → ℝ) : Prop :=
  Sector q 0 x ∧ Sector q (1, 0) y ∧ M.map fst *ᵥ x - x = 0 ∧ M.map fst *ᵥ y + M.map snd *ᵥ x - y = u

theorem Column.mulVec (h : Column qS M) (hF : Trial qS 0 (1, 0) F) : Trial qS 0 (1, 0) (M *ᵥ F) := by
  constructor <;> simp only [fst_mulVec, snd_mulVec]
  --> ⊢ Sector qS 0 fun σ => (M.map TrivSqZeroExt.fst *ᵥ fun j => TrivSqZeroExt.fst (F j)) σ
  exacts [h.1.mulVec hF.1, (h.1.mulVec hF.2).add (h.2.mulVec hF.1)]

theorem Sector.orth {S} {q : S → Charge} {x y : (Fin W → S) → ℝ} (hx : Sector q 0 x) (hy : Sector q (1, 0) y) (σ) : x σ * y σ = 0 :=
  by_contra fun k => absurd ((hx.charge σ (left_ne_zero_of_mul k)).symm.trans (hy.charge σ (right_ne_zero_of_mul k))) (by decide)

theorem Sector.hypot {x y} (hx : Sector qS 0 x) (hy : Sector qS (1, 0) y) (a : l2 (w * x) ≤ r0) (b : l2 (w * y) ≤ r1) :
    l2 (w * (θ • x + y)) ≤ √(θ ^ 2 * r0 ^ 2 + r1 ^ 2) := Real.sqrt_le_sqrt <| by
  --> ⊢ ∑ i, (w * (θ • x + y)) i ^ 2 ≤ θ ^ 2 * r0 ^ 2 + r1 ^ 2
  grw [← (Real.sqrt_le_iff.1 a).2, ← (Real.sqrt_le_iff.1 b).2, mul_sum, ← sum_add_distrib]
  --> ⊢ ∑ i, (w * (θ • x + y)) i ^ 2 ≤ ∑ x_1, (θ ^ 2 * (w * x) x_1 ^ 2 + (w * y) x_1 ^ 2)
  exact sum_le_sum fun σ _ => by dsimp; /-> σ : Fin W → S;  x✝ : σ ∈ univ  ⊢ (w σ * (θ * x σ + y σ)) ^ 2 ≤ θ ^ 2 * (w σ * x σ) ^ 2 + (w σ * y σ) ^ 2 -/ linear_combination 2 * θ * w σ ^ 2 * hx.orth hy σ

theorem Gapped.near (G : Gapped qS M w w' θ θ' C) (hC : (θ' ≠ 0 ∧ 0 ≤ C / θ * θ') ∧ 0 ≤ C) (hM : Column qS M) (hP : Trial qS (1, 0) 0 P)
    (R' : FactR Mᵀ P w' p0 p1) (hp : √(θ' ^ 2 * p1 ^ 2 + p0 ^ 2) ≤ p) {u} (hu : l2 u ≤ u1) :
    ∃ b0 b1, ∀ {F t x y r0 r1 r}, Solves qS M ((t : ℝ) • u) x y → Trial qS 0 (1, 0) F →
      FactR M F w r0 r1 → √(θ⁻¹ ^ 2 * r0 ^ 2 + r1 ^ 2) ≤ r → b0 ⬝ᵥ x = b0 ⬝ᵥ (F · |>.fst) → b1 ⬝ᵥ y = b1 ⬝ᵥ (F · |>.snd) →
      (l2 ((F · |>.fst) - x) ≤ C / θ * θ' * r0 ∧ l2 ((F · |>.snd) - y) ≤ C * (r + |t| * u1)) ∧
      |(P ⬝ᵥ (M *ᵥ F - F)).snd - t * u ⬝ᵥ (P · |>.fst)| ≤ p * (C * (r + |t| * u1)) := by
  obtain ⟨hw, b0, b1, G⟩ := G
  --> hw : ∀ (σ : Fin W → S), |w σ| ≤ 1 ∧ |w' σ| ≤ 1;  b0 b1 : (Fin W → S) → ℝ
  --> G : ∀ (x y : (Fin W → S) → ℝ), Sector qS 0 x → Sector qS (1, 0) y → b0 ⬝ᵥ x = 0 → b1 ⬝ᵥ y = 0 → l2 x ≤ C / θ * θ' * l2 (w * (M.map fst *ᵥ x - x)) ∧ ∀ (p : (Fin W → S) → ℝ), |p ⬝ᵥ (θ'⁻¹ • x + y)| ≤ l2 (w' * p) * (C * l2 (w * (θ⁻¹ • (M.map fst *ᵥ x - x) + (M.map fst *ᵥ y + M.map snd *ᵥ x - y))))
  refine ⟨b0, b1, @fun F t x y r0 r1 r ⟨hx, hy, ex, ey⟩ hF R hr a b => ?_⟩
  --> F : (Fin W → S) → DualNumber ℝ;  t : ℝ;  x y : (Fin W → S) → ℝ;  r0 r1 r : ℝ
  --> x✝ : Solves qS M (t • u) x y;  hF : Trial qS 0 (1, 0) F;  R : FactR M F w r0 r1
  --> hr : √(θ⁻¹ ^ 2 * r0 ^ 2 + r1 ^ 2) ≤ r;  a : b0 ⬝ᵥ x = b0 ⬝ᵥ fun x => fst (F x)
  --> b : b1 ⬝ᵥ y = b1 ⬝ᵥ fun x => snd (F x);  hx : Sector qS 0 x;  hy : Sector qS (1, 0) y
  --> ex : M.map fst *ᵥ x - x = 0;  ey : M.map fst *ᵥ y + M.map snd *ᵥ x - y = t • u
  replace hx := hF.1.sub hx; replace hy := hF.2.sub hy
  --> hx : Sector qS 0 ((fun σ => fst (F σ)) - x);  hy : Sector qS (1, 0) ((fun σ => snd (F σ)) - y)
  specialize G _ _ hx hy (by simp [a]) (by simp [b])
  have E0 : M.map fst *ᵥ ((F · |>.fst) - x) - ((F · |>.fst) - x) = ((M *ᵥ F - F) · |>.fst) := by
    ext σ; have := congrFun ex σ; simp [mulVec_sub, fst_mulVec] at this ⊢; /-> σ : Fin W → S;  this : (M.map fst *ᵥ x) σ - x σ = 0  ⊢ (M.map fst *ᵥ fun x => fst (F x)) σ - (M.map fst *ᵥ x) σ - (fst (F σ) - x σ) = (M.map fst *ᵥ fun x => fst (F x)) σ - fst (F σ) -/ linarith
  have E1 : M.map fst *ᵥ ((F · |>.snd) - y) + M.map snd *ᵥ ((F · |>.fst) - x) - ((F · |>.snd) - y) =
      ((M *ᵥ F - F) · |>.snd) - t • u := by ext; simp [← ey, mulVec_sub, snd_mulVec]; /-> x✝ : Fin W → S  ⊢ (M.map fst *ᵥ fun x => snd (F x)) x✝ - (M.map fst *ᵥ y) x✝ + ((M.map snd *ᵥ fun x => fst (F x)) x✝ - (M.map snd *ᵥ x) x✝) - (snd (F x✝) - y x✝) = (M.map fst *ᵥ fun x => snd (F x)) x✝ + (M.map snd *ᵥ fun x => fst (F x)) x✝ - snd (F x✝) - ((M.map fst *ᵥ y) x✝ + (M.map snd *ᵥ x) x✝ - y x✝) -/ ring
  rw [E0, E1] at G
  --> G : l2 ((fun σ => fst (F σ)) - x) ≤ C / θ * θ' * l2 (w * fun x => fst ((M *ᵥ F - F) x)) ∧ ∀ (p : (Fin W → S) → ℝ), |p ⬝ᵥ (θ'⁻¹ • ((fun σ => fst (F σ)) - x) + ((fun σ => snd (F σ)) - y))| ≤ l2 (w' * p) * (C * l2 (w * ((θ⁻¹ • fun x => fst ((M *ᵥ F - F) x)) + ((fun x => snd ((M *ᵥ F - F) x)) - t • u))))
  refine and_assoc.2 ⟨G.1.trans (mul_le_mul_of_nonneg_left R.1 hC.1.2), ?_⟩
  --> ⊢ l2 ((fun x => snd (F x)) - y) ≤ C * (r + |t| * u1) ∧ |snd (P ⬝ᵥ (M *ᵥ F - F)) - t * u ⬝ᵥ fun x => fst (P x)| ≤ p * (C * (r + |t| * u1))
  replace hr := ((hM.mulVec hF).1.sub hF.1 |>.hypot ((hM.mulVec hF).2.sub hF.2) R.1 R.2).trans hr
  --> hr : l2 (w * (θ⁻¹ • ((fun σ => fst ((M *ᵥ F) σ)) - fun σ => fst (F σ)) + ((fun σ => snd ((M *ᵥ F) σ)) - fun σ => snd (F σ)))) ≤ r
  have k {z} (k : l2 (w * z) ≤ r) : l2 (w * (z - t • u)) ≤ r + |t| * u1 := by
    grw [← k, ← hu, ← l2_mul_le (hw · |>.1) u, mul_sub, l2_eq, WithLp.toLp_sub, norm_sub_le]; /-> ⊢ ‖WithLp.toLp 2 (w * z)‖ + ‖WithLp.toLp 2 (w * t • u)‖ ≤ l2 (w * z) + |t| * l2 (w * u) -/ simp [l2_eq, norm_smul]
  replace k := mul_le_mul_of_nonneg_left (k hr) hC.2
  --> k : C * l2 (w * (θ⁻¹ • ((fun σ => fst ((M *ᵥ F) σ)) - fun σ => fst (F σ)) + ((fun σ => snd ((M *ᵥ F) σ)) - fun σ => snd (F σ)) - t • u)) ≤ C * (r + |t| * u1)
  have pos := (mul_nonneg hC.2 (l2_nonneg _)).trans k
  --> pos : 0 ≤ C * (r + |t| * u1)
  rw [add_sub_assoc] at k
  --> k : C * l2 (w * (… + (… - t • u))) ≤ C * (r + |t| * u1)
  replace G (z) := (G.2 z).trans (mul_le_mul_of_nonneg_left k (l2_nonneg _))
  --> G : ∀ (z : (Fin W → S) → ℝ), |z ⬝ᵥ …| ≤ l2 (w' * z) * (C * (r + |t| * u1))
  have s0 := (hM.1.transpose.mulVec hP.1).sub hP.1
  --> s0 : Sector qS (1, 0) (((M.map fst)ᵀ *ᵥ fun σ => fst (P σ)) - fun σ => fst (P σ))
  have s1 := ((hM.1.transpose.mulVec hP.2).add (hM.2.transpose.mulVec hP.1)).sub hP.2
  --> s1 : Sector qS 0 ((((M.map fst)ᵀ *ᵥ fun σ => snd (P σ)) + (M.map snd)ᵀ *ᵥ fun σ => fst (P σ)) - fun σ => snd (P σ))
  replace hp := (s1.hypot (w := w') s0 (R'.2.trans_eq' (by simp [snd_mulVec]; rfl)) (R'.1.trans_eq' (by simp [fst_mulVec]; rfl))).trans hp
  --> hp : l2 (w' * (θ' • ((((M.map fst)ᵀ *ᵥ fun σ => snd (P σ)) + (M.map snd)ᵀ *ᵥ fun σ => fst (P σ)) - fun σ => snd (P σ)) + (((M.map fst)ᵀ *ᵥ fun σ => fst (P σ)) - fun σ => fst (P σ)))) ≤ p
  have e := congr((P · |>.fst) ⬝ᵥ $E1 + (P · |>.snd) ⬝ᵥ $E0)
  --> e : (fun x => fst (P x)) ⬝ᵥ (M.map fst *ᵥ ((fun x => snd (F x)) - y) + M.map snd *ᵥ ((fun x => fst (F x)) - x) - ((fun x => snd (F x)) - y)) + (fun x => snd (P x)) ⬝ᵥ (M.map fst *ᵥ ((fun x => fst (F x)) - x) - ((fun x => fst (F x)) - x)) = (fun x => fst (P x)) ⬝ᵥ ((fun x => snd ((M *ᵥ F - F) x)) - t • u) + (fun x => snd (P x)) ⬝ᵥ fun x => fst ((M *ᵥ F - F) x)
  generalize (F · |>.fst) - x = x, (F · |>.snd) - y = y, C * (r + _) = E, M *ᵥ F - F = r at e G hx hy pos ⊢
  --> x✝ : Solves qS M (t • u) x✝¹ y✝;  a : b0 ⬝ᵥ x✝¹ = b0 ⬝ᵥ fun x => fst (F x)
  --> b : b1 ⬝ᵥ y✝ = b1 ⬝ᵥ fun x => snd (F x);  ex : M.map fst *ᵥ x✝¹ - x✝¹ = 0
  --> ey : M.map fst *ᵥ y✝ + M.map snd *ᵥ x✝¹ - y✝ = t • u
  --> E0 : M.map fst *ᵥ ((fun x => fst (F x)) - x✝¹) - ((fun x => fst (F x)) - x✝¹) = fun x => fst ((M *ᵥ F - F) x)
  --> E1 : M.map fst *ᵥ ((fun x => snd (F x)) - y✝) + M.map snd *ᵥ ((fun x => fst (F x)) - x✝¹) - ((fun x => snd (F x)) - y✝) = …
  --> hr : l2 (w * (θ⁻¹ • ((fun σ => fst ((M *ᵥ F) σ)) - fun σ => fst (F σ)) + ((fun σ => snd ((M *ᵥ F) σ)) - fun σ => snd (F σ)))) ≤ r✝
  --> k : … ≤ C * (r✝ + |t| * u1);  E : ℝ;  r : (Fin W → S) → 𝔻
  --> e : (fun x => fst (P x)) ⬝ᵥ (M.map fst *ᵥ y + M.map snd *ᵥ x - y) + (fun x => snd (P x)) ⬝ᵥ (M.map fst *ᵥ x - x) = (fun x => fst (P x)) ⬝ᵥ ((fun x => snd (r x)) - t • u) + (fun x => snd (P x)) ⬝ᵥ fun x => fst (r x)
  --> G : ∀ (z : (Fin W → S) → ℝ), |z ⬝ᵥ (θ'⁻¹ • x + y)| ≤ l2 (w' * z) * E;  hx : Sector qS 0 x
  --> hy : Sector qS (1, 0) y;  pos : 0 ≤ E
  --> ⊢ l2 y ≤ E ∧ |snd (P ⬝ᵥ r) - t * u ⬝ᵥ fun x => fst (P x)| ≤ p * E
  clear * - e G hx hy pos hp s0 s1 hw hC
  have o {x y : (Fin W → S) → ℝ} (hx : Sector qS 0 x) (hy : Sector qS (1, 0) y) : x ⬝ᵥ y = 0 ∧ y ⬝ᵥ x = 0 := by
    simp [dotProduct, mul_comm (y _), hx.orth hy]
  refine ⟨?_, ((G _).trans (mul_le_mul_of_nonneg_right hp pos)).trans_eq' (congrArg _ ?_)⟩
  --> ⊢ l2 y ≤ E
  · replace G := le_of_abs_le (G y)
    --> G : y ⬝ᵥ (θ'⁻¹ • x + y) ≤ l2 (w' * y) * E
    grw [l2_mul_le (hw · |>.2), dotProduct_add, dotProduct_smul, (o hx hy).2, smul_zero,
      show y ⬝ᵥ y = l2 y ^ 2 by rw [l2, Real.sq_sqrt (by positivity)]; simp [sq, dotProduct]] at G
    --> G : 0 + l2 y ^ 2 ≤ l2 y * E
    nlinarith only [G, pos]
  --> ⊢ (θ' • ((((M.map fst)ᵀ *ᵥ fun σ => snd (P σ)) + (M.map snd)ᵀ *ᵥ fun σ => fst (P σ)) - fun σ => snd (P σ)) + (((M.map fst)ᵀ *ᵥ fun σ => fst (P σ)) - fun σ => fst (P σ))) ⬝ᵥ (θ'⁻¹ • x + y) = …
  rw [show (P ⬝ᵥ r).snd = (P · |>.fst) ⬝ᵥ (r · |>.snd) + (P · |>.snd) ⬝ᵥ (r · |>.fst) by simp [dotProduct, snd_sum, sum_add_distrib], add_dotProduct]
  --> ⊢ … ⬝ᵥ (θ'⁻¹ • x + y) + … ⬝ᵥ (θ'⁻¹ • x + y) = (((fun x => fst (P x)) ⬝ᵥ fun x => snd (r x)) + (fun x => snd (P x)) ⬝ᵥ fun x => fst (r x)) - t * u ⬝ᵥ fun x => fst (P x)
  simp only [dotProduct_add, smul_dotProduct, dotProduct_smul, o s1 hy, o hx s0]
  --> ⊢ θ'⁻¹ • θ' • (… ⬝ᵥ x) + θ' • 0 + (θ'⁻¹ • 0 + … ⬝ᵥ y) = (((fun σ => fst (P σ)) ⬝ᵥ fun x => snd (r x)) + (fun σ => snd (P σ)) ⬝ᵥ fun x => fst (r x)) - t * u ⬝ᵥ fun σ => fst (P σ)
  simp [mulVec_transpose, dotProduct_mulVec, dotProduct_comm u, hC] at e ⊢; linarith

end
end Net
end

section -- Gap.Reduce
/-! `Hat` and `Stable` give (G). -/

namespace Gap
open Net Matrix Finset TrivSqZeroExt Blocks
noncomputable section

variable {ι S V : Type*} {W K U : ℕ}

namespace Reduce

def each (W : ℕ) (g : Matrix S S ℝ) : Matrix (Fin W → S) (Fin W → S) ℝ := of fun σ τ => ∏ y, g (σ y) (τ y)

theorem each_orth [Fintype S] [DecidableEq S] {g : Matrix S S ℝ} (h : gᵀ * g = 1) : (each W g)ᵀ * each W g = 1 := by
  ext σ τ : 1
  --> σ τ : Fin W → S  ⊢ ((each W g)ᵀ * each W g) σ τ = 1 σ τ
  trans ∏ y, (gᵀ * g) (σ y) (τ y)
  --> ⊢ ((each W g)ᵀ * each W g) σ τ = ∏ y, (gᵀ * g) (σ y) (τ y)
  · simp only [mul_apply, transpose_apply, each, of_apply, Fintype.prod_sum, prod_mul_distrib]
  --> ⊢ ∏ y, (gᵀ * g) (σ y) (τ y) = 1 σ τ
  · simp [h, prod_boole, one_apply, funext_iff]

theorem prod_graded (d : ι → ℤ) (x : ι → 𝔻) (h : ∀ i, ((x i).fst ≠ 0 → d i = 0) ∧ ((x i).snd ≠ 0 → 0 < d i)) (s : Finset ι) :
    ((∏ i ∈ s, x i).fst ≠ 0 → ∑ i ∈ s, d i = 0) ∧ ((∏ i ∈ s, x i).snd ≠ 0 → 0 < ∑ i ∈ s, d i) ∧
      (∑ i ∈ s, d i ≤ 1 → ∏ i ∈ s, ((x i).fst + (x i).snd) = (∏ i ∈ s, x i).fst + (∏ i ∈ s, x i).snd) := by
  induction s using Finset.cons_induction with
  --> ⊢ (fst (∏ i ∈ ∅, x i) ≠ 0 → ∑ i ∈ ∅, d i = 0) ∧ (snd (∏ i ∈ ∅, x i) ≠ 0 → 0 < ∑ i ∈ ∅, d i) ∧ (∑ i ∈ ∅, d i ≤ 1 → ∏ i ∈ ∅, (fst (x i) + snd (x i)) = fst (∏ i ∈ ∅, x i) + snd (∏ i ∈ ∅, x i))
  | empty => simp
  --> i : ι;  h✝ : i ∉ s
  --> ih : (fst (∏ i ∈ s, x i) ≠ 0 → ∑ i ∈ s, d i = 0) ∧ (snd (∏ i ∈ s, x i) ≠ 0 → 0 < ∑ i ∈ s, d i) ∧ (∑ i ∈ s, d i ≤ 1 → ∏ i ∈ s, (fst (x i) + snd (x i)) = fst (∏ i ∈ s, x i) + snd (∏ i ∈ s, x i))
  --> ⊢ (fst (∏ i ∈ cons i s h✝, x i) ≠ 0 → ∑ i ∈ cons i s h✝, d i = 0) ∧ (snd (∏ i ∈ cons i s h✝, x i) ≠ 0 → 0 < ∑ i ∈ cons i s h✝, d i) ∧ (∑ i ∈ cons i s h✝, d i ≤ 1 → ∏ i ∈ cons i s h✝, (fst (x i) + snd (x i)) = fst (∏ i ∈ cons i s h✝, x i) + snd (∏ i ∈ cons i s h✝, x i))
  | cons i s _ ih => specialize h i; simp only [prod_cons, sum_cons, fst_mul, DualNumber.snd_mul]; /-> h : (fst (x i) ≠ 0 → d i = 0) ∧ (snd (x i) ≠ 0 → 0 < d i)  ⊢ (fst (x i) * fst (∏ i ∈ s, x i) ≠ 0 → d i + ∑ i ∈ s, d i = 0) ∧ (fst (x i) * snd (∏ i ∈ s, x i) + snd (x i) * fst (∏ i ∈ s, x i) ≠ 0 → 0 < d i + ∑ i ∈ s, d i) ∧ (d i + ∑ i ∈ s, d i ≤ 1 → (fst (x i) + snd (x i)) * ∏ i ∈ s, (fst (x i) + snd (x i)) = fst (x i) * fst (∏ i ∈ s, x i) + (fst (x i) * snd (∏ i ∈ s, x i) + snd (x i) * fst (∏ i ∈ s, x i))) -/ grind

/-- A bound on the resolvent of a block triangular matrix holds for a diagonal block. -/
theorem corner [Fintype ι] {D : Matrix ι ι ℝ} {C : ℝ} {α β : ι → ℝ} (hα : ∀ i, α i ≠ 0) {live : ι → Prop} (p : ι → Prop) [DecidablePred p]
    (hp : ∀ i j, ¬p i → p j → D i j = 0) (h : ∀ z r, D *ᵥ z - z = r → (∀ i, ¬live i → r i = 0) → l2 (α * z) ≤ C * l2 (β * r)) {u r : ι → ℝ}
    (hu : ∀ i, if p i then u i = 0 ∧ r i = 0 else (D *ᵥ u - u) i = r i) (hr : ∀ i, ¬live i → r i = 0) : l2 (α * u) ≤ C * l2 (β * r) := by
  let E : Matrix ι ι ℝ := of fun i j => if p i then D i j else 0
  have k (z u) (e : z - E *ᵥ z = u) (hu : ∀ i, p i → u i = 0) (i) :
      (D *ᵥ z - z) i = (if p i then 0 else (D *ᵥ u - u) i) ∧ u i ^ 2 ≤ z i ^ 2 := by
    have a (j) (k : ¬p j) : u j = z j := by simp [← e, E, mulVec, k]
    split_ifs with k
    --> k : p i  ⊢ (D *ᵥ z - z) i = 0 ∧ u i ^ 2 ≤ z i ^ 2
    · exact ⟨sub_eq_zero.2 (.symm (by simpa [← e, E, mulVec, k, sub_eq_zero] using hu i k)), by simp [hu i k, sq_nonneg]⟩
    --> k : ¬p i  ⊢ (D *ᵥ z - z) i = (D *ᵥ u - u) i ∧ u i ^ 2 ≤ z i ^ 2
    · exact ⟨congrArg₂ (· - ·) (sum_congr rfl fun j _ => by by_cases c : p j <;> simp [hp i j k, a, c]) (a i k).symm, (a i k) ▸ le_rfl⟩
  obtain ⟨z, e⟩ := (LinearMap.id - E.mulVecLin).surjective_of_injective ((injective_iff_map_eq_zero _).2 fun z e => by
    --> z : ι → ℝ;  e : (LinearMap.id - E.mulVecLin) z = 0  ⊢ z = 0
    simpa [l2_eq, funext_iff, hα] using h z 0 (funext fun i => by simpa using (k z 0 e (by simp) i).1) (by simp)) u
  --> z : ι → ℝ;  e : (LinearMap.id - E.mulVecLin) z = u
  specialize k z u e fun i k => ((if_pos k).mp (hu i)).1
  --> k : ∀ (i : ι), ((D *ᵥ z - z) i = if p i then 0 else (D *ᵥ u - u) i) ∧ u i ^ 2 ≤ z i ^ 2
  refine (Real.sqrt_le_sqrt (sum_le_sum fun i _ => by simp only [Pi.mul_apply, mul_pow]; grw [(k i).2])).trans (h z r (funext fun i => (k i).1.trans ?_) hr)
  --> i : ι  ⊢ (if p i then 0 else (D *ᵥ u - u) i) = r i
  specialize hu i; split_ifs at hu ⊢
  --> h✝ : p i;  hu : u i = 0 ∧ r i = 0  ⊢ 0 = r i
  exacts [hu.2.symm, hu]

variable [NeZero W]

theorem easy_words {q : S → Charge} {o l : S} {σ : Fin W → S}
    (h : ∀ y, σ y = o ∧ q (σ y) = 0 ∨ σ y = l ∧ q (σ y) = (1, 0) ∨ q (σ y) = (0, 1)) :
    (∑ y, q (σ y) = 0 → σ = fun _ => o) ∧ (∑ y, q (σ y) = (1, 0) → ∃ j, ∀ y, σ (y + j) = if y = 0 then l else o) := by
  have pos (y) : 0 ≤ q (σ y) := by rcases h y with ⟨-, k⟩ | ⟨-, k⟩ | k <;> rw [k] <;> decide
  have zero (s : Finset _) (e : ∑ y ∈ s, q (σ y) = 0) (y) (hy : y ∈ s) : σ y = o := by
    simpa [(sum_eq_zero_iff_of_nonneg fun y _ => pos y).1 e y hy, Prod.ext_iff] using h y
  refine ⟨fun e => funext fun y => zero _ e y (mem_univ y), fun e => ?_⟩
  --> e : ∑ y, q (σ y) = (1, 0)  ⊢ ∃ j, ∀ (y : Fin W), σ (y + j) = if y = 0 then l else o
  obtain ⟨j, hj, k⟩ := exists_ne_zero_of_sum_ne_zero (show ∑ y, (q (σ y)).1 ≠ 0 by simp [← Prod.fst_sum, e])
  --> j : Fin W;  hj : j ∈ univ;  k : (q (σ j)).1 ≠ 0
  obtain ⟨-, b⟩ | ⟨a, b⟩ | b := h j <;> simp [b] at k
  --> a : σ j = l;  b : q (σ j) = (1, 0);  k : True
  rw [← add_sum_erase _ _ hj, b, add_eq_left] at e
  --> e : ∑ x ∈ univ.erase j, q (σ x) = 0
  exact ⟨j, fun y => by split_ifs with k; /-> y : Fin W;  k : y = 0  ⊢ σ (y + j) = l -/ exacts [by rwa [k, zero_add], zero _ e _ (by simpa)]⟩

variable [Fintype V]

theorem cyc_graded (q : V → ℤ) (u v : Fin W → ℤ) (A B : Fin W → Matrix V V ℝ)
    (hA : ∀ y s n, A y s n ≠ 0 → u y + q s = q n + v y) (hB : ∀ y s n, B y s n ≠ 0 → q n + v y < u y + q s) :
    (∑ y, u y ≤ ∑ y, v y → cyc (A + B) = cyc A) ∧
      (∑ y, u y ≤ ∑ y, v y + 1 → cyc (A + B) = cyc A + (cyc fun y => dualMat (A y) (B y)).snd) := by
  have k (ξ : Fin W → V) := (prod_graded (fun y => u y + q (ξ y) - (v y + q (ξ (y + 1)))) (fun y => dualMat (A y) (B y) (ξ y) (ξ (y + 1)))
    (fun y => ⟨fun k => by linarith [hA y _ _ k], fun k => by linarith [hB y _ _ k]⟩) univ).2
  --> k : ∀ (ξ : Fin W → V), (snd (∏ i, dualMat (A i) (B i) (ξ i) (ξ (i + 1))) ≠ 0 → 0 < ∑ i, (u i + q (ξ i) - (v i + q (ξ (i + 1))))) ∧ (∑ i, (u i + q (ξ i) - (v i + q (ξ (i + 1)))) ≤ 1 → ∏ i, (fst (dualMat (A i) (B i) (ξ i) (ξ (i + 1))) + snd (dualMat (A i) (B i) (ξ i) (ξ (i + 1)))) = fst (∏ i, dualMat (A i) (B i) (ξ i) (ξ (i + 1))) + snd (∏ i, dualMat (A i) (B i) (ξ i) (ξ (i + 1))))
  have e (ξ : Fin W → V) : ∑ y, q (ξ (y + 1)) = _ := Equiv.sum_comp (.addRight 1) fun y => q (ξ y)
  --> e : ∀ (ξ : Fin W → V), ∑ y, q (ξ (y + 1)) = ∑ i, q (ξ i)
  simp only [sum_sub_distrib, sum_add_distrib, e, add_sub_add_right_eq_sub, fst_prod] at k
  --> k : ∀ (ξ : Fin W → V), (… → 0 < ∑ x, u x - ∑ x, v x) ∧ (∑ x, u x - ∑ x, v x ≤ 1 → … = ∏ i, fst (dualMat (A i) (B i) (ξ i) (ξ (i + 1))) + …)
  rw [cyc, cyc, cyc, snd_sum, ← sum_add_distrib]
  --> ⊢ (∑ y, u y ≤ ∑ y, v y → ∑ ξ, ∏ y, (A + B) y (ξ y) (ξ (y + 1)) = ∑ ξ, ∏ y, A y (ξ y) (ξ (y + 1))) ∧ (∑ y, u y ≤ ∑ y, v y + 1 → ∑ ξ, ∏ y, (A + B) y (ξ y) (ξ (y + 1)) = ∑ x, (∏ y, A y (x y) (x (y + 1)) + snd (∏ y, dualMat (A y) (B y) (x y) (x (y + 1)))))
  exact ⟨fun h => sum_congr rfl fun ξ _ => ((k ξ).2 (by omega)).trans (add_eq_left.2 (not_not.1 (mt (k ξ).1 (by omega)))),
    fun h => sum_congr rfl fun ξ _ => (k ξ).2 (by omega)⟩

theorem of_mul_ne {A B : Matrix V V ℝ} {s n} (h : (A * B) s n ≠ 0) : ∃ m, A s m ≠ 0 ∧ B m n ≠ 0 :=
  (exists_ne_zero_of_sum_ne_zero h).imp fun _ k => mul_ne_zero_iff.1 k.2

theorem mpo_conj [Fintype S] [DecidableEq V] (g : Matrix S S ℝ) {a b : Matrix V V ℝ} (h : b * a = 1) (N) (T : S → S → Matrix V V ℝ) :
    mpo W (fun w e => a * N * b * (a * (∑ i, ∑ j, (g w i * g e j) • T i j) * b)) =
      each W g * (mpo W (fun w e => N * T w e) * (each W g)ᵀ) := by
  ext σ τ
  --> σ τ : Fin W → S  ⊢ mpo W (fun w e => …) σ τ = (each W g * …) σ τ
  simp only [mpo, of_apply, mul_assoc a]
  --> ⊢ (cyc fun y => a * (N * b * (a * ((∑ i, ∑ j, (g (σ y) i * g (τ y) j) • T i j) * b)))) = (each W g * ((of fun σ τ => cyc fun y => N * T (σ y) (τ y)) * (each W g)ᵀ)) σ τ
  rw [cyc_mul_comm fun _ => a]
  --> ⊢ (cyc fun y => N * b * … * a) = …
  simp only [mul_assoc N, ← mul_assoc b, h, one_mul]
  --> ⊢ (cyc fun y => N * (… * b * a)) = …
  simp only [mul_assoc, h, mul_one, mul_sum, Matrix.mul_smul, cyc_sum, cyc_smul, mul_apply, prod_mul_distrib]
  --> ⊢ ∑ x, ∑ x_1, (∏ x_2, g (σ x_2) (x x_2)) * ((∏ x, g (τ x) (x_1 x)) * cyc fun y => N * T (x y) (x_1 y)) = ∑ x, ∑ i, each W g σ x * (of (fun σ τ => cyc fun y => N * T (σ y) (τ y)) x i * (each W g)ᵀ i τ)
  simp only [mul_comm _ (cyc _)]
  --> ⊢ ∑ x, ∑ x_1, (∏ x_2, g (σ x_2) (x x_2)) * ((cyc fun y => N * T (x y) (x_1 y)) * ∏ x, g (τ x) (x_1 x)) = …
  rfl

end Reduce
open Reduce

variable [NeZero W] [Fintype S] [Fintype V] [DecidableEq S] [DecidableEq V] {EH EV : Finset Edge} {h : Frame EH S} {v : Frame EV V}
  {fl : Fin K → ℤ} {X : Fin K → Fin K → Matrix (Fin U) (Fin U) ℝ} {M : Matrix (Fin U) (Fin U) ℝ} {θ θ' C v0 : ℝ} {f : ℤ}
  (H : Hat h.q v.q (dressed h v 0.4375) (v.sink v0) fl X M)

namespace Hat

def op (W : ℕ) [NeZero W] : Matrix (Fin W → S) (Fin W → S) ℝ := mpo W fun w e => (1 + v.sink v0) * (dressed h v 0.4375 w e + H.L w e)

theorem op_eq (σ τ : Fin W → S) (le : (∑ y, h.q (σ y)).2 ≤ (∑ y, h.q (τ y)).2) :
    (H.op W σ τ ≠ 0 → (∑ y, h.q (σ y)).2 = (∑ y, h.q (τ y)).2) ∧ ((∑ y, h.q (σ y)).1 ≤ (∑ y, h.q (τ y)).1 + 1 →
      H.op W σ τ = 0.4375 ^ flux (∑ y, h.q (σ y)) * ((h.op W EV v0 σ τ).fst + (h.op W EV v0 σ τ).snd)) := by
  have N (s n) (k : v.sink v0 s n ≠ 0) : v.q s = v.q n + (1, 0) := by
    contrapose! k
    --> k : v.q s ≠ v.q n + (1, 0)  ⊢ v.sink v0 s n = 0
    simp [Frame.sink, not_not.1 (mt (v.conj_charge north_charge s n) k), not_not.1 (mt (v.conj_charge south_charge s n) k)]
  have N' {A : Matrix V V ℝ} {s n} (k : ((1 + v.sink v0) * A) s n ≠ 0) : ∃ m, (v.q s).2 = (v.q m).2 ∧ A m n ≠ 0 :=
    (of_mul_ne k).imp fun m => .imp_left fun k => by
      --> A : Matrix V V ℝ;  s n : V;  k✝ : ((1 + v.sink v0) * A) s n ≠ 0;  m : V;  k : (1 + v.sink v0) s m ≠ 0
      --> ⊢ (v.q s).2 = (v.q m).2
      by_cases e : s = m
      --> e : s = m
      exacts [by rw [e], by simp [N s m fun z => k (by simp [e, z])]]
  have T {w e s n} (k) := Prod.ext_iff.1 (dressed_conserves h v 0.4375 w e s n k)
  --> T : ∀ {w e : S} {s n : V}, dressed h v 0.4375 w e s n ≠ 0 → (h.q w + v.q s).1 = (v.q n + h.q e).1 ∧ (h.q w + v.q s).2 = (v.q n + h.q e).2
  let A (y) := dressed h v 0.4375 (σ y) (τ y)
  have F (y s n) (k : ((1 + v.sink v0) * A y) s n ≠ 0) : (h.q (σ y)).2 + (v.q s).2 = (v.q n).2 + (h.q (τ y)).2 :=
    have ⟨_, e, k⟩ := N' k; e ▸ (T k).2
  simp only [Prod.snd_sum, Prod.fst_sum] at le ⊢
  --> le : ∑ c, (h.q (σ c)).2 ≤ ∑ c, (h.q (τ c)).2
  --> ⊢ (H.op W σ τ ≠ 0 → ∑ c, (h.q (σ c)).2 = ∑ c, (h.q (τ c)).2) ∧ (∑ c, (h.q (σ c)).1 ≤ ∑ c, (h.q (τ c)).1 + 1 → …)
  have e := (cyc_graded (v.q · |>.2) _ _ _ (fun y => (1 + v.sink v0) * H.L (σ y) (τ y)) F
    fun y s n k => have ⟨_, e, k⟩ := N' k; e ▸ (H.raises _ _ _ _ k).2).1 le
  --> e : cyc ((fun y => (1 + v.sink v0) * A y) + fun y => (1 + v.sink v0) * H.L (σ y) (τ y)) = cyc fun y => (1 + v.sink v0) * A y
  rw [show H.op W σ τ = _ from (congrArg cyc (funext fun _ => mul_add ..)).trans e]
  --> ⊢ ((cyc fun y => (1 + v.sink v0) * A y) ≠ 0 → …) ∧ (… → (cyc fun y => (1 + v.sink v0) * A y) = …)
  refine ⟨cyc_charge (v.q · |>.2) F, fun le => ?_⟩
  --> le : ∑ c, (h.q (σ c)).1 ≤ ∑ c, (h.q (τ c)).1 + 1
  --> ⊢ (cyc fun y => (1 + v.sink v0) * A y) = 0.4375 ^ flux (∑ y, h.q (σ y)) * (fst (h.op W EV v0 σ τ) + snd (h.op W EV v0 σ τ))
  simp only [add_mul, one_mul]
  --> ⊢ (cyc fun y => A y + v.sink v0 * A y) = …
  refine ((cyc_graded (v.q · |>.1) _ _ A _ (fun _ _ _ k => (T k).1) fun y s n k => ?_).2 le).trans ?_
  --> y : Fin W;  s n : V;  k : (v.sink v0 * A y) s n ≠ 0
  --> ⊢ (v.q n).1 + (h.q (τ y)).1 < (h.q (σ y)).1 + (v.q s).1
  · obtain ⟨m, a, b⟩ := of_mul_ne k
    --> m : V;  a : v.sink v0 s m ≠ 0;  b : A y m n ≠ 0
    exact (T b).1.ge.trans_lt (by simp [N s m a])
  --> ⊢ cyc A + snd (cyc fun y => dualMat (A y) (v.sink v0 * A y)) = …
  have e := mpo_sunk h v (lam := 0.4375) (v0 := v0) (by norm_num) 1 ((add_zero _).trans (one_smul ..).symm) σ τ
  --> e : mpo W (sunk (v.sink v0) 0 (dressed h v 0.4375)) σ τ = 0.4375 ^ flux (∑ y, h.q (σ y)) • (scale 1) (h.op W EV v0 σ τ)
  simpa [mpo, sunk, fst_cyc, mul_add] using congr(fst $e + snd $e)

abbrev live (f) (σ : Fin W → S) := (∃ y, 3 ≤ (H.cH (σ y)).1) ∧ 0 ≤ flux (∑ y, h.q (σ y)) ∧ flux (∑ y, h.q (σ y)) ≤ f

def tilt (f : ℤ) (σ : Fin W → S) : ℝ := if H.live f σ then (0.4375 ^ flux (∑ y, h.q (σ y)))⁻¹ else 0

variable (s : Stable W (fun w e => (1 + M) * X w e) fl f θ θ' C) (hW : 2 ≤ W ∧ (0 < θ ∧ 0 < θ') ∧ 0 ≤ C)
include s hW

theorem stable (z r) (e : (diagonal (H.tilt f) * H.op W) *ᵥ z - z = r) (hr : ∀ σ, ¬H.live f σ → r σ = 0) :
    l2 ((fun σ => weight θ' (flux (∑ y, h.q (σ y)))) * z) ≤ C * l2 ((fun σ => weight θ (flux (∑ y, h.q (σ y)))) * r) := by
  let G := each W H.g
  have o : Gᵀ * G = 1 := each_orth H.orth
  have l (x) : l2 (norms (H.cH ∘ ·) (G *ᵥ x)) = l2 x := (l2_norms ..).trans <| by
    --> x : (Fin W → S) → ℝ  ⊢ l2 (G *ᵥ x) = l2 x
    simp only [l2, sq]
    --> ⊢ √(∑ x_1, (G *ᵥ x) x_1 * (G *ᵥ x) x_1) = √(∑ x_1, x x_1 * x x_1)
    exact congrArg _ (show G *ᵥ x ⬝ᵥ G *ᵥ x = x ⬝ᵥ x by rw [dotProduct_mulVec, vecMul_mulVec, o, vecMul_one])
  have same {α : Fin W → _} {x y : (Fin W → S) → ℝ} (k : ∀ τ, flux (∑ y, h.q (τ y)) = ∑ y, fl (α y) → (H.live f τ ↔ Live W fl f α) → x τ = y τ) :
      norms (H.cH ∘ ·) (G *ᵥ x) α = norms (H.cH ∘ ·) (G *ᵥ y) α := by
    refine congrArg _ (sum_congr rfl fun σ e => congrArg (· ^ 2) (sum_congr rfl fun τ _ => mul_eq_mul_left_iff.2 (or_iff_not_imp_right.2 fun a => ?_)))
    --> σ : Fin W → S;  e : σ ∈ {i | (fun x => H.cH ∘ x) i = α};  τ : Fin W → S;  x✝ : τ ∈ univ
    --> a : ¬G σ τ = 0  ⊢ x τ = y τ
    obtain rfl := (mem_filter.1 e).2
    --> k : ∀ (τ : Fin W → S), flux (∑ y, h.q (τ y)) = ∑ y, fl ((fun x => H.cH ∘ x) σ y) → (H.live f τ ↔ Live W fl f ((fun x => H.cH ∘ x) σ)) → x τ = y τ
    --> e : σ ∈ {i | (fun x => H.cH ∘ x) i = (fun x => H.cH ∘ x) σ}
    replace a (y) := H.keep _ _ fun e : H.g (σ y) (τ y) = 0 => a (prod_eq_zero (mem_univ y) e)
    --> a : ∀ (y : Fin W), flux (h.q (τ y)) = fl (H.cH (σ y)) ∧ (↑(H.cH (σ y)) < 3 ↔ ↑(H.cH (τ y)) < 3)
    have b : flux (∑ y, h.q (τ y)) = ∑ y, fl (H.cH (σ y)) := by simp only [← (a _).1, flux, Prod.fst_sum, Prod.snd_sum, sum_add_distrib]
    exact k τ b (by simp only [live, Live, b, Function.comp, ← Nat.not_lt, (a _).2])
  have k {θ} (p : 0 < θ) (x : _ → ℝ) : norms (H.cH ∘ ·) (G *ᵥ ((fun σ => weight θ (flux (∑ y, h.q (σ y)))) * x)) =
      fun α => weight θ (∑ y, fl (α y)) * norms (H.cH ∘ ·) (G *ᵥ x) α := funext fun α => by
    --> s : Stable W (fun w e => (1 + M) * X w e) fl f θ✝ θ' C;  hW : 2 ≤ W ∧ (0 < θ✝ ∧ 0 < θ') ∧ 0 ≤ C
    --> p : 0 < θ;  x : (Fin W → S) → ℝ;  α : Fin W → Fin K
    --> ⊢ norms (fun x => H.cH ∘ x) (G *ᵥ (… * x)) α = weight θ (∑ y, fl (α y)) * norms (fun x => H.cH ∘ x) (G *ᵥ x) α
    rw [same (y := weight θ (∑ y, fl (α y)) • x) fun τ e _ => by simp [e], mulVec_smul]
    --> ⊢ norms (fun x => H.cH ∘ x) (weight θ (∑ y, fl (α y)) • G *ᵥ x) α = …
    replace p (f) : 0 ≤ weight θ f := by unfold weight; /-> ⊢ 0 ≤ 1 / θ ^ (1 - f.toNat) -/ positivity
    simp [norms, mul_pow, ← mul_sum, p]
  rw [← l, ← l (_ * r), k hW.2.1.1, k hW.2.1.2]
  --> ⊢ (l2 fun α => weight θ' (∑ y, fl (α y)) * norms (fun x => H.cH ∘ x) (G *ᵥ z) α) ≤ C * l2 fun α => weight θ (∑ y, fl (α y)) * norms (fun x => H.cH ∘ x) (G *ᵥ r) α
  refine s _ _ (fun _ => Real.sqrt_nonneg _) (fun _ => Real.sqrt_nonneg _) fun α hα => ?_
  --> α : Fin W → Fin K;  hα : norms (fun x => H.cH ∘ x) (G *ᵥ z) α ≠ 0
  --> ⊢ Live W fl f α ∧ … ≤ … + ((mpo W fun w e => (1 + M) * X w e) *ᵥ norms (fun x => H.cH ∘ x) (G *ᵥ z)) α / 0.4375 ^ ∑ y, fl (α y)
  have live : Live W fl f α := by
    contrapose! hα
    --> hα : ¬Live W fl f α  ⊢ norms (fun x => H.cH ∘ x) (G *ᵥ z) α = 0
    exact (same (y := 0) fun τ _ k => by simpa [← e, ← mulVec_mulVec, mulVec_diagonal, tilt, k, hα] using hr τ).trans (by simp [norms])
  have d := (Dom.sink H.site H.sink).mulVec hW.1 (G *ᵥ z) α
  --> d : norms (fun x => H.cH ∘ x) ((mpo W fun w e => (1 + H.a * v.sink v0 * H.b) * ((H.a * ∑ i, ∑ j, (H.g w i * H.g e j) • (dressed h v 0.4375 i j + H.L i j)) * H.b)) *ᵥ G *ᵥ z) α ≤ ((mpo W fun w e => (1 + M) * X w e) *ᵥ norms (fun x => H.cH ∘ x) (G *ᵥ z)) α
  rw [show 1 + (H.a * _ * H.b) = H.a * (1 + v.sink v0) * H.b by simp [mul_add, add_mul, mul_eq_one_comm.1 H.inv],
    mpo_conj _ H.inv, mulVec_mulVec, mul_assoc, mul_assoc, o, mul_one, ← mulVec_mulVec] at d
  --> d : norms (fun x => H.cH ∘ x) (each W H.g *ᵥ (mpo W fun w e => (1 + v.sink v0) * (dressed h v 0.4375 w e + H.L w e)) *ᵥ z) α ≤ …
  refine ⟨live, ?_⟩
  --> ⊢ norms (fun x => H.cH ∘ x) (G *ᵥ z) α ≤ norms (fun x => H.cH ∘ x) (G *ᵥ r) α + ((mpo W fun w e => (1 + M) * X w e) *ᵥ norms (fun x => H.cH ∘ x) (G *ᵥ z)) α / 0.4375 ^ ∑ y, fl (α y)
  grw [← d, div_eq_inv_mul, same (y := -r + ((0.4375 : ℝ) ^ ∑ y, fl (α y))⁻¹ • H.op W *ᵥ z) fun τ b k => by
    --> τ : Fin W → S;  b : flux (∑ y, h.q (τ y)) = ∑ y, fl (α y);  k : H.live f τ ↔ Live W fl f α
    --> ⊢ z τ = (-r + (0.4375 ^ ∑ y, fl (α y))⁻¹ • H.op W *ᵥ z) τ
    simp [← e, ← mulVec_mulVec, mulVec_diagonal, tilt, k, live, b], mulVec_add, mulVec_smul, mulVec_neg]
  --> ⊢ norms (fun x => H.cH ∘ x) (-(G *ᵥ r) + (0.4375 ^ ∑ y, fl (α y))⁻¹ • G *ᵥ H.op W *ᵥ z) α ≤ … + (0.4375 ^ ∑ y, fl (α y))⁻¹ * norms (fun x => H.cH ∘ x) (each W H.g *ᵥ (mpo W fun w e => (1 + v.sink v0) * (dressed h v 0.4375 w e + H.L w e)) *ᵥ z) α
  exact (add_le _ _ _ (by positivity)).trans_eq (by simp only [Pi.neg_apply, neg_sq]; /-> ⊢ √(∑ x with H.cH ∘ x = α, (G *ᵥ r) x ^ 2) + (0.4375 ^ ∑ y, fl (α y))⁻¹ * √(∑ x with H.cH ∘ x = α, (G *ᵥ H.op W *ᵥ z) x ^ 2) = … -/ rfl)

theorem resolvent (hf : 0 ≤ f ∧ f ≤ 1) {o l} (easy : ∀ i, (H.cH i).1 < 3 → i = o ∧ h.q i = 0 ∨ i = l ∧ h.q i = (1, 0) ∨ h.q i = (0, 1))
    {x y} (hx : Sector h.q 0 x) (hy : Sector h.q (1, 0) y) (bx : x (fun _ => o) = 0) (by' : y (if · = 0 then l else o) = 0) (fy : y = 0 ∨ f = 1) :
    l2 ((fun σ => weight θ' (flux (∑ y, h.q (σ y)))) * (x + y)) ≤ C * l2 ((fun σ => weight θ (flux (∑ y, h.q (σ y)))) * ((if H.live f · then 1 else 0) *
      ((h.op W EV v0).map fst *ᵥ x - x + ((h.op W EV v0).map fst *ᵥ y + (h.op W EV v0).map snd *ᵥ x - y)))) := by
  have col : Column _ (h.op W EV v0) := h.column
  --> col : Column h.q (h.op W EV v0)
  have hr := (col.1.mulVec hx).sub hx; have hs := ((col.1.mulVec hy).add (col.2.mulVec hx)).sub hy
  --> hr : Sector h.q 0 ((h.op W EV v0).map fst *ᵥ x - x)
  --> hs : Sector h.q (1, 0) ((h.op W EV v0).map fst *ᵥ y + (h.op W EV v0).map snd *ᵥ x - y)
  have sec {x y : (Fin W → S) → ℝ} (hx : Sector h.q 0 x) (hy : Sector h.q (1, 0) y) (σ : Fin W → S) (k : (x + y) σ ≠ (0 : ℝ)) :
      (∑ y, h.q (σ y)).2 = 0 ∧ 0 ≤ (∑ y, h.q (σ y)).1 := by
    by_cases e : x σ = 0
    --> e : x σ = 0
    exacts [by simp [hy.charge σ (by simpa [e] using k)], by simp [hx.charge σ e]]
  have dead (σ) (k : ¬H.live f σ) : x σ = 0 ∧ y σ = 0 := by
    have e (a) := easy_words (σ := σ) fun y => easy _ (not_le.1 fun c => k ⟨⟨y, c⟩, a⟩)
    --> e : 0 ≤ flux (∑ y, h.q (σ y)) ∧ flux (∑ y, h.q (σ y)) ≤ f → (∑ y, h.q (σ y) = 0 → σ = fun x => o) ∧ (∑ y, h.q (σ y) = (1, 0) → ∃ j, ∀ (y : Fin W), σ (y + j) = if y = 0 then l else o)
    constructor <;> by_contra c
    --> c : ¬x σ = 0  ⊢ False
    · have a := hx.charge σ c
      --> a : ∑ y, h.q (σ y) = 0
      exact c ((e (by simp [a, flux, hf])).1 a ▸ bx)
    --> c : ¬y σ = 0  ⊢ False
    · have a := hy.charge σ c
      --> a : ∑ y, h.q (σ y) = (1, 0)
      obtain ⟨j, e⟩ := (e (by simp [a, flux, fy.resolve_left (c <| congrFun · σ)])).2 a
      --> j : Fin W;  e : ∀ (y : Fin W), σ (y + j) = if y = 0 then l else o
      exact c (by rwa [← hy.rotate σ j, funext e])
  refine corner (by simp [weight, hW.2.1.2.ne']) (fun σ => 0 < (∑ y, h.q (σ y)).2) (fun σ τ a b => ?_) (H.stable s hW) (fun σ => ?_) fun σ k => by simp only [Pi.mul_apply, if_neg k, zero_mul]
  --> σ τ : Fin W → S;  a : ¬0 < (∑ y, h.q (σ y)).2;  b : 0 < (∑ y, h.q (τ y)).2
  --> ⊢ (diagonal (H.tilt f) * H.op W) σ τ = 0
  · rw [diagonal_mul, not_not.1 (mt (H.op_eq σ τ (by omega)).1 (by omega)), mul_zero]
  --> σ : Fin W → S
  --> ⊢ if 0 < (∑ y, h.q (σ y)).2 then (x + y) σ = 0 ∧ … σ = 0 else ((diagonal (H.tilt f) * H.op W) *ᵥ (x + y) - (x + y)) σ = ((fun x => if H.live f x then 1 else 0) * ((h.op W EV v0).map fst *ᵥ x - x + ((h.op W EV v0).map fst *ᵥ y + (h.op W EV v0).map snd *ᵥ x - y))) σ
  split_ifs with a
  --> a : 0 < (∑ y, h.q (σ y)).2
  --> ⊢ (x + y) σ = 0 ∧ ((fun x => if H.live f x then 1 else 0) * ((h.op W EV v0).map fst *ᵥ x - x + ((h.op W EV v0).map fst *ᵥ y + (h.op W EV v0).map snd *ᵥ x - y))) σ = 0
  · exact ⟨not_not.1 (mt (sec hx hy σ) (by omega)), mul_eq_zero_of_right _ (not_not.1 (mt (sec hr hs σ) (by omega)))⟩
  --> a : ¬0 < (∑ y, h.q (σ y)).2
  --> ⊢ ((diagonal (H.tilt f) * H.op W) *ᵥ (x + y) - (x + y)) σ = ((fun x => if H.live f x then 1 else 0) * ((h.op W EV v0).map fst *ᵥ x - x + ((h.op W EV v0).map fst *ᵥ y + (h.op W EV v0).map snd *ᵥ x - y))) σ
  rw [← mulVec_mulVec, Pi.sub_apply, mulVec_diagonal, tilt, Pi.mul_apply]
  --> ⊢ (if H.live f σ then (0.4375 ^ flux (∑ y, h.q (σ y)))⁻¹ else 0) * (H.op W *ᵥ (x + y)) σ - (x + y) σ = (if H.live f σ then 1 else 0) * … σ
  split_ifs with b
  swap; /-> b : ¬H.live f σ  ⊢ 0 * (H.op W *ᵥ (x + y)) σ - (x + y) σ = 0 * … -/ · simp [dead σ b]
  --> b : H.live f σ  ⊢ (0.4375 ^ flux (∑ y, h.q (σ y)))⁻¹ * (H.op W *ᵥ (x + y)) σ - (x + y) σ = 1 * …
  replace b : _ + _ ≤ _ := b.2.2.trans hf.2
  --> b : (∑ y, h.q (σ y)).1 + (∑ y, h.q (σ y)).2 ≤ 1
  have z := not_not.1 (mt ((col.2.mulVec hy rfl).charge σ) fun e => by simp [e] at b)
  --> z : ((h.op W EV v0).map snd *ᵥ y) σ = 0
  have e : (H.op W *ᵥ (x + y)) σ = 0.4375 ^ flux (∑ y, h.q (σ y)) *
      (((h.op W EV v0).map fst + (h.op W EV v0).map snd) *ᵥ (x + y)) σ := by
    refine .trans (sum_congr rfl fun τ _ => .trans (mul_eq_mul_right_iff.2 (or_iff_not_imp_right.2 fun k => ?_)) (mul_assoc ..)) (mul_sum ..).symm
    --> τ : Fin W → S;  x✝ : τ ∈ univ;  k : ¬(x + y) τ = 0
    --> ⊢ (fun j => H.op W σ j) τ = 0.4375 ^ flux (∑ y, h.q (σ y)) * … σ τ
    replace k := sec hx hy τ k
    --> k : (∑ y, h.q (τ y)).2 = 0 ∧ 0 ≤ (∑ y, h.q (τ y)).1
    have e := H.op_eq σ τ (by omega)
    --> e : (H.op W σ τ ≠ 0 → (∑ y, h.q (σ y)).2 = (∑ y, h.q (τ y)).2) ∧ ((∑ y, h.q (σ y)).1 ≤ (∑ y, h.q (τ y)).1 + 1 → H.op W σ τ = 0.4375 ^ flux (∑ y, h.q (σ y)) * (fst (h.op W EV v0 σ τ) + snd (h.op W EV v0 σ τ)))
    by_cases c : (∑ y, h.q (σ y)).2 = (∑ y, h.q (τ y)).2
    --> c : (∑ y, h.q (σ y)).2 = (∑ y, h.q (τ y)).2
    · exact e.2 (by omega)
    --> c : ¬(∑ y, h.q (σ y)).2 = (∑ y, h.q (τ y)).2
    have f {a : ℝ} {b} (k : a ≠ 0 → ∑ y, h.q (σ y) = ∑ y, h.q (τ y) + (b, 0)) : a = 0 := by_contra fun a => c (by simp [k a])
    simp only [Matrix.add_apply, f (col.1.charge σ τ), f (col.2.charge σ τ), not_not.1 (mt e.1 c)]; /-> ⊢ 0 = 0.4375 ^ flux (∑ y, h.q (σ y)) * (0 + 0) -/ simp
  rw [e, inv_mul_cancel_left₀ (by positivity)]
  --> ⊢ (((h.op W EV v0).map fst + (h.op W EV v0).map snd) *ᵥ (x + y)) σ - (x + y) σ = …
  simp [add_mulVec, mulVec_add, z]; /-> ⊢ ((h.op W EV v0).map fst *ᵥ x) σ + ((h.op W EV v0).map snd *ᵥ x) σ + ((h.op W EV v0).map fst *ᵥ y) σ - (x σ + y σ) = ((h.op W EV v0).map fst *ᵥ x) σ - x σ + (((h.op W EV v0).map fst *ᵥ y) σ + ((h.op W EV v0).map snd *ᵥ x) σ - y σ) -/ ring

include H in
omit s hW in
theorem gapped (s : Stable W (fun w e => (1 + M) * X w e) fl 1 θ θ' C) (hW : 2 ≤ W ∧ (0 < θ ∧ 0 < θ') ∧ 0 ≤ C := by norm_num) :
    Gapped h.q (h.op W EV v0) 1 1 θ θ' C := by
  obtain ⟨o, l, easy⟩ := H.easy
  --> o l : S
  --> easy : ∀ (i : S), ↑(H.cH i) < 3 → i = o ∧ h.q i = 0 ∨ i = l ∧ h.q i = (1, 0) ∨ h.q i = (0, 1)
  refine ⟨by simp, Pi.single (fun _ => o) 1, Pi.single (if · = 0 then l else o) 1, fun x y hx hy bx by' => ?_⟩
  --> x y : (Fin W → S) → ℝ;  hx : Sector h.q 0 x;  hy : Sector h.q (1, 0) y
  --> bx : Pi.single (fun x => o) 1 ⬝ᵥ x = 0;  by' : Pi.single (fun x => if x = 0 then l else o) 1 ⬝ᵥ y = 0
  --> ⊢ l2 x ≤ C / θ * θ' * l2 (1 * ((h.op W EV v0).map fst *ᵥ x - x)) ∧ ∀ (p : (Fin W → S) → ℝ), |p ⬝ᵥ (θ'⁻¹ • x + y)| ≤ l2 (1 * p) * (C * l2 (1 * (θ⁻¹ • ((h.op W EV v0).map fst *ᵥ x - x) + ((h.op W EV v0).map fst *ᵥ y + (h.op W EV v0).map snd *ᵥ x - y))))
  simp only [single_one_dotProduct, one_mul] at bx by' ⊢
  --> bx : (x fun x => o) = 0;  by' : (y fun x => if x = 0 then l else o) = 0
  --> ⊢ l2 x ≤ C / θ * θ' * l2 ((h.op W EV v0).map fst *ᵥ x - x) ∧ ∀ (p : (Fin W → S) → ℝ), |p ⬝ᵥ (θ'⁻¹ • x + y)| ≤ l2 p * (C * l2 …)
  have k (f) (w z : _ → ℝ) := mul_le_mul_of_nonneg_left ((congrArg l2 (mul_left_comm w _ z)).trans_le
    (l2_mul_le (w := fun σ : Fin W → S => if H.live f σ then 1 else 0) (fun _ => by split_ifs <;> simp) _)) hW.2.2
  --> k : ∀ (f : ℤ) (w z : (Fin W → S) → ℝ), C * l2 (w * ((fun σ => if H.live f σ then 1 else 0) * z)) ≤ C * l2 (w * z)
  have e {x y : (Fin W → S) → ℝ} (hx : Sector h.q 0 x) (hy : Sector h.q (1, 0) y) (θ) :
      (fun σ => weight θ (flux (∑ y, h.q (σ y)))) * (x + y) = θ⁻¹ • x + y := by
    rw [mul_add]; congr 1 <;> ext σ
    --> σ : Fin W → S  ⊢ ((fun σ => weight θ (flux (∑ y, h.q (σ y)))) * x) σ = (θ⁻¹ • x) σ
    · by_cases k : x σ = 0 <;> simp [weight, flux, hx.charge σ, k]
    --> σ : Fin W → S  ⊢ ((fun σ => weight θ (flux (∑ y, h.q (σ y)))) * y) σ = y σ
    · by_cases k : y σ = 0 <;> simp [weight, flux, hy.charge σ, k]
  have col : Column _ (h.op W EV v0) := h.column
  --> col : Column h.q (h.op W EV v0)
  have hr := (col.1.mulVec hx).sub hx
  --> hr : Sector h.q 0 ((h.op W EV v0).map fst *ᵥ x - x)
  rw [← e hx hy, ← e hr (((col.1.mulVec hy).add (col.2.mulVec hx)).sub hy)]
  --> ⊢ … ∧ ∀ (p : (Fin W → S) → ℝ), |p ⬝ᵥ ((fun σ => weight θ' (flux (∑ y, h.q (σ y)))) * (x + y))| ≤ l2 p * (C * l2 ((fun σ => weight θ (flux (∑ y, h.q (σ y)))) * ((h.op W EV v0).map fst *ᵥ x - x + …)))
  refine ⟨?_, fun p => abs_dot_le le_rfl ((H.resolvent s hW (by simp) easy hx hy bx by' (.inr rfl)).trans (k ..))⟩
  --> ⊢ l2 x ≤ C / θ * θ' * l2 ((h.op W EV v0).map fst *ᵥ x - x)
  have a := H.resolvent (f := 0) (fun x r a b c => s x r a b fun σ k => (c σ k).imp_left fun k => ⟨k.1, k.2.1, k.2.2.trans zero_le_one⟩)
    hW (by simp) easy hx .zero bx rfl (.inl rfl)
  --> a : l2 ((fun σ => weight θ' (flux (∑ y, h.q (σ y)))) * (x + 0)) ≤ C * l2 ((fun σ => weight θ (flux (∑ y, h.q (σ y)))) * ((fun x => if H.live 0 x then 1 else 0) * ((h.op W EV v0).map fst *ᵥ x - x + ((h.op W EV v0).map fst *ᵥ 0 + (h.op W EV v0).map snd *ᵥ x - 0))))
  replace a := a.trans ((k 0 _ ((h.op W EV v0).map fst *ᵥ x - x + 0)).trans_eq' (congrArg (C * l2 ·) (congrArg _ (funext fun σ => by
    --> σ : Fin W → S
    --> ⊢ ((fun σ => if H.live 0 σ then 1 else 0) * ((h.op W EV v0).map fst *ᵥ x - x + 0)) σ = ((fun x => if H.live 0 x then 1 else 0) * ((h.op W EV v0).map fst *ᵥ x - x + ((h.op W EV v0).map fst *ᵥ 0 + (h.op W EV v0).map snd *ᵥ x - 0))) σ
    simp only [Pi.mul_apply]; split_ifs with b
    --> b : H.live 0 σ  ⊢ 1 * … σ = 1 * … σ
    · simp [not_not.1 (mt ((col.2.mulVec hx rfl).charge σ) fun e => by simpa [e, flux] using b.2.2)]
    --> b : ¬H.live 0 σ  ⊢ 0 * … σ = 0 * … σ
    · simp))))
  --> a : … ≤ C * l2 (… * ((h.op W EV v0).map fst *ᵥ x - x + 0))
  have l {θ : ℝ} (h : 0 < θ) (x : (Fin W → S) → ℝ) : l2 (θ⁻¹ • x) = l2 x / θ := by simp [l2_eq, norm_smul, abs_of_pos h, inv_mul_eq_div]
  rwa [e hx .zero, e hr .zero, add_zero, add_zero, l hW.2.1.1, l hW.2.1.2, div_le_iff₀ hW.2.1.2, ← mul_comm_div, mul_right_comm] at a
end Hat
end
end Gap
end

section -- Net.Renewal
/-! Renewal equations for matrix elements give exact solutions of the eigenvector equations. -/

namespace Net
open Finset

def Renews (a C H : ℕ → ℝ) : Prop := ∀ n, H n = C n + ∑ p ∈ antidiagonal n, a p.1 * H p.2

def Renewal (u B : ℕ → ℝ) (η c l : ℝ) : Prop := ∃ a C D : ℕ → ℝ, HasSum a (1 + η) ∧
  HasSum (fun n => C (n + 1) - C n) (c - C 0) ∧ HasSum D l ∧ Renews a D u ∧ Renews a C B

theorem Renews.eq {a u C H} (hu : Renews a (if · = 0 then 1 else 0) u) (h : Renews a C H) (n : ℕ) :
    H n = ∑ k ∈ range (n + 1), C k * u (n - k) := by
  have e {C H} (h : Renews a C H) : PowerSeries.mk H = .mk C + .mk a * .mk H := by ext n; /-> ⊢ (PowerSeries.coeff n) (PowerSeries.mk H) = (PowerSeries.coeff n) (PowerSeries.mk C + PowerSeries.mk a * PowerSeries.mk H) -/ simp [PowerSeries.coeff_mul, h n]
  have one : PowerSeries.mk (if · = 0 then (1 : ℝ) else 0) = 1 := by ext; /-> ⊢ (PowerSeries.coeff n✝) (PowerSeries.mk fun x => if x = 0 then 1 else 0) = (PowerSeries.coeff n✝) 1 -/ simp
  simpa [PowerSeries.coeff_mul, Nat.sum_antidiagonal_eq_sum_range_succ_mk] using congrArg (PowerSeries.coeff n)
    (show PowerSeries.mk H = .mk C * .mk u by linear_combination .mk u * e h - .mk H * (e hu + one))

variable {V : Type*} [AddCommGroup V] [Module ℝ V] [FiniteDimensional ℝ V] {M : Module.End ℝ V} {f g : V →ₗ[ℝ] ℝ}
  {u v : V} {η c l : ℝ}

theorem Renewal.solve (h : Renewal (fun n => g ((M ^ n) u)) (fun n => g ((M ^ n) v)) η c l) (H : Submodule ℝ V)
    (hM : ∀ x ∈ H, M x ∈ H) (hu : u ∈ H) (hv : v ∈ H) (hf : ∀ n : ℕ, f ((M ^ n) u) = 0 ∧ f ((M ^ n) v) = 1)
    (b0 b1 : V →ₗ[ℝ] ℝ) (inj : ∀ x ∈ H, ∀ t : ℝ, M x - x = t • u → b0 x = 0 → b1 x = 0 → x = 0 ∧ t = 0) (s0 s1 : ℝ) :
    ∃ x ∈ H, ∃ t, t * l = c * f x + η * g x ∧ M x - x = t • u ∧ b0 x = s0 ∧ b1 x = s1 := by
  obtain ⟨a, C, D, ha, hC, hD, eu, ev⟩ := h
  --> a C D : ℕ → ℝ;  ha : HasSum a (1 + η);  hC : HasSum (fun n => C (n + 1) - C n) (c - C 0)
  --> hD : HasSum D l;  eu : Renews a D fun n => g ((M ^ n) u);  ev : Renews a C fun n => g ((M ^ n) v)
  have f0 : f u = 0 ∧ f v = 1 := hf 0
  obtain ⟨κ, hκ⟩ : ∃ κ : ℕ → _, ∀ n, κ n = g ∘ₗ M ^ n - ∑ p ∈ antidiagonal n, a p.1 • g ∘ₗ M ^ p.2 - C n • f := ⟨_, fun _ => rfl⟩
  --> κ : ℕ → V →ₗ[ℝ] ℝ
  --> hκ : ∀ (n : ℕ), κ n = g ∘ₗ M ^ n - ∑ p ∈ HasAntidiagonal.antidiagonal n, a p.1 • g ∘ₗ M ^ p.2 - C n • f
  have one : HasSum (κ · u) l := hD.congr_fun fun n => by simp [hκ, eu n, f0]
  have zero (n) : κ n v = 0 := by simp [hκ, ev n, f0]
  have inv {x r} (k : HasSum (κ · x) r) (e : f (M x) = f x) : HasSum (κ · (M x)) (r + (c * f x + η * g x)) := by
    convert! ((hasSum_nat_add_iff' 1).2 k).add ((hC.mul_right (f x)).add (((hasSum_nat_add_iff' 1).2 ha).mul_right (g x)))
      using 1 <;> simp [hκ, Nat.sum_antidiagonal_succ', pow_succ, e] <;> [(ext; ring); ring]
  let K : Submodule ℝ V :=
    { carrier := {x | x ∈ H ∧ Summable (κ · x) ∧ ∀ n : ℕ, f ((M ^ n) x) = f x}
      zero_mem' := by simp
      add_mem' := fun a b => ⟨H.add_mem a.1 b.1, by simpa [a.2.2, b.2.2] using a.2.1.add b.2.1⟩
      smul_mem' := fun c x a => ⟨H.smul_mem c a.1, by simpa [a.2.2] using a.2.1.mul_left c⟩ }
  let v' : K := ⟨v, hv, by simp [zero, hf, f0]⟩
  let u' : K := ⟨u, hu, ⟨_, one⟩, by simp [hf, f0]⟩
  let N : K →ₗ[ℝ] K := M.restrict fun x hx => ⟨hM x hx.1, ⟨_, inv hx.2.1.hasSum (hx.2.2 1)⟩, fun n => (hx.2.2 (n + 1)).trans (hx.2.2 1).symm⟩
  let L : K × ℝ →ₗ[ℝ] K × ℝ := .prod (.coprod (N - .id + (b0 ∘ₗ K.subtype).smulRight v') (.smulRight .id (-u'))) (b1 ∘ₗ K.subtype ∘ₗ .fst ..)
  have key (x : K) (t s0 s1 : ℝ) (e : L (x, t) = (s0 • v', s1)) : M x - x = t • u ∧ b0 x = s0 ∧ b1 x = s1 := by
    have k : M x - x + b0 x • v + t • -u = s0 • v := congrArg (·.1.1) e
    have a : b0 x = s0 := by simpa [show f (M x) = f x from x.2.2.2 1, f0] using congrArg f k
    exact ⟨by linear_combination (norm := module) k - a • v, a, congrArg (·.2) e⟩
  obtain ⟨⟨x, t⟩, e⟩ := L.surjective_of_injective ((injective_iff_map_eq_zero L).2 fun (x, t) e => by
    --> x✝ : ↥K × ℝ;  x : ↥K;  t : ℝ;  e : L (x, t) = 0  ⊢ (x, t) = 0
    have k := key x t 0 0 (by rw [e, zero_smul]; /-> ⊢ 0 = (0, 0) -/ rfl)
    --> k : M ↑x - ↑x = t • u ∧ b0 ↑x = 0 ∧ b1 ↑x = 0
    simpa using inj x x.2.1 t k.1 k.2.1 k.2.2) (s0 • v', s1)
  --> x : ↥K;  t : ℝ;  e : L (x, t) = (s0 • v', s1)
  replace e := key _ _ _ _ e
  --> e : M ↑x - ↑x = t • u ∧ b0 ↑x = s0 ∧ b1 ↑x = s1
  have k := x.2.2.1.hasSum
  --> k : HasSum (fun x_1 => (κ x_1) ↑x) (∑' (b : ℕ), (κ b) ↑x)
  refine ⟨x, x.2.1, t, ?_, e⟩
  --> ⊢ t * l = c * f ↑x + η * g ↑x
  simpa using (one.mul_left t).unique (((inv k (x.2.2.2 1)).sub k).congr_fun fun n => by simp [← map_sub, e.1])

end Net
end

section -- Net.Bounds
/-! (R), (Q), (G) and the normalisation (N) locate `value`. In a good frame the norm of a raw word is exponentially large,
so (N) first applies a thin column, which makes it nearly the dressed vacuum. -/

namespace Net
open Matrix Finset TrivSqZeroExt
noncomputable section

variable {S : Type*} {EH EV : Finset Edge} {W : ℕ}

def one (b y : Fin W) : Edge := (if y = b then 2 else 0, 0)

def ket (J : S → Edge → ℝ) (a : Fin W → Edge) (σ : Fin W → S) : ℝ := ∏ y, J (σ y) (a y)

/-- A site that is left at most once to the east, at most once to the west, and never vertically. -/
def thin (w e : Edge) : ℝ := if e.1 ≤ 2 ∧ w.2 ≤ 2 then site w e 0 0 else 0

def via (EH : Finset Edge) (J : S → Edge → ℝ) (t : Edge → Edge → ℝ) (i : S) (a : Edge) : ℝ := ∑ b : EH, J i b * t b a

theorem ket_via (J : S → Edge → ℝ) (t a) : ket (via EH J t) a = tensorPow W EH J *ᵥ ket (t ·.1) a := by
  ext; simp only [ket, via, Fintype.prod_sum, prod_mul_distrib]; /-> x✝ : Fin W → S  ⊢ ∑ x, (∏ x_1, J (x✝ x_1) ↑(x x_1)) * ∏ x_1, t (↑(x x_1)) (a x_1) = (tensorPow W EH J *ᵥ ket (fun x => t ↑x) a) x✝ -/ rfl

variable [Fintype S] [NeZero W] {F P : (Fin W → S) → 𝔻} {h : Frame EH S}
  {v0 ε ε' d q n0 e0 n1 e1 f u0 u1 u2 r0 r1 p0 p1 θ θ' C : ℝ} {w w' : (Fin W → S) → ℝ}

/-- The link to the walk, which `Walk.pole` proves. -/
def Pole (W : ℕ) [NeZero W] (EH EV : Finset Edge) (v0 ε ε' : ℝ) : Prop :=
  ∃ (z e : Fin W → EH) (η c l : ℝ), (∀ y, (z y).1 = 0) ∧ (e · |>.1) = one 0 ∧ |η| ≤ ε ∧ |l| ≤ 0.657 ∧
    |value - v0 * (1 + c)| ≤ ε' + (|c| + ε') ^ 2 ∧ (∀ n : ℕ, ∑ σ, ket (flip thin ·.1) 0 σ * ((raw W EH EV v0 ^ n) σ z).fst = 1) ∧
    Renewal (fun n => ∑ σ, ∑ b, ((raw W EH EV v0 ^ n) e σ).fst * ket (thin ·.1) (one b) σ) (fun n => ((raw W EH EV v0 ^ n) e z).snd) η c l

structure FactN (h : Frame EH S) (P F : (Fin W → S) → 𝔻) (n0 e0 n1 e1 f u0 u1 u2 : ℝ) : Prop where
  empty : |ket (via EH h.J' (flip thin)) 0 ⬝ᵥ (F · |>.fst) - n0| ≤ e0
  past : |(∑ b, ket (via EH h.J thin) (one b)) ⬝ᵥ (P · |>.fst) - n1| ≤ e1
  future : |ket h.J' (one 0) ⬝ᵥ (F · |>.snd)| ≤ f
  size0 : l2 (ket (W := W) (via EH h.J' (flip thin)) 0) ≤ u0
  size1 : l2 (∑ b : Fin W, ket (via EH h.J thin) (one b)) ≤ u1
  size2 : l2 (ket h.J' (one (0 : Fin W))) ≤ u2

theorem source_sector : Sector (fun a : EH => charge a) (1, 0) (∑ b : Fin W, ket (thin ·.1) (one b)) := by
  constructor <;> simp only [Finset.sum_apply]
  --> ⊢ ∀ (σ : Fin W → ↥EH), (∑ c, ket (fun x => thin ↑x) (one c) fun y => σ (y + 1)) = ∑ c, ket (fun x => thin ↑x) (one c) σ
  · exact fun σ => Fintype.sum_equiv (.addRight 1) _ _ fun b => Fintype.prod_equiv (.addRight 1) _ _ (by simp [one])
  --> ⊢ ∀ (σ : Fin W → ↥EH), ∑ c, ket (fun x => thin ↑x) (one c) σ ≠ 0 → ∑ y, charge ↑(σ y) = (1, 0)
  intro σ k
  --> σ : Fin W → ↥EH;  k : ∑ c, ket (fun x => thin ↑x) (one c) σ ≠ 0
  obtain ⟨b, -, k⟩ := exists_ne_zero_of_sum_ne_zero k
  --> b : Fin W;  k : ket (fun x => thin ↑x) (one b) σ ≠ 0
  rw [sum_congr rfl fun y hy => add_right_cancel ((site_charge (ite_ne_right_iff.1 (prod_ne_zero_iff.1 k y hy)).2).trans (add_comm ..)),
    sum_eq_single b] <;> simp +contextual [one, charge]

theorem Pole.solve (p : Pole W EH EV v0 ε ε') (h : Frame EH S) : ∃ c, |value - v0 * (1 + c)| ≤ ε' + (|c| + ε') ^ 2 ∧ 0 ≤ ε ∧
    let s (t : ℝ) := Solves h.q (h.op W EV v0) (t • ∑ b, ket (via EH h.J thin) (one b))
    ∀ b0 b1, (∀ t x y, s t x y → b0 ⬝ᵥ x = 0 → b1 ⬝ᵥ y = 0 → x = 0 ∧ y = 0 ∧ t = 0) → ∀ a b, ∃ t x y, s t x y ∧
      |c| * |ket (via EH h.J' (flip thin)) 0 ⬝ᵥ x| ≤ |t| * 0.657 + ε * |ket h.J' (one 0) ⬝ᵥ y| ∧ b0 ⬝ᵥ x = a ∧ b1 ⬝ᵥ y = b := by
  obtain ⟨z, e, η, c, l, hz, he, hη, hl, hc, vac, r⟩ := p
  --> z e : Fin W → ↥EH;  η c l : ℝ;  hz : ∀ (y : Fin W), ↑(z y) = 0;  he : (fun x => ↑(e x)) = one 0
  --> hη : |η| ≤ ε;  hl : |l| ≤ 0.657;  hc : |value - v0 * (1 + c)| ≤ ε' + (|c| + ε') ^ 2
  --> vac : ∀ (n : ℕ), ∑ σ, ket (fun x => flip thin ↑x) 0 σ * fst ((raw W EH EV v0 ^ n) σ z) = 1
  --> r : Renewal (fun n => ∑ σ, ∑ b, fst ((raw W EH EV v0 ^ n) e σ) * ket (fun x => thin ↑x) (one b) σ) (fun n => snd ((raw W EH EV v0 ^ n) e z)) η c l
  refine ⟨c, hc, (abs_nonneg _).trans hη, ?_⟩
  --> ⊢ let s := fun t => Solves h.q (h.op W EV v0) (t • ∑ b, ket (via EH h.J thin) (one b)); ∀ (b0 b1 : (Fin W → S) → ℝ), (∀ (t : ℝ) (x y : (Fin W → S) → ℝ), s t x y → b0 ⬝ᵥ x = 0 → b1 ⬝ᵥ y = 0 → x = 0 ∧ y = 0 ∧ t = 0) → ∀ (a b : ℝ), ∃ t x y, s t x y ∧ |c| * |ket (via EH h.J' (flip thin)) 0 ⬝ᵥ x| ≤ |t| * 0.657 + ε * |ket h.J' (one 0) ⬝ᵥ y| ∧ b0 ⬝ᵥ x = a ∧ b1 ⬝ᵥ y = b
  simp only [ket_via, ← mulVec_sum, ← mul_sum, ← Finset.sum_apply] at r ⊢
  --> r : Renewal (fun n => ∑ x, fst ((raw W EH EV v0 ^ n) e x) * (∑ c, ket (fun x => thin ↑x) (one c)) x) … η c l
  --> ⊢ ∀ (b0 b1 : (Fin W → S) → ℝ), (∀ (t : ℝ) (x y : (Fin W → S) → ℝ), Solves h.q (h.op W EV v0) (t • tensorPow W EH h.J *ᵥ ∑ i, ket (fun x => thin ↑x) (one i)) x y → …) → ∀ (a b : ℝ), ∃ t x y, Solves h.q (h.op W EV v0) (t • tensorPow W EH h.J *ᵥ ∑ i, ket (fun x => thin ↑x) (one i)) x y ∧ |c| * |tensorPow W EH h.J' *ᵥ ket (fun x => flip thin ↑x) 0 ⬝ᵥ x| ≤ … ∧ b0 ⬝ᵥ x = a ∧ b1 ⬝ᵥ y = b
  have hu := source_sector (W := W) (EH := EH)
  --> hu : Sector (fun a => charge ↑a) (1, 0) (∑ b, ket (fun x => thin ↑x) (one b))
  generalize ∑ b : Fin W, ket (S := EH) (thin ·.1) (one b) = u, ket (W := W) (S := EH) (flip thin ·.1) 0 = g at hu r vac ⊢
  --> u g : (Fin W → ↥EH) → ℝ;  hu : Sector (fun a => charge ↑a) (1, 0) u
  --> r : Renewal (fun n => ∑ x, fst ((raw W EH EV v0 ^ n) e x) * u x) (fun n => snd ((raw W EH EV v0 ^ n) e z)) η c l
  --> vac : ∀ (n : ℕ), ∑ σ, g σ * fst ((raw W EH EV v0 ^ n) σ z) = 1
  --> ⊢ ∀ (b0 b1 : (Fin W → S) → ℝ), (∀ (t : ℝ) (x y : (Fin W → S) → ℝ), Solves h.q (h.op W EV v0) (t • tensorPow W EH h.J *ᵥ u) x y → …) → ∀ (a b : ℝ), ∃ t x y, Solves h.q (h.op W EV v0) (t • tensorPow W EH h.J *ᵥ u) x y ∧ |c| * |tensorPow W EH h.J' *ᵥ g ⬝ᵥ x| ≤ … ∧ b0 ⬝ᵥ x = a ∧ b1 ⬝ᵥ y = b
  intro b0 b1 inj a b
  --> b0 b1 : (Fin W → S) → ℝ
  --> inj : ∀ (t : ℝ) (x y : (Fin W → S) → ℝ), Solves h.q (h.op W EV v0) (t • tensorPow W EH h.J *ᵥ u) x y → b0 ⬝ᵥ x = 0 → b1 ⬝ᵥ y = 0 → x = 0 ∧ y = 0 ∧ t = 0
  --> a b : ℝ
  set J := tensorPow W EH h.J
  --> ⊢ ∃ t x y, Solves h.q (h.op W EV v0) (t • J *ᵥ u) x y ∧ …
  let H : Submodule ℝ ((Fin W → EH) → 𝔻) :=
    ⟨⟨⟨{x | Trial (fun a : EH => charge a) 0 (1, 0) x}, fun a b => ⟨(a.1.add b.1 :), (a.2.add b.2 :)⟩⟩, .zero, .zero⟩,
      fun c _ a => ⟨a.1.smul c, a.2.smul c⟩⟩
  have : FiniteDimensional ℝ 𝔻 := inferInstanceAs (FiniteDimensional ℝ (ℝ × ℝ))
  have out (x) : (tensorPow W EH h.J')ᵀ *ᵥ J *ᵥ x = x := by simp [J, h.tensorPow_inv]
  have k {x} {t : ℝ} (hx : x ∈ H) (eq : raw W EH EV v0 *ᵥ x - x = t • fun σ => dual 0 (u σ)) :
      Solves h.q (h.op W EV v0) (t • J *ᵥ u) (J *ᵥ (x · |>.fst)) (J *ᵥ (x · |>.snd)) := by
    refine ⟨(h.equivariant (.inl rfl)).mulVec hx.1, (h.equivariant (.inl rfl)).mulVec hx.2, ?_⟩
    --> ⊢ (((h.op W EV v0).map fst *ᵥ J *ᵥ fun x_1 => fst (x x_1)) - J *ᵥ fun x_1 => fst (x x_1)) = 0 ∧ ((((h.op W EV v0).map fst *ᵥ J *ᵥ fun x_1 => snd (x x_1)) + (h.op W EV v0).map snd *ᵥ J *ᵥ fun x_1 => fst (x x_1)) - J *ᵥ fun x_1 => snd (x x_1)) = t • J *ᵥ u
    have t {f : 𝔻 → ℝ} (hf : f = fst ∨ f = snd) (x) : (h.op W EV v0).map f *ᵥ J *ᵥ x = J *ᵥ (raw W EH EV v0).map f *ᵥ x := by
      simp [h.op_map hf, J, Matrix.mul_assoc, h.tensorPow_inv]
    --> ⊢ … ∧ … = t✝ • J *ᵥ u
    simp only [← mulVec_zero J, t (.inl rfl), t (.inr rfl), ← mulVec_add, ← mulVec_sub, ← mulVec_smul]
    --> ⊢ J *ᵥ (((raw W EH EV v0).map fst *ᵥ fun x_1 => fst (x x_1)) - fun x_1 => fst (x x_1)) = J *ᵥ 0 ∧ J *ᵥ ((((raw W EH EV v0).map fst *ᵥ fun x_1 => snd (x x_1)) + (raw W EH EV v0).map snd *ᵥ fun x_1 => fst (x x_1)) - fun x_1 => snd (x x_1)) = J *ᵥ t✝ • u
    constructor <;> congr 1 <;> funext σ
    --> σ : Fin W → ↥EH
    --> ⊢ (((raw W EH EV v0).map fst *ᵥ fun x_1 => fst (x x_1)) - fun x_1 => fst (x x_1)) σ = 0 σ
    · simpa [fst_mulVec] using congr(fst ($eq σ))
    --> σ : Fin W → ↥EH  ⊢ … σ = (t✝ • u) σ
    · simpa [snd_mulVec] using congr(snd ($eq σ))
  let M := (raw W EH EV v0).mulVecLin.restrictScalars ℝ
  let f := (fstHom ℝ ℝ ℝ).toLinearMap.compLeft (Fin W → EH)
  have pow (n : ℕ) (x) : (M ^ n) x = raw W EH EV v0 ^ n *ᵥ x := by clear * -; induction n <;> simp [pow_succ', M, *]
  obtain ⟨x, hx, t, ht, eq, ab⟩ := Renewal.solve (M := M) (u := fun σ => dual 0 (u σ)) (v := Pi.single z 1) (η := η) (c := c) (l := l)
    (f := dotProductBilin ℝ ℝ g ∘ₗ f) (g := sndHom ℝ ℝ ∘ₗ .proj e)
    (by simpa [pow, ↓mulVec_single, snd_sum, mulVec, dotProduct] using r) H (fun _ => raw_column.mulVec) ⟨.zero, hu⟩
    (have a : Sector (charge ·.1) 0 (Pi.single z (1 : 𝔻)) := ⟨fun σ => by
      --> σ : Fin W → ↥EH  ⊢ (Pi.single z 1 fun y => σ (y + 1)) = Pi.single z 1 σ
      simp only [Pi.single_apply, funext_iff]
      --> ⊢ (if ∀ (x : Fin W), σ (x + 1) = z x then 1 else 0) = if ∀ (x : Fin W), σ x = z x then 1 else 0
      exact if_congr ((Equiv.addRight 1).forall_congr (by simp [Subtype.ext_iff, hz])) rfl rfl,
        by simp [Pi.single_apply, hz, charge, Prod.mk_zero_zero]⟩; ⟨a.map fst rfl, by simpa [Pi.single_apply, apply_ite snd] using! Sector.zero⟩)
    (by simp [pow, f, ↓mulVec_single, mulVec, dotProduct, vac])
    (dotProductBilin ℝ ℝ b0 ∘ₗ J.mulVecLin ∘ₗ f) (dotProductBilin ℝ ℝ b1 ∘ₗ J.mulVecLin ∘ₗ (sndHom ℝ ℝ).compLeft _) (fun x hx t eq a b => by
      --> x : (Fin W → ↥EH) → 𝔻;  hx : x ∈ H;  t : ℝ;  eq : M x - x = t • fun σ => dual 0 (u σ)
      --> a : ((dotProductBilin ℝ ℝ) b0 ∘ₗ J.mulVecLin ∘ₗ f) x = 0
      --> b : ((dotProductBilin ℝ ℝ) b1 ∘ₗ J.mulVecLin ∘ₗ (sndHom ℝ ℝ).compLeft (Fin W → ↥EH)) x = 0
      --> ⊢ x = 0 ∧ t = 0
      have k := inj _ _ _ (k hx eq) a b
      --> k : (J *ᵥ fun x_1 => fst (x x_1)) = 0 ∧ (J *ᵥ fun x_1 => snd (x x_1)) = 0 ∧ t = 0
      refine ⟨?_, k.2.2⟩
      --> ⊢ x = 0
      ext σ <;> [rw [← congrFun (out (x · |>.fst))]; rw [← congrFun (out (x · |>.snd))]] <;> simp [k]) a b
  --> x : (Fin W → ↥EH) → 𝔻;  hx : x ∈ H;  t : ℝ
  --> ht : t * l = c * ((dotProductBilin ℝ ℝ) g ∘ₗ f) x + η * (sndHom ℝ ℝ ∘ₗ LinearMap.proj e) x
  --> eq : M x - x = t • fun σ => dual 0 (u σ)
  --> ab : ((dotProductBilin ℝ ℝ) b0 ∘ₗ J.mulVecLin ∘ₗ f) x = a ∧ ((dotProductBilin ℝ ℝ) b1 ∘ₗ J.mulVecLin ∘ₗ (sndHom ℝ ℝ).compLeft (Fin W → ↥EH)) x = b
  refine ⟨_, _, _, k hx eq, ?_, ab⟩
  --> ⊢ |c| * |tensorPow W EH h.J' *ᵥ g ⬝ᵥ J *ᵥ fun x_1 => fst (x x_1)| ≤ |t| * 0.657 + ε * |ket h.J' (one 0) ⬝ᵥ J *ᵥ fun x_1 => snd (x x_1)|
  grw [dotProduct_comm, dotProduct_mulVec, ← mulVec_transpose, out, dotProduct_comm, ← he,
    show ket h.J' (e ·) ⬝ᵥ _ = _ from congrFun (out _) e, ← hη, ← hl, ← abs_mul, ← abs_mul, ← abs_mul, ← abs_sub, ht]
  --> ⊢ |c * g ⬝ᵥ fun x_1 => fst (x x_1)| ≤ |c * ((dotProductBilin ℝ ℝ) g ∘ₗ f) x + η * (sndHom ℝ ℝ ∘ₗ LinearMap.proj e) x - η * snd (x e)|
  exact (congrArg abs (add_sub_cancel_right ..)).ge

/-- `τ` bounds the source of the exact solution, and `e` is about `|value / v0 - 1|`. -/
theorem bounds (r p τ e : ℝ) {L U : ℝ} (pole : Pole W EH EV v0 ε ε') (hF : Trial h.q 0 (1, 0) F) (hP : Trial h.q (1, 0) 0 P)
    (G : Gapped h.q (h.op W EV v0) w w' θ θ' C) (R : FactR (h.op W EV v0) F w r0 r1) (R' : FactR (h.op W EV v0)ᵀ P w' p0 p1)
    (Q : FactQ (h.op W EV v0) P F d q) (N : FactN h P F n0 e0 n1 e1 f u0 u1 u2)
    (num : ((θ' ≠ 0 ∧ 0 ≤ C / θ * θ') ∧ 0 ≤ C) ∧ √(θ⁻¹ ^ 2 * r0 ^ 2 + r1 ^ 2) ≤ r ∧ √(θ' ^ 2 * p1 ^ 2 + p0 ^ 2) ≤ p ∧ 0 ≤ v0 ∧ 0 ≤ ε' ∧
      let m0 := n0 - e0 - u0 * (C / θ * θ' * r0); let m1 := n1 - e1 - p * C * u1
      0 < m0 ∧ 0 < m1 ∧ |d| + q + p * C * r ≤ τ * m1 ∧ τ * 0.657 + ε * (f + u2 * (C * (r + τ * u1))) ≤ e * m0 ∧
      v0 * e + ε' + (e + ε') ^ 2 ≤ min (v0 - L) (U - v0)) : Lower L ∧ Upper U := by
  obtain ⟨hC, hr, hp, v, ε0, m0, m1, hτ, he, fin⟩ := num
  --> hC : (θ' ≠ 0 ∧ 0 ≤ C / θ * θ') ∧ 0 ≤ C;  hr : √(θ⁻¹ ^ 2 * r0 ^ 2 + r1 ^ 2) ≤ r
  --> hp : √(θ' ^ 2 * p1 ^ 2 + p0 ^ 2) ≤ p;  v : 0 ≤ v0;  ε0 : 0 ≤ ε'
  --> m0 : 0 < n0 - e0 - u0 * (C / θ * θ' * r0);  m1 : 0 < n1 - e1 - p * C * u1
  --> hτ : |d| + q + p * C * r ≤ τ * (n1 - e1 - p * C * u1)
  --> he : τ * 0.657 + ε * (f + u2 * (C * (r + τ * u1))) ≤ e * (n0 - e0 - u0 * (C / θ * θ' * r0))
  --> fin : v0 * e + ε' + (e + ε') ^ 2 ≤ min (v0 - L) (U - v0)
  obtain ⟨c, hc, hε, ex⟩ := pole.solve h
  --> c : ℝ;  hc : |value - v0 * (1 + c)| ≤ ε' + (|c| + ε') ^ 2;  hε : 0 ≤ ε
  --> ex : have s := fun t => Solves h.q (h.op W EV v0) (t • ∑ b, ket (via EH h.J thin) (one b)); ∀ (b0 b1 : (Fin W → S) → ℝ), (∀ (t : ℝ) (x y : (Fin W → S) → ℝ), s t x y → b0 ⬝ᵥ x = 0 → b1 ⬝ᵥ y = 0 → x = 0 ∧ y = 0 ∧ t = 0) → ∀ (a b : ℝ), ∃ t x y, s t x y ∧ |c| * |ket (via EH h.J' (flip thin)) 0 ⬝ᵥ x| ≤ |t| * 0.657 + ε * |ket h.J' (one 0) ⬝ᵥ y| ∧ b0 ⬝ᵥ x = a ∧ b1 ⬝ᵥ y = b
  obtain ⟨b0, b1, G⟩ := G.near hC h.column hP R' hp N.size1
  --> b0 b1 : (Fin W → S) → ℝ
  have past {t Q r : ℝ} (k : |Q - t * (∑ b, ket (via EH h.J thin) (one b)) ⬝ᵥ (P · |>.fst)| ≤ p * (C * (r + |t| * u1))) :
      |t| * (n1 - e1 - p * C * u1) ≤ |Q| + p * C * r := by
    grw [abs_sub_comm, ← abs_sub_abs_le_abs_sub, abs_mul, ← le_abs_self (_ ⬝ᵥ _), ← sub_le_of_abs_sub_le_left N.past] at k; /-> k : |t| * (n1 - e1) - |Q| ≤ p * (C * (r + |t| * u1)) -/ linarith only [k]
  obtain ⟨t, x, y, sol, l, hx, hy⟩ := ex b0 b1 (fun t x y sol a b => by
    --> t : ℝ;  x y : (Fin W → S) → ℝ
    --> sol : (fun t => Solves h.q (h.op W EV v0) (t • ∑ b, ket (via EH h.J thin) (one b))) t x y
    --> a : b0 ⬝ᵥ x = 0;  b : b1 ⬝ᵥ y = 0  ⊢ x = 0 ∧ y = 0 ∧ t = 0
    obtain ⟨⟨a, b⟩, c⟩ := G (F := 0) (r0 := 0) (r1 := 0) (r := 0) sol ⟨.zero, .zero⟩ (by constructor <;> simp [l2]) (by simp) (by simpa) (by simpa)
    --> hc : |value - v0 * (1 + c✝)| ≤ ε' + (|c✝| + ε') ^ 2
    --> ex : have s := …; ∀ (b0 b1 : (Fin W → S) → ℝ), … → ∀ (a b : ℝ), ∃ t x y, s t x y ∧ |c✝| * … ≤ … ∧ b0 ⬝ᵥ x = a ∧ b1 ⬝ᵥ y = b
    --> c : |snd (P ⬝ᵥ (h.op W EV v0 *ᵥ 0 - 0)) - t * (∑ b, ket (via EH h.J thin) (one b)) ⬝ᵥ fun x => fst (P x)| ≤ p * (C * (0 + |t| * u1))
    --> a : l2 ((fun x => fst (0 x)) - x) ≤ C / θ * θ' * 0
    --> b : l2 ((fun x => snd (0 x)) - y) ≤ C * (0 + |t| * u1)
    obtain rfl := abs_nonpos_iff.1 (le_of_mul_le_mul_right ((past c).trans (by simp)) m1)
    --> sol : Solves h.q (h.op W EV v0) (0 • ∑ b, ket (via EH h.J thin) (one b)) x y
    --> c : |snd (P ⬝ᵥ (h.op W EV v0 *ᵥ 0 - 0)) - 0 * …| ≤ p * (C * (0 + |0| * u1))
    --> b : l2 ((fun x => snd (0 x)) - y) ≤ C * (0 + |0| * u1)  ⊢ x = 0 ∧ y = 0 ∧ 0 = 0
    simpa [l2_eq, ← Pi.zero_def] using And.intro a b) _ _
  --> t : ℝ;  x y : (Fin W → S) → ℝ
  --> sol : Solves h.q (h.op W EV v0) (t • ∑ b, ket (via EH h.J thin) (one b)) x y
  --> l : |c| * |ket (via EH h.J' (flip thin)) 0 ⬝ᵥ x| ≤ |t| * 0.657 + ε * |ket h.J' (one 0) ⬝ᵥ y|
  --> hx : b0 ⬝ᵥ x = ?m.799;  hy : b1 ⬝ᵥ y = ?m.800
  obtain ⟨⟨a, b⟩, k⟩ := G sol hF R hr hx hy
  --> hx : b0 ⬝ᵥ x = b0 ⬝ᵥ fun x => fst (F x);  hy : b1 ⬝ᵥ y = b1 ⬝ᵥ fun x => snd (F x)
  --> k : |snd (P ⬝ᵥ (h.op W EV v0 *ᵥ F - F)) - t * (∑ b, ket (via EH h.J thin) (one b)) ⬝ᵥ fun x => fst (P x)| ≤ p * (C * (r + |t| * u1))
  --> a : l2 ((fun x => fst (F x)) - x) ≤ C / θ * θ' * r0
  --> b : l2 ((fun x => snd (F x)) - y) ≤ C * (r + |t| * u1)
  replace k : |t| ≤ τ := le_of_mul_le_mul_right (by linarith only [past k, hτ, (abs_sub_abs_le_abs_sub ..).trans Q]) m1
  replace a := abs_dot_le N.size0 a
  --> a : |ket (via EH h.J' (flip thin)) 0 ⬝ᵥ ((fun x => fst (F x)) - x)| ≤ u0 * (C / θ * θ' * r0)
  replace b := abs_dot_le N.size2 b
  --> b : |ket h.J' (one 0) ⬝ᵥ ((fun x => snd (F x)) - y)| ≤ u2 * (C * (r + |t| * u1))
  rw [dotProduct_sub] at a b
  --> a : |(ket (via EH h.J' (flip thin)) 0 ⬝ᵥ fun x => fst (F x)) - ket (via EH h.J' (flip thin)) 0 ⬝ᵥ x| ≤ u0 * (C / θ * θ' * r0)
  --> b : |(ket h.J' (one 0) ⬝ᵥ fun x => snd (F x)) - ket h.J' (one 0) ⬝ᵥ y| ≤ u2 * (C * (r + |t| * u1))
  have := (l2_nonneg _).trans N.size1; have := (l2_nonneg _).trans N.size2; have := hC.2
  --> this✝¹ : 0 ≤ u1;  this✝ : 0 ≤ u2;  this : 0 ≤ C
  grw [abs_sub_comm, ← abs_sub_abs_le_abs_sub, N.future, k, sub_le_iff_le_add'] at b
  --> b : |ket h.J' (one 0) ⬝ᵥ y| ≤ f + u2 * (C * (r + τ * u1))
  grw [k, b, he, ← le_abs_self (_ ⬝ᵥ _), ← sub_le_of_abs_sub_le_right a, ← sub_le_of_abs_sub_le_left N.empty] at l
  --> l : |c| * (n0 - e0 - u0 * (C / θ * θ' * r0)) ≤ e * (n0 - e0 - u0 * (C / θ * θ' * r0))
  replace l := le_of_mul_le_mul_right l m0
  --> l : |c| ≤ e
  grw [l] at hc
  --> hc : |value - v0 * (1 + c)| ≤ ε' + (e + ε') ^ 2
  rw [abs_le] at hc l
  --> hc : -(ε' + (e + ε') ^ 2) ≤ value - v0 * (1 + c) ∧ value - v0 * (1 + c) ≤ ε' + (e + ε') ^ 2
  --> l : -e ≤ c ∧ c ≤ e
  rw [le_min_iff] at fin
  --> fin : v0 * e + ε' + (e + ε') ^ 2 ≤ v0 - L ∧ v0 * e + ε' + (e + ε') ^ 2 ≤ U - v0
  unfold Lower Upper
  --> ⊢ L ≤ value ∧ value ≤ U
  constructor <;> linarith only [fin.1, fin.2, hc.1, hc.2, mul_le_mul_of_nonneg_left l.1 v, mul_le_mul_of_nonneg_left l.2 v]

end
end Net
end

section -- Net.Kets
/-! (N), from the matrix powers that final/fact.py computes. -/

namespace Net
open Matrix Finset TrivSqZeroExt
noncomputable section

variable {S X Y : Type} {W m n : ℕ} [NeZero W]

def tensor (A : X → S → X → ℝ) (s : S) : Matrix X X ℝ := of fun a b => A a s b

theorem Charged.of_law {A : X → S → X → ℝ} {qS : S → Charge} {qX : X → Charge} {c}
    (h : ∀ a s b, A a s b ≠ 0 → qX a + qS s - qX b = c) : Charged qS qX c (tensor A) :=
  fun s a b k => (add_comm ..).trans (sub_eq_iff_eq_add'.1 (h a s b k))

variable [Fintype S] [Fintype X] [Fintype Y] [DecidableEq X] {EH : Finset Edge} {h : Frame EH S} {J : S → Edge → ℝ}
  {A B : S → Matrix X X ℝ} {j k : S → ℝ} {x y u v : X → X → ℝ}

def letter (A B : S → Matrix X X ℝ) (j : S → ℝ) := dualMat (of fun a b => ∑ s, j s * A s a b) (of fun a b => ∑ s, j s * B s a b)

structure Power (A B : S → Matrix X X ℝ) (j : S → ℝ) (n : ℕ) (x y : X → X → ℝ) : Prop where
  eq : letter A B j ^ n = dualMat (of x) (of y)

theorem Power.add (h : Power A B j m x y) (k : Power A B j n u v) :
    Power A B j (m + n) (fun a c => ∑ b, x a b * u b c) fun a c => ∑ b, x a b * v b c + ∑ b, y a b * u b c :=
  ⟨by rw [pow_add, h.1, k.1, dualMat_mul]; /-> ⊢ dualMat (of x * of u) (of x * of v + of y * of u) = dualMat (of fun a c => ∑ b, x a b * u b c) (of fun a c => ∑ b, x a b * v b c + ∑ b, y a b * u b c) -/ rfl⟩

structure Kets (W : ℕ) [NeZero W] (J : S → Edge → ℝ) (A B : S → Matrix X X ℝ) (z0 z1 s0 s1 : ℝ) : Prop where
  empty : ket J 0 ⬝ᵥ (mps W (dualTen A B) · |>.fst) = z0
  boson : ∀ b, ket J (one b) ⬝ᵥ line W A B = z1
  size0 : ket (W := W) J 0 ⬝ᵥ ket J 0 = s0 ^ W
  size1 : (∀ s, J s (2, 0) * J s (0, 0) = 0) → ∀ b c : Fin W, ket J (one b) ⬝ᵥ ket J (one c) = if b = c then s1 * s0 ^ (W - 1) else 0
  nonneg : 0 ≤ s0

theorem via_eq {t a} {q : S → Charge} {f : S → ℕ → ℕ → ℝ} (hJ : ∀ s, ∀ a ∈ EH, J s a = if q s = charge a then f s a.1 a.2 else 0)
    (hE : cap 2 1 ⊆ EH) (x y z : ℝ) (e : (t, a, x, y, z) ∈ [(flip thin, 0, 100, -60, 60), (thin, 0, 100, 10, 10), (thin, 2, 60, 6, 9)]) (s) :
    via EH J t s (a, 0) = if q s = charge (a, 0) then (x * f s a 0 + y * f s (a + 1) 1 + z * f s (a + 2) 2) / 100 else 0 := by
  simp at e
  --> e : t = flip thin ∧ a = 0 ∧ x = 100 ∧ y = -60 ∧ z = 60 ∨ t = thin ∧ a = 0 ∧ x = 100 ∧ y = 10 ∧ z = 10 ∨ t = thin ∧ a = 2 ∧ x = 60 ∧ y = 6 ∧ z = 9
  have k (b) (h : b ∈ ({(a, 0), (a + 1, 1), (a + 2, 2)} : Finset Edge)) : b ∈ cap 2 1 ∧ charge b = charge (a, 0) := by
    revert b; /-> ⊢ ∀ b ∈ {(a, 0), (a + 1, 1), (a + 2, 2)}, b ∈ cap 2 1 ∧ charge b = charge (a, 0) -/ rcases e with e | e | e <;> rw [e.2.1] <;> decide
  rw [via, sum_coe_sort EH fun b => J s b * t b _, ← sum_subset (fun b h => hE (k b h).1), sum_congr rfl fun b h => by rw [hJ _ _ (hE (k b h).1), (k b h).2]]
  --> ⊢ ∑ b ∈ {(a, 0), (a + 1, 1), (a + 2, 2)}, (if q s = charge (a, 0) then f s b.1 b.2 else 0) * t b (a, 0) = …
  · split_ifs <;> rcases e with e | e | e <;> simp [e, flip, thin, site, exits, share, Fin.sum_univ_four, Fin.prod_univ_four, Problem.laterVisit] <;> ring
  --> ⊢ ∀ x ∈ EH, x ∉ {(a, 0), (a + 1, 1), (a + 2, 2)} → J s x * t x (a, 0) = 0
  rintro ⟨u, v⟩ - h
  --> u v : ℕ;  h : (u, v) ∉ {(a, 0), (a + 1, 1), (a + 2, 2)}  ⊢ J s (u, v) * t (u, v) (a, 0) = 0
  rcases e with e | e | e <;> simp [e, flip, thin, site] at h ⊢ <;> omega

theorem Power.kets (p : Power A B j n x y) (hj : ∀ s, J s (0, 0) = j s) (hk : ∀ s, J s (2, 0) = k s) : Kets (n + 1) J A B (∑ a, ∑ b, (∑ s, j s * A s a b) * x b a)
      (∑ a, ∑ b, (∑ s, k s * A s a b) * y b a + ∑ a, ∑ b, (∑ s, k s * B s a b) * x b a) (∑ s, j s * j s) (∑ s, k s ^ 2) := by
  have d (a : Fin (n + 1) → Edge) :
      ∑ σ, ket J a σ • mps _ (dualTen A B) σ = trace (List.ofFn fun y => letter A B (J · (a y))).prod := by
    have e (j) : letter A B j = ∑ s, algebraMap ℝ 𝔻 (j s) • dualTen A B s := by
      ext <;> simp [letter, dualTen, Matrix.sum_apply, fst_sum, snd_sum]
    simp only [← cyc_eq_trace, e, cyc_sum, cyc_smul]
    --> ⊢ … = ∑ x, (∏ y, (algebraMap ℝ 𝔻) (J (x y) (a y))) * cyc fun y => dualTen A B (x y)
    simp only [ket, mps, Algebra.smul_def, map_prod]
  --> d : ∀ (a : Fin (n + 1) → Edge), ∑ σ, ket J a σ • mps (n + 1) (dualTen A B) σ = (List.ofFn fun y => letter A B fun x => J x (a y)).prod.trace
  have g (a b : Fin (n + 1) → Edge) : ket J a ⬝ᵥ ket J b = ∏ y, ∑ s, J s (a y) * J s (b y) := by
    simp only [Fintype.prod_sum, prod_mul_distrib, ket, dotProduct]
  have l : ∀ s, J s 0 = j s := hj
  have t (k) : trace (letter A B k * letter A B j ^ n) = _ := congrArg trace ((congrArg _ p.1).trans (dualMat_mul ..))
  --> t : ∀ (k : S → ℝ), (letter A B k * letter A B j ^ n).trace = (dualMat ((of fun a b => ∑ s, k s * A s a b) * of x) ((of fun a b => ∑ s, k s * A s a b) * of y + (of fun a b => ∑ s, k s * B s a b) * of x)).trace
  refine ⟨?_, fun b => ?_, by simp [g, l], fun o b c => ?_, sum_nonneg fun _ _ => mul_self_nonneg _⟩
  --> ⊢ (ket J 0 ⬝ᵥ fun x => fst (mps (n + 1) (dualTen A B) x)) = ∑ a, ∑ b, (∑ s, j s * A s a b) * x b a
  · simpa only [trace, fst_sum] using! congrArg fst ((d 0).trans (.trans (by simp [l]) (t j)))
  --> b : Fin (n + 1)  ⊢ ket J (one b) ⬝ᵥ line (n + 1) A B = … + …
  · trans ket J (one 0) ⬝ᵥ line (n + 1) A B
    --> ⊢ ket J (one b) ⬝ᵥ line (n + 1) A B = ket J (one 0) ⬝ᵥ line (n + 1) A B
    · refine ((sum_rotate _ b).symm.trans (sum_congr rfl fun σ _ => congrArg₂ (· * ·) ?_ ?_)).symm
      --> σ : Fin (n + 1) → S;  x✝ : σ ∈ univ  ⊢ (ket J (one 0) fun y => σ (y + b)) = ket J (one b) σ
      exacts [Fintype.prod_equiv (.addRight b) _ _ (by simp [one]), congrArg snd (cyc_rotate (dualTen A B ∘ σ) b)]
    --> ⊢ ket J (one 0) ⬝ᵥ line (n + 1) A B = …
    simp only [← sum_add_distrib (s := univ) (f := fun a => ∑ _, _)]
    --> ⊢ ket J (one 0) ⬝ᵥ line (n + 1) A B = ∑ x_1, (∑ x, (∑ s, k s * A s x_1 x) * y x x_1 + ∑ b, (∑ s, k s * B s x_1 b) * x b x_1)
    simpa only [trace, snd_sum] using! congrArg snd ((d (one 0)).trans (.trans (by simp [one, hj, hk]) (t k)))
  --> o : ∀ (s : S), J s (2, 0) * J s (0, 0) = 0;  b c : Fin (n + 1)
  --> ⊢ ket J (one b) ⬝ᵥ ket J (one c) = if b = c then (∑ s, k s ^ 2) * (∑ s, j s * j s) ^ (n + 1 - 1) else 0
  rw [g]; split_ifs with q
  --> q : b = c
  --> ⊢ ∏ y, ∑ s, J s (one b y) * J s (one c y) = (∑ s, k s ^ 2) * (∑ s, j s * j s) ^ (n + 1 - 1)
  · rw [← Equiv.prod_comp (.addRight b)]; /-> ⊢ ∏ i, ∑ s, J s (one b ((Equiv.addRight b) i)) * J s (one c ((Equiv.addRight b) i)) = … -/ simp [Fin.prod_univ_succ, one, q, hj, hk, sq]
  --> q : ¬b = c  ⊢ ∏ y, ∑ s, J s (one b y) * J s (one c y) = 0
  exact prod_eq_zero (mem_univ b) (by simp [one, q, o])

theorem Frame.orth {q : S → Charge} (h : ∀ s, ∀ a ∈ cap 2 1, q s ≠ charge a → J s a = 0) (s) : J s (2, 0) * J s (0, 0) = 0 :=
  mul_eq_zero.2 ((em' _).imp (h s _ (by decide)) fun e => h s _ (by decide) (by rw [e]; /-> ⊢ charge (2, 0) ≠ charge (0, 0) -/ decide))

theorem factN {A' B' C D : S → Matrix Y Y ℝ} {z0 z1 s0 s1 y0 y1 t0 t1 c g z0' z1' s0' s1' n0 e0 n1 e1 f a e b a' e' b' u0 u1 u2 : ℝ}
    (hE : cap 2 1 ⊆ EH) (F : Kets W (via EH h.J' (flip thin)) A B z0 y1 s0 t1) (E : Kets W h.J' A B y0 z1 t0 s1)
    (P : Kets W (via EH h.J thin) A' B' z0' z1' s0' s1') (h0 : |z0 - n0| ≤ e0) (hf : |z1| ≤ f)
    (ha : |s0 - a| ≤ e) (hc : |t0 - c| ≤ g) (hb : s1 ≤ b ^ 2) (h1 : |z1' - n1| ≤ e1) (ha' : |s0' - a'| ≤ e') (hb' : s1' ≤ b' ^ 2)
    (num : √((e + a) ^ W) ≤ u0 ∧ √(W * (b' ^ 2 * (e' + a') ^ (W - 1))) ≤ u1 ∧ √(b ^ 2 * (g + c) ^ (W - 1)) ≤ u2) :
    FactN h (line W (dualTen A' C) (dualTen B' D)) (mps W (dualTen A B)) n0 e0 (W * n1) (W * e1) f u0 u1 u2 := by
  have l (x : (Fin W → S) → ℝ) : l2 x = √(x ⬝ᵥ x) := by simp only [l2, sq, dotProduct]
  have k {s a e : ℝ} (h : 0 ≤ s) (k : |s - a| ≤ e) (n : ℕ) : s ^ n ≤ (e + a) ^ n :=
    pow_le_pow_left₀ h (sub_le_iff_le_add.1 (le_of_abs_le k)) n
  have s (x : ℝ) : ∑ _ : Fin W, x = W * x := by simp
  --> s : ∀ (x : ℝ), ∑ x_1, x = ↑W * x
  have := E.nonneg; have := P.nonneg
  --> this✝ : 0 ≤ t0;  this : 0 ≤ s0'
  refine ⟨F.empty ▸ h0, ?_, (congrArg abs (E.boson 0)).trans_le hf, ?_, ?_, ?_⟩
  --> ⊢ |((∑ b, ket (via EH h.J thin) (one b)) ⬝ᵥ fun x => fst (line W (dualTen A' C) (dualTen B' D) x)) - ↑W * n1| ≤ ↑W * e1
  · simp only [fst_line, sum_dotProduct, P.boson, s]; /-> ⊢ |↑W * z1' - ↑W * n1| ≤ ↑W * e1 -/ grw [← mul_sub, abs_mul, h1, Nat.abs_cast]
  --> ⊢ l2 (ket (via EH h.J' (flip thin)) 0) ≤ u0
  · grw [l, F.size0, k F.nonneg ha]; /-> ⊢ √((e + a) ^ W) ≤ u0 -/ exact num.1
  --> ⊢ l2 (∑ b, ket (via EH h.J thin) (one b)) ≤ u1
  · have o := P.size1 <| Frame.orth (q := h.q) fun s a _ k => sum_eq_zero fun b _ => mul_eq_zero.2 <| or_iff_not_imp_right.2 fun t =>
      (h.charged _ _ b.2 fun e => k (e.trans (add_right_cancel ((site_charge (ite_ne_right_iff.1 t).2).trans (add_comm ..))))).1
    --> o : ∀ (b c : Fin W), ket (via EH h.J thin) (one b) ⬝ᵥ ket (via EH h.J thin) (one c) = if b = c then s1' * s0' ^ (W - 1) else 0
    simp only [l, sum_dotProduct, dotProduct_sum, o, Fintype.sum_ite_eq', s]; grw [hb', k P.nonneg ha']; /-> ⊢ √(↑W * (b' ^ 2 * (e' + a') ^ (W - 1))) ≤ u1 -/ exact num.2.1
  --> ⊢ l2 (ket h.J' (one 0)) ≤ u2
  · grw [l, E.size1 (Frame.orth fun s a m k => (h.charged s a (hE m) k).2), if_pos rfl, hb, k E.nonneg hc]; /-> ⊢ √(b ^ 2 * (g + c) ^ (W - 1)) ≤ u2 -/ exact num.2.2

end
end Net
end

section -- Probe.Gauss
/-! Box-Muller, and relative entropy in its variational form. -/

namespace Probe
open MeasureTheory ProbabilityTheory Chance Real Set
open scoped ENNReal

noncomputable def gauss (d : Draw) : ℝ := √(-2 * log (uniform d 0)) * cos (π * (2 * uniform d 1 - 1))

@[fun_prop] theorem measurable_gauss : Measurable gauss := by unfold gauss; fun_prop

theorem lintegral_unit {s : Set ℝ} (hs : MeasurableSet s) {f f' g : ℝ → ℝ} (hd : ∀ x, HasDerivAt f (f' x) x)
    (h1 : ∀ x ∈ s, f x ∈ Ioo 0 1 ∧ g (f x) = x) (h2 : ∀ u ∈ Ioo 0 1, g u ∈ s ∧ f (g u) = u) (F : ℝ → ℝ≥0∞) :
    ∫⁻ u in Icc 0 1, F (g u) = ∫⁻ x in s, .ofReal |f' x| * F x := by
  have hb : BijOn f s (Ioo 0 1) := InvOn.bijOn (f' := g) ⟨fun x h => (h1 x h).2, fun x h => (h2 x h).2⟩
    (fun x h => (h1 x h).1) fun x h => (h2 x h).1
  rw [← restrict_Ioo_eq_restrict_Icc, ← hb.image_eq,
    lintegral_image_eq_lintegral_abs_deriv_mul hs (fun x _ => (hd x).hasDerivWithinAt) hb.injOn]
  --> ⊢ ∫⁻ (x : ℝ) in s, ENNReal.ofReal |f' x| * F (g (f x)) = ∫⁻ (x : ℝ) in s, ENNReal.ofReal |f' x| * F x
  exact setLIntegral_congr_fun hs fun x h => by simp only [(h1 x h).2]

theorem law_gauss : MeasurePreserving gauss law (gaussianReal 0 1) := …  -- left out, as it's proved elsewhere

theorem law_gausses {B : Type} [Fintype B] {num : B → ℕ} (h : num.Injective) :
    MeasurePreserving (fun d x => gauss (part d (num x))) law (.pi fun _ => gaussianReal 0 1) := by
  refine ⟨by fun_prop, ?_⟩
  --> ⊢ Measure.map (fun d x => gauss (part d (num x))) law = Measure.pi fun x => gaussianReal 0 1
  rw [(iIndepFun_iff_map_fun_eq_pi_map (f := fun x d => gauss (part d (num x))) (by fun_prop)).1
    ((indep_part.precomp h).comp _ fun _ => measurable_gauss)]
  --> ⊢ (Measure.pi fun i => Measure.map (fun d => gauss (part d (num i))) law) = Measure.pi fun x => gaussianReal 0 1
  exact congrArg _ (funext fun x => (law_gauss.comp (law_part _)).map_eq)

open Matrix in
theorem law_rotated {B : Type} [Fintype B] {num : B → ℕ} (h : num.Injective)
    (b : OrthonormalBasis B ℝ (EuclideanSpace ℝ B)) :
    MeasurePreserving (fun d i => ⇑(b i) ⬝ᵥ fun x => gauss (part d (num x))) law (.pi fun _ => gaussianReal 0 1) := by
  have h1 : MeasurePreserving (MeasurableEquiv.toLp 2 (B → ℝ)) _ _ := ⟨by fun_prop, map_pi_eq_stdGaussian⟩
  --> h1 : MeasurePreserving (⇑(MeasurableEquiv.toLp 2 (B → ℝ))) (Measure.pi fun x => gaussianReal 0 1) (stdGaussian (EuclideanSpace ℝ B))
  have h2 : MeasurePreserving b.repr _ _ := ⟨by fun_prop, stdGaussian_map b.repr⟩
  --> h2 : MeasurePreserving (⇑b.repr) (stdGaussian (EuclideanSpace ℝ B)) (stdGaussian (EuclideanSpace ℝ B))
  convert h1.symm.comp (h2.comp (h1.comp (law_gausses h))) using 1
  --> ⊢ … = ⇑(MeasurableEquiv.toLp 2 (B → ℝ)).symm ∘ ⇑b.repr ∘ ⇑(MeasurableEquiv.toLp 2 (B → ℝ)) ∘ fun d x => gauss (part d (num x))
  ext d i
  --> d : Draw;  i : B  ⊢ ((b i).ofLp ⬝ᵥ fun x => gauss (part d (num x))) = (… ∘ …) d i
  simp [b.repr_apply_apply, EuclideanSpace.inner_eq_star_dotProduct, dotProduct_comm]

variable {Ω : Type} [MeasurableSpace Ω] {ν : Measure Ω} {D : Ω → Draw} {ℓ : ℝ}

/-- The logarithm of an e-variable. -/
def Fair (ν : Measure Ω) (f : Ω → ℝ) : Prop := Measurable f ∧ ∫⁻ d, .ofReal (exp (f d)) ∂ν ≤ 1

theorem Fair.comp {Ω' : Type} [MeasurableSpace Ω'] {μ : Measure Ω'} {f : Ω → ℝ} {g : Ω' → Ω} (h : Fair ν f)
    (hg : MeasurePreserving g μ ν) : Fair μ fun d => f (g d) :=
  ⟨h.1.comp hg.measurable, (hg.lintegral_comp h.1.exp.ennreal_ofReal).trans_le h.2⟩

theorem Fair.sum {ι : Type} {f : ι → Ω → ℝ} (h : ∀ i, Fair ν (f i)) (hi : iIndepFun f ν) (s : Finset ι) :
    Fair ν fun d => ∑ i ∈ s, f i d := by
  refine ⟨s.measurable_sum fun i _ => (h i).1, ?_⟩
  --> ⊢ ∫⁻ (d : Ω), ENNReal.ofReal (rexp ((fun d => ∑ i ∈ s, f i d) d)) ∂ν ≤ 1
  simp only [exp_sum, ENNReal.ofReal_prod_of_nonneg fun _ _ => exp_nonneg _]
  --> ⊢ ∫⁻ (d : Ω), ∏ i ∈ s, ENNReal.ofReal (rexp (f i d)) ∂ν ≤ 1
  rw [lintegral_prod_eq_prod_lintegral_of_indepFun _ (fun i d => .ofReal (exp (f i d)))
    (hi.comp _ fun _ => measurable_exp.ennreal_ofReal) fun i => (h i).1.exp.ennreal_ofReal]
  --> ⊢ ∏ i ∈ s, ∫⁻ (ω : Ω), ENNReal.ofReal (rexp (f i ω)) ∂ν ≤ 1
  exact Finset.prod_le_one' fun i _ => (h i).2

theorem fair_gauss (μ : ℝ) {v : ℝ} (hv : 0 < v) :
    Fair (gaussianReal 0 1) fun x => (x * x - (x - μ) ^ 2 / v - log v) / 2 := by
  lift v to NNReal using hv.le
  --> v : NNReal;  hv : 0 < ↑v  ⊢ Fair (gaussianReal 0 1) fun x => (x * x - (x - μ) ^ 2 / ↑v - log ↑v) / 2
  refine ⟨by fun_prop, (Eq.trans ?_ (lintegral_gaussianPDF_eq_one μ (v := v) (ne_of_gt hv))).le⟩
  --> ⊢ ∫⁻ (d : ℝ), ENNReal.ofReal (rexp ((fun x => …) d)) ∂gaussianReal 0 1 = ∫⁻ (x : ℝ), gaussianPDF μ v x
  rw [gaussianReal_of_var_ne_zero _ one_ne_zero, lintegral_withDensity_eq_lintegral_mul _ (by fun_prop) (by fun_prop)]
  --> ⊢ ∫⁻ (a : ℝ), (gaussianPDF 0 1 * fun d => …) a ∂ℙ = ∫⁻ (x : ℝ), gaussianPDF μ v x
  refine lintegral_congr fun x => ?_
  --> x : ℝ  ⊢ … x = gaussianPDF μ v x
  simp only [Pi.mul_apply, gaussianPDF, gaussianPDFReal]
  --> ⊢ ENNReal.ofReal ((√(2 * π * ↑1))⁻¹ * rexp (-(x - 0) ^ 2 / (2 * ↑1))) * ENNReal.ofReal (rexp ((x * x - (x - μ) ^ 2 / ↑v - log ↑v) / 2)) = ENNReal.ofReal ((√(2 * π * ↑v))⁻¹ * rexp (-(x - μ) ^ 2 / (2 * ↑v)))
  rw [← ENNReal.ofReal_mul (by positivity), sub_div, exp_sub, exp_half (log v), exp_log hv, mul_assoc, ← mul_div_assoc,
    ← exp_add]
  --> ⊢ ENNReal.ofReal ((√(2 * π * ↑1))⁻¹ * (rexp (-(x - 0) ^ 2 / (2 * ↑1) + (x * x - (x - μ) ^ 2 / ↑v) / 2) / √↑v)) = …
  congr 1
  --> ⊢ (√(2 * π * ↑1))⁻¹ * … = (√(2 * π * ↑v))⁻¹ * rexp (-(x - μ) ^ 2 / (2 * ↑v))
  simp; /-> ⊢ (√π)⁻¹ * (√2)⁻¹ * (rexp (-x ^ 2 / 2 + (x * x - (x - μ) ^ 2 / ↑v) / 2) / √↑v) = (√↑v)⁻¹ * ((√π)⁻¹ * (√2)⁻¹) * rexp (-(x - μ) ^ 2 / (2 * ↑v)) -/ ring_nf

/-- Under `ν`, the law of `D` has relative entropy at most `ℓ`. -/
structure Ent (ν : Measure Ω) (D : Ω → Draw) (ℓ : ℝ) : Prop where
  memLp : ∀ f : Draw → ℝ, MemLp f 2 law → MemLp (fun ω => f (D ω)) 2 ν
  le : ∀ f, Fair law f → Integrable (fun ω => f (D ω)) ν → ∫ ω, f (D ω) ∂ν ≤ ℓ

theorem fair_zero : Fair law fun _ => 0 := by simp [Fair]

theorem Ent.nonneg (h : Ent ν D ℓ) : 0 ≤ ℓ := by simpa using h.le _ fair_zero

theorem Ent.gauss (h : Ent ν D ℓ) (i : ℕ) : MemLp (fun ω => gauss (part (D ω) i)) 2 ν :=
  h.memLp _ ((memLp_id_gaussianReal 2).comp_measurePreserving (law_gauss.comp (law_part i)))

theorem Ent.split (h : Ent ν D ℓ) :
    ∃ e : ℕ → ℝ, (∀ i, Ent ν (fun ω => part (D ω) i) (e i)) ∧ ∀ s, ∑ i ∈ s, e i ≤ ℓ := by
  let S (i) := {x | ∃ f, Fair law f ∧ Integrable (fun ω => f (part (D ω) i)) ν ∧ ∫ ω, f (part (D ω) i) ∂ν = x}
  have hb (i) : BddAbove (S i) := ⟨ℓ, fun _ ⟨f, h1, h2, e⟩ => e ▸ h.le _ (h1.comp (law_part i)) h2⟩
  refine ⟨fun i => sSup (S i), fun i => ⟨fun f hf => h.memLp _ (hf.comp_measurePreserving (law_part i)),
    fun f h1 h2 => le_csSup (hb i) ⟨f, h1, h2, rfl⟩⟩, fun s => ?_⟩
  --> s : Finset ℕ  ⊢ ∑ i ∈ s, (fun i => sSup (S i)) i ≤ ℓ
  choose u _ hu f h1 h2 h3 using fun i => exists_seq_tendsto_sSup (S := S i) ⟨_, _, fair_zero, by simp, rfl⟩ (hb i)
  --> u : ℕ → ℕ → ℝ;  h✝ : ∀ (i : ℕ), Monotone (u i)
  --> hu : ∀ (i : ℕ), Filter.Tendsto (u i) Filter.atTop (nhds (sSup (S i)));  f : ℕ → ℕ → Draw → ℝ
  --> h1 : ∀ (i n : ℕ), Fair law (f i n);  h2 : ∀ (i n : ℕ), Integrable (fun ω => f i n (part (D ω) i)) ν
  --> h3 : ∀ (i n : ℕ), ∫ (ω : Ω), f i n (part (D ω) i) ∂ν = u i n
  refine le_of_tendsto' (tendsto_finsetSum s fun i _ => hu i) fun n => ?_
  --> n : ℕ  ⊢ ∑ c ∈ s, u c n ≤ ℓ
  simp only [← h3]
  --> ⊢ ∑ x ∈ s, ∫ (ω : Ω), f x n (part (D ω) x) ∂ν ≤ ℓ
  rw [← integral_finsetSum _ fun i _ => h2 i n]
  --> ⊢ ∫ (a : Ω), ∑ i ∈ s, f i n (part (D a) i) ∂ν ≤ ℓ
  exact h.le _ (Fair.sum (fun i => (h1 i n).comp (law_part i)) (indep_part.comp _ fun i => (h1 i n).1) s)
    (integrable_finsetSum _ fun i _ => h2 i n)

theorem ent_cond {E : Set Draw} (hE : 1 / 10 ^ 9 < law.real E) :
    IsProbabilityMeasure law[|E] ∧ Ent law[|E] id (log (10 ^ 9)) := by
  have h0 : ENNReal.ofReal (1 / 10 ^ 9) ≤ law E := ENNReal.ofReal_le_of_le_toReal hE.le
  have := cond_isProbabilityMeasure (lt_of_lt_of_le (by positivity) h0).ne'
  --> this : IsProbabilityMeasure law[|E]
  refine ⟨this, fun f hf => (hf.restrict E).smul_measure (by simpa using (lt_of_lt_of_le (by positivity) h0).ne'),
    fun f hf hi => ?_⟩
  --> f : Draw → ℝ;  hf : Fair law f;  hi : Integrable (fun ω => f (id ω)) law[|E]
  --> ⊢ ∫ (ω : Draw), f (id ω) ∂law[|E] ≤ log (10 ^ 9)
  have h1 : ∫⁻ d, .ofReal (exp (f d)) ∂law[|E] ≤ .ofReal (10 ^ 9) := by
    rw [ProbabilityTheory.cond, lintegral_smul_measure, smul_eq_mul]
    --> ⊢ (law E)⁻¹ * ∫⁻ (a : Draw) in E, ENNReal.ofReal (rexp (f a)) ∂law ≤ ENNReal.ofReal (10 ^ 9)
    grw [setLIntegral_le_lintegral, hf.2, ← h0]
    --> ⊢ (ENNReal.ofReal (1 / 10 ^ 9))⁻¹ * 1 ≤ ENNReal.ofReal (10 ^ 9)
    rw [← ENNReal.ofReal_inv_of_pos] <;> simp
  have hn : 0 ≤ᵐ[law[|E]] fun d => exp (f d) := .of_forall fun _ => exp_nonneg _
  have h2 := (lintegral_ofReal_ne_top_iff_integrable hf.1.exp.aestronglyMeasurable hn).1
    (ne_top_of_le_ne_top ENNReal.ofReal_ne_top h1)
  --> h2 : Integrable (fun x => rexp (f x)) law[|E]
  rw [← ofReal_integral_eq_lintegral_ofReal h2 hn, ENNReal.ofReal_le_ofReal_iff (by positivity)] at h1
  --> h1 : ∫ (x : Draw), rexp (f x) ∂law[|E] ≤ 10 ^ 9
  exact (le_log_iff_exp_le (by positivity)).2
    ((convexOn_exp.map_integral_le continuousOn_exp isClosed_univ (by simp) hi h2).trans h1)

open Matrix in
theorem Ent.moments [IsProbabilityMeasure ν] (h : Ent ν D ℓ) {B : Type} [Fintype B] {num : B → ℕ} (hn : num.Injective)
    (b : OrthonormalBasis B ℝ (EuclideanSpace ℝ B)) {v : B → ℝ} (hv : ∀ i, 0 < v i) {ξ : B → Ω → ℝ}
    (hξ : ∀ i ω, (⇑(b i) ⬝ᵥ fun x => Probe.gauss (part (D ω) (num x))) = ξ i ω) :
    ∑ i, (∫ ω, ξ i ω * ξ i ω ∂ν - (∫ ω, ξ i ω * ξ i ω ∂ν - ν[ξ i] * ν[ξ i]) / v i - log (v i)) / 2 ≤ ℓ := by
  have hm (i) : MemLp (ξ i) 2 ν := funext (hξ i) ▸ memLp_finsetSum _ fun x _ => (h.gauss _).const_mul _
  have hf (i) := fair_gauss ν[ξ i] (hv i)
  --> hf : ∀ (i : B), Fair (gaussianReal 0 1) fun x => (x * x - (x - ∫ (x : Ω), ξ i x ∂ν) ^ 2 / v i - log (v i)) / 2
  have key := h.le _ ((Fair.sum (fun i => (hf i).comp (measurePreserving_eval (fun _ => gaussianReal 0 1) i))
    (iIndepFun_pi fun i => (hf i).1.aemeasurable) .univ).comp (law_rotated hn b))
  simp only [Function.eval, hξ] at key
  --> key : Integrable (fun ω => ∑ x, (ξ x ω * ξ x ω - (ξ x ω - ∫ (x_1 : Ω), ξ x x_1 ∂ν) ^ 2 / v x - log (v x)) / 2) ν → ∫ (ω : Ω), ∑ x, (ξ x ω * ξ x ω - (ξ x ω - ∫ (x_1 : Ω), ξ x x_1 ∂ν) ^ 2 / v x - log (v x)) / 2 ∂ν ≤ ℓ
  have i1 (i) : Integrable (fun ω => ξ i ω * ξ i ω) ν := (hm i).integrable_mul (hm i)
  have i2 (i) : Integrable (fun ω => (ξ i ω - ν[ξ i]) ^ 2 / v i) ν := ((hm i).sub (memLp_const _)).integrable_sq.div_const _
  have i3 (i) : Integrable (fun ω => ξ i ω * ξ i ω - (ξ i ω - ν[ξ i]) ^ 2 / v i) ν := (i1 i).sub (i2 i)
  have i4 (i) : Integrable (fun ω => (ξ i ω * ξ i ω - (ξ i ω - ν[ξ i]) ^ 2 / v i - log (v i)) / 2) ν :=
    ((i3 i).sub (integrable_const _)).div_const 2
  refine Eq.trans_le ?_ (key (integrable_finsetSum _ fun i _ => i4 i))
  --> ⊢ … = ∫ (ω : Ω), ∑ x, (ξ x ω * ξ x ω - (ξ x ω - ∫ (x_1 : Ω), ξ x x_1 ∂ν) ^ 2 / v x - log (v x)) / 2 ∂ν
  rw [integral_finsetSum _ fun i _ => i4 i]
  --> ⊢ … = ∑ i, ∫ (a : Ω), (ξ i a * ξ i a - (ξ i a - ∫ (x : Ω), ξ i x ∂ν) ^ 2 / v i - log (v i)) / 2 ∂ν
  refine Finset.sum_congr rfl fun i _ => ?_
  --> i : B;  x✝ : i ∈ Finset.univ
  --> ⊢ (∫ (ω : Ω), ξ i ω * ξ i ω ∂ν - (∫ (ω : Ω), ξ i ω * ξ i ω ∂ν - (∫ (x : Ω), ξ i x ∂ν) * ∫ (x : Ω), ξ i x ∂ν) / v i - log (v i)) / 2 = ∫ (a : Ω), (ξ i a * ξ i a - (ξ i a - ∫ (x : Ω), ξ i x ∂ν) ^ 2 / v i - log (v i)) / 2 ∂ν
  rw [integral_div, integral_sub (i3 i) (integrable_const _), integral_sub (i1 i) (i2 i), integral_div,
    ← variance_eq_integral (hm i).aemeasurable, variance_eq_sub (hm i)]
  --> ⊢ … = (∫ (a : Ω), ξ i a * ξ i a ∂ν - (∫ (x : Ω), (ξ i ^ 2) x ∂ν - (∫ (x : Ω), ξ i x ∂ν) ^ 2) / v i - ∫ (a : Ω), log (v i) ∂ν) / 2
  simp [sq]

end Probe
end

section -- Probe.Defs
/-! What a user of probing may assume. No probability occurs here. See notes/helper2.md. -/

namespace Probe
open Matrix

variable {R X C J : Type} [Fintype R] [Fintype X] [Fintype C]

/-- The squared Hilbert-Schmidt norm. -/
def hs (L : Matrix R X ℝ) : ℝ := ∑ r, ∑ x, L r x ^ 2

/-- `|M|_HS² ≤ t`, and `w j * |columns of stratum j|_op² ≤ t` for each `j`. -/
structure Test (grp : C → J) (w : J → ℝ) (M : Matrix R C ℝ) (t : ℝ) : Prop where
  total : hs M ≤ t
  each : ∀ j (z : C → ℝ), (∀ k, grp k ≠ j → z k = 0) → w j * ∑ r, (M *ᵥ z) r ^ 2 ≤ t * ∑ k, z k ^ 2

/-- Whatever passes the test under all the sketches in `P` is small. -/
def Probed (P : Set (Matrix X C ℝ)) (grp : C → J) (w : J → ℝ) (κ : ℝ) : Prop :=
  P.Nonempty ∧ ∀ (R : Type) [Fintype R] (L : Matrix R X ℝ) (t : ℝ), (∀ Ω ∈ P, Test grp w (L * Ω) t) → hs L ≤ κ * t

end Probe
end

section -- Probe.Block
/-! One stratum: the spectrum of `E[Ω Ωᵀ]` under a law of small entropy, and what can hide in it. -/

namespace Probe
open MeasureTheory Chance Real Matrix Finset

variable {Ω R X A B : Type} [MeasurableSpace Ω] {ν : Measure Ω} [Fintype R] [Fintype X] [Fintype A] [Fintype B]

noncomputable def second (ν : Measure Ω) (M : Ω → Matrix X A ℝ) : Matrix X X ℝ :=
  of fun x y => ∑ k, ∫ ω, M ω x k * M ω y k ∂ν

omit [Fintype X] in
theorem second_herm (ν : Measure Ω) (M : Ω → Matrix X A ℝ) : (second ν M).IsHermitian := by
  ext; /-> i✝ j✝ : X  ⊢ (second ν M)ᴴ i✝ j✝ = second ν M i✝ j✝ -/ simp [second, mul_comm]

section
variable {M : Ω → Matrix X A ℝ} (hM : ∀ x k, MemLp (M · x k) 2 ν)
include hM

omit [Fintype A] in
theorem integrable_entry (p q : X → ℝ) (k : A) : Integrable (fun ω => (p ᵥ* M ω) k * (q ᵥ* M ω) k) ν :=
  have h (p : X → ℝ) := memLp_finsetSum univ fun x _ => (hM x k).const_mul (p x)
  (h p).integrable_mul (h q)

theorem integrable_form (p q : X → ℝ) : Integrable (fun ω => p ᵥ* M ω ⬝ᵥ q ᵥ* M ω) ν :=
  integrable_finsetSum _ fun k _ => integrable_entry hM p q k

theorem sum_integral_entry (p q : X → ℝ) : ∑ k, ∫ ω, (p ᵥ* M ω) k * (q ᵥ* M ω) k ∂ν = p ⬝ᵥ second ν M *ᵥ q := by
  have hi (x y k) : Integrable (fun ω => p x * q y * (M ω x k * M ω y k)) ν :=
    ((hM x k).integrable_mul (hM y k)).const_mul _
  simp only [vecMul, dotProduct, sum_mul_sum, mul_mul_mul_comm (p _) (M ..)]
  --> ⊢ ∑ x, ∫ (ω : Ω), ∑ x_1, ∑ x_2, p x_1 * q x_2 * (M ω x_1 x * M ω x_2 x) ∂ν = ∑ i, p i * (second ν M *ᵥ q) i
  simp only [integral_finsetSum _ fun x _ => integrable_finsetSum _ fun y _ => hi x y _,
    integral_finsetSum _ fun y _ => hi _ y _, integral_const_mul]
  --> ⊢ ∑ x, ∑ x_1, ∑ x_2, p x_1 * q x_2 * ∫ (a : Ω), M a x_1 x * M a x_2 x ∂ν = ∑ i, p i * (second ν M *ᵥ q) i
  simp only [mulVec, dotProduct, second, of_apply, mul_sum, sum_mul]
  --> ⊢ … = ∑ x, ∑ x_1, ∑ i, p x * ((∫ (ω : Ω), M ω x i * M ω x_1 i ∂ν) * q x_1)
  rw [sum_comm]; congr! 1; rw [sum_comm]; congr! 2; /-> x✝² : X;  a✝² : x✝² ∈ univ;  x✝¹ : X;  a✝¹ : x✝¹ ∈ univ;  x✝ : A;  a✝ : x✝ ∈ univ  ⊢ p x✝² * q x✝¹ * ∫ (a : Ω), M a x✝² x✝ * M a x✝¹ x✝ ∂ν = p x✝² * ((∫ (ω : Ω), M ω x✝² x✝ * M ω x✝¹ x✝ ∂ν) * q x✝¹) -/ ring

theorem integral_form (p q : X → ℝ) : ∫ ω, p ᵥ* M ω ⬝ᵥ q ᵥ* M ω ∂ν = p ⬝ᵥ second ν M *ᵥ q :=
  (integral_finsetSum _ fun k _ => integrable_entry hM p q k).trans (sum_integral_entry hM p q)

end

theorem hs_nonneg (L : Matrix R X ℝ) : 0 ≤ hs L := by unfold hs; /-> ⊢ 0 ≤ ∑ r, ∑ x, L r x ^ 2 -/ positivity

theorem hs_mul (L : Matrix R X ℝ) (M : Matrix X A ℝ) : hs (L * M) = ∑ r, L r ᵥ* M ⬝ᵥ L r ᵥ* M := by
  simp only [hs, sq]; /-> ⊢ ∑ x, ∑ x_1, (L * M) x x_1 * (L * M) x x_1 = ∑ r, L r ᵥ* M ⬝ᵥ L r ᵥ* M -/ rfl

/-- The entropy that it costs for `m` columns to have the mean square `l` in one direction. -/
noncomputable def cost (m l : ℝ) : ℝ := m / 2 * (l - 1 - log l)

theorem cost_nonneg {m l : ℝ} (hm : 0 ≤ m) (hl : 0 < l) : 0 ≤ cost m l :=
  mul_nonneg (by positivity) (sub_nonneg.2 (log_le_sub_one_of_pos hl))

theorem sum_cost [DecidableEq X] {S : Matrix X X ℝ} (h : S.IsHermitian) (hp : ∀ i, 0 < h.eigenvalues i) (m : ℝ) :
    ∑ i, cost m (h.eigenvalues i) = m / 2 * (S.trace - Fintype.card X - log S.det) := by
  simp [cost, ← mul_sum, h.det_eq_prod_eigenvalues, h.trace_eq_sum_eigenvalues, log_prod fun i _ => (hp i).ne']

/-- `w` is a valid weight for a stratum with `m` columns, where `K = exp (a * log 1e9)`. -/
def Weight (a c m w : ℝ) : Prop :=
  0 < m ∧ ∀ l, 0 < l → cost m l ≤ log (10 ^ 9) → 1 / l - c ≤ w * c * (exp (a * cost m l) - 1)

theorem sum_expm1_le {ι : Type} (s : Finset ι) {f : ι → ℝ} (h : ∀ i, 0 ≤ f i) {a ℓ : ℝ} (ha : 0 ≤ a)
    (hl : ∑ i ∈ s, f i ≤ ℓ) : ∑ i ∈ s, (exp (a * f i) - 1) ≤ exp (a * ℓ) - 1 := by
  grw [← hl]
  --> ⊢ ∑ i ∈ s, (rexp (a * f i) - 1) ≤ rexp (a * ∑ i ∈ s, f i) - 1
  clear hl
  induction s using Finset.cons_induction with
  --> ⊢ ∑ i ∈ ∅, (rexp (a * f i) - 1) ≤ rexp (a * ∑ i ∈ ∅, f i) - 1
  | empty => simp
  | cons i s _ ih =>
    --> i : ι;  h✝ : i ∉ s;  ih : ∑ i ∈ s, (rexp (a * f i) - 1) ≤ rexp (a * ∑ i ∈ s, f i) - 1
    --> ⊢ ∑ i ∈ cons i s h✝, (rexp (a * f i) - 1) ≤ rexp (a * ∑ i ∈ cons i s h✝, f i) - 1
    rw [sum_cons, sum_cons, mul_add, exp_add]
    --> ⊢ rexp (a * f i) - 1 + ∑ x ∈ s, (rexp (a * f x) - 1) ≤ rexp (a * f i) * rexp (a * ∑ x ∈ s, f x) - 1
    nlinarith [one_le_exp (mul_nonneg ha (h i)), one_le_exp (mul_nonneg ha (sum_nonneg (s := s) fun i _ => h i))]

theorem parseval (b : OrthonormalBasis X ℝ (EuclideanSpace ℝ X)) (p q : X → ℝ) :
    ∑ i, (p ⬝ᵥ b i) * (q ⬝ᵥ b i) = p ⬝ᵥ q := by
  simpa [EuclideanSpace.inner_eq_star_dotProduct, dotProduct_comm] using b.sum_inner_mul_inner (.toLp 2 p) (.toLp 2 q)

theorem eigen_form [DecidableEq X] {S : Matrix X X ℝ} (h : S.IsHermitian) (i : X) :
    h.eigenvectorBasis i ⬝ᵥ S *ᵥ h.eigenvectorBasis i = h.eigenvalues i := by simp [h.eigenvalues_eq]

theorem hidden_le [IsProbabilityMeasure ν] [DecidableEq X] {M : Ω → Matrix X A ℝ} (hM : ∀ x k, MemLp (M · x k) 2 ν)
    {a c m w ℓ t : ℝ} (ha : 0 ≤ a) (hc : 0 ≤ c) (hw0 : 0 ≤ w) (ht : 0 ≤ t) (hw : Weight a c m w) (hl : ℓ ≤ log (10 ^ 9))
    (H : (second ν M).IsHermitian) (hp : (∀ i, 0 < H.eigenvalues i) ∧ ∑ i, cost m (H.eigenvalues i) ≤ ℓ) (L : Matrix R X ℝ)
    (h : ∀ᵐ ω ∂ν, ∀ z, w * ∑ r, ((L * M ω) *ᵥ z) r ^ 2 ≤ t * ∑ k, z k ^ 2) :
    hs L ≤ c * ∫ ω, hs (L * M ω) ∂ν + c * t * (exp (a * ℓ) - 1) := by
  have hu := H.mulVec_eigenvectorBasis
  --> hu : ∀ (j : X), second ν M *ᵥ (H.eigenvectorBasis j).ofLp = H.eigenvalues j • (H.eigenvectorBasis j).ofLp
  have hf := eigen_form H
  --> hf : ∀ (i : X), (H.eigenvectorBasis i).ofLp ⬝ᵥ second ν M *ᵥ (H.eigenvectorBasis i).ofLp = H.eigenvalues i
  generalize H.eigenvectorBasis = u at *
  --> u : OrthonormalBasis X ℝ (EuclideanSpace ℝ X)
  --> hu : ∀ (j : X), second ν M *ᵥ (u j).ofLp = H.eigenvalues j • (u j).ofLp
  --> hf : ∀ (i : X), (u i).ofLp ⬝ᵥ second ν M *ᵥ (u i).ofLp = H.eigenvalues i
  generalize H.eigenvalues = l at *
  --> l : X → ℝ;  hp : (∀ (i : X), 0 < l i) ∧ ∑ i, cost m (l i) ≤ ℓ
  --> hu : ∀ (j : X), second ν M *ᵥ (u j).ofLp = l j • (u j).ofLp
  --> hf : ∀ (i : X), (u i).ofLp ⬝ᵥ second ν M *ᵥ (u i).ofLp = l i
  have e1 : hs L = ∑ i, ∑ r, (L r ⬝ᵥ u i) ^ 2 := by rw [sum_comm]; simp only [sq, parseval, hs]; /-> ⊢ ∑ x, ∑ x_1, L x x_1 * L x x_1 = ∑ x, L x ⬝ᵥ L x -/ rfl
  have e2 : ∫ ω, hs (L * M ω) ∂ν = ∑ i, l i * ∑ r, (L r ⬝ᵥ u i) ^ 2 := by
    simp only [hs_mul, integral_finsetSum _ fun r _ => integrable_form hM (L r) (L r), integral_form hM, mul_sum]
    --> ⊢ ∑ x, L x ⬝ᵥ second ν M *ᵥ L x = ∑ x, ∑ i, l x * (L i ⬝ᵥ (u x).ofLp) ^ 2
    rw [sum_comm]; congr! 1 with r; rw [← parseval u]; congr! 1 with i
    --> r : R;  a✝¹ : r ∈ univ;  i : X;  a✝ : i ∈ univ
    --> ⊢ L r ⬝ᵥ (u i).ofLp * second ν M *ᵥ L r ⬝ᵥ (u i).ofLp = l i * (L r ⬝ᵥ (u i).ofLp) ^ 2
    rw [← vecMul_transpose, ← dotProduct_mulVec, show (second ν M)ᵀ = _ from H, hu, dotProduct_smul, smul_eq_mul]; /-> ⊢ L r ⬝ᵥ (u i).ofLp * (l i * L r ⬝ᵥ (u i).ofLp) = l i * (L r ⬝ᵥ (u i).ofLp) ^ 2 -/ ring
  have c0 (i) := cost_nonneg hw.1.le (hp.1 i)
  --> c0 : ∀ (i : X), 0 ≤ cost m (l i)
  grw [← sum_expm1_le univ c0 ha hp.2]
  --> ⊢ hs L ≤ c * ∫ (ω : Ω), hs (L * M ω) ∂ν + c * t * ∑ i, (rexp (a * cost m (l i)) - 1)
  rw [e1, e2, mul_sum, mul_sum, ← sum_add_distrib]
  --> ⊢ ∑ i, ∑ r, (L r ⬝ᵥ (u i).ofLp) ^ 2 ≤ ∑ x, (c * (l x * ∑ r, (L r ⬝ᵥ (u x).ofLp) ^ 2) + c * t * (rexp (a * cost m (l x)) - 1))
  refine sum_le_sum fun i _ => ?_
  --> i : X;  x✝ : i ∈ univ
  --> ⊢ ∑ r, (L r ⬝ᵥ (u i).ofLp) ^ 2 ≤ c * (l i * ∑ r, (L r ⬝ᵥ (u i).ofLp) ^ 2) + c * t * (rexp (a * cost m (l i)) - 1)
  have hi := hp.1 i
  --> hi : 0 < l i
  have i1 (r) := (integrable_form hM (L r) (u i)).const_mul (2 * (l i * L r ⬝ᵥ u i))
  --> i1 : ∀ (r : R), Integrable (fun x => 2 * (l i * L r ⬝ᵥ (u i).ofLp) * L r ᵥ* M x ⬝ᵥ (u i).ofLp ᵥ* M x) ν
  have i2 (r) : Integrable (fun ω => 2 * (l i * L r ⬝ᵥ u i) * (L r ᵥ* M ω ⬝ᵥ u i ᵥ* M ω) - (l i * L r ⬝ᵥ u i) ^ 2) ν :=
    (i1 r).sub (integrable_const _)
  have key := integral_mono_ae ((integrable_finsetSum univ fun r _ => i2 r).const_mul w)
    ((integrable_form hM (u i) (u i)).const_mul t) (h.mono fun ω h => by
      --> ω : Ω;  h : ∀ (z : A → ℝ), w * ∑ r, ((L * M ω) *ᵥ z) r ^ 2 ≤ t * ∑ k, z k ^ 2
      --> ⊢ (fun x => w * ∑ i_1, (2 * (l i * L i_1 ⬝ᵥ (u i).ofLp) * L i_1 ᵥ* M x ⬝ᵥ (u i).ofLp ᵥ* M x - (l i * L i_1 ⬝ᵥ (u i).ofLp) ^ 2)) ω ≤ (fun x => t * (u i).ofLp ᵥ* M x ⬝ᵥ (u i).ofLp ᵥ* M x) ω
      refine le_trans ?_ ((h (u i ᵥ* M ω)).trans_eq (by simp only [sq]; /-> ⊢ t * ∑ x, ((u i).ofLp ᵥ* M ω) x * ((u i).ofLp ᵥ* M ω) x = t * (u i).ofLp ᵥ* M ω ⬝ᵥ (u i).ofLp ᵥ* M ω -/ rfl))
      --> ⊢ … ≤ w * ∑ r, ((L * M ω) *ᵥ (u i).ofLp ᵥ* M ω) r ^ 2
      dsimp only; gcongr with r
      --> r : R;  a✝ : r ∈ univ
      --> ⊢ 2 * (l i * L r ⬝ᵥ (u i).ofLp) * L r ᵥ* M ω ⬝ᵥ (u i).ofLp ᵥ* M ω - (l i * L r ⬝ᵥ (u i).ofLp) ^ 2 ≤ …
      exact sub_left_le_of_le_add (two_mul_le_add_sq ..))
  --> key : ∫ (x : Ω), w * ∑ i_1, (2 * (l i * L i_1 ⬝ᵥ (u i).ofLp) * L i_1 ᵥ* M x ⬝ᵥ (u i).ofLp ᵥ* M x - (l i * L i_1 ⬝ᵥ (u i).ofLp) ^ 2) ∂ν ≤ ∫ (x : Ω), t * (u i).ofLp ᵥ* M x ⬝ᵥ (u i).ofLp ᵥ* M x ∂ν
  simp only [integral_const_mul, integral_finsetSum _ fun r _ => i2 r, integral_sub (i1 _) (integrable_const _),
    integral_form hM, hf] at key
  --> key : w * ∑ x, (2 * (l i * L x ⬝ᵥ (u i).ofLp) * L x ⬝ᵥ second ν M *ᵥ (u i).ofLp - ∫ (a : Ω), (l i * L x ⬝ᵥ (u i).ofLp) ^ 2 ∂ν) ≤ t * l i
  simp only [hu, dotProduct_smul, integral_const, probReal_univ, smul_eq_mul,
    show ∀ y, 2 * (l i * y) * (l i * y) - 1 * (l i * y) ^ 2 = l i ^ 2 * y ^ 2 by intro; ring, ← mul_sum] at key
  --> key : w * (l i ^ 2 * ∑ i_1, (L i_1 ⬝ᵥ (u i).ofLp) ^ 2) ≤ t * l i
  have h0 : 0 ≤ ∑ r, (L r ⬝ᵥ u i) ^ 2 := by positivity
  generalize ∑ r, (L r ⬝ᵥ u i) ^ 2 = y at *
  --> y : ℝ;  key : w * (l i ^ 2 * y) ≤ t * l i;  h0 : 0 ≤ y
  --> ⊢ y ≤ c * (l i * y) + c * t * (rexp (a * cost m (l i)) - 1)
  have h1 := mul_le_mul_of_nonneg_left (hw.2 _ hi ((single_le_sum (fun i _ => c0 i) (mem_univ i)).trans (hp.2.trans hl)))
    (mul_nonneg h0 hi.le)
  --> h1 : y * l i * (1 / l i - c) ≤ y * l i * (w * c * (rexp (a * cost m (l i)) - 1))
  have h2 := sub_nonneg.2 (one_le_exp (mul_nonneg ha (c0 i)))
  --> h2 : 0 ≤ rexp (a * cost m (l i)) - 1
  grw [← show w * l i * y ≤ t from le_of_mul_le_mul_right (by linarith) hi]
  --> ⊢ y ≤ c * (l i * y) + c * (w * l i * y) * (rexp (a * cost m (l i)) - 1)
  rw [mul_sub, mul_assoc, mul_one_div_cancel hi.ne'] at h1
  --> h1 : y * 1 - y * l i * c ≤ y * l i * (w * c * (rexp (a * cost m (l i)) - 1))
  linarith

theorem trace_basis (b : OrthonormalBasis X ℝ (EuclideanSpace ℝ X)) (S : Matrix X X ℝ) :
    ∑ i, b i ⬝ᵥ S *ᵥ b i = S.trace := by
  classical
  refine sum_comm.trans (sum_congr rfl fun x _ => ?_)
  --> x : X;  x✝ : x ∈ univ  ⊢ ∑ x_1, (b x_1).ofLp x * (S *ᵥ (b x_1).ofLp) x = S.diag x
  simpa [mulVec] using parseval b (Pi.single x 1) (S x)

noncomputable def deep (D : A → Draw) (num : B → ℕ) : Matrix B A ℝ :=
  of fun x k => gauss (part (D k) (num x)) / √(Fintype.card A)

variable [IsProbabilityMeasure ν] [DecidableEq A] {D : Ω → A → Draw} {e : A → ℝ} {num : B → ℕ}

omit [Fintype B] in
theorem memLp_block (he : ∀ k, Ent ν (D · k) (e k)) (x : A ⊕ B) (k : A) :
    MemLp (fun ω => fromRows (1 : Matrix A A ℝ) (deep (D ω) num) x k) 2 ν := by
  rcases x with x | x
  --> x : A  ⊢ MemLp (fun ω => fromRows 1 (deep (D ω) num) (Sum.inl x) k) 2 ν
  exacts [memLp_const ((1 : Matrix A A ℝ) x k), ((he k).gauss _).mul_const _]

theorem spectrum_block [DecidableEq B] (he : ∀ k, Ent ν (D · k) (e k)) (hn : num.Injective) (hm : (0 : ℝ) < Fintype.card A)
    (H : (second ν fun ω => fromRows (1 : Matrix A A ℝ) (deep (D ω) num)).IsHermitian) :
    (∀ i, 0 < H.eigenvalues i) ∧ ∑ i, cost (Fintype.card A) (H.eigenvalues i) ≤ ∑ k, e k := by
  set m : ℝ := ↑(Fintype.card A)
  --> ⊢ (∀ (i : A ⊕ B), 0 < H.eigenvalues i) ∧ ∑ i, cost m (H.eigenvalues i) ≤ ∑ k, e k
  let G (ω) := deep (D ω) num
  have hG (x k) : MemLp (G · x k) 2 ν := memLp_block he (.inr x) k
  let N : Matrix B A ℝ := of fun x k => ∫ ω, G ω x k ∂ν
  have hS : (second ν fun ω => fromRows (1 : Matrix A A ℝ) (deep (D ω) num)) = fromBlocks 1 Nᵀ N (second ν G) := by
    ext (x | x) (y | y) <;> simp only [second, of_apply, fromRows_apply_inl, fromRows_apply_inr, integral_const_mul,
      integral_mul_const] <;> simp [one_apply, N, G]
  have C : (second ν G - N * Nᵀ).IsHermitian := (second_herm ..).sub (isHermitian_mul_conjTranspose_self N)
  have key {v : B → ℝ} (hv : ∀ i, 0 < v i) :
      m / 2 * ((second ν G).trace - ∑ i, (C.eigenvalues i / v i + log (v i))) ≤ ∑ k, e k := by
    refine Eq.trans_le ?_ (sum_le_sum fun k _ => (he k).moments hn C.eigenvectorBasis hv
      (ξ := fun i ω => √m * (C.eigenvectorBasis i ᵥ* G ω) k) fun i ω => ?_)
    --> ⊢ … = ∑ i, ∑ i_1, (∫ (ω : Ω), √m * ((C.eigenvectorBasis i_1).ofLp ᵥ* G ω) i * (√m * ((C.eigenvectorBasis i_1).ofLp ᵥ* G ω) i) ∂ν - (∫ (ω : Ω), √m * ((C.eigenvectorBasis i_1).ofLp ᵥ* G ω) i * (√m * ((C.eigenvectorBasis i_1).ofLp ᵥ* G ω) i) ∂ν - (∫ (x : Ω), √m * ((C.eigenvectorBasis i_1).ofLp ᵥ* G x) i ∂ν) * ∫ (x : Ω), √m * ((C.eigenvectorBasis i_1).ofLp ᵥ* G x) i ∂ν) / v i_1 - log (v i_1)) / 2
    · rw [sum_comm, ← trace_basis C.eigenvectorBasis, ← sum_sub_distrib, mul_sum]
      refine sum_congr rfl fun i _ => ?_
      --> i : B;  x✝ : i ∈ univ  ⊢ (long)
      rw [← eigen_form C]
      generalize ⇑(C.eigenvectorBasis i) = p
      --> p : (i : B) → (fun x => ℝ) i
      --> ⊢ m / 2 * (p ⬝ᵥ second ν G *ᵥ p - (p ⬝ᵥ (second ν G - N * Nᵀ) *ᵥ p / v i + log (v i))) = ∑ x, (∫ (ω : Ω), √m * (p ᵥ* G ω) x * (√m * (p ᵥ* G ω) x) ∂ν - (∫ (ω : Ω), √m * (p ᵥ* G ω) x * (√m * (p ᵥ* G ω) x) ∂ν - (∫ (x_1 : Ω), √m * (p ᵥ* G x_1) x ∂ν) * ∫ (x_1 : Ω), √m * (p ᵥ* G x_1) x ∂ν) / v i - log (v i)) / 2
      have h1 (k) : ∫ ω, (p ᵥ* G ω) k ∂ν = (p ᵥ* N) k :=
        (integral_finsetSum _ fun x _ => ((hG x k).integrable one_le_two).const_mul _).trans
          (sum_congr rfl fun x _ => integral_const_mul ..)
      simp only [mul_mul_mul_comm √m _ √m, mul_self_sqrt hm.le, integral_const_mul, h1, ← sum_div, sum_sub_distrib,
        ← mul_sum, sum_integral_entry hG, sum_const, card_univ, nsmul_eq_mul]
      --> ⊢ … = (m * p ⬝ᵥ second ν G *ᵥ p - (m * p ⬝ᵥ second ν G *ᵥ p - m * ∑ i, (p ᵥ* N) i * (p ᵥ* N) i) / v i - ↑(Fintype.card A) * log (v i)) / 2
      rw [sub_mulVec, dotProduct_sub, ← mulVec_mulVec, dotProduct_mulVec p N, mulVec_transpose, dotProduct.eq_1 (p ᵥ* N)]
      --> ⊢ m / 2 * (p ⬝ᵥ second ν G *ᵥ p - ((p ⬝ᵥ second ν G *ᵥ p - ∑ i, (p ᵥ* N) i * (p ᵥ* N) i) / v i + log (v i))) = …
      ring
    --> k : A;  x✝ : k ∈ univ;  i : B;  ω : Ω
    --> ⊢ ((C.eigenvectorBasis i).ofLp ⬝ᵥ fun x => gauss (part (D ω k) (num x))) = √m * ((C.eigenvectorBasis i).ofLp ᵥ* G ω) k
    · simp only [vecMul, dotProduct, G, deep, of_apply, ← mul_div_assoc, ← sum_div]
      --> ⊢ ∑ i_1, (⋯.eigenvectorBasis i).ofLp i_1 * gauss (part (D ω k) (num i_1)) = (√m * ∑ i_1, (⋯.eigenvectorBasis i).ofLp i_1 * gauss (part (D ω k) (num i_1))) / √↑(Fintype.card A)
      exact (mul_div_cancel_left₀ _ (by positivity)).symm
  have hC (i) : 0 < C.eigenvalues i := by
    by_contra! hi
    --> hi : C.eigenvalues i ≤ 0  ⊢ False
    have (y : ℝ) : m / 2 * ((second ν G).trace - ∑ j, |C.eigenvalues j| + y) ≤ ∑ k, e k := by
      grw [← key (v := fun j => if j = i then exp (-y) else 1) fun j => by positivity]
      --> ⊢ … ≤ m / 2 * ((second ν G).trace - ∑ i_1, ((C.eigenvalues i_1 / if i_1 = i then rexp (-y) else 1) + log (if i_1 = i then rexp (-y) else 1)))
      grw [sum_le_sum (f := fun j => _ + _) (g := fun j => |C.eigenvalues j| - if j = i then y else 0) fun j _ => ?_]
      --> ⊢ … ≤ m / 2 * ((second ν G).trace - ∑ i_1, (|C.eigenvalues i_1| - if i_1 = i then y else 0))
      · simp [sub_add]
      --> j : B;  x✝ : j ∈ univ
      --> ⊢ (C.eigenvalues j / if j = i then rexp (-y) else 1) + log (if j = i then rexp (-y) else 1) ≤ |C.eigenvalues j| - if j = i then y else 0
      split_ifs with h
      --> h : j = i  ⊢ C.eigenvalues j / rexp (-y) + log (rexp (-y)) ≤ |C.eigenvalues j| - y
      · simp [h]; /-> ⊢ C.eigenvalues i / rexp (-y) ≤ |C.eigenvalues i| -/ linarith [div_nonpos_of_nonpos_of_nonneg hi (exp_nonneg (-y)), abs_nonneg (C.eigenvalues i)]
      --> h : ¬j = i  ⊢ C.eigenvalues j / 1 + log 1 ≤ |C.eigenvalues j| - 0
      · simp [le_abs_self]
    simp only [← le_div_iff₀' (half_pos hm), ← le_sub_iff_add_le'] at this
    --> this : ∀ (y : ℝ), y ≤ (∑ k, e k) / (m / 2) - ((second ν G).trace - ∑ j, |C.eigenvalues j|)
    exact (lt_add_one _).not_ge (this _)
  have hd := congrArg det hS
  --> hd : (second ν fun ω => fromRows 1 (deep (D ω) num)).det = (fromBlocks 1 Nᵀ N (second ν G)).det
  rw [det_fromBlocks_one₁₁] at hd
  --> hd : (second ν fun ω => fromRows 1 (deep (D ω) num)).det = (second ν G - N * Nᵀ).det
  have hp (i) : 0 < H.eigenvalues i := by
    refine lt_of_le_of_ne' ?_ fun h => ?_
    --> ⊢ 0 ≤ H.eigenvalues i
    · rw [← eigen_form H, ← integral_form (memLp_block he)]
      --> ⊢ 0 ≤ ∫ (ω : Ω), (H.eigenvectorBasis i).ofLp ᵥ* fromRows 1 (deep (D ω) num) ⬝ᵥ (H.eigenvectorBasis i).ofLp ᵥ* fromRows 1 (deep (D ω) num) ∂ν
      exact integral_nonneg fun _ => sum_nonneg fun _ _ => mul_self_nonneg _
    --> h : H.eigenvalues i = 0  ⊢ False
    rw [H.det_eq_prod_eigenvalues, C.det_eq_prod_eigenvalues] at hd
    --> hd : ∏ i, ↑(H.eigenvalues i) = ∏ i, ↑(C.eigenvalues i)
    exact (prod_pos fun i _ => hC i).ne' (hd.symm.trans (prod_eq_zero (mem_univ i) h))
  refine ⟨hp, Eq.trans_le ?_ (key hC)⟩
  --> ⊢ ∑ i, cost m (H.eigenvalues i) = m / 2 * ((second ν G).trace - ∑ i, (C.eigenvalues i / C.eigenvalues i + log (C.eigenvalues i)))
  rw [sum_cost H hp, hd, hS, C.det_eq_prod_eigenvalues]
  --> ⊢ m / 2 * ((fromBlocks 1 Nᵀ N (second ν G)).trace - ↑(Fintype.card (A ⊕ B)) - log (∏ i, ↑(C.eigenvalues i))) = …
  simp [trace, log_prod fun i _ => (hC i).ne', (hC _).ne', sum_add_distrib, sub_sub]

theorem block_le (he : ∀ k, Ent ν (D · k) (e k)) (hn : num.Injective) {a c w t : ℝ} (ha : 0 ≤ a) (hc : 1 ≤ c)
    (hw0 : 0 ≤ w) (ht : 0 ≤ t) (hw : B → Weight a c (Fintype.card A) w) (hl : ∑ k, e k ≤ log (10 ^ 9))
    (L : Matrix R (A ⊕ B) ℝ)
    (h : ∀ᵐ ω ∂ν, ∀ z, w * ∑ r, ((L * fromRows (1 : Matrix A A ℝ) (deep (D ω) num)) *ᵥ z) r ^ 2 ≤ t * ∑ k, z k ^ 2) :
    hs L ≤ c * ∫ ω, hs (L * fromRows (1 : Matrix A A ℝ) (deep (D ω) num)) ∂ν + c * t * (exp (a * ∑ k, e k) - 1) := by
  classical
  rcases isEmpty_or_nonempty B with hB | hB
  --> hB : IsEmpty B
  · have := sub_nonneg.2 (one_le_exp (mul_nonneg ha (sum_nonneg (s := univ) fun k _ => (he k).nonneg)))
    --> this : 0 ≤ rexp (a * ∑ i, e i) - 1
    refine le_add_of_le_of_nonneg ((le_mul_of_one_le_left (hs_nonneg L) hc).trans ?_) (by positivity)
    --> ⊢ c * hs L ≤ c * ∫ (ω : Ω), hs (L * fromRows 1 (deep (D ω) num)) ∂ν
    simp [hs, mul_apply, one_apply]
  --> hB : Nonempty B
  · exact hidden_le (memLp_block he) ha (by positivity) hw0 ht (hw hB.some) hl (second_herm ..)
      (spectrum_block he hn (hw hB.some).1 _) L h

end Probe
end

section -- Probe.Fold
/-! The probing theorem, `probing`. -/

namespace Probe
open MeasureTheory ProbabilityTheory Chance Real Matrix Finset

/-- The states `X` of a leg, their strata, the kept states `C`, and the numbering of their random numbers. -/
structure Plan (X C J : Type) where
  top : C ↪ X
  grp : X → J
  row : X ↪ ℕ
  col : C ↪ ℕ

variable {R X C J : Type} [Fintype R] [Fintype X] [Fintype C]

noncomputable def Plan.width (p : Plan X C J) (j : J) : ℕ := Nat.card {k // p.grp (p.top k) = j}

open Classical in
noncomputable def Plan.fold (p : Plan X C J) (d : Draw) : Matrix X C ℝ := of fun x k =>
  if p.grp x = p.grp (p.top k) then
    if ∀ l, p.top l ≠ x then gauss (part (part d (p.col k)) (p.row x)) / √(p.width (p.grp x))
    else if x = p.top k then 1 else 0
  else 0

theorem Plan.hs_le {Ω : Type} [MeasurableSpace Ω] {ν : Measure Ω} [IsProbabilityMeasure ν] {D : Ω → Draw}
    (p : Plan X C J) {ℓ a c t : ℝ} {w : J → ℝ} (hE : Ent ν D ℓ) (hl : ℓ ≤ log (10 ^ 9)) (ha : 0 ≤ a) (hc : 1 ≤ c)
    (hw0 : ∀ j, 0 ≤ w j) (hw : ∀ x, (∀ l, p.top l ≠ x) → Weight a c (p.width (p.grp x)) (w (p.grp x)))
    (L : Matrix R X ℝ) (h : ∀ᵐ ω ∂ν, Test (p.grp ∘ p.top) w (L * p.fold (D ω)) t) : hs L ≤ c * exp (a * ℓ) * t := by
  classical
  have ht := (hs_nonneg _).trans h.exists.choose_spec.total
  --> ht : 0 ≤ t
  obtain ⟨e, he, hs'⟩ := hE.split
  --> e : ℕ → ℝ;  he : ∀ (i : ℕ), Ent ν (fun ω => part (D ω) i) (e i)
  --> hs' : ∀ (s : Finset ℕ), ∑ i ∈ s, e i ≤ ℓ
  have hsum {A : Type} [Fintype A] (f : A ↪ ℕ) : ∑ k, e (f k) ≤ ℓ := sum_map univ f e ▸ hs' _
  let A (j) := {k // p.grp (p.top k) = j}
  let B (j) := {x // p.grp x = j ∧ ∀ l, p.top l ≠ x}
  let emb (j) : A j ⊕ B j → X := Sum.elim (p.top ·) (·)
  let G (j ω) : Matrix (A j ⊕ B j) (A j) ℝ := fromRows 1 (deep (fun k => part (D ω) (p.col k)) (p.row ·))
  have sumX (j) (f : X → ℝ) : ∑ y, f (emb j y) = ∑ x with p.grp x = j, f x := by
    refine sum_nbij (emb j) ?_ (Function.Injective.injOn ?_) (fun x hx => ?_) fun _ _ => rfl
    --> ⊢ ∀ a ∈ univ, emb j a ∈ {x | p.grp x = j}
    · rintro (k | x) - <;> simp only [mem_filter_univ]; /-> k : A j  ⊢ p.grp (emb j (Sum.inl k)) = j -/ exacts [k.2, x.2.1]
    --> ⊢ Function.Injective (emb j)
    · exact .sumElim (p.top.injective.comp Subtype.val_injective) Subtype.val_injective fun k x => x.2.2 k
    --> x : X;  hx : x ∈ ↑{x | p.grp x = j}  ⊢ x ∈ emb j '' ↑univ
    · replace hx := (mem_filter.1 hx).2
      --> hx : p.grp x = j
      by_cases h : ∃ l, p.top l = x
      --> h : ∃ l, p.top l = x
      · obtain ⟨l, rfl⟩ := h; /-> h : ∀ᵐ (ω : Ω) ∂ν, Test (p.grp ∘ ⇑p.top) w (L * p.fold (D ω)) t;  l : C;  hx : p.grp (p.top l) = j  ⊢ p.top l ∈ emb j '' ↑univ -/ exact ⟨.inl ⟨l, hx⟩, by simp, rfl⟩
      --> h : ¬∃ l, p.top l = x
      · exact ⟨.inr ⟨x, hx, not_exists.1 h⟩, by simp, rfl⟩
  have sumC (f : C → ℝ) : ∑ j ∈ univ.image p.grp, ∑ k : A j, f k = ∑ k, f k := by
    rw [← sum_fiberwise_of_maps_to (s := univ) (t := univ.image p.grp) (g := p.grp ∘ p.top) (by simp)]
    --> ⊢ ∑ j ∈ image p.grp univ, ∑ k, f ↑k = ∑ j ∈ image p.grp univ, ∑ i with (p.grp ∘ ⇑p.top) i = j, f i
    exact sum_congr rfl fun j _ => (sum_subtype _ (by simp) _).symm
  have entry (j ω) : L.submatrix id (emb j) * G j ω = (L * p.fold (D ω)).submatrix id Subtype.val := by
    ext r k
    --> r : R;  k : A j
    --> ⊢ (L.submatrix id (emb j) * G j ω) r k = (L * p.fold (D ω)).submatrix id Subtype.val r k
    rw [submatrix_apply, mul_apply, mul_apply, ← sum_filter_of_ne (p := (p.grp · = j))
      (by simp +contextual [fold, k.2]), ← sumX]
    --> ⊢ ∑ j_1, L.submatrix id (emb j) r j_1 * G j ω j_1 k = ∑ y, L (id r) (emb j y) * p.fold (D ω) (emb j y) ↑k
    refine sum_congr rfl fun y _ => congrArg (_ * ·) ?_
    --> y : A j ⊕ B j;  x✝ : y ∈ univ  ⊢ G j ω y k = p.fold (D ω) (emb j y) ↑k
    rcases y with y | y <;> simp [G, emb, fold, k.2, y.2, one_apply, deep, width, A, Subtype.ext_iff]
  have key (j) := block_le (D := fun ω (k : A j) => part (D ω) (p.col k)) (num := fun x : B j => p.row x) (fun k => he _)
    (p.row.injective.comp Subtype.val_injective) ha hc (hw0 j) ht (fun x => by simpa [x.2.1, width] using hw x x.2.2)
    ((hsum (.trans (.subtype _) p.col)).trans hl) (L.submatrix id (emb j)) (h.mono fun ω h z => by
      --> j : J;  ω : Ω;  h : Test (p.grp ∘ ⇑p.top) w (L * p.fold (D ω)) t;  z : A j → ℝ
      --> ⊢ w j * ∑ r, ((L.submatrix id (emb j) * fromRows 1 (deep (fun k => part (D ω) (p.col ↑k)) fun x => p.row ↑x)) *ᵥ z) r ^ 2 ≤ t * ∑ k, z k ^ 2
      have := h.each j (fun k => if h : _ then z ⟨k, h⟩ else 0) fun k h => dif_neg h
      --> this : w j * ∑ r, ((L * p.fold (D ω)) *ᵥ fun k => if h : p.grp (p.top k) = j then z ⟨k, h⟩ else 0) r ^ 2 ≤ t * ∑ k, (if h : p.grp (p.top k) = j then z ⟨k, h⟩ else 0) ^ 2
      have ext (f : C → ℝ → ℝ) (h : ∀ k, f k 0 = 0) :
          ∑ k, f k (if h : _ then z ⟨k, h⟩ else 0) = ∑ k : A j, f k (z k) :=
        (Fintype.sum_of_injective _ Subtype.val_injective _ _ (by simp +contextual [h]) fun k => by rw [dif_pos k.2]).symm
      --> ext : ∀ (f : C → ℝ → ℝ), (∀ (k : C), f k 0 = 0) → ∑ k, f k (if h : p.grp (p.top k) = j then z ⟨k, h⟩ else 0) = ∑ k, f (↑k) (z k)
      rw [entry]
      --> ⊢ w j * ∑ r, ((L * p.fold (D ω)).submatrix id Subtype.val *ᵥ z) r ^ 2 ≤ t * ∑ k, z k ^ 2
      simp only [mulVec, dotProduct, ext (fun _ x => x ^ 2) (by simp),
        fun r => ext (fun k x => (L * p.fold (D ω)) r k * x) fun _ => mul_zero _] at this
      --> this : w j * ∑ x, (∑ k, (L * p.fold (D ω)) x ↑k * z k) ^ 2 ≤ t * ∑ k, z k ^ 2
      exact this)
  --> key : ∀ (j : J), hs (L.submatrix id (emb j)) ≤ c * ∫ (ω : Ω), hs (L.submatrix id (emb j) * fromRows 1 (deep (fun k => part (D ω) (p.col ↑k)) fun x => p.row ↑x)) ∂ν + c * t * (rexp (a * ∑ k, e (p.col ↑k)) - 1)
  have hi (j) : Integrable (fun ω => hs (L.submatrix id (emb j) * G j ω)) ν := by
    simp only [hs_mul]
    --> ⊢ Integrable (fun ω => ∑ r, L.submatrix id (emb j) r ᵥ* G j ω ⬝ᵥ L.submatrix id (emb j) r ᵥ* G j ω) ν
    exact integrable_finsetSum _ fun r _ => integrable_form (memLp_block fun k => he _) ..
  have e1 : hs L = ∑ j ∈ univ.image p.grp, hs (L.submatrix id (emb j)) := by
    refine Eq.trans (sum_congr rfl fun r _ => ?_) sum_comm
    --> r : R;  x✝ : r ∈ univ  ⊢ ∑ x, L r x ^ 2 = ∑ y ∈ image p.grp univ, ∑ x, L.submatrix id (emb y) r x ^ 2
    simp only [submatrix_apply, id, sumX _ (L r · ^ 2)]
    --> ⊢ ∑ x, L r x ^ 2 = ∑ y ∈ image p.grp univ, ∑ x with p.grp x = y, L r x ^ 2
    exact (sum_fiberwise_of_maps_to (by simp) _).symm
  have e2 : ∑ j ∈ univ.image p.grp, ∫ ω, hs (L.submatrix id (emb j) * G j ω) ∂ν ≤ t := by
    rw [← integral_finsetSum _ fun j _ => hi j]
    --> ⊢ ∫ (a : Ω), ∑ i ∈ image p.grp univ, hs (L.submatrix id (emb i) * G i a) ∂ν ≤ t
    refine (integral_mono_ae (integrable_finsetSum _ fun j _ => hi j) (integrable_const t)
      (h.mono fun ω h => Eq.trans_le ?_ h.total)).trans_eq (by simp)
    --> ω : Ω;  h : Test (p.grp ∘ ⇑p.top) w (L * p.fold (D ω)) t
    --> ⊢ (fun a => ∑ i ∈ image p.grp univ, hs (L.submatrix id (emb i) * G i a)) ω = hs (L * p.fold (D ω))
    simp only [entry]
    --> ⊢ ∑ x ∈ image p.grp univ, hs ((L * p.fold (D ω)).submatrix id Subtype.val) = hs (L * p.fold (D ω))
    exact sum_comm.trans (sum_congr rfl fun r _ => sumC ((L * p.fold (D ω)) r · ^ 2))
  refine e1.trans_le ((sum_le_sum fun j _ => key j).trans ?_)
  --> ⊢ ∑ i ∈ image p.grp univ, (c * ∫ (ω : Ω), hs (L.submatrix id (emb i) * fromRows 1 (deep (fun k => part (D ω) (p.col ↑k)) fun x => p.row ↑x)) ∂ν + c * t * (rexp (a * ∑ k, e (p.col ↑k)) - 1)) ≤ c * rexp (a * ℓ) * t
  rw [sum_add_distrib, ← mul_sum, ← mul_sum, show c * exp (a * ℓ) * t = c * t + c * t * (exp (a * ℓ) - 1) by ring]
  --> ⊢ c * ∑ i ∈ image p.grp univ, … + c * t * ∑ i ∈ image p.grp univ, (rexp (a * ∑ k, e (p.col ↑k)) - 1) ≤ c * t + c * t * (rexp (a * ℓ) - 1)
  gcongr _ * ?_ + _ * ?_
  --> ⊢ ∑ i ∈ image p.grp univ, (rexp (a * ∑ k, e (p.col ↑k)) - 1) ≤ rexp (a * ℓ) - 1
  exact sum_expm1_le _ (fun j => sum_nonneg fun _ _ => (he _).nonneg) ha ((sumC _).trans_le (hsum p.col))

theorem sq_mulVec_le (M : Matrix R C ℝ) (z : C → ℝ) : ∑ r, (M *ᵥ z) r ^ 2 ≤ hs M * ∑ k, z k ^ 2 :=
  (sum_le_sum fun _ _ => sum_mul_sq_le_sq_mul_sq ..).trans (sum_mul ..).ge

theorem hs_mul_le (L : Matrix R X ℝ) (M : Matrix X C ℝ) : hs (L * M) ≤ hs L * hs M := by
  rw [hs.eq_1 M, sum_comm, hs, hs, sum_mul_sum]
  --> ⊢ ∑ r, ∑ x, (L * M) r x ^ 2 ≤ ∑ i, ∑ j, (∑ x, L i x ^ 2) * ∑ x, M x j ^ 2
  gcongr; /-> r : R;  a✝¹ : r ∈ univ;  x : C;  a✝ : x ∈ univ  ⊢ (L * M) r x ^ 2 ≤ (∑ x, L r x ^ 2) * ∑ x_1, M x_1 x ^ 2 -/ exact sum_mul_sq_le_sq_mul_sq ..

theorem Probed.near {P Q : Set (Matrix X C ℝ)} {grp : C → J} {w : J → ℝ} {κ ε : ℝ} (h : Probed P grp w κ)
    (hκ : κ * ε ≤ 2e-5) (hw : ∀ j, 0 ≤ w j) (hQ : ∀ M ∈ P, ∃ N ∈ Q, hs (M - N) ≤ ε ∧ ∀ j, w j * hs (M - N) ≤ ε) :
    Probed Q grp w (1.01 * κ) := by
  refine ⟨(hQ _ h.1.some_mem).imp fun _ h => h.1, fun R _ L t hL => ?_⟩
  --> R : Type;  x✝ : Fintype R;  L : Matrix R X ℝ;  t : ℝ;  hL : ∀ Ω ∈ Q, Test grp w (L * Ω) t
  --> ⊢ hs L ≤ 1.01 * κ * t
  have h0 := hs_nonneg L
  --> h0 : 0 ≤ hs L
  have sq (x y : ℝ) : (x + y) ^ 2 ≤ 1.005 * x ^ 2 + 201 * y ^ 2 := by linarith [sq_nonneg (x - 200 * y)]
  suffices hs L ≤ κ * (1.005 * t + 201 * (hs L * ε)) by nlinarith
  refine h.2 R L _ fun M hM => ?_
  --> M : Matrix X C ℝ;  hM : M ∈ P  ⊢ Test grp w (L * M) (1.005 * t + 201 * (hs L * ε))
  obtain ⟨N, hN, h1, h2⟩ := hQ M hM
  --> N : Matrix X C ℝ;  hN : N ∈ Q;  h1 : hs (M - N) ≤ ε;  h2 : ∀ (j : J), w j * hs (M - N) ≤ ε
  rw [← add_sub_cancel N M, Matrix.mul_add]
  --> ⊢ Test grp w (L * N + L * (M - N)) (1.005 * t + 201 * (hs L * ε))
  refine ⟨?_, fun j z hz => ?_⟩
  --> ⊢ hs (L * N + L * (M - N)) ≤ 1.005 * t + 201 * (hs L * ε)
  · grw [← (hL N hN).total, ← h1, ← hs_mul_le]
    --> ⊢ hs (L * N + L * (M - N)) ≤ 1.005 * hs (L * N) + 201 * hs (L * (M - N))
    simp only [hs, mul_sum, ← sum_add_distrib]
    --> ⊢ ∑ r, ∑ x, (L * N + L * (M - N)) r x ^ 2 ≤ ∑ x, ∑ x_1, (1.005 * (L * N) x x_1 ^ 2 + 201 * (L * (M - N)) x x_1 ^ 2)
    gcongr; /-> r : R;  a✝¹ : r ∈ univ;  x : C;  a✝ : x ∈ univ  ⊢ (L * N + L * (M - N)) r x ^ 2 ≤ 1.005 * (L * N) r x ^ 2 + 201 * (L * (M - N)) r x ^ 2 -/ exact sq ..
  --> j : J;  z : C → ℝ;  hz : ∀ (k : C), grp k ≠ j → z k = 0
  --> ⊢ w j * ∑ r, ((L * N + L * (M - N)) *ᵥ z) r ^ 2 ≤ (1.005 * t + 201 * (hs L * ε)) * ∑ k, z k ^ 2
  · have := hw j
    --> this : 0 ≤ w j
    rw [add_mulVec]; simp only [Pi.add_apply]
    --> ⊢ w j * ∑ x, (((L * N) *ᵥ z) x + ((L * (M - N)) *ᵥ z) x) ^ 2 ≤ (1.005 * t + 201 * (hs L * ε)) * ∑ k, z k ^ 2
    grw [sum_le_sum fun r _ => sq _ _]
    --> ⊢ w j * ∑ i, (1.005 * ((L * N) *ᵥ z) i ^ 2 + 201 * ((L * (M - N)) *ᵥ z) i ^ 2) ≤ …
    rw [sum_add_distrib, ← mul_sum, ← mul_sum]
    --> ⊢ w j * (1.005 * ∑ i, ((L * N) *ᵥ z) i ^ 2 + 201 * ∑ i, ((L * (M - N)) *ᵥ z) i ^ 2) ≤ …
    grw [sq_mulVec_le (L * (M - N)), hs_mul_le, ← h2 j]
    --> ⊢ w j * (1.005 * ∑ i, ((L * N) *ᵥ z) i ^ 2 + 201 * (hs L * hs (M - N) * ∑ k, z k ^ 2)) ≤ (1.005 * t + 201 * (hs L * (w j * hs (M - N)))) * ∑ k, z k ^ 2
    linarith [(hL N hN).each j z hz]

/-- `Ω d` is a rounded fold of the draw `part d tag`, and `w` are valid weights for it. -/
structure Plan.Valid (p : Plan X C J) (E : Set Draw) (tag : ℕ) (Ω : Draw → Matrix X C ℝ) (K c : ℝ) (w : J → ℝ) : Prop where
  hK : 1 ≤ K
  hc : 1 ≤ c
  weight : ∀ x, (∀ l, p.top l ≠ x) → Weight (log K / log (10 ^ 9)) c (p.width (p.grp x)) (w (p.grp x))
  near : ∃ wmax, 1 ≤ wmax ∧ (∀ j, 0 ≤ w j ∧ w j ≤ wmax) ∧ ∀ d ∈ E, c * K * (wmax * hs (p.fold (part d tag) - Ω d)) ≤ 2e-5

theorem probing {E : Set Draw} (hE : 1 / 10 ^ 9 < law.real E) :
    ∃ θ : ℕ → ℝ, (∀ tag, 0 ≤ θ tag) ∧ (∀ s, ∑ tag ∈ s, θ tag ≤ 1) ∧
      ∀ {X C J : Type} [Fintype X] [Fintype C] {p : Plan X C J} {tag Ω K c w}, p.Valid E tag Ω K c w →
        Probed (Ω '' E) (p.grp ∘ p.top) w (1.01 * (c * K ^ θ tag)) := by
  obtain ⟨_, h⟩ := ent_cond hE
  --> left✝ : IsProbabilityMeasure law[|E];  h : Ent law[|E] id (log (10 ^ 9))
  obtain ⟨e, he, hsum⟩ := h.split
  --> e : ℕ → ℝ;  he : ∀ (i : ℕ), Ent law[|E] (fun ω => part (id ω) i) (e i)
  --> hsum : ∀ (s : Finset ℕ), ∑ i ∈ s, e i ≤ log (10 ^ 9)
  have hL : 0 < log (10 ^ 9) := log_pos (by norm_num)
  refine ⟨fun i => e i / log (10 ^ 9), fun i => div_nonneg (he i).nonneg hL.le,
    fun s => by rw [← sum_div, div_le_one hL]; exact hsum s, ?_⟩
  --> ⊢ ∀ {X C J : Type} [inst : Fintype X] [inst_1 : Fintype C] {p : Plan X C J} {tag : ℕ} {Ω : Draw → Matrix X C ℝ} {K c : ℝ} {w : J → ℝ}, p.Valid E tag Ω K c w → Probed (Ω '' E) (p.grp ∘ ⇑p.top) w (1.01 * (c * K ^ (fun i => e i / log (10 ^ 9)) tag))
  rintro X C J _ _ p tag Ω K c w ⟨hK, hc, hw, W, hW, hw0, hn⟩
  --> X C J : Type;  p : Plan X C J;  tag : ℕ;  Ω : Draw → Matrix X C ℝ;  K c : ℝ;  w : J → ℝ;  hK : 1 ≤ K
  --> hc : 1 ≤ c
  --> hw : ∀ (x : X), (∀ (l : C), p.top l ≠ x) → Weight (log K / log (10 ^ 9)) c (↑(p.width (p.grp x))) (w (p.grp x))
  --> W : ℝ;  hW : 1 ≤ W;  hw0 : ∀ (j : J), 0 ≤ w j ∧ w j ≤ W
  --> hn : ∀ d ∈ E, c * K * (W * hs (p.fold (part d tag) - Ω d)) ≤ 2e-5
  have hl : e tag ≤ log (10 ^ 9) := sum_singleton e tag ▸ hsum _
  refine .near (P := (fun d => p.fold (part d tag)) '' E) (ε := 2e-5 / (c * K)) ⟨.image _ ?_, fun R _ L t hT => ?_⟩ ?_
    (fun j => (hw0 j).1) ?_
  --> ⊢ E.Nonempty
  · exact nonempty_of_measureReal_ne_zero (lt_trans (by positivity) hE).ne'
  --> R : Type;  x✝ : Fintype R;  L : Matrix R X ℝ;  t : ℝ
  --> hT : ∀ Ω ∈ (fun d => p.fold (part d tag)) '' E, Test (p.grp ∘ ⇑p.top) w (L * Ω) t
  --> ⊢ hs L ≤ c * K ^ (fun i => e i / log (10 ^ 9)) tag * t
  · refine (p.hs_le (t := t) (he tag) hl (div_nonneg (log_nonneg hK) hL.le) hc (fun j => (hw0 j).1) hw L ?_).trans_eq ?_
    --> ⊢ ∀ᵐ (ω : Draw) ∂law[|E], Test (p.grp ∘ ⇑p.top) w (L * p.fold (part (id ω) tag)) t
    · refine Measure.ae_smul_measure ((ae_restrict_iff ?_).2 (.of_forall fun d hd => hT _ ⟨d, hd, rfl⟩)) _
      --> ⊢ MeasurableSet {x | Test (p.grp ∘ ⇑p.top) w (L * p.fold (part x tag)) t}
      have closed : IsClosed {M : R → C → ℝ | Test (p.grp ∘ p.top) w (of M) t} := by
        simp only [show ∀ M : Matrix R C ℝ, Test (p.grp ∘ p.top) w M t ↔ _ ∧ _ from
          fun _ => ⟨fun h => ⟨h.1, h.2⟩, fun h => ⟨h.1, h.2⟩⟩, Set.ofPred_and, Set.ofPred_forall, hs, mulVec, of_apply, dotProduct]
        --> ⊢ IsClosed ({a | ∑ r, ∑ x, a r x ^ 2 ≤ t} ∩ ⋂ i, ⋂ i_1, ⋂ (_ : ∀ (k : C), (p.grp ∘ ⇑p.top) k ≠ i → i_1 k = 0), {x | w i * ∑ r, (∑ i, x r i * i_1 i) ^ 2 ≤ t * ∑ k, i_1 k ^ 2})
        exact (isClosed_le (by fun_prop) (by fun_prop)).inter (isClosed_iInter fun _ => isClosed_iInter fun _ =>
          isClosed_iInter fun _ => isClosed_le (by fun_prop) (by fun_prop))
      refine closed.measurableSet.preimage (f := fun d r k => ∑ x, L r x * p.fold (part d tag) x k) ?_
      --> ⊢ Measurable fun d r k => ∑ x, L r x * p.fold (part d tag) x k
      have hm (x k) : Measurable fun d => p.fold (part d tag) x k := by
        simp only [Plan.fold, of_apply]; /-> ⊢ Measurable fun d => if p.grp x = p.grp (p.top k) then if ∀ (l : C), p.top l ≠ x then gauss (part (part (part d tag) (p.col k)) (p.row x)) / √↑(p.width (p.grp x)) else if x = p.top k then 1 else 0 else 0 -/ split_ifs <;> fun_prop
      fun_prop
    --> ⊢ c * rexp (log K / log (10 ^ 9) * e tag) * t = c * K ^ (fun i => e i / log (10 ^ 9)) tag * t
    · rw [rpow_def_of_pos (by positivity), div_mul_eq_mul_div, mul_div_assoc]
  --> ⊢ c * K ^ (fun i => e i / log (10 ^ 9)) tag * (2e-5 / (c * K)) ≤ 2e-5
  · grw [rpow_le_self_of_one_le hK ((div_le_one hL).2 hl)]
    --> ⊢ c * K * (2e-5 / (c * K)) ≤ 2e-5
    exact (mul_div_cancel₀ _ (by positivity)).le
  --> ⊢ ∀ M ∈ (fun d => p.fold (part d tag)) '' E, ∃ N ∈ Ω '' E, hs (M - N) ≤ 2e-5 / (c * K) ∧ ∀ (j : J), w j * hs (M - N) ≤ 2e-5 / (c * K)
  · rintro _ ⟨d, hd, rfl⟩
    --> d : Draw;  hd : d ∈ E
    --> ⊢ ∃ N ∈ Ω '' E, hs ((fun d => p.fold (part d tag)) d - N) ≤ 2e-5 / (c * K) ∧ ∀ (j : J), w j * hs ((fun d => p.fold (part d tag)) d - N) ≤ 2e-5 / (c * K)
    have := (le_div_iff₀' (by positivity)).2 (hn d hd)
    --> this : W * hs (p.fold (part d tag) - Ω d) ≤ 2e-5 / (c * K)
    exact ⟨_, ⟨d, hd, rfl⟩, (le_mul_of_one_le_left (hs_nonneg _) hW).trans this,
      fun j => (mul_le_mul_of_nonneg_right (hw0 j).2 (hs_nonneg _)).trans this⟩

/-- A weight may be checked on a geometric grid. -/
theorem weight_of_grid {a c m w : ℝ} (ha : 0 ≤ a) (hc : 1 ≤ c) (hm : 0 < m) (hw : 0 ≤ w) (n : ℕ)
    (hn : log (10 ^ 9) < cost m (1 / (c * 1.01 ^ n)))
    (h : ∀ i < n, c * 1.01 ^ (i + 1) - c ≤ w * c * (exp (a * cost m (1 / (c * 1.01 ^ i))) - 1)) : Weight a c m w := by
  refine ⟨hm, fun l hl hL => ?_⟩
  --> l : ℝ;  hl : 0 < l;  hL : cost m l ≤ log (10 ^ 9)  ⊢ 1 / l - c ≤ w * c * (rexp (a * cost m l) - 1)
  have mono (i : ℕ) (h : c * 1.01 ^ i < 1 / l) : cost m (1 / (c * 1.01 ^ i)) ≤ cost m l := by
    have h1 : 1 ≤ c * 1.01 ^ i := one_le_mul_of_one_le_of_one_le hc (one_le_pow₀ (by norm_num))
    generalize c * 1.01 ^ i = y at *
    --> y : ℝ;  h : y < 1 / l;  h1 : 1 ≤ y  ⊢ cost m (1 / y) ≤ cost m l
    have := log_le_sub_one_of_pos (x := y * l) (by positivity)
    --> this : log (y * l) ≤ y * l - 1
    rw [log_mul (by positivity) hl.ne'] at this
    --> this : log y + log l ≤ y * l - 1
    refine mul_le_mul_of_nonneg_left ?_ (by positivity)
    --> ⊢ 1 / y - 1 - log (1 / y) ≤ l - 1 - log l
    rw [lt_one_div (by positivity) hl] at h
    --> h : l < 1 / y
    rw [log_div one_ne_zero (by positivity), log_one]
    --> ⊢ 1 / y - 1 - (0 - log y) ≤ l - 1 - log l
    nlinarith [mul_one_div_cancel (a := y) (by positivity)]
  replace hn := le_of_not_gt fun h => ((mono n h).trans hL).not_gt hn
  --> hn : 1 / l ≤ c * 1.01 ^ n
  induction n with
  | zero =>
    --> h : ∀ i < 0, c * 1.01 ^ (i + 1) - c ≤ w * c * (rexp (a * cost m (1 / (c * 1.01 ^ i))) - 1)
    --> hn : 1 / l ≤ c * 1.01 ^ 0
    have := sub_nonneg.2 (one_le_exp (mul_nonneg ha (cost_nonneg hm.le hl)))
    --> this : 0 ≤ rexp (a * cost m l) - 1
    exact le_trans (b := 0) (by linarith) (by positivity)
  | succ n ih =>
    --> ih : (∀ i < n, c * 1.01 ^ (i + 1) - c ≤ w * c * (rexp (a * cost m (1 / (c * 1.01 ^ i))) - 1)) → 1 / l ≤ c * 1.01 ^ n → 1 / l - c ≤ w * c * (rexp (a * cost m l) - 1)
    --> h : ∀ i < n + 1, c * 1.01 ^ (i + 1) - c ≤ w * c * (rexp (a * cost m (1 / (c * 1.01 ^ i))) - 1)
    --> hn : 1 / l ≤ c * 1.01 ^ (n + 1)
    refine (le_or_gt ..).elim (ih fun i hi => h i (by omega)) fun hi => ?_
    --> hi : c * 1.01 ^ n < 1 / l
    grw [hn, h n n.lt_succ_self, mono n hi]

end Probe
end

section -- Probe.Use
/-! Ways to pass a `Test`, and the operator and Schatten-4 forms of `Probed`. -/

namespace Probe
open Matrix Finset

variable {R U S X C J : Type} [Fintype R] [Fintype U] [Fintype S] [Fintype X] [Fintype C] [DecidableEq J]
  {grp : C → J} {w : J → ℝ} {t κ : ℝ} {P : Set (Matrix X C ℝ)}

def stratum (grp : C → J) (j : J) (M : Matrix R C ℝ) : Matrix R C ℝ := of fun r k => if grp k = j then M r k else 0

omit [Fintype R] in
theorem stratum_mulVec {j : J} {z : C → ℝ} (h : ∀ k, grp k ≠ j → z k = 0) (M : Matrix R C ℝ) :
    stratum grp j M *ᵥ z = M *ᵥ z :=
  funext fun r => sum_congr rfl fun k _ => by by_cases e : grp k = j <;> simp [stratum, e, h]

theorem Test.of_hs {M : Matrix R C ℝ} (hw : ∀ j, 0 ≤ w j) (h : hs M ≤ t) (hj : ∀ j, w j * hs (stratum grp j M) ≤ t) :
    Test grp w M t :=
  ⟨h, fun j z hz => by have := hw j; /-> this : 0 ≤ w j  ⊢ w j * ∑ r, (M *ᵥ z) r ^ 2 ≤ t * ∑ k, z k ^ 2 -/ grw [← stratum_mulVec hz, sq_mulVec_le, ← hj j, mul_assoc]⟩

/-- The squared Schatten-4 norm. -/
noncomputable def s4 (M : Matrix R C ℝ) : ℝ := √(hs (M * Mᵀ))

theorem hs_eq_trace (M : Matrix R C ℝ) : hs M = (M * Mᵀ).trace := by simp only [hs, sq]; /-> ⊢ ∑ x, ∑ x_1, M x x_1 * M x x_1 = (M * Mᵀ).trace -/ rfl

theorem hs_cross (L : Matrix R X ℝ) (M : Matrix R C ℝ) : hs (Lᵀ * M) = (L * Lᵀ * (M * Mᵀ)ᵀ).trace := by
  simp only [hs_eq_trace, transpose_mul, transpose_transpose, Matrix.mul_assoc, trace_mul_comm L]

theorem s4_eq (M : Matrix R C ℝ) : s4 M = √(hs (Mᵀ * M)) := by rw [hs_cross, ← hs_eq_trace, s4]

theorem s4_transpose (M : Matrix R C ℝ) : s4 Mᵀ = s4 M := (s4_eq M).symm

theorem hs_le_s4_mul (L : Matrix R X ℝ) (M : Matrix R C ℝ) : hs (Lᵀ * M) ≤ s4 L * s4 M := by
  have := Real.sum_mul_le_sqrt_mul_sqrt univ (fun p : R × R => (L * Lᵀ) p.1 p.2) fun p => (M * Mᵀ) p.1 p.2
  --> this : ∑ i, (L * Lᵀ) i.1 i.2 * (M * Mᵀ) i.1 i.2 ≤ √(∑ i, (L * Lᵀ) i.1 i.2 ^ 2) * √(∑ i, (M * Mᵀ) i.1 i.2 ^ 2)
  simp only [Fintype.sum_prod_type] at this
  --> this : ∑ x, ∑ x_1, (L * Lᵀ) x x_1 * (M * Mᵀ) x x_1 ≤ √(∑ x, ∑ x_1, (L * Lᵀ) x x_1 ^ 2) * √(∑ x, ∑ x_1, (M * Mᵀ) x x_1 ^ 2)
  exact (hs_cross L M).trans_le this

theorem sq_mulVec_le_s4 (M : Matrix R C ℝ) (z : C → ℝ) : ∑ r, (M *ᵥ z) r ^ 2 ≤ s4 M * ∑ k, z k ^ 2 := by
  have := hs_le_s4_mul Mᵀ (replicateCol Unit z)
  --> this : hs (Mᵀᵀ * replicateCol Unit z) ≤ s4 Mᵀ * s4 (replicateCol Unit z)
  rw [s4_transpose, s4_eq (replicateCol Unit z)] at this
  --> this : hs (Mᵀᵀ * replicateCol Unit z) ≤ s4 M * √(hs ((replicateCol Unit z)ᵀ * replicateCol Unit z))
  simpa [hs, mul_apply, mulVec, dotProduct, ← sq, show 0 ≤ ∑ k, z k ^ 2 by positivity] using this

/-- Up to `√m` times sharper than `Test.of_hs`, at the price of the `m × m` Gram matrices. -/
theorem Test.of_s4 {M : Matrix R C ℝ} (hw : ∀ j, 0 ≤ w j) (h : hs M ≤ t) (hj : ∀ j, w j * s4 (stratum grp j M) ≤ t) :
    Test grp w M t :=
  ⟨h, fun j z hz => by have := hw j; grw [← stratum_mulVec hz, sq_mulVec_le_s4, ← hj j, mul_assoc]⟩

/-- Moves the leg `S` to the side of the probed leg. -/
def bend (L : Matrix (U × S) X ℝ) : Matrix U (S × X) ℝ := of fun u p => L (u, p.1) p.2

theorem Probed.cross (h : Probed P grp w κ) (hw : ∀ j, 0 ≤ w j) (B : Matrix R U ℝ) (L : Matrix (U × S) X ℝ)
    (hL : ∀ Ω ∈ P, hs (B * bend (L * Ω)) ≤ t ∧ ∀ j, w j * hs (B * bend (stratum grp j (L * Ω))) ≤ t) :
    hs (B * bend L) ≤ κ * t := by
  classical
  have e {X : Type} [Fintype X] (M : Matrix (U × S) X ℝ) : hs (B * bend M) = hs (blockDiagonal (fun _ : S => B) * M) := by
    simp [hs, mul_apply, bend, blockDiagonal_apply, Fintype.sum_prod_type]
  --> e : ∀ {X : Type} [inst : Fintype X] (M : Matrix (U × S) X ℝ), hs (B * bend M) = hs ((blockDiagonal fun x => B) * M)
  simp only [e] at hL ⊢
  --> hL : ∀ Ω ∈ P, hs ((blockDiagonal fun x => B) * (L * Ω)) ≤ t ∧ ∀ (j : J), w j * hs ((blockDiagonal fun x => B) * stratum grp j (L * Ω)) ≤ t
  --> ⊢ hs ((blockDiagonal fun x => B) * L) ≤ κ * t
  refine h.2 _ _ _ fun Ω hΩ => ?_
  --> Ω : Matrix X C ℝ;  hΩ : Ω ∈ P  ⊢ Test grp w ((blockDiagonal fun x => B) * L * Ω) t
  rw [Matrix.mul_assoc]
  --> ⊢ Test grp w ((blockDiagonal fun x => B) * (L * Ω)) t
  refine .of_hs hw (hL Ω hΩ).1 fun j => ?_
  --> j : J  ⊢ w j * hs (stratum grp j ((blockDiagonal fun x => B) * (L * Ω))) ≤ t
  convert (hL Ω hΩ).2 j using 3
  --> ⊢ stratum grp j ((blockDiagonal fun x => B) * (L * Ω)) = (blockDiagonal fun x => B) * stratum grp j (L * Ω)
  ext r k; /-> r : R × S;  k : C  ⊢ stratum grp j … r k = ((blockDiagonal fun x => B) * stratum grp j (L * Ω)) r k -/ by_cases e : grp k = j <;> simp [stratum, e, mul_apply]

theorem Probed.s4_le (h : Probed P grp w κ) (hκ : 0 ≤ κ) (hw : ∀ j, 0 ≤ w j) (L : Matrix (U × S) X ℝ)
    (hL : ∀ Ω ∈ P, s4 (bend (L * Ω)) ≤ t ∧ ∀ j, w j * s4 (bend (stratum grp j (L * Ω))) ≤ t) : s4 (bend L) ≤ κ * t := by
  have ht : 0 ≤ t := (Real.sqrt_nonneg _).trans (hL _ h.1.some_mem).1
  rcases le_or_gt (s4 (bend L)) 0 with h0 | h0
  --> h0 : s4 (bend L) ≤ 0
  · exact h0.trans (by positivity)
  --> h0 : 0 < s4 (bend L)
  have := h.cross (t := s4 (bend L) * t) hw (bend L)ᵀ L fun Ω hΩ => ⟨by grw [hs_le_s4_mul, (hL Ω hΩ).1],
    fun j => by have := hw j; /-> Ω : Matrix X C ℝ;  hΩ : Ω ∈ P;  j : J;  this : 0 ≤ w j  ⊢ w j * hs ((bend L)ᵀ * bend (stratum grp j (L * Ω))) ≤ s4 (bend L) * t -/ grw [hs_le_s4_mul, mul_left_comm, (hL Ω hΩ).2 j]⟩
  --> this : hs ((bend L)ᵀ * bend L) ≤ κ * (s4 (bend L) * t)
  rw [← Real.mul_self_sqrt (hs_nonneg _), ← s4_eq, mul_left_comm] at this
  --> this : s4 (bend L) * s4 (bend L) ≤ s4 (bend L) * (κ * t)
  exact le_of_mul_le_mul_left this h0

/-- The squared operator norm is at most `t / w`. -/
def OpLe (w : ℝ) (M : Matrix R C ℝ) (t : ℝ) : Prop := ∀ y, w * ∑ k, (y ᵥ* M) k ^ 2 ≤ t * ∑ r, y r ^ 2

theorem Probed.op_le (h : Probed P grp w κ) (hw : ∀ j, 0 ≤ w j) (L : Matrix (U × S) X ℝ)
    (hL : ∀ Ω ∈ P, OpLe 1 (bend (L * Ω)) t ∧ ∀ j, OpLe (w j) (bend (stratum grp j (L * Ω))) t) : OpLe 1 (bend L) (κ * t) := by
  intro y
  --> y : U → ℝ  ⊢ 1 * ∑ k, (y ᵥ* bend L) k ^ 2 ≤ κ * t * ∑ r, y r ^ 2
  have e {X : Type} [Fintype X] (M : Matrix U X ℝ) : ∑ k, (y ᵥ* M) k ^ 2 = hs (replicateRow Unit y * M) := by
    simp [hs, ← replicateRow_vecMul]
  replace hL (Ω hΩ) := And.intro ((hL Ω hΩ).1 y) fun j => (hL Ω hΩ).2 j y
  --> hL : ∀ Ω ∈ P, 1 * ∑ k, (y ᵥ* bend (L * Ω)) k ^ 2 ≤ t * ∑ r, y r ^ 2 ∧ ∀ (j : J), w j * ∑ k, (y ᵥ* bend (stratum grp j (L * Ω))) k ^ 2 ≤ t * ∑ r, y r ^ 2
  simp only [e, one_mul, mul_assoc] at hL ⊢
  --> hL : ∀ Ω ∈ P, hs (replicateRow Unit y * bend (L * Ω)) ≤ t * ∑ r, y r ^ 2 ∧ ∀ (j : J), w j * hs (replicateRow Unit y * bend (stratum grp j (L * Ω))) ≤ t * ∑ r, y r ^ 2
  --> ⊢ hs (replicateRow Unit y * bend L) ≤ κ * (t * ∑ r, y r ^ 2)
  exact h.cross hw _ L hL

end Probe
end

section -- Res.Hat
/-! Norms with values in a ring of dual numbers, taken coefficient by coefficient. The ring is ordered coefficient
by coefficient too, so these norms obey the usual inequalities, and `grw` and `positivity` work on them. -/

namespace Res
open Matrix Finset TrivSqZeroExt Net
noncomputable section

section
variable {R : Type} [PartialOrder R]

scoped instance dualOrder : PartialOrder (DualNumber R) := inferInstanceAs (PartialOrder (R × R))

theorem dual_le {x y : DualNumber R} : x ≤ y ↔ x.fst ≤ y.fst ∧ x.snd ≤ y.snd := .rfl

scoped instance dualDecide [DecidableLE R] : DecidableLE (DualNumber R) := fun _ _ => decidable_of_iff' _ dual_le

scoped instance dualOrdered [CommRing R] [IsOrderedRing R] : IsOrderedRing (DualNumber R) :=
  have : IsOrderedAddMonoid (DualNumber R) := inferInstanceAs (IsOrderedAddMonoid (R × R))
  have : ZeroLEOneClass (DualNumber R) := ⟨zero_le_one (α := R), le_rfl⟩
  .of_mul_nonneg fun _ _ a b => ⟨mul_nonneg a.1 b.1, add_nonneg (mul_nonneg a.1 b.2) (mul_nonneg a.2 b.1)⟩

end

/-- A basis of monomials. -/
class Coords (R : Type) [CommRing R] [Algebra ℝ R] [PartialOrder R] extends IsOrderedRing R where
  ι : Type
  [fin : Fintype ι]
  co : R ≃ₗ[ℝ] ι → ℝ
  k : ι → ι → ι → NNReal
  co_mul (x y c) : co (x * y) c = ∑ a, ∑ b, k a b c * (co x a * co y b)
  le_iff {x y} : x ≤ y ↔ ∀ c, co x c ≤ co y c
  basis : ι → R
  sum_co (x) : ∑ c, co x c • basis c = x
  co_basis (c i) : (∀ x, co (basis c * x) i = 0) ∨ ∃ j, ∀ x, co (basis c * x) i = co x j
  co_one (c) : co 1 c ^ 2 = co 1 c
  top : ι
  shift (i) : ∃ c, ∀ x, co (basis c * x) top = co x i

attribute [reducible, instance] Coords.fin
export Coords (co co_mul le_iff basis sum_co)

instance realCoords : Coords ℝ where
  ι := Unit
  co := (LinearEquiv.funUnique ..).symm
  k _ _ _ := 1
  co_mul := by simp
  le_iff := by simp
  basis _ := 1
  sum_co := by simp
  co_basis := by simp
  co_one := by simp
  top := ()
  shift := by simp

variable {R ι κ α β γ δ : Type} [CommRing R] [Algebra ℝ R] [PartialOrder R] [Coords R]

instance dualCoords : Coords (DualNumber R) where
  ι := Coords.ι R ⊕ Coords.ι R
  co :=
    { toFun x := Sum.elim (co x.fst) (co x.snd)
      invFun f := dual (co.symm (f ∘ .inl)) (co.symm (f ∘ .inr))
      map_add' x y := by ext (c | c) <;> simp
      map_smul' x y := by ext (c | c) <;> simp
      left_inv x := by ext <;> simp
      right_inv f := by simp }
  k | .inl a, .inl b, .inl c | .inl a, .inr b, .inr c | .inr a, .inl b, .inr c => Coords.k a b c | _, _, _ => 0
  co_mul x y := by simp [co_mul]
  le_iff := by simp [dual_le, le_iff (R := R)]
  basis := Sum.elim (inl <| basis ·) (inr <| basis ·)
  sum_co x := by ext <;> simp [fst_sum, snd_sum, sum_co]
  co_basis := by
    rintro (c | c) (i | i) <;> obtain h | ⟨j, h⟩ := Coords.co_basis c i <;> simp [h]
    --> c i j : Coords.ι R;  h : ∀ (x : R), co (basis c * x) i = co x j
    --> ⊢ (∀ (x : DualNumber R), co (fst x) j = 0) ∨ (∃ a, ∀ (x : DualNumber R), co (fst x) j = co (fst x) a) ∨ ∃ b, ∀ (x : DualNumber R), co (fst x) j = co (snd x) b
    exacts [.inr (.inl ⟨j, by simp⟩), .inr (.inr ⟨j, by simp⟩), .inr (.inl ⟨j, by simp⟩)]
  co_one := by simp [Coords.co_one]
  top := .inr Coords.top
  shift := by
    rintro (i | i) <;> obtain ⟨c, h⟩ := Coords.shift i
    --> i c : Coords.ι R;  h : ∀ (x : R), co (basis c * x) Coords.top = co x i  ⊢ (long)
    exacts [⟨.inr c, by simp [h]⟩, ⟨.inl c, by simp [h]⟩]

/-- Applies `f` to each coefficient. -/
def each (f : ℝ → ℝ) (x : R) : R := co.symm fun c => f (co x c)

@[simp] theorem co_each (f : ℝ → ℝ) (x : R) (c) : co (each f x) c = f (co x c) := by simp [each]

@[simp] theorem each_real (f : ℝ → ℝ) (x : ℝ) : each f x = f x := rfl

@[simp] theorem fst_each (f : ℝ → ℝ) (x : DualNumber R) : (each f x).fst = each f x.fst := rfl

@[simp] theorem snd_each (f : ℝ → ℝ) (x : DualNumber R) : (each f x).snd = each f x.snd := rfl

theorem co_ext {x y : R} (h : ∀ c, co x c = co y c) : x = y := co.injective (funext h)

abbrev sqr : R → R := each (· ^ 2)

abbrev root : R → R := each Real.sqrt

@[simp] theorem sqr_zero : sqr (0 : R) = 0 := co_ext (by simp)

@[simp] theorem sqr_one : sqr (1 : R) = 1 := co_ext (by simp [Coords.co_one])

theorem sqr_nonneg (x : R) : 0 ≤ sqr x := le_iff.2 (by simp [sq_nonneg])

theorem root_nonneg (x : R) : 0 ≤ root x := le_iff.2 (by simp)

theorem sqr_root {x : R} (h : 0 ≤ x) : sqr (root x) = x :=
  co_ext fun c => by simpa using Real.sq_sqrt (by simpa using le_iff.1 h c)

theorem sqr_smul (a : ℝ) (x : R) : sqr (a • x) = a ^ 2 • sqr x := co_ext (by simp [mul_pow])

theorem sqr_basis (c) (x : R) : sqr (basis c * x) = basis c * sqr x := co_ext fun i => by
  --> ⊢ co (sqr (basis c * x)) i = co (basis c * sqr x) i
  obtain h | ⟨j, h⟩ := Coords.co_basis c i <;> simp [h]

/-- The monomials of `root x`. -/
def piece (x : R) (c : Coords.ι R) : R := √(co x c) • basis c

theorem sum_piece {x : R} (h : 0 ≤ x) (y : R) : ∑ c, sqr (piece x c * y) = x * sqr y := by
  conv_rhs => rw [← sqr_root h, ← sum_co (sqr (root x))]
  --> ⊢ ∑ c, sqr (piece x c * y) = (∑ c, co (sqr (root x)) c • basis c) * sqr y
  simp [piece, sqr_smul, sqr_basis, sum_mul]

theorem root_mono {x y : R} (h : x ≤ y) : root x ≤ root y :=
  le_iff.2 fun c => by simpa using Real.sqrt_le_sqrt (le_iff.1 h c)

theorem sqr_mono {x y : R} (hx : 0 ≤ x) (h : x ≤ y) : sqr x ≤ sqr y :=
  le_iff.2 fun c => by simpa using pow_le_pow_left₀ (by simpa using le_iff.1 hx c) (le_iff.1 h c) 2

variable [Fintype ι] [Fintype κ] [Fintype α] [Fintype β] [Fintype γ] [Fintype δ]

def nrm (f : ι → R) : R := root (∑ i, sqr (f i))

theorem nrm_nonneg (f : ι → R) : 0 ≤ nrm f := root_nonneg _

theorem sqr_nrm (f : ι → R) : sqr (nrm f) = ∑ i, sqr (f i) := sqr_root (sum_nonneg fun _ _ => sqr_nonneg _)

theorem nrm_real (f : ι → ℝ) : nrm f = √(∑ i, f i ^ 2) := rfl

@[simp] theorem fst_nrm (f : ι → DualNumber R) : (nrm f).fst = nrm fun i => (f i).fst := by simp [nrm, fst_sum]

@[simp] theorem snd_nrm (f : ι → DualNumber R) : (nrm f).snd = nrm fun i => (f i).snd := by simp [nrm, snd_sum]

def part (f : ι → R) (c : Coords.ι R) : EuclideanSpace ℝ ι := .toLp 2 fun i => co (f i) c

theorem co_nrm (f : ι → R) (c) : co (nrm f) c = ‖part f c‖ := by simp [nrm, part, EuclideanSpace.norm_eq]

@[simp] theorem nrm_zero : nrm (0 : ι → R) = 0 := co_ext (by simp [nrm])

@[simp] theorem nrm_neg (f : ι → R) : nrm (-f) = nrm f := co_ext (by simp [nrm])

theorem nrm_add (f g : ι → R) : nrm (f + g) ≤ nrm f + nrm g := le_iff.2 fun c => by
  --> ⊢ co (nrm (f + g)) c ≤ co (nrm f + nrm g) c
  simpa [co_nrm, part, ← Pi.add_def] using norm_add_le (part f c) (part g c)

theorem nrm_sub (f g : ι → R) : nrm (f - g) ≤ nrm f + nrm g := by simpa [sub_eq_add_neg] using nrm_add f (-g)

theorem nrm_equiv (e : ι ≃ κ) (f : κ → R) : nrm (fun i => f (e i)) = nrm f := congrArg root (e.sum_comp (sqr ∘ f))

theorem nrm_prod (f : ι × κ → R) : nrm f = nrm fun i => nrm fun j => f (i, j) :=
  congrArg root (by simp only [sqr_nrm, Fintype.sum_prod_type])

theorem nrm_comm (f : ι → κ → R) : (nrm fun i => nrm fun j => f i j) = nrm fun j => nrm fun i => f i j :=
  congrArg root (by simp only [sqr_nrm]; /-> ⊢ ∑ x, ∑ i, sqr (f x i) = ∑ x, ∑ i, sqr (f i x) -/ exact sum_comm)

theorem le_nrm (f : ι → R) (i : ι) : f i ≤ nrm f :=
  le_trans (le_iff.2 (by simp [Real.sqrt_sq_eq_abs, le_abs_self]))
    (root_mono (single_le_sum (fun i _ => sqr_nonneg (f i)) (mem_univ i)))

theorem nrm_mono {f g : ι → R} (hf : ∀ i, 0 ≤ f i) (h : ∀ i, f i ≤ g i) : nrm f ≤ nrm g :=
  root_mono (sum_le_sum fun i _ => sqr_mono (hf i) (h i))

/-- A bilinear inequality holds if it holds for each pair of coefficients. -/
theorem nrm_bilinear {f g : ι → κ → R} {x y : R}
    (h : ∀ a b, √(∑ i, (∑ j, co (f i j) a * co (g i j) b) ^ 2) ≤ co x a * co y b) :
    (nrm fun i => ∑ j, f i j * g i j) ≤ x * y := le_iff.2 fun c => by
  --> ⊢ co (nrm fun i => ∑ j, f i j * g i j) c ≤ co (x * y) c
  have : part (fun i => ∑ j, f i j * g i j) c =
      ∑ a, ∑ b, (Coords.k a b c : ℝ) • .toLp 2 fun i => ∑ j, co (f i j) a * co (g i j) b := by
    ext i; /-> i : ι  ⊢ (part (fun i => ∑ j, f i j * g i j) c).ofLp i = (∑ a, …).ofLp i -/ simpa [part, co_mul, mul_sum] using sum_comm_cycle.symm
  rw [co_nrm, this, co_mul]
  --> ⊢ ‖∑ a, ∑ b, ↑(Coords.k a b c) • WithLp.toLp 2 fun i => ∑ j, co (f i j) a * co (g i j) b‖ ≤ ∑ a, ∑ b, ↑(Coords.k a b c) * (co x a * co y b)
  refine norm_sum_le_of_le _ fun a _ => norm_sum_le_of_le _ fun b _ => ?_
  --> a : Coords.ι R;  x✝¹ : a ∈ univ;  b : Coords.ι R;  x✝ : b ∈ univ
  --> ⊢ ‖↑(Coords.k a b c) • WithLp.toLp 2 fun i => ∑ j, co (f i j) a * co (g i j) b‖ ≤ ↑(Coords.k a b c) * (co x a * co y b)
  grw [norm_smul, ← h]
  --> ⊢ ‖↑(Coords.k a b c)‖ * ‖…‖ ≤ ↑(Coords.k a b c) * √(∑ i, (∑ j, co (f i j) a * co (g i j) b) ^ 2)
  simp [EuclideanSpace.norm_eq]

theorem nrm_smul (c : R) (f : ι → R) : nrm (c • f) ≤ each abs c * nrm f := by
  simpa [Pi.smul_def] using nrm_bilinear (f := fun _ (_ : Unit) => c) (g := fun i _ => f i) (x := each abs c)
    (y := nrm f) (by simp [nrm, mul_pow, ← mul_sum, sq_nonneg, Real.sqrt_sq_eq_abs])

theorem each_abs {c : R} (h : 0 ≤ c) : each abs c = c := co_ext (by simpa using le_iff.1 h)

theorem nrm_le_mul {f g : ι → R} {c : R} (hc : 0 ≤ c) (hf : ∀ i, 0 ≤ f i) (h : ∀ i, f i ≤ c * g i) :
    nrm f ≤ c * nrm g := (nrm_mono hf h).trans ((nrm_smul c g).trans (by rw [each_abs hc]))

/-- The Hilbert-Schmidt norm. -/
def frob (X : Matrix α β R) : R := nrm fun a => nrm fun b => X a b

theorem frob_transpose (X : Matrix α β R) : frob Xᵀ = frob X := nrm_comm _

theorem nrm_mulVec (X : Matrix α β R) (x : β → R) : nrm (X *ᵥ x) ≤ frob X * nrm x := nrm_bilinear fun a b => by
  --> ⊢ √(∑ i, (∑ j, co (X i j) a * co (x j) b) ^ 2) ≤ co (frob X) a * co (nrm x) b
  rw [frob, nrm]
  --> ⊢ √(∑ i, (∑ j, co (X i j) a * co (x j) b) ^ 2) ≤ co (root (∑ i, sqr (nrm fun b => X i b))) a * co (nrm x) b
  simp only [sqr_nrm]
  --> ⊢ √(∑ i, (∑ j, co (X i j) a * co (x j) b) ^ 2) ≤ co (root (∑ x, ∑ i, sqr (X x i))) a * co (nrm x) b
  grw [sum_mul_sq_le_sq_mul_sq, ← sum_mul, Real.sqrt_mul (by positivity)]
  --> ⊢ √(∑ i, ∑ i_1, co (X i i_1) a ^ 2) * √(∑ i, co (x i) b ^ 2) ≤ …
  simp [nrm]

/-- `|X x| ≤ c |G x|`. -/
structure Le (X : Matrix α β R) (c : R) (G : Matrix γ β R) : Prop where
  pos : 0 ≤ c
  le (x : β → R) : nrm (X *ᵥ x) ≤ c * nrm (G *ᵥ x)

/-- The operator norm of `X` is at most `c`. -/
abbrev Op [DecidableEq β] (X : Matrix α β R) (c : R) : Prop := Le X c (1 : Matrix β β R)

def stack (A : ι → Matrix α β R) : Matrix (ι × α) β R := of fun p => A p.1 p.2

theorem frob_stack (A : ι → Matrix α β R) : frob (stack A) = nrm fun i => frob (A i) := nrm_prod _

theorem nrm_stack (A : ι → Matrix α β R) (x) : nrm (stack A *ᵥ x) = nrm fun i => nrm (A i *ᵥ x) := nrm_prod _

theorem frob_eq (X : Matrix α β R) : frob X = nrm fun p : α × β => X p.1 p.2 := (nrm_prod (Function.uncurry X)).symm

theorem frob_add (X Y : Matrix α β R) : frob (X + Y) ≤ frob X + frob Y := by simp only [frob_eq]; /-> ⊢ (nrm fun p => (X + Y) p.1 p.2) ≤ (nrm fun p => X p.1 p.2) + nrm fun p => Y p.1 p.2 -/ apply nrm_add

theorem frob_sub (X Y : Matrix α β R) : frob (X - Y) ≤ frob X + frob Y := by simp only [frob_eq]; /-> ⊢ (nrm fun p => (X - Y) p.1 p.2) ≤ (nrm fun p => X p.1 p.2) + nrm fun p => Y p.1 p.2 -/ apply nrm_sub

variable {X Y : Matrix α β R} {G : Matrix γ β R} {a b : R}

theorem Le.refl (X : Matrix α β R) : Le X 1 X := ⟨zero_le_one, by simp⟩

theorem Le.zero : Le (0 : Matrix α β R) 0 G := ⟨le_rfl, by simp⟩

theorem Le.mono (h : Le X a G) (k : a ≤ b) : Le X b G :=
  ⟨h.pos.trans k, fun x => (h.le x).trans (mul_le_mul_of_nonneg_right k (nrm_nonneg _))⟩

theorem Le.trans {H : Matrix δ β R} (h : Le X a G) (k : Le G b H) : Le X (a * b) H :=
  ⟨mul_nonneg h.pos k.pos, fun x => by have := h.pos; /-> this : 0 ≤ a  ⊢ nrm (X *ᵥ x) ≤ a * b * nrm (H *ᵥ x) -/ grw [h.le, k.le, mul_assoc]⟩

theorem Le.add (h : Le X a G) (k : Le Y b G) : Le (X + Y) (a + b) G :=
  ⟨add_nonneg h.pos k.pos, fun x => by grw [add_mulVec, nrm_add, h.le, k.le, add_mul]⟩

theorem Le.sub (h : Le X a G) (k : Le Y b G) : Le (X - Y) (a + b) G :=
  ⟨add_nonneg h.pos k.pos, fun x => by grw [sub_mulVec, nrm_sub, h.le, k.le, add_mul]⟩

theorem Le.sum {X : ι → Matrix α β R} {a : ι → R} (h : ∀ i, Le (X i) (a i) G) : Le (∑ i, X i) (∑ i, a i) G := by
  induction (univ : Finset ι) using cons_induction with
  --> ⊢ Le (∑ i ∈ ∅, X i) (∑ i ∈ ∅, a i) G
  | empty => exact .zero
  --> i : ι;  s : Finset ι;  h✝ : i ∉ s;  ih : Le (∑ i ∈ s, X i) (∑ i ∈ s, a i) G
  --> ⊢ Le (∑ i ∈ cons i s h✝, X i) (∑ i ∈ cons i s h✝, a i) G
  | cons i s _ ih => simpa using (h i).add ih

theorem Le.mul_right (h : Le X a G) (Z : Matrix β δ R) : Le (X * Z) a (G * Z) :=
  ⟨h.pos, fun x => by simpa using h.le (Z *ᵥ x)⟩

theorem Le.mul [DecidableEq α] {Z : Matrix δ α R} (h : Op Z a) (k : Le X b G) : Le (Z * X) (a * b) G :=
  (h.mul_right X).trans (by simpa)

theorem Le.of_frob [DecidableEq β] (h : frob X ≤ a) : Op X a :=
  .mono ⟨nrm_nonneg _, fun x => by rw [one_mulVec]; exact nrm_mulVec X x⟩ h

theorem Le.frob (h : Le X a G) (Z : Matrix β δ R) : frob (X * Z) ≤ a * frob (G * Z) := by
  rw [← frob_transpose, ← frob_transpose (G * Z)]
  --> ⊢ Res.frob (X * Z)ᵀ ≤ a * Res.frob (G * Z)ᵀ
  exact nrm_le_mul h.pos (fun _ => nrm_nonneg _) fun d => h.le (Z · d)

theorem Le.dual {X : Matrix α β (DualNumber R)} (h : Le (X.map fst) a G) (k : Le (X.map snd) b G) :
    Le X (dual a b) (G.map inl) := by
  refine ⟨⟨h.pos, k.pos⟩, fun x => dual_le.2 ⟨?_, ?_⟩⟩
  --> x : β → DualNumber R  ⊢ fst (nrm (X *ᵥ x)) ≤ fst (Net.dual a b * nrm (G.map inl *ᵥ x))
  · simpa [mulVec, dotProduct, fst_sum] using! h.le (x · |>.fst)
  --> x : β → DualNumber R  ⊢ snd (nrm (X *ᵥ x)) ≤ snd (Net.dual a b * nrm (G.map inl *ᵥ x))
  · simpa [mulVec, dotProduct, fst_sum, snd_sum, sum_add_distrib] using!
      (nrm_add ..).trans (add_le_add (h.le (x · |>.snd)) (k.le (x · |>.fst)))

theorem Le.of_sq {X : Matrix α β ℝ} {G : Matrix γ β ℝ} {a : ℝ} (ha : 0 ≤ a)
    (h : ∀ x, ∑ i, (X *ᵥ x) i ^ 2 ≤ a ^ 2 * ∑ i, (G *ᵥ x) i ^ 2) : Le X a G :=
  ⟨ha, fun x => by grw [nrm_real, nrm_real, h, Real.sqrt_mul (sq_nonneg a), Real.sqrt_sq ha]⟩

end
end Res
end

section -- Ray.Loop
/-! The trace of a power, to second order in the residuals of approximate eigenvectors. -/

namespace Ray
open Matrix Finset Net Res
noncomputable section
set_option maxHeartbeats 200000

variable {R ι I : Type} [CommRing R] [Algebra ℝ R] [PartialOrder R] [Coords R] [Fintype I] {x y : R}

def mag (x : R) : R := each abs x

@[simp] theorem co_mag (x : R) (c) : co (mag x) c = |co x c| := co_each ..

@[simp] theorem mag_zero : mag (0 : R) = 0 := each_abs le_rfl

@[simp] theorem mag_one : mag (1 : R) = 1 := each_abs zero_le_one

@[simp] theorem mag_nonneg (x : R) : 0 ≤ mag x := le_iff.2 (by simp)

theorem nrm_unit (x : R) : (nrm fun _ : Unit => x) = mag x := co_ext (by simp [nrm, Real.sqrt_sq_eq_abs])

theorem mag_add (x y : R) : mag (x + y) ≤ mag x + mag y := le_iff.2 (by simp [abs_add_le])

theorem mag_sub (x y : R) : mag (x - y) ≤ mag x + mag y := le_iff.2 (by simp [abs_sub])

theorem mag_sum (s : Finset ι) (f : ι → R) : mag (∑ i ∈ s, f i) ≤ ∑ i ∈ s, mag (f i) :=
  le_sum_of_subadditive _ mag_zero.le mag_add s f

theorem mag_dot (x y : I → R) : mag (x ⬝ᵥ y) ≤ nrm x * nrm y :=
  (nrm_unit _).ge.trans <| (nrm_mulVec (fun _ => x) y).trans_eq <|
    congrArg (· * _) ((nrm_unit _).trans (each_abs (nrm_nonneg x)))

theorem mag_mul (x y : R) : mag (x * y) ≤ mag x * mag y := by
  simpa [nrm_unit, dotProduct] using mag_dot (fun _ : Unit => x) fun _ => y

theorem mag_smul (c : R) (x : I → R) : nrm (c • x) ≤ mag c * nrm x := nrm_smul c x

scoped macro_rules | `(tactic| gcongr_discharger) => `(tactic| with_reducible apply_rules -exfalso -symm only
  [mag_nonneg, nrm_nonneg, mul_nonneg, add_nonneg, pow_nonneg, zero_le_one, Nat.cast_nonneg, *] <;> done)

theorem mag_pow (x : R) (n : ℕ) : mag (x ^ n) ≤ mag x ^ n := by
  induction n with
  --> ⊢ mag (x ^ 0) ≤ mag x ^ 0
  | zero => simp
  --> ih : mag (x ^ n) ≤ mag x ^ n  ⊢ mag (x ^ (n + 1)) ≤ mag x ^ (n + 1)
  | succ n ih => grw [pow_succ, pow_succ, mag_mul, ih]

theorem exists_inv {δ q : R} (h : mag (x - 1) ≤ δ) (k : 1 + q * δ ≤ q) (q0 : 0 ≤ q) : ∃ y, y * x = 1 ∧ mag y ≤ q := by
  have b (y : R) : mag y ≤ q * mag (y * x) := le_of_add_le_add_right (a := q * δ * mag y) <| calc
    _ = (1 + q * δ) * mag (y * x - y * (x - 1)) := by ring_nf
    _ ≤ q * (mag (y * x) + mag y * δ) := by grw [k, mag_sub, mag_mul y (x - 1), h]
    _ = _ := by ring
  have := Module.Finite.equiv (co (R := R)).symm
  --> this : Module.Finite ℝ R
  obtain ⟨y, e⟩ := LinearMap.surjective_of_injective (f := LinearMap.mulRight ℝ x)
    ((injective_iff_map_eq_zero _).2 fun y (e : y * x = 0) => co_ext (by simpa [e] using le_iff.1 (b y))) 1
  --> y : R;  e : (LinearMap.mulRight ℝ x) y = 1
  exact ⟨y, e, by simpa [show y * x = 1 from e] using b y⟩

variable [DecidableEq I] {M U G : Matrix I I R} {r l f u v : I → R}

theorem rank_one {g : ℕ → R} {ε : R} (ε0 : 0 ≤ ε) (h : ∀ j, mag (f ⬝ᵥ M ^ j *ᵥ u) ≤ g j)
    (hg : ∀ i j, g i * g j ≤ ε * g (i + 1 + j)) (n : ℕ) :
    mag (trace ((M + vecMulVec u f) ^ (n + 1)) - trace (M ^ (n + 1))) ≤ (n + 1) * ((1 + ε) ^ n * g n) := by
  generalize hE : M + vecMulVec u f = E
  --> E : Matrix I I R;  hE : M + vecMulVec u f = E
  --> ⊢ mag ((E ^ (n + 1)).trace - (M ^ (n + 1)).trace) ≤ (↑n + 1) * ((1 + ε) ^ n * g n)
  have g0 (j) := (mag_nonneg _).trans (h j)
  --> g0 : ∀ (j : ℕ), 0 ≤ g j
  have k (j i) : mag (f ⬝ᵥ E ^ j *ᵥ M ^ i *ᵥ u) ≤ (1 + ε) ^ j * g (i + j) := by
    induction j generalizing i with
    --> ⊢ mag (f ⬝ᵥ E ^ 0 *ᵥ M ^ i *ᵥ u) ≤ (1 + ε) ^ 0 * g (i + 0)
    | zero => simpa using h i
    | succ j ih =>
      --> ih : ∀ (i : ℕ), mag (f ⬝ᵥ E ^ j *ᵥ M ^ i *ᵥ u) ≤ (1 + ε) ^ j * g (i + j)
      --> ⊢ mag (f ⬝ᵥ E ^ (j + 1) *ᵥ M ^ i *ᵥ u) ≤ (1 + ε) ^ (j + 1) * g (i + (j + 1))
      have e : E *ᵥ M ^ i *ᵥ u = M ^ (i + 1) *ᵥ u + (f ⬝ᵥ M ^ i *ᵥ u) • M ^ 0 *ᵥ u := by
        rw [← hE, add_mulVec, vecMulVec_mulVec]; /-> ⊢ M *ᵥ M ^ i *ᵥ u + MulOpposite.op (f ⬝ᵥ M ^ i *ᵥ u) • u = M ^ (i + 1) *ᵥ u + (f ⬝ᵥ M ^ i *ᵥ u) • M ^ 0 *ᵥ u -/ simp [pow_succ']
      have := g0 i
      --> this : 0 ≤ g i
      grw [pow_succ, ← mulVec_mulVec, e, mulVec_add, mulVec_smul, dotProduct_add, dotProduct_smul, mag_add, smul_eq_mul,
        mag_mul, h, ih, ih, zero_add, mul_left_comm, hg]
      --> ⊢ (1 + ε) ^ j * g (i + 1 + j) + (1 + ε) ^ j * (ε * g (i + 1 + j)) ≤ (1 + ε) ^ (j + 1) * g (i + (j + 1))
      exact le_of_eq (by ring_nf)
  suffices ∀ j i, i + j = n + 1 → mag (trace (E ^ j * M ^ i) - trace (M ^ (n + 1))) ≤ j * ((1 + ε) ^ n * g n) by
    --> this : ∀ (j i : ℕ), i + j = n + 1 → mag ((E ^ j * M ^ i).trace - (M ^ (n + 1)).trace) ≤ ↑j * ((1 + ε) ^ n * g n)
    simpa using this (n + 1) 0
  intro j
  --> j : ℕ
  --> ⊢ ∀ (i : ℕ), i + j = n + 1 → mag ((E ^ j * M ^ i).trace - (M ^ (n + 1)).trace) ≤ ↑j * ((1 + ε) ^ n * g n)
  induction j with
  --> ⊢ ∀ (i : ℕ), i + 0 = n + 1 → mag ((E ^ 0 * M ^ i).trace - (M ^ (n + 1)).trace) ≤ ↑0 * ((1 + ε) ^ n * g n)
  | zero => simp
  | succ j ih =>
    --> ih : ∀ (i : ℕ), i + j = n + 1 → mag ((E ^ j * M ^ i).trace - (M ^ (n + 1)).trace) ≤ ↑j * ((1 + ε) ^ n * g n)
    --> ⊢ ∀ (i : ℕ), i + (j + 1) = n + 1 → mag ((E ^ (j + 1) * M ^ i).trace - (M ^ (n + 1)).trace) ≤ ↑(j + 1) * ((1 + ε) ^ n * g n)
    intro i hi
    --> i : ℕ;  hi : i + (j + 1) = n + 1
    obtain rfl : i + j = n := by omega
    --> ⊢ mag ((E ^ (j + 1) * M ^ i).trace - (M ^ (i + j + 1)).trace) ≤ ↑(j + 1) * ((1 + ε) ^ (i + j) * g (i + j))
    have e : trace (E ^ (j + 1) * M ^ i) = trace (E ^ j * M ^ (i + 1)) + f ⬝ᵥ E ^ j *ᵥ M ^ i *ᵥ u := by
      rw [pow_succ', mul_assoc, trace_mul_comm]
      --> ⊢ (E ^ j * M ^ i * E).trace = (E ^ j * M ^ (i + 1)).trace + f ⬝ᵥ E ^ j *ᵥ M ^ i *ᵥ u
      nth_rw 2 [← hE]
      --> ⊢ (E ^ j * M ^ i * (M + vecMulVec u f)).trace = (E ^ j * M ^ (i + 1)).trace + f ⬝ᵥ E ^ j *ᵥ M ^ i *ᵥ u
      simp [mul_add, mul_vecMulVec, pow_succ, ← mul_assoc, dotProduct_comm]
    have := g0 (i + j)
    --> this : 0 ≤ g (i + j)
    grw [e, add_sub_right_comm, mag_add, ih _ (by omega), k, Nat.cast_succ, add_one_mul,
      pow_le_pow_right₀ (le_add_of_nonneg_right ε0) (j.le_add_left i)]

theorem loop {σ c z : R} (hf : f ⬝ᵥ r = 1) (hG : G = 1 - vecMulVec r f)
    (hu : U *ᵥ r - r = u) (hv : l ᵥ* U - l = v) (hc : c * (l ⬝ᵥ r) = 1) (σ0 : 0 ≤ σ) (y0 : 0 ≤ y) (hz : ∀ j, σ ^ j * y ≤ z)
    (hx : ∀ j, mag (c * (l ⬝ᵥ u + ∑ k ∈ range j, v ⬝ᵥ (G * U) ^ k *ᵥ G *ᵥ u)) ≤ x)
    (hy : ∀ j, mag (c * (l ⬝ᵥ (G * U) ^ j *ᵥ G *ᵥ u)) ≤ σ ^ (j + 1) * y) (n : ℕ) :
    mag (trace (U ^ (n + 1)) - (1 + trace ((G * U) ^ (n + 1)))) ≤
      (n + 1) * ((1 + (x + z + z)) ^ n * (x + σ ^ (n + 1) * y)) := by
  have yz : y ≤ z := by simpa using hz 0
  have z0 := y0.trans yz
  --> z0 : 0 ≤ z
  have x0 := (mag_nonneg _).trans (hx 0)
  --> x0 : 0 ≤ x
  obtain ⟨M, hM⟩ : ∃ M, M = U * G + vecMulVec r f := ⟨_, rfl⟩
  have Gr : G *ᵥ r = 0 := by simp [hG, sub_mulVec, vecMulVec_mulVec, hf]
  have GM (j : ℕ) : G * M ^ j = (G * U) ^ j * G :=
    SemiconjBy.pow_right (by simp [SemiconjBy, hM, mul_add, mul_vecMulVec, Gr, mul_assoc]) j
  have Mr (j : ℕ) : M ^ j *ᵥ r = r := by
    have : M *ᵥ r = r := by simp [hM, add_mulVec, ← mulVec_mulVec, Gr, vecMulVec_mulVec, hf]
    induction j with
    --> ⊢ M ^ 0 *ᵥ r = r
    | zero => simp
    --> ih : M ^ j *ᵥ r = r  ⊢ M ^ (j + 1) *ᵥ r = r
    | succ j ih => rw [pow_succ, ← mulVec_mulVec, this, ih]
  have lG (z) : l ⬝ᵥ G *ᵥ z = l ⬝ᵥ z - f ⬝ᵥ z * l ⬝ᵥ r := by simp [hG, sub_mulVec, vecMulVec_mulVec]
  have lM (j) : l ⬝ᵥ u + ∑ k ∈ range j, v ⬝ᵥ G *ᵥ M ^ k *ᵥ u = l ⬝ᵥ M ^ j *ᵥ u := by
    induction j with
    --> ⊢ l ⬝ᵥ u + ∑ k ∈ range 0, v ⬝ᵥ G *ᵥ M ^ k *ᵥ u = l ⬝ᵥ M ^ 0 *ᵥ u
    | zero => simp
    | succ j ih =>
      --> ih : l ⬝ᵥ u + ∑ k ∈ range j, v ⬝ᵥ G *ᵥ M ^ k *ᵥ u = l ⬝ᵥ M ^ j *ᵥ u
      --> ⊢ l ⬝ᵥ u + ∑ k ∈ range (j + 1), v ⬝ᵥ G *ᵥ M ^ k *ᵥ u = l ⬝ᵥ M ^ (j + 1) *ᵥ u
      rw [sum_range_succ, ← add_assoc, ih, pow_succ', ← mulVec_mulVec, ← hv, sub_dotProduct, lG, ← dotProduct_mulVec]
      --> ⊢ l ⬝ᵥ M ^ j *ᵥ u + (l ⬝ᵥ U *ᵥ G *ᵥ M ^ j *ᵥ u - (l ⬝ᵥ M ^ j *ᵥ u - f ⬝ᵥ M ^ j *ᵥ u * l ⬝ᵥ r)) = l ⬝ᵥ M *ᵥ M ^ j *ᵥ u
      generalize M ^ j *ᵥ u = z
      --> hz : ∀ (j : ℕ), σ ^ j * y ≤ z✝;  yz : y ≤ z✝;  z0 : 0 ≤ z✝;  z : I → R
      --> ⊢ l ⬝ᵥ z + (l ⬝ᵥ U *ᵥ G *ᵥ z - (l ⬝ᵥ z - f ⬝ᵥ z * l ⬝ᵥ r)) = l ⬝ᵥ M *ᵥ z
      simp [hM, add_mulVec, vecMulVec_mulVec]; /-> ⊢ l ⬝ᵥ z + (l ⬝ᵥ (U * G) *ᵥ z - (l ⬝ᵥ z - f ⬝ᵥ z * l ⬝ᵥ r)) = l ⬝ᵥ (U * G) *ᵥ z + f ⬝ᵥ z * l ⬝ᵥ r -/ ring
  simp only [mulVec_mulVec, ← GM] at hx hy
  --> hx : ∀ (j : ℕ), mag (c * (l ⬝ᵥ u + ∑ x ∈ range j, v ⬝ᵥ (G * M ^ x) *ᵥ u)) ≤ x
  --> hy : ∀ (j : ℕ), mag (c * l ⬝ᵥ (G * M ^ j) *ᵥ u) ≤ σ ^ (j + 1) * y
  simp only [← mulVec_mulVec, lM, lG] at hx hy
  --> hx : ∀ (j : ℕ), mag (c * l ⬝ᵥ M ^ j *ᵥ u) ≤ x
  --> hy : ∀ (j : ℕ), mag (c * (l ⬝ᵥ M ^ j *ᵥ u - f ⬝ᵥ M ^ j *ᵥ u * l ⬝ᵥ r)) ≤ σ ^ (j + 1) * y
  convert rank_one (M := M) (u := u) (f := f) (g := fun j => x + σ ^ (j + 1) * y) (ε := x + z + z) (by positivity)
    (fun j => ?_) (fun i j => ?_) n using 3
  --> ⊢ (U ^ (n + 1)).trace = ((M + vecMulVec u f) ^ (n + 1)).trace
  · simp [hM, ← hu, hG, mul_sub, mul_vecMulVec, sub_vecMulVec]
  --> ⊢ 1 + ((G * U) ^ (n + 1)).trace = (M ^ (n + 1)).trace
  · rw [pow_succ M, pow_succ, ← mul_assoc, ← GM, trace_mul_cycle, trace_mul_comm]
    --> ⊢ 1 + (M ^ n * (U * G)).trace = (M ^ n * M).trace
    nth_rw 3 [hM]
    --> ⊢ 1 + (M ^ n * (U * G)).trace = (M ^ n * (U * G + vecMulVec r f)).trace
    simp [mul_add, mul_vecMulVec, Mr, dotProduct_comm r, hf, add_comm]
  --> j : ℕ  ⊢ mag (f ⬝ᵥ M ^ j *ᵥ u) ≤ x + σ ^ (j + 1) * y
  · grw [← hx j, ← hy j, ← mag_sub]
    --> ⊢ mag (f ⬝ᵥ M ^ j *ᵥ u) ≤ mag (c * l ⬝ᵥ M ^ j *ᵥ u - c * (l ⬝ᵥ M ^ j *ᵥ u - f ⬝ᵥ M ^ j *ᵥ u * l ⬝ᵥ r))
    exact (congrArg mag (by linear_combination -(f ⬝ᵥ M ^ j *ᵥ u) * hc)).le
  --> i j : ℕ
  --> ⊢ (x + σ ^ (i + 1) * y) * (x + σ ^ (j + 1) * y) ≤ (x + z + z) * (x + σ ^ (i + 1 + j + 1) * y)
  · calc _ = (x + σ ^ (i + 1) * y + σ ^ (j + 1) * y) * x + (0 + 0 + y) * (σ ^ (i + 1 + j + 1) * y) := by ring
      _ ≤ (x + z + z) * x + (x + z + z) * (σ ^ (i + 1 + j + 1) * y) := by gcongr <;> apply hz
      _ = _ := by ring

omit [DecidableEq I] in
theorem frob_mul {J K : Type} [Fintype J] [Fintype K] (X : Matrix I J R) (Y : Matrix J K R) :
    frob (X * Y) ≤ frob X * frob Y := by classical simpa using (Le.of_frob (X := X) le_rfl).frob Y

theorem mag_trace : mag (trace (M * U)) ≤ frob M * frob U := by
  rw [← frob_transpose U, frob_eq, frob_eq]
  --> ⊢ mag (M * U).trace ≤ (nrm fun p => M p.1 p.2) * nrm fun p => Uᵀ p.1 p.2
  exact .trans (by rw [dotProduct, Fintype.sum_prod_type]; rfl) (mag_dot ..)

theorem geom_le (x0 : 0 ≤ x) (y0 : 0 ≤ y) (h : x * y + 1 ≤ y) (n : ℕ) : ∑ k ∈ range n, x ^ k ≤ y := by
  induction n with
  --> ⊢ ∑ k ∈ range 0, x ^ k ≤ y
  | zero => simpa
  --> ih : ∑ k ∈ range n, x ^ k ≤ y  ⊢ ∑ k ∈ range (n + 1), x ^ k ≤ y
  | succ n ih => grw [geom_sum_succ, ih, h]

/-- Apart from `r`, the powers of `U` are small. -/
def Decays (U : Matrix I I R) (r u : I → R) (m : ℕ) (g ρ C H H' F g' : R) : Prop :=
  ∃ f G, f ⬝ᵥ r = 1 ∧ G = 1 - vecMulVec r f ∧ nrm (G *ᵥ u) ≤ g ∧
    (∀ j ≤ m, frob ((G * U) ^ (j + 1)) ≤ ρ ^ j * C) ∧ frob ((G * U) ^ m) ≤ H ∧ frob ((G * U) ^ (m + 1)) ≤ H' ∧
    ∑ j ∈ range 6, nrm ((G * U) ^ (j + 1) *ᵥ G *ᵥ u) ≤ F ∧ nrm ((G * U) ^ 6 *ᵥ G *ᵥ u) ≤ g'

structure Eigen (U : Matrix I I R) (l r : I → R) (a ev e δ nl : R) : Prop where
  v : nrm (l ᵥ* U - a • l) ≤ ev
  lu : mag (l ⬝ᵥ (U *ᵥ r - a • r)) ≤ e
  lr : mag (l ⬝ᵥ r - 1) ≤ δ
  l : nrm l ≤ nl

set_option maxHeartbeats 400000 in
attribute [local irreducible] each in
theorem Eigen.trace {m : ℕ} {a ev e δ nl g ρ C H H' F g' err : R} (E : Eigen U l r a ev e δ nl) (D : Decays U r (U *ᵥ r - a • r) m g ρ C H H' F g')
    (B q σ s K x y : R) (h : (1 ≤ B ∧ 0 ≤ q ∧ 0 ≤ ρ ∧ 0 ≤ s ∧ 0 ≤ y ∧ 1 ≤ K) ∧ 1 + B * mag (a - 1) ≤ B ∧ 1 + q * δ ≤ q ∧
      ρ ≤ σ ∧ H' ≤ σ ^ (m + 1) ∧ B * σ * s + 1 ≤ s ∧ C ≤ σ * K ∧ q * nl * K * g ≤ σ * y ∧
      q * (B * e + B * ev * (B * g + B ^ 7 * F + B ^ 8 * C * g' * s)) ≤ x ∧ mag a ^ (2 * m + 1) * ((↑(2 * m) + 1) *
        ((1 + (x + s * y + s * y)) ^ (2 * m) * (x + (B * σ) ^ (2 * m + 1) * y))) + H * H' ≤ err) :
    mag (trace (U ^ (2 * m + 1)) - a ^ (2 * m + 1)) ≤ err := by
  obtain ⟨⟨B1, q0, ρ0, s0, y0, K1⟩, hB, hq, hσ, hm, hs, hK, hy, hx, he⟩ := h
  --> B1 : 1 ≤ B;  q0 : 0 ≤ q;  ρ0 : 0 ≤ ρ;  s0 : 0 ≤ s;  y0 : 0 ≤ y;  K1 : 1 ≤ K
  --> hB : 1 + B * mag (a - 1) ≤ B;  hq : 1 + q * δ ≤ q;  hσ : ρ ≤ σ;  hm : H' ≤ σ ^ (m + 1)
  --> hs : B * σ * s + 1 ≤ s;  hK : C ≤ σ * K;  hy : q * nl * K * g ≤ σ * y
  --> hx : q * (B * e + B * ev * (B * g + B ^ 7 * F + B ^ 8 * C * g' * s)) ≤ x
  --> he : mag a ^ (2 * m + 1) * ((↑(2 * m) + 1) * ((1 + (x + s * y + s * y)) ^ (2 * m) * (x + (B * σ) ^ (2 * m + 1) * y))) + H * H' ≤ err
  obtain ⟨f, G, hf, hG, hg, hC, hH, hH', hF, hg'⟩ := D
  --> f : I → R;  G : Matrix I I R;  hf : f ⬝ᵥ r = 1;  hG : G = 1 - vecMulVec r f
  --> hg : nrm (G *ᵥ (U *ᵥ r - a • r)) ≤ g;  hC : ∀ j ≤ m, frob ((G * U) ^ (j + 1)) ≤ ρ ^ j * C
  --> hH : frob ((G * U) ^ m) ≤ H;  hH' : frob ((G * U) ^ (m + 1)) ≤ H'
  --> hF : ∑ j ∈ range 6, nrm ((G * U) ^ (j + 1) *ᵥ G *ᵥ (U *ᵥ r - a • r)) ≤ F
  --> hg' : nrm ((G * U) ^ 6 *ᵥ G *ᵥ (U *ᵥ r - a • r)) ≤ g'
  have B0 := zero_le_one.trans B1
  --> B0 : 0 ≤ B
  obtain ⟨b, ba, hb⟩ := exists_inv le_rfl hB B0
  --> b : R;  ba : b * a = 1;  hb : mag b ≤ B
  obtain ⟨c, cl, hc⟩ := exists_inv E.lr hq q0
  --> c : R;  cl : c * l ⬝ᵥ r = 1;  hc : mag c ≤ q
  have σ0 := ρ0.trans hσ
  --> σ0 : 0 ≤ σ
  have C0 : 0 ≤ C := by simpa using (nrm_nonneg _).trans (hC 0 m.zero_le)
  have g0 := (nrm_nonneg _).trans hg'
  --> g0 : 0 ≤ g'
  have v0 := (nrm_nonneg _).trans E.v
  --> v0 : 0 ≤ ev
  have l0 := (nrm_nonneg _).trans E.l
  --> l0 : 0 ≤ nl
  have H0 := (nrm_nonneg _).trans hH
  --> H0 : 0 ≤ H
  have f0 (M : Matrix I I R) : 0 ≤ frob M := nrm_nonneg _
  have all (j) : frob ((G * U) ^ (j + 1)) ≤ σ ^ j * C := by
    induction j using Nat.strong_induction_on with | _ j ih
    --> ih : ∀ m < j, frob ((G * U) ^ (m + 1)) ≤ σ ^ m * C
    obtain h | h := le_or_gt j m
    --> h : j ≤ m
    · grw [hC j h, hσ]
    --> h : m < j
    obtain ⟨i, rfl⟩ := Nat.exists_eq_add_of_le h
    --> i : ℕ;  ih : ∀ m_1 < m.succ + i, frob ((G * U) ^ (m_1 + 1)) ≤ σ ^ m_1 * C;  h : m < m.succ + i
    --> ⊢ frob ((G * U) ^ (m.succ + i + 1)) ≤ σ ^ (m.succ + i) * C
    grw [add_assoc, pow_add, frob_mul, hH', hm, ih i (by omega), ← mul_assoc, ← pow_add]
  have sm (z : I → R) : nrm (b • z) ≤ B * nrm z := by grw [mag_smul, hb]
  have geo := geom_le (mul_nonneg B0 σ0) s0 hs
  --> geo : ∀ (n : ℕ), ∑ k ∈ range n, (B * σ) ^ k ≤ s
  have op (j z) : nrm ((G * b • U) ^ j *ᵥ G *ᵥ (b • z)) ≤ B ^ j * (B * nrm ((G * U) ^ j *ᵥ G *ᵥ z)) := by
    grw [Matrix.mul_smul, _root_.smul_pow, smul_mulVec, mag_smul, mag_pow, hb, mulVec_smul, mulVec_smul, sm]
  have tot (n) : ∑ j ∈ range n, nrm ((G * b • U) ^ j *ᵥ G *ᵥ (b • (U *ᵥ r - a • r))) ≤ B * g + B ^ 7 * F + B ^ 8 * C * g' * s := by
    grw [sum_le_sum_of_subset_of_nonneg (range_mono (n.le_add_left (1 + 6))) fun _ _ _ => nrm_nonneg _, op, sum_range_add, sum_range_add _ 1, ← hF, ← geo n, ← hg,
      mul_sum, mul_sum]
    --> ⊢ ∑ x ∈ range 1, B ^ x * (B * nrm ((G * U) ^ x *ᵥ G *ᵥ (U *ᵥ r - a • r))) + ∑ x ∈ range 6, B ^ (1 + x) * (B * nrm ((G * U) ^ (1 + x) *ᵥ G *ᵥ (U *ᵥ r - a • r))) + ∑ x ∈ range n, B ^ (1 + 6 + x) * (B * nrm ((G * U) ^ (1 + 6 + x) *ᵥ G *ᵥ (U *ᵥ r - a • r))) ≤ B * nrm (G *ᵥ (U *ᵥ r - a • r)) + ∑ i ∈ range 6, B ^ 7 * nrm ((G * U) ^ (i + 1) *ᵥ G *ᵥ (U *ᵥ r - a • r)) + ∑ i ∈ range n, B ^ 8 * C * g' * (B * σ) ^ i
    refine add_le_add_three (by simp) (sum_le_sum fun j h => ?_) (sum_le_sum fun j _ => ?_)
    --> j : ℕ;  h : j ∈ range 6
    --> ⊢ B ^ (1 + j) * (B * nrm ((G * U) ^ (1 + j) *ᵥ G *ᵥ (U *ᵥ r - a • r))) ≤ B ^ 7 * nrm ((G * U) ^ (j + 1) *ᵥ G *ᵥ (U *ᵥ r - a • r))
    · grw [add_comm 1, ← mul_assoc, ← pow_succ, pow_le_pow_right₀ B1 (show j + 1 + 1 ≤ 7 by have := mem_range.1 h; /-> this : j < 6 -/ omega)]
    --> j : ℕ;  x✝ : j ∈ range n
    --> ⊢ B ^ (1 + 6 + j) * (B * nrm ((G * U) ^ (1 + 6 + j) *ᵥ G *ᵥ (U *ᵥ r - a • r))) ≤ B ^ 8 * C * g' * (B * σ) ^ j
    · grw [show 1 + 6 + j = j + 1 + 6 by omega, pow_add (G * U), ← mulVec_mulVec, nrm_mulVec, all, hg']
      --> ⊢ B ^ (j + 1 + 6) * (B * (σ ^ j * C * g')) ≤ B ^ 8 * C * g' * (B * σ) ^ j
      exact le_of_eq (by ring)
  have F0 := (sum_nonneg fun _ _ => nrm_nonneg _).trans (tot 0)
  --> F0 : 0 ≤ B * g + B ^ 7 * F + B ^ 8 * C * g' * s
  have := loop (U := b • U) (u := b • (U *ᵥ r - a • r)) (v := b • (l ᵥ* U - a • l)) (x := x) (z := s * y) hf hG
    (by simp [smul_sub, smul_smul, ba, smul_mulVec]) (by simp [smul_sub, smul_smul, ba, vecMul_smul]) cl (mul_nonneg B0 σ0) y0
    (fun j => ?_) (fun j => ?_) (fun j => ?_) (2 * m)
  --> this : mag (((b • U) ^ (2 * m + 1)).trace - (1 + ((G * b • U) ^ (2 * m + 1)).trace)) ≤ (↑(2 * m) + 1) * ((1 + (x + s * y + s * y)) ^ (2 * m) * (x + (B * σ) ^ (2 * m + 1) * y))
  · grw [← he, ← this, ← mag_pow, ← mag_mul, ← hH', ← hH, ← mag_trace, ← mag_add]
    --> ⊢ … ≤ mag (a ^ (2 * m + 1) * (((b • U) ^ (2 * m + 1)).trace - (1 + ((G * b • U) ^ (2 * m + 1)).trace)) + ((G * U) ^ m * (G * U) ^ (m + 1)).trace)
    simp [_root_.smul_pow, mul_sub, ← mul_assoc, ← mul_pow, mul_comm a, ba, ← pow_add, two_mul, add_assoc, ← sub_sub]
  --> j : ℕ  ⊢ (B * σ) ^ j * y ≤ s * y
  · grw [← geo (j + 1), ← single_le_sum (fun _ _ => by positivity) (self_mem_range_succ j)]
  --> j : ℕ
  --> ⊢ mag (c * (l ⬝ᵥ b • (U *ᵥ r - a • r) + ∑ k ∈ range j, b • (l ᵥ* U - a • l) ⬝ᵥ (G * b • U) ^ k *ᵥ G *ᵥ b • (U *ᵥ r - a • r))) ≤ x
  · grw [← hx, mag_mul, hc, mag_add, dotProduct_smul, smul_eq_mul, mag_mul, hb, E.lu, mag_sum, mag_dot, ← mul_sum, tot, sm, E.v]
  --> j : ℕ  ⊢ mag (c * l ⬝ᵥ (G * b • U) ^ j *ᵥ G *ᵥ b • (U *ᵥ r - a • r)) ≤ (B * σ) ^ (j + 1) * y
  · have this (z) : nrm ((G * U) ^ j *ᵥ z) ≤ σ ^ j * K * nrm z := by
      cases j
      --> ⊢ nrm ((G * U) ^ 0 *ᵥ z) ≤ σ ^ 0 * K * nrm z
      · grw [← K1]; /-> ⊢ nrm ((G * U) ^ 0 *ᵥ z) ≤ σ ^ 0 * 1 * nrm z -/ simp
      --> ⊢ nrm ((G * U) ^ (n✝ + 1) *ᵥ z) ≤ σ ^ (n✝ + 1) * K * nrm z
      · grw [nrm_mulVec, all, hK, pow_succ, ← mul_assoc]
    have K0 := zero_le_one.trans K1
    --> K0 : 0 ≤ K
    grw [mag_mul, hc, mag_dot, E.l, op, this, hg, pow_succ, mul_assoc _ _ y, mul_assoc _ _ y, ← hy]
    --> ⊢ q * (nl * (B ^ j * (B * (σ ^ j * K * g)))) ≤ (B * σ) ^ j * (B * (q * nl * K * g))
    exact le_of_eq (by ring)

end
end Ray
end

section -- Ray.Dom
/-! Norms by class, and how matrices act on them. -/

namespace Ray
open Matrix Kronecker Finset Net Res
noncomputable section
set_option maxHeartbeats 200000
attribute [local irreducible] each

/-- Proves an equality of nested sums, given the order of the indices on each side. -/
scoped macro "reorder" a:term:max b:term:max : tactic => `(tactic| (
  simp only [mul_sum, sum_mul]
  simp only [← Fintype.sum_prod_type']
  exact Fintype.sum_equiv ⟨fun | $a => $b, fun | $b => $a, fun _ => rfl, fun _ => rfl⟩ _ _ fun | $a => by dsimp <;> ring1))

variable {R I J I' J' S S' C D C' D' E : Type} [CommRing R] [Algebra ℝ R] [PartialOrder R] [Coords R] [Fintype I] [Fintype J]
  [Fintype I'] [Fintype J'] [Fintype S] [Fintype S'] [DecidableEq C] [DecidableEq D] [DecidableEq C'] [DecidableEq D'] [DecidableEq E]
  {K : I → C} {L : J → D} {K' : I' → C'} {L' : J' → D'} {H : S → E} {c : C} {d : D} {x y : I → R}

def hat (K : I → C) (c : C) (x : I → R) : R := nrm fun i : {i // K i = c} => x i

@[simp] theorem hat_nonneg : 0 ≤ hat K c x := nrm_nonneg _

theorem sqr_hat : sqr (hat K c x) = ∑ i, if K i = c then sqr (x i) else 0 := by
  rw [hat, sqr_nrm, ← sum_filter, sum_subtype (p := (K · = c)) (filter _ _) (by simp)]

theorem le_of_sqr {a b : R} (hb : 0 ≤ b) (h : sqr a ≤ sqr b) : a ≤ b :=
  le_iff.2 fun c => le_of_sq_le_sq (by simpa using le_iff.1 h c) (by simpa using le_iff.1 hb c)

theorem eq_of_sqr {a b : R} (ha : 0 ≤ a) (hb : 0 ≤ b) (h : sqr a = sqr b) : a = b :=
  (le_of_sqr hb h.le).antisymm (le_of_sqr ha h.ge)

theorem nrm_hat [Fintype C] (K : I → C) (x : I → R) : nrm (hat K · x) = nrm x :=
  congrArg root (by simp [sqr_hat, sum_comm (γ := C)])

theorem hat_const : hat (fun _ => c) c x = nrm x := nrm_equiv (.subtypeUnivEquiv fun _ => rfl) x

theorem hat_prod (x : I × J → R) (c) : hat (Prod.map K L) c x = hat K c.1 fun i => hat L c.2 fun j => x (i, j) :=
  eq_of_sqr hat_nonneg hat_nonneg (by simp [sqr_hat, Fintype.sum_prod_type, Prod.ext_iff, ite_and])

theorem nrm_sum_le (f : S → I → R) : (nrm fun i => ∑ s, f s i) ≤ ∑ s, nrm (f s) := by
  simpa only [Finset.sum_fn] using le_sum_of_subadditive _ nrm_zero.le nrm_add univ f

theorem nrm_le_sum {f : S → I → R} {a : S → R} (x0 : ∀ i, 0 ≤ x i) (a0 : ∀ s, 0 ≤ a s) (h : ∀ i, x i ≤ ∑ s, a s * f s i) :
    nrm x ≤ ∑ s, a s * nrm (f s) := by
  grw [nrm_mono x0 h, nrm_sum_le]
  --> ⊢ (∑ s, nrm fun i => a s * f s i) ≤ ∑ s, a s * nrm (f s)
  exact sum_le_sum fun s _ => (nrm_smul ..).trans (by rw [each_abs (a0 s)])

theorem frob_sum (f : S → I → J → R) : frob (fun i j => ∑ s, f s i j) ≤ ∑ s, frob (f s) :=
  (nrm_mono (fun _ => nrm_nonneg _) fun _ => nrm_sum_le _).trans (nrm_sum_le _)

theorem nrm_mag : nrm (fun i => mag (x i)) = nrm x := co_ext (by simp [nrm])

theorem frob_outer (x : I → R) (y : J → R) : (nrm fun i => nrm fun j => x i * y j) ≤ nrm x * nrm y := by
  rw [mul_comm, ← nrm_mag (x := x)]
  --> ⊢ (nrm fun i => nrm fun j => x i * y j) ≤ nrm y * nrm fun i => mag (x i)
  exact nrm_le_mul (nrm_nonneg _) (fun _ => nrm_nonneg _) fun _ => (nrm_smul ..).trans_eq (mul_comm ..)

def blk (K : I → C) (L : J → D) (c : C) (d : D) (M : Matrix I J R) : R := hat K c fun i => hat L d (M i)

def rows (K : I → C) (M : Matrix I J R) (c : C) : R := hat K c fun i => nrm (M i)

theorem blk_kron (M : Matrix I J R) (N : Matrix I' J' R) (c d) :
    blk (Prod.map K K') (Prod.map L L') c d (M ⊗ₖ N) ≤ blk K L c.1 d.1 M * blk K' L' c.2 d.2 N := by
  simp only [blk, hat_prod, kronecker_apply]
  --> ⊢ (hat K c.1 fun i => hat K' c.2 fun j => hat L d.1 fun i_1 => hat L' d.2 fun j_1 => M i i_1 * N j j_1) ≤ (hat K c.1 fun i => hat L d.1 (M i)) * hat K' c.2 fun i => hat L' d.2 (N i)
  exact le_trans (nrm_mono (fun _ => nrm_nonneg _) fun _ => nrm_mono (fun _ => nrm_nonneg _) fun _ => frob_outer ..) (frob_outer ..)

theorem blk_sum [Fintype E] (H : S → E) (M : S → Matrix I J R) (N : S → Matrix I' J' R) (c d) :
    blk (Prod.map K K') (Prod.map L L') c d (∑ s, M s ⊗ₖ N s) ≤
      ∑ e, hat H e (fun s => blk K L c.1 d.1 (M s)) * hat H e fun s => blk K' L' c.2 d.2 (N s) := by
  trans ∑ s, blk (Prod.map K K') (Prod.map L L') c d (M s ⊗ₖ N s)
  --> ⊢ … ≤ ∑ s, blk (Prod.map K K') (Prod.map L L') c d (kroneckerMap (fun x1 x2 => x1 * x2) (M s) (N s))
  · simp only [blk, hat, Matrix.sum_apply]; /-> ⊢ (nrm fun i => nrm fun i_1 => ∑ c_1, kroneckerMap (fun x1 x2 => x1 * x2) (M c_1) (N c_1) ↑i ↑i_1) ≤ ∑ s, nrm fun i => nrm fun i_1 => kroneckerMap (fun x1 x2 => x1 * x2) (M s) (N s) ↑i ↑i_1 -/ apply frob_sum
  --> ⊢ ∑ s, blk (Prod.map K K') (Prod.map L L') c d (kroneckerMap (fun x1 x2 => x1 * x2) (M s) (N s)) ≤ …
  grw [blk_kron, ← Fintype.sum_fiberwise H]
  --> ⊢ ∑ j, ∑ i, blk K L c.1 d.1 (M ↑i) * blk K' L' c.2 d.2 (N ↑i) ≤ …
  exact sum_le_sum fun e _ => .trans (le_iff.2 fun _ => (le_abs_self _).trans_eq (co_mag ..).symm) (mag_dot ..)

/-- `B` bounds the blocks of `A`. -/
def Hats (K : I → C) (H : S → E) (L : J → D) (A : S → Matrix I J R) (B : E → Matrix C D R) : Prop :=
  ∀ e c d, hat H e (fun s => blk K L c d (A s)) ≤ B e c d

def Hats4 (K : I → C) (H : S → E) (L : J → D) (T : S → S → Matrix I J R) (B : E → E → Matrix C D R) : Prop :=
  ∀ w e c d, hat H w (fun t => hat H e fun s => blk K L c d (T t s)) ≤ B w e c d

theorem Hats.chan [Fintype E] {A B P Q} (h : Hats (R := R) K H L A B) (k : Hats K' H L' P Q) (c d) :
    blk (Prod.map K K') (Prod.map L L') c d (∑ s, A s ⊗ₖ P s) ≤ (∑ e, B e ⊗ₖ Q e) c d := by
  grw [blk_sum H, Matrix.sum_apply]
  --> ⊢ (∑ e, (hat H e fun s => blk K L c.1 d.1 (A s)) * hat H e fun s => blk K' L' c.2 d.2 (P s)) ≤ ∑ c_1, kroneckerMap (fun x1 x2 => x1 * x2) (B c_1) (Q c_1) c d
  exact sum_le_sum fun e _ => mul_le_mul (h ..) (k ..) hat_nonneg (hat_nonneg.trans (h ..))

theorem Hats.act [Fintype E] {L : _ → D} {L' : _ → D'} {A B T Q} (h : Hats (R := R) K H L A B) (k : Hats4 K' H L' T Q) :
    Hats (Prod.map K' K) H (Prod.map L' L) (act T A) fun w => ∑ e, Q w e ⊗ₖ B e := fun w c d => by
  --> ⊢ (hat H w fun s => blk (Prod.map K' K) (Prod.map L' L) c d (Net.act T A s)) ≤ (fun w => ∑ e, kroneckerMap (fun x1 x2 => x1 * x2) (Q w e) (B e)) w c d
  refine (nrm_le_sum (fun _ => hat_nonneg) (fun _ => hat_nonneg) fun _ => (blk_sum H ..).trans_eq
    (sum_congr rfl fun _ _ => mul_comm ..)).trans ?_
  --> ⊢ (∑ s, (hat H s fun s => blk K L c.2 d.2 (A s)) * nrm fun x => hat H s fun s => blk K' L' c.1 d.1 (T (↑x) s)) ≤ …
  simp only [Matrix.sum_apply]
  --> ⊢ … ≤ ∑ c_1, kroneckerMap (fun x1 x2 => x1 * x2) (Q w c_1) (B c_1) c d
  exact sum_le_sum fun e _ => (mul_comm ..).trans_le (mul_le_mul (k ..) (h ..) hat_nonneg (hat_nonneg.trans (k ..)))

theorem rows_mul [Fintype D] (L : J → D) (U : Matrix I J R) (M : Matrix J S R) :
    rows K (U * M) c ≤ ∑ d, blk K L c d U * rows L M d := by
  refine le_trans (le_of_eq ?_) ((frob_sum _).trans (sum_le_sum fun d _ => frob_mul ..))
  --> ⊢ rows K (U * M) c = frob fun i j => ∑ s, ((fun i i_1 => U ↑i ↑i_1) * fun i => M ↑i) i j
  exact congrArg frob (funext₂ fun i s => (Fintype.sum_fiberwise L _).symm)

theorem hat_comm (x : I → J → R) : (hat K c fun i => hat L d (x i)) = hat L d fun j => hat K c (x · j) := nrm_comm _

theorem hat_equiv (e : C ≃ D) : hat (e ∘ K) (e c) x = hat K c x := nrm_equiv (.subtypeEquivRight (by simp)) fun i : {i // K i = c} => x i

/-- `B` bounds the blocks of `A` as operators. -/
def Ops (K : I → C) (L : J → D) (A : I → J → R) (B : C → D → R) : Prop :=
  ∀ c d, 0 ≤ B c d ∧ ∀ x : {j // L j = d} → R, hat K c (fun i => ∑ j, A i j.1 * x j) ≤ B c d * nrm x

section
variable [Fintype D] [Fintype C] [Fintype C'] [Fintype D'] [Fintype E]

def Acts (K : I → C) (L : J → D) (U : Matrix I J R) (B : Matrix C D R) : Prop :=
  ∀ c, (∀ d, 0 ≤ B c d) ∧ ∀ x, hat K c (U *ᵥ x) ≤ ∑ d, B c d * hat L d x

theorem Ops.acts {A B} (h : Ops (R := R) K L A B) : Acts K L A B := fun c => ⟨(h c · |>.1), fun x => by
  --> ⊢ hat K c (A *ᵥ x) ≤ ∑ d, B c d * hat L d x
  simp only [hat, mulVec, dotProduct, ← Fintype.sum_fiberwise L]
  --> ⊢ (nrm fun i => ∑ j, ∑ i_1, A ↑i ↑i_1 * x ↑i_1) ≤ ∑ d, B c d * nrm fun i => x ↑i
  exact (nrm_sum_le _).trans (sum_le_sum fun d _ => (h c d).2 _)⟩

theorem Acts.le {A B} (h : Acts K L A B) {K' : I' → C'} {k} {x : J → I' → R} {z : D → R} (hx : ∀ d, hat L d (fun j => hat K' k (x j)) ≤ z d) (c) :
    hat K c (fun i => hat K' k fun s => ∑ j, A i j * x j s) ≤ ∑ d, B c d * z d :=
  (hat_comm _).trans_le <| (nrm_le_sum (fun _ => hat_nonneg) (h c).1 fun _ => (h c).2 _).trans
    (sum_le_sum fun d _ => mul_le_mul_of_nonneg_left ((hat_comm x).ge.trans (hx d)) ((h c).1 d))

theorem Acts.chan {A : S → _} {B : E → _} {P : S → Matrix I J R} {Q : E → Matrix C D R} (h : Acts K (Prod.map H L) (fun p j => P j.1 p j.2) fun p j => Q j.1 p j.2)
    (k : Acts (Prod.map H K') L' (stack A) (stack B)) : Acts (Prod.map K K') (Prod.map L L') (∑ s, P s ⊗ₖ A s) (∑ e, Q e ⊗ₖ B e) := fun c => by
  --> ⊢ (∀ (d : D × D'), 0 ≤ (∑ e, kroneckerMap (fun x1 x2 => x1 * x2) (Q e) (B e)) c d) ∧ ∀ (x : J × J' → R), hat (Prod.map K K') c ((∑ s, kroneckerMap (fun x1 x2 => x1 * x2) (P s) (A s)) *ᵥ x) ≤ ∑ d, (∑ e, kroneckerMap (fun x1 x2 => x1 * x2) (Q e) (B e)) c d * hat (Prod.map L L') d x
  simp only [Matrix.sum_apply]
  --> ⊢ (∀ (d : D × D'), 0 ≤ ∑ c_1, kroneckerMap (fun x1 x2 => x1 * x2) (Q c_1) (B c_1) c d) ∧ ∀ (x : J × J' → R), … ≤ ∑ x_1, (∑ c_1, kroneckerMap (fun x1 x2 => x1 * x2) (Q c_1) (B c_1) c x_1) * hat (Prod.map L L') x_1 x
  refine ⟨fun d => sum_nonneg fun e _ => mul_nonneg ((h _).1 (e, _)) ((k (e, _)).1 _), fun x => ?_⟩
  --> x : J × J' → R
  convert h.le (K' := K') (k := c.2) (x := fun j a => ∑ b, A j.1 a b * x (j.2, b))
    (fun d => .trans (Eq.le ?_) (k.le (x := fun b q => x (q, b)) (fun b => ((hat_prod (K := L) x (d.2, b)).trans (hat_comm _)).ge) (d.1, c.2))) c.1 using 1
  --> ⊢ … = hat K c.1 fun i => hat K' c.2 fun s => ∑ j, P j.1 i j.2 * ∑ b, A j.1 s b * x (j.2, b)
  · simp only [hat_prod, mulVec, dotProduct, Matrix.sum_apply, Fintype.sum_prod_type]
    --> ⊢ (hat K c.1 fun i => hat K' c.2 fun j => ∑ x_1, ∑ y, (∑ c, kroneckerMap (fun x1 x2 => x1 * x2) (P c) (A c) (i, j) (x_1, y)) * x (x_1, y)) = hat K c.1 fun i => hat K' c.2 fun s => ∑ x_1, ∑ x_2, P x_1 i x_2 * ∑ x_3, A x_1 s x_3 * x (x_2, x_3)
    congr! 4; /-> x✝¹ : I;  x✝ : I'  ⊢ ∑ x_1, ∑ y, (∑ c, kroneckerMap (fun x1 x2 => x1 * x2) (P c) (A c) (x✝¹, x✝) (x_1, y)) * x (x_1, y) = ∑ x_1, ∑ x_2, P x_1 x✝¹ x_2 * ∑ x_3, A x_1 x✝ x_3 * x (x_2, x_3) -/ reorder (q, b, w) (w, q, b)
  --> ⊢ … = ∑ d, Q d.1 c.1 d.2 * ∑ d_1, stack B (d.1, c.2) d_1 * hat (Prod.map L L') (d.2, d_1) x
  · simp only [Fintype.sum_prod_type, stack]; /-> ⊢ ∑ x_1, ∑ y, (∑ c_1, kroneckerMap (fun x1 x2 => x1 * x2) (Q c_1) (B c_1) c (x_1, y)) * hat (Prod.map L L') (x_1, y) x = ∑ x_1, ∑ x_2, Q x_1 c.1 x_2 * ∑ x_3, of (fun p => B p.1 p.2) (x_1, c.2) x_3 * hat (Prod.map L L') (x_2, x_3) x -/ reorder (q, b, w) (w, q, b)
  --> d : E × D
  --> ⊢ (hat (Prod.map H L) d fun j => hat K' c.2 fun a => ∑ b, A j.1 a b * x (j.2, b)) = hat (Prod.map H K') (d.1, c.2) fun i => hat L d.2 fun s => ∑ j, stack A i j * x (s, j)
  · simp only [hat_prod, hat_comm (K := L)]; /-> ⊢ (hat H d.1 fun i => hat K' c.2 fun j => hat L d.2 fun x_1 => ∑ x_2, A i j x_2 * x (x_1, x_2)) = hat H d.1 fun i => hat K' c.2 fun j => hat L d.2 fun s => ∑ j_1, stack A (i, j) j_1 * x (s, j_1) -/ rfl

theorem Acts.act {A : S → _} {B : E → _} {T Q} (h : Acts (R := R) (Prod.map H K) K (stack A) (stack B)) (k : Hats4 K' H K' T Q) :
    Acts (Prod.map H (Prod.map K' K)) (Prod.map K' K) (stack (act T A)) (stack (act Q B)) := fun c => by
  --> ⊢ (∀ (d : C' × C), 0 ≤ stack (Net.act Q B) c d) ∧ ∀ (x : I' × I → R), hat (Prod.map H (Prod.map K' K)) c (stack (Net.act T A) *ᵥ x) ≤ ∑ d, stack (Net.act Q B) c d * hat (Prod.map K' K) d x
  have Q0 (w e s n) := hat_nonneg.trans (k w e s n)
  --> Q0 : ∀ (w e : E) (s n : C'), 0 ≤ Q w e s n
  have t : Ops (Prod.map H K') (Prod.map H K') (fun i j => T i.1 j.1 i.2 j.2) fun i j => Q i.1 j.1 i.2 j.2 := fun c d =>
    ⟨Q0 .., fun x => (nrm_mulVec ..).trans <| mul_le_mul_of_nonneg_right (.trans (Eq.le <| by
      --> c d : E × C';  x : { j // Prod.map H K' j = d } → R
      --> ⊢ (frob fun i j => T (↑i).1 (↑j).1 (↑i).2 (↑j).2) = hat H c.1 fun t => hat H d.1 fun s => blk K' K' c.2 d.2 (T t s)
      show hat (Prod.map H K') c (fun i => hat (Prod.map H K') d fun j => T i.1 j.1 i.2 j.2) = _
      --> ⊢ (hat (Prod.map H K') c fun i => hat (Prod.map H K') d fun j => T i.1 j.1 i.2 j.2) = …
      simp only [hat_prod, hat_comm (K := K') (L := H), blk]) (k ..)) (nrm_nonneg _)⟩
  have t' : Acts (Prod.map H K') (Prod.map H K') _ _ := t.acts
  --> t' : Acts (Prod.map H K') (Prod.map H K') (fun i j => T i.1 j.1 i.2 j.2) fun i j => Q i.1 j.1 i.2 j.2
  simpa only [hat_prod, mulVec, dotProduct, stack, Net.act, of_apply, Matrix.sum_apply, kroneckerMap_apply] using
    t'.chan (P := fun e => of fun (i : S × I') n => T i.1 e i.2 n) (Q := fun e => of fun (i : E × C') n => Q i.1 e i.2 n) h ((c.1, c.2.1), c.2.2)

theorem Acts.mul {U B} (h : Acts K L U B) {M : Matrix J S R} {z : D → R} (k : ∀ d, rows L M d ≤ z d) : rows K (U * M) c ≤ ∑ d, B c d * z d := by
  simpa only [hat_const] using! h.le (K' := fun _ => ()) (k := ()) (x := M) (by simpa only [hat_const] using! k) c

theorem Acts.map {U B B'} (h : Acts (R := R) K K U B) (e : C ≃ D) (k : ∀ c d, B c d ≤ B' (e c) (e d)) : Acts (e ∘ K) (e ∘ K) U B' :=
  e.surjective.forall.2 fun c => ⟨e.surjective.forall.2 fun d => ((h c).1 d).trans (k ..), fun x => by
    --> ⊢ hat (⇑e ∘ K) (e c) (U *ᵥ x) ≤ ∑ d, B' (e c) d * hat (⇑e ∘ K) d x
    simp only [← e.sum_comp, hat_equiv]
    --> ⊢ hat K c (U *ᵥ x) ≤ ∑ x_1, B' (e c) (e x_1) * hat K x_1 x
    exact ((h c).2 x).trans (sum_le_sum fun _ _ => mul_le_mul_of_nonneg_right (k ..) hat_nonneg)⟩

end

variable [DecidableEq I] {o : I} {r : I → R} {a : R} {G U : Matrix I I R} {R' : C → R}

theorem hat_vac (ho : ∀ i, K i = K o → i = o) : hat K (K o) x = mag (x o) :=
  eq_of_sqr hat_nonneg (mag_nonneg _) <| by
    --> ⊢ sqr (hat K (K o) x) = sqr (mag (x o))
    rw [sqr_hat, Fintype.sum_eq_single o fun i h => if_neg (mt (ho i) h)]; /-> ⊢ (if K o = K o then sqr (x o) else 0) = sqr (mag (x o)) -/ exact co_ext (by simp)

theorem rows_deflate (ho : ∀ i, K i = K o → i = o) (ha : r o = 1) (hr : ∀ c ≠ K o, hat K c r ≤ R' c) {M : Matrix I J R} {z : C → R}
    (h : ∀ c, rows K M c ≤ z c) (c) :
    rows K ((1 - vecMulVec r (Pi.single o 1)) * M) c ≤ if c = K o then 0 else z c + R' c * z (K o) := by
  have e (i) : ((1 - vecMulVec r (Pi.single o 1) : Matrix I I R) * M) i = M i - r i • M o := by
    ext; /-> x✝ : J  ⊢ ((1 - vecMulVec r (Pi.single o 1)) * M) i x✝ = (M i - r i • M o) x✝ -/ simp [Matrix.sub_mul, vecMulVec_mul, vecMulVec_apply]
  split_ifs with k
  --> k : c = K o  ⊢ rows K ((1 - vecMulVec r (Pi.single o 1)) * M) c ≤ 0
  · simp [rows, e, k, hat_vac ho, ha]
  --> k : ¬c = K o  ⊢ rows K ((1 - vecMulVec r (Pi.single o 1)) * M) c ≤ z c + R' c * z (K o)
  simp only [rows, e]
  --> ⊢ (hat K c fun i => nrm (M i - r i • M o)) ≤ z c + R' c * z (K o)
  refine (frob_sub (fun i : {i // K i = c} => M i) fun i => r i • M o).trans
    (add_le_add (h c) ((frob_outer ..).trans (mul_le_mul (hr c k) ?_ (nrm_nonneg _) (hat_nonneg.trans (hr c k)))))
  --> ⊢ nrm (M o) ≤ z (K o)
  simpa [rows, hat_vac ho, mag, each_abs, nrm_nonneg] using h (K o)

/-- `z` is an orbit of the hats. It starts from the column `star`, and then again from `y (m + 1)`. -/
structure Orbit [Fintype C] (B : Matrix C C R) (R' : C → R) (vac star : C) (m : ℕ) (g ρ A H H' F g' : R) (y z : ℕ → C → R) : Prop where
  start : z 0 = Pi.single star 1
  mul : ∀ j ≠ m + 1, ∀ c, (B *ᵥ z j) c ≤ y j c
  step (j c) : (if c = vac then 0 else y j c + R' c * y j vac) ≤ z (j + 1) c
  norms : (∀ j ≤ m, nrm (z (j + 1)) ≤ ρ ^ j * A) ∧ 0 < m ∧ nrm (z m) ≤ H ∧ nrm (z (m + 1)) ≤ H' ∧
    nrm (z (m + 2)) ≤ g ∧ nrm (z (m + 2 + 6)) ≤ g' ∧ ∑ j ∈ range 6, nrm (z (m + 2 + (j + 1))) ≤ F

theorem Orbit.decays [Fintype C] {B star m g ρ A H H' F g' y z u} (O : Orbit B R' (K o) star m g ρ A H H' F g' y z) (ho : ∀ i, K i = K o → i = o)
    (ha : a * r o = 1) (hr : ∀ c ≠ K o, hat K c (a • r) ≤ R' c) (h : Acts K K U B)
    (k : ∀ c, rows K U c ≤ B c star) (hu : ∀ c, hat K c u ≤ y (m + 1) c) : Decays U r u m g ρ A H H' F g' := by
  let G := 1 - vecMulVec (a • r) (Pi.single o 1)
  have all (j) (hj : j ≤ m) (c) : rows K ((G * U) ^ (j + 1)) c ≤ z (j + 1) c := by
    induction j generalizing c <;> rw [pow_succ', mul_assoc] <;> refine (rows_deflate ho ha hr (fun c => ?_) c).trans (O.step _ c)
    --> hj : 0 ≤ m  ⊢ rows K (U * (G * U) ^ 0) c ≤ y 0 c
    · exact .trans (by simpa [O.start] using k c) (O.mul 0 nofun c)
    --> a✝ : n✝ ≤ m → ∀ (c : C), rows K ((G * U) ^ (n✝ + 1)) c ≤ z (n✝ + 1) c;  hj : n✝ + 1 ≤ m
    --> ⊢ rows K (U * (G * U) ^ (n✝ + 1)) c ≤ y (n✝ + 1) c
    rename_i ih _
    --> ih : n✝ ≤ m → ∀ (c : C), rows K ((G * U) ^ (n✝ + 1)) c ≤ z (n✝ + 1) c
    exact (h.mul (ih (by omega))).trans (O.mul _ (by omega) c)
  have fr (j hj) := (nrm_hat ..).ge.trans (nrm_mono (fun _ => hat_nonneg) (all j hj))
  --> fr : ∀ j ≤ m, (nrm fun i => nrm (((G * U) ^ (j + 1)) i)) ≤ nrm (z (j + 1))
  have e (u : I → R) (c) : rows K (replicateCol Unit u) c = hat K c u := .trans (congrArg nrm (funext fun _ => nrm_unit _)) nrm_mag
  have all (j c) : hat K c ((G * U) ^ j *ᵥ G *ᵥ u) ≤ z (m + 2 + j) c := by
    induction j generalizing c <;> simp only [pow_succ', pow_zero, one_mulVec, ← mulVec_mulVec] <;> rw [← e, replicateCol_mulVec] <;>
      refine (rows_deflate ho ha hr (fun c => ?_) c).trans (O.step _ c)
    --> ⊢ rows K (replicateCol Unit u) c ≤ y (m + 1) c
    · exact (e ..).trans_le (hu c)
    --> a✝ : ∀ (c : C), hat K c ((G * U) ^ n✝ *ᵥ G *ᵥ u) ≤ z (m + 2 + n✝) c
    --> ⊢ rows K (replicateCol Unit (U *ᵥ (G * U) ^ n✝ *ᵥ G *ᵥ u)) c ≤ y ((m + 2).add n✝) c
    rename_i j ih _
    --> ih : ∀ (c : C), hat K c ((G * U) ^ j *ᵥ G *ᵥ u) ≤ z (m + 2 + j) c
    --> ⊢ rows K (replicateCol Unit (U *ᵥ (G * U) ^ j *ᵥ G *ᵥ u)) c ≤ y ((m + 2).add j) c
    exact (h.mul fun d => (e ..).trans_le (ih d)).trans (O.mul (m + 2 + j) (by omega) c)
  have vec (j) := (nrm_hat ..).ge.trans (nrm_mono (fun _ => hat_nonneg) (all j))
  --> vec : ∀ (j : ℕ), nrm ((G * U) ^ j *ᵥ G *ᵥ u) ≤ nrm (z (m + 2 + j))
  obtain ⟨n1, m0, n2, n3, n4, n5, n6⟩ := O.norms
  --> n1 : ∀ j ≤ m, nrm (z (j + 1)) ≤ ρ ^ j * A;  m0 : 0 < m;  n2 : nrm (z m) ≤ H
  --> n3 : nrm (z (m + 1)) ≤ H';  n4 : nrm (z (m + 2)) ≤ g;  n5 : nrm (z (m + 2 + 6)) ≤ g'
  --> n6 : ∑ j ∈ range 6, nrm (z (m + 2 + (j + 1))) ≤ F
  obtain ⟨m, rfl⟩ := Nat.exists_eq_add_one.2 m0
  --> O : Orbit B R' (K o) star (m + 1) g ρ A H H' F g' y z;  hu : ∀ (c : C), hat K c u ≤ y (m + 1 + 1) c
  --> all✝ : ∀ j ≤ m + 1, ∀ (c : C), rows K ((G * U) ^ (j + 1)) c ≤ z (j + 1) c
  --> fr : ∀ j ≤ m + 1, (nrm fun i => nrm (((G * U) ^ (j + 1)) i)) ≤ nrm (z (j + 1))
  --> all : ∀ (j : ℕ) (c : C), hat K c ((G * U) ^ j *ᵥ G *ᵥ u) ≤ z (m + 1 + 2 + j) c
  --> vec : ∀ (j : ℕ), nrm ((G * U) ^ j *ᵥ G *ᵥ u) ≤ nrm (z (m + 1 + 2 + j))
  --> n1 : ∀ j ≤ m + 1, nrm (z (j + 1)) ≤ ρ ^ j * A;  m0 : 0 < m + 1;  n2 : nrm (z (m + 1)) ≤ H
  --> n3 : nrm (z (m + 1 + 1)) ≤ H';  n4 : nrm (z (m + 1 + 2)) ≤ g;  n5 : nrm (z (m + 1 + 2 + 6)) ≤ g'
  --> n6 : ∑ j ∈ range 6, nrm (z (m + 1 + 2 + (j + 1))) ≤ F  ⊢ Decays U r u (m + 1) g ρ A H H' F g'
  exact ⟨a • Pi.single o 1, G, by simpa, by simp [G], by simpa using (vec 0).trans n4, fun j hj => (fr j hj).trans (n1 j hj),
    (fr m m.le_succ).trans n2, (fr _ le_rfl).trans n3, (sum_le_sum fun _ _ => vec _).trans n6, (vec 6).trans n5⟩

end
end Ray
end

section -- Ray.Code
/-! The heap of ray/orbit.py is an `Orbit`. Each step has three sparse products, and then removes the vacuum. -/

namespace Ray
open Matrix Kronecker Finset Net Res TrivSqZeroExt
noncomputable section
set_option maxHeartbeats 200000

abbrev 𝕊 := DualNumber 𝔻

/-! Instance search on nested dual numbers is slow, unless it is cut short. -/

set_option hygiene false in
scoped macro "setup" : command => `(
  set_option maxSynthPendingDepth 3
  attribute [local irreducible] Res.each
  attribute [-instance] TrivSqZeroExt.instL1SeminormedAddCommGroup TrivSqZeroExt.instL1SeminormedRing TrivSqZeroExt.instL1SeminormedCommRing
    TrivSqZeroExt.instL1NormedAddCommGroup TrivSqZeroExt.instL1NormedRing TrivSqZeroExt.instL1NormedCommRing)
setup

scoped instance : CommRing 𝕊 := inferInstance
scoped instance : Algebra ℝ 𝕊 := inferInstance
scoped instance : PartialOrder 𝕊 := inferInstance
scoped instance : Coords 𝕊 := inferInstance

local macro "shortcuts" t:term:max cs:term,* : command => return ⟨Lean.mkNullNode (← cs.getElems.mapM fun c => `(scoped instance : $c $t :=
  (fun (R : Type) [CommRing R] [Algebra ℝ R] [PartialOrder R] => (inferInstance : $c R)) $t))⟩
shortcuts 𝕊 CommSemiring, Ring, Semiring, NonAssocSemiring, NonUnitalNonAssocRing, NonUnitalNonAssocSemiring, CommMonoid, Monoid, CommSemigroup,
  Semigroup, MulOneClass, MulZeroClass, AddCommGroup, AddGroup, AddCommMonoid, AddMonoidWithOne, AddMonoid, AddSemigroup, AddZeroClass, Zero, One, Add,
  Sub, Mul, NatCast, LE, Nonempty, SMul ℝ, (Pow · ℕ), Module ℝ
shortcuts 𝔻 CommRing, CommSemiring, Semiring, Monoid, AddCommMonoid, Mul

/-- From the coefficients of `1, ν, μ, ν μ`. -/
def four (f : ℕ → ℝ) : 𝕊 := dual (dual (f 0) (f 2)) (dual (f 1) (f 3))

section
variable {f g : ℕ → ℝ} {ι : Type} [Fintype ι]

theorem four_le (h : ∀ c < 4, f c ≤ g c) : four f ≤ four g := by simp [four, dual_le, h]

theorem four_nonneg (h : ∀ c < 4, 0 ≤ f c) : 0 ≤ four f := four_le h

theorem four_mul : four f * four g = four fun c => ∑ d : Fin 4, (if d.1 = 0 ∨ d = c ∨ c = 3 then f (c - d) else 0) * g d := by
  ext <;> simp [four, Fin.sum_univ_four] <;> ring

theorem four_sum (f : ι → ℕ → ℝ) : ∑ i, four (f i) = four fun c => ∑ i, f i c := by ext <;> simp [four, fst_sum, snd_sum]

theorem four_add : four f + four g = four fun c => f c + g c := rfl

theorem four_sqr : sqr (four f) = four (f · ^ 2) := by ext <;> simp [four]

theorem nrm_four {f : ι → ℕ → ℝ} (h : ∀ c < 4, √(∑ i, f i c ^ 2) ≤ g c) : nrm (fun i => four (f i)) ≤ four g := by
  simp [four, dual_le, nrm_real, h]

end

attribute [local irreducible] four

def val (s : ℕ) (h : ℕ → ℕ) (o i : ℕ) : 𝕊 := four fun c => h (o + 4 * i + c) / s

def coef (w : ℕ → ℕ) : 𝕊 := four fun c => (w c + 1) / 2 ^ 30

def rd (h : ℕ → ℕ) (t x : ℕ) : ℕ := if x < t ∨ x < t - 0 ∨ x < t - 0 - 0 then h x else 0

theorem rd_eq {h t x} (k : x < t) : rd h t x = h x := if_pos (.inl k)

structure Sparse where
  word : ℕ → ℕ → ℕ → ℕ
  (start list : ℕ → ℕ)
  pos : ℕ → ℕ → ℕ → ℕ → ℕ

def Sparse.Ok (M : Sparse) (m n R : ℕ) : Prop := ∀ i < m, ∀ c < 4, ∀ j < n, ∀ d < 4, ¬(d = 0 ∨ d = c ∨ c = 3) ∨ M.word i j (c - d) = 0 ∨
  M.pos i c j d < M.start (4 * i + c + 1) - M.start (4 * i + c) ∧ M.list (M.start (4 * i + c) + M.pos i c j d) / 16777216 = M.word i j (c - d) ∧
    M.list (M.start (4 * i + c) + M.pos i c j d) % 16777216 = 4 * (R * j) + d

def Sparse.cell (M : Sparse) (h : ℕ → ℕ) (t m n R i len : ℕ) : ℕ :=
  let x := t - (i + len) - 1
  let row := 4 * (x / 4 / R % m) + x % 4
  if t = i + len then ∑ k ∈ range len, rd h t (i + k) else
    (∑ k ∈ range (M.start (row + 1) - M.start row), M.list (M.start row + k) / 16777216 *
      rd h t (i + 4 * (R * (n * (x / 4 / R / m)) + x / 4 % R) + M.list (M.start row + k) % 16777216) + rd h t (i + len)) / 1073741824 + 1

theorem digit {n b : ℕ} (h : b < n) (a : ℕ) : (n * a + b) / n = a ∧ (n * a + b) % n = b :=
  (Nat.div_mod_unique (by omega)).2 ⟨add_comm .., h⟩

theorem digit_lt {m n a b : ℕ} (h : a < m) (k : b < n) : n * a + b < m * n := by nlinarith

theorem sum_digit {M : Type} [AddCommMonoid M] (f : ℕ → M) (m n) : ∑ i ∈ range (m * n), f i = ∑ a : Fin m, ∑ b : Fin n, f (n * a + b) := by
  simp [sum_range, ← finProdFinEquiv.sum_comp, Fintype.sum_prod_type, add_comm]

theorem sum_inject {ι : Type} {s : Finset ι} {n} {f : ι → ℕ} {g : ℕ → ℕ} (e : ι → ℕ) (inj : Set.InjOn e s)
    (h : ∀ i ∈ s, e i < n ∧ f i = g (e i)) : ∑ i ∈ s, f i ≤ ∑ k ∈ range n, g k := by
  rw [sum_congr rfl fun i k => (h i k).2, ← sum_image inj]
  --> ⊢ ∑ x ∈ image e s, g x ≤ ∑ k ∈ range n, g k
  exact sum_le_sum_of_subset (image_subset_iff.2 fun i k => mem_range.2 (h i k).1)

theorem round_up {x y n : ℕ} (s : ℕ) (h : x ≤ y) : (x : ℝ) / n / s ≤ ↑(y / n + 1) / s := by
  grw [h, Nat.lt_floor_add_one (y / n : ℝ), Nat.floor_div_eq_div, Nat.cast_succ]

theorem Sparse.Ok.stage {M : Sparse} {m n R L i len s l a r : ℕ} {h} (ok : M.Ok m n R) (hlen : len = 4 * (L * n * R))
    (eq : ∀ x ≤ 4 * (L * m * R), h (i + len + x) = M.cell h (i + len + x) m n R i len) (hl : l < L) (ha : a < m) (hr : r < R) :
    ∑ j ∈ range n, coef (M.word a j) * val s h i (R * (n * l + j) + r) ≤ val s h (i + len + 1) (R * (m * l + a) + r) := by
  simp only [coef, val, four_mul, sum_range, four_sum]
  --> ⊢ (four fun c => ∑ i_1, ∑ d, (if ↑d = 0 ∨ ↑d = c ∨ c = 3 then (↑(M.word a (↑i_1) (c - ↑d)) + 1) / 2 ^ 30 else 0) * (↑(h (i + 4 * (R * (n * l + ↑i_1) + r) + ↑d)) / ↑s)) ≤ four fun c => ↑(h (i + len + 1 + 4 * (R * (m * l + a) + r) + c)) / ↑s
  refine four_le fun c hc => ?_
  --> c : ℕ;  hc : c < 4
  --> ⊢ ∑ i_1, ∑ d, (if ↑d = 0 ∨ ↑d = c ∨ c = 3 then (↑(M.word a (↑i_1) (c - ↑d)) + 1) / 2 ^ 30 else 0) * (↑(h (i + 4 * (R * (n * l + ↑i_1) + r) + ↑d)) / ↑s) ≤ ↑(h (i + len + 1 + 4 * (R * (m * l + a) + r) + c)) / ↑s
  have := digit_lt (digit_lt hl ha) hr
  --> this : R * (m * l + a) + r < L * m * R
  let off (p : Fin n × Fin 4) := 4 * (R * p.1) + p.2.1
  have inj : off.Injective := fun p q e => by
    --> p q : Fin n × Fin 4;  e : off p = off q  ⊢ p = q
    have : R * p.1 = R * q.1 ∧ p.2 = q.2 := by grind
    exact Prod.ext (Fin.ext (mul_left_cancel₀ (by omega) this.1)) this.2
  have lt (p) : 4 * (R * (n * l) + r) + off p < len := by
    dsimp only [off]; /-> ⊢ 4 * (R * (n * l) + r) + (4 * (R * ↑p.1) + ↑p.2) < len -/ linarith [digit_lt (digit_lt hl p.1.2) hr, p.2.2]
  have tot := (eq 0 (by omega)).trans (if_pos rfl)
  --> tot : h (i + len + 0) = ∑ k ∈ range len, rd h (i + len + 0) (i + k)
  rw [add_assoc, add_assoc, eq _ (by omega), cell, if_neg (by omega), rd_eq (x := i + len) (by omega)]
  simp only [Nat.add_sub_cancel_left, digit hc, digit hr, digit ha, add_zero] at tot ⊢
  --> tot : h (i + len) = ∑ x ∈ range len, rd h (i + len) (i + x)
  --> ⊢ … ≤ ↑((∑ x ∈ range (M.start (4 * a + c + 1) - M.start (4 * a + c)), M.list (M.start (4 * a + c) + x) / 16777216 * rd h (i + len + (1 + (4 * (R * (m * l + a) + r) + c))) (i + 4 * (R * (n * l) + r) + M.list (M.start (4 * a + c) + x) % 16777216) + h (i + len)) / 1073741824 + 1) / ↑s
  let x (p) := h (i + 4 * (R * (n * l) + r) + off p)
  refine le_trans ?_ (round_up (x := ∑ p with (p.2.1 = 0 ∨ p.2 = c ∨ c = 3) ∧ M.word a p.1.1 (c - p.2) ≠ 0,
    M.word a (p : Fin n × Fin 4).1 (c - p.2) * x p + ∑ p, x p) s (add_le_add ?_ ?_))
  --> ⊢ … ≤ ↑(∑ p with (↑p.2 = 0 ∨ ↑p.2 = c ∨ c = 3) ∧ M.word a (↑p.1) (c - ↑p.2) ≠ 0, M.word a (↑p.1) (c - ↑p.2) * x p + ∑ p, x p) / ↑1073741824 / ↑s
  · rw [sum_filter, ← sum_add_distrib, Nat.cast_sum, sum_div, sum_div, Fintype.sum_prod_type]
    --> ⊢ … ≤ ∑ x_1, ∑ y, ↑((if (↑(x_1, y).2 = 0 ∨ ↑(x_1, y).2 = c ∨ c = 3) ∧ M.word a (↑(x_1, y).1) (c - ↑(x_1, y).2) ≠ 0 then M.word a (↑(x_1, y).1) (c - ↑(x_1, y).2) * x (x_1, y) else 0) + x (x_1, y)) / ↑1073741824 / ↑s
    gcongr with j _ d
    --> j : Fin n;  a✝¹ : j ∈ univ;  d : Fin 4;  a✝ : d ∈ univ
    --> ⊢ (if ↑d = 0 ∨ ↑d = c ∨ c = 3 then (↑(M.word a (↑j) (c - ↑d)) + 1) / 2 ^ 30 else 0) * (↑(h (i + 4 * (R * (n * l + ↑j) + r) + ↑d)) / ↑s) ≤ ↑((if (↑(j, d).2 = 0 ∨ ↑(j, d).2 = c ∨ c = 3) ∧ M.word a (↑(j, d).1) (c - ↑(j, d).2) ≠ 0 then M.word a (↑(j, d).1) (c - ↑(j, d).2) * x (j, d) else 0) + x (j, d)) / ↑1073741824 / ↑s
    rw [show h _ = x (j, d) from congrArg h (by ring)]
    --> ⊢ … * (↑(x (j, d)) / ↑s) ≤ …
    rw [ite_and]; split_ifs with _ k
    --> _ : ↑d = 0 ∨ ↑d = c ∨ c = 3;  k : M.word a (↑(j, d).1) (c - ↑(j, d).2) ≠ 0
    --> ⊢ … * (↑(x (j, d)) / ↑s) ≤ ↑(… + x (j, d)) / ↑1073741824 / ↑s
    exacts [le_of_eq (by push_cast; ring), le_of_eq (by rw [not_not.1 k]; push_cast; ring), by rw [zero_mul]; /-> _ : ¬(↑d = 0 ∨ ↑d = c ∨ c = 3)  ⊢ 0 ≤ ↑(0 + x (j, d)) / ↑1073741824 / ↑s -/ positivity]
  --> ⊢ ∑ p with (↑p.2 = 0 ∨ ↑p.2 = c ∨ c = 3) ∧ M.word a (↑p.1) (c - ↑p.2) ≠ 0, M.word a (↑p.1) (c - ↑p.2) * x p ≤ …
  · have k (p : Fin n × Fin 4) (e : _ ∧ _) := ((ok a ha c hc _ p.1.2 _ p.2.2).neg_resolve_left e.1).resolve_left e.2
    --> k : ∀ (p : Fin n × Fin 4), (↑p.2 = 0 ∨ ↑p.2 = c ∨ c = 3) ∧ ¬M.word a (↑p.1) (c - ↑p.2) = 0 → M.pos a c ↑p.1 ↑p.2 < M.start (4 * a + c + 1) - M.start (4 * a + c) ∧ M.list (M.start (4 * a + c) + M.pos a c ↑p.1 ↑p.2) / 16777216 = M.word a (↑p.1) (c - ↑p.2) ∧ M.list (M.start (4 * a + c) + M.pos a c ↑p.1 ↑p.2) % 16777216 = 4 * (R * ↑p.1) + ↑p.2
    refine sum_inject (fun p => M.pos a c p.1 p.2) (fun p hp q hq e => inj ?_) fun p hp => ?_ <;>
      obtain ⟨u, v, w⟩ := k p (mem_filter.1 hp).2
    --> p : Fin n × Fin 4;  hp : p ∈ ↑{p | (↑p.2 = 0 ∨ ↑p.2 = c ∨ c = 3) ∧ M.word a (↑p.1) (c - ↑p.2) ≠ 0}
    --> q : Fin n × Fin 4;  hq : q ∈ ↑{p | (↑p.2 = 0 ∨ ↑p.2 = c ∨ c = 3) ∧ M.word a (↑p.1) (c - ↑p.2) ≠ 0}
    --> e : (fun p => M.pos a c ↑p.1 ↑p.2) p = (fun p => M.pos a c ↑p.1 ↑p.2) q
    --> u : M.pos a c ↑p.1 ↑p.2 < M.start (4 * a + c + 1) - M.start (4 * a + c)
    --> v : M.list (M.start (4 * a + c) + M.pos a c ↑p.1 ↑p.2) / 16777216 = M.word a (↑p.1) (c - ↑p.2)
    --> w : M.list (M.start (4 * a + c) + M.pos a c ↑p.1 ↑p.2) % 16777216 = 4 * (R * ↑p.1) + ↑p.2
    --> ⊢ off p = off q
    · exact w.symm.trans (.trans (by simp only [e]) (k q (mem_filter.1 hq).2).2.2)
    --> p : Fin n × Fin 4;  hp : p ∈ {p | (↑p.2 = 0 ∨ ↑p.2 = c ∨ c = 3) ∧ M.word a (↑p.1) (c - ↑p.2) ≠ 0}
    --> u : M.pos a c ↑p.1 ↑p.2 < M.start (4 * a + c + 1) - M.start (4 * a + c)
    --> v : M.list (M.start (4 * a + c) + M.pos a c ↑p.1 ↑p.2) / 16777216 = M.word a (↑p.1) (c - ↑p.2)
    --> w : M.list (M.start (4 * a + c) + M.pos a c ↑p.1 ↑p.2) % 16777216 = 4 * (R * ↑p.1) + ↑p.2
    --> ⊢ M.pos a c ↑p.1 ↑p.2 < M.start (4 * a + c + 1) - M.start (4 * a + c) ∧ M.word a (↑p.1) (c - ↑p.2) * x p = M.list (M.start (4 * a + c) + M.pos a c ↑p.1 ↑p.2) / 16777216 * rd h … (i + 4 * (R * (n * l) + r) + M.list (M.start (4 * a + c) + M.pos a c ↑p.1 ↑p.2) % 16777216)
    · exact ⟨u, by rw [v, w, rd_eq (by have := lt p; dsimp only [off] at this; /-> this : 4 * (R * (n * l) + r) + (4 * (R * ↑p.1) + ↑p.2) < len  ⊢ i + 4 * (R * (n * l) + r) + (4 * (R * ↑p.1) + ↑p.2) < i + len + (1 + (4 * (R * (m * l + a) + r) + c)) -/ omega)]⟩
  --> ⊢ ∑ p, x p ≤ h (i + len)
  · refine (sum_inject (4 * (R * (n * l) + r) + off ·) ((add_right_injective _).comp inj).injOn fun p _ => ⟨lt p, ?_⟩).trans tot.ge
    --> p : Fin n × Fin 4;  x✝ : p ∈ univ  ⊢ x p = rd h (i + len) (i + (4 * (R * (n * l) + r) + off p))
    rw [rd_eq (by linarith [lt p]), ← add_assoc]

theorem coef_nonneg {w} : 0 ≤ coef w := four_nonneg fun _ _ => by positivity

structure Heap where
  (nA nV nP nH N L period vac star unit m : ℕ)
  (A T P : Sparse)
  (r u : ℕ → ℕ → ℕ → ℕ)
  h : ℕ → ℕ

namespace Heap
variable (Z : Heap)

def image (t b i c : ℕ) : ℕ := if b = Z.period * (Z.m + 2) then Z.u i 0 c + 1 else rd Z.h t (b - Z.N + 4 * i + c)

def step (t : ℕ) : ℕ :=
  let u := t % Z.period
  let b := t - u
  if u < Z.N then
    if b = 0 then (if u = 4 * Z.star then Z.unit else 0) else if u / 4 = Z.vac then 0 else
      2 * Z.image t b (u / 4) (u % 4) + ((∑ d ∈ range 4, (if d = 0 ∨ d = u % 4 ∨ u % 4 = 3 then Z.r (u / 4) 0 (u % 4 - d) + 2 else 0) *
        Z.image t b Z.vac d) / 536870912 + 1)
  else if u ≤ Z.N + Z.L then Z.A.cell Z.h t (Z.nA * Z.nH) Z.nA (Z.nV * Z.nP) b Z.N
  else if u ≤ Z.N + Z.L + 1 + Z.L then Z.T.cell Z.h t (Z.nV * Z.nH) (Z.nH * Z.nV) Z.nP (b + (Z.N + 1)) Z.L
  else Z.P.cell Z.h t Z.nP (Z.nH * Z.nP) 1 (b + (Z.N + Z.L + 2)) Z.L

structure Ok : Prop where
  eq : ∀ t, Z.h t = Z.step t
  sizes : Z.N = 4 * (Z.nA * Z.nV * Z.nP) ∧ Z.L = Z.nH * Z.N ∧ Z.period = 2 * (Z.N + Z.L) + 3 ∧ Z.unit ≠ 0
  A : Z.A.Ok (Z.nA * Z.nH) Z.nA (Z.nV * Z.nP)
  T : Z.T.Ok (Z.nV * Z.nH) (Z.nH * Z.nV) Z.nP
  P : Z.P.Ok Z.nP (Z.nH * Z.nP) 1

abbrev C := Fin Z.nP × Fin Z.nV × Fin Z.nA

def flat (c : Z.C) : ℕ := Z.nP * (Z.nV * c.2.2 + c.2.1) + c.1

def hA (e : Fin Z.nH) : Matrix (Fin Z.nA) (Fin Z.nA) 𝕊 := fun a b => coef (Z.A.word (Z.nH * a + e) b)

def hT (w e : Fin Z.nH) : Matrix (Fin Z.nV) (Fin Z.nV) 𝕊 := fun s n => coef (Z.T.word (Z.nH * s + w) (Z.nV * e + n))

def hP (w : Fin Z.nH) : Matrix (Fin Z.nP) (Fin Z.nP) 𝕊 := fun p q => coef (Z.P.word p (Z.nP * w + q))

def hr (c : Z.C) : 𝕊 := coef (Z.r (Z.flat c) 0 · + 1)

def z (j o : ℕ) (c : Z.C) : 𝕊 := val (Z.unit * 2 ^ j) Z.h (Z.period * j + o) (Z.flat c)

def y (j : ℕ) (i : Z.C) : 𝕊 := four fun c =>
  (if j = Z.m + 1 then Z.u (Z.flat i) 0 c + 1 else Z.h (Z.period * j + (Z.period - Z.N) + 4 * Z.flat i + c) : ℕ) / (Z.unit * 2 ^ j : ℕ)

def size (j c : ℕ) : ℝ := √(∑ i ∈ range (Z.nA * Z.nV * Z.nP), (Z.h (Z.period * j + 4 * i + c) : ℝ) ^ 2) / ↑(Z.unit * 2 ^ j)

def Bounds (ρ : ℝ) (b : ℕ → ℕ → ℝ) : Prop := ∀ c < 4, Z.size (Z.m + 2) c ≤ b 0 c ∧ (∀ j < Z.m + 1, Z.size (j + 1) c ≤ ρ ^ j * b 1 c) ∧ Z.size Z.m c ≤ b 2 c ∧
  Z.size (Z.m + 1) c ≤ b 3 c ∧ ∑ j ∈ range 6, Z.size (Z.m + 2 + (j + 1)) c ≤ b 4 c ∧ Z.size (Z.m + 2 + 6) c ≤ b 5 c

variable {Z}

theorem flat_inj {c d} : Z.flat c = Z.flat d ↔ c = d := by
  refine ⟨fun e => ?_, congrArg _⟩
  --> e : Z.flat c = Z.flat d  ⊢ c = d
  ext <;> [have := congr($e % Z.nP); have := congr($e / Z.nP % Z.nV); have := congr($e / Z.nP / Z.nV)] <;>
    simpa only [flat, digit (Fin.is_lt _)] using this

theorem sum_flat (f : ℕ → ℝ) : ∑ i ∈ range (Z.nA * Z.nV * Z.nP), f i = ∑ c, f (Z.flat c) := by
  rw [sum_digit, ← sum_range fun i => ∑ b : Fin Z.nP, f (Z.nP * i + b)]
  --> ⊢ ∑ i ∈ range (Z.nA * Z.nV), ∑ b, f (Z.nP * i + ↑b) = ∑ c, f (Z.flat c)
  simp only [sum_digit, Fintype.sum_prod_type_right, flat]

theorem Ok.mulVec (ok : Z.Ok) (j) (hj : j ≠ Z.m + 1) (c) : ((∑ w, Z.hP w ⊗ₖ act Z.hT Z.hA w) *ᵥ Z.z j 0) c ≤ Z.y j c := by
  refine le_of_le_of_eq (b := Z.z j (Z.period - Z.N) c) ?_ (by simp only [y, z, val, if_neg hj])
  --> ⊢ … ≤ Z.z j (Z.period - Z.N) c
  obtain ⟨hN, hL, hp, -⟩ := ok.sizes
  --> hN : Z.N = 4 * (Z.nA * Z.nV * Z.nP);  hL : Z.L = Z.nH * Z.N;  hp : Z.period = 2 * (Z.N + Z.L) + 3
  obtain ⟨p, s, a⟩ := c
  --> p : Fin Z.nP;  s : Fin Z.nV;  a : Fin Z.nA  ⊢ … (p, s, a) ≤ Z.z j (Z.period - Z.N) (p, s, a)
  have md {t} (h : Z.period * j ≤ t ∧ t < Z.period * j + Z.period) : t % Z.period = t - Z.period * j :=
    ((Nat.div_mod_unique (d := j) (by omega)).2 (by omega)).2
  have ⟨l1, l2, l3, l4, l5, l6⟩ : Z.N = 4 * (1 * Z.nA * (Z.nV * Z.nP)) ∧ Z.L = 4 * (1 * (Z.nA * Z.nH) * (Z.nV * Z.nP)) ∧
      Z.L = 4 * (Z.nA * (Z.nH * Z.nV) * Z.nP) ∧ Z.L = 4 * (Z.nA * (Z.nV * Z.nH) * Z.nP) ∧
      Z.L = 4 * (Z.nA * Z.nV * (Z.nH * Z.nP) * 1) ∧ Z.N = 4 * (Z.nA * Z.nV * Z.nP * 1) := by rw [hL, hN]; /-> ⊢ 4 * (Z.nA * Z.nV * Z.nP) = 4 * (1 * Z.nA * (Z.nV * Z.nP)) ∧ Z.nH * (4 * (Z.nA * Z.nV * Z.nP)) = … ∧ Z.nH * (4 * (Z.nA * Z.nV * Z.nP)) = 4 * (Z.nA * (Z.nH * Z.nV) * Z.nP) ∧ Z.nH * (4 * (Z.nA * Z.nV * Z.nP)) = 4 * (Z.nA * (Z.nV * Z.nH) * Z.nP) ∧ Z.nH * (4 * (Z.nA * Z.nV * Z.nP)) = … ∧ 4 * (Z.nA * Z.nV * Z.nP) = 4 * (Z.nA * Z.nV * Z.nP * 1) -/ and_intros <;> ring
  simp only [z, show Z.period * j + (Z.period - Z.N) = Z.period * j + Z.N + 1 + Z.L + 1 + Z.L + 1 by omega]
  --> ⊢ … ≤ val (Z.unit * 2 ^ j) Z.h (Z.period * j + Z.N + 1 + Z.L + 1 + Z.L + 1) (Z.flat (p, s, a))
  refine le_trans ?_ ((ok.P.stage l5 ?P (digit_lt a.2 s.2) p.2 one_pos).trans_eq (congrArg _ (one_mul _)))
  --> ⊢ … ≤ ∑ j_1 ∈ range (Z.nH * Z.nP), coef (Z.P.word (↑p) j_1) * val (Z.unit * 2 ^ j) Z.h (Z.period * j + Z.N + 1 + Z.L + 1) (1 * (Z.nH * Z.nP * (Z.nV * ↑a + ↑s) + j_1) + 0)
  have A (e : Fin _) (n q : Fin _) := ok.A.stage (h := Z.h) (s := Z.unit * 2 ^ j) (i := Z.period * j) l1 ?A one_pos
    (digit_lt a.2 e.2) (digit_lt n.2 q.2)
  --> A : ∀ (e : Fin Z.nH) (n : Fin Z.nV) (q : Fin Z.nP), ∑ j_1 ∈ range Z.nA, coef (Z.A.word (Z.nH * ↑a + ↑e) j_1) * val (Z.unit * 2 ^ j) Z.h (Z.period * j) (Z.nV * Z.nP * (Z.nA * 0 + j_1) + (Z.nP * ↑n + ↑q)) ≤ val (Z.unit * 2 ^ j) Z.h (Z.period * j + Z.N + 1) (Z.nV * Z.nP * (Z.nA * Z.nH * 0 + (Z.nH * ↑a + ↑e)) + (Z.nP * ↑n + ↑q))
  have T (w q : Fin _) := ok.T.stage (h := Z.h) (s := Z.unit * 2 ^ j) (i := Z.period * j + Z.N + 1) l3 ?T a.2 (digit_lt s.2 w.2) q.2
  case A | T | P =>
    simp only [← l2, ← l4, ← l6]
    clear * - ok md hp
    intro x hx
    rw [ok.eq, step, md (by omega)]
    simp (disch := omega) only [if_pos, if_neg]
    refine congrFun (congrArg _ ?_) _
    omega
  --> T : ∀ (w : Fin Z.nH) (q : Fin Z.nP), ∑ j_1 ∈ range (Z.nH * Z.nV), coef (Z.T.word (Z.nH * ↑s + ↑w) j_1) * val (Z.unit * 2 ^ j) Z.h (Z.period * j + Z.N + 1) (Z.nP * (Z.nH * Z.nV * ↑a + j_1) + ↑q) ≤ val (Z.unit * 2 ^ j) Z.h (Z.period * j + Z.N + 1 + Z.L + 1) (Z.nP * (Z.nV * Z.nH * ↑a + (Z.nH * ↑s + ↑w)) + ↑q)
  simp only [sum_digit] at T ⊢
  --> T : ∀ (w : Fin Z.nH) (q : Fin Z.nP), ∑ a_1, ∑ b, coef (Z.T.word (Z.nH * ↑s + ↑w) (Z.nV * ↑a_1 + ↑b)) * val (Z.unit * 2 ^ j) Z.h (Z.period * j + Z.N + 1) (Z.nP * (Z.nH * Z.nV * ↑a + (Z.nV * ↑a_1 + ↑b)) + ↑q) ≤ …
  --> ⊢ … ≤ ∑ a_1, ∑ b, coef (Z.P.word (↑p) (Z.nP * ↑a_1 + ↑b)) * val (Z.unit * 2 ^ j) Z.h (Z.period * j + Z.N + 1 + Z.L + 1) (1 * (Z.nH * Z.nP * (Z.nV * ↑a + ↑s) + (Z.nP * ↑a_1 + ↑b)) + 0)
  simp only [Matrix.sum_mulVec, Finset.sum_apply]
  --> ⊢ ∑ c, (kroneckerMap (fun x1 x2 => x1 * x2) (Z.hP c) (act Z.hT Z.hA c) *ᵥ Z.z j 0) (p, s, a) ≤ …
  simp only [Matrix.mulVec, dotProduct, Fintype.sum_prod_type, kronecker_apply, mul_assoc, ← mul_sum]
  --> ⊢ ∑ c, ∑ x, Z.hP c p x * ∑ x_1, ∑ y, act Z.hT Z.hA c (s, a) (x_1, y) * Z.z j 0 (x, x_1, y) ≤ ∑ x, ∑ x_1, coef (Z.P.word (↑p) (Z.nP * ↑x + ↑x_1)) * val (Z.unit * 2 ^ j) Z.h (Z.period * j + Z.N + 1 + Z.L + 1) (1 * (Z.nH * (Z.nP * (Z.nV * ↑a + ↑s)) + (Z.nP * ↑x + ↑x_1)) + 0)
  have k {w} {x y : 𝕊} (h : x ≤ y) : coef w * x ≤ coef w * y := mul_le_mul_of_nonneg_left h coef_nonneg
  refine sum_le_sum fun w _ => sum_le_sum fun q _ => k (le_trans ?_ ((T w q).trans_eq (congrArg _ (by ring))))
  --> w : Fin Z.nH;  x✝¹ : w ∈ univ;  q : Fin Z.nP;  x✝ : q ∈ univ
  --> ⊢ ∑ x, ∑ y, act Z.hT Z.hA w (s, a) (x, y) * Z.z j 0 (q, x, y) ≤ ∑ a_1, ∑ b, coef (Z.T.word (Z.nH * ↑s + ↑w) (Z.nV * ↑a_1 + ↑b)) * val (Z.unit * 2 ^ j) Z.h (Z.period * j + Z.N + 1) (Z.nP * (Z.nH * Z.nV * ↑a + (Z.nV * ↑a_1 + ↑b)) + ↑q)
  simp only [act, Matrix.sum_apply, kronecker_apply, sum_mul, mul_assoc]
  --> ⊢ ∑ x, ∑ x_1, ∑ x_2, Z.hT w x_2 s x * (Z.hA x_2 a x_1 * Z.z j 0 (q, x, x_1)) ≤ ∑ x, ∑ x_1, coef (Z.T.word (Z.nH * ↑s + ↑w) (Z.nV * ↑x + ↑x_1)) * val (Z.unit * 2 ^ j) Z.h (Z.period * j + Z.N + 1) (Z.nP * (Z.nH * (Z.nV * ↑a) + (Z.nV * ↑x + ↑x_1)) + ↑q)
  refine sum_comm_cycle.trans_le (sum_le_sum fun e _ => sum_le_sum fun n _ => (mul_sum ..).ge.trans (k ?_))
  --> e : Fin Z.nH;  x✝¹ : e ∈ univ;  n : Fin Z.nV;  x✝ : n ∈ univ
  --> ⊢ ∑ i, Z.hA e a i * Z.z j 0 (q, n, i) ≤ val (Z.unit * 2 ^ j) Z.h (Z.period * j + Z.N + 1) (Z.nP * (Z.nH * (Z.nV * ↑a) + (Z.nV * ↑e + ↑n)) + ↑q)
  refine le_trans (le_of_eq ?_) ((A e n q).trans_eq (congrArg _ (by ring)))
  --> ⊢ ∑ i, Z.hA e a i * Z.z j 0 (q, n, i) = ∑ j_1 ∈ range Z.nA, coef (Z.A.word (Z.nH * ↑a + ↑e) j_1) * val (Z.unit * 2 ^ j) Z.h (Z.period * j) (Z.nV * Z.nP * (Z.nA * 0 + j_1) + (Z.nP * ↑n + ↑q))
  rw [sum_range]
  --> ⊢ ∑ i, Z.hA e a i * Z.z j 0 (q, n, i) = ∑ i, coef (Z.A.word (Z.nH * ↑a + ↑e) ↑i) * val (Z.unit * 2 ^ j) Z.h (Z.period * j) (Z.nV * Z.nP * (Z.nA * 0 + ↑i) + (Z.nP * ↑n + ↑q))
  exact sum_congr rfl fun b _ => congrArg (HMul.hMul _) (congrArg (val _ _ _) (by rw [flat]; /-> b : Fin Z.nA;  x✝ : b ∈ univ  ⊢ Z.nP * (Z.nV * ↑(q, n, b).2.2 + ↑(q, n, b).2.1) + ↑(q, n, b).1 = Z.nV * Z.nP * (Z.nA * 0 + ↑b) + (Z.nP * ↑n + ↑q) -/ ring))

theorem Ok.orbit (ok : Z.Ok) {vac star ρ b} (hv : Z.vac = Z.flat vac) (hs : Z.star = Z.flat star) (hm : 0 < Z.m) (hb : Z.Bounds ρ b) : Orbit (∑ w, Z.hP w ⊗ₖ act Z.hT Z.hA w)
    Z.hr vac star Z.m (four (b 0)) (inl (inl ρ)) (four (b 1)) (four (b 2)) (four (b 3)) (four (b 4)) (four (b 5)) Z.y (Z.z · 0) := by
  obtain ⟨hN, -, hp, hu⟩ := ok.sizes
  --> hN : Z.N = 4 * (Z.nA * Z.nV * Z.nP);  hp : Z.period = 2 * (Z.N + Z.L) + 3;  hu : Z.unit ≠ 0
  have lt (i) {c} (hc : c < 4) : 4 * Z.flat i + c < Z.N := by linarith [show Z.flat i < _ from digit_lt (digit_lt i.2.2.2 i.2.1.2) i.1.2]
  have eq (j i c) (hc : c < 4) : Z.h (Z.period * j + (4 * Z.flat i + c)) = _ := (ok.eq _).trans <| by
    --> j : ℕ;  i : Z.C;  c : ℕ;  hc : c < 4  ⊢ Z.step (Z.period * j + (4 * Z.flat i + c)) = ?m.202 j i c hc
    simp only [step, digit (show 4 * Z.flat i + c < Z.period by have := lt i hc; omega), lt i hc, digit hc, if_true, Nat.add_sub_cancel,
      hv, hs, flat_inj]
    --> ⊢ (if Z.period * j = 0 then if 4 * Z.flat i + c = 4 * Z.flat star then Z.unit else 0 else if i = vac then 0 else 2 * Z.image (Z.period * j + (4 * Z.flat i + c)) (Z.period * j) (Z.flat i) c + ((∑ x ∈ range 4, (if x = 0 ∨ x = c ∨ c = 3 then Z.r (Z.flat i) 0 (c - x) + 2 else 0) * Z.image (Z.period * j + (4 * Z.flat i + c)) (Z.period * j) (Z.flat vac) x) / 536870912 + 1)) = ?m.202 j i c hc
    rfl
  have size {j g} (h : ∀ c < 4, Z.size j c ≤ g c) : nrm (Z.z j 0) ≤ four g := by
    unfold z val
    --> ⊢ (nrm fun c => four fun c_1 => ↑(Z.h (Z.period * j + 0 + 4 * Z.flat c + c_1)) / ↑(Z.unit * 2 ^ j)) ≤ four g
    refine nrm_four fun c hc => ?_
    --> c : ℕ;  hc : c < 4
    --> ⊢ √(∑ i, (↑(Z.h (Z.period * j + 0 + 4 * Z.flat i + c)) / ↑(Z.unit * 2 ^ j)) ^ 2) ≤ g c
    simpa only [size, sum_flat, div_pow, ← sum_div, Real.sqrt_div' _ (sq_nonneg _),
        Real.sqrt_sq (Nat.cast_nonneg _), add_zero] using h c hc
  choose b0 b1 b2 b3 b4 b5 using hb
  --> b0 : ∀ c < 4, Z.size (Z.m + 2) c ≤ b 0 c
  --> b1 : ∀ c < 4, ∀ j < Z.m + 1, Z.size (j + 1) c ≤ ρ ^ j * b 1 c;  b2 : ∀ c < 4, Z.size Z.m c ≤ b 2 c
  --> b3 : ∀ c < 4, Z.size (Z.m + 1) c ≤ b 3 c
  --> b4 : ∀ c < 4, ∑ j ∈ range 6, Z.size (Z.m + 2 + (j + 1)) c ≤ b 4 c
  --> b5 : ∀ c < 4, Z.size (Z.m + 2 + 6) c ≤ b 5 c
  refine ⟨funext fun i => ?_, ok.mulVec, fun j i => ?_, fun j hj => ?_, hm, size b2, size b3, size b0, size b5, ?_⟩
  --> i : Z.C  ⊢ Z.z 0 0 i = Pi.single star 1 i
  · simp only [z, val, four, add_zero (_ * 0), add_assoc, eq 0 i, Nat.reduceLT, Pi.single_apply, ← flat_inj]
    by_cases k : Z.flat i = Z.flat star <;> simp (disch := omega) only [if_pos, if_neg] <;> ext <;> simp [hu]
  --> j : ℕ;  i : Fin Z.nP × Fin Z.nV × Fin Z.nA
  --> ⊢ (if i = vac then 0 else Z.y j i + Z.hr i * Z.y j vac) ≤ Z.z (j + 1) 0 i
  · split_ifs with k
    --> k : i = vac  ⊢ 0 ≤ Z.z (j + 1) 0 i
    · exact four_nonneg fun _ _ => by positivity
    --> k : ¬i = vac  ⊢ Z.y j i + Z.hr i * Z.y j vac ≤ Z.z (j + 1) 0 i
    simp only [hr, coef, y, z, val, four_mul, four_add]
    refine four_le fun c hc => ?_
    --> c : ℕ;  hc : c < 4  ⊢ (long)
    have r (i) {c} (h : c < 4) (x) : Z.image (Z.period * (j + 1) + x) (Z.period * (j + 1)) (Z.flat i) c =
        if j = Z.m + 1 then Z.u (Z.flat i) 0 c + 1 else Z.h (Z.period * j + (Z.period - Z.N) + 4 * Z.flat i + c) :=
      have := lt i h
      if_congr (by simp [hp]) rfl ((rd_eq (by rw [mul_add]; omega)).trans (congrArg _ (by rw [mul_add]; /-> k : ¬i✝ = vac;  hc : c✝ < 4;  i : Z.C;  h : c < 4;  x : ℕ;  this : 4 * Z.flat i + c < Z.N  ⊢ Z.period * j + Z.period * 1 - Z.N + 4 * Z.flat i + c = Z.period * j + (Z.period - Z.N) + 4 * Z.flat i + c -/ omega)))
    rw [add_zero, add_assoc (_ * (j + 1)), eq _ _ _ hc, if_neg (c := _ = 0) (by rw [mul_add]; omega), if_neg k, Nat.cast_add, add_div, r _ hc]
    refine le_trans (le_of_eq (congrArg₂ _ (by push_cast; ring) ?_)) (add_le_add_right (round_up _ le_rfl) _)
    simp only [sum_range, r _ (Fin.is_lt _), Nat.cast_sum, sum_div]
    exact sum_congr rfl fun _ _ => by split <;> push_cast <;> ring
  --> j : ℕ;  hj : j ≤ Z.m  ⊢ nrm (Z.z (j + 1) 0) ≤ inl (inl ρ) ^ j * four (b 1)
  · exact (size fun c hc => b1 c hc j (by omega)).trans_eq (by simp only [inl_pow]; /-> ⊢ (four fun c => ρ ^ j * b 1 c) = inl (inl (ρ ^ j)) * four (b 1) -/ ext <;> simp [four])
  --> ⊢ ∑ j ∈ range 6, nrm (Z.z (Z.m + 2 + (j + 1)) 0) ≤ four (b 4)
  · grw [size fun _ _ => le_rfl, sum_range, four_sum]
    --> ⊢ (four fun c => ∑ i, Z.size (Z.m + 2 + (↑i + 1)) c) ≤ four (b 4)
    exact four_le (by simpa only [sum_range] using b4)

end Heap
end
end Ray
end

section -- Ray.Mass
/-! The squared norms by class, in the form that ray/hats.py computes them, and what they give. -/

namespace Ray
open Matrix Kronecker Finset Net Res TrivSqZeroExt
noncomputable section
set_option maxHeartbeats 200000
setup

def get (x : 𝕊) : ℕ → ℝ | 0 => x.fst.fst | 1 => x.snd.fst | 2 => x.fst.snd | _ => x.snd.snd

theorem cases4 {p : ℕ → Prop} (a : p 0) (b : p 1) (c : p 2) (d : p 3) : ∀ c < 4, p c := fun | 0, _ => a | 1, _ => b | 2, _ => c | 3, _ => d

section
variable {I J C D : Type} [Fintype I] [Fintype J] [DecidableEq I] [DecidableEq J] [DecidableEq C] [DecidableEq D] {X : Matrix I J ℝ} {a : ℝ}

theorem nrm_gram (X : Matrix I J ℝ) (x) : nrm (X *ᵥ x) ^ 2 ≤ nrm x * nrm (Xᵀ *ᵥ X *ᵥ x) := by
  grw [← mag_dot, mag, each_real, ← le_abs_self, dotProduct_mulVec, vecMul_transpose, nrm_real, Real.sq_sqrt (by positivity)]
  --> ⊢ ∑ i, (X *ᵥ x) i ^ 2 ≤ X *ᵥ x ⬝ᵥ X *ᵥ x
  simp only [dotProduct, sq, le_rfl]

theorem op_transpose (h : Op X a) : Op Xᵀ a := ⟨h.pos, fun x => by
  --> ⊢ nrm (Xᵀ *ᵥ x) ≤ a * nrm (1 *ᵥ x)
  have := nrm_gram Xᵀ x; have x0 := nrm_nonneg x
  --> this : nrm (Xᵀ *ᵥ x) ^ 2 ≤ nrm x * nrm (Xᵀᵀ *ᵥ Xᵀ *ᵥ x);  x0 : 0 ≤ nrm x
  grw [transpose_transpose, h.le] at this
  --> this : nrm (Xᵀ *ᵥ x) ^ 2 ≤ nrm x * (a * nrm (1 *ᵥ Xᵀ *ᵥ x))
  rw [one_mulVec] at *
  --> this : nrm (Xᵀ *ᵥ x) ^ 2 ≤ nrm x * (a * nrm (Xᵀ *ᵥ x))  ⊢ nrm (Xᵀ *ᵥ x) ≤ a * nrm x
  nlinarith [mul_nonneg h.pos x0]⟩

theorem op_gram (a0 : 0 ≤ a) (h : Op (Xᵀ * X) (a ^ 2)) : Op X a := ⟨a0, fun x => le_of_sq_le_sq (by
  --> ⊢ nrm (X *ᵥ x) ^ 2 ≤ (a * nrm (1 *ᵥ x)) ^ 2
  grw [nrm_gram, mulVec_mulVec, h.le, one_mulVec]; linarith) (mul_nonneg a0 (nrm_nonneg _))⟩

def block (K : I → C) (L : J → D) (a b) (A : I → J → ℝ) : Matrix {i // K i = a} {j // L j = b} ℝ := of (A · ·)

def Blocks (K : I → C) (L : J → D) (A : I → J → 𝕊) (w : C → D → ℕ → ℕ) : Prop :=
  ∀ a b, ∀ c < 4, Op (block K L a b fun i j => get (A i j) c) ((w a b c + 1) / 2 ^ 30)

theorem Blocks.acts [Fintype C] [Fintype D] {K : I → C} {L : J → D} {A w} (h : Blocks K L A w) : Acts K L A fun a b => coef (w a b) := Ops.acts fun a b =>
  ⟨coef_nonneg, fun x => by
    --> ⊢ (hat K a fun i => ∑ j, A i ↑j * x j) ≤ coef (w a b) * nrm x
    have k c (hc : c < 4 := by decide) := h a b c hc
    --> k : ∀ (c : ℕ), autoParam (c < 4) acts._auto_1_1 → Op (block K L a b fun i j => get (A i j) c) ((↑(w a b c) + 1) / 2 ^ 30)
    have := (Le.dual (X := of fun (i : {i // K i = a}) (j : {j // L j = b}) => A i j) (.dual (k 0) (k 2)) (.dual (k 1) (k 3))).le x
    --> this : nrm ((of fun i j => A ↑i ↑j) *ᵥ x) ≤ dual (dual ((↑(w a b 0) + 1) / 2 ^ 30) ((↑(w a b 2) + 1) / 2 ^ 30)) (dual ((↑(w a b 1) + 1) / 2 ^ 30) ((↑(w a b 3) + 1) / 2 ^ 30)) * nrm ((Matrix.map 1 inl).map inl *ᵥ x)
    rwa [Matrix.map_one _ rfl rfl, Matrix.map_one _ rfl rfl, one_mulVec] at this⟩

def Smaller (A B : I → Matrix J J 𝕊) : Prop := ∀ c < 4, ∃ k : ℝ, |k| ≤ 1 ∧ ∀ e a b, get (A e a b) c = k * get (B e a b) c

theorem Smaller.refl {A : I → Matrix J J 𝕊} : Smaller A A := fun _ _ => ⟨1, by simp⟩

end

variable {I M : Type} [Fintype I] [Fintype M] {c d n d' n' dh nh : ℕ} {x : 𝕊} {f : ℕ → ℝ}

theorem le_four (h : ∀ c < 4, get x c ≤ f c) : x ≤ four f := four_le h

theorem get_nrm (x : I → 𝕊) : get (nrm x) c = √(∑ i, get (x i) c ^ 2) := by unfold get; /-> ⊢ (match c with | 0 => fst (fst (nrm x)) | 1 => fst (snd (nrm x)) | 2 => snd (fst (nrm x)) | x_1 => snd (snd (nrm x))) = √(∑ i, (match c with | 0 => fst (fst (x i)) | 1 => fst (snd (x i)) | 2 => snd (fst (x i)) | x_1 => snd (snd (x i))) ^ 2) -/ split <;> simp [nrm_real]

theorem mag_le (h : ∀ c < 4, |get x c| ≤ f c) : mag x ≤ four f := le_four fun c hc => .trans (by unfold get; split <;> simp [mag]) (h c hc)

theorem nrm_le {x : I → 𝕊} (h : ∀ c < 4, ∑ i, get (x i) c ^ 2 ≤ f c ^ 2) : nrm x ≤ four (|f ·|) :=
  le_four fun c hc => by grw [get_nrm, h c hc, Real.sqrt_sq_eq_abs]

/-- `d` states in `n` classes. Class 0 is the column where the orbit starts, and class 1 is the vacuum `o`. -/
structure Classes (d n : ℕ) where
  k : ℕ → ℕ
  o : ℕ
  ok : o < d ∧ k o = 1 ∧ ∀ i < d, k i < n ∧ (k i ≠ 1 ∨ i = o)

namespace Classes
variable (X : Classes d n) (H : Classes dh nh)

def K (i : Fin d) : Fin n := ⟨X.k i, (X.ok.2.2 i i.2).1⟩

def vac : Fin d := ⟨X.o, X.ok.1⟩

def star : Fin n := ⟨0, (X.K X.vac).pos⟩

theorem K_vac {i} : X.K i = X.K X.vac ↔ i = X.vac := by have := X.ok; simp only [K, vac, Fin.ext_iff]; /-> this : X.o < d ∧ X.k X.o = 1 ∧ ∀ i < d, X.k i < n ∧ (X.k i ≠ 1 ∨ i = X.o)  ⊢ X.k ↑i = X.k X.o ↔ ↑i = X.o -/ grind

def row (a i : ℕ) : ℝ := if X.k i = a then 1 else 0

def col (a i : ℕ) : ℝ := if X.k i = a ∨ a = 0 then 1 else 0

def Ind (K : Fin d → Fin n) (J : ℕ → ℕ → ℝ) : Prop := ∀ a i, (if K i = a then 1 else 0) ≤ J a i

theorem ind : Ind X.K X.row := by simp [Ind, K, row, Fin.ext_iff]

theorem ind_col : Ind X.K X.col ∧ Ind (fun _ : Fin d => X.star) X.col := by
  simp only [Ind, K, col, star, Fin.ext_iff]; /-> ⊢ (∀ (a : Fin n) (i : Fin d), (if X.k ↑i = ↑a then 1 else 0) ≤ if X.k ↑i = ↑a ∨ ↑a = 0 then 1 else 0) ∧ ∀ (a : Fin n) (i : Fin d), (if 0 = ↑a then 1 else 0) ≤ if X.k ↑i = ↑a ∨ ↑a = 0 then 1 else 0 -/ grind

theorem get_hat {K : I → Fin n} {x a} : get (hat K a x) c ^ 2 = ∑ i, if K i = a then get (x i) c ^ 2 else 0 := by
  rw [hat, get_nrm, Real.sq_sqrt (by positivity), ← sum_subtype {i | K i = a} (by simp) fun i => get (x i) c ^ 2, sum_filter]

theorem Ind.le {K : Fin d → Fin n} {J x a} {y : Fin d → ℝ} (h : Ind K J) (k : ∀ i, get (x i) c ^ 2 ≤ y i) :
    get (hat K a x) c ^ 2 ≤ ∑ i : Fin d, J a i * y i := by
  rw [get_hat]
  --> ⊢ (∑ i, if K i = a then get (x i) c ^ 2 else 0) ≤ ∑ i, J ↑a ↑i * y i
  exact sum_le_sum fun i _ => by have := (sq_nonneg _).trans (k i); /-> i : Fin d;  x✝ : i ∈ univ;  this : 0 ≤ y i  ⊢ (if K i = a then get (x i) c ^ 2 else 0) ≤ J ↑a ↑i * y i -/ grw [← h a i, ← k, boole_mul]

theorem Ind.last {K : Fin d → Fin n} {J x a} (h : Ind K J) : get (hat K a x) c ^ 2 ≤ ∑ i, get (x i) c * (J a i * get (x i) c) :=
  (h.le fun _ => le_rfl).trans_eq (by congr! 1; /-> x✝ : Fin d;  a✝ : x✝ ∈ univ  ⊢ J ↑a ↑x✝ * get (x x✝) c ^ 2 = get (x x✝) c * (J ↑a ↑x✝ * get (x x✝) c) -/ ring)

def mass2 (J : ℕ → ℕ → ℝ) (A : Fin d → Fin d' → ℝ) (a b : ℕ) : ℝ := ∑ i : Fin d, X.row a i * ∑ j, A i j * (J b j * A i j)

def mass3 (J : ℕ → ℕ → ℝ) (A : Fin dh → Fin d → Fin d' → ℝ) (e a b : ℕ) : ℝ := ∑ i : Fin dh, H.row e i * X.mass2 J (A i) a b

def gram (n' : ℕ) (A : Fin dh → Fin d → Fin d → ℝ) (e a : ℕ) (b c : Fin d) : ℝ :=
  (∑ k : Fin n', X.row k b * X.row k c) * ∑ i : Fin dh, ∑ j : Fin d, H.row e i * A i j b * (X.row a j * A i j c)

def quartic (G : Fin d → Fin d → ℝ) (b : ℕ) : ℝ := ∑ i : Fin d, X.row b i * ∑ j, (∑ k, G i k * G j k) * ∑ k, G i k * G j k

def schatten (n' : ℕ) (A : Fin dh → Fin d → Fin d → ℝ) (e a b : ℕ) : ℝ := X.quartic (X.gram H n' A e a) b

theorem quartic_le {G b v} (h : |X.quartic (fun i j => 1 / 4096 * G i j) b| ≤ v) : |X.quartic G b| ≤ 281474976710656 * v := by
  grw [← h, ← Nat.abs_ofNat 281474976710656, ← abs_mul]
  --> ⊢ |X.quartic G b| ≤ |OfNat.ofNat 281474976710656 * X.quartic (fun i j => 1 / 4096 * G i j) b|
  simp only [quartic, mul_sum, sum_mul]
  --> ⊢ |∑ x, ∑ x_1, ∑ x_2, ∑ i, X.row b ↑x * (G x i * G x_1 i * (G x x_2 * G x_1 x_2))| ≤ |∑ x, ∑ x_1, ∑ x_2, ∑ i, OfNat.ofNat 281474976710656 * (X.row b ↑x * (1 / 4096 * G x i * (1 / 4096 * G x_1 i) * (1 / 4096 * G x x_2 * (1 / 4096 * G x_1 x_2))))|
  exact Eq.le (by congr! 5; /-> x✝³ : Fin d;  a✝³ : x✝³ ∈ univ;  x✝² : Fin d;  a✝² : x✝² ∈ univ;  x✝¹ : Fin d;  a✝¹ : x✝¹ ∈ univ;  x✝ : Fin d;  a✝ : x✝ ∈ univ  ⊢ X.row b ↑x✝³ * (G x✝³ x✝ * G x✝² x✝ * (G x✝³ x✝¹ * G x✝² x✝¹)) = OfNat.ofNat 281474976710656 * (X.row b ↑x✝³ * (1 / 4096 * G x✝³ x✝ * (1 / 4096 * G x✝² x✝) * (1 / 4096 * G x✝³ x✝¹ * (1 / 4096 * G x✝² x✝¹)))) -/ ring)
theorem sum_row (b : Fin n) (f : Fin d → ℝ) : ∑ i : Fin d, X.row b i * f i = ∑ i : {i // X.K i = b}, f i := by
  rw [← sum_subtype {i | X.K i = b} (by simp)]; /-> ⊢ ∑ i, X.row ↑b ↑i * f i = ∑ a with X.K a = b, f a -/ simp [sum_filter, row, K, Fin.ext_iff]

theorem op_schatten {A} {e : Fin nh} {a b : Fin n} {x : ℝ} (x0 : 0 ≤ x) (h : √√(X.schatten H n A e a b) ≤ x ^ 2) :
    Op (block (Prod.map H.K X.K) X.K (e, a) b fun i => A i.1 i.2) x := by
  set M := block (Prod.map H.K X.K) X.K (e, a) b fun i => A i.1 i.2
  --> ⊢ Op M x
  have g (j : {j // X.K j = b}) (k : Fin d) : X.gram H n A e a j k = X.row b k * ∑ i, M i j * A i.1.1 i.1.2 k := by
    refine congrArg₂ _ ((Fintype.sum_eq_single b ?_).trans ?_) (.trans ?_ (sum_subtype {i | Prod.map H.K X.K i = (e, a)} (by simp) fun i => A i.1 i.2 j * A i.1 i.2 k))
    on_goal 3 => rw [sum_filter, Fintype.sum_prod_type]; congr! 2
    --> ⊢ ∀ (x : Fin n), x ≠ b → X.row ↑x ↑↑j * X.row ↑x ↑k = 0
    all_goals have := j.2; simp only [row, K, Prod.map, Prod.ext_iff, Fin.ext_iff] at *; grind
  have k (i j : {j // X.K j = b}) : ∑ k, X.gram H n A e a i k * X.gram H n A e a j k = ((Mᵀ * M)ᵀ * (Mᵀ * M)) i j := by
    simp only [g, mul_assoc, sum_row]
    --> ⊢ ∑ i_1, (∑ i_2, M i_2 i * A (↑i_2).1 (↑i_2).2 ↑i_1) * (X.row ↑b ↑↑i_1 * ∑ i, M i j * A (↑i).1 (↑i).2 ↑i_1) = ((Mᵀ * M)ᵀ * (Mᵀ * M)) i j
    exact sum_congr rfl fun k _ => by simp [mul_apply, row, show X.k k = b from congrArg Fin.val k.2, M, block, mul_comm (A _ _ k)]
  refine op_gram x0 (op_gram (sq_nonneg _) (.of_frob (le_trans ?_ (Real.sqrt_le_iff.1 h).2)))
  --> ⊢ frob ((Mᵀ * M)ᵀ * (Mᵀ * M)) ≤ √(X.schatten H n A ↑e ↑a ↑b)
  rw [frob_eq, nrm_real, Fintype.sum_prod_type, schatten, quartic, sum_row]
  --> ⊢ √(∑ x, ∑ y, ((Mᵀ * M)ᵀ * (Mᵀ * M)) (x, y).1 (x, y).2 ^ 2) ≤ √(∑ i, ∑ j, (∑ k, X.gram H n A (↑e) (↑a) (↑i) k * X.gram H n A (↑e) (↑a) j k) * ∑ k, X.gram H n A (↑e) (↑a) (↑i) k * X.gram H n A (↑e) (↑a) j k)
  gcongr with i
  --> i : { j // X.K j = b };  a✝ : i ∈ univ  ⊢ ∑ y, ((Mᵀ * M)ᵀ * (Mᵀ * M)) (i, y).1 (i, y).2 ^ 2 ≤ …
  rw [← Fintype.sum_subtype_add_sum_subtype (X.K · = b)]
  --> ⊢ … ≤ ∑ i_1, (∑ k, X.gram H n A (↑e) (↑a) (↑i) k * X.gram H n A (↑e) (↑a) (↑i_1) k) * ∑ k, X.gram H n A (↑e) (↑a) (↑i) k * X.gram H n A (↑e) (↑a) (↑i_1) k + ∑ i_1, (∑ k, X.gram H n A (↑e) (↑a) (↑i) k * X.gram H n A (↑e) (↑a) (↑i_1) k) * ∑ k, X.gram H n A (↑e) (↑a) (↑i) k * X.gram H n A (↑e) (↑a) (↑i_1) k
  exact le_add_of_le_of_nonneg (by simp only [k, sq]; rfl) (sum_nonneg fun _ _ => mul_self_nonneg _)

theorem schatten_zero {e a b} : |X.schatten H n' 0 e a b| ≤ 0 := by simp [schatten, quartic, gram]

/-- Each class is a range of finer ones. -/
structure Atoms where
  (k start : ℕ → ℕ)
  ok : start 0 = 0 ∧ ∀ i < d, start (X.k i) ≤ k i ∧ k i < start (X.k i + 1) ∧ k i < start n

variable {X H} in
def Atoms.sum (A : X.Atoms) (a b : ℕ) (f : ℕ → ℝ) : ℝ := ∑ x ∈ range (A.start b - A.start a), f (A.start a + x)

variable {X H} in
def Atoms.mass (A : H.Atoms) (B : X.Atoms) (m : ℕ → ℕ → ℕ → ℕ → ℝ) (w e s t : ℕ) : ℝ :=
  A.sum w (w + 1) fun a => A.sum e (e + 1) fun b => B.sum s (s + 1) fun c => B.sum t (if t = 0 then n else t + 1) (m a b c)

def Masses (h v : ℕ → ℕ) (T : Fin dh → Fin dh → Fin d → Fin d → ℝ) (m : ℕ → ℕ → ℕ → ℕ → ℝ) : Prop := ∀ a b c t,
  ∑ w : Fin dh with h w.1 = a, ∑ e : Fin dh with h e.1 = b, ∑ s : Fin d with v s.1 = c, ∑ n : Fin d with v n.1 = t, T w e s n ^ 2 ≤ m a b c t

variable {X H} in
theorem Atoms.cover (A : X.Atoms) (τ g : ℕ → ℕ) (K : Fin d → Fin n) (a b) (h : ∀ i, K i = a → A.start a ≤ A.k i ∧ A.k i < A.start b ∧ τ i = g (A.k i)) (x) :
    get (hat K a x) c ^ 2 ≤ ∑ t ∈ range (A.start b - A.start a), ∑ i with τ i.1 = g (A.start a + t), get (x i) c ^ 2 := by
  simp only [get_hat, sum_filter, sum_comm (s := range _)]
  --> ⊢ (∑ i, if K i = a then get (x i) c ^ 2 else 0) ≤ ∑ y, ∑ x_1 ∈ range (A.start b - A.start ↑a), if τ ↑y = g (A.start ↑a + x_1) then get (x y) c ^ 2 else 0
  refine sum_le_sum fun i _ => ?_
  --> i : Fin d;  x✝ : i ∈ univ
  --> ⊢ (if K i = a then get (x i) c ^ 2 else 0) ≤ ∑ x_1 ∈ range (A.start b - A.start ↑a), if τ ↑i = g (A.start ↑a + x_1) then get (x i) c ^ 2 else 0
  split_ifs with e
  --> e : K i = a  ⊢ get (x i) c ^ 2 ≤ …
  · have := h i e
    --> this : A.start ↑a ≤ A.k ↑i ∧ A.k ↑i < A.start b ∧ τ ↑i = g (A.k ↑i)
    grw [← single_le_sum (a := A.k i - A.start a) (fun _ _ => by positivity) (mem_range.2 (by omega)), if_pos (by simp [this])]
  --> e : ¬K i = a
  --> ⊢ 0 ≤ ∑ x_1 ∈ range (A.start b - A.start ↑a), if τ ↑i = g (A.start ↑a + x_1) then get (x i) c ^ 2 else 0
  · positivity

/-- Each atom lies in one of the `m` tiles `τ`. -/
structure Tiled (τ : ℕ → ℕ) (m : ℕ) where
  A : X.Atoms
  g : ℕ → ℕ
  ok : 0 < m ∧ ∀ i < d, τ i = g (A.k i) % m

section
variable {X H} {Y : Classes d' n'} {τ τ' τ'' : ℕ → ℕ} {m m' m'' : ℕ} (A : X.Tiled τ m) (B : H.Tiled τ' m') (C : Y.Tiled τ'' m'')

include A in
theorem Tiled.lt (i) (h : i < d) : τ i < m := A.ok.2 i h ▸ Nat.mod_lt _ A.ok.1

def Tiled.sum (a : ℕ) (f : ℕ → ℝ) : ℝ := A.A.sum a (a + 1) fun t => f (A.g t % m)

theorem Tiled.cover (a x) : get (hat X.K a x) c ^ 2 ≤ ∑ t ∈ range (A.A.start (a + 1) - A.A.start a), ∑ i with τ i.1 = A.g (A.A.start a + t) % m, get (x i) c ^ 2 :=
  A.A.cover τ (A.g · % m) _ a _ (fun i e => e ▸ have := A.A.ok.2 i i.2; ⟨this.1, this.2.1, A.ok.2 i i.2⟩) x

theorem Tiled.le2 {u : _ → 𝕊} {f : ℕ → ℕ → ℕ → ℝ} {g : ℕ → ℝ} {p a} (h : ∀ (a : Fin m) (p : Fin m''), ∀ c < 4, ∑ i with τ i.1 = a, ∑ k with τ'' k.1 = p, get (u (k, i)) c ^ 2 ≤ f a p c)
    (k : ∀ c < 4, C.sum (Fin.val p) (fun p => A.sum (Fin.val a) (f · p c)) ≤ g c) (c) (hc : c < 4) : get (hat (Prod.map Y.K X.K) (p, a) u) c ^ 2 ≤ g c := by
  grw [← k c hc, hat_prod, C.cover, A.cover]
  --> ⊢ ∑ t ∈ range (C.A.start (↑(p, a).1 + 1) - C.A.start ↑(p, a).1), ∑ i with τ'' ↑i = C.g (C.A.start ↑(p, a).1 + t) % m'', ∑ t ∈ range (A.A.start (↑(p, a).2 + 1) - A.A.start ↑(p, a).2), ∑ i_1 with τ ↑i_1 = A.g (A.A.start ↑(p, a).2 + t) % m, get (u (i, i_1)) c ^ 2 ≤ C.sum ↑p fun p => A.sum ↑a fun x => f x p c
  exact sum_le_sum fun _ _ => sum_comm.trans_le (sum_le_sum fun _ _ => sum_comm.trans_le (h ⟨_, Nat.mod_lt _ A.ok.1⟩ ⟨_, Nat.mod_lt _ C.ok.1⟩ c hc))

theorem Tiled.le3 {u : _ → 𝕊} {f : ℕ → ℕ → ℕ → ℕ → ℝ} {g : ℕ → ℝ} {p s a} (h : ∀ (a : Fin m) (s : Fin m') (p : Fin m''), ∀ c < 4,
      ∑ i with τ i.1 = a, ∑ j with τ' j.1 = s, ∑ k with τ'' k.1 = p, get (u (k, j, i)) c ^ 2 ≤ f a s p c)
    (k : ∀ c < 4, C.sum (Fin.val p) (fun p => B.sum (Fin.val s) fun s => A.sum (Fin.val a) (f · s p c)) ≤ g c) (c) (hc : c < 4) :
    get (hat (Prod.map Y.K (Prod.map H.K X.K)) (p, s, a) u) c ^ 2 ≤ g c := by
  simp only [hat_prod]
  --> ⊢ get (hat Y.K p fun i => hat H.K s fun i_1 => hat X.K a fun j => u (i, i_1, j)) c ^ 2 ≤ g c
  grw [← k c hc, C.cover, B.cover, A.cover]
  --> ⊢ ∑ t ∈ range (C.A.start (↑p + 1) - C.A.start ↑p), ∑ i with τ'' ↑i = C.g (C.A.start ↑p + t) % m'', ∑ t ∈ range (B.A.start (↑s + 1) - B.A.start ↑s), ∑ i_1 with τ' ↑i_1 = B.g (B.A.start ↑s + t) % m', ∑ t ∈ range (A.A.start (↑a + 1) - A.A.start ↑a), ∑ i_2 with τ ↑i_2 = A.g (A.A.start ↑a + t) % m, get (u (i, i_1, i_2)) c ^ 2 ≤ C.sum ↑p fun p => B.sum ↑s fun s => A.sum ↑a fun x => f x s p c
  simp only [sum_comm (s := filter _ _) (t := range _)]
  --> ⊢ ∑ x ∈ …, ∑ x_1 ∈ …, ∑ y ∈ …, ∑ x with τ'' ↑x = C.g (C.A.start ↑p + x) % m'', ∑ x_2 with τ' ↑x_2 = B.g (B.A.start ↑s + x_1) % m', ∑ i with τ ↑i = A.g (A.A.start ↑a + y) % m, get (u (x, x_2, i)) c ^ 2 ≤ …
  iterate 3 refine sum_le_sum fun _ _ => ?_
  --> x✝⁴ : x✝⁵ ∈ range (C.A.start (↑p + 1) - C.A.start ↑p)
  --> x✝² : x✝³ ∈ range (B.A.start (↑s + 1) - B.A.start ↑s)
  --> x✝ : x✝¹ ∈ range (A.A.start (↑a + 1) - A.A.start ↑a)
  --> ⊢ ∑ x with τ'' ↑x = C.g (C.A.start ↑p + x✝⁵) % m'', ∑ x_1 with τ' ↑x_1 = B.g (B.A.start ↑s + x✝³) % m', ∑ i with τ ↑i = A.g (A.A.start ↑a + x✝¹) % m, get (u (x, x_1, i)) c ^ 2 ≤ (fun t => (fun x => f x (B.g (B.A.start ↑s + x✝³) % m') (C.g (C.A.start ↑p + x✝⁵) % m'') c) (A.g t % m)) (A.A.start ↑a + x✝¹)
  exact (sum_comm.trans sum_comm_cycle).trans_le (h ⟨_, Nat.mod_lt _ A.ok.1⟩ ⟨_, Nat.mod_lt _ B.ok.1⟩ ⟨_, Nat.mod_lt _ C.ok.1⟩ c hc)

end

variable {X H} in
theorem Atoms.le (A : H.Atoms) (B : X.Atoms) {K} (h : K = X.K ∨ K = fun _ => X.star) {T : Fin dh → Fin dh → Matrix (Fin d) (Fin d) 𝕊} {m}
    (k : Masses A.k B.k (fun w e s n => get (T w e s n) c) m) (w e s t) :
    get (hat H.K w fun i => hat H.K e fun j => blk X.K K s t (T i j)) c ^ 2 ≤ A.mass B m w e s t := by
  have := A.ok; have := B.ok
  --> this✝ : A.start 0 = 0 ∧ ∀ i < dh, A.start (H.k i) ≤ A.k i ∧ A.k i < A.start (H.k i + 1) ∧ A.k i < A.start nh
  --> this : B.start 0 = 0 ∧ ∀ i < d, B.start (X.k i) ≤ B.k i ∧ B.k i < B.start (X.k i + 1) ∧ B.k i < B.start n
  unfold blk
  --> ⊢ get (hat H.K w fun i => hat H.K e fun j => hat X.K s fun i_1 => hat K t (T i j i_1)) c ^ 2 ≤ A.mass B m ↑w ↑e ↑s ↑t
  grw [A.cover A.k (·) H.K w (w + 1), A.cover A.k (·) H.K e (e + 1), B.cover B.k (·) X.K s (s + 1), B.cover B.k (·) K t (if t.1 = 0 then n else t + 1)]
  --> ⊢ ∑ t_1 ∈ range (A.start (↑w + 1) - A.start ↑w), ∑ i with A.k ↑i = A.start ↑w + t_1, ∑ t_2 ∈ range (A.start (↑e + 1) - A.start ↑e), ∑ i_1 with A.k ↑i_1 = A.start ↑e + t_2, ∑ t_3 ∈ range (B.start (↑s + 1) - B.start ↑s), ∑ i_2 with B.k ↑i_2 = B.start ↑s + t_3, ∑ t_4 ∈ range (B.start (if ↑t = 0 then n else ↑t + 1) - B.start ↑t), ∑ i_3 with B.k ↑i_3 = B.start ↑t + t_4, get (T i i_1 i_2 i_3) c ^ 2 ≤ A.mass B m ↑w ↑e ↑s ↑t
  · simp only [sum_comm (s := filter _ _) (t := range _), mass, Atoms.sum]
    iterate 4 refine sum_le_sum fun _ _ => ?_
    --> x✝⁶ : x✝⁷ ∈ range (A.start (↑w + 1) - A.start ↑w);  x✝⁴ : x✝⁵ ∈ range (A.start (↑e + 1) - A.start ↑e)
    --> x✝² : x✝³ ∈ range (B.start (↑s + 1) - B.start ↑s)
    --> x✝ : x✝¹ ∈ range (B.start (if ↑t = 0 then n else ↑t + 1) - B.start ↑t)
    --> ⊢ ∑ x with A.k ↑x = A.start ↑w + x✝⁷, ∑ x_1 with A.k ↑x_1 = A.start ↑e + x✝⁵, ∑ x_2 with B.k ↑x_2 = B.start ↑s + x✝³, ∑ i with B.k ↑i = B.start ↑t + x✝¹, get (T x x_1 x_2 i) c ^ 2 ≤ m (A.start ↑w + x✝⁷) (A.start ↑e + x✝⁵) (B.start ↑s + x✝³) (B.start ↑t + x✝¹)
    apply k
  --> a✝⁵ : t✝¹ ∈ range (A.start (↑w + 1) - A.start ↑w);  i✝¹ : Fin dh
  --> a✝⁴ : i✝¹ ∈ {i | A.k ↑i = A.start ↑w + t✝¹};  a✝³ : t✝ ∈ range (A.start (↑e + 1) - A.start ↑e)
  --> i✝ : Fin dh;  a✝² : i✝ ∈ {i | A.k ↑i = A.start ↑e + t✝};  t : ℕ
  --> a✝¹ : t ∈ range (B.start (↑s + 1) - B.start ↑s);  i : Fin d;  a✝ : i ∈ {i | B.k ↑i = B.start ↑s + t}
  --> ⊢ ∀ (i : Fin d), K i = t✝² → B.start ↑t✝² ≤ B.k ↑i ∧ B.k ↑i < B.start (if ↑t✝² = 0 then n else ↑t✝² + 1) ∧ B.k ↑i = B.k ↑i
  all_goals clear k; rintro i rfl; rcases h with rfl | rfl <;> simp only [Classes.K, star] <;> grind

theorem mass3_zero {J e a b} : |X.mass3 (d' := d') H J 0 e a b| ≤ 0 := by simp [mass3, mass2]

end Classes

def Word (cap : ℕ → ℝ) (w : ℕ → ℕ) : Prop := ∀ c < 4, cap c ≤ ((w c + 0.9) / 1073741824) ^ 2 ∧ w c < 1099511627776

/-- `x` has the shipped bound `cap`, and `w` is its root in fixed point. -/
def Coded (x : ℕ → ℝ) (w : ℕ → ℕ) : Prop := ∃ cap, Word cap w ∧ ∀ c < 4, |x c| ≤ cap c

/-- The better of the HS and Schatten-8 norms, except in column 0. -/
def Better (b : ℕ) (x y : ℕ → ℝ) (w : ℕ → ℕ) : Prop := ∃ u v : ℕ → ℝ,
  Word (fun c => if b = 0 then u c else min (u c) √√(v c)) w ∧ (∀ c < 4, |x c| ≤ u c) ∧ ∀ c < 4, |y c| ≤ v c

theorem Coded.le {w} (h : Coded f w) (k : ∀ c < 4, get x c ^ 2 ≤ f c) : x ≤ four fun c => (w c + 0.9) / 1073741824 := by
  obtain ⟨cap, a, b⟩ := h
  --> cap : ℕ → ℝ;  a : Word cap w;  b : ∀ c < 4, |f c| ≤ cap c
  refine le_four fun c hc => le_of_sq_le_sq ?_ (by positivity)
  --> c : ℕ;  hc : c < 4  ⊢ get x c ^ 2 ≤ ((↑(w c) + 0.9) / 1073741824) ^ 2
  grw [← (a c hc).1, ← b c hc, ← le_abs_self, k c hc]

theorem Coded.coef {w} (h : Coded f w) (k : ∀ c < 4, get x c ^ 2 ≤ f c) : x ≤ coef w :=
  (h.le k).trans (four_le fun _ _ => by linarith)

theorem Better.coded {g w} : Better 0 f g w → Coded f w | ⟨u, _, h, k, _⟩ => ⟨u, h, k⟩

theorem Better.op [DecidableEq M] {X : Matrix I M ℝ} {b g w} (h : Better b f g w) (hc : c < 4) (hf : frob X ^ 2 ≤ f c)
    (hg : ∀ x, 0 ≤ x → √√(g c) ≤ x ^ 2 → Op X x) : Op X ((w c + 1) / 2 ^ 30) := by
  obtain ⟨u, v, h, hu, hv⟩ := h
  --> u v : ℕ → ℝ;  h : Word (fun c => if b = 0 then u c else min (u c) √√(v c)) w
  --> hu : ∀ c < 4, |f c| ≤ u c;  hv : ∀ c < 4, |g c| ≤ v c
  refine Le.mono (a := (w c + 0.9 : ℝ) / 1073741824) ?_ (by linarith)
  --> ⊢ Le X ((↑(w c) + 0.9) / 1073741824) 1
  obtain h | h := min_le_iff.1 (le_trans (a := min (u c) √√(v c)) (by dsimp only; split <;> simp) (h c hc).1)
  --> h : u c ≤ ((↑(w c) + 0.9) / 1073741824) ^ 2
  · exact .of_frob (le_of_sq_le_sq (by grw [hf, ← h, ← hu c hc, ← le_abs_self]) (by positivity))
  --> h : √√(v c) ≤ ((↑(w c) + 0.9) / 1073741824) ^ 2
  · exact hg _ (by positivity) (by grw [← h, ← hv c hc, ← le_abs_self])

def half {S V : Type} [Fintype V] (R : S → V → M → ℝ) (N : V → V → ℝ) : ℕ → S → V → M → ℝ
  | 0 => R | 2 => fun e n m => ∑ k, R e k m * N k n | _ => 0

/-- `T (1 + μ N)`, where `T = L R`. -/
def gate {S V : Type} [Fintype V] (L R : S → V → M → ℝ) (N : V → V → ℝ) (w e : S) : Matrix V V 𝕊 :=
  of fun s n => four fun c => ∑ m, L w s m * half R N c e n m

def chan {X Y : Type} (P : I → Matrix X X 𝕊) (A : I → Matrix Y Y 𝕊) : Matrix (X × Y) (X × Y) 𝕊 := ∑ w, P w ⊗ₖ A w

namespace Heap
variable {Z : Heap} {dv : ℕ} {ρ : ℝ} {b : ℕ → ℕ → ℝ}

abbrev Gives [DecidableEq I] (U : Matrix I I 𝕊) (Z : Heap) (r u : I → 𝕊) (o : I) (ρ : ℝ) (b : ℕ → ℕ → ℝ) : Prop := mag (r o - 1) ≤ four (fun _ => 1e-13) →
  Decays U r u Z.m (four (b 0)) (inl (inl ρ)) (four (b 1)) (four (b 2)) (four (b 3)) (four (b 4)) (four (b 5))

def Starts (Z : Heap) (x : 𝕊) (i : ℕ) : Prop := ∀ c < 4, get x c ^ 2 ≤ ((Z.u i 0 c + 0.9) / (Z.unit * 2 ^ (Z.m + 1) : ℕ)) ^ 2

theorem Ok.gives [DecidableEq I] (ok : Z.Ok) (hb : Z.Bounds ρ b) {K : I → Z.C} {o star U r u} {f : Z.C → ℕ → ℝ}
    (hu : ∀ i, Z.Starts (hat K i u) (Z.flat i)) (hm : 0 < Z.m ∧ Z.vac = Z.flat (K o) ∧ Z.star = Z.flat star) (ho : ∀ i, K i = K o → i = o)
    (hr : ∀ i, Coded (f i) (Z.r (Z.flat i) 0)) (hf : ∀ i c, get (hat K i r) c ^ 2 ≤ f i c)
    (h : Acts K K U (chan Z.hP (act Z.hT Z.hA))) (k : ∀ c, rows K U c ≤ chan Z.hP (act Z.hT Z.hA) c star) :
    Gives U Z r u o ρ b := fun e => by
  --> ⊢ Decays U r u Z.m (four (b 0)) (inl (inl ρ)) (four (b 1)) (four (b 2)) (four (b 3)) (four (b 4)) (four (b 5))
  obtain ⟨a, ha, hq⟩ := exists_inv (q := 1 + four fun _ => 1.1e-13) e (by norm_num [four, dual_le]) (by norm_num [four, dual_le])
  --> a : 𝕊;  ha : a * r o = 1;  hq : mag a ≤ 1 + four fun x => 11e-14
  refine (ok.orbit hm.2.1 hm.2.2 hm.1 hb).decays ho ha (fun i _ => ?_) h k fun i => le_four fun c hc =>
    (le_of_sq_le_sq (hu i c hc) (by positivity)).trans (by gcongr; /-> i : Fin Z.nP × Fin Z.nV × Fin Z.nA;  c : ℕ;  hc : c < 4  ⊢ ↑(Z.u (Z.flat i) 0 c) + 0.9 ≤ ↑(if Z.m + 1 = Z.m + 1 then Z.u (Z.flat i) 0 c + 1 else Z.h (Z.period * (Z.m + 1) + (Z.period - Z.N) + 4 * Z.flat i + c)) -/ norm_num)
  --> i : Fin Z.nP × Fin Z.nV × Fin Z.nA;  x✝ : i ≠ K o  ⊢ hat K i (a • r) ≤ Z.hr i
  refine (mag_smul a fun j : {j // K j = i} => r j).trans <|
    (mul_le_mul hq ((hr i).le fun c _ => hf i c) hat_nonneg ((mag_nonneg _).trans hq)).trans ?_
  --> ⊢ ((1 + four fun x => 11e-14) * four fun c => (↑(Z.r (Z.flat i) 0 c) + 0.9) / 1073741824) ≤ Z.hr i
  obtain ⟨_, k, -⟩ := hr i
  --> w✝ : ℕ → ℝ;  k : Word w✝ (Z.r (Z.flat i) 0)
  have k c (h : c < 4 := by decide) := (Nat.cast_lt (α := ℝ)).2 (k c h).2
  --> k : ∀ (c : ℕ), autoParam (c < 4) gives._auto_1_2 → ↑(Z.r (Z.flat i) 0 c) < ↑1099511627776
  push_cast at k
  --> k : ∀ (c : ℕ), autoParam (c < 4) gives._auto_1_2 → ↑(Z.r (Z.flat i) 0 c) < 1099511627776
  norm_num [four, dual_le, Heap.hr, coef]
  and_intros <;> linarith only [k 0, k 1, k 2, k 3]

variable (Z) in
structure Sides (X : Classes d Z.nA) (Y : Classes d' Z.nP) (H : Classes dh Z.nH) (A : Fin dh → Matrix (Fin d) (Fin d) 𝕊)
    (P : Fin dh → Matrix (Fin d') (Fin d') 𝕊) : Prop where
  A (e : Fin Z.nH) (a b : Fin Z.nA) : ∃ n, Z.nA = n ∧ Better b (fun c => X.mass3 H X.col (fun e a b => get (A e a b) c) e a b)
    (fun c => X.schatten H n (fun e a b => get (A e a b) c) e a b) (Z.A.word (Z.nH * a + e) b)
  P (e : Fin Z.nH) (a b : Fin Z.nP) : ∃ n, Z.nP = n ∧ Better b (fun c => Y.mass3 H Y.col (fun e a b => get (P e a b) c) e a b)
    (fun c => Y.schatten H n (fun e b a => get (P e a b) c) e b a) (Z.P.word a (Z.nP * e + b))

theorem frob_block {C D : Type} [DecidableEq C] [DecidableEq D] {K : I → C} {L : M → D} {a b} {A : I → M → 𝕊} :
    frob (block K L a b fun i j => get (A i j) c) = get (hat K a fun i => hat L b (A i)) c := by simp only [hat, get_nrm, frob, nrm_real]; /-> ⊢ √(∑ i, √(∑ i_1, block K L a b (fun i j => get (A i j) c) i i_1 ^ 2) ^ 2) = √(∑ x, √(∑ i, get (A ↑x ↑i) c ^ 2) ^ 2) -/ rfl

variable {X : Classes d Z.nA} {Y : Classes d' Z.nP} {H : Classes dh Z.nH} {A A' : Fin dh → Matrix (Fin d) (Fin d) 𝕊}
  {P : Fin dh → Matrix (Fin d') (Fin d') 𝕊}

theorem Sides.hA (S : Z.Sides X Y H A P) (h : Smaller A' A) : Hats X.K H.K (fun _ => ()) A' fun e => of fun a _ => Z.hA e a X.star := fun e a _ => by
  --> ⊢ (hat H.K e fun s => blk X.K (fun x => ()) a x✝ (A' s)) ≤ (fun e => of fun a x => Z.hA e a X.star) e a x✝
  have := (S.A e a X.star).choose_spec.2.coded.coef (x := hat H.K e fun s => blk X.K (fun _ => X.star) a X.star (A' s)) fun c hc =>
    H.ind.le fun _ => X.ind.le fun _ => le_trans ?_ X.ind_col.2.last
  --> this : (hat H.K e fun s => blk X.K (fun x => X.star) a X.star (A' s)) ≤ coef (Z.A.word (Z.nH * ↑a + ↑e) ↑X.star)
  · simpa only [blk, hat_const] using! this
  --> c : ℕ;  hc : c < 4;  x✝¹ : Fin dh;  x✝ : Fin d
  --> ⊢ get (hat (fun x => X.star) X.star (A' x✝¹ x✝)) c ^ 2 ≤ get (hat (fun x => X.star) X.star (A x✝¹ x✝)) c ^ 2
  obtain ⟨k, h, e⟩ := h c hc
  --> k : ℝ;  h : |k| ≤ 1;  e : ∀ (e : Fin dh) (a b : Fin d), get (A' e a b) c = k * get (A e a b) c
  simp only [Classes.get_hat, if_true, e, mul_pow]
  --> ⊢ ∑ x, k ^ 2 * get (A x✝¹ x✝ x) c ^ 2 ≤ ∑ x, get (A x✝¹ x✝ x) c ^ 2
  grw [(sq_le_one_iff_abs_le_one k).2 h]; /-> ⊢ ∑ x, 1 * get (A x✝¹ x✝ x) c ^ 2 ≤ ∑ x, get (A x✝¹ x✝ x) c ^ 2 -/ simp

theorem Sides.hP (S : Z.Sides X Y H A P) : Hats Y.K H.K (fun _ => ()) P fun e => of fun a _ => Z.hP e a Y.star := fun e a _ => by
  --> ⊢ (hat H.K e fun s => blk Y.K (fun x => ()) a x✝ (P s)) ≤ (fun e => of fun a x => Z.hP e a Y.star) e a x✝
  simpa only [blk, hat_const] using! (S.P e a Y.star).choose_spec.2.coded.coef (x := hat H.K e fun s => blk Y.K (fun _ => Y.star) a Y.star (P s))
    fun _ _ => H.ind.le fun _ => Y.ind.le fun _ => Y.ind_col.2.last

theorem Sides.opA (S : Z.Sides X Y H A P) (h : Smaller A' A) : Acts (Prod.map H.K X.K) X.K (stack A') (stack Z.hA) :=
  Blocks.acts (w := fun i (b : Fin _) => Z.A.word (Z.nH * i.2 + i.1) b) (K := Prod.map H.K X.K) fun (e, a) b c hc => by
    --> ⊢ Op (block (Prod.map H.K X.K) X.K (e, a) b fun i j => get (stack A' i j) c) ((↑((fun i b => Z.A.word (Z.nH * ↑i.2 + ↑i.1) ↑b) (e, a) b c) + 1) / 2 ^ 30)
    obtain ⟨_, rfl, k⟩ := S.A e a b
    --> k : Better (↑b) (fun c => X.mass3 H X.col (fun e a b => get (A e a b) c) ↑e ↑a ↑b) (fun c => X.schatten H Z.nA (fun e a b => get (A e a b) c) ↑e ↑a ↑b) (Z.A.word (Z.nH * ↑a + ↑e) ↑b)
    have := k.op hc (by rw [frob_block, hat_prod]; exact H.ind.le fun _ => X.ind.le fun _ => X.ind_col.1.last) fun _ => X.op_schatten H
    --> this : Op (block (Prod.map H.K X.K) X.K (e, a) b fun i b => get (A i.1 i.2 b) c) ((↑(Z.A.word (Z.nH * ↑a + ↑e) (↑b) c) + 1) / 2 ^ 30)
    obtain ⟨k, h, e⟩ := h c hc
    --> k✝ : Better (↑b) (fun c => X.mass3 H X.col (fun e a b => get (A e a b) c) ↑e✝ ↑a ↑b) (fun c => X.schatten H Z.nA (fun e a b => get (A e a b) c) ↑e✝ ↑a ↑b) (Z.A.word (Z.nH * ↑a + ↑e✝) ↑b)
    --> this : Op (block (Prod.map H.K X.K) X.K (e✝, a) b fun i b => get (A i.1 i.2 b) c) ((↑(Z.A.word (Z.nH * ↑a + ↑e✝) (↑b) c) + 1) / 2 ^ 30)
    --> k : ℝ;  h : |k| ≤ 1;  e : ∀ (e : Fin dh) (a b : Fin d), get (A' e a b) c = k * get (A e a b) c
    --> ⊢ Op (block (Prod.map H.K X.K) X.K (e✝, a) b fun i j => get (stack A' i j) c) ((↑(… (e✝, a) b c) + 1) / 2 ^ 30)
    refine ⟨this.pos, fun x => ?_⟩
    --> x : { j // X.K j = b } → ℝ  ⊢ nrm (… *ᵥ x) ≤ … / 2 ^ 30 * nrm (1 *ᵥ x)
    grw [← this.le, ← one_mul (nrm (block _ _ _ _ (fun i j => get (A _ _ j) c) *ᵥ x)), ← h, ← each_real abs, ← nrm_smul, ← smul_mulVec]
    --> ⊢ … ≤ nrm ((k • block (Prod.map H.K X.K) X.K (e✝, a) b fun i j => get (A i.1 i.2 j) c) *ᵥ x)
    simp only [stack, of_apply, e]; /-> ⊢ nrm ((block (Prod.map H.K X.K) X.K (e✝, a) b fun i j => k * get (A i.1 i.2 j) c) *ᵥ x) ≤ … -/ rfl

theorem Sides.opP (S : Z.Sides X Y H A P) : Acts Y.K (Prod.map H.K Y.K) (fun p j => P j.1 p j.2) fun p j => Z.hP j.1 p j.2 :=
  Blocks.acts (w := fun (a : Fin _) j => Z.P.word a (Z.nP * j.1 + j.2)) (L := Prod.map H.K Y.K) fun a (e, b) c hc => by
    --> ⊢ Op (block Y.K (Prod.map H.K Y.K) a (e, b) fun i j => get (P j.1 i j.2) c) ((↑((fun a j => Z.P.word (↑a) (Z.nP * ↑j.1 + ↑j.2)) a (e, b) c) + 1) / 2 ^ 30)
    obtain ⟨_, rfl, k⟩ := S.P e a b
    --> k : Better (↑b) (fun c => Y.mass3 H Y.col (fun e a b => get (P e a b) c) ↑e ↑a ↑b) (fun c => Y.schatten H Z.nP (fun e b a => get (P e a b) c) ↑e ↑b ↑a) (Z.P.word (↑a) (Z.nP * ↑e + ↑b))
    refine k.op hc ?_ fun _ h k => op_transpose (Y.op_schatten H h k)
    --> ⊢ frob … ^ 2 ≤ Y.mass3 H Y.col (fun e a b => get (P e a b) c) ↑e ↑a ↑b
    simp only [frob_block, hat_prod, hat_comm (L := H.K) (K := Y.K)]
    --> ⊢ get (hat H.K e fun j => hat Y.K a fun x => hat Y.K b fun j_1 => P j x j_1) c ^ 2 ≤ …
    exact H.ind.le fun _ => Y.ind.le fun _ => Y.ind_col.1.last

theorem rows_unit {C D : Type} [DecidableEq C] [DecidableEq D] [Subsingleton D] [Inhabited D] {K : I → C} {L : M → D} {U} {B : Matrix C D 𝕊} (h : ∀ c d, blk K L c d U ≤ B c d) (c) :
    rows K U c ≤ B c default := by simpa only [blk, Subsingleton.elim L fun _ => default, hat_const] using! h c default

theorem Sides.three (S : Z.Sides X Y H A P) (ok : Z.Ok) (hb : Z.Bounds ρ b) (hm : 0 < Z.m ∧ Z.vac = Z.nP * (Z.nV + 1) + 1 ∧ Z.star = 0)
    (V : Classes dv Z.nV) (aH : H.Atoms) (aV : V.Atoms) {T : Fin dh → Fin dh → Matrix (Fin dv) (Fin dv) 𝕊} {mass : ℕ → _} {r u}
    (hM : ∀ c < 4, Classes.Masses aH.k aV.k (fun w e s n => get (T w e s n) c) (mass c))
    (hT : ∀ (w e : Fin Z.nH) (s n : Fin Z.nV), Coded (fun c => aH.mass aV (mass c) w e s n) (Z.T.word (Z.nH * s + w) (Z.nV * e + n)))
    (hr : ∀ p s a : Fin _, Coded (fun c => V.mass3 Y X.row (fun p s a => get (r (p, s, a)) c) p.1 s.1 a.1) (Z.r (Z.flat (p, s, a)) 0))
    (hu : ∀ p s a, Z.Starts (hat (Prod.map Y.K (Prod.map V.K X.K)) (p, s, a) u) (Z.flat (p, s, a))) : Gives (chan P (act T A)) Z r u (Y.vac, V.vac, X.vac) ρ b := by
  have T {K} (h) : Hats4 V.K H.K K T Z.hT := fun w e s n => (hT w e s n).coef fun c hc => aH.le aV h (hM c hc) ..
  --> ⊢ Gives (chan P (act T✝ A)) Z r u (Y.vac, V.vac, X.vac) ρ b
  exact ok.gives hb (K := Prod.map Y.K (Prod.map V.K X.K)) (star := (Y.star, V.star, X.star)) (fun _ => hu _ _ _)
    (by simpa [flat, Classes.K, Classes.vac, Classes.star, (Classes.ok _).2.1]) (by simp +contextual [Classes.K_vac]) (fun _ => hr ..)
    (fun _ _ => by simp only [hat_prod]; /-> x✝¹ : Z.C  ⊢ get (hat Y.K x✝¹.1 fun i => hat V.K x✝¹.2.1 fun i_1 => hat X.K x✝¹.2.2 fun j => r (i, i_1, j)) x✝ ^ 2 ≤ V.mass3 Y X.row (fun p s a => get (r (p, s, a)) x✝) ↑x✝¹.1 ↑x✝¹.2.1 ↑x✝¹.2.2 -/ exact Y.ind.le fun _ => V.ind.le fun _ => X.ind.last)
    (S.opP.chan ((S.opA .refl).act (T (.inl rfl))) :) fun c => by
      --> c : Z.C
      --> ⊢ rows (Prod.map Y.K (Prod.map V.K X.K)) (chan P (act T✝ A)) c ≤ chan Z.hP (act Z.hT Z.hA) c (Y.star, V.star, X.star)
      simpa only [chan, act, Matrix.sum_apply, kroneckerMap_apply, of_apply] using rows_unit (S.hP.chan ((S.hA .refl).act (L' := fun _ => ()) (K' := V.K)
    (Q := fun w e => of fun s _ => Z.hT w e s V.star) fun w e s _ => by simpa only [blk, hat_const] using! T (.inr rfl) w e s V.star)) c

theorem Sides.two (S : Z.Sides X Y H A P) (ok : Z.Ok) (hb : Z.Bounds ρ b) (hm : Z.nV = 1 ∧ 0 < Z.m ∧ Z.vac = Z.nP + 1 ∧ Z.star = 0)
    (hA : Smaller A' A) {r u} (hT : ∀ w < Z.nH, Z.T.word w w 0 = 1073741824)
    (hr : ∀ (p : Fin Z.nP) (a : Fin Z.nA), Coded (fun c => Y.mass2 X.row (fun p a => get (r (p, a)) c) p a) (Z.r (Z.nP * a + p) 0))
    (hu : ∀ p a, Z.Starts (hat (Prod.map Y.K X.K) (p, a) u) (Z.nP * a + p)) : Gives (chan P A') Z r u (Y.vac, X.vac) ρ b := by
  have : Unique (Fin Z.nV) := hm.1 ▸ inferInstance
  have z (s : Fin Z.nV) : s.1 = 0 := by omega
  let e : Fin Z.nP × Fin Z.nA ≃ Z.C := .prodCongr (.refl _) (.symm (.uniqueProd ..))
  have M (c d) : chan Z.hP Z.hA c d ≤ chan Z.hP (act Z.hT Z.hA) (e c) (e d) := by
    simp only [chan, act, Matrix.sum_apply, kroneckerMap_apply]
    --> ⊢ ∑ c_1, Z.hP c_1 c.1 d.1 * Z.hA c_1 c.2 d.2 ≤ ∑ c_1, Z.hP c_1 (e c).1 (e d).1 * ∑ c_2, Z.hT c_1 c_2 (e c).2.1 (e d).2.1 * Z.hA c_2 (e c).2.2 (e d).2.2
    refine sum_le_sum fun w _ => mul_le_mul_of_nonneg_left (le_trans (le_mul_of_one_le_left coef_nonneg ?_)
      (single_le_sum (f := fun e => Z.hT w e _ _ * Z.hA e _ _) (fun _ _ => mul_nonneg coef_nonneg coef_nonneg) (mem_univ w))) coef_nonneg
    --> w : Fin Z.nH;  x✝ : w ∈ univ  ⊢ 1 ≤ Z.hT w w (e c).2.1 (e d).2.1
    norm_num [Heap.hT, z, hm, coef, four, hT, dual_le]; /-> ⊢ 0 ≤ (↑(Z.T.word (↑w) (↑w) 2) + 1) / 1073741824 ∧ 0 ≤ (↑(Z.T.word (↑w) (↑w) 1) + 1) / 1073741824 ∧ 0 ≤ (↑(Z.T.word (↑w) (↑w) 3) + 1) / 1073741824 -/ and_intros <;> positivity
  exact ok.gives hb (K := e ∘ Prod.map Y.K X.K) (star := e (Y.star, X.star)) (f := fun i c => Y.mass2 X.row (fun p a => get (r (p, a)) c) i.1 i.2.2)
    (e.surjective.forall.2 fun i => by rw [hat_equiv]; /-> i : Fin Z.nP × Fin Z.nA  ⊢ Z.Starts (hat (Prod.map Y.K X.K) i u) (Z.flat (e i)) -/ simpa [e, flat, z, hm] using hu i.1 i.2)
    (by simp [e, flat, Classes.K, Classes.vac, Classes.star, (Classes.ok _).2.1, z, hm]) (by simp +contextual [Classes.K_vac])
    (fun i => by simpa [flat, z, hm] using hr i.1 i.2.2)
    (e.surjective.forall.2 fun _ _ => by simp only [hat_prod, hat_equiv]; exact Y.ind.le fun _ => X.ind.last) ((S.opP.chan (S.opA hA)).map e M)
    (e.surjective.forall.2 fun c => le_trans (by
      --> c : Fin Z.nP × Fin Z.nA
      --> ⊢ rows (⇑e ∘ Prod.map Y.K X.K) (chan P A') (e c) ≤ chan Z.hP Z.hA c (Y.star, X.star)
      simpa only [rows, hat_equiv, chan, Matrix.sum_apply, kroneckerMap_apply, of_apply] using rows_unit (S.hP.chan (S.hA hA)) c) (M ..))

end Heap
end
end Ray
end

section -- Ray.Main
/-! The residuals in the order that ray/fact.py computes them, and (Q). -/

namespace Ray
open Matrix Kronecker Finset Net Res TrivSqZeroExt
noncomputable section
set_option maxHeartbeats 200000
setup

variable {S V X Y M : Type} [Fintype S] [Fintype V] [Fintype X] [Fintype Y] [Fintype M] [DecidableEq V]
  {A : S → Matrix X X 𝕊} {P : S → Matrix Y Y 𝕊} {L R : S → V → M → ℝ} {N : V → V → ℝ}

theorem gate_apply (w e s k) : gate L R N w e s k =
    ∑ m, inl (inl (L w s m)) * ∑ n, inl (inl (R e n m)) * (1 + of fun n k => inl (inr (N n k)) : Matrix V V 𝕊) n k := by
  ext <;> simp [gate, four, half, fst_sum, snd_sum, one_apply, mul_add, sum_add_distrib, mul_comm (N _ _)]

theorem mulVec2 (r) (i : Y × X) : (chan P A *ᵥ r) i = ∑ w, ∑ q, P w i.1 q * ∑ b, A w i.2 b * r (q, b) := by
  simp only [chan, mulVec, dotProduct, Matrix.sum_apply, Fintype.sum_prod_type]
  --> ⊢ ∑ x, ∑ y, (∑ c, kroneckerMap (fun x1 x2 => x1 * x2) (P c) (A c) i (x, y)) * r (x, y) = …
  reorder (q, b, w) (w, q, b)

theorem vecMul2 (l) (i : Y × X) : (l ᵥ* chan P A) i = ∑ a, ∑ e, A e a i.2 * ∑ p, P e p i.1 * l (p, a) := by
  simp only [chan, vecMul, dotProduct, Matrix.sum_apply, Fintype.sum_prod_type]
  --> ⊢ ∑ x, ∑ y, l (x, y) * ∑ c, kroneckerMap (fun x1 x2 => x1 * x2) (P c) (A c) (x, y) i = …
  reorder (p, a, e) (a, e, p)

theorem mulVec3 (r) (i : Y × V × X) : (chan P (act (gate L R N) A) *ᵥ r) i = ∑ w, ∑ q, P w i.1 q * ∑ m, inl (inl (L w i.2.1 m)) *
    ∑ e, ∑ n, inl (inl (R e n m)) * ∑ b, A e i.2.2 b * (r (q, n, b) + ∑ k, inl (inr (N n k)) * r (q, k, b)) := by
  have e (q n b) : r (q, n, b) + ∑ k, inl (inr (N n k)) * r (q, k, b) =
    ∑ k, (1 + of fun n k => inl (inr (N n k)) : Matrix V V 𝕊) n k * r (q, k, b) := by simp [add_mul, sum_add_distrib, one_apply]
  simp only [e, chan, mulVec, dotProduct, Matrix.sum_apply, Fintype.sum_prod_type, act, kroneckerMap_apply, gate_apply]
  --> ⊢ ∑ x, ∑ x_1, ∑ x_2, (∑ x_3, P x_3 i.1 x * ∑ x, (∑ x_4, inl (inl (L x_3 i.2.1 x_4)) * ∑ x_5, inl (inl (R x x_5 x_4)) * (1 + of fun n k => inl (inr (N n k))) x_5 x_1) * A x i.2.2 x_2) * r (x, x_1, x_2) = ∑ x, ∑ x_1, P x i.1 x_1 * ∑ x_2, inl (inl (L x i.2.1 x_2)) * ∑ x, ∑ x_3, inl (inl (R x x_3 x_2)) * ∑ x_4, A x i.2.2 x_4 * ∑ k, (1 + of fun n k => inl (inr (N n k))) x_3 k * r (x_1, k, x_4)
  reorder (q, k, b, w, e, m, n) (w, q, m, e, n, b, k)

theorem vecMul3 (l) (i : Y × V × X) : (l ᵥ* chan P (act (gate L R N) A)) i =
    let y n := ∑ a, ∑ e, A e a i.2.2 * ∑ m, inl (inl (R e n m)) * ∑ w, ∑ s, inl (inl (L w s m)) * ∑ p, P w p i.1 * l (p, s, a)
    y i.2.1 + ∑ n, inl (inr (N n i.2.1)) * y n := by
  extract_lets y
  --> y : V → 𝕊  ⊢ (l ᵥ* chan P (act (gate L R N) A)) i = y i.2.1 + ∑ n, inl (inr (N n i.2.1)) * y n
  trans ∑ n, (1 + of fun n k => inl (inr (N n k)) : Matrix V V 𝕊) n i.2.1 * y n
  swap; /-> ⊢ ∑ n, (1 + of fun n k => inl (inr (N n k))) n i.2.1 * y n = y i.2.1 + ∑ n, inl (inr (N n i.2.1)) * y n -/ · simp [add_mul, sum_add_distrib, one_apply]
  --> ⊢ (l ᵥ* chan P (act (gate L R N) A)) i = ∑ n, (1 + of fun n k => inl (inr (N n k))) n i.2.1 * y n
  simp only [y, chan, vecMul, dotProduct, Matrix.sum_apply, Fintype.sum_prod_type, act, kroneckerMap_apply, gate_apply]
  --> ⊢ ∑ x, ∑ x_1, ∑ x_2, l (x, x_1, x_2) * ∑ x_3, P x_3 x i.1 * ∑ x, (∑ x_4, inl (inl (L x_3 x_1 x_4)) * ∑ n, inl (inl (R x n x_4)) * …) * A x x_2 i.2.2 = ∑ x, (1 + of fun n k => inl (inr (N n k))) x i.2.1 * ∑ a, ∑ e, A e a i.2.2 * ∑ m, inl (inl (R e x m)) * ∑ w, ∑ s, inl (inl (L w s m)) * ∑ p, P w p i.1 * l (p, s, a)
  reorder (p, s, a, w, e, m, n) (n, a, e, m, w, s, p)

theorem dot2 (l u : Y × X → 𝕊) : l ⬝ᵥ u = ∑ a, ∑ p, l (p, a) * u (p, a) := Fintype.sum_prod_type_right _

theorem dot3 (l u : Y × V × X → 𝕊) : l ⬝ᵥ u = ∑ a, ∑ s, ∑ p, l (p, s, a) * u (p, s, a) := by simp only [dotProduct, Fintype.sum_prod_type_right]

/-- `tl` can only split a sum between jobs if it is given the terms `z`, and adds up the errors by tile. -/
theorem mag_rows {d n} {k : ℕ → ℕ} (hk : ∀ i < d, k i < n) (z : Fin d → 𝕊) {t : Fin d → 𝕊} {y f g} (e : y = ∑ i, t i)
    (hz : mag (∑ i, inl (inl 1) * z i) ≤ g) (h : ∀ c < 4, ∑ a : Fin n,
      √(√(∑ i with k i.1 = a, get (t i - z i) c ^ 2) * √(∑ i : Fin d with k i.1 = a, 1 ^ 2)) ^ 2 ≤ (f : ℕ → ℝ) c ^ 2) : mag y ≤ four (f · ^ 2) + g := by
  grw [← hz, ← mag_le (x := ∑ i, (t i - z i)) (f := (f · ^ 2)) fun c hc => ?_, ← mag_add]
  --> ⊢ mag y ≤ mag (∑ i, (t i - z i) + ∑ i, inl (inl 1) * z i)
  · simp [e]
  --> c : ℕ;  hc : c < 4  ⊢ |get (∑ i, (t i - z i)) c| ≤ f c ^ 2
  grw [← h c hc, show get _ c = ∑ i, get (t i - z i) c by unfold get; /-> ⊢ (match c with | 0 => fst (fst (∑ i, (t i - z i))) | 1 => fst (snd (∑ i, (t i - z i))) | 2 => snd (fst (∑ i, (t i - z i))) | x => snd (snd (∑ i, (t i - z i)))) = ∑ i, match c with | 0 => fst (fst (t i - z i)) | 1 => fst (snd (t i - z i)) | 2 => snd (fst (t i - z i)) | x => snd (snd (t i - z i)) -/ split <;> simp [fst_sum, snd_sum],
    ← sum_fiberwise_of_maps_to (g := (k ·.1)) fun i _ => mem_range.2 (hk _ i.2), sum_range, abs_sum_le_sum_abs]
  --> ⊢ ∑ i, |∑ i with k ↑i = ↑i, get (t i - z i) c| ≤ ∑ a, √(√(∑ i with k ↑i = ↑a, get (t i - z i) c ^ 2) * √(∑ i with k ↑i = ↑a, 1 ^ 2)) ^ 2
  gcongr
  --> i : Fin n;  a✝ : i ∈ univ
  --> ⊢ … ≤ √(√(∑ i with k ↑i = ↑i, get (t i - z i) c ^ 2) * √(∑ i with k ↑i = ↑i, 1 ^ 2)) ^ 2
  rw [Real.sq_sqrt (by positivity), ← Real.sqrt_mul (by positivity)]
  --> ⊢ … ≤ √(… * ∑ i with k ↑i = ↑i, 1 ^ 2)
  exact Real.abs_le_sqrt (.trans (by simp only [mul_one, le_rfl]) (sum_mul_sq_le_sq_mul_sq ..))

theorem tile_congr {s : Finset X} {x y : X → ℝ} {c} (h : ∀ i, x i = y i) : √(√(∑ i ∈ s, x i ^ 2) * c) = √(√(∑ i ∈ s, y i ^ 2) * c) := by simp only [h]

def pick (a b c d : ℝ) : ℕ → ℝ | 0 => a | 1 => b | 2 => c | _ => d

theorem of_ite_zero {p : Prop} {_ : Decidable p} (h : (if p then 0 else 1) = 0) : p := by simpa using h

abbrev edges {E} (_ : Frame E V) := E

section
variable {d n d' n' dv nv : ℕ}

theorem at_vac (X : Classes d n) (f : Fin d → 𝕊) : ∑ i : Fin d, inl (inl (X.row 1 i)) * f i = f X.vac :=
  (Fintype.sum_eq_single X.vac fun i h => by simp [Classes.row, (X.ok.2.2 i i.2).2.resolve_right fun e => h (Fin.ext e)]).trans
    (by simp [Classes.row, Classes.vac, X.ok])

theorem at_vac2 (r : _ → 𝕊) (X : Classes d n) (Y : Classes d' n') :
    r (Y.vac, X.vac) = ∑ a : Fin d, inl (inl (X.row 1 a)) * ∑ p : Fin d', inl (inl (Y.row 1 p)) * r (p, a) := by simp only [at_vac]

theorem at_vac3 (r : _ → 𝕊) (X : Classes d n) (Y : Classes d' n') (V : Classes dv nv) : r (Y.vac, V.vac, X.vac) = ∑ a : Fin d,
    inl (inl (X.row 1 a)) * ∑ s : Fin dv, inl (inl (V.row 1 s)) * ∑ p : Fin d', inl (inl (Y.row 1 p)) * r (p, s, a) := by simp only [at_vac]

end

theorem smaller {A C : S → Matrix X X ℝ} {k : ℝ} (h : 1 ≤ |k|) : Smaller (dualTen (dualTen A C) 0) (dualTen (dualTen A (k • C)) 0) := by
  have : k ≠ 0 := by grind
  apply cases4 <;> [use 1; use 1; use k⁻¹; use 1] <;> simp [get, dualTen, this, inv_le_one_of_one_le₀ h]

theorem factQ [DecidableEq X] [DecidableEq Y] {W : ℕ} [NeZero W] {EH EV} {h : Frame EH S} {v : Frame EV V} {lam v0 d q : ℝ} {a2 a3 e2 e3 : 𝕊}
    {A C : S → Matrix X X ℝ} {P Q : S → Matrix Y Y 𝔻} (hF : Trial h.q 0 (1, 0) (mps W (dualTen A C)))
    (hT : ∀ w e s n, dressed h v lam w e s n = ∑ m, L w s m * R e n m)
    (hN : N = fun i j => (3 - 5 * v0) / lam * v.conj north i j - 1 / lam * v.conj south i j)
    (h2 : mag (trace (chan (dualTen P Q) (dualTen (dualTen A C) 0) ^ W) - a2 ^ W) ≤ e2)
    (h3 : mag (trace (chan (dualTen P Q) (act (gate L R N) (dualTen (dualTen A ((1 / lam) • C)) 0)) ^ W) - a3 ^ W) ≤ e3)
    (hq : lam ≠ 0 ∧ e3.snd.snd + e2.snd.snd + |(a3 ^ W - a2 ^ W).snd.snd - d| ≤ q) :
    FactQ (h.op W EV v0) (line W P Q) (mps W (dualTen A C)) d q := by
  have dot {X : Type} [Fintype X] [DecidableEq X] (A : S → Matrix X X 𝔻) :
      line W P Q ⬝ᵥ mps W A = (trace (chan (dualTen P Q) (dualTen A 0) ^ W)).snd := by
    rw [line_dotProduct]; congr 3
    --> ⊢ dualMat (∑ s, kroneckerMap (fun x1 x2 => x1 * x2) (P s) (A s)) (∑ s, kroneckerMap (fun x1 x2 => x1 * x2) (Q s) (A s)) = chan (dualTen P Q) (dualTen A 0)
    ext : 1; /-> i✝ j✝ : Y × X  ⊢ dualMat … … i✝ j✝ = chan (dualTen P Q) (dualTen A 0) i✝ j✝ -/ apply TrivSqZeroExt.ext <;> simp [chan, Matrix.sum_apply, fst_sum, snd_sum, dualTen]
  have e (A : S → Matrix X X 𝔻) : dualTen (act (sunk 0 (of N) (dressed h v lam)) A) 0 = act (gate L R N) (dualTen A 0) := by
    ext <;> simp [act, gate, four, half, dualTen, sunk, Matrix.sum_apply, fst_sum, snd_sum, hT, mul_apply]
    --> x✝ : S;  i✝ j✝ : V × X
    --> ⊢ ∑ i, ((∑ m, L x✝ i✝.1 m * R i j✝.1 m) * snd (A i i✝.2 j✝.2) + (∑ j, (∑ m, L x✝ i✝.1 m * R i j m) * N j j✝.1) * fst (A i i✝.2 j✝.2)) = ∑ i, ((∑ x, L x✝ i✝.1 x * R i j✝.1 x) * snd (A i i✝.2 j✝.2) + (∑ x, L x✝ i✝.1 x * ∑ k, R i k x * N k j✝.1) * fst (A i i✝.2 j✝.2))
    congr! 3; /-> a✝ : x✝ ∈ univ  ⊢ ∑ j, (∑ m, L x✝¹ i✝.1 m * R x✝ j m) * N j j✝.1 = ∑ x, L x✝¹ i✝.1 x * ∑ k, R x✝ k x * N k j✝.1 -/ reorder (k, m) (m, k)
  grw [FactQ, op_future (v := v) (N₁ := 0) (N₂ := of N) hq.1 (by ext; simp [hN, Frame.sink]; ring) hF, dotProduct_sub, dot, dot, e,
    ← hq.2, ← (dual_le.1 (dual_le.1 h2).2).2, ← (dual_le.1 (dual_le.1 h3).2).2]
  --> ⊢ |snd (snd (chan (dualTen P Q) (act (gate L R N) (dualTen (dualTen A (lam⁻¹ • C)) 0)) ^ W).trace - snd (chan (dualTen P Q) (dualTen (dualTen A C) 0) ^ W).trace) - d| ≤ snd (snd (mag ((chan (dualTen P Q) (act (gate L R N) (dualTen (dualTen A ((1 / lam) • C)) 0)) ^ W).trace - a3 ^ W))) + snd (snd (mag ((chan (dualTen P Q) (dualTen (dualTen A C) 0) ^ W).trace - a2 ^ W))) + |snd (snd (a3 ^ W - a2 ^ W)) - d|
  simp only [mag, snd_each, each_real, snd_sub]
  --> ⊢ |snd (snd …) - snd (snd …) - d| ≤ |snd (snd …) - snd (snd (a3 ^ W))| + |snd (snd …) - snd (snd (a2 ^ W))| + |snd (snd (a3 ^ W)) - snd (snd (a2 ^ W)) - d|
  grw [← abs_sub (_ - _) (_ - _), ← abs_add_le]
  --> ⊢ … ≤ |… - (… - snd (snd (a2 ^ W))) + (… - d)|
  exact (congrArg abs (by ring_nf)).le

end
end Ray
end

section -- Ray.Get
/-! Coefficients, for the proofs that ray/fact.py writes. The general lemmas are ten times slower. -/

namespace Ray.Get
open Matrix Finset Net Res TrivSqZeroExt
setup

variable {S X : Type} [Fintype S] (x y : 𝕊) (a b c d : ℝ) (k : ℕ)

theorem get_mul : get (x * y) 0 = get x 0 * get y 0 ∧ get (x * y) 1 = get x 0 * get y 1 + get x 1 * get y 0 ∧
    get (x * y) 2 = get x 0 * get y 2 + get x 2 * get y 0 ∧
    get (x * y) 3 = get x 0 * get y 3 + get x 2 * get y 1 + get x 1 * get y 2 + get x 3 * get y 0 := ⟨rfl, rfl, rfl, (add_assoc ..).symm⟩

theorem get_linear : get (x + y) k = get x k + get y k ∧ get (x - y) k = get x k - get y k := by unfold get; split <;> exact ⟨rfl, rfl⟩

theorem get_real : get (inl (inl a) * x) k = a * get x k := by unfold get; /-> ⊢ (match k with | 0 => fst (fst (inl (inl a) * x)) | 1 => fst (snd (inl (inl a) * x)) | 2 => snd (fst (inl (inl a) * x)) | x_1 => snd (snd (inl (inl a) * x))) = a * match k with | 0 => fst (fst x) | 1 => fst (snd x) | 2 => snd (fst x) | x_1 => snd (snd x) -/ split <;> simp

/-- `simp` takes exponential time over nested `∑`. -/
def tot {R : Type} [AddCommMonoid R] (f : S → R) : R := ∑ i, f i

theorem sum_tot {R : Type} [AddCommMonoid R] (f : S → R) : ∑ i, f i = tot f := (rfl)

theorem tot_left [Fintype X] (f : S × X → ℝ) : tot f = tot fun i => tot fun j => f (i, j) := Fintype.sum_prod_type f

theorem tot_right [Fintype X] (f : S × X → ℝ) : tot f = tot fun j => tot fun i => f (i, j) := Fintype.sum_prod_type_right f

theorem tot_add (f g : S → ℝ) : tot (fun i => f i + g i) = tot f + tot g := sum_add_distrib

theorem tot_zero : tot (fun _ : S => (0 : ℝ)) = 0 := sum_const_zero

theorem get_sum (f : S → 𝕊) : get (tot f) k = tot fun i => get (f i) k := map_sum (AddMonoidHom.mk' (get · k) (get_linear · · k |>.1)) ..

theorem get_dual : get (dual (dual a c) (dual b d)) 0 = a ∧ get (dual (dual a c) (dual b d)) 1 = b ∧
    get (dual (dual a c) (dual b d)) 2 = c ∧ get (dual (dual a c) (dual b d)) 3 = d := ⟨rfl, rfl, rfl, rfl⟩

theorem get_one : get 1 k = get (dual (dual 1 0) (dual 0 0)) k := (rfl)

theorem get_nat (n : ℕ) : get n k = get (dual (dual n 0) (dual 0 0)) k := (rfl)

theorem get_const : get (inl (inl a)) k = get (dual (dual a 0) (dual 0 0)) k ∧ get (inl (inr a)) k = get (dual (dual 0 a) (dual 0 0)) k := ⟨rfl, rfl⟩

theorem get_mag : get (mag x) k = |get x k| := by unfold get; /-> ⊢ (match k with | 0 => fst (fst (mag x)) | 1 => fst (snd (mag x)) | 2 => snd (fst (mag x)) | x_1 => snd (snd (mag x))) = |match k with | 0 => fst (fst x) | 1 => fst (snd x) | 2 => snd (fst x) | x_1 => snd (snd x)| -/ split <;> simp [mag]

theorem get_zero : get 0 k = 0 := by unfold get; /-> ⊢ (match k with | 0 => fst (fst 0) | 1 => fst (snd 0) | 2 => snd (fst 0) | x => snd (snd 0)) = 0 -/ split <;> rfl

theorem get_le : x ≤ y ↔ (get x 0 ≤ get y 0 ∧ get x 2 ≤ get y 2) ∧ get x 1 ≤ get y 1 ∧ get x 3 ≤ get y 3 := .rfl

theorem get_past (A B C D : S → Matrix X X ℝ) (e i j) :
    get (dualTen (dualTen A C) (dualTen B D) e i j) k = get (dual (dual (A e i j) (C e i j)) (dual (B e i j) (D e i j))) k := rfl

theorem get_future (A C : S → Matrix X X ℝ) (e i j) :
    get (dualTen (dualTen A C) 0 e i j) k = get (dual (dual (A e i j) (C e i j)) (dual 0 0)) k := rfl

theorem get_pow (n : ℕ) : get (x ^ n) 0 = get x 0 ^ n ∧ get (x ^ n) 1 = n * get x 0 ^ (n - 1) * get x 1 ∧
    get (x ^ n) 2 = n * get x 0 ^ (n - 1) * get x 2 ∧
    get (x ^ n) 3 = n * get x 0 ^ (n - 1) * get x 3 + n * ↑(n - 1) * get x 0 ^ (n - 1 - 1) * get x 1 * get x 2 := by
  and_intros <;> simp [get] <;> ring

theorem get_top : x.snd.snd = get x 3 := (rfl)

theorem gate_masses {dh dv h v κ} {L R : Fin dh → Fin dv → S → ℝ} {N} {N0 : Matrix (Fin dv) (Fin dv) ℝ} {D : _ → _ → Matrix (Fin dv) (Fin dv) ℝ} (m : ℕ → _)
    (hD : ∀ w e s n, D w e s n = ∑ m, L w s m * R e n m) (hN : N = fun i j => κ * N0 i j)
    (m0 : Classes.Masses h v D (m 0)) (m1 : Classes.Masses h v (fun w e => (D w e * N0 :)) (m 1)) : ∀ c < 4,
    Classes.Masses h v (fun w e s n => get (gate L R N w e s n) c) fun w e s n => if c = 0 then m 0 w e s n else if c = 2 then κ ^ 2 * m 1 w e s n else 0 := by
  have eq (w e s n) : get (gate L R N w e s n) 2 = κ * (D w e * N0) s n := by
    simp only [hN, mul_apply, hD, gate, of_apply, four, get_dual, half]; /-> ⊢ ∑ x, L w s x * ∑ x_1, R e x_1 x * (κ * N0 x_1 n) = κ * ∑ x, (∑ m, L w s m * R e x m) * N0 x n -/ reorder (m, k) (k, m)
  refine cases4 ?_ ?_ (fun w e s n => by simpa [eq, mul_pow, ← mul_sum] using mul_le_mul_of_nonneg_left (m1 w e s n) (sq_nonneg κ)) ?_
  --> ⊢ Classes.Masses h v (fun w e s n => get (gate L R N w e s n) 0) fun w e s n => if 0 = 0 then m 0 w e s n else if 0 = 2 then κ ^ 2 * m 1 w e s n else 0
  · simpa [get, gate, four, half, ← hD] using m0
  --> ⊢ Classes.Masses h v (fun w e s n => get (gate L R N w e s n) 1) fun w e s n => if 1 = 0 then m 0 w e s n else if 1 = 2 then κ ^ 2 * m 1 w e s n else 0
  all_goals simp [Classes.Masses, get, gate, four, half]

scoped macro "numbers" "[" d:Lean.Parser.Tactic.simpLemma,* "]" : tactic => `(tactic| (
  simp only [$d,*, four, pick, Nat.reduceEqDiff, Nat.reduceAdd, Nat.reduceMul, Nat.reduceSub, and_true, and_false, ↓reduceIte, ↓get_le, ↓get_top,
    get_mul, get_linear, get_dual, get_zero, get_one, get_nat, get_const, get_mag, get_pow]
  norm_num only [and_true, and_self, abs_zero]))

/-- Closes a claim about one coefficient with the claim `h` of tl, after unfolding `d`. -/
scoped macro "coefficient" "[" d:Lean.Parser.Tactic.simpLemma,* "]" h:term : tactic => `(tactic| (
  refine le_of_eq_of_le ?_ $h
  repeat refine sum_congr rfl fun _ _ => ?_
  first | refine congrArg abs ?_ | refine congrArg (fun x : ℝ => x ^ 2) ?_
  try with_reducible refine tile_congr fun _ => ?_
  simp only [$d,*, ↓sum_tot, ↓get_real, get_mul, ↓get_linear, ↓get_sum, get_dual, get_one, get_const, get_past, get_future, of_apply, tot_right,
    Pi.smul_apply, Matrix.smul_apply, smul_eq_mul, zero_mul, add_zero, zero_add, sub_zero, tot_zero, tot_add, sub_sub, add_assoc] <;> rfl))

end Ray.Get
end

section -- Res.Word
/-! A chain of tensors is a matrix of noncommuting polynomials, whose words are the physical configurations. -/

namespace Res
open Matrix Finset Net
noncomputable section

abbrev Poly (R S : Type) [CommRing R] := MonoidAlgebra R (FreeMonoid S)

variable {R S ι κ α β γ δ : Type} [CommRing R] [Fintype ι] [Fintype κ] [Fintype α] [Fintype β] [Fintype γ] [Fintype δ]
  [Fintype S] {e : ι → FreeMonoid S} {n m : ℕ}

def emb (e : ι → FreeMonoid S) (A : ι → Matrix α β R) : Matrix α β (Poly R S) :=
  of fun a b => ∑ i, .single (e i) (A i a b)

/-- No site. -/
def con (S : Type) (X : Matrix α β R) : Matrix α β (Poly R S) := X.map MonoidAlgebra.singleOneRingHom

/-- One site. -/
def lin (A : S → Matrix α β R) : Matrix α β (Poly R S) := emb .of A

def word (σ : Fin n → S) : FreeMonoid S := .ofList (.ofFn σ)

theorem word_injective : Function.Injective (word (S := S) (n := n)) := List.ofFn_injective

@[simp] theorem length_word (σ : Fin n → S) : (word σ).length = n := List.length_ofFn

theorem emb_mul (e' : κ → FreeMonoid S) (A : ι → Matrix α β R) (B : κ → Matrix β γ R) :
    emb e A * emb e' B = emb (fun p : ι × κ => e p.1 * e' p.2) fun p => A p.1 * B p.2 := by
  ext a b : 1
  --> a : α;  b : γ
  --> ⊢ (emb e A * emb e' B) a b = emb (fun p => e p.1 * e' p.2) (fun p => A p.1 * B p.2) a b
  simp only [emb, mul_apply, of_apply, sum_mul_sum, MonoidAlgebra.single_mul_single, Fintype.sum_prod_type]
  --> ⊢ ∑ j, ∑ x, ∑ x_1, MonoidAlgebra.single (e x * e' x_1) (A x a j * B x_1 j b) = ∑ x, ∑ x_1, MonoidAlgebra.single (e x * e' x_1) (∑ x_2, A x a x_2 * B x_1 x_2 b)
  exact sum_comm_cycle.symm.trans (by congr! 2; /-> x✝¹ : ι;  a✝¹ : x✝¹ ∈ univ;  x✝ : κ;  a✝ : x✝ ∈ univ  ⊢ ∑ z, MonoidAlgebra.single (e x✝¹ * e' x✝) (A x✝¹ a z * B x✝ z b) = MonoidAlgebra.single (e x✝¹ * e' x✝) (∑ x, A x✝¹ a x * B x✝ x b) -/ exact (map_sum (MonoidAlgebra.singleAddHom _) ..).symm)

theorem con_eq (X : Matrix α β R) : con S X = emb (fun _ : Unit => 1) fun _ => X := by ext : 1; /-> i✝ : α;  j✝ : β  ⊢ con S X i✝ j✝ = emb (fun x => 1) (fun x => X) i✝ j✝ -/ simp [con, emb]

theorem con_mul (X : Matrix α β R) (Y : Matrix β γ R) : con S X * con S Y = con S (X * Y) := Matrix.map_mul.symm

theorem con_sub (X Y : Matrix α β R) : con S X - con S Y = con S (X - Y) := by ext : 1; /-> i✝ : α;  j✝ : β  ⊢ (con S X - con S Y) i✝ j✝ = con S (X - Y) i✝ j✝ -/ simp [con]

@[simp] theorem con_one [DecidableEq α] : con S (1 : Matrix α α R) = 1 := Matrix.map_one _ (map_zero _) rfl

theorem con_mul_emb (X : Matrix α β R) (A : ι → Matrix β γ R) : con S X * emb e A = emb e fun i => X * A i := by
  rw [con_eq, emb_mul]; /-> ⊢ (emb (fun p => 1 * e p.2) fun p => X * A p.2) = emb e fun i => X * A i -/ simp [emb, Fintype.sum_prod_type]

theorem emb_mul_con (A : ι → Matrix α β R) (X : Matrix β γ R) : emb e A * con S X = emb e fun i => A i * X := by
  rw [con_eq, emb_mul]; /-> ⊢ (emb (fun p => e p.1 * 1) fun p => A p.1 * X) = emb e fun i => A i * X -/ simp [emb, Fintype.sum_prod_type]

theorem emb_add (A B : ι → Matrix α β R) : emb e A + emb e B = emb e fun i => A i + B i := by
  ext : 1; /-> i✝ : α;  j✝ : β  ⊢ (emb e A + emb e B) i✝ j✝ = emb e (fun i => A i + B i) i✝ j✝ -/ simp [emb, sum_add_distrib]

theorem emb_sub (A B : ι → Matrix α β R) : emb e A - emb e B = emb e fun i => A i - B i := by ext : 1; /-> i✝ : α;  j✝ : β  ⊢ (emb e A - emb e B) i✝ j✝ = emb e (fun i => A i - B i) i✝ j✝ -/ simp [emb]

def chain [DecidableEq α] (A : S → Matrix α α R) (σ : Fin n → S) : Matrix α α R := (List.ofFn fun y => A (σ y)).prod

theorem lin_pow [DecidableEq α] (A : S → Matrix α α R) (n : ℕ) : lin A ^ n = emb (word (n := n)) (chain A) := by
  induction n with
  --> ⊢ lin A ^ 0 = emb word (chain A)
  | zero => rw [pow_zero, ← con_one, con_eq]; /-> ⊢ (emb (fun x => 1) fun x => 1) = emb word (chain A) -/ simp [emb, word, chain]
  | succ n ih =>
    --> ih : lin A ^ n = emb word (chain A)  ⊢ lin A ^ (n + 1) = emb word (chain A)
    rw [pow_succ', ih, lin, emb_mul]
    --> ⊢ (emb (fun p => FreeMonoid.of p.1 * word p.2) fun p => A p.1 * chain A p.2) = emb word (chain A)
    ext : 1
    --> i✝ j✝ : α
    --> ⊢ emb (fun p => FreeMonoid.of p.1 * word p.2) (fun p => A p.1 * chain A p.2) i✝ j✝ = emb word (chain A) i✝ j✝
    exact Fintype.sum_equiv (Fin.consEquiv fun _ => S) _ _ (by simp [word, chain])

/-- The same chain, upside down. -/
def rev (X : Matrix α β (Poly R S)) : Matrix β α (Poly R S) :=
  of fun b a => .ofCoeff ((X a b).coeff.mapDomain FreeMonoid.reverse)

theorem rev_emb (A : ι → Matrix α β R) : rev (emb e A) = emb (fun i => (e i).reverse) fun i => (A i)ᵀ := by
  ext : 1; /-> i✝ : β;  j✝ : α  ⊢ rev (emb e A) i✝ j✝ = emb (fun i => (e i).reverse) (fun i => (A i)ᵀ) i✝ j✝ -/ simp [rev, emb, Finsupp.mapDomain_finsetSum]

theorem rev_lin (A : S → Matrix α β R) : rev (lin A) = lin fun i => (A i)ᵀ := rev_emb A

theorem rev_con (X : Matrix α β R) : rev (con S X) = con S Xᵀ := by simp only [con_eq, rev_emb]; /-> ⊢ (emb (fun i => FreeMonoid.reverse 1) fun i => Xᵀ) = emb (fun x => 1) fun i => Xᵀ -/ rfl

open Classical in
def words (X : Matrix α β (Poly R S)) : Finset (FreeMonoid S) := univ.biUnion fun p : α × β => (X p.1 p.2).coeff.support

theorem exists_emb (X : Matrix α β (Poly R S)) {s} (h : words X ⊆ s) : ∃ A, X = emb (ι := s) (↑) A := by
  refine ⟨fun l => of fun a b => (X a b).coeff l, ?_⟩
  --> ⊢ X = emb Subtype.val fun l => of fun a b => (X a b).coeff ↑l
  ext a b : 1
  --> a : α;  b : β  ⊢ X a b = emb Subtype.val (fun l => of fun a b => (X a b).coeff ↑l) a b
  rw [← (X a b).sum_coeff_single, Finsupp.sum_of_support_subset _ (s := s) _ _ (by simp), ← sum_coe_sort]
  --> ⊢ ∑ i, MonoidAlgebra.single (↑i) ((X a b).coeff ↑i) = …
  exacts [rfl, fun l hl => h (by simp [words] at *; /-> l : FreeMonoid S;  h : ∀ (a : α) (b : β), (X a b).coeff.support ⊆ s;  hl : ¬(X a b).coeff l = 0  ⊢ ∃ a b, ¬(X a b).coeff l = 0 -/ tauto)]

theorem emb_cases (X : Matrix α β (Poly R S)) : ∃ (s : Finset (FreeMonoid S)) (A : s → _), X = emb (↑) A := ⟨_, exists_emb X subset_rfl⟩

theorem rev_mul (X : Matrix α β (Poly R S)) (Y : Matrix β γ (Poly R S)) : rev (X * Y) = rev Y * rev X := by
  obtain ⟨⟨s, A, rfl⟩, t, B, rfl⟩ := And.intro (emb_cases X) (emb_cases Y)
  --> s : Finset (FreeMonoid S);  A : ↥s → Matrix α β R;  t : Finset (FreeMonoid S);  B : ↥t → Matrix β γ R
  --> ⊢ rev (emb Subtype.val A * emb Subtype.val B) = rev (emb Subtype.val B) * rev (emb Subtype.val A)
  simp only [emb_mul, rev_emb, FreeMonoid.reverse_mul, transpose_mul]
  --> ⊢ (emb (fun i => (↑i.2).reverse * (↑i.1).reverse) fun i => (B i.2)ᵀ * (A i.1)ᵀ) = emb (fun p => (↑p.1).reverse * (↑p.2).reverse) fun p => (B p.1)ᵀ * (A p.2)ᵀ
  ext : 1
  --> i✝ : γ;  j✝ : α
  --> ⊢ emb … (fun i => (B i.2)ᵀ * (A i.1)ᵀ) i✝ j✝ = emb … (fun p => (B p.1)ᵀ * (A p.2)ᵀ) i✝ j✝
  exact Fintype.sum_equiv (.prodComm ..) _ _ fun _ => rfl

theorem rev_pow [DecidableEq α] (X : Matrix α α (Poly R S)) (n : ℕ) : rev (X ^ n) = rev X ^ n := by
  induction n with
  --> ⊢ rev (X ^ 0) = rev X ^ 0
  | zero => simpa using rev_con (S := S) (1 : Matrix α α R)
  --> ih : rev (X ^ n) = rev X ^ n  ⊢ rev (X ^ (n + 1)) = rev X ^ (n + 1)
  | succ n ih => rw [pow_succ, rev_mul, ih, pow_succ']

/-- `X` has exactly `n` sites. -/
def Deg (n : ℕ) (X : Matrix α β (Poly R S)) : Prop := ∀ a b l, l.length ≠ n → (X a b).coeff l = 0

variable {X Y : Matrix α β (Poly R S)} {G : Matrix γ β (Poly R S)}

theorem Deg.emb (h : ∀ i, (e i).length = n) (A : ι → Matrix α β R) : Deg n (emb e A) := fun a b l hl => by
  --> ⊢ (Res.emb e A a b).coeff l = 0
  simpa [Res.emb] using sum_eq_zero fun i _ => Finsupp.single_eq_of_ne (by grind)

theorem Deg.con (X : Matrix α β R) : Deg 0 (con S X) := con_eq (S := S) X ▸ .emb (by simp) _

theorem Deg.lin (A : S → Matrix α β R) : Deg 1 (lin A) := .emb (by simp) _

theorem Deg.cases (h : Deg n X) : ∃ (s : Finset (FreeMonoid S)) (A : s → _), (∀ l : s, l.1.length = n) ∧ X = Res.emb (↑) A :=
  ⟨_, (exists_emb X subset_rfl).imp fun _ => .intro (by simp [words]; /-> ⊢ ∀ (a : FreeMonoid S) (x : α) (x_1 : β), ¬(X x x_1).coeff a = 0 → a.length = n -/ grind [Deg])⟩

theorem Deg.mul {Y : Matrix β γ (Poly R S)} (h : Deg n X) (k : Deg m Y) : Deg (n + m) (X * Y) := by
  obtain ⟨⟨s, A, hs, rfl⟩, t, B, ht, rfl⟩ := And.intro h.cases k.cases
  --> s : Finset (FreeMonoid S);  A : ↥s → Matrix α β R;  hs : ∀ (l : ↥s), (↑l).length = n
  --> h : Deg n (Res.emb Subtype.val A);  t : Finset (FreeMonoid S);  B : ↥t → Matrix β γ R
  --> ht : ∀ (l : ↥t), (↑l).length = m;  k : Deg m (Res.emb Subtype.val B)
  --> ⊢ Deg (n + m) (Res.emb Subtype.val A * Res.emb Subtype.val B)
  rw [emb_mul]; /-> ⊢ Deg (n + m) (Res.emb (fun p => ↑p.1 * ↑p.2) fun p => A p.1 * B p.2) -/ exact .emb (fun _ => by simp [hs, ht]) _

theorem Deg.sub (h : Deg n X) (k : Deg n Y) : Deg n (X - Y) := fun a b l hl => by simp [h a b l hl, k a b l hl]

theorem Deg.pow [DecidableEq α] {X : Matrix α α (Poly R S)} (h : Deg 1 X) : ∀ n, Deg n (X ^ n)
  | 0 => by simpa using Deg.con (S := S) (1 : Matrix α α R)
  | n + 1 => (h.pow n).mul h

variable [Algebra ℝ R] [PartialOrder R] [Coords R] {a b : R}

def energy (f : Poly R S) : R := f.coeff.sum fun _ => sqr

def hs (X : Matrix α β (Poly R S)) : R := root (∑ a, ∑ b, energy (X a b))

@[simp] theorem energy_zero : energy (0 : Poly R S) = 0 := rfl

@[simp] theorem energy_neg (f : Poly R S) : energy (-f) = energy f := co_ext (by simp [energy, Finsupp.sum])

theorem energy_nonneg (f : Poly R S) : 0 ≤ energy f := sum_nonneg fun _ _ => sqr_nonneg _

theorem sqr_hs (X : Matrix α β (Poly R S)) : sqr (hs X) = ∑ a, ∑ b, energy (X a b) :=
  sqr_root (sum_nonneg fun _ _ => sum_nonneg fun _ _ => energy_nonneg _)

theorem energy_sum (he : e.Injective) (x : ι → R) : energy (∑ i, .single (e i) (x i)) = ∑ i, sqr (x i) := by
  simpa [energy, Finsupp.mapDomain, Finsupp.sum_fintype] using
    Finsupp.sum_mapDomain_index_inj (s := Finsupp.equivFunOnFinite.symm x) (h := fun _ => sqr) he

theorem hs_emb (he : e.Injective) (A : ι → Matrix α β R) : hs (emb e A) = frob (stack A) := by
  simp only [hs, emb, of_apply, energy_sum he, frob_eq, nrm, Fintype.sum_prod_type]
  --> ⊢ root (∑ x, ∑ b, ∑ i, sqr (A i x b)) = root (∑ x, ∑ y, ∑ x_1, sqr (stack A (x, y) x_1))
  exact congrArg root sum_comm_cycle

theorem hs_con (X : Matrix α β R) : hs (con S X) = frob X := by
  simp [hs, con, energy, frob_eq, nrm, Fintype.sum_prod_type]

theorem hs_lin (A : S → Matrix α β R) : hs (lin A) = frob (stack A) := hs_emb FreeMonoid.of_injective A

theorem hs_nonneg (X : Matrix α β (Poly R S)) : 0 ≤ hs X := root_nonneg _

@[simp] theorem hs_zero : hs (0 : Matrix α β (Poly R S)) = 0 := co_ext (by simp [hs, energy])

theorem hs_add_sub (X Y : Matrix α β (Poly R S)) : hs (X + Y) ≤ hs X + hs Y ∧ hs (X - Y) ≤ hs X + hs Y := by
  obtain ⟨s, h, k⟩ := exists_ge_ge (words X) (words Y)
  --> s : Finset (FreeMonoid S);  h : words X ⊆ s;  k : words Y ⊆ s
  obtain ⟨⟨A, rfl⟩, B, rfl⟩ := And.intro (exists_emb X h) (exists_emb Y k)
  --> A : ↥s → Matrix α β R;  h : words (emb Subtype.val A) ⊆ s;  B : ↥s → Matrix α β R
  --> k : words (emb Subtype.val B) ⊆ s
  --> ⊢ hs (emb Subtype.val A + emb Subtype.val B) ≤ hs (emb Subtype.val A) + hs (emb Subtype.val B) ∧ hs (emb Subtype.val A - emb Subtype.val B) ≤ hs (emb Subtype.val A) + hs (emb Subtype.val B)
  simp only [emb_add, emb_sub, hs_emb Subtype.val_injective]
  --> ⊢ frob (stack fun i => A i + B i) ≤ frob (stack A) + frob (stack B) ∧ frob (stack fun i => A i - B i) ≤ frob (stack A) + frob (stack B)
  exact ⟨frob_add (stack A) (stack B), frob_sub (stack A) (stack B)⟩

theorem hs_add (X Y : Matrix α β (Poly R S)) : hs (X + Y) ≤ hs X + hs Y := (hs_add_sub X Y).1

theorem hs_sub (X Y : Matrix α β (Poly R S)) : hs (X - Y) ≤ hs X + hs Y := (hs_add_sub X Y).2

theorem hs_sum (s : Finset ℕ) (X : ℕ → Matrix α β (Poly R S)) : hs (∑ i ∈ s, X i) ≤ ∑ i ∈ s, hs (X i) :=
  le_sum_of_subadditive hs hs_zero.le hs_add s X

theorem hs_rev (X : Matrix α β (Poly R S)) : hs (rev X) = hs X := by
  simp only [hs, rev, energy, of_apply, Finsupp.sum_mapDomain_index_inj (f := FreeMonoid.reverse) List.reverse_injective]
  --> ⊢ root (∑ x, ∑ b, (X b x).coeff.sum fun a b => sqr b) = root (∑ a, ∑ b, (X a b).coeff.sum fun x => sqr)
  rw [sum_comm]

/-- `Le`, for multiplication on the left. -/
structure Lf (X : Matrix α β (Poly R S)) (c : R) (G : Matrix γ β (Poly R S)) : Prop where
  pos : 0 ≤ c
  le {δ : Type} [Fintype δ] (v : Matrix β δ (Poly R S)) : hs (X * v) ≤ c * hs (G * v)

structure Rt (X : Matrix β α (Poly R S)) (c : R) (G : Matrix β γ (Poly R S)) : Prop where
  pos : 0 ≤ c
  le {δ : Type} [Fintype δ] (v : Matrix δ β (Poly R S)) : hs (v * X) ≤ c * hs (v * G)

theorem Lf.mono (h : Lf X a G) (k : a ≤ b) : Lf X b G :=
  ⟨h.pos.trans k, fun v => (h.le v).trans (mul_le_mul_of_nonneg_right k (hs_nonneg _))⟩

theorem Lf.add (h : Lf X a G) (k : Lf Y b G) : Lf (X + Y) (a + b) G :=
  ⟨add_nonneg h.pos k.pos, fun v => by grw [Matrix.add_mul, hs_add, h.le, k.le, add_mul]⟩

theorem Lf.sub (h : Lf X a G) (k : Lf Y b G) : Lf (X - Y) (a + b) G :=
  ⟨add_nonneg h.pos k.pos, fun v => by grw [Matrix.sub_mul, hs_sub, h.le, k.le, add_mul]⟩

theorem Lf.zero (h : 0 ≤ a) : Lf (0 : Matrix α β (Poly R S)) a G := .mono ⟨le_rfl, by simp⟩ h

theorem Rt.of_rev {G : Matrix α γ (Poly R S)} (h : Lf (rev X) a (rev G)) : Rt X a G :=
  ⟨h.pos, fun v => by simpa only [← rev_mul, hs_rev] using h.le (rev v)⟩

theorem injective_mul {e' : κ → FreeMonoid S} (he : e.Injective) (hn : ∀ i, (e i).length = n) (he' : e'.Injective) :
    (fun p : ι × κ => e p.1 * e' p.2).Injective := fun _ _ k =>
  have := List.append_inj k ((hn _).trans (hn _).symm)
  Prod.ext (he this.1) (he' this.2)

theorem Le.emb {A : ι → Matrix α β R} {G : Matrix γ β R} (h : Le (stack A) a G) (he : e.Injective)
    (hn : ∀ i, (e i).length = n) : Lf (emb e A) a (con S G) := ⟨h.pos, fun v => by
  --> ⊢ hs (Res.emb e A * v) ≤ a * hs (con S G * v)
  obtain ⟨s, B, rfl⟩ := emb_cases v
  --> s : Finset (FreeMonoid S);  B : ↥s → Matrix β δ✝ R
  --> ⊢ hs (Res.emb e A * Res.emb Subtype.val B) ≤ a * hs (con S G * Res.emb Subtype.val B)
  rw [emb_mul, con_mul_emb, hs_emb Subtype.val_injective, hs_emb (injective_mul he hn Subtype.val_injective),
    frob_stack, frob_stack, nrm_prod, nrm_comm]
  --> ⊢ (nrm fun j => nrm fun i => Res.frob (A (i, j).1 * B (i, j).2)) ≤ a * nrm fun i => Res.frob (G * B i)
  exact nrm_le_mul h.pos (fun _ => nrm_nonneg _) fun l => (frob_stack _).ge.trans (h.frob (B l))⟩

theorem Le.lin {A : S → Matrix α β R} {G : Matrix γ β R} (h : Le (stack A) a G) : Lf (lin A) a (con S G) :=
  h.emb FreeMonoid.of_injective (n := 1) fun _ => rfl

theorem Le.con {X : Matrix α β R} {G : Matrix γ β R} (h : Le X a G) : Lf (con S X) a (con S G) := by
  rw [con_eq]
  --> ⊢ Lf (Res.emb (fun x => 1) fun x => X) a (Res.con S G)
  refine Le.emb ⟨h.pos, fun x => le_trans ?_ (h.le x)⟩ (fun _ _ _ => rfl) (n := 0) fun _ => rfl
  --> x : β → R  ⊢ nrm ((stack fun x => X) *ᵥ x) ≤ nrm (X *ᵥ x)
  simp [nrm, Fintype.sum_prod_type, stack, mulVec]

theorem Deg.mul_le (h : Deg n X) (v : Matrix β γ (Poly R S)) : hs (X * v) ≤ hs X * hs v := by
  classical
  obtain ⟨s, A, k, rfl⟩ := h.cases
  --> s : Finset (FreeMonoid S);  A : ↥s → Matrix α β R;  k : ∀ (l : ↥s), (↑l).length = n
  --> h : Deg n (Res.emb Subtype.val A)
  --> ⊢ hs (Res.emb Subtype.val A * v) ≤ hs (Res.emb Subtype.val A) * hs v
  simpa using ((Le.of_frob (hs_emb Subtype.val_injective A).ge).emb Subtype.val_injective k).le v

theorem Deg.mul_le' (h : Deg n X) (v : Matrix γ α (Poly R S)) : hs (v * X) ≤ hs v * hs X := by
  have : Deg n (rev X) := by
    obtain ⟨s, A, k, rfl⟩ := h.cases
    --> s : Finset (FreeMonoid S);  A : ↥s → Matrix α β R;  k : ∀ (l : ↥s), (↑l).length = n
    --> h : Deg n (Res.emb Subtype.val A)  ⊢ Deg n (rev (Res.emb Subtype.val A))
    rw [rev_emb]; /-> ⊢ Deg n (Res.emb (fun i => (↑i).reverse) fun i => (A i)ᵀ) -/ exact .emb (fun _ => by simp [k]) _
  simpa only [← rev_mul, hs_rev, mul_comm] using this.mul_le (rev v)

/-- The overlap with a shift-invariant unit vector. -/
structure Tr (τ : Poly R S →+ R) : Prop where
  comm (f g) : τ (f * g) = τ (g * f)
  le (f) : τ f ≤ root (energy f)

variable {τ : Poly R S →+ R}

theorem Tr.neg (h : Tr τ) : Tr (-τ) := ⟨by simp [h.comm], fun f => by simpa using h.le (-f)⟩

theorem Tr.cyc (h : Tr τ) (X : Matrix α β (Poly R S)) (Y : Matrix β α (Poly R S)) :
    τ (trace (X * Y)) = τ (trace (Y * X)) := by
  simp only [trace, diag_apply, mul_apply, map_sum, h.comm (X _ _)]
  --> ⊢ ∑ x, ∑ x_1, τ (Y x_1 x * X x x_1) = ∑ x, ∑ x_1, τ (Y x x_1 * X x_1 x)
  exact sum_comm

theorem Tr.unit (h : Tr τ) (X : Matrix Unit Unit (Poly R S)) : τ (trace X) ≤ hs X := by
  simpa [trace, hs] using h.le _

theorem closed_mul (X : Matrix α β (Poly R S)) (Y : Matrix β α (Poly R S)) : root (energy (trace (X * Y))) =
    hs (replicateRow Unit (fun p : α × β => X p.1 p.2) * replicateCol Unit fun p : α × β => Y p.2 p.1) := by
  simp [trace, mul_apply, hs, Fintype.sum_prod_type]

theorem Deg.closed_le (k : Deg n X) (Y : Matrix β α (Poly R S)) : root (energy (trace (X * Y))) ≤ hs X * hs Y := by
  grw [closed_mul, Deg.mul_le (X := replicateRow _ _) fun _ _ => k _ _]
  --> ⊢ hs (replicateRow Unit fun x => X x.1 x.2) * hs (replicateCol Unit fun p => Y p.2 p.1) ≤ hs X * hs Y
  simp [hs, Fintype.sum_prod_type, sum_comm (f := fun a b => energy (Y b a))]

theorem Tr.mul_le (h : Tr τ) (k : Deg n X) (Y : Matrix β α (Poly R S)) : τ (trace (X * Y)) ≤ hs X * hs Y :=
  (h.le _).trans (k.closed_le Y)

theorem trace_lin_pow [DecidableEq α] (A : S → Matrix α α R) [NeZero n] :
    trace (lin A ^ n) = ∑ σ, .single (word σ) (mps n A σ) := by
  simp only [lin_pow, mps, cyc_eq_trace, trace, diag_apply, emb, of_apply]
  --> ⊢ ∑ i, ∑ i_1, MonoidAlgebra.single (word i_1) (chain A i_1 i i) = ∑ x, MonoidAlgebra.single (word x) (∑ i, (List.ofFn fun y => A (x y)).prod i i)
  exact sum_comm.trans (sum_congr rfl fun _ _ => (map_sum (MonoidAlgebra.singleAddHom _) ..).symm)

end
end Res
end

section -- Res.Cls
/-! Bounds on chains, class by class. -/

namespace Res
open Matrix Finset Net Ray
noncomputable section
set_option maxHeartbeats 300000
attribute [local irreducible] each

variable {R S ι α β γ δ C D E : Type} [CommRing R] [Algebra ℝ R] [PartialOrder R] [Coords R] [Fintype S] [Fintype ι] [Fintype α]
  [Fintype β] [Fintype γ] [Fintype δ] [Fintype C] [Fintype D] [Fintype E] [DecidableEq C] [DecidableEq D] [DecidableEq E]
  {K : α → C} {L : β → D} {H : S → E} {u u' : Matrix α δ (Poly R S)} {v : Matrix β δ (Poly R S)} {z : D → R} {x y : C → R} {t a : R}

def len (v : Matrix α δ (Poly R S)) (a : α) : R := hs (replicateRow Unit (v a))

theorem nrm_len (v : Matrix α δ (Poly R S)) : nrm (len v) = hs v := congrArg root (by simp [len, sqr_hs])

theorem nrm_len_row (x : δ → Poly R S) : hs (replicateRow Unit x) = nrm fun i => hs (replicateRow Unit fun _ : Unit => x i) :=
  congrArg root (by simp [sqr_hs])

theorem len_emb {e : ι → FreeMonoid S} (he : e.Injective) (A : ι → Matrix α β R) (a) :
    len (emb e A) a = nrm fun p : ι × β => A p.1 a p.2 := by
  simp [len, hs, emb, energy_sum he, nrm, Fintype.sum_prod_type_right]

theorem realise (v : Matrix β δ (Poly R S)) : ∃ (ι : Type) (_ : Fintype ι) (m : Matrix β ι R), len v = (nrm <| m ·) ∧
    ∀ {α : Type} [Fintype α] (X : Matrix α β R), len (con S X * v) = (nrm <| (X * m) ·) := by
  obtain ⟨s, B, rfl⟩ := emb_cases v
  --> s : Finset (FreeMonoid S);  B : ↥s → Matrix β δ R
  --> ⊢ ∃ ι x m, (len (emb Subtype.val B) = fun x_1 => nrm (m x_1)) ∧ ∀ {α : Type} [Fintype α] (X : Matrix α β R), len (con S X * emb Subtype.val B) = fun x_1 => nrm ((X * m) x_1)
  refine ⟨s × δ, inferInstance, fun b p => B p.1 b p.2, ?_, fun X => con_mul_emb (S := S) X B ▸ ?_⟩ <;>
    exact funext (len_emb Subtype.val_injective _)

theorem len_lin (A : S → Matrix α β R) : len (lin A * v) = fun a => nrm fun s => len (con S (stack A) * v) (s, a) := by
  obtain ⟨s, B, rfl⟩ := emb_cases v
  --> s : Finset (FreeMonoid S);  B : ↥s → Matrix β δ R
  --> ⊢ len (lin A * emb Subtype.val B) = fun a => nrm fun s_1 => len (con S (stack A) * emb Subtype.val B) (s_1, a)
  simp only [con_mul_emb, len_emb Subtype.val_injective, lin, emb_mul, funext_iff,
    len_emb (injective_mul FreeMonoid.of_injective (n := 1) (fun _ => rfl) Subtype.val_injective), nrm_prod]
  --> ⊢ ∀ (x : α), (nrm fun i => nrm fun j => nrm fun j_1 => (A i * B j) x j_1) = nrm fun s_1 => nrm fun i => nrm fun j => (stack A * B i) (s_1, x) j
  exact fun _ => rfl

theorem hs_lin_mul (A : S → Matrix α β R) : hs (lin A * v) = hs (con S (stack A) * v) := by
  rw [← nrm_len, len_lin, nrm_comm, ← nrm_prod, nrm_len]

/-- The rows of `v` in the class `c` have norm at most `z c * t`. -/
def Cls (K : α → C) (v : Matrix α δ (Poly R S)) (z : C → R) (t : R) : Prop := 0 ≤ t ∧ ∀ c, hat K c (len v) ≤ z c * t

theorem nrm_le_mul' {f g : ι → R} (ht : 0 ≤ t) (hf : ∀ i, 0 ≤ f i) (h : ∀ i, f i ≤ g i * t) : nrm f ≤ nrm g * t := by
  simp only [mul_comm _ t] at *; /-> h : ∀ (i : ι), f i ≤ t * g i  ⊢ nrm f ≤ t * nrm g -/ exact nrm_le_mul ht hf h

theorem Cls.hs (h : Cls L v z t) : hs v ≤ nrm z * t := by
  rw [← nrm_len, ← nrm_hat L]; /-> ⊢ (nrm fun x => hat L x (len v)) ≤ nrm z * t -/ exact nrm_le_mul' h.1 (by simp) h.2

theorem Cls.of_hs (h : Res.hs v ≤ a * t) (ht : 0 ≤ t) : Cls L v (fun _ => a) t :=
  ⟨ht, fun c => (le_nrm (hat L · _) c).trans (by rwa [nrm_hat, nrm_len])⟩

theorem Cls.mono (h : Cls K u x t) (k : ∀ c, x c ≤ y c) : Cls K u y t :=
  ⟨h.1, fun c => (h.2 c).trans (mul_le_mul_of_nonneg_right (k c) h.1)⟩

theorem hat_len (c) : hat K c (len u) = hs (u.submatrix (Subtype.val (p := (K · = c))) id) := by rw [← nrm_len]; /-> ⊢ hat K c (len u) = nrm (len (u.submatrix Subtype.val id)) -/ rfl

theorem Cls.add (h : Cls K u x t) (k : Cls K u' y t) : Cls K (u + u') (x + y) t := ⟨h.1, fun c => by
  --> ⊢ hat K c (len (u + u')) ≤ (x + y) c * t
  grw [Pi.add_apply, add_mul, ← h.2, ← k.2]; simp only [hat_len]; /-> ⊢ Res.hs ((u + u').submatrix Subtype.val id) ≤ Res.hs (u.submatrix Subtype.val id) + Res.hs (u'.submatrix Subtype.val id) -/ apply hs_add⟩

theorem Cls.con (h : Cls L v z t) {X : Matrix α β R} {B : Matrix C D R} (k : ∀ c d, blk K L c d X ≤ B c d) :
    Cls K (con S X * v) (B *ᵥ z) t := ⟨h.1, fun c => by
  --> ⊢ hat K c (len (Res.con S X * v)) ≤ (B *ᵥ z) c * t
  obtain ⟨_, _, m, e, f⟩ := realise v
  --> w✝ : Fintype w✝¹;  m : Matrix β w✝¹ R;  e : len v = fun x => nrm (m x)
  --> f : ∀ {α : Type} [Fintype α] (X : Matrix α β R), len (Res.con S X * v) = fun x => nrm ((X * m) x)
  rw [f, mulVec, dotProduct, sum_mul]
  --> ⊢ (hat K c fun x => nrm ((X * m) x)) ≤ ∑ i, B c i * z i * t
  refine (rows_mul L X m).trans (sum_le_sum fun d _ => ?_)
  --> d : D;  x✝ : d ∈ univ  ⊢ blk K L c d X * rows L m d ≤ B c d * z d * t
  have := hat_nonneg.trans (k c d)
  --> this : 0 ≤ B c d
  grw [mul_assoc, ← h.2, e]
  --> ⊢ blk K L c d X * rows L m d ≤ B c d * hat L d fun x => nrm (m x)
  exact mul_le_mul_of_nonneg_right (k c d) hat_nonneg⟩

theorem Cls.acts (h : Cls L v z t) {X B} (k : Acts K L X B) : Cls K (Res.con S X * v) (B *ᵥ z) t := ⟨h.1, fun c => by
  --> ⊢ hat K c (len (Res.con S X * v)) ≤ (B *ᵥ z) c * t
  obtain ⟨_, _, m, e, f⟩ := realise v
  --> w✝ : Fintype w✝¹;  m : Matrix β w✝¹ R;  e : len v = fun x => nrm (m x)
  --> f : ∀ {α : Type} [Fintype α] (X : Matrix α β R), len (Res.con S X * v) = fun x => nrm ((X * m) x)
  simp only [f, mulVec, dotProduct, sum_mul, mul_assoc]
  --> ⊢ (hat K c fun x => nrm ((X * m) x)) ≤ ∑ x, B c x * (z x * t)
  exact k.mul (by simpa only [e] using! h.2)⟩

/-- `B` bounds the blocks of `A`, as maps from a column to a letter and a row. -/
abbrev Maps (K : α → C) (H : S → E) (L : β → D) (A : S → Matrix α β R) (B : E → Matrix C D R) : Prop := Acts (Prod.map H K) L (stack A) (stack B)

theorem Cls.lin (h : Cls L v z t) {A B} (k : Maps K H L A B) {y : C → E → R} (hy : ∀ c e, (B e *ᵥ z) c ≤ y c e) :
    Cls K (lin A * v) (nrm <| y ·) t := by
  refine ⟨h.1, fun c => ?_⟩
  --> c : C  ⊢ hat K c (len (Res.lin A * v)) ≤ (fun x => nrm (y x)) c * t
  rw [len_lin, hat, nrm_comm, ← nrm_hat H]
  --> ⊢ (nrm fun x => hat H x fun j => nrm fun i => len (Res.con S (stack A) * v) (j, ↑i)) ≤ (fun x => nrm (y x)) c * t
  refine nrm_le_mul' h.1 (by simp) fun e => ?_
  --> e : E  ⊢ (hat H e fun j => nrm fun i => len (Res.con S (stack A) * v) (j, ↑i)) ≤ y c e * t
  have := (h.acts k).2 (e, c)
  --> this : hat (Prod.map H K) (e, c) (len (Res.con S (stack A) * v)) ≤ (stack B *ᵥ z) (e, c) * t
  exact ((hat_prod ..).ge.trans this).trans (mul_le_mul_of_nonneg_right (hy c e) h.1)

theorem Cls.pair (h : Cls L v z t) {A : S → Matrix α β R} {Q} {B : Matrix C D R} (k : ∀ c d, blk Q L c d (stack A) ≤ B c d) :
    Res.hs (Res.lin A * v) ≤ nrm (B *ᵥ z) * t := (hs_lin_mul A).trans_le (h.con k).hs

theorem hat_comm (f : α → β → R) (c d) : (hat K c fun i => hat L d fun j => f i j) = hat L d fun j => hat K c fun i => f i j :=
  nrm_comm _

@[simp] theorem hat_unit (f : Unit → R) (K : Unit → Unit) (c) : hat K c f = mag (f ()) := (hat_const (c := ())).trans (nrm_unit (f ()))

@[simp] theorem hat_mag (f : α → R) (c) : (hat K c fun i => mag (f i)) = hat K c f := nrm_mag

@[simp] theorem mag_of_nonneg (h : 0 ≤ a) : mag a = a := each_abs h

theorem cls_vec {X : Matrix α α (Poly R S)} (ht : 0 ≤ t) (h : ∀ c d, hat K d (len (X.submatrix id (Subtype.val (p := (K · = c))))) ≤ y d * (x c * t)) :
    Cls (Prod.map K K) (replicateCol Unit fun p => X p.2 p.1) (fun c => y c.2 * x c.1) t := ⟨ht, fun c => by
  --> ⊢ hat (Prod.map K K) c (len (replicateCol Unit fun p => X p.2 p.1)) ≤ (fun c => y c.2 * x c.1) c * t
  grw [mul_assoc, ← h, hat_prod, hat_comm]
  --> ⊢ (hat K c.2 fun j => hat K c.1 fun i => len … (i, j)) ≤ hat K c.2 (len (X.submatrix id Subtype.val))
  exact le_of_eq (congrArg _ (funext fun a => (nrm_len_row fun i : {i // K i = c.1} => X a i).symm))⟩

variable {w : C → ℝ}

theorem Maps.trace {A B} (k : Maps (R := R) K H K A B) (hw : ∀ c, hat K c 1 ≤ w c • (1 : R)) :
    Acts H (Prod.map K K) (of fun s p => A s p.1 p.2) fun e c => w c.1 • 1 * B e c.1 c.2 := fun e =>
  ⟨fun c => mul_nonneg (hat_nonneg.trans (hw _)) ((k (e, _)).1 _), fun x => by
    --> ⊢ hat H e ((of fun s p => A s p.1 p.2) *ᵥ x) ≤ ∑ d, (fun e c => w c.1 • 1 * B e c.1 c.2) e d * hat (Prod.map K K) d x
    unfold mulVec; simp only [of_apply, dotProduct, Fintype.sum_prod_type, mul_assoc, ← mul_sum]
    --> ⊢ (hat H e fun x_1 => ∑ x_2, ∑ x_3, A x_1 x_2 x_3 * x (x_2, x_3)) ≤ ∑ x_1, w x_1 • 1 * ∑ i, B e x_1 i * hat (Prod.map K K) (x_1, i) x
    refine le_of_eq_of_le (congrArg _ (funext fun _ => (Fintype.sum_fiberwise K _).symm)) ((nrm_sum_le _).trans (sum_le_sum fun a _ => ?_))
    --> a : C;  x✝ : a ∈ univ
    --> ⊢ (nrm fun i => ∑ i_1, ∑ x_1, A (↑i) (↑i_1) x_1 * x (↑i_1, x_1)) ≤ w a • 1 * ∑ i, B e a i * hat (Prod.map K K) (a, i) x
    have := k.le (K' := K) (k := a) (x := fun j i => x (i, j)) (fun d => ((hat_prod (K := K) x (a, d)).trans (hat_comm ..)).ge) (e, a)
    --> this : (hat (Prod.map H K) (e, a) fun i => hat K a fun s => ∑ j, stack A i j * x (s, j)) ≤ ∑ d, stack B (e, a) d * hat (Prod.map K K) (a, d) x
    refine le_of_eq_of_le (by congr 1; ext; simp [mulVec, dotProduct]) ((nrm_mulVec (fun (s : {s // H s = e}) (i : {i // K i = a}) => ∑ j, A s i j * x (i, j)) 1).trans
      ((mul_comm ..).trans_le (mul_le_mul (hw a) (.trans ?_ this) (nrm_nonneg _) (hat_nonneg.trans (hw _)))))
    --> ⊢ (frob fun s i => ∑ j, A (↑s) (↑i) j * x (↑i, j)) ≤ hat (Prod.map H K) (e, a) fun i => hat K a fun s => ∑ j, stack A i j * x (s, j)
    rw [hat_prod]
    --> ⊢ … ≤ hat H (e, a).1 fun i => hat K (e, a).2 fun j => hat K a fun s => ∑ j_1, stack A (i, j) j_1 * x (s, j_1)
    exact nrm_mono (fun _ => nrm_nonneg _) fun s => nrm_mag.ge.trans <| nrm_mono (by simp) fun i =>
      (le_nrm (fun l : {i // K i = a} => mag (∑ j, A s i j * x (l, j))) i).trans_eq nrm_mag⟩

theorem acts_row {X B} {H : ι → E} (k : Acts (R := R) H K X B) : Acts (fun s : ι × Unit => H s.1) K (of (X ·.1)) B := fun e =>
  ⟨(k e).1, fun x => le_trans (le_of_sqr hat_nonneg (by simp [sqr_hat, Fintype.sum_prod_type]; rfl)) ((k e).2 x)⟩

/-- A ring, cut at a site. -/
theorem closed_le {A B} (k : Maps K H K A B) (hw : ∀ c, hat K c 1 ≤ w c • (1 : R)) {X : Matrix α α (Poly R S)} (ht : 0 ≤ t)
    (h : ∀ c d, hat K d (len (X.submatrix id (Subtype.val (p := (K · = c))))) ≤ y d * (x c * t)) :
    root (energy (trace (lin A * X))) ≤ nrm (fun e => ∑ c, w c • (x c * (B e *ᵥ y) c)) * t := by
  rw [closed_mul]
  --> ⊢ hs ((replicateRow Unit fun p => lin A p.1 p.2) * replicateCol Unit fun p => X p.2 p.1) ≤ …
  refine (hs_lin_mul fun s (_ : Unit) (p : α × α) => A s p.1 p.2).trans_le (((cls_vec ht h).acts (acts_row (k.trace hw))).hs.trans_eq ?_)
  --> ⊢ nrm ((fun e c => w c.1 • 1 * B e c.1 c.2) *ᵥ fun c => y c.2 * x c.1) * t = …
  congr 2; ext; simp only [mulVec, dotProduct, Fintype.sum_prod_type, mul_sum, Algebra.smul_def]; congr! 2; /-> x✝² : E;  x✝¹ : C;  a✝¹ : x✝¹ ∈ univ;  x✝ : C;  a✝ : x✝ ∈ univ  ⊢ (algebraMap ℝ R) (w x✝¹) * 1 * B x✝² x✝¹ x✝ * (y x✝ * x x✝¹) = (algebraMap ℝ R) (w x✝¹) * (x x✝¹ * (B x✝² x✝¹ x✝ * y x✝)) -/ ring

/-- With two sites, more of the terms are seen to be orthogonal. -/
theorem closed_two {A B B'} (k : Maps K H K A B) (k' : Maps K H K (fun s => (A s)ᵀ) B') (hw : ∀ c, hat K c 1 ≤ w c • (1 : R)) {X : Matrix α α (Poly R S)} (ht : 0 ≤ t)
    (h : ∀ c d, hat K d (len (X.submatrix id (Subtype.val (p := (K · = c))))) ≤ y d * (x c * t)) :
    root (energy (trace (lin A * lin A * X))) ≤ (nrm fun e : E × E => ∑ c, w c • ((B' e.1 *ᵥ x) c * (B e.2 *ᵥ y) c)) * t := by
  have : Acts (Prod.map H H) (Prod.map K K) (of fun s p => (A s.1 * A s.2) p.1 p.2) (of fun e c => ∑ a, w a • 1 * B' e.1 a c.1 * B e.2 a c.2) := by
    convert (k'.trace hw).chan (K' := H) (L' := K) (P := fun a => of (A · · a)) (Q := fun a => of (w a • 1 * B' · a ·)) (A := fun a => of (A · a ·)) (B := fun a => of (B · a ·))
      (fun c => ⟨(k c.swap).1, fun x => le_of_eq_of_le (by simp only [hat_prod]; apply hat_comm) ((k c.swap).2 x)⟩) using 1 <;>
      ext <;> simp [Matrix.sum_apply, mul_apply]
  refine le_of_eq_of_le ?_ (((cls_vec ht h).acts (acts_row this)).hs.trans_eq ?_)
  --> ⊢ … = hs (con S (of fun x => of (fun s p => (A s.1 * A s.2) p.1 p.2) x.1) * replicateCol Unit fun p => X p.2 p.1)
  · rw [closed_mul]
    --> ⊢ hs ((replicateRow Unit fun p => (lin A * lin A) p.1 p.2) * …) = hs (con S (of fun x => of (fun s p => (A s.1 * A s.2) p.1 p.2) x.1) * replicateCol Unit fun p => X p.2 p.1)
    obtain ⟨s, v, e⟩ := emb_cases (replicateCol Unit fun p : α × α => X p.2 p.1)
    --> s : Finset (FreeMonoid S);  v : ↥s → Matrix (α × α) Unit R
    --> e : (replicateCol Unit fun p => X p.2 p.1) = emb Subtype.val v
    have i := injective_mul (FreeMonoid.of_injective (α := S)) (n := 1) (fun _ => rfl) FreeMonoid.of_injective
    --> i : Function.Injective fun p => FreeMonoid.of p.1 * FreeMonoid.of p.2
    have f (e) (A : S × S → Matrix α α R) : replicateRow Unit (fun p : α × α => emb (S := S) e A p.1 p.2) = emb e fun s => of fun _ p => A s p.1 p.2 := by
      ext : 1; /-> i✝ : Unit;  j✝ : α × α  ⊢ replicateRow Unit (fun p => emb e A p.1 p.2) i✝ j✝ = emb e (fun s => of fun x p => A s p.1 p.2) i✝ j✝ -/ simp [emb]
    rw [e, lin, emb_mul, f]
    --> ⊢ hs ((emb (fun p => FreeMonoid.of p.1 * FreeMonoid.of p.2) fun s => of fun x p => (A s.1 * A s.2) p.1 p.2) * emb Subtype.val v) = hs (… * emb Subtype.val v)
    simp only [← nrm_len, con_mul_emb, emb_mul, funext (len_emb Subtype.val_injective _),
      funext (len_emb (injective_mul i (n := 2) (fun _ => rfl) Subtype.val_injective) _)]
    --> ⊢ (nrm fun x => nrm fun p => ((of fun x p_1 => (A p.1.1.1 * A p.1.1.2) p_1.1 p_1.2) * v p.1.2) x p.2) = nrm fun x => nrm fun p => (… * v p.1) x p.2
    exact congrArg root (by simp [sqr_nrm, Fintype.sum_prod_type]; /-> ⊢ ∑ x, ∑ x_1, ∑ x_2 ∈ s.attach, sqr (((of fun x_3 p => (A x * A x_1) p.1 p.2) * v x_2) PUnit.unit PUnit.unit) = ∑ x, ∑ y, ∑ x_1 ∈ s.attach, sqr ((… * v x_1) ((x, y), PUnit.unit) PUnit.unit) -/ rfl)
  --> ⊢ nrm ((of fun e c => ∑ a, w a • 1 * B' e.1 a c.1 * B e.2 a c.2) *ᵥ fun c => y c.2 * x c.1) * t = …
  · congr 2; ext; simp only [mulVec, dotProduct, Fintype.sum_prod_type, sum_mul, mul_sum, Algebra.smul_def, of_apply]
    --> x✝ : E × E
    --> ⊢ ∑ x_1, ∑ x_2, ∑ x_3, (algebraMap ℝ R) (w x_3) * 1 * B' x✝.1 x_3 x_1 * B x✝.2 x_3 x_2 * (y x_2 * x x_1) = ∑ x_1, ∑ x_2, ∑ i, (algebraMap ℝ R) (w x_1) * (B' x✝.1 x_1 i * x i * (B x✝.2 x_1 x_2 * y x_2))
    rw [sum_comm, sum_comm_cycle]; congr! 3; /-> x✝² : C;  a✝² : x✝² ∈ univ;  x✝¹ : C;  a✝¹ : x✝¹ ∈ univ;  x✝ : C;  a✝ : x✝ ∈ univ  ⊢ (algebraMap ℝ R) (w x✝²) * 1 * B' x✝³.1 x✝² x✝ * B x✝³.2 x✝² x✝¹ * (y x✝¹ * x x✝) = (algebraMap ℝ R) (w x✝²) * (B' x✝³.1 x✝² x✝ * x x✝ * (B x✝³.2 x✝² x✝¹ * y x✝¹)) -/ ring

def ket (S : Type) (r : α → R) := con S (replicateCol Unit r)

def bra (S : Type) (l : α → R) := con S (replicateRow Unit l)

variable {r l : α → R}

theorem Cls.ket {s : Matrix Unit δ (Poly R S)} (k : ∀ c, hat K c r ≤ y c) (h : Res.hs s ≤ a * t) (ht : 0 ≤ t) :
    Cls K (ket S r * s) (y · * a) t :=
  ((Cls.of_hs (L := id) h ht).con (B := fun c _ => y c) (by simpa [blk])).mono (by simp [mulVec, dotProduct])

theorem Cls.bra (h : Cls K u x t) (k : ∀ c, hat K c l ≤ y c) : Res.hs (bra S l * u) ≤ y ⬝ᵥ x * t := by
  rw [← nrm_len, ← hat_const (c := ())]
  --> ⊢ hat (fun x => ()) () (len (Res.bra S l * u)) ≤ y ⬝ᵥ x * t
  exact (h.con (B := fun _ => y) (by simpa [blk])).2 ()

variable [DecidableEq α]

theorem len_one : len (1 : Matrix α α (Poly R S)) = 1 := funext fun i => eq_of_sqr (hs_nonneg _) zero_le_one <| by
  --> ⊢ sqr (len 1 i) = sqr (1 i)
  simp [len, sqr_hs, one_apply, apply_ite energy]; /-> ⊢ energy 1 = 1 -/ simp [energy, MonoidAlgebra.one_def]

def kron (o i : α) : ℝ := if i = o then 1 else 0

def unit (o i : α) : R := kron o i • 1

theorem unit_eq (o : α) : unit o = Pi.single o (1 : R) := by ext; /-> ⊢ unit o x✝ = Pi.single o 1 x✝ -/ simp [unit, kron, Pi.single_apply]

structure Deflation (R C : Type) where
  vac : C
  (R' L' P' : C → R)

/-- Hats for `1 - r l`. -/
structure Deflation.Ok (F : Deflation R C) (K : α → C) (o : α) (r l : α → R) : Prop where
  single : ∀ i, K i = F.vac ↔ i = o
  hr : ∀ c, hat K c r ≤ F.R' c
  hl : ∀ c, hat K c l ≤ F.L' c
  hp : ∀ c, hat K c (fun i => l o * r i - unit o i) ≤ F.P' c

variable {o : α} {F : Deflation R C}

def Deflation.map (F : Deflation R C) (x : C → R) (a : R) (c : C) : R :=
  (if c = F.vac then 0 else x c) + F.P' c * x F.vac + F.R' c * (a + F.L' ⬝ᵥ fun c => if c = F.vac then 0 else x c)

theorem Cls.deflate (h : Cls K u x t) (ok : F.Ok K o r l) {s} (k : Res.hs s ≤ a * t) :
    Cls K ((1 - Res.ket S r * Res.bra S l) * u + Res.ket S r * (s : Matrix Unit δ (Poly R S))) (F.map x a) t := by
  obtain ⟨v, _, _, _⟩ := F
  --> v : C;  ok : { vac := v, R' := R'✝, L' := L'✝, P' := P'✝ }.Ok K o r l
  --> ⊢ Cls K … ({ vac := v, R' := R'✝, L' := L'✝, P' := P'✝ }.map x a) t
  obtain rfl : K o = v := (ok.single o).2 rfl
  --> ⊢ Cls K … ({ vac := K o, R' := R'✝, L' := L'✝, P' := P'✝ }.map x a) t
  have m : Cls K (u.updateRow o 0) (fun c => if c = K o then 0 else x c) t := ⟨h.1, fun c => by
    --> c : C  ⊢ hat K c (len (u.updateRow o 0)) ≤ (fun c => if c = K o then 0 else x c) c * t
    have := h.2 c
    --> this : hat K c (len u) ≤ x c * t
    simp only [hat_len] at *
    --> this : Res.hs (u.submatrix Subtype.val id) ≤ x c * t
    --> ⊢ Res.hs ((u.updateRow o 0).submatrix Subtype.val id) ≤ (if c = K o then 0 else x c) * t
    split
    --> h✝ : c = K o  ⊢ Res.hs ((u.updateRow o 0).submatrix Subtype.val id) ≤ 0 * t
    · rw [show (u.updateRow o 0).submatrix (Subtype.val (p := (K · = c))) id = 0 by ext i : 1; simp [(ok.single i).1 (by grind)]]; /-> ⊢ Res.hs 0 ≤ 0 * t -/ simp
    --> h✝ : ¬c = K o  ⊢ Res.hs ((u.updateRow o 0).submatrix Subtype.val id) ≤ x c * t
    · convert this using 2; ext i : 1; /-> i : { x // K x = c };  j✝ : δ  ⊢ (u.updateRow o 0).submatrix Subtype.val id i j✝ = u.submatrix Subtype.val id i j✝ -/ simp [show i.1 ≠ o by grind]⟩
  have n := (m.add (.ket (s := replicateRow _ (u o)) (r := fun i => -(l o * r i - unit o i)) (fun c => (nrm_neg _).trans_le (ok.hp c))
    (.trans (le_nrm (ι := {i // K i = K o}) (len u ·) ⟨o, rfl⟩) (h.2 _)) h.1)).add
    (.ket ok.hr (((hs_sub ..).trans (add_le_add k (m.bra ok.hl))).trans (add_mul ..).ge) h.1)
  convert! n using 1
  --> ⊢ (1 - Res.ket S r * Res.bra S l) * u + Res.ket S r * s = u.updateRow o 0 + (Res.ket S fun i => -(l o * r i - unit o i)) * replicateRow Unit (u o) + Res.ket S r * (s - Res.bra S l * u.updateRow o 0)
  rw [Matrix.sub_mul, Matrix.one_mul, Matrix.mul_assoc,
    show u.updateRow o 0 = u - of fun i j => if i = o then u o j else 0 by ext : 1; simp [updateRow_apply]; /-> j✝ : δ  ⊢ (if i✝ = o then 0 else u i✝ j✝) = u i✝ j✝ - if i✝ = o then u o j✝ else 0 -/ split <;> simp [*]]
  --> ⊢ u - Res.ket S r * (Res.bra S l * u) + Res.ket S r * s = (u - of fun i j => if i = o then u o j else 0) + … + Res.ket S r * (s - Res.bra S l * (u - of fun i j => if i = o then u o j else 0))
  ext i j : 1
  --> i : α;  j : δ  ⊢ (u - Res.ket S r * (Res.bra S l * u) + Res.ket S r * s) i j = (… + …) i j
  simp [-MonoidAlgebra.singleOneRingHom_apply, Res.ket, Res.bra, Res.con, mul_apply, unit_eq, Pi.single_apply, mul_sub, sub_mul,
    mul_comm (l o), mul_assoc]
  abel

/-- `z (min j k) * ρ ^ j` is an orbit of the hats `B` and the deflation, with the source `θ + ε |z|` on `r`. Where `skip` is set, it keeps `z 0`. -/
structure Path (F : Deflation R C) (B : E → Matrix C C R) where
  k : ℕ
  (θ ε ρ : R)
  (z x : ℕ → C → R)
  y : ℕ → C → E → R
  a : ℕ → R
  skip : ℕ → C → ℕ
  z0 : ∀ j c, 0 ≤ z j c
  hy : ∀ j c e, (B e *ᵥ z j) c ≤ y j c e
  hx : ∀ j c, nrm (y j c) ≤ x j c
  ha : ∀ j, ε * nrm (z j) + F.L' ⬝ᵥ (fun c => if c = F.vac then 0 else x j c) ≤ a j
  hz : ∀ j < k + 1, ∀ c, (if skip j c = 0 then (if c = F.vac then 0 else x j c) + F.P' c * x j F.vac + F.R' c * (θ + a j) else z 0 c * ρ) ≤
    z (min (j + 1) k) c * ρ
  pos : 0 ≤ θ ∧ 0 ≤ ε ∧ 0 ≤ ρ

namespace Path
variable {A : S → Matrix α α R} {B : E → Matrix C C R} (P : Path F B) (ok : F.Ok K o r l) (k : Maps K H K A B)

def at' (j) := P.z (min j P.k)

def size (j) := nrm (P.at' j) * P.ρ ^ j

include ok k

theorem cls (h : Cls K u (P.z 0) t) {X n} (b : Matrix Unit α (Poly R S)) (hX : X = (1 - ket S r * bra S l) * lin A + ket S r * b)
    (hf : P.skip = 0 ∨ ∀ j ≤ n, Cls K (X ^ j * u) (P.z 0) (P.ρ ^ j * t))
    (hb : ∀ j < n, hs (b * (X ^ j * u)) ≤ P.θ * (P.ρ ^ j * t) + P.ε * hs (X ^ j * u)) : ∀ j ≤ n, Cls K (X ^ j * u) (P.at' j) (P.ρ ^ j * t)
  | 0, _ => by simpa [at']
  | j + 1, hj => by
    --> ⊢ Cls K (X ^ (j + 1) * u) (P.at' (j + 1)) (P.ρ ^ (j + 1) * t)
    have ih := cls h b hX hf hb j (by omega)
    --> ih : Cls K (X ^ j * u) (P.at' j) (P.ρ ^ j * t)
    have := ih.1; have := P.pos.2.1
    --> this✝ : 0 ≤ P.ρ ^ j * t;  this : 0 ≤ P.ε
    refine ⟨mul_nonneg (pow_nonneg P.pos.2.2 _) h.1, fun c => ?_⟩
    --> c : C  ⊢ hat K c (len (X ^ (j + 1) * u)) ≤ P.at' (j + 1) c * (P.ρ ^ (j + 1) * t)
    have := hat_nonneg.trans (ok.hr c)
    --> this : 0 ≤ F.R' c
    grw [pow_succ' P.ρ, mul_assoc P.ρ, ← mul_assoc, at', show min (j + 1) P.k = min (min j P.k + 1) P.k by omega, ← P.hz _ (by omega)]
    --> ⊢ hat K c (len (X ^ (j + 1) * u)) ≤ (if P.skip (min j P.k) c = 0 then (if c = F.vac then 0 else P.x (min j P.k) c) + F.P' c * P.x (min j P.k) F.vac + F.R' c * (P.θ + P.a (min j P.k)) else P.z 0 c * P.ρ) * (P.ρ ^ j * t)
    by_cases e : P.skip (min j P.k) c = 0
    swap
    --> e : ¬P.skip (min j P.k) c = 0
    · rw [if_neg e, mul_assoc, ← mul_assoc P.ρ, ← pow_succ']; /-> ⊢ hat K c (len (X ^ (j + 1) * u)) ≤ P.z 0 c * (P.ρ ^ (j + 1) * t) -/ exact (hf.resolve_left (fun k => e (by simp [k])) _ hj).2 c
    --> e : P.skip (min j P.k) c = 0
    grw [if_pos e, ← P.ha, ← add_assoc]
    --> ⊢ hat K c (len (X ^ (j + 1) * u)) ≤ (… + F.R' c * (P.θ + P.ε * nrm (P.z (min j P.k)) + F.L' ⬝ᵥ fun c => if c = F.vac then 0 else P.x (min j P.k) c)) * (P.ρ ^ j * t)
    convert! (((ih.lin k (P.hy _)).mono (P.hx _)).deflate ok ((hb j hj).trans (by grw [ih.hs, ← mul_assoc P.ε, ← add_mul]))).2 c using 3
    --> ⊢ X ^ (j + 1) * u = (1 - ket S r * bra S l) * (lin A * (X ^ j * u)) + ket S r * (b * (X ^ j * u))
    rw [pow_succ']; nth_rw 1 [hX]; /-> ⊢ ((1 - ket S r * bra S l) * lin A + ket S r * b) * X ^ j * u = … -/ simp only [Matrix.add_mul, Matrix.mul_assoc]

theorem decay (all : P.skip = 0) (h : ∀ c, hat K c (len u) ≤ P.z 0 c) {b : Matrix Unit α (Poly R S)} (d : Deg 1 b) (hb : hs b ≤ P.ε) (j) :
    Cls K (((1 - ket S r * bra S l) * lin A + ket S r * b) ^ j * u) (P.at' j) (P.ρ ^ j) := by
  simpa using P.cls (u := u) ok k ⟨zero_le_one, by simpa⟩ b rfl (.inl all) (fun j _ => le_add_of_nonneg_of_le
    (by simpa using mul_nonneg P.pos.1 (pow_nonneg P.pos.2.2 j)) ((d.mul_le _).trans (mul_le_mul_of_nonneg_right hb (hs_nonneg _)))) j le_rfl

theorem ring (all : P.skip = 0) (h : ∀ c, hat K c 1 ≤ P.z 0 c) {b : Matrix Unit α (Poly R S)} (d : Deg 1 b) (hb : hs b ≤ P.ε) {τ n} (tr : Tr τ) :
    τ (trace (((1 - ket S r * bra S l) * lin A + ket S r * b) ^ (2 * n + 1))) ≤ P.size n * P.size (n + 1) := by
  have h (j) := (P.decay (u := (1 : Matrix α α _)) ok k all (by rwa [len_one]) d hb j).hs
  --> h : ∀ (j : ℕ), hs (((1 - ket S r * bra S l) * lin A + ket S r * b) ^ j * 1) ≤ nrm (P.at' j) * P.ρ ^ j
  simp only [mul_one] at h
  --> h : ∀ (j : ℕ), hs (((1 - ket S r * bra S l) * lin A + ket S r * b) ^ j) ≤ nrm (P.at' j) * P.ρ ^ j
  have : Deg 1 ((1 - ket S r * bra S l) * lin A + ket S r * b) := by
    convert (Deg.lin A).sub ((show Deg 0 (ket S r) from .con _).mul (((show Deg 0 (bra S l) from .con _).mul (.lin A)).sub d))
    --> ⊢ (1 - ket S r * bra S l) * lin A + ket S r * b = lin A - ket S r * (bra S l * lin A - b)
    simp [sub_mul, Matrix.mul_sub, Matrix.mul_assoc, sub_add]
  grw [two_mul, add_assoc, pow_add, tr.mul_le (this.pow n)]
  --> ⊢ hs (… ^ n) * hs (((1 - ket S r * bra S l) * lin A + ket S r * b) ^ (n + 1)) ≤ P.size n * P.size (n + 1)
  exact mul_le_mul_of_nonneg (h _) (h _) (hs_nonneg _) ((hs_nonneg _).trans (h _))

end Path
end
end Res
end

section -- Res.Zip
/-! The difference of two rings that zippers relate is a sum of local defects, up to small terms. -/

namespace Res
open Matrix Finset
noncomputable section
set_option maxHeartbeats 200000

variable {R S F α β γ : Type} [Fintype α] [Fintype β] [Fintype γ] [DecidableEq α] [DecidableEq β]

section
variable [Ring F] (A : Matrix α α F) (K Y : Matrix α β F) (N : Matrix β β F) (n : ℕ)

def conv : Matrix α β F := ∑ j ∈ range n, A ^ (n - 1 - j) * K * N ^ j

@[simp] theorem conv_zero : conv A K N 0 = 0 := rfl

theorem conv_succ : conv A K N (n + 1) = A * conv A K N n + K * N ^ n := by
  simp only [conv, sum_range_succ, Matrix.mul_sum, ← Matrix.mul_assoc, ← pow_succ']
  --> ⊢ ∑ j ∈ range n, A ^ (n + 1 - 1 - j) * K * N ^ j + A ^ (n + 1 - 1 - n) * K * N ^ n = ∑ x ∈ range n, A ^ (n - 1 - x + 1) * K * N ^ x + K * N ^ n
  congr 1
  --> ⊢ ∑ j ∈ range n, A ^ (n + 1 - 1 - j) * K * N ^ j = ∑ x ∈ range n, A ^ (n - 1 - x + 1) * K * N ^ x
  · congr! 4 with j hj; /-> j : ℕ;  hj : j ∈ range n  ⊢ n + 1 - 1 - j = n - 1 - j + 1 -/ grind
  --> ⊢ A ^ (n + 1 - 1 - n) * K * N ^ n = K * N ^ n
  · simp

theorem conv_add : conv A (K + Y) N n = conv A K N n + conv A Y N n := by
  simp [conv, Matrix.mul_add, Matrix.add_mul, sum_add_distrib]

theorem duhamel (h : Y * N = A * Y + K) : Y * N ^ n = A ^ n * Y + conv A K N n := by
  induction n with
  --> ⊢ Y * N ^ 0 = A ^ 0 * Y + conv A K N 0
  | zero => simp
  --> ih : Y * N ^ n = A ^ n * Y + conv A K N n  ⊢ Y * N ^ (n + 1) = A ^ (n + 1) * Y + conv A K N (n + 1)
  | succ n ih => rw [pow_succ', ← Matrix.mul_assoc, h]; /-> ⊢ (A * Y + K) * N ^ n = A ^ (n + 1) * Y + conv A K N (n + 1) -/ simp [Matrix.add_mul, Matrix.mul_assoc, ih, conv_succ, Matrix.mul_add, pow_succ', add_assoc]

theorem fromBlocks_pow : fromBlocks A K 0 N ^ n = fromBlocks (A ^ n) (conv A K N n) 0 (N ^ n) := by
  induction n <;> simp [pow_succ', fromBlocks_multiply, conv_succ, *]

theorem trace_fromBlocks_pow : trace (fromBlocks A K 0 N ^ n) = trace (A ^ n) + trace (N ^ n) := by
  simp [fromBlocks_pow, trace]

end

variable [CommRing R] [Algebra ℝ R] [PartialOrder R] [Coords R] [Fintype S] {τ : Poly R S →+ R} {n : ℕ}
  {A w w' : Matrix α α (Poly R S)} {M N : Matrix β β (Poly R S)} {Y : Matrix α β (Poly R S)} {Z d : Matrix β α (Poly R S)}
  {e : Matrix α Unit (Poly R S)} {f : Matrix Unit α (Poly R S)} {c c' x y : R}

/-- Perturbation of a ring to first order, with the remainder. -/
theorem Tr.perturb (h : Tr τ) (x0 : 0 ≤ x) (y0 : 0 ≤ y) (hy : x + n * (x * y) ≤ y)
    (hx : ∀ j ≤ n, ∀ v : Matrix Unit α (Poly R S), hs (v * (Y * N ^ j * d) * w') ≤ x * hs (v * w'))
    (hτ : ∀ j ≤ n, ∀ z : Matrix α α (Poly R S), (∀ v : Matrix Unit α (Poly R S), hs (v * z * w') ≤ y * hs (v * w')) →
      τ (trace (Y * N ^ j * d * z)) ≤ x * y) :
    τ (trace ((N + d * Y) ^ (n + 1))) ≤
      τ (trace (N ^ (n + 1))) + ∑ j ∈ range (n + 1), (τ (trace (Y * N ^ n * d)) + j * (x * y)) := by
  have e1 (j) := duhamel N (d * Y) 1 (N + d * Y) j (by simp)
  --> e1 : ∀ (j : ℕ), 1 * (N + d * Y) ^ j = N ^ j * 1 + conv N (d * Y) (N + d * Y) j
  have e2 (j) := duhamel (N + d * Y) (-(d * Y)) 1 N j (by simp)
  --> e2 : ∀ (j : ℕ), 1 * N ^ j = (N + d * Y) ^ j * 1 + conv (N + d * Y) (-(d * Y)) N j
  generalize N + d * Y = M at *
  --> M : Matrix β β (Poly R S);  e1 : ∀ (j : ℕ), 1 * M ^ j = N ^ j * 1 + conv N (d * Y) M j
  --> e2 : ∀ (j : ℕ), 1 * N ^ j = M ^ j * 1 + conv M (-(d * Y)) N j
  --> ⊢ τ (M ^ (n + 1)).trace ≤ τ (N ^ (n + 1)).trace + ∑ j ∈ range (n + 1), (τ (Y * N ^ n * d).trace + ↑j * (x * y))
  simp only [conv, one_mul, mul_one, mul_neg, neg_mul, sum_neg_distrib, eq_add_neg_iff_add_eq] at e1 e2
  --> e1 : ∀ (j : ℕ), M ^ j = N ^ j + ∑ j_1 ∈ range j, N ^ (j - 1 - j_1) * (d * Y) * M ^ j_1
  --> e2 : ∀ (j : ℕ), N ^ j + ∑ x ∈ range j, M ^ (j - 1 - x) * (d * Y) * N ^ x = M ^ j
  have k (j) (hj : j ≤ n) (v : Matrix Unit α (Poly R S)) : hs (v * (Y * M ^ j * d) * w') ≤ y * hs (v * w') := by
    induction j using Nat.strong_induction_on generalizing v with | _ j ih
    --> ih : ∀ m < j, m ≤ n → ∀ (v : Matrix Unit α (Poly R S)), hs (v * (Y * M ^ m * d) * w') ≤ y * hs (v * w')
    have := hs_nonneg (v * w')
    --> this : 0 ≤ hs (v * w')
    have k (i) (hi : i ∈ range j) : hs (v * (Y * (N ^ (j - 1 - i) * (d * Y) * M ^ i) * d) * w') ≤ y * (x * hs (v * w')) := by
      grw [← hx (j - 1 - i) (by omega), ← ih i (by grind) (by grind)]
      --> ⊢ … ≤ hs (v * (Y * N ^ (j - 1 - i) * d) * (Y * M ^ i * d) * w')
      simp only [Matrix.mul_assoc, le_rfl]
    simp only [e1 j, Matrix.mul_add, Matrix.add_mul, Matrix.mul_sum, Matrix.sum_mul]
    --> ⊢ hs (v * (Y * N ^ j * d) * w' + ∑ a ∈ range j, v * (Y * (N ^ (j - 1 - a) * (d * Y) * M ^ a) * d) * w') ≤ y * hs (v * w')
    grw [← hy, hs_add, hs_sum, hx j hj, sum_le_sum k, ← hj]
    --> ⊢ x * hs (v * w') + ∑ i ∈ range j, y * (x * hs (v * w')) ≤ (x + ↑j * (x * y)) * hs (v * w')
    exact le_of_eq (by simp; /-> ⊢ x * hs (v * w') + ↑j * (y * (x * hs (v * w'))) = (x + ↑j * (x * y)) * hs (v * w') -/ ring)
  rw [e1, trace_add, map_add, trace_sum, map_sum]
  --> ⊢ τ (N ^ (n + 1)).trace + ∑ x ∈ range (n + 1), τ (N ^ (n + 1 - 1 - x) * (d * Y) * M ^ x).trace ≤ …
  gcongr with j hj
  --> j : ℕ;  hj : j ∈ range (n + 1)
  --> ⊢ τ (N ^ (n + 1 - 1 - j) * (d * Y) * M ^ j).trace ≤ τ (Y * N ^ n * d).trace + ↑j * (x * y)
  have c (i) (z : Matrix β β (Poly R S)) : τ (trace (N ^ (n - j) * (d * Y) * (z * (d * Y) * N ^ i))) =
      τ (trace (Y * N ^ (i + (n - j)) * d * (Y * z * d))) := by
    simpa only [Matrix.mul_assoc, pow_add] using h.cyc (N ^ (n - j) * d * Y * z * d) (Y * N ^ i)
  simp only [← e2 j, mul_add, mul_sum, trace_add, map_add, trace_sum, map_sum, Nat.add_sub_cancel, c]
  --> ⊢ τ (N ^ (n - j) * (d * Y) * N ^ j).trace + ∑ x ∈ range j, τ (Y * N ^ (x + (n - j)) * d * (Y * M ^ (j - 1 - x) * d)).trace ≤ …
  gcongr ?_ + ?_
  --> ⊢ τ (N ^ (n - j) * (d * Y) * N ^ j).trace ≤ τ (Y * N ^ n * d).trace
  · rw [h.cyc, ← mul_assoc, pow_mul_pow_sub _ (by grind), ← Matrix.mul_assoc, h.cyc, Matrix.mul_assoc]
  --> ⊢ ∑ x ∈ range j, τ (Y * N ^ (x + (n - j)) * d * (Y * M ^ (j - 1 - x) * d)).trace ≤ ↑j * (x * y)
  · exact (sum_le_sum fun i hi => hτ _ (by grind) _ (k _ (by grind))).trans (by simp)

/-- `b` is the vacuum row of `Y M`, and `N` is `M` without its vacuum. -/
theorem Tr.expand (h : Tr τ) {b : Matrix Unit β (Poly R S)} (hN : N = M - Z * (e * b)) (hd : d = M * Z - Z * A)
    (deg : ∀ j, ∃ k, Deg k (b * N ^ j * d * w')) (arc : ∀ j ≤ n, Rt (A ^ j * e) c w')
    (hx : c * ∑ j ∈ range n, hs (b * N ^ j * d * w') ≤ x) (y0 : 0 ≤ y) (hy : x + n * (x * y) ≤ y) :
    τ (trace (M ^ (n + 1))) - τ (trace (A ^ (n + 1))) ≤
      τ (trace (N ^ (n + 1))) + (-τ) (trace ((A - e * b * Z) ^ (n + 1))) +
        ∑ j ∈ range (n + 1), (τ (trace (conv A (e * b) N n * d)) + j * (x * y)) := by
  have c0 := (arc 0 n.zero_le).pos
  --> c0 : 0 ≤ c
  replace hx (j) (hj : j ≤ n) : c * ∑ i ∈ range j, hs (b * N ^ i * d * w') ≤ x := by
    grw [← hx]; gcongr; /-> ⊢ ∀ i ∈ range n, i ∉ range j → 0 ≤ hs (b * N ^ i * d * w') -/ exact fun _ _ _ => hs_nonneg _
  have e1 (j) : fromCols (1 : Matrix α α (Poly R S)) (0 : Matrix α β _) * fromBlocks A (e * b) 0 N ^ j *
      fromRows (0 : Matrix α α _) d = conv A (e * b) N j * d := by
    simp [fromBlocks_pow, fromCols_mul_fromBlocks, fromCols_mul_fromRows]
  --> e1 : ∀ (j : ℕ), fromCols 1 0 * fromBlocks A (e * b) 0 N ^ j * fromRows 0 d = conv A (e * b) N j * d
  have k := h.perturb (N := fromBlocks A (e * b) 0 N) (d := fromRows 0 d) (Y := fromCols 1 0) (w' := w')
    (by simpa using hx 0 n.zero_le) y0 hy (fun j hj v => ?_) fun j hj z hz => ?_
  --> k : τ ((fromBlocks A (e * b) 0 N + fromRows 0 d * fromCols 1 0) ^ (n + 1)).trace ≤ τ (fromBlocks A (e * b) 0 N ^ (n + 1)).trace + ∑ j ∈ range (n + 1), (τ (fromCols 1 0 * fromBlocks A (e * b) 0 N ^ n * fromRows 0 d).trace + ↑j * (x * y))
  · have s : SemiconjBy (fromBlocks 1 0 Z 1) (fromBlocks A (e * b) d N) (fromBlocks (A - e * b * Z) (e * b) 0 M) := by
      simp [SemiconjBy, fromBlocks_multiply, hN, hd]
    have t := h.cyc (fromBlocks 1 0 (-Z) (1 : Matrix β β _)) (fromBlocks (1 : Matrix α α _) 0 Z 1 * fromBlocks A (e * b) d N ^ (n + 1))
    --> t : τ (fromBlocks 1 0 (-Z) 1 * (fromBlocks 1 0 Z 1 * fromBlocks A (e * b) d N ^ (n + 1))).trace = τ (fromBlocks 1 0 Z 1 * fromBlocks A (e * b) d N ^ (n + 1) * fromBlocks 1 0 (-Z) 1).trace
    rw [← mul_assoc, s.pow_right _, mul_assoc (_ ^ _)] at t
    --> t : τ (fromBlocks 1 0 (-Z) 1 * fromBlocks 1 0 Z 1 * fromBlocks A (e * b) d N ^ (n + 1)).trace = τ (fromBlocks (A - e * b * Z) (e * b) 0 M ^ (n + 1) * (fromBlocks 1 0 Z 1 * fromBlocks 1 0 (-Z) 1)).trace
    simp [fromBlocks_multiply] at t
    --> t : τ (fromBlocks A (e * b) d N ^ (n + 1)).trace = τ (fromBlocks (A - e * b * Z) (e * b) 0 M ^ (n + 1)).trace
    simp only [e1, fromRows_mul_fromCols, Matrix.mul_one, Matrix.mul_zero, fromBlocks_add, add_zero, zero_add, t,
      trace_fromBlocks_pow, map_add] at k
    --> k : τ ((A - e * b * Z) ^ (n + 1)).trace + τ (M ^ (n + 1)).trace ≤ τ (A ^ (n + 1)).trace + τ (N ^ (n + 1)).trace + ∑ x_1 ∈ range (n + 1), (τ (conv A (e * b) N n * d).trace + ↑x_1 * (x * y))
    rw [← sub_nonneg] at k ⊢
    --> k : 0 ≤ … - (τ ((A - e * b * Z) ^ (n + 1)).trace + τ (M ^ (n + 1)).trace)
    --> ⊢ 0 ≤ … - (τ (M ^ (n + 1)).trace - τ (A ^ (n + 1)).trace)
    exact k.trans_eq (by rw [AddMonoidHom.neg_apply]; /-> ⊢ τ (A ^ (n + 1)).trace + τ (N ^ (n + 1)).trace + ∑ x_1 ∈ range (n + 1), (τ (conv A (e * b) N n * d).trace + ↑x_1 * (x * y)) - (τ ((A - e * b * Z) ^ (n + 1)).trace + τ (M ^ (n + 1)).trace) = τ (N ^ (n + 1)).trace + -τ ((A - e * b * Z) ^ (n + 1)).trace + … - … -/ ring)
  --> j : ℕ;  hj : j ≤ n;  v : Matrix Unit α (Poly R S)
  --> ⊢ hs (v * (fromCols 1 0 * fromBlocks A (e * b) 0 N ^ j * fromRows 0 d) * w') ≤ x * hs (v * w')
  · have := hs_nonneg (v * w')
    --> this : 0 ≤ hs (v * w')
    simp only [e1, conv, Matrix.mul_sum, Matrix.sum_mul]
    --> ⊢ hs (∑ a ∈ range j, v * (A ^ (j - 1 - a) * (e * b) * N ^ a * d) * w') ≤ x * hs (v * w')
    grw [hs_sum, ← hx j hj, mul_right_comm, mul_sum]
    --> ⊢ ∑ i ∈ range j, hs (v * (A ^ (j - 1 - i) * (e * b) * N ^ i * d) * w') ≤ ∑ i ∈ range j, c * hs (v * w') * hs (b * N ^ i * d * w')
    gcongr with i
    --> i : ℕ;  a✝ : i ∈ range j
    --> ⊢ hs (v * (A ^ (j - 1 - i) * (e * b) * N ^ i * d) * w') ≤ c * hs (v * w') * hs (b * N ^ i * d * w')
    have := hs_nonneg (b * N ^ i * d * w')
    --> this : 0 ≤ hs (b * N ^ i * d * w')
    grw [← (arc (j - 1 - i) (by omega)).le, ← (deg i).choose_spec.mul_le']
    --> ⊢ hs (v * (A ^ (j - 1 - i) * (e * b) * N ^ i * d) * w') ≤ hs (v * (A ^ (j - 1 - i) * e) * (b * N ^ i * d * w'))
    simp only [Matrix.mul_assoc, le_rfl]
  --> j : ℕ;  hj : j ≤ n;  z : Matrix α α (Poly R S)
  --> hz : ∀ (v : Matrix Unit α (Poly R S)), hs (v * z * w') ≤ y * hs (v * w')
  --> ⊢ τ (fromCols 1 0 * fromBlocks A (e * b) 0 N ^ j * fromRows 0 d * z).trace ≤ x * y
  · simp only [e1, conv, Matrix.sum_mul, trace_sum, map_sum]
    --> ⊢ ∑ x ∈ range j, τ (A ^ (j - 1 - x) * (e * b) * N ^ x * d * z).trace ≤ x * y
    grw [← hx j hj, mul_right_comm, mul_sum]
    --> ⊢ … ≤ ∑ i ∈ range j, c * y * hs (b * N ^ i * d * w')
    gcongr with i
    --> i : ℕ;  a✝ : i ∈ range j
    --> ⊢ τ (A ^ (j - 1 - i) * (e * b) * N ^ i * d * z).trace ≤ c * y * hs (b * N ^ i * d * w')
    grw [mul_assoc c, ← hz, ← (arc (j - 1 - i) (by omega)).le, ← h.unit, h.cyc _ (_ * e)]
    --> ⊢ τ (A ^ (j - 1 - i) * (e * b) * N ^ i * d * z).trace ≤ τ (A ^ (j - 1 - i) * e * (b * N ^ i * d * z)).trace
    simp only [Matrix.mul_assoc, le_rfl]

theorem observe (h : ℕ → Matrix α γ (Poly R S))
    (k : ∀ v : Matrix α γ (Poly R S), ∑ i ∈ range n, hs (f * A ^ i * v) ≤ c * hs (w * v)) :
    ∑ j ∈ range n, hs (f * h j) ≤ c * (hs (w * h 0) + ∑ j ∈ range n, hs (w * (h (j + 1) - A * h j))) := by
  suffices ∀ l m, l + m = n → ∑ j ∈ range l, hs (f * h j) + ∑ i ∈ range m, hs (f * A ^ i * h l) ≤
    c * (hs (w * h 0) + ∑ j ∈ range l, hs (w * (h (j + 1) - A * h j))) by simpa using this n 0 rfl
  intro l
  --> l : ℕ
  --> ⊢ ∀ (m : ℕ), l + m = n → ∑ j ∈ range l, hs (f * h j) + ∑ i ∈ range m, hs (f * A ^ i * h l) ≤ c * (hs (w * h 0) + ∑ j ∈ range l, hs (w * (h (j + 1) - A * h j)))
  induction l with
  --> ⊢ ∀ (m : ℕ), 0 + m = n → ∑ j ∈ range 0, hs (f * h j) + ∑ i ∈ range m, hs (f * A ^ i * h 0) ≤ c * (hs (w * h 0) + ∑ j ∈ range 0, hs (w * (h (j + 1) - A * h j)))
  | zero => simpa using k _
  | succ l ih =>
    --> ih : ∀ (m : ℕ), l + m = n → ∑ j ∈ range l, hs (f * h j) + ∑ i ∈ range m, hs (f * A ^ i * h l) ≤ c * (hs (w * h 0) + ∑ j ∈ range l, hs (w * (h (j + 1) - A * h j)))
    --> ⊢ ∀ (m : ℕ), l + 1 + m = n → ∑ j ∈ range (l + 1), hs (f * h j) + ∑ i ∈ range m, hs (f * A ^ i * h (l + 1)) ≤ c * (hs (w * h 0) + ∑ j ∈ range (l + 1), hs (w * (h (j + 1) - A * h j)))
    intro m hm
    --> m : ℕ;  hm : l + 1 + m = n
    grw [sum_range_succ, sum_range_succ, ← add_assoc, mul_add, ← ih (m + 1) (by omega), ← k, sum_range_succ',
      ← sum_le_sum_of_subset_of_nonneg (range_mono (show m ≤ n by omega)) fun _ _ _ => hs_nonneg _, add_comm _ (hs (f * A ^ 0 * _))]
    --> ⊢ ∑ x ∈ range l, hs (f * h x) + hs (f * h l) + … ≤ ∑ j ∈ range l, hs (f * h j) + (hs (f * A ^ 0 * h l) + ∑ k ∈ range m, hs (f * A ^ (k + 1) * h l)) + ∑ i ∈ range m, hs (f * A ^ i * (h (l + 1) - A * h l))
    simp only [add_assoc, ← sum_add_distrib]
    --> ⊢ ∑ x ∈ range l, hs (f * h x) + (hs (f * h l) + …) ≤ ∑ x ∈ range l, hs (f * h x) + (hs (f * A ^ 0 * h l) + ∑ x ∈ range m, (hs (f * A ^ (x + 1) * h l) + hs (f * A ^ x * (h (l + 1) - A * h l))))
    grw [← hs_add]
    --> ⊢ … ≤ ∑ x ∈ range l, hs (f * h x) + (hs (f * A ^ 0 * h l) + ∑ x ∈ range m, hs (f * A ^ (x + 1) * h l + f * A ^ x * (h (l + 1) - A * h l)))
    simp [pow_succ, Matrix.mul_sub, Matrix.mul_assoc]

/-- What the expansion needs to know about the chain of `A` and its vacuum `e f`. -/
structure Returns (A w : Matrix α α (Poly R S)) (e : Matrix α Unit (Poly R S)) (f : Matrix Unit α (Poly R S)) (n : ℕ) (c : R) :
    Prop where
  pos : 0 ≤ c
  one : f * e = 1
  vac : Lf f 1 w
  rest : Lf (w * (1 - e * f)) 1 w
  sum (v : Matrix α α (Poly R S)) : ∑ i ∈ range n, hs (f * A * ((1 - e * f) * A) ^ i * v) ≤ c * hs (w * v)

theorem Returns.renewal (k : Returns A w e f n c) {h s : ℕ → Matrix α α (Poly R S)} (h0 : h 0 = s 0)
    (eq : ∀ j, h (j + 1) = (1 - e * f) * (A * h j + s (j + 1))) :
    ∑ j ∈ range n, hs (f * (A * h j + s (j + 1))) ≤ (c + 1) * ∑ j ∈ range (n + 1), hs (w * s j) := by
  have := k.pos
  --> this : 0 ≤ c
  simp only [Matrix.mul_add, ← Matrix.mul_assoc] at eq ⊢
  --> eq : ∀ (j : ℕ), h (j + 1) = (1 - e * f) * A * h j + (1 - e * f) * s (j + 1)
  --> ⊢ ∑ x ∈ range n, hs (f * A * h x + f * s (x + 1)) ≤ (c + 1) * ∑ j ∈ range (n + 1), hs (w * s j)
  grw [hs_add, sum_add_distrib, observe h k.sum]
  --> ⊢ c * (hs (w * h 0) + ∑ j ∈ range n, hs (w * (h (j + 1) - (1 - e * f) * A * h j))) + ∑ x ∈ range n, hs (f * s (x + 1)) ≤ …
  simp only [eq, add_sub_cancel_left, ← mul_assoc]
  --> ⊢ c * (hs (w * h 0) + ∑ x ∈ range n, hs (w * (1 - e * f) * s (x + 1))) + ∑ x ∈ range n, hs (f * s (x + 1)) ≤ …
  grw [k.rest.le, k.vac.le, sum_range_succ', add_comm (∑ _ ∈ _, _), add_one_mul]
  --> ⊢ c * (hs (w * h 0) + ∑ x ∈ range n, 1 * hs (w * s (x + 1))) + ∑ x ∈ range n, 1 * hs (w * s (x + 1)) ≤ c * (hs (w * s 0) + ∑ x ∈ range n, hs (w * s (x + 1))) + (hs (w * s 0) + ∑ x ∈ range n, hs (w * s (x + 1)))
  simp [h0, hs_nonneg]

/-- The local defect with `j + 1` sites. -/
def defect [Ring F] (g : Matrix α α F) (d' : Matrix α β F) (N : Matrix β β F) (d : Matrix β α F) : ℕ → Matrix α α F
  | 0 => g
  | j + 1 => d' * N ^ j * d

theorem Tr.ring (h : Tr τ) (k : Returns A w e f n c) {Δ} (pin : Y * Z * e = e) (hN : N = (1 - Z * e * (f * Y)) * M)
    (hd : d = M * Z - Z * A) (hΔ : Δ = defect (Y * d) (Y * M - A * Y) N d)
    (deg : ∀ j, ∃ k, Deg k (f * Y * M * N ^ j * d * w')) (arc : ∀ j ≤ n, Rt (A ^ j * e) c' w')
    (hx : c' * ((c + 1) * ∑ j ∈ range (n + 1), hs (w * (Δ j * w'))) ≤ x) (y0 : 0 ≤ y) (hy : x + n * (x * y) ≤ y) :
    τ (trace (M ^ (n + 1))) - τ (trace (A ^ (n + 1))) ≤
      τ (trace (N ^ (n + 1))) + (-τ) (trace ((A - e * (f * Y * M) * Z) ^ (n + 1))) + ∑ i ∈ range (n + 1),
        (∑ j ∈ range (n + 1), τ (trace (A ^ (n - j) * Δ j)) + (-τ) (trace (Y * N ^ n * d)) + i * (x * y)) := by
  have YN : Y * N = (1 - e * f) * (Y * M) := by simp [hN, Matrix.sub_mul, Matrix.mul_sub, ← Matrix.mul_assoc, pin]
  have e1 (j) : A * (Y * N ^ j * d * w') + Δ (j + 1) * w' = Y * M * N ^ j * d * w' := by
    simp [hΔ, defect, Matrix.sub_mul, Matrix.mul_assoc]
  refine (h.expand (by simp [hN, sub_mul, Matrix.mul_assoc]) hd deg arc ?_ y0 hy).trans_eq ?_
  --> ⊢ c' * ∑ j ∈ range n, hs (f * Y * M * N ^ j * d * w') ≤ x
  · have := (arc 0 n.zero_le).pos
    --> this : 0 ≤ c'
    grw [← hx, ← k.renewal (h := (Y * N ^ · * d * w')) (by simp [hΔ, defect]) fun j => by
      --> j : ℕ  ⊢ Y * N ^ (j + 1) * d * w' = (1 - e * f) * (A * (Y * N ^ j * d * w') + Δ (j + 1) * w')
      rw [e1]; /-> ⊢ Y * N ^ (j + 1) * d * w' = (1 - e * f) * (Y * M * N ^ j * d * w') -/ simp only [pow_succ', ← Matrix.mul_assoc, YN]]
    --> ⊢ … ≤ c' * ∑ j ∈ range n, hs (f * (A * (Y * N ^ j * d * w') + Δ (j + 1) * w'))
    simp only [e1]; /-> ⊢ c' * ∑ j ∈ range n, hs (f * Y * M * N ^ j * d * w') ≤ c' * ∑ x ∈ range n, hs (f * (Y * M * N ^ x * d * w')) -/ simp only [Matrix.mul_assoc, le_rfl]
  --> ⊢ … + ∑ j ∈ range (n + 1), (τ (conv A (e * (f * Y * M)) N n * d).trace + ↑j * (x * y)) = τ (N ^ (n + 1)).trace + (-τ) ((A - e * (f * Y * M) * Z) ^ (n + 1)).trace + …
  · have := conv_add A (e * (f * Y * M)) (Y * N - A * Y) N n
    --> this : conv A (e * (f * Y * M) + (Y * N - A * Y)) N n = conv A (e * (f * Y * M)) N n + conv A (Y * N - A * Y) N n
    rw [show _ + (Y * N - A * Y) = Y * M - A * Y by simp [YN, Matrix.sub_mul, Matrix.mul_assoc, add_sub]] at this
    --> this : conv A (Y * M - A * Y) N n = conv A (e * (f * Y * M)) N n + conv A (Y * N - A * Y) N n
    rw [eq_sub_of_add_eq this.symm, ← sub_eq_of_eq_add' (duhamel A _ Y N n (add_sub_cancel ..).symm)]
    --> ⊢ … + ∑ j ∈ range (n + 1), (τ ((conv A (Y * M - A * Y) N n - (Y * N ^ n - A ^ n * Y)) * d).trace + ↑j * (x * y)) = …
    congr! 3
    --> a✝ : x✝ ∈ range (n + 1)
    --> ⊢ τ ((conv A (Y * M - A * Y) N n - (Y * N ^ n - A ^ n * Y)) * d).trace = ∑ j ∈ range (n + 1), τ (A ^ (n - j) * Δ j).trace + (-τ) (Y * N ^ n * d).trace
    simp [conv, sum_range_succ', hΔ, defect, Matrix.sub_mul _ _ d, Matrix.sum_mul, Matrix.mul_assoc, Nat.sub_sub, add_comm 1]
    --> ⊢ ∑ x ∈ range n, τ (A ^ (n - (x + 1)) * ((Y * M - A * Y) * (N ^ x * d))).trace - (τ (Y * (N ^ n * d)).trace - τ (A ^ n * (Y * d)).trace) = ∑ x ∈ range n, τ (A ^ (n - (x + 1)) * ((Y * M - A * Y) * (N ^ x * d))).trace + τ (A ^ n * (Y * d)).trace + -τ (Y * (N ^ n * d)).trace
    ring

end
end Res
end

section -- Res.Arc
/-! Long chains of `A`, bounded by a quadratic form that `A` multiplies by at most `m`. -/

namespace Res
open Matrix Finset Net Ray
noncomputable section
set_option maxHeartbeats 300000
attribute [local irreducible] each

variable {R S ι α δ C E : Type} [CommRing R] [Algebra ℝ R] [PartialOrder R] [Coords R] [Fintype S] [Fintype ι] [Fintype α]
  [Fintype δ] [Fintype C] [Fintype E] [DecidableEq α] [DecidableEq C] [DecidableEq E] {a b c : R}

scoped instance (priority := low) : PosSMulMono ℝ R :=
  ⟨fun _ h _ _ k => le_iff.2 fun c => by simpa using mul_le_mul_of_nonneg_left (le_iff.1 k c) h⟩

def up (c a : R) : R := root (c * sqr a)

theorem up_eq (h : 0 ≤ c) : up c a = nrm (a • piece c) := by simp [up, nrm, ← sum_piece h, mul_comm]

theorem root_sqr (h : 0 ≤ a) : root (sqr a) = a := eq_of_sqr (root_nonneg _) h (sqr_root (sqr_nonneg _))

theorem up_mul (h : 0 ≤ c) (ha : 0 ≤ a) : up c (a * b) ≤ a * up c b := by
  grw [up_eq h, up_eq h, mul_smul, nrm_smul, each_abs ha]

theorem up_le (h : 0 ≤ c) (ha : 0 ≤ a) : up c a ≤ root c * a := by simpa [up, mul_comm] using up_mul (b := 1) h ha

theorem up_mono (h : 0 ≤ c) (ha : 0 ≤ a) (k : a ≤ b) : up c a ≤ up c b := root_mono (mul_le_mul_of_nonneg_left (sqr_mono ha k) h)

theorem root_mul (ha : 0 ≤ a) (hb : 0 ≤ b) : root (a * b) ≤ root a * root b := by
  simpa [up, sqr_root hb] using up_le ha (root_nonneg b)

def weigh {β} (μ : S → ℝ) (A : S → Matrix α β R) : S → Matrix α β R := μ • A

theorem weigh_apply {β} (μ : S → ℝ) (A : S → Matrix α β R) (s a b) : weigh μ A s a b = μ s • A s a b := rfl

def wsq (D x : ι → R) : R := ∑ i, D i * sqr (x i)

/-- The numbers of a `Form`. -/
structure Arc (R : Type) [CommRing R] [Algebra ℝ R] [PartialOrder R] [Coords R] (K : α → C) (E : Type) [Fintype E] (o : α) (n : ℕ) where
  D : α → R
  (m k top Λ : R)
  w : α → ℝ
  B : E → Matrix C C R
  vac : C
  L' : C → R
  path : Path ⟨vac, unit vac, L', 0⟩ B
  single : ∀ i, K i = vac ↔ i = o
  pos : 1 ≤ m ∧ 1 ≤ D o ∧ 0 ≤ top ∧ 1 ≤ path.θ ∧ path.ρ ≤ 1 ∧ 1 ≤ path.ρ
  D0 : ∀ i, 0 ≤ D i
  le_top : ∀ i, m ^ n * D i ≤ top
  w0 : ∀ i, 0 < w i
  start : ∀ i, w i • 1 ≤ path.z 0 (K i)
  width : C → ℝ
  hw : ∀ c, hat K c 1 ≤ width c • (1 : R)
  hΛ : ∀ i, w i • 1 ≤ Λ

def low (w : α → ℝ) : Matrix α α R := diagonal fun i => (1 / w i) • 1

variable {A : S → Matrix α α R} {o : α} {n i j : ℕ} {v : Matrix α δ (Poly R S)} {K : α → C} {H : S → E} (P : Arc R K E o n)

theorem le_low {w : α → ℝ} (f : ι ↪ α) (w0 : ∀ i, 0 < w i) (a0 : 0 ≤ a) (h : ∀ i, w (f i) • 1 ≤ a) :
    hs (v.submatrix f id) ≤ a * hs (con S (low w) * v) := by
  suffices h : Le (submatrix 1 f id) a (low w) from le_of_eq_of_le (by congr 1; ext : 1; simp [-MonoidAlgebra.singleOneRingHom_apply, con, mul_apply, one_apply]) (h.con.le v)
  refine ⟨a0, fun x => ?_⟩
  --> x : α → R  ⊢ nrm (submatrix 1 (⇑f) id *ᵥ x) ≤ a * nrm (low w *ᵥ x)
  rw [← nrm_mag]
  --> ⊢ (nrm fun i => mag ((submatrix 1 (⇑f) id *ᵥ x) i)) ≤ a * nrm (low w *ᵥ x)
  refine (nrm_le_mul (g := fun i => mag ((low w *ᵥ x) (f i))) a0 (by simp) fun i => ?_).trans
    (mul_le_mul_of_nonneg_left (nrm_mag.trans_le (root_mono ?_)) a0)
  --> i : ι  ⊢ mag ((submatrix 1 (⇑f) id *ᵥ x) i) ≤ a * mag ((low w *ᵥ x) (f i))
  · exact le_of_eq_of_le (co_ext (by simp [low, mulVec, dotProduct, one_apply, diagonal_apply, abs_of_pos, w0, (w0 _).ne'])) (mul_le_mul_of_nonneg_right (h i) (mag_nonneg _))
  --> ⊢ ∑ i, sqr ((fun i => (low w *ᵥ x) (f i)) i) ≤ ∑ i, sqr ((low w *ᵥ x) i)
  · exact (sum_map _ f fun i => sqr ((low w *ᵥ x) i)).ge.trans (sum_le_univ_sum_of_nonneg fun _ => sqr_nonneg _)

def Arc.θ : R := root (P.m ^ (n + 1)) * root P.top

def Arc.gain : R := (1 + P.k) * P.θ

def Arc.echo : R := root ↑(2 * n) * P.θ

structure Form (H : S → E) (A : S → Matrix α α R) where
  L : Matrix α α R
  pin : L *ᵥ unit o = unit o
  lower (x) : wsq 1 (low P.w *ᵥ x) ≤ 1 * wsq P.D (L *ᵥ x)
  step (x) : wsq (P.D ·.2) (stack (L * A ·) *ᵥ x) ≤ P.m * wsq P.D (L *ᵥ x)
  near : (nrm fun i => P.w i • (L o i - unit o i)) ≤ P.k
  hats : Maps K H K A P.B
  hl : ∀ c, hat K c (L o) ≤ P.L' c

theorem wsq_nonneg {D x : ι → R} (h : ∀ i, 0 ≤ D i) : 0 ≤ wsq D x := sum_nonneg fun i _ => mul_nonneg (h i) (sqr_nonneg _)

@[simp] theorem root_one : root (1 : R) = 1 := by simpa using root_sqr (zero_le_one (α := R))

namespace Form
variable {P} (F : Form P H A)

def en (v : Matrix α δ (Poly R S)) : R := wsq P.D (len (con S F.L * v))

theorem transfer {D : ι → R} {B} (h : ∀ x, wsq D (B *ᵥ x) ≤ c * wsq P.D (F.L *ᵥ x)) : wsq D (len (con S B * v)) ≤ c * F.en v := by
  obtain ⟨κ, _, m, -, e⟩ := realise v
  --> κ : Type;  w✝ : Fintype κ;  m : Matrix α κ R
  --> e : ∀ {α_1 : Type} [Fintype α_1] (X : Matrix α_1 α R), len (con S X * v) = fun x => nrm ((X * m) x)
  have := sum_le_sum (s := univ) fun i _ => h (m · i)
  --> this : ∑ i, wsq D (B *ᵥ fun x => m x i) ≤ ∑ i, c * wsq P.D (F.L *ᵥ fun x => m x i)
  simp only [en, e, wsq, sqr_nrm, mul_sum, sum_comm (γ := κ)] at this ⊢
  --> this : ∑ y, ∑ x, D y * sqr ((B *ᵥ fun x_1 => m x_1 x) y) ≤ ∑ y, ∑ x, c * (P.D y * sqr ((F.L *ᵥ fun x_1 => m x_1 x) y))
  --> ⊢ ∑ x, ∑ i, D x * sqr ((B * m) x i) ≤ ∑ x, ∑ i, c * (P.D x * sqr ((F.L * m) x i))
  exact this

theorem en_step : F.en (lin A * v) ≤ P.m * F.en v := by
  grw [← F.transfer F.step, en, ← Matrix.mul_assoc, lin, con_mul_emb, ← lin, len_lin]
  --> ⊢ (wsq P.D fun a => nrm fun s => len (con S (stack fun i => F.L * A i) * v) (s, a)) ≤ wsq (fun x => P.D x.2) (len (con S (stack fun x => F.L * A x) * v))
  simp only [wsq, sqr_nrm, mul_sum, Fintype.sum_prod_type_right, le_rfl]

theorem en_nonneg : 0 ≤ F.en v := wsq_nonneg P.D0

def Q := 1 - ket S (unit (R := R) o) * bra S (F.L o)

theorem split (D : α → R) : wsq D (len (con S F.L * v)) =
    D o * sqr (hs (bra S (F.L o) * v)) + wsq D (len (con S F.L * (F.Q * v))) := by
  have : con S F.L * (F.Q * v) = (con S F.L * v).updateRow o 0 := by
    rw [Q, Matrix.sub_mul, Matrix.mul_sub, Matrix.mul_assoc, ← Matrix.mul_assoc _ (ket S (unit o)), ket, con_mul, ← replicateCol_mulVec, F.pin]
    --> ⊢ con S F.L * (1 * v) - con S (replicateCol Unit (unit o)) * (bra S (F.L o) * v) = (con S F.L * v).updateRow o 0
    ext i : 1; /-> i : α;  j✝ : δ  ⊢ (con S F.L * (1 * v) - …) i j✝ = (con S F.L * v).updateRow o 0 i j✝ -/ by_cases h : i = o <;> simp [h, unit, kron, con, bra, mul_apply, ← MonoidAlgebra.one_def]
  rw [wsq, wsq, this, Fintype.sum_eq_add_sum_compl o, Fintype.sum_eq_add_sum_compl o, ← add_assoc]
  --> ⊢ D o * sqr (len (con S F.L * v) o) + ∑ i ∈ {o}ᶜ, D i * sqr (len (con S F.L * v) i) = D o * sqr (hs (bra S (F.L o) * v)) + D o * sqr (len ((con S F.L * v).updateRow o 0) o) + ∑ i ∈ {o}ᶜ, D i * sqr (len ((con S F.L * v).updateRow o 0) i)
  exact congrArg₂ _ (by simp [len]; rfl) (sum_congr rfl (by simp +contextual [len]))

theorem en_split : sqr (hs (bra S (F.L o) * v)) + F.en (F.Q * v) ≤ F.en v :=
  (add_le_add_left (le_mul_of_one_le_left (sqr_nonneg _) P.pos.2.1) _).trans (F.split _).ge

def size (v : Matrix α δ (Poly R S)) : R := up P.top (hs (con S F.L * v))

theorem le_size (hj : j ≤ i + n) (hc : 0 ≤ c) (h : sqr a ≤ c * (P.m ^ j * F.en v)) : a ≤ root c * (root (P.m ^ i) * F.size v) := by
  have t0 := mul_nonneg P.pos.2.2.1 (sqr_nonneg (hs (con S F.L * v)))
  --> t0 : 0 ≤ P.top * sqr (hs (con S F.L * v))
  have m0 := pow_nonneg (zero_le_one.trans P.pos.1) i
  --> m0 : 0 ≤ P.m ^ i
  have := root_nonneg c; have := F.en_nonneg (v := v)
  --> this✝ : 0 ≤ root c;  this : 0 ≤ F.en v
  grw [size, up, ← root_mul m0 t0, ← root_mul hc (mul_nonneg m0 t0)]
  --> ⊢ a ≤ root (c * (P.m ^ i * (P.top * sqr (hs (con S F.L * v)))))
  refine (le_of_sqr (root_nonneg _) (sqr_root (sqr_nonneg _)).ge).trans (root_mono (h.trans (mul_le_mul_of_nonneg_left ?_ hc)))
  --> ⊢ P.m ^ j * F.en v ≤ P.m ^ i * (P.top * sqr (hs (con S F.L * v)))
  grw [pow_le_pow_right₀ P.pos.1 hj, pow_add, mul_assoc]
  --> ⊢ P.m ^ i * (P.m ^ n * F.en v) ≤ P.m ^ i * (P.top * sqr (hs (con S F.L * v)))
  refine mul_le_mul_of_nonneg_left ?_ m0
  --> ⊢ P.m ^ n * F.en v ≤ P.top * sqr (hs (con S F.L * v))
  simp only [← nrm_len, sqr_nrm, en, wsq, mul_sum, ← mul_assoc]
  --> ⊢ ∑ x, P.m ^ n * P.D x * sqr (len (con S F.L * v) x) ≤ ∑ i, P.top * sqr (len (con S F.L * v) i)
  exact sum_le_sum fun i _ => mul_le_mul_of_nonneg_right (P.le_top i) (sqr_nonneg _)

theorem size_le : root (P.m ^ (n + 1)) * F.size v ≤ P.θ * hs (con S F.L * v) :=
  (mul_le_mul_of_nonneg_left (up_le P.pos.2.2.1 (hs_nonneg _)) (root_nonneg _)).trans (mul_assoc ..).ge

theorem en_pow : F.en (lin A ^ j * v) ≤ P.m ^ j * F.en v := by
  have := zero_le_one.trans P.pos.1
  --> this : 0 ≤ P.m
  induction j with
  --> ⊢ F.en (lin A ^ 0 * v) ≤ P.m ^ 0 * F.en v
  | zero => simp
  --> ih : F.en (lin A ^ j * v) ≤ P.m ^ j * F.en v  ⊢ F.en (lin A ^ (j + 1) * v) ≤ P.m ^ (j + 1) * F.en v
  | succ j ih => grw [pow_succ', Matrix.mul_assoc, en_step, ih, pow_succ', mul_assoc]

theorem vac_le (hj : j ≤ i + n) : hs (bra S (F.L o) * (lin A ^ j * v)) ≤ root (P.m ^ i) * F.size v := by
  simpa using F.le_size hj zero_le_one (((le_add_of_nonneg_right F.en_nonneg).trans F.en_split).trans (F.en_pow.trans (one_mul _).ge))

theorem low_en : sqr (hs (con S (low P.w) * v)) ≤ 1 * F.en v := by
  grw [← F.transfer F.lower, ← nrm_len, sqr_nrm]; simp [wsq]; /-> ⊢ ∑ i, sqr (len (con S (low P.w) * v) i) ≤ ∑ x, sqr (len (con S (low P.w) * v) x) -/ rfl

theorem low_pow (hj : j ≤ i + n) : hs (con S (low P.w) * (lin A ^ j * v)) ≤ root (P.m ^ i) * F.size v := by
  simpa using F.le_size hj zero_le_one (F.low_en.trans (by simpa using F.en_pow (v := v) (j := j)))

theorem low_le : hs (con S (low P.w) * v) ≤ F.size v := by simpa using F.low_pow (i := 0) (j := 0) (by simp)

theorem one_le : Lf (1 : Matrix α α _) (P.Λ * root P.top) (con S F.L) := by
  have := (smul_nonneg (P.w0 o).le zero_le_one).trans (P.hΛ o)
  --> this : 0 ≤ P.Λ
  refine ⟨mul_nonneg this (root_nonneg _), fun v => ?_⟩
  --> v : Matrix α δ✝ (Poly R S)  ⊢ hs (1 * v) ≤ P.Λ * root P.top * hs (con S F.L * v)
  grw [Matrix.one_mul, mul_assoc, ← up_le P.pos.2.2.1 (hs_nonneg _), ← size, ← F.low_le]
  --> ⊢ hs v ≤ P.Λ * hs (con S (low P.w) * v)
  exact le_low (.refl _) P.w0 this P.hΛ

theorem bra_le (hj : j ≤ 2 * n) : Lf (bra S (unit (R := R) o) * lin A ^ j) P.gain (con S F.L) := by
  have k0 := (nrm_nonneg _).trans F.near
  --> k0 : 0 ≤ P.k
  refine ⟨mul_nonneg (add_nonneg zero_le_one k0) (mul_nonneg (root_nonneg _) (root_nonneg _)), fun v => ?_⟩
  --> v : Matrix α δ✝ (Poly R S)  ⊢ hs (bra S (unit o) * lin A ^ j * v) ≤ P.gain * hs (con S F.L * v)
  have e : bra S (unit (R := R) o) = bra S (F.L o) - bra S (fun i => P.w i • (F.L o i - unit o i)) * con S (low (R := R) P.w) := by
    simp only [bra, con_mul, con_sub]; congr 1; ext; /-> i✝ : Unit  ⊢ replicateRow Unit (unit o) i✝ j✝ = (replicateRow Unit (F.L o) - (replicateRow Unit …) * low P.w) i✝ j✝ -/ simp [low, (P.w0 _).ne']
  have := zero_le_one.trans P.pos.1
  --> this : 0 ≤ P.m
  grw [e, Matrix.mul_assoc, Matrix.sub_mul, hs_sub, Arc.gain, mul_assoc, ← F.size_le, one_add_mul, Matrix.mul_assoc]
  --> ⊢ hs (bra S (F.L o) * (lin A ^ j * v)) + hs ((bra S fun i => P.w i • (F.L o i - unit o i)) * (con S (low P.w) * (lin A ^ j * v))) ≤ root (P.m ^ (n + 1)) * F.size v + P.k * (root (P.m ^ (n + 1)) * F.size v)
  refine add_le_add (F.vac_le (by omega)) (((Deg.con _).mul_le _).trans (mul_le_mul ?_ ?_ (hs_nonneg _) k0))
  --> ⊢ hs (con S (replicateRow Unit fun i => P.w i • (F.L o i - unit o i))) ≤ P.k
  · simpa [hs_con, frob, nrm_unit, nrm_nonneg] using F.near
  --> ⊢ hs (con S (low P.w) * (lin A ^ j * v)) ≤ root (P.m ^ (n + 1)) * F.size v
  · exact F.low_pow (by omega)

theorem defl : Deflation.Ok ⟨P.vac, unit P.vac, P.L', 0⟩ K o (unit o) (F.L o) := by
  refine ⟨P.single, fun c => le_of_sqr ?_ ?_, F.hl, fun c => le_of_sqr le_rfl ?_⟩
  --> c : C  ⊢ 0 ≤ { vac := P.vac, R' := unit P.vac, L' := P.L', P' := 0 }.R' c
  · simp only [unit_eq, Pi.single_apply]; /-> ⊢ 0 ≤ if c = P.vac then 1 else 0 -/ split <;> simp
  --> c : C  ⊢ sqr (hat K c (unit o)) ≤ sqr ({ vac := P.vac, R' := unit P.vac, L' := P.L', P' := 0 }.R' c)
  · rw [sqr_hat, Fintype.sum_eq_single o] <;> simp +contextual [unit_eq, Pi.single_apply, (P.single o).2, eq_comm (a := c), apply_ite sqr]
  --> c : C  ⊢ sqr (hat K c fun i => F.L o o * unit o i - unit o i) ≤ sqr (….P' c)
  · simp [sqr_hat, show F.L o o = 1 by simpa [unit_eq] using congrFun F.pin o]

theorem returns : Returns (lin A) (con S F.L) (ket S (unit o)) (bra S (F.L o)) (2 * n) P.echo := by
  have m0 := zero_le_one.trans P.pos.1
  --> m0 : 0 ≤ P.m
  have c0 := root_nonneg (↑(2 * n) : R)
  --> c0 : 0 ≤ root ↑(2 * n)
  have k {δ} [Fintype δ] (v : Matrix α δ _) := F.split (v := v) 1
  --> k : ∀ {δ : Type} [inst : Fintype δ] (v : Matrix α δ (Poly R S)), wsq 1 (len (con S F.L * v)) = 1 o * sqr (hs (bra S (F.L o) * v)) + wsq 1 (len (con S F.L * (F.Q * v)))
  simp only [wsq, Pi.one_apply, one_mul, ← sqr_nrm, nrm_len, ← Matrix.mul_assoc] at k
  --> k : ∀ {δ : Type} [inst : Fintype δ] (v : Matrix α δ (Poly R S)), sqr (hs (con S F.L * v)) = sqr (hs (bra S (F.L o) * v)) + sqr (hs (con S F.L * F.Q * v))
  refine ⟨mul_nonneg c0 (mul_nonneg (root_nonneg _) (root_nonneg _)), ?_, ⟨zero_le_one, fun v => ?a⟩, ⟨zero_le_one, fun v => ?b⟩, fun v => ?_⟩
  case a | b => rw [one_mul]; exact le_of_sqr (hs_nonneg _) (by simp [k, sqr_nonneg, Q])
  --> ⊢ bra S (F.L o) * ket S (unit o) = 1
  · rw [bra, ket, con_mul, ← con_one]; congr 1; ext; /-> i✝ j✝ : Unit  ⊢ (replicateRow Unit (F.L o) * replicateCol Unit (unit o)) i✝ j✝ = 1 i✝ j✝ -/ simpa [unit, kron] using! congrFun F.pin o
  --> v : Matrix α α (Poly R S)
  --> ⊢ ∑ i ∈ range (2 * n), hs (bra S (F.L o) * lin A * ((1 - ket S (unit o) * bra S (F.L o)) * lin A) ^ i * v) ≤ P.echo * hs (con S F.L * v)
  have h (j) : ∑ i ∈ range j, sqr (hs (bra S (F.L o) * lin A * (F.Q * lin A) ^ i * v)) + F.en ((F.Q * lin A) ^ j * v) ≤
      P.m ^ j * F.en v := by
    induction j with
    --> ⊢ ∑ i ∈ range 0, … + F.en ((F.Q * lin A) ^ 0 * v) ≤ P.m ^ 0 * F.en v
    | zero => simp
    | succ j ih =>
      --> ih : ∑ i ∈ range j, sqr (hs (bra S (F.L o) * lin A * (F.Q * lin A) ^ i * v)) + F.en ((F.Q * lin A) ^ j * v) ≤ P.m ^ j * F.en v
      --> ⊢ ∑ i ∈ range (j + 1), … + F.en ((F.Q * lin A) ^ (j + 1) * v) ≤ P.m ^ (j + 1) * F.en v
      simp only [sum_range_succ, pow_succ', Matrix.mul_assoc] at ih ⊢
      --> ih : ∑ x ∈ range j, sqr (hs (bra S (F.L o) * (lin A * ((F.Q * lin A) ^ x * v)))) + F.en ((F.Q * lin A) ^ j * v) ≤ P.m ^ j * F.en v
      --> ⊢ ∑ x ∈ range j, sqr (hs (bra S (F.L o) * (lin A * ((F.Q * lin A) ^ x * v)))) + sqr (hs (bra S (F.L o) * (lin A * ((F.Q * lin A) ^ j * v)))) + F.en (F.Q * (lin A * ((F.Q * lin A) ^ j * v))) ≤ P.m * P.m ^ j * F.en v
      grw [add_assoc, en_split, en_step, mul_assoc P.m, ← ih, mul_add, ← le_mul_of_one_le_left (sum_nonneg fun _ _ => sqr_nonneg _) P.pos.1]
  grw [Arc.echo, mul_assoc _ P.θ, ← F.size_le]
  --> ⊢ … ≤ root ↑(2 * n) * (root (P.m ^ (n + 1)) * F.size v)
  refine F.le_size (j := 2 * n) (by omega) (Nat.cast_nonneg _) ?_
  --> ⊢ sqr (∑ i ∈ range (2 * n), …) ≤ ↑(2 * n) * (P.m ^ (2 * n) * F.en v)
  generalize 2 * n = n
  --> P : Arc R K E o n✝;  c0 : 0 ≤ root ↑(2 * n✝)  ⊢ sqr (∑ i ∈ range n, …) ≤ ↑n * (P.m ^ n * F.en v)
  grw [← (le_add_of_nonneg_right F.en_nonneg).trans (h n), ← nsmul_eq_mul, Q]
  --> ⊢ … ≤ n • ∑ i ∈ range n, sqr (hs (bra S (F.L o) * lin A * ((1 - ket S (unit o) * bra S (F.L o)) * lin A) ^ i * v))
  exact le_iff.2 fun c => by rw [map_nsmul]; /-> c : Coords.ι R  ⊢ co (sqr …) c ≤ (n • co (∑ i ∈ range n, …)) c -/ simpa using sq_sum_le_card_mul_sum_sq (s := range n) (α := ℝ)

end Form

variable (Q : Arc R K E o n)

variable {P} in
theorem Form.cls (F : Form P H A) (v : Matrix α δ (Poly R S)) (hj : j ≤ n) : Cls K (lin A ^ j * v) (P.path.at' j) (F.size v) := by
  obtain ⟨-, -, -, θ, a, b⟩ := P.pos
  --> θ : 1 ≤ P.path.θ;  a : P.path.ρ ≤ 1;  b : 1 ≤ P.path.ρ
  have s0 : 0 ≤ F.size v := root_nonneg _
  have h (j) (hj : j ≤ n) : Cls K (lin A ^ j * v) (P.path.z 0) (F.size v) := ⟨s0, fun c => by
    --> hj✝ : j✝ ≤ n;  c : C  ⊢ hat K c (len (lin A ^ j * v)) ≤ P.path.z 0 c * F.size v
    have := P.path.z0 0 c
    --> this : 0 ≤ P.path.z 0 c
    grw [hat_len, ← one_mul (F.size v), ← root_one, ← pow_zero P.m, ← F.low_pow (j := j) (by omega)]
    --> ⊢ hs ((lin A ^ j * v).submatrix Subtype.val id) ≤ P.path.z 0 c * hs (con S (low P.w) * (lin A ^ j * v))
    exact le_low (.subtype _) P.w0 this fun i => (P.start i).trans_eq (congrArg _ i.2)⟩
  convert P.path.cls (u := v) (X := lin A) F.defl F.hats (by simpa using h 0) (bra S (F.L o) * lin A) (by simp [sub_mul, Matrix.mul_assoc])
    (.inr (by simpa [a.antisymm b])) (fun j hj => ?_) j hj using 1
  --> ⊢ F.size v = P.path.ρ ^ j * F.size v
  · simp [a.antisymm b]
  --> hj✝ : j✝ ≤ n;  hj : j < n
  --> ⊢ hs (bra S (F.L o) * lin A * (lin A ^ j * v)) ≤ P.path.θ * (P.path.ρ ^ j * F.size v) + P.path.ε * hs (lin A ^ j * v)
  · refine le_add_of_le_of_nonneg ?_ (mul_nonneg P.path.pos.2.1 (hs_nonneg _))
    --> ⊢ hs (bra S (F.L o) * lin A * (lin A ^ j * v)) ≤ P.path.θ * (P.path.ρ ^ j * F.size v)
    grw [a.antisymm b, one_pow, one_mul, ← θ]
    --> ⊢ hs (bra S (F.L o) * lin A * (lin A ^ j * v)) ≤ 1 * F.size v
    simpa [pow_succ', Matrix.mul_assoc] using F.vac_le (i := 0) (j := j + 1) (by omega)

def Arc.closure (i j : ℕ) : R := if n - 3 < i then nrm fun e : E × E => ∑ c, P.width c • (Q.path.y (min j Q.path.k) c e.1 * P.path.y (min (i - 1) P.path.k) c e.2)
  else nrm fun e => ∑ c, P.width c • (Q.path.at' j c * P.path.y (min i P.path.k) c e)

variable {P Q} in
theorem Form.closed (F : Form P H A) (G : Form Q H fun s => (A s)ᵀ) {i} (hi : i ≤ n) (hj : j ≤ n) {Δ : Matrix α α _} (h : hs (con S F.L * Δ * con S G.Lᵀ) ≤ a) :
    root (energy (trace (lin A * (lin A ^ i * (Δ * lin A ^ j))))) ≤ P.closure Q i j * up P.top (up Q.top a) := by
  have z0 := Q.path.z0 (min j Q.path.k)
  --> z0 : ∀ (c : C), 0 ≤ Q.path.z (min j Q.path.k) c
  have t0 : 0 ≤ up P.top (up Q.top a) := root_nonneg _
  suffices k : ∀ c d, hat K d (len ((lin A ^ (if n - 3 < i then i - 1 else i) * (Δ * lin A ^ j)).submatrix id (Subtype.val (p := (K · = c))))) ≤
      P.path.at' (if n - 3 < i then i - 1 else i) d * (Q.path.at' j c * up P.top (up Q.top a)) by
    --> k : ∀ (c d : C), hat K d (len (((lin A ^ if n - 3 < i then i - 1 else i) * (Δ * lin A ^ j)).submatrix id Subtype.val)) ≤ P.path.at' (if n - 3 < i then i - 1 else i) d * (Q.path.at' j c * up P.top (up Q.top a))
    have p {A} {P : Arc R K E o n} (F : Form P H A) (e i) : 0 ≤ P.B e *ᵥ P.path.at' i :=
      fun c => dotProduct_nonneg_of_nonneg (F.hats (e, c)).1 (P.path.z0 _)
    have m {ι} [Fintype ι] {a b x y : ι → C → R} (a0 : ∀ e, 0 ≤ a e) (b0 : ∀ e, 0 ≤ b e) (h : ∀ e c, a e c ≤ x e c ∧ b e c ≤ y e c) :
        (nrm fun e => ∑ c, P.width c • (a e c * b e c)) ≤ nrm fun e => ∑ c, P.width c • (x e c * y e c) := by
      refine nrm_mono (fun e => sum_nonneg fun c _ => ?_) fun e => sum_le_sum fun c _ => ?_ <;> have := hat_nonneg.trans (P.hw c)
      --> e : ι;  c : C;  x✝ : c ∈ univ;  this : 0 ≤ P.width c • 1  ⊢ 0 ≤ P.width c • (a e c * b e c)
      · simpa using mul_nonneg this (mul_nonneg (a0 e c) (b0 e c))
      --> e : ι;  c : C;  x✝ : c ∈ univ;  this : 0 ≤ P.width c • 1
      --> ⊢ P.width c • (a e c * b e c) ≤ P.width c • (x e c * y e c)
      · simpa using mul_le_mul_of_nonneg_left (mul_le_mul (h e c).1 (h e c).2 (b0 e c) ((a0 e c).trans (h e c).1)) this
    unfold Arc.closure; split_ifs at k ⊢
    --> h✝ : n - 3 < i
    --> k : ∀ (c d : C), hat K d (len ((lin A ^ (i - 1) * (Δ * lin A ^ j)).submatrix id Subtype.val)) ≤ P.path.at' (i - 1) d * …
    --> ⊢ … ≤ (nrm fun e => ∑ c, P.width c • (Q.path.y (min j Q.path.k) c e.1 * P.path.y (min (i - 1) P.path.k) c e.2)) * up P.top (up Q.top a)
    · rw [← mul_pow_sub_one (n := i) (by omega), mul_assoc, ← mul_assoc]
      --> ⊢ root (energy (lin A * lin A * (lin A ^ (i - 1) * (Δ * lin A ^ j))).trace) ≤ …
      exact (closed_two F.hats G.hats P.hw t0 k).trans (mul_le_mul_of_nonneg_right (m (fun _ => p G _ _) (fun _ => p F _ _) fun _ _ => ⟨Q.path.hy .., P.path.hy ..⟩) t0)
    --> h✝ : ¬n - 3 < i
    --> k : ∀ (c d : C), hat K d (len ((lin A ^ i * (Δ * lin A ^ j)).submatrix id Subtype.val)) ≤ P.path.at' i d * …
    --> ⊢ … ≤ (nrm fun e => ∑ c, P.width c • (Q.path.at' j c * P.path.y (min i P.path.k) c e)) * up P.top (up Q.top a)
    · exact (closed_le F.hats P.hw t0 k).trans (mul_le_mul_of_nonneg_right (m (fun _ => z0) (fun _ => p F _ _) fun _ _ => ⟨le_rfl, P.path.hy ..⟩) t0)
  intro c d
  --> c d : C
  replace hi : (if n - 3 < i then i - 1 else i) ≤ n := by split <;> omega
  refine ((F.cls ((Δ * lin A ^ j).submatrix id (Subtype.val (p := (K · = c)))) hi).2 d).trans
    (mul_le_mul_of_nonneg_left ((up_mono P.pos.2.2.1 (hs_nonneg _) ?_).trans (up_mul P.pos.2.2.1 (z0 c))) (P.path.z0 _ d))
  --> ⊢ hs (con S F.L * (Δ * lin A ^ j).submatrix id Subtype.val) ≤ Q.path.at' j c * up Q.top a
  have : 0 ≤ Q.path.at' j c := z0 c
  have k := (G.cls (rev (con S F.L * Δ)) hj).2 c
  --> k : hat K c (len ((lin fun s => (A s)ᵀ) ^ j * rev (con S F.L * Δ))) ≤ Q.path.at' j c * G.size (rev (con S F.L * Δ))
  rw [← rev_lin, ← rev_pow, ← rev_mul, Form.size, show con S G.L = _ from (rev_con G.Lᵀ).symm, ← rev_mul, hs_rev] at k
  --> k : hat K c (len (rev (con S F.L * Δ * lin A ^ j))) ≤ Q.path.at' j c * up Q.top (hs (con S F.L * Δ * con S G.Lᵀ))
  grw [← up_mono Q.pos.2.2.1 (hs_nonneg _) h, ← k, hat_len, ← hs_rev, mul_assoc]
  --> ⊢ hs (rev …) ≤ hs ((rev (con S F.L * (Δ * lin A ^ j))).submatrix Subtype.val id)
  rfl

end
end Res
end

section -- Res.Loc
/-! Defects at different positions are told apart by their letters. If each letter is charged `exp q`, the defect's own
letter gets a discount of `e W q = p ^ 4`, which two letters may share. -/

namespace Res
open Matrix Finset Net
noncomputable section

variable {R S ι α β γ δ : Type} [CommRing R] [Algebra ℝ R] [PartialOrder R] [Coords R] [Fintype ι] [Fintype α] [Fintype β]
  [Fintype γ] [Fintype δ] [Fintype S] {p : S → ℝ} {n : ℕ} {τ : Poly R S →+ R}

def letter (p : S → ℝ) (i : ℕ) (l : FreeMonoid S) : ℝ := l.toList[i]?.elim 0 p

attribute [local instance] Finsupp.pointwiseScalar in
def mark (p : S → ℝ) (i : ℕ) : Poly R S →+ Poly R S :=
  .mk' (fun f => .ofCoeff (letter p i • f.coeff)) fun _ _ => by ext; /-> a✝ : FreeMonoid S  ⊢ (MonoidAlgebra.ofCoeff (letter p i • (x✝¹ + x✝).coeff)).coeff a✝ = (MonoidAlgebra.ofCoeff (letter p i • x✝¹.coeff) + MonoidAlgebra.ofCoeff (letter p i • x✝.coeff)).coeff a✝ -/ exact smul_add ..

@[simp] theorem coeff_mark (f : Poly R S) (l) : (mark p n f).coeff l = letter p n l • f.coeff l := rfl

theorem mark_emb (e : ι → FreeMonoid S) (A : ι → Matrix α β R) :
    (emb e A).map (mark p n) = emb e fun i => letter p n (e i) • A i := by
  classical
  ext; /-> i✝ : α;  j✝ : β;  a✝ : FreeMonoid S  ⊢ ((emb e A).map (⇑(mark p n)) i✝ j✝).coeff a✝ = (emb e (fun i => letter p n (e i) • A i) i✝ j✝).coeff a✝ -/ simp +contextual [emb, Finsupp.single_apply]

theorem Deg.mark {X : Matrix α β (Poly R S)} (h : Deg n X) (B : S → Matrix β γ R) (Y : Matrix γ δ (Poly R S)) :
    (X * Res.lin B * Y).map (mark p n) = X * Res.lin (p • B) * Y := by
  obtain ⟨⟨s, A, hs, rfl⟩, t, C, rfl⟩ := And.intro h.cases (emb_cases Y)
  --> s : Finset (FreeMonoid S);  A : ↥s → Matrix α β R;  hs : ∀ (l : ↥s), (↑l).length = n
  --> h : Deg n (Res.emb Subtype.val A);  t : Finset (FreeMonoid S);  C : ↥t → Matrix γ δ R
  --> ⊢ (Res.emb Subtype.val A * Res.lin B * Res.emb Subtype.val C).map ⇑(Res.mark p n) = Res.emb Subtype.val A * Res.lin (p • B) * Res.emb Subtype.val C
  simp only [Res.lin, emb_mul, mark_emb]
  --> ⊢ (Res.emb (fun p => ↑p.1.1 * FreeMonoid.of p.1.2 * ↑p.2) fun i => letter p n (↑i.1.1 * FreeMonoid.of i.1.2 * ↑i.2) • (A i.1.1 * B i.1.2 * C i.2)) = Res.emb (fun p => ↑p.1.1 * FreeMonoid.of p.1.2 * ↑p.2) fun p_1 => A p_1.1.1 * (p • B) p_1.1.2 * C p_1.2
  simp [letter, show ∀ l : s, l.1.toList.length = n from hs]

/-- `Δ` is `Δ'` with `p` on two of its letters. -/
def Marked (p : S → ℝ) (Δ Δ' : Matrix α β (Poly R S)) : Prop :=
  ∀ {γ δ : Type} [Fintype γ] [Fintype δ] {n} {X : Matrix γ α (Poly R S)}, Deg n X → ∀ Y : Matrix β δ (Poly R S),
    ∃ i j, X * Δ * Y = ((X * Δ' * Y).map (mark p i)).map (mark p j)

theorem Marked.one (B : S → Matrix α β R) : Marked p (lin (p • p • B)) (lin B) :=
  fun h _ => ⟨_, _, by rw [h.mark, h.mark]⟩

theorem Marked.two (B : S → Matrix α β R) (C : S → Matrix γ δ R) {V : Matrix β γ (Poly R S)} (k : Deg n V) :
    Marked p (lin (p • B) * V * lin (p • C)) (lin B * V * lin C) := fun {_ _ _ _ m _} h _ => ⟨m + 1 + n, m, by
  --> ⊢ x✝¹ * (lin (p • B) * V * lin (p • C)) * x✝ = ((x✝¹ * (lin B * V * lin C) * x✝).map ⇑(mark p (m + 1 + n))).map ⇑(mark p m)
  simp only [← Matrix.mul_assoc, ((h.mul (.lin B)).mul k).mark]
  --> ⊢ x✝¹ * lin (p • B) * V * lin (p • C) * x✝ = (x✝¹ * lin B * V * lin (p • C) * x✝).map ⇑(mark p m)
  simp only [Matrix.mul_assoc (_ * lin _), h.mark]⟩

theorem hs_mark {c : ℝ} (c0 : 0 ≤ c) (h : ∀ s, p s ^ 2 ≤ c) (X : Matrix α β (Poly R S)) :
    hs (X.map (mark p n)) ≤ √c • hs X := le_iff.2 fun i => by
  --> ⊢ co (hs (X.map ⇑(mark p n))) i ≤ co (√c • hs X) i
  have (f : Poly R S) : energy (mark p n f) = _ :=
    Finsupp.sum_of_support_subset _ (s := f.coeff.support) (by simp +contextual [subset_iff, not_imp_not, -smul_eq_zero]) _ (by simp)
  --> this : ∀ (f : Poly R S), energy ((mark p n) f) = ∑ x ∈ f.coeff.support, sqr (((mark p n) f).coeff x)
  simp [hs, this, ← Real.sqrt_mul c0, mul_pow]
  --> ⊢ √(∑ x, ∑ x_1, ∑ x_2 ∈ (X x x_1).coeff.support, letter p n x_2 ^ 2 * co ((X x x_1).coeff x_2) i ^ 2) ≤ √(c * ∑ x, ∑ c, co (energy (X x c)) i)
  simp only [energy, Finsupp.sum, map_sum, Finset.sum_apply, co_each, mul_sum]
  --> ⊢ … ≤ √(∑ x, ∑ x_1, ∑ i_1 ∈ (X x x_1).coeff.support, c * co ((X x x_1).coeff i_1) i ^ 2)
  gcongr with _ _ _ _ l
  --> i✝¹ : α;  a✝² : i✝¹ ∈ univ;  i✝ : β;  a✝¹ : i✝ ∈ univ;  l : FreeMonoid S
  --> a✝ : l ∈ (X i✝¹ i✝).coeff.support  ⊢ letter p n l ^ 2 ≤ c
  unfold letter; /-> ⊢ (FreeMonoid.toList l)[n]?.elim 0 p ^ 2 ≤ c -/ cases l.toList[n]? <;> simp [c0, h]

theorem Marked.hs_le {Δ Δ' : Matrix α β (Poly R S)} (h : Marked p Δ Δ') {c : ℝ} (c0 : 0 ≤ c) (hc : ∀ s, p s ^ 2 ≤ c)
    {X : Matrix γ α (Poly R S)} (k : Deg n X) (Y : Matrix β δ (Poly R S)) : hs (X * Δ * Y) ≤ c • hs (X * Δ' * Y) := by
  obtain ⟨i, j, e⟩ := h k Y
  --> i j : ℕ;  e : X * Δ * Y = ((X * Δ' * Y).map ⇑(mark p i)).map ⇑(mark p j)
  refine e ▸ (hs_mark c0 hc _).trans (le_iff.2 fun a => ?_)
  --> a : Coords.ι R  ⊢ co (√c • hs ((X * Δ' * Y).map ⇑(mark p i))) a ≤ co (c • hs (X * Δ' * Y)) a
  simpa [← mul_assoc, c0] using mul_le_mul_of_nonneg_left (le_iff.1 (hs_mark c0 hc _) a) c.sqrt_nonneg

structure Loc (p : S → ℝ) (τ : Poly R S →+ R) : Prop extends Tr τ where
  loc (i j f) : τ (mark p i (mark p j f)) ≤ root (energy f)

theorem Loc.neg (h : Loc p τ) : Loc p (-τ) := ⟨h.toTr.neg, fun i j f => by simpa using h.loc i j (-f)⟩

theorem Loc.marked (h : Loc p τ) {Δ Δ' : Matrix α β (Poly R S)} (m : Marked p Δ Δ') {X : Matrix γ α (Poly R S)}
    (k : Deg n X) (Y : Matrix β γ (Poly R S)) : τ (trace (X * Δ * Y)) ≤ root (energy (trace (X * Δ' * Y))) := by
  obtain ⟨i, j, e⟩ := m k Y
  --> i j : ℕ;  e : X * Δ * Y = ((X * Δ' * Y).map ⇑(mark p i)).map ⇑(mark p j)
  simpa only [e, AddMonoidHom.map_trace] using h.loc j i (trace (X * Δ' * Y))

def overlap (F : (Fin n → S) → ℝ) : Poly R S →+ R := .mk' (fun g => ∑ σ, F σ • g.coeff (word σ)) (by simp [sum_add_distrib])

theorem overlap_le {F : (Fin n → S) → ℝ} (h : ∑ σ, F σ ^ 2 ≤ 1) (g : Poly R S) : overlap F g ≤ root (energy g) := by
  classical
  refine le_trans (b := nrm fun σ : Fin n → S => g.coeff (word σ)) (le_iff.2 fun c => ?_) (root_mono ?_)
  --> c : Coords.ι R  ⊢ co ((overlap F) g) c ≤ co (nrm fun σ => g.coeff (word σ)) c
  · simp [overlap, nrm]; grw [Real.sum_mul_le_sqrt_mul_sqrt, h]; /-> ⊢ √1 * √(∑ i, co (g.coeff (word i)) c ^ 2) ≤ √(∑ x, co (g.coeff (word x)) c ^ 2) -/ simp
  --> ⊢ ∑ i, sqr ((fun σ => g.coeff (word σ)) i) ≤ energy g
  · rw [energy, Finsupp.sum_of_support_subset _ subset_union_right _ (by simp),
      ← sum_image (f := fun l => sqr (g.coeff l)) word_injective.injOn]
    --> ⊢ ∑ x ∈ image word univ, sqr (g.coeff x) ≤ ∑ x ∈ ?m.174 ∪ g.coeff.support, sqr (g.coeff x)
    exact sum_le_sum_of_subset_of_nonneg subset_union_left fun _ _ _ => sqr_nonneg _

variable [NeZero n]

theorem Loc.overlap {F : (Fin n → S) → ℝ} (rot : ∀ (σ : Fin n → S) j, F (fun y => σ (y + j)) = F σ) (h : ∑ σ, F σ ^ 2 ≤ 1)
    (hp : ∑ σ, F σ ^ 2 * ∑ y, p (σ y) ^ 4 ≤ n) : Loc p (overlap (R := R) F) := by
  classical
  refine ⟨⟨fun x y => ?_, overlap_le h⟩, fun i j f => ?_⟩
  --> x y : Poly R S  ⊢ (Res.overlap F) (x * y) = (Res.overlap F) (y * x)
  · have k (l m) (x : R) : Res.overlap F (.single (l * m) x) = Res.overlap F (.single (m * l) x) := by
      refine (sum_rotate _ (.ofNat n m.toList.length)).symm.trans (sum_congr rfl fun σ _ => ?_)
      --> σ : Fin n → S;  x✝ : σ ∈ univ
      --> ⊢ (F fun y => σ (y + Fin.ofNat n (FreeMonoid.toList m).length)) • (MonoidAlgebra.single (l * m) x).coeff (word fun y => σ (y + Fin.ofNat n (FreeMonoid.toList m).length)) = F σ • (MonoidAlgebra.single (m * l) x).coeff (word σ)
      have e : (word fun y => σ (y + .ofNat n m.toList.length)).toList = (word σ).toList.rotate m.toList.length :=
        List.ext_getElem (by simp [word]) (by simp [word, Fin.add_def])
      simp only [rot, MonoidAlgebra.coeff_single, Finsupp.single_apply, ← FreeMonoid.toList.injective.eq_iff, e,
        FreeMonoid.toList_mul, ← m.toList.rotate_append_length_eq, List.rotate_eq_rotate]
    induction x using MonoidAlgebra.induction_linear with
    --> l : FreeMonoid S;  x : R
    --> ⊢ (Res.overlap F) (MonoidAlgebra.single l x * y) = (Res.overlap F) (y * MonoidAlgebra.single l x)
    | single l x => induction y using MonoidAlgebra.induction_linear <;> simp [mul_add, add_mul, mul_comm x, *]
    | _ => simp [mul_add, add_mul, *]
  --> i j : ℕ;  f : Poly R S  ⊢ (Res.overlap F) ((mark p i) ((mark p j) f)) ≤ root (energy f)
  · have k (i) : ∑ σ, F σ ^ 2 * letter p i (word σ) ^ 4 ≤ 1 := by
      have e (y) : ∑ σ, F σ ^ 2 * p (σ y) ^ 4 = ∑ σ, F σ ^ 2 * p (σ 0) ^ 4 := .trans (by simp [rot]) (sum_rotate _ y)
      simp only [mul_sum] at hp
      --> hp : ∑ x, ∑ i, F x ^ 2 * p (x i) ^ 4 ≤ ↑n
      rw [sum_comm, Fintype.sum_congr _ _ e] at hp
      --> hp : ∑ a, ∑ σ, F σ ^ 2 * p (σ 0) ^ 4 ≤ ↑n
      by_cases hi : i < n <;> simp [letter, word, hi]
      --> hi : i < n  ⊢ ∑ x, F x ^ 2 * p (x ⟨i, ⋯⟩) ^ 4 ≤ 1
      exact (e ⟨i, hi⟩).trans_le (by simpa [NeZero.pos] using hp)
    simpa [Res.overlap, mul_smul] using overlap_le (F := fun σ => F σ * letter p i (word σ) * letter p j (word σ))
      (le_of_mul_le_mul_left (by
        --> ⊢ 2 * ∑ σ, (F σ * letter p i (word σ) * letter p j (word σ)) ^ 2 ≤ 2 * 1
        grw [mul_sum, two_mul 1, ← add_le_add (k i) (k j), ← sum_add_distrib]
        --> ⊢ ∑ i_1, 2 * (F i_1 * letter p i (word i_1) * letter p j (word i_1)) ^ 2 ≤ ∑ x, (F x ^ 2 * letter p i (word x) ^ 4 + F x ^ 2 * letter p j (word x) ^ 4)
        gcongr with σ
        --> σ : Fin n → S;  a✝ : σ ∈ univ
        --> ⊢ 2 * (F σ * letter p i (word σ) * letter p j (word σ)) ^ 2 ≤ F σ ^ 2 * letter p i (word σ) ^ 4 + F σ ^ 2 * letter p j (word σ) ^ 4
        linarith [sq_nonneg (F σ * (letter p i (word σ) ^ 2 - letter p j (word σ) ^ 2))]) two_pos) f

/-- To bound a shift-invariant vector, bound its overlaps. -/
theorem nrm_le_of_loc {x : (Fin n → S) → R} {u : S → ℝ} {a : R} (rot : ∀ (σ : Fin n → S) j, x (fun y => σ (y + j)) = x σ)
    (hu : ∀ s, u s ^ 2 ≤ Real.exp (-(p s ^ 4 * .exp (-1) / n)))
    (h : ∀ τ, Loc p τ → τ (∑ σ, .single (word σ) (x σ)) ≤ a) : (nrm fun σ => (∏ y, u (σ y)) • x σ) ≤ a := by
  classical
  refine le_iff.2 fun c => ?_
  --> c : Coords.ι R  ⊢ co (nrm fun σ => (∏ y, u (σ y)) • x σ) c ≤ co a c
  let U (σ : Fin n → S) := ∏ y, u (σ y)
  obtain ⟨E, hE⟩ : ∃ E, ∑ σ, (U σ * co (x σ) c) ^ 2 = E := ⟨_, rfl⟩
  have E0 : 0 ≤ E := hE ▸ by positivity
  have n0 := NeZero.pos n
  --> n0 : 0 < n
  have hU (σ) : U σ ^ 2 ≤ Real.exp (-((∑ y, p (σ y) ^ 4) * .exp (-1) / n)) := by
    rw [← prod_pow, sum_mul, sum_div, ← sum_neg_distrib, Real.exp_sum]; gcongr; /-> rot : ∀ (σ : Fin n → S) (j : Fin n), (x✝ fun y => σ (y + j)) = x✝ σ;  h : ∀ (τ : Poly R S →+ R), Loc p τ → τ (∑ σ, MonoidAlgebra.single (word σ) (x✝ σ)) ≤ a;  hE : ∑ σ, (U σ * co (x✝ σ) c) ^ 2 = E;  x : Fin n;  a✝ : x ∈ univ  ⊢ u (σ x) ^ 2 ≤ Real.exp (-(p (σ x) ^ 4 * Real.exp (-1) / ↑n)) -/ apply hu
  have k {t : _ → ℝ} {b} (b0 : 0 ≤ b) (h : ∀ σ, U σ ^ 2 * t σ ≤ b) : ∑ σ, (U σ * co (x σ) c / √E * U σ) ^ 2 * t σ ≤ b := by
    simp only [mul_pow (_ / _), div_pow, mul_assoc, Real.sq_sqrt E0]
    --> ⊢ ∑ x_1, (U x_1 * co (x x_1) c) ^ 2 / E * (U x_1 ^ 2 * t x_1) ≤ b
    grw [h, ← sum_mul, ← sum_div, hE, div_self_le_one, one_mul]
  refine le_trans ?_ (le_iff.1 (h _ (.overlap (fun σ j => ?_) ?_ (k n.cast_nonneg fun σ => ?_))) c)
  --> ⊢ … ≤ co ((overlap fun σ => U σ * co (x σ) c / √E * U σ) (∑ σ, MonoidAlgebra.single (word σ) (x σ))) c
  · simp [overlap, nrm, Finsupp.single_apply, word_injective.eq_iff]
    --> ⊢ √(∑ x_1, ((∏ y, u (x_1 y)) * co (x x_1) c) ^ 2) ≤ ∑ x_1, U x_1 * co (x x_1) c / √E * U x_1 * co (x x_1) c
    rw [hE, ← Real.div_sqrt]; nth_rw 1 [← hE, sum_div, Real.div_sqrt]
    --> ⊢ ∑ i, (U i * co (x i) c) ^ 2 / √E ≤ ∑ x_1, U x_1 * co (x x_1) c / √E * U x_1 * co (x x_1) c
    exact sum_le_sum fun _ _ => le_of_eq (by ring)
  --> σ : Fin n → S;  j : Fin n
  --> ⊢ ((U fun y => σ (y + j)) * co (x fun y => σ (y + j)) c / √E * U fun y => σ (y + j)) = U σ * co (x σ) c / √E * U σ
  · rw [rot, show U (fun y => σ (y + j)) = U σ from Equiv.prod_comp (.addRight j) (u ∘ σ)]
  --> ⊢ ∑ σ, (U σ * co (x σ) c / √E * U σ) ^ 2 ≤ 1
  · simpa using k (t := 1) zero_le_one fun σ => by grw [Pi.one_apply, hU]; simp; /-> σ : Fin n → S  ⊢ 0 ≤ (∑ y, p (σ y) ^ 4) * Real.exp (-1) / ↑n -/ positivity
  --> σ : Fin n → S  ⊢ U σ ^ 2 * ∑ y, p (σ y) ^ 4 ≤ ↑n
  · grw [hU]
    --> ⊢ Real.exp (-((∑ y, p (σ y) ^ 4) * Real.exp (-1) / ↑n)) * ∑ y, p (σ y) ^ 4 ≤ ↑n
    have := Real.mul_exp_neg_le_exp_neg_one ((∑ y, p (σ y) ^ 4) * .exp (-1) / n)
    --> this : (∑ y, p (σ y) ^ 4) * Real.exp (-1) / ↑n * Real.exp (-((∑ y, p (σ y) ^ 4) * Real.exp (-1) / ↑n)) ≤ Real.exp (-1)
    field_simp at this ⊢; /-> this : (∑ x, p (σ x) ^ 4) * Real.exp (-((∑ x, p (σ x) ^ 4) * Real.exp (-1) / ↑n)) ≤ ↑n  ⊢ (∑ x, p (σ x) ^ 4) * Real.exp (-((∑ x, p (σ x) ^ 4) * Real.exp (-1) / ↑n)) ≤ ↑n -/ exact this

theorem mps_smul (u : S → ℝ) (A : S → Matrix α α R) (σ) : mps n (u • A) σ = (∏ y, u (σ y)) • mps n A σ := by
  simp [mps, cyc, prod_smul, smul_sum]

theorem nrm_mps_sub [DecidableEq α] [DecidableEq β] {A : S → Matrix α α R} {B : S → Matrix β β R} {u μ : S → ℝ} {a : R}
    (μ0 : ∀ s, μ s ≠ 0) (hu : ∀ s, (u s / μ s) ^ 2 ≤ Real.exp (-(p s ^ 4 * .exp (-1) / n)))
    (h : ∀ τ, Loc p τ → τ (trace (lin (μ • A) ^ n)) - τ (trace (lin (μ • B) ^ n)) ≤ a) :
    (nrm fun σ => (∏ y, u (σ y)) • (mps n A σ - mps n B σ)) ≤ a := by
  simpa [mps_smul, ← smul_sub, smul_smul, prod_eq_zero_iff, μ0] using
    nrm_le_of_loc (x := fun σ => mps n (μ • A) σ - mps n (μ • B) σ) (a := a)
      (fun σ j => congrArg₂ _ (cyc_rotate ((μ • A) ∘ σ) j) (cyc_rotate ((μ • B) ∘ σ) j)) hu
      (by simpa [trace_lin_pow] using h)

end
end Res
end

section -- Res.Total
/-! The residual, given bounds on the local defects. -/

namespace Res
open Matrix Finset Net Ray
noncomputable section
set_option maxHeartbeats 400000
attribute [local irreducible] each

variable {R S α β C E : Type} [CommRing R] [Algebra ℝ R] [PartialOrder R] [Coords R] [Fintype S] [Fintype α] [Fintype β]
  [Fintype C] [Fintype E] [DecidableEq α] [DecidableEq β] [DecidableEq C] [DecidableEq E]

variable {A : S → Matrix α α R} {M : S → Matrix β β R} {Y : Matrix α β R} {Z : Matrix β α R} {p : S → ℝ} {o : α} {n : ℕ}
  {K : α → C} {H : S → E} {τ : Poly R S →+ R} {σ : ℕ → R} {c : ℝ} {cY cd cε : R} {P Q : Arc R K E o n}

def Arc.inv (P : Arc R K E o n) : R := P.Λ * root P.top

variable (P Q σ c cε) in
structure Total where
  (x y main : R)
  path : Path ⟨P.vac, unit P.vac, P.L', 0⟩ P.B
  start : ∀ c, hat K c 1 ≤ path.z 0 c
  all : path.skip = 0
  pos : 0 ≤ y
  hε : cε + Q.inv * c • σ 0 ≤ path.ε
  hx : Q.gain * ((P.echo + 1) * ∑ j ∈ range (2 * n + 1), c • σ j) ≤ x
  hy : x + ↑(2 * n) * (x * y) ≤ y
  sum : ∑ j ∈ range (2 * n), P.closure Q ((2 * n - j - 1) / 2) ((2 * n - j) / 2) * up P.top (up Q.top (σ j)) ≤ main

def Total.bound (T : Total σ c cε P Q) (cY cd : R) : R := T.path.size n * T.path.size (n + 1) +
  ↑(2 * n + 1) * (T.main + nrm (1 : α → R) * (P.inv * (Q.inv * σ (2 * n))) + cY * √c • (Q.inv * cd) + n * (T.x * T.y))

theorem Total.le (T : Total σ c cε P Q) (F : Form P H A) (G : Form Q H fun s => (A s)ᵀ) (h : Loc p τ) {N g d d'} (pin : Y *ᵥ Z *ᵥ unit o = unit o)
    (hN : N = (1 - ket S (Z *ᵥ unit o) * bra S (F.L o ᵥ* Y)) * lin M) (ed : p • d = fun s => M s * Z - Z * A s)
    (ed' : p • d' = fun s => Y * M s - A s * Y) (eg : p • p • g = fun s => Y * (M s * Z - Z * A s)) (c0 : 0 ≤ c) (hc : ∀ s, p s ^ 2 ≤ c)
    (hσ : ∀ j ≤ 2 * n, hs (con S F.L * defect (lin g) (lin d') N (lin d) j * con S G.Lᵀ) ≤ σ j)
    (hY : frob Y ≤ cY) (hd : hs (N ^ (2 * n) * (lin d * con S G.Lᵀ)) ≤ cd)
    (hε : (nrm fun s => nrm ((F.L o - F.L o ᵥ* Y ᵥ* Z) ᵥ* A s)) ≤ cε) :
    τ (trace (lin M ^ (2 * n + 1))) - τ (trace (lin A ^ (2 * n + 1))) ≤ τ (trace (N ^ (2 * n + 1))) + T.bound cY cd := by
  have dN : Deg 1 N := hN ▸ (((Deg.lin M).pow 0).sub ((Deg.con _).mul (.con _))).mul (.lin M)
  have dA := (Deg.lin A).pow
  --> dA : ∀ (n : ℕ), Deg n (lin A ^ n)
  have mk : ∀ j, Marked p (defect (lin (p • p • g)) (lin (p • d')) N (lin (p • d)) j) (defect (lin g) (lin d') N (lin d) j)
    | 0 => Marked.one g
    | j + 1 => Marked.two d' d (dN.pow j)
  have hΔ (j hj) := (Marked.hs_le (mk j) c0 hc (.con _) _).trans (smul_le_smul_of_nonneg_left (hσ j hj) c0)
  --> hΔ : ∀ j ≤ 2 * n, hs (con S F.L * defect (lin (p • p • g)) (lin (p • d')) N (lin (p • d)) j * con S G.Lᵀ) ≤ c • σ j
  have rt : Rt (1 : Matrix α α _) Q.inv (con S G.Lᵀ) := .of_rev (by simpa [-con_one, ← con_one (S := S) (R := R), rev_con] using! G.one_le)
  --> rt : Rt 1 Q.inv (con S G.Lᵀ)
  have := F.returns.pos; have lf : Lf _ P.inv _ := F.one_le; have := lf.pos; have := rt.pos; have := (G.bra_le le_rfl).pos
  --> this✝² : 0 ≤ P.echo;  lf : Lf 1 P.inv (con S F.L);  this✝¹ : 0 ≤ P.inv;  this✝ : 0 ≤ Q.inv
  --> this : 0 ≤ Q.gain
  refine (h.ring F.returns (M := lin M) (Y := con S Y) (Z := con S Z) (N := N) (d := lin (p • d)) (w' := con S G.Lᵀ) (c' := Q.gain)
    (Δ := defect (lin (p • p • g)) (lin (p • d')) N (lin (p • d))) ?_ ?_ ?d ?g
    (fun j => ⟨_, (((((Deg.con _).mul (.con _)).mul (.lin _)).mul (dN.pow j)).mul (.lin _)).mul (.con _)⟩)
    (fun j hj => .of_rev ?_) (le_trans ?_ T.hx) T.pos T.hy).trans ?_
  case d | g => simp only [eg, ed, ed', lin, emb_mul_con, con_mul_emb, emb_sub]
  --> ⊢ con S Y * con S Z * ket S (unit o) = ket S (unit o)
  · simp only [ket, con_mul, ← replicateCol_mulVec, ← mulVec_mulVec, pin]
  --> ⊢ N = (1 - con S Z * ket S (unit o) * (bra S (F.L o) * con S Y)) * lin M
  · simp only [hN, ket, bra, con_mul, replicateCol_mulVec, replicateRow_vecMul]
  --> j : ℕ;  hj : j ≤ 2 * n  ⊢ Lf (rev (lin A ^ j * ket S (unit o))) Q.gain (rev (con S G.Lᵀ))
  · simpa only [rev_mul, rev_pow, rev_lin, ket, rev_con] using! G.bra_le hj
  --> ⊢ Q.gain * ((P.echo + 1) * ∑ j ∈ range (2 * n + 1), hs (con S F.L * (defect (lin (p • p • g)) (lin (p • d')) N (lin (p • d)) j * con S G.Lᵀ))) ≤ Q.gain * ((P.echo + 1) * ∑ j ∈ range (2 * n + 1), c • σ j)
  · gcongr with j hj
    --> j : ℕ;  hj : j ∈ range (2 * n + 1)
    --> ⊢ hs (con S F.L * (defect (lin (p • p • g)) (lin (p • d')) N (lin (p • d)) j * con S G.Lᵀ)) ≤ c • σ j
    grw [← hΔ j (by grind), mul_assoc]
  --> ⊢ τ (N ^ (2 * n + 1)).trace + (-τ) ((lin A - ket S (unit o) * (bra S (F.L o) * con S Y * lin M) * con S Z) ^ (2 * n + 1)).trace + ∑ i ∈ range (2 * n + 1), (∑ j ∈ range (2 * n + 1), τ (lin A ^ (2 * n - j) * defect (lin (p • p • g)) (lin (p • d')) N (lin (p • d)) j).trace + (-τ) (con S Y * N ^ (2 * n) * lin (p • d)).trace + ↑i * (T.x * T.y)) ≤ …
  have e (a b : R) : ↑(2 * n + 1) * (a + n * b) = ∑ i ∈ range (2 * n + 1), (a + i * b) := by
    rw [sum_add_distrib, ← sum_mul, ← Nat.cast_sum, sum_range_id, Nat.add_sub_cancel, mul_left_comm]; simp; /-> ⊢ (2 * ↑n + 1) * (a + ↑n * b) = (2 * ↑n + 1) * a + (2 * ↑n + 1) * ↑n * b -/ ring
  rw [sum_range_succ fun j => τ _, Total.bound, e, add_assoc]
  gcongr _ + (?_ + ∑ _ ∈ _, (?_ + ?_ + ?_ + _))
  --> ⊢ … ≤ T.path.size n * T.path.size (n + 1)
  · let b := bra S (F.L o) * (lin A - con S Y * lin M * con S Z)
    have e : b = lin (fun s => replicateRow Unit ((F.L o - F.L o ᵥ* Y ᵥ* Z) ᵥ* A s)) - bra S (F.L o) * lin (p • p • g) := by
      simp only [b, eg, bra, lin, con_mul_emb, emb_mul_con, emb_sub, ← replicateRow_vecMul]
      --> ⊢ (emb FreeMonoid.of fun i => replicateRow Unit (F.L o ᵥ* (A i - Y * M i * Z))) = emb FreeMonoid.of fun i => replicateRow Unit ((F.L o - F.L o ᵥ* Y ᵥ* Z) ᵥ* A i) - replicateRow Unit (F.L o ᵥ* (Y * (M i * Z - Z * A i)))
      congr 1; ext; /-> x✝ : S;  i✝ : Unit  ⊢ replicateRow Unit (F.L o ᵥ* (A x✝ - Y * M x✝ * Z)) i✝ j✝ = (replicateRow Unit ((F.L o - F.L o ᵥ* Y ᵥ* Z) ᵥ* A x✝) - replicateRow Unit (F.L o ᵥ* (Y * (M x✝ * Z - Z * A x✝)))) i✝ j✝ -/ simp [vecMul_sub, sub_vecMul, Matrix.mul_sub, Matrix.mul_assoc]
    refine le_of_eq_of_le ?_ (T.path.ring F.defl F.hats T.all T.start (b := b)
      ((Deg.con _).mul ((Deg.lin A).sub (((Deg.con Y).mul (.lin M)).mul (.con Z)))) ?_ h.toTr.neg)
    --> ⊢ … = (-τ) (((1 - ket S (unit o) * bra S (F.L o)) * lin A + ket S (unit o) * b) ^ (2 * n + 1)).trace
    · congr 3; /-> ⊢ lin A - … = … + ket S (unit o) * b -/ simp [b, sub_mul, Matrix.mul_sub, Matrix.mul_assoc]
    --> ⊢ hs b ≤ T.path.ε
    grw [e, hs_sub, ← T.hε, F.returns.vac.le, ← hΔ 0 (by omega), ← rt.le]
    --> ⊢ hs (lin fun s => replicateRow Unit ((F.L o - F.L o ᵥ* Y ᵥ* Z) ᵥ* A s)) + 1 * hs (con S F.L * lin (p • p • g)) ≤ cε + hs (con S F.L * defect (lin (p • p • g)) (lin (p • d')) N (lin (p • d)) 0 * 1)
    simpa [hs_lin, frob, nrm_prod, stack, nrm_unit, nrm_nonneg, defect] using hε
  --> a✝ : x✝ ∈ range (2 * n + 1)
  --> ⊢ ∑ x ∈ range (2 * n), τ (lin A ^ (2 * n - x) * defect (lin (p • p • g)) (lin (p • d')) N (lin (p • d)) x).trace ≤ T.main
  · refine (sum_le_sum fun j hj => ?_).trans T.sum
    --> j : ℕ;  hj : j ∈ range (2 * n)
    --> ⊢ τ (lin A ^ (2 * n - j) * defect (lin (p • p • g)) (lin (p • d')) N (lin (p • d)) j).trace ≤ P.closure Q ((2 * n - j - 1) / 2) ((2 * n - j) / 2) * up P.top (up Q.top (σ j))
    grw [← F.closed G (by grind) (by grind) (hσ j (by grind)), ← mul_assoc, ← pow_succ', ← mul_assoc, ← h.marked (mk j) (dA _),
      h.cyc _ (_ ^ _), ← mul_assoc, ← pow_add, show _ + (_ + 1) = 2 * n - j by grind]
  --> a✝ : x✝ ∈ range (2 * n + 1)
  --> ⊢ τ (lin A ^ (2 * n - 2 * n) * defect (lin (p • p • g)) (lin (p • d')) N (lin (p • d)) (2 * n)).trace ≤ nrm 1 * (P.inv * (Q.inv * σ (2 * n)))
  · rw [Nat.sub_self, ← mul_one (lin A ^ 0 * _)]
    --> ⊢ τ (lin A ^ 0 * … * 1).trace ≤ …
    have := nrm_nonneg (1 : α → R)
    --> this : 0 ≤ nrm 1
    grw [h.marked (mk _) (dA 0), mul_one, (dA 0).closed_le, ← hσ _ le_rfl, ← rt.le, mul_one, ← lf.le, ← len_one (S := S), nrm_len]
    --> ⊢ hs (lin A ^ 0) * hs (defect (lin g) (lin d') N (lin d) (2 * n)) ≤ hs 1 * hs (1 * defect (lin g) (lin d') N (lin d) (2 * n))
    simp
  --> a✝ : x✝ ∈ range (2 * n + 1)
  --> ⊢ (-τ) (con S Y * N ^ (2 * n) * lin (p • d)).trace ≤ cY * √c • (Q.inv * cd)
  · have := (nrm_nonneg _).trans hY
    --> this : 0 ≤ cY
    grw [Matrix.mul_assoc, h.toTr.neg.mul_le (.con Y), ← hd, ← Matrix.mul_assoc, ← rt.le, ← hs_mark c0 hc, (dN.pow _).mark, Matrix.mul_one, hs_con]
    --> ⊢ frob Y * hs (N ^ (2 * n) * lin (p • d)) ≤ cY * hs (N ^ (2 * n) * lin (p • d))
    exact mul_le_mul_of_nonneg_right hY (hs_nonneg _)

end
end Res
end

section -- Res.Main
/-! The residual, from the norms of the blocks of `g`, `d` and `d'`. -/

namespace Res
open Matrix Finset Net Ray
noncomputable section
set_option maxHeartbeats 400000
attribute [local irreducible] each

variable {R S V α J C D E Q T : Type} [CommRing R] [Algebra ℝ R] [PartialOrder R] [Coords R] [Fintype S] [Fintype V] [Fintype α] [Fintype J]
  [Fintype C] [Fintype D] [Fintype E] [Fintype Q] [Fintype T] [DecidableEq α] [DecidableEq V] [DecidableEq C] [DecidableEq D] [DecidableEq E]
  [DecidableEq Q] [DecidableEq T] {KX : α → C} {KV : V → D} {o : α} {n : ℕ}

variable (R KX KV E Q T o n) in
/-- `T` and `D × C` are the fine and the coarse classes of the inner leg, and `Q` are those of the rows of `d'`. -/
structure Nums where
  (F G : Arc R KX E o n)
  U : Deflation R (D × C)
  B : E → Matrix (D × C) (D × C) R
  (string ring : Path U B)
  c : ℝ
  (cY cε σ0 σ1 r : R)
  (far σ : ℕ → R)
  d : T → R
  e : Q → T → R
  d' : D × C → R
  e' : Q → D × C → R
  sV : D → R
  sX : C → R
  all : string.skip = 0 ∧ ring.skip = 0
  start : ∀ c, d' c ≤ string.z 0 c
  hV : ∀ c, hat KV c 1 ≤ sV c
  hX : ∀ c, hat KX c 1 ≤ sX c
  start' : ∀ c, sV c.1 * sX c.2 ≤ ring.z 0 c
  h1 : (nrm fun q => e q ⬝ᵥ d) ≤ σ1
  h2 : ∀ j, (nrm fun q => e' q ⬝ᵥ string.z j) ≤ far j
  hσ : ∀ j, (if j = 0 then σ0 else if j = 1 then σ1 else far (min (j - 1) string.k) * string.ρ ^ (j - 1)) ≤ σ j
  total : Total σ |c| cε F G
  hr : ring.size n * ring.size (n + 1) + total.bound cY (string.size (2 * n)) ≤ r

def scaled (t : α → ℝ) (L : Matrix α α R) : Matrix α α R := of fun i j => t i • L i j

def full (p : S → ℝ) (t : α → ℝ) (B : S → J → α → R) (s : S) : Matrix α J R := of fun i j => (p s * t i) • B s j i

structure Cert (N : Nums R E Q T KX KV o n) (A : S → Matrix α α R) (M : S → Matrix (V × α) (V × α) R) (u : S → ℝ) where
  KH : S → E
  fine : V × α → T
  rows : S × α → Q
  all : S × α → Fin 1
  (μ p : S → ℝ)
  (t t' : α → ℝ)
  (L L' : Matrix α α R)
  Y : Matrix α (V × α) R
  Z : Matrix (V × α) α R
  (e f : α → R)
  v : V × α
  F : Form N.F KH (weigh μ A)
  G : Form N.G KH fun s => (weigh μ A s)ᵀ
  hL : F.L = scaled t L ∧ G.L = scaled t' L' ∧ e = unit o ∧ f = F.L o
  hats : Maps (Prod.map KV KX) KH (Prod.map KV KX) (weigh μ M) N.B
  ok : N.U.Ok (Prod.map KV KX) v (Z *ᵥ e) (f ᵥ* Y)
  pin : Y *ᵥ Z *ᵥ e = e
  letters : ∀ s, 0 < μ s ∧ 0 < p s ∧ p s ^ 2 ≤ |N.c| ∧ (u s / μ s) ^ 2 ≤ Real.exp (-(p s ^ 4 * .exp (-1) / ↑(2 * n + 1)))
  g : (nrm fun y => nrm fun i => t' y • stack (full (fun w => μ w / p w / p w) t
    fun s y x => (L * Y * (M s * (Z * L'ᵀ)) - L * Y * Z * (A s * L'ᵀ)) x y) i y) ≤ N.σ0
  d : letI X := stack (full (fun w => μ w / p w) t' fun s u y => (M s * (Z * L'ᵀ) - Z * (A s * L'ᵀ)) u y)
    (∀ c, blk all fine 0 c X ≤ N.d c) ∧ ∀ c, blk all (Prod.map KV KX) 0 c X ≤ N.d' c
  d' : letI X := stack (full (fun w => μ w / p w) t fun s u x => (L * Y * M s - L * A s * Y) x u)
    ∀ q, (∀ c, blk rows fine q c X ≤ N.e q c) ∧ ∀ c, blk rows (Prod.map KV KX) q c X ≤ N.e' q c
  hY : frob Y ≤ N.cY
  hε : (nrm fun s => nrm ((f - f ᵥ* Y ᵥ* Z) ᵥ* weigh μ A s)) ≤ N.cε

theorem cols_eq (K : J → T) (Q : S × α → Fin 1) (X : S → Matrix α J R) (c) : hat K c (len (lin fun s => (X s)ᵀ)) = blk Q K 0 c (stack X) := by
  rw [show blk Q K 0 c (stack X) = _ from hat_comm .., Subsingleton.elim Q fun _ => 0]
  --> ⊢ hat K c (len (lin fun s => (X s)ᵀ)) = hat K c fun j => hat (fun x => 0) 0 fun i => stack X i j
  exact congrArg _ (funext fun _ => (hat_const.trans (len_emb FreeMonoid.of_injective (X · |>.transpose) _).symm).symm)

theorem Cert.le {x : Nums R E Q T KX KV o n} {A M} {u : S → ℝ} (h : Cert x A M u) :
    (nrm fun σ => (∏ y, u (σ y)) • (mps (2 * n + 1) M σ - mps (2 * n + 1) A σ)) ≤ x.r := by
  obtain ⟨KH, fine, rows, all, μ, p, t, t', L, L', Y, Z, e, f, v, F, G, ⟨hL, hL', rfl, rfl⟩, hats, ok, pin, letters, hg, hd, hd', hY, hε⟩ := h
  --> KH : S → E;  fine : V × α → T;  rows : S × α → Q;  all : S × α → Fin 1;  μ p : S → ℝ;  t t' : α → ℝ
  --> L L' : Matrix α α R;  Y : Matrix α (V × α) R;  Z : Matrix (V × α) α R;  v : V × α
  --> F : Form x.F KH (weigh μ A);  G : Form x.G KH fun s => (weigh μ A s)ᵀ
  --> hats : Maps (Prod.map KV KX) KH (Prod.map KV KX) (weigh μ M) x.B
  --> letters : ∀ (s : S), 0 < μ s ∧ 0 < p s ∧ p s ^ 2 ≤ |x.c| ∧ (u s / μ s) ^ 2 ≤ Real.exp (-(p s ^ 4 * Real.exp (-1) / ↑(2 * n + 1)))
  --> hg : (nrm fun y => nrm fun i => t' y • stack (full (fun w => μ w / p w / p w) t fun s y x => (L * Y * (M s * (Z * L'ᵀ)) - L * Y * Z * (A s * L'ᵀ)) x y) i y) ≤ x.σ0
  --> hd : (∀ (c : T), blk all fine 0 c (stack (full (fun w => μ w / p w) t' fun s u y => (M s * (Z * L'ᵀ) - Z * (A s * L'ᵀ)) u y)) ≤ x.d c) ∧ ∀ (c : D × C), blk all (Prod.map KV KX) 0 c (stack (full (fun w => μ w / p w) t' fun s u y => (M s * (Z * L'ᵀ) - Z * (A s * L'ᵀ)) u y)) ≤ x.d' c
  --> hd' : ∀ (q : Q), (∀ (c : T), blk rows fine q c (stack (full (fun w => μ w / p w) t fun s u x => (L * Y * M s - L * A s * Y) x u)) ≤ x.e q c) ∧ ∀ (c : D × C), blk rows (Prod.map KV KX) q c (stack (full (fun w => μ w / p w) t fun s u x => (L * Y * M s - L * A s * Y) x u)) ≤ x.e' q c
  --> hY : frob Y ≤ x.cY;  hL : F.L = scaled t L;  hL' : G.L = scaled t' L'
  --> pin : Y *ᵥ Z *ᵥ unit o = unit o
  --> hε : (nrm fun s => nrm ((F.L o - F.L o ᵥ* Y ᵥ* Z) ᵥ* weigh μ A s)) ≤ x.cε
  --> ok : x.U.Ok (Prod.map KV KX) v (Z *ᵥ unit o) (F.L o ᵥ* Y)
  choose μ0 p0 hc hu using letters
  --> μ0 : ∀ (s : S), 0 < μ s;  p0 : ∀ (s : S), 0 < p s;  hc : ∀ (s : S), p s ^ 2 ≤ |x.c|
  --> hu : ∀ (s : S), (u s / μ s) ^ 2 ≤ Real.exp (-(p s ^ 4 * Real.exp (-1) / ↑(2 * n + 1)))
  replace p0 (s) := (p0 s).ne'
  --> p0 : ∀ (s : S), p s ≠ 0
  refine nrm_mps_sub (μ0 · |>.ne') hu fun τ k => ?_
  --> τ : Poly R S →+ R;  k : Loc p τ
  --> ⊢ τ (lin (μ • M) ^ (2 * n + 1)).trace - τ (lin (μ • A) ^ (2 * n + 1)).trace ≤ x.r
  have eL : F.L = diagonal (fun i => t i • (1 : R)) * L := by ext; /-> ⊢ F.L i✝ j✝ = ((diagonal fun i => t i • 1) * L) i✝ j✝ -/ simp [hL, scaled]
  have eL' : G.Lᵀ = L'ᵀ * diagonal fun i => t' i • (1 : R) := by ext; /-> ⊢ G.Lᵀ i✝ j✝ = (L'ᵀ * diagonal fun i => t' i • 1) i✝ j✝ -/ simp [hL', scaled]
  obtain ⟨N, hN⟩ := exists_eq (a' := (1 - ket S (Z *ᵥ unit o) * bra S (F.L o ᵥ* Y)) * lin (weigh μ M))
  --> N : Matrix (V × α) (V × α) (Poly R S)
  --> hN : N = (1 - ket S (Z *ᵥ unit o) * bra S (F.L o ᵥ* Y)) * lin (weigh μ M)
  let q (s) := μ s / p s
  let d := weigh q fun s => M s * Z - Z * A s
  let d' := weigh q fun s => Y * M s - A s * Y
  let g := weigh (fun s => q s / p s) fun s => Y * (M s * Z - Z * A s)
  obtain ⟨ed, ed', eg⟩ : lin d * con S G.Lᵀ = lin (fun s => (full q t' (fun s u y => (M s * (Z * L'ᵀ) - Z * (A s * L'ᵀ)) u y) s)ᵀ) ∧
      con S F.L * lin d' = lin (full q t fun s u x => (L * Y * M s - L * A s * Y) x u) ∧
      con S F.L * lin g * con S G.Lᵀ = lin fun s => of fun x y => t' y • full (fun w => q w / p w) t
        (fun s y x => (L * Y * (M s * (Z * L'ᵀ)) - L * Y * Z * (A s * L'ᵀ)) x y) s x y := by
    simp only [lin, con_mul_emb, emb_mul_con, d, d', g, weigh, Pi.smul_apply', Matrix.smul_mul, Matrix.mul_smul]
    --> ⊢ ((emb FreeMonoid.of fun i => q i • ((M i * Z - Z * A i) * G.Lᵀ)) = emb FreeMonoid.of …) ∧ (emb FreeMonoid.of fun i => q i • (F.L * (Y * M i - A i * Y))) = emb FreeMonoid.of … ∧ (emb FreeMonoid.of fun i => (q i / p i) • (F.L * (Y * (M i * Z - Z * A i)) * G.Lᵀ)) = emb FreeMonoid.of fun s => of fun x y => t' y • full (fun s => q s / p s) t … s x y
    erw [eL, eL']
    --> ⊢ ((emb FreeMonoid.of fun i => q i • ((M i * Z - Z * A i) * (L'ᵀ * diagonal fun i => t' i • 1))) = …) ∧ (emb FreeMonoid.of fun i => q i • ((diagonal fun i => t i • 1) * L * (Y * M i - A i * Y))) = … ∧ (emb FreeMonoid.of fun i => (q i / p i) • ((diagonal fun i => t i • 1) * L * (Y * (M i * Z - Z * A i)) * (L'ᵀ * diagonal fun i => t' i • 1))) = …
    simp only [← Matrix.mul_assoc _ _ (diagonal _)]
    --> ⊢ ((emb FreeMonoid.of fun i => q i • ((M i * Z - Z * A i) * L'ᵀ * diagonal fun i => t' i • 1)) = …) ∧ … ∧ (emb FreeMonoid.of fun i => (q i / p i) • (… * L'ᵀ * diagonal fun i => t' i • 1)) = …
    and_intros <;> congr 1 <;> ext <;> simp only [Matrix.smul_apply, mul_diagonal] <;>
      simp [full, Matrix.mul_assoc, mul_smul, Matrix.mul_sub, Matrix.sub_mul, smul_sub]
    --> x✝ : S
    --> ⊢ (q x✝ / p x✝) • t' j✝ • t i✝ • (L * (Y * (M x✝ * (Z * L'ᵀ)))) i✝ j✝ - (q x✝ / p x✝) • t' j✝ • t i✝ • (L * (Y * (Z * (A x✝ * L'ᵀ)))) i✝ j✝ = t' j✝ • (q x✝ / p x✝) • t i✝ • (L * (Y * (M x✝ * (Z * L'ᵀ)))) i✝ j✝ - t' j✝ • (q x✝ / p x✝) • t i✝ • (L * (Y * (Z * (A x✝ * L'ᵀ)))) i✝ j✝
    module
  simp only [← cols_eq] at hd
  --> hd : (∀ (c : T), hat fine c (len (lin fun s => (full (fun w => μ w / p w) t' (fun s u y => …) s)ᵀ)) ≤ x.d c) ∧ ∀ (c : D × C), hat (Prod.map KV KX) c (len (lin fun s => (full (fun w => μ w / p w) t' (fun s u y => …) s)ᵀ)) ≤ x.d' c
  have decay := x.string.decay ok hats x.all.1 (fun c => (hd.2 c).trans (x.start c)) (b := 0) (fun _ _ _ _ => rfl) (hs_zero.trans_le x.string.pos.2.1)
  --> decay : ∀ (j : ℕ), Cls (Prod.map KV KX) (((1 - ket S (Z *ᵥ unit o) * bra S (F.L o ᵥ* Y)) * lin (weigh μ M) + ket S (Z *ᵥ unit o) * 0) ^ j * lin fun s => (full (fun w => μ w / p w) t' (fun s u y => (M s * (Z * L'ᵀ) - Z * (A s * L'ᵀ)) u y) s)ᵀ) (x.string.at' j) (x.string.ρ ^ j)
  rw [Matrix.mul_zero, add_zero, ← hN] at decay
  --> decay : ∀ (j : ℕ), Cls (Prod.map KV KX) (N ^ j * …) (x.string.at' j) (x.string.ρ ^ j)
  refine (x.total.le (g := g) (d := d) (d' := d') F G k pin hN ?a ?b ?c (abs_nonneg _) hc (fun j hj => le_trans ?_ (x.hσ j)) hY
    (ed ▸ (decay _).hs) hε).trans (le_trans (add_le_add_left ?_ _) x.hr)
  --> ⊢ p • d = fun s => weigh μ M s * Z - Z * weigh μ A s
  case a | b | c => ext : 1; simp [d, d', g, q, weigh, smul_smul, mul_div_cancel₀ _ (p0 _), ← smul_sub]
  --> j : ℕ;  hj : j ≤ 2 * n
  --> ⊢ hs (con S F.L * defect (lin g) (lin d') N (lin d) j * con S G.Lᵀ) ≤ if j = 0 then x.σ0 else if j = 1 then x.σ1 else x.far (min (j - 1) x.string.k) * x.string.ρ ^ (j - 1)
  · obtain _ | _ | j := j <;> simp only [defect, ↓reduceIte, Nat.reduceEqDiff, Nat.add_sub_cancel]
    --> hj : 0 ≤ 2 * n  ⊢ hs (con S F.L * lin g * con S G.Lᵀ) ≤ x.σ0
    · rw [eg, hs_lin, ← frob_transpose]; /-> ⊢ frob (stack fun s => of fun x y => t' y • full (fun w => q w / p w) t (fun s y x => (L * Y * (M s * (Z * L'ᵀ)) - L * Y * Z * (A s * L'ᵀ)) x y) s x y)ᵀ ≤ x.σ0 -/ exact hg
    --> hj : 0 + 1 ≤ 2 * n  ⊢ hs (con S F.L * (lin d' * N ^ 0 * lin d) * con S G.Lᵀ) ≤ x.σ1
    all_goals rw [Matrix.mul_assoc, Matrix.mul_assoc, ed, Matrix.mul_assoc, ← Matrix.mul_assoc, ed']
    --> ⊢ hs (lin (full q t fun s u x => (L * Y * M s - L * A s * Y) x u) * (N ^ 0 * lin fun s => (full q t' (fun s u y => (M s * (Z * L'ᵀ) - Z * (A s * L'ᵀ)) u y) s)ᵀ)) ≤ x.σ1
    · refine (Cls.pair (t := 1) ⟨zero_le_one, fun c => ?_⟩ (hd' · |>.1)).trans ((mul_one _).trans_le x.h1)
      --> c : T  ⊢ hat fine c (len …) ≤ x.d c * 1
      rw [pow_zero, Matrix.one_mul, mul_one]; /-> ⊢ hat fine c (len (lin fun s => (full q t' (fun s u y => (M s * (Z * L'ᵀ) - Z * (A s * L'ᵀ)) u y) s)ᵀ)) ≤ x.d c -/ exact hd.1 c
    --> hj : j + 1 + 1 ≤ 2 * n
    --> ⊢ hs (lin (full q t fun s u x => (L * Y * M s - L * A s * Y) x u) * (N ^ (j + 1) * lin fun s => (full q t' (fun s u y => (M s * (Z * L'ᵀ) - Z * (A s * L'ᵀ)) u y) s)ᵀ)) ≤ x.far (min (j + 1) x.string.k) * x.string.ρ ^ (j + 1)
    · exact ((decay _).pair (hd' · |>.2)).trans (mul_le_mul_of_nonneg_right (x.h2 _) (pow_nonneg x.string.pos.2.2 _))
  --> ⊢ τ (N ^ (2 * n + 1)).trace ≤ x.ring.size n * x.ring.size (n + 1)
  have e (c) : hat (Prod.map KV KX) c 1 ≤ x.ring.z 0 c := by
    grw [← x.start', ← mul_le_mul (x.hV c.1) (x.hX c.2) hat_nonneg (hat_nonneg.trans (x.hV _)), hat_prod]
    --> ⊢ (hat KV c.1 fun i => hat KX c.2 fun j => 1 (i, j)) ≤ hat KV c.1 1 * hat KX c.2 1
    exact le_of_eq_of_le (by simp [hat]) (frob_outer ..)
  simpa only [Matrix.mul_zero, add_zero, hN] using x.ring.ring ok hats x.all.2 e (b := 0) (fun _ _ _ _ => rfl) (hs_zero.trans_le x.ring.pos.2.1) k.toTr

end
end Res
end

section -- Res.Quad
/-! The claims that res/fact.py makes to tl, as statements about the ring. -/

namespace Res.Fit
open Matrix Finset Net Ray TrivSqZeroExt
noncomputable section
set_option maxHeartbeats 400000

setup

variable {I S V X M : Type} [Fintype I] [Fintype S] [Fintype V] [Fintype X] [Fintype M] {x y : 𝕊} {c n : ℕ} {f : ℕ → ℝ} {a0 a1 a2 a3 : ℝ}

def quad (a0 a1 a2 a3 : ℝ) : 𝕊 := dual (dual a0 a2) (dual a1 a3)

theorem get_all : (∀ x y, Ray.get (x + y) c = Ray.get x c + Ray.get y c) ∧ (∀ x y, Ray.get (x - y) c = Ray.get x c - Ray.get y c) ∧
    Ray.get 0 c = 0 ∧ Ray.get 1 c = (if c = 0 then 1 else 0) ∧ (∀ n : ℕ, Ray.get n c = n * if c = 0 then 1 else 0) ∧
    (∀ (a : ℝ) x, Ray.get (a • x) c = a * Ray.get x c) ∧ (∀ f x, Ray.get (each f x) c = f (Ray.get x c)) ∧
    (∀ a0 a1 a2 a3, Ray.get (quad a0 a1 a2 a3) c = if c = 0 then a0 else if c = 1 then a1 else if c = 2 then a2 else a3) ∧
    (∀ x y, Ray.get (x * y) c = if c = 0 then Ray.get x 0 * Ray.get y 0 else Ray.get x 0 * Ray.get y c + Ray.get x c * Ray.get y 0 +
      if c < 3 then 0 else Ray.get x 1 * Ray.get y 2 + Ray.get x 2 * Ray.get y 1) ∧
    ∀ x (n : ℕ), Ray.get (x ^ n) c = if c = 0 then Ray.get x 0 ^ n else n * (Ray.get x 0 ^ (n - 1) * Ray.get x c +
      if c < 3 then 0 else ↑(n - 1) * Ray.get x 0 ^ (n - 1 - 1) * Ray.get x 1 * Ray.get x 2) := by
  rcases c with _ | _ | _ | c <;> simp +arith [Ray.get, quad]
  --> ⊢ (∀ (x y : 𝕊), fst (fst x) * snd (snd y) + snd (fst x) * fst (snd y) + (fst (snd x) * snd (fst y) + snd (snd x) * fst (fst y)) = fst (fst x) * snd (snd y) + snd (snd x) * fst (fst y) + (fst (snd x) * snd (fst y) + snd (fst x) * fst (snd y))) ∧ ∀ (x : 𝕊) (n : ℕ), ↑(n - 1) * (fst (fst x) ^ (n - 1 - 1) * snd (fst x)) * fst (snd x) = ↑(n - 1) * fst (fst x) ^ (n - 1 - 1) * fst (snd x) * snd (fst x) ∨ n = 0
  exact ⟨fun _ _ => by ring, fun _ _ => .inl (by ring)⟩

theorem get_sum {I : Type} (s : Finset I) (x : I → 𝕊) : Ray.get (∑ i ∈ s, x i) c = ∑ i ∈ s, Ray.get (x i) c :=
  map_sum (AddMonoidHom.mk' (Ray.get · c) get_all.1) ..

theorem get_ite (p) [Decidable p] : Ray.get (if p then x else y) c = if p then Ray.get x c else Ray.get y c := by split <;> rfl

theorem get_four (h : c < 4) : Ray.get (four f) c = f c := by interval_cases c <;> rfl

theorem le_get : x ≤ y ↔ ∀ c < 4, Ray.get x c ≤ Ray.get y c := 
  ⟨fun h => cases4 h.1.1 h.2.1 h.1.2 h.2.2, le_four⟩

theorem eq_get (h : ∀ c < 4, Ray.get x c = Ray.get y c) : x = y := (le_get.2 (h · · |>.le)).antisymm (le_get.2 (h · · |>.ge))

theorem quad_ops {b0 b1 b2 b3 : ℝ} : quad a0 a1 a2 a3 + quad b0 b1 b2 b3 = quad (a0 + b0) (a1 + b1) (a2 + b2) (a3 + b3) ∧
    quad a0 a1 a2 a3 - quad b0 b1 b2 b3 = quad (a0 - b0) (a1 - b1) (a2 - b2) (a3 - b3) ∧
    quad a0 a1 a2 a3 * quad b0 b1 b2 b3 = quad (a0 * b0) (a0 * b1 + a1 * b0) (a0 * b2 + a2 * b0) (a0 * b3 + a1 * b2 + a2 * b1 + a3 * b0) :=
  ⟨rfl, rfl, by ext <;> simp [quad]; /-> ⊢ a0 * b3 + a2 * b1 + (a1 * b2 + a3 * b0) = a0 * b3 + a1 * b2 + a2 * b1 + a3 * b0 -/ ring⟩

theorem quad_smul (r : ℝ) : r • quad a0 a1 a2 a3 = quad (r * a0) (r * a1) (r * a2) (r * a3) := (rfl)

theorem sub_eq {A B : Matrix I X 𝕊} {i j} (h : A i j = x) (k : x - B i j = y) : (A - B) i j = y := by subst h; /-> k : A i j - B i j = y -/ exact k

theorem le_trans_all {a b c : I → 𝕊} (h : ∀ i, a i ≤ b i) (k : ∀ i, b i ≤ c i) (i) : a i ≤ c i := (h i).trans (k i)

theorem quad_sum (a b c d : I → ℝ) : ∑ i, quad (a i) (b i) (c i) (d i) = quad (∑ i, a i) (∑ i, b i) (∑ i, c i) (∑ i, d i) := by
  ext <;> simp [quad, fst_sum, snd_sum]

/-- Proves that the coefficients of the left side are tl's tensors on the right. -/
scoped macro "quads" "[" d:Lean.Parser.Tactic.simpLemma,* "]" : tactic => `(tactic|
  simp -implicitDefEqProofs -failIfUnchanged only [$d,*, quad_ops, quad_smul, quad_sum, zero_mul, mul_zero, mul_one, add_zero, zero_add, sub_zero,
    sum_const_zero, sum_add_distrib, ← sub_sub, ← add_assoc] <;> rfl)

def Claims (Φ : (I → ℝ) → ℝ) (x : I → 𝕊) (f : ℕ → ℝ) : Prop := Φ 0 = 0 → ∀ c < 4, |Φ fun i => Ray.get (x i) c| ≤ f c

theorem of_tl {Φ} {x : I → 𝕊} {a b c d : I → ℝ} (h : ∀ i, x i = quad (a i) (b i) (c i) (d i)) (h0 : Φ 0 = (0 : ℝ) → |Φ a| ≤ f 0)
    (h1 : Φ 0 = 0 → |Φ b| ≤ f 1) (h2 : Φ 0 = 0 → |Φ c| ≤ f 2) (h3 : Φ 0 = 0 → |Φ d| ≤ f 3) : Claims Φ x f := fun z => by
  --> ⊢ ∀ c < 4, |Φ fun i => Ray.get (x i) c| ≤ f c
  simp only [h]; /-> ⊢ ∀ c_1 < 4, |Φ fun i => Ray.get (quad (a i) (b i) (c i) (d i)) c_1| ≤ f c_1 -/ exact cases4 (h0 z) (h1 z) (h2 z) (h3 z)

theorem le_root {g : ℕ → ℝ} (h : ∀ c < 4, |g c| ≤ f c) (k : ∀ c, Ray.get x c ^ 2 ≤ g c) : x ≤ root (four f) := le_get.2 fun c hc => by
  --> ⊢ Ray.get x c ≤ Ray.get (root (four f)) c
  simpa only [get_all, get_four hc] using Real.le_sqrt_of_sq_le ((k c).trans (le_of_abs_le (h c hc)))

variable (f) in
theorem frob_of_tl {Y : Matrix I (V × X) 𝕊} (h : Claims (fun t => ∑ x, ∑ s, ∑ a, t (x, s, a) * t (x, s, a)) (fun i => Y i.1 i.2) f) :
    frob Y ≤ root (four f) := le_root (h (by simp)) fun c => by
  --> ⊢ Ray.get (frob Y) c ^ 2 ≤ (fun t => ∑ x, ∑ s, ∑ a, t (x, s, a) * t (x, s, a)) fun i => Ray.get ((fun i => Y i.1 i.2) i) c
  simp (disch := positivity) only [frob, get_nrm, Real.sq_sqrt, ← sq, Fintype.sum_prod_type, le_rfl]

variable (f) in
theorem loss_of_tl {e : X → 𝕊} {l} {Z : Matrix (V × X) X 𝕊} {A : S → Matrix X X 𝕊} (h : Claims (fun t => ∑ w, ∑ y, t (w, y) * t (w, y))
    (fun i => ∑ x, (e x - ∑ s, ∑ a, l (s, a) * Z (s, a) x) * A i.1 x i.2) f) :
    (nrm fun s => nrm ((e - l ᵥ* Z) ᵥ* A s)) ≤ root (four f) := le_root (h (by simp)) fun c => by
  --> ⊢ Ray.get (nrm fun s => nrm ((e - l ᵥ* Z) ᵥ* A s)) c ^ 2 ≤ (fun t => ∑ w, ∑ y, t (w, y) * t (w, y)) fun i => Ray.get ((fun i => ∑ x, (e x - ∑ s, ∑ a, l (s, a) * Z (s, a) x) * A i.1 x i.2) i) c
  simp (disch := positivity) only [get_nrm, Real.sq_sqrt, ← sq, vecMul, dotProduct, Pi.sub_apply, Fintype.sum_prod_type, le_rfl]

variable (f) in
theorem nrm_of_tl {x : I → 𝕊} (h : Claims (fun t => ∑ i, t i * t i) x f) : nrm x ≤ root (four f) := le_root (h (by simp)) fun c => by
  --> ⊢ Ray.get (nrm x) c ^ 2 ≤ (fun t => ∑ i, t i * t i) fun i => Ray.get (x i) c
  simp (disch := positivity) only [get_nrm, Real.sq_sqrt, ← sq, le_rfl]

section
variable [DecidableEq V] {A : S → Matrix X X 𝕊} {L R : S → V → M → ℝ} {N : V → V → ℝ}

theorem gate_eq (w e s k) : gate L R N w e s k = ∑ n, (∑ m, L w s m * R e n m) • (unit k n + quad 0 0 (N n k) 0) := by
  ext <;> simp [gate, four, half, quad, unit, kron, fst_sum, snd_sum, -ite_smul]
  --> ⊢ ∑ x, L w s x * ∑ k_1, R e k_1 x * N k_1 k = ∑ i, (∑ m, L w s m * R e i m) * N i k
  reorder (m, n) (n, m)

theorem act_mul (Z : Matrix (V × X) I 𝕊) (w u y) : (act (gate L R N) A w * Z) u y =
    ∑ m, L w u.1 m • ∑ e, ∑ n, R e n m • ∑ b, A e u.2 b * (Z (n, b) y + ∑ k, quad 0 0 (N n k) 0 * Z (k, b) y) := by
  have e (n b) : Z (n, b) y + ∑ k, quad 0 0 (N n k) 0 * Z (k, b) y = ∑ k, (unit k n + quad 0 0 (N n k) 0) * Z (k, b) y := by
    simp [add_mul, sum_add_distrib, unit, kron]
  simp only [e, mul_apply, Matrix.sum_apply, Fintype.sum_prod_type, act, kroneckerMap_apply, gate_eq, Algebra.smul_def, map_sum, map_mul]
  --> ⊢ ∑ x, ∑ x_1, (∑ x_2, (∑ x_3, (∑ x, (algebraMap ℝ 𝕊) (L w u.1 x) * (algebraMap ℝ 𝕊) (R x_2 x_3 x)) * (unit x x_3 + quad 0 0 (N x_3 x) 0)) * A x_2 u.2 x_1) * Z (x, x_1) y = ∑ x, (algebraMap ℝ 𝕊) (L w u.1 x) * ∑ x_1, ∑ x_2, (algebraMap ℝ 𝕊) (R x_1 x_2 x) * ∑ x, A x_1 u.2 x * ∑ k, (unit k x_2 + quad 0 0 (N x_2 k) 0) * Z (k, x) y
  reorder (k, b, e, n, m) (m, e, n, b, k)

theorem mul_act {M' : Type} [Fintype M'] {L' R' : S → V → M' → ℝ} (h : ∀ w e s n, ∑ m, L w s m * R e n m = ∑ m, L' w n m * R' e s m)
    (Y : Matrix X (V × X) 𝕊) (w x u) : (Y * act (gate L R N) A w) x u =
    ∑ m, quad (L' w u.1 m) 0 (∑ k, L' w k m * N k u.1) 0 * ∑ e, ∑ s, R' e s m • ∑ a, A e a u.2 * Y x (s, a) := by
  have e (m) : quad (L' w u.1 m) 0 (∑ k, L' w k m * N k u.1) 0 = ∑ k, L' w k m • (unit u.1 k + quad 0 0 (N k u.1) 0) := by
    ext <;> simp [quad, unit, kron, fst_sum, snd_sum, -ite_smul]
  simp only [e, mul_apply, Matrix.sum_apply, Fintype.sum_prod_type, act, kroneckerMap_apply, gate_eq, h]
  --> ⊢ ∑ x_1, ∑ x_2, Y x (x_1, x_2) * ∑ x, (∑ x_3, (∑ x_4, L' w x_3 x_4 * R' x x_1 x_4) • (unit u.1 x_3 + quad 0 0 (N x_3 u.1) 0)) * A x x_2 u.2 = ∑ x_1, (∑ k, L' w k x_1 • (unit u.1 k + quad 0 0 (N k u.1) 0)) * ∑ e, ∑ s, R' e s x_1 • ∑ a, A e a u.2 * Y x (s, a)
  simp only [Algebra.smul_def, map_sum, map_mul]
  --> ⊢ ∑ x_1, ∑ x_2, Y x (x_1, x_2) * ∑ x, (∑ x_3, (∑ x_4, (algebraMap ℝ 𝕊) (L' w x_3 x_4) * (algebraMap ℝ 𝕊) (R' x x_1 x_4)) * …) * A x x_2 u.2 = ∑ x_1, (∑ x, (algebraMap ℝ 𝕊) (L' w x x_1) * (unit u.1 x + quad 0 0 (N x u.1) 0)) * ∑ x_2, ∑ x_3, (algebraMap ℝ 𝕊) (R' x_2 x_3 x_1) * ∑ a, A x_2 a u.2 * Y x (x_3, a)
  reorder (s, a, e, n, m) (m, e, s, a, n)

variable {Y : Matrix X (V × X) 𝕊} {Z Z' : Matrix (V × X) X 𝕊} {B : Matrix X X 𝕊}

theorem g_eq {w x y t} (h : ∑ s, ∑ a, Y x (s, a) * ∑ m, L w s m • ∑ e, ∑ n, R e n m • ∑ b, A e a b * (Z (n, b) y + ∑ k, quad 0 0 (N n k) 0 * Z (k, b) y) -
    ∑ z, (∑ s, ∑ a, Y x (s, a) * Z' (s, a) z) * B z y = t) : (Y * (act (gate L R N) A w * Z) - Y * Z' * B) x y = t := by
  rw [Matrix.sub_apply, mul_apply, mul_apply]; /-> ⊢ ∑ j, Y x j * (act (gate L R N) A w * Z) j y - ∑ j, (Y * Z') x j * B j y = t -/ simp only [↓act_mul, mul_apply (M := Y), Fintype.sum_prod_type, ↓h]

end

section
variable {dX dV nX nV : ℕ} {o : Fin dX} {v : Fin dV} {e : Fin dX → 𝕊}

def delta (o i : Fin n) : ℝ := if i.1 = o then 1 else 0

theorem delta_eq : @delta n = kron := by ext; /-> x✝¹ x✝ : Fin n  ⊢ delta x✝¹ x✝ = kron x✝¹ x✝ -/ simp [delta, kron, Fin.val_inj]

theorem rest_eq {l : Fin dV × Fin dX → 𝕊} {i t}
    (h : (∑ s, delta v s • ∑ a, delta o a • l (s, a)) * x - (if (i : Fin dV × Fin dX).1.1 = v ∧ i.2.1 = o then 1 else 0 : ℝ) • quad 1 0 0 0 = t) :
    l (v, o) * x - unit (v, o) i = t := by simp [← h, delta, unit, kron, Fin.val_inj, Prod.ext_iff, show quad 1 0 0 0 = 1 from rfl]

structure Pinned (o : Fin dX) (e f : Fin dX → 𝕊) (L : Matrix (Fin dX) (Fin dX) 𝕊) : Prop where
  he : e = unit o
  hf : f = L o
  pin : L *ᵥ unit o = unit o

theorem pinned {L} {L0 : Fin dX → Fin dX → 𝕊} {f : Fin dX → 𝕊} (he : ∀ i, e i = quad (delta o i) 0 0 0)
    (hL : ∀ i j, (L : Matrix _ _ 𝕊) i j = L0 i j - delta o j • (∑ j, L0 i j * e j - e i)) (hf : ∀ j, f j = ∑ i, delta o i • L i j) : Pinned o e f L := by
  obtain rfl : e = unit o := funext fun i => by ext <;> simp [he, quad, unit, delta_eq]
  --> ⊢ Pinned o (unit o) f L
  constructor <;> funext i <;> simp [hf, hL, mulVec, dotProduct, delta_eq, unit, kron]

theorem scaled_one {L : Matrix X X 𝕊} : L = scaled (fun _ => 1) L := by ext : 1; /-> i✝ j✝ : X  ⊢ L i✝ j✝ = scaled (fun x => 1) L i✝ j✝ -/ simp [scaled]

theorem pin_zip {Y Y0 : Matrix (Fin dX) (Fin dV × Fin dX) 𝕊} {Z Z0 : Matrix (Fin dV × Fin dX) (Fin dX) 𝕊} {γ κ : 𝕊} (he : e = unit o) (hγ : κ * γ = 1)
    (hZ : ∀ u x, Z u x = Z0 u x + delta o x • delta v u.1 • delta o u.2 • (γ - ∑ s, delta v s • ∑ a, delta o a • (Z0 *ᵥ e) (s, a)))
    (hY : ∀ x u, Y x u = Y0 x u + delta v u.1 • delta o u.2 • (κ * (e x - ∑ s, ∑ a, Y0 x (s, a) * (Z *ᵥ e) (s, a)))) :
    Y *ᵥ Z *ᵥ e = e := funext fun x => by
  --> ⊢ (Y *ᵥ Z *ᵥ e) x = e x
  replace he : e o = 1 := by simp [he, unit_eq]
  have : (Z *ᵥ e) (v, o) = γ := by simp [mulVec, dotProduct, hZ, delta_eq, kron, add_mul, sum_add_distrib, he]
  generalize Z *ᵥ e = r at *
  --> r : Fin dV × Fin dX → 𝕊
  --> hY : ∀ (x : Fin dX) (u : Fin dV × Fin dX), Y x u = Y0 x u + delta v u.1 • delta o u.2 • (κ * (e x - ∑ s, ∑ a, Y0 x (s, a) * r (s, a)))
  --> this : r (v, o) = γ  ⊢ (Y *ᵥ r) x = e x
  simp [mulVec, dotProduct, hY, delta_eq, kron, add_mul, sum_add_distrib, Fintype.sum_prod_type, this, mul_right_comm κ, hγ]

end
end
end Res.Fit
end

section -- Res.Under
/-! On a given vector, a matrix acts like one whose tiles have the operator norms of its own as their HS norms. -/

namespace Res
open Matrix Finset Ray
noncomputable section
variable {I : Type} [Fintype I] (t : I → ℕ) (A m : I → I → ℝ)

def schatten (a b : ℕ) : ℝ := √(∑ j with t j = b, ∑ k with t k = b, (∑ i with t i = a, A i j * A i k) ^ 2)

def Under : Prop := ∀ a b, letI mass (A : I → I → ℝ) := ∑ i with t i = a, ∑ j with t j = b, A i j ^ 2
  mass m ≤ mass A ∧ mass m ≤ schatten t A a b

theorem Under.flip {t A m} (h : Under (I := I) t (flip A) m) : Under t A (flip m) := fun a b =>
  ⟨sum_comm.trans_le ((h b a).1.trans sum_comm.le), sum_comm.trans_le <| (h b a).2.trans_eq <| congrArg Real.sqrt <| by
    --> ⊢ ∑ j with t j = a, ∑ k with t k = a, (∑ i with t i = b, _root_.flip A i j * _root_.flip A i k) ^ 2 = ∑ j with t j = b, ∑ k with t k = b, (∑ i with t i = a, A i j * A i k) ^ 2
    simp only [sq, mul_sum, sum_mul, _root_.flip]
    --> ⊢ ∑ x with t x = a, ∑ k with t k = a, ∑ x_1 with t x_1 = b, ∑ i with t i = b, A x i * A k i * (A x x_1 * A k x_1) = ∑ x with t x = b, ∑ x_1 with t x_1 = b, ∑ x_2 with t x_2 = a, ∑ i with t i = a, A i x * A i x_1 * (A x_2 x * A x_2 x_1)
    exact (sum_comm_cycle.trans (sum_congr rfl fun _ _ => sum_comm_cycle)).trans (by congr! 4; /-> x✝³ : I;  a✝³ : x✝³ ∈ {i | t i = b};  x✝² : I;  a✝² : x✝² ∈ {i | t i = b};  x✝¹ : I;  a✝¹ : x✝¹ ∈ {j | t j = a};  x✝ : I;  a✝ : x✝ ∈ {j | t j = a}  ⊢ A x✝¹ x✝² * A x✝ x✝² * (A x✝¹ x✝³ * A x✝ x✝³) = A x✝ x✝³ * A x✝ x✝² * (A x✝¹ x✝³ * A x✝¹ x✝²) -/ ring)⟩

theorem exists_under (x : I → ℝ) : ∃ m, Under t A m ∧ ∀ i, ∑ j, m i j * x j = ∑ j, A i j * x j := by
  let n (b) := ∑ j with t j = b, x j ^ 2
  let y (i b) := ∑ j with t j = b, A i j * x j
  have cs (i b) : y i b ^ 2 ≤ _ * n b := sum_mul_sq_le_sq_mul_sq ..
  --> cs : ∀ (i : I) (b : ℕ), y i b ^ 2 ≤ (∑ i_1 with t i_1 = b, A i i_1 ^ 2) * n b
  have n0 (b) : 0 ≤ n b := by positivity
  have e (f : ℕ → ℝ) (b) : ∑ j with t j = b, f (t j) * x j ^ 2 = f b * n b := by rw [mul_sum]; congr! 1; /-> x✝ : I;  a✝ : x✝ ∈ {j | t j = b}  ⊢ f (t x✝) * x x✝ ^ 2 = f b * x x✝ ^ 2 -/ grind
  refine ⟨fun i j => y i (t j) / n (t j) * x j, fun a b => ?_, fun i => ?_⟩
  --> a b : ℕ
  --> ⊢ ((fun A => ∑ i with t i = a, ∑ j with t j = b, A i j ^ 2) fun i j => y i (t j) / n (t j) * x j) ≤ (fun A => ∑ i with t i = a, ∑ j with t j = b, A i j ^ 2) A ∧ ((fun A => ∑ i with t i = a, ∑ j with t j = b, A i j ^ 2) fun i j => y i (t j) / n (t j) * x j) ≤ schatten t A a b
  · simp only [mul_pow, fun i => e fun b => (y i b / n b) ^ 2, show ∀ y n : ℝ, (y / n) ^ 2 * n = y ^ 2 / n by grind, ← sum_div]
    --> ⊢ (∑ i with t i = a, y i b ^ 2) / n b ≤ … ∧ (∑ i with t i = a, y i b ^ 2) / n b ≤ schatten t A a b
    constructor <;> refine div_le_of_le_mul₀ (n0 b) (by first | positivity | apply Real.sqrt_nonneg) ?_
    --> ⊢ ∑ i with t i = a, y i b ^ 2 ≤ (∑ i with t i = a, ∑ j with t j = b, A i j ^ 2) * n b
    · grw [cs, sum_mul]
    --> ⊢ ∑ i with t i = a, y i b ^ 2 ≤ schatten t A a b * n b
    let s : Finset I := {j | t j = b}
    convert! Real.sum_mul_le_sqrt_mul_sqrt (s ×ˢ s) (fun p => ∑ i with t i = a, A i p.1 * A i p.2) (fun p => x p.1 * x p.2) using 1 <;> try simp only [sum_product]
    --> ⊢ ∑ i with t i = a, y i b ^ 2 = ∑ x_1 ∈ s, ∑ x_2 ∈ s, (∑ x with t x = a, A x x_1 * A x x_2) * (x x_1 * x x_2)
    · simp only [y, sq, sum_mul_sum]; simp only [sum_mul]; /-> ⊢ ∑ x_1 with t x_1 = a, ∑ i with t i = b, ∑ j with t j = b, A x_1 i * x i * (A x_1 j * x j) = ∑ x_1 ∈ s, ∑ x_2 ∈ s, ∑ i with t i = a, A i x_1 * A i x_2 * (x x_1 * x x_2) -/ exact sum_comm_cycle.symm.trans (by congr! 3; /-> x✝² : I;  a✝² : x✝² ∈ s;  x✝¹ : I;  a✝¹ : x✝¹ ∈ s;  x✝ : I;  a✝ : x✝ ∈ {i | t i = a}  ⊢ A x✝ x✝² * x x✝² * (A x✝ x✝¹ * x x✝¹) = A x✝ x✝² * A x✝ x✝¹ * (x x✝² * x x✝¹) -/ ring)
    --> ⊢ schatten t A a b * n b = √(∑ x ∈ s, ∑ x_1 ∈ s, (∑ x_2 with t x_2 = a, A x_2 x * A x_2 x_1) ^ 2) * √(∑ x_1 ∈ s, ∑ x_2 ∈ s, (x x_1 * x x_2) ^ 2)
    · simp only [mul_pow, ← sum_mul_sum]; /-> ⊢ schatten t A a b * n b = … * √((∑ i ∈ s, x i ^ 2) * ∑ i ∈ s, x i ^ 2) -/ exact congrArg _ (Real.sqrt_mul_self (n0 b)).symm
  --> i : I  ⊢ ∑ j, (fun i j => y i (t j) / n (t j) * x j) i j * x j = ∑ j, A i j * x j
  · simp only [← sum_fiberwise_of_maps_to (s := univ) fun _ => mem_image_of_mem t, mul_assoc, ← sq, e fun b => y i b / n b]
    --> ⊢ ∑ x ∈ image t univ, y i x / n x * n x = ∑ j ∈ image t univ, ∑ j with t j = j, A i j * x j
    exact sum_congr rfl fun b _ => div_mul_cancel_of_imp fun h => by simpa [h] using cs i b

theorem op_of_under [DecidableEq I] {S C D : Type} [Fintype S] [DecidableEq C] [DecidableEq D] {K : S × I → C} {L : I → D} {a b f r w} (A : S → I → I → ℝ)
    (h : ∀ m : S → I → I → ℝ, (∀ s, Under t (A s) (m s)) → blk K L a b (stack m) ^ 2 ≤ f) (hw : |r| * √f ≤ w) :
    Op (block K L a b fun i j => r * A i.1 i.2 j) w := .mono ⟨by positivity, fun x => by
  --> ⊢ nrm ((block K L a b fun i j => r * A i.1 i.2 j) *ᵥ x) ≤ |r| * √f * nrm (1 *ᵥ x)
  choose m u e using fun s => exists_under t (A s) fun j => if h : L j = b then x ⟨j, h⟩ else 0
  --> m : S → I → I → ℝ;  u : ∀ (s : S), Under t (A s) (m s)
  --> e : ∀ (s : S) (i : I), (∑ j, m s i j * if h : L j = b then x ⟨j, h⟩ else 0) = ∑ j, A s i j * if h : L j = b then x ⟨j, h⟩ else 0
  simp [← Fintype.sum_subtype_add_sum_subtype (L · = b), fun j : {j // L j = b} => j.2, fun j : {j // ¬L j = b} => j.2] at e
  --> e : ∀ (s : S) (i : I), ∑ x_1, m s i ↑x_1 * x x_1 = ∑ x_1, A s i ↑x_1 * x x_1
  have : block K L a b (fun i j => r * A i.1 i.2 j) *ᵥ x = r • block K L a b (stack m) *ᵥ x := by
    ext; /-> x✝ : { i // K i = a }  ⊢ ((block K L a b fun i j => r * A i.1 i.2 j) *ᵥ x) x✝ = (r • block K L a b (stack m) *ᵥ x) x✝ -/ simp only [block, stack, mulVec, dotProduct, of_apply, Pi.smul_apply, smul_eq_mul, e, mul_sum, mul_assoc]
  have x0 := nrm_nonneg x
  --> x0 : 0 ≤ nrm x
  grw [this, one_mulVec, nrm_smul, each_real, nrm_mulVec, ← Real.le_sqrt_of_sq_le (h m u), mul_assoc]; rfl⟩ hw

end
end Res
end

section -- Res.Tiles
/-! From tl's bounds on the masses of tiles to the norms of classes, which are unions of tiles. -/

namespace Res.Fit
open Matrix Finset Net Ray
noncomputable section
set_option maxHeartbeats 400000
setup

variable {I J S : Type} [Fintype I] [Fintype J] [Fintype S] {tX : I → ℕ} {tV : J → ℕ} {tH : S → ℕ} {nX nV nH nQ N N' N'' c x y : ℕ}

/-- `N` classes `k` of the `n` tiles `t`. `mem` lists the tiles by class, and then by their charge `q`. -/
structure Tiles (t : I → ℕ) (n N : ℕ) where
  (k q pos mem : ℕ → ℕ)
  start : ℕ → ℕ → ℕ
  lt : ∀ i, t i < n
  n0 : 0 < n
  ok : ∀ t < n, k t < N ∧ mem (pos t) % n = t ∧ (start (k t) 0 ≤ pos t ∧ pos t < start (k t) 1024) ∧
    start (k t) (q t) ≤ pos t ∧ pos t < start (k t) (q t + 1)

variable (X : Tiles tX nX N) (V : Tiles tV nV N') (H : Tiles tH nH N'')

namespace Tiles
variable {m : I → ℝ} {f : ℕ → ℝ}

def K (i : I) : Fin N := ⟨_, (X.ok _ (X.lt i)).1⟩

theorem val (i) : (X.K i).1 = X.k (tX i) := rfl

def sum (e x y : ℕ) (f : ℕ → ℝ) : ℝ := ∑ p ∈ range (X.start e y - X.start e x), f (X.mem (X.start e x + p) % nX)

theorem le_sum {e} {p : ℕ → Prop} [DecidablePred p] (f0 : ∀ a < nX, 0 ≤ f a) (h : ∀ a : Fin nX, ∑ i with tX i = a, m i ≤ if p a then f a else 0)
    (k : ∀ a < nX, p a → X.start (X.k a) x ≤ X.pos a ∧ X.pos a < X.start (X.k a) y) : ∑ i with X.K i = e, m i ≤ X.sum e x y f := calc
  _ = ∑ a ∈ range nX with X.k a = e, ∑ i with tX i = a, m i := by rw [sum_fiberwise_eq_sum_filter]; /-> ⊢ ∑ i with X.K i = e, m i = ∑ i with tX i ∈ {a ∈ range nX | X.k a = ↑e}, m i -/ simp [K, X.lt, Fin.ext_iff]
  _ ≤ ∑ a ∈ range nX with X.k a = e, if p a then f a else 0 := sum_le_sum fun a ha => h ⟨a, by grind⟩
  _ ≤ _ := (sum_filter ..).ge.trans <| by
    --> ⊢ ∑ a ∈ {a ∈ range nX | X.k a = ↑e} with p a, f a ≤ X.sum (↑e) x y f
    have ok (a h) := (X.ok a h).2.1
    --> ok : ∀ a < nX, X.mem (X.pos a) % nX = a
    refine (sum_congr rfl ?_).trans_le <| (sum_image (g := (X.pos · - X.start e x)) fun _ _ _ _ _ => ?_).ge.trans <|
      sum_le_sum_of_subset_of_nonneg (fun _ => ?_) fun _ _ _ => f0 _ (Nat.mod_lt _ X.n0)
    --> ⊢ ∀ x_1 ∈ {a ∈ {a ∈ range nX | X.k a = ↑e} | p a}, f x_1 = f (X.mem (X.start (↑e) x + (X.pos x_1 - X.start (↑e) x)) % nX)
    all_goals clear h f0; grind

theorem le_all {e} (m0 : ∀ i, 0 ≤ m i) (h : ∀ a : Fin nX, ∑ i with tX i = a, m i ≤ f a) : ∑ i with X.K i = e, m i ≤ X.sum e 0 1024 f :=
  X.le_sum (p := fun _ => True) (fun a k => (sum_nonneg fun i _ => m0 i).trans (h ⟨a, k⟩)) h fun a k _ => (X.ok a k).2.2.1

def sum2 (a b : ℕ) (f : ℕ → ℕ → ℝ) : ℝ := X.sum a 0 1024 fun a => V.sum b 0 1024 (f a)

theorem le_sum2 {a b} {m : I → J → ℝ} {f : ℕ → ℕ → ℝ} (m0 : ∀ i j, 0 ≤ m i j)
    (h : ∀ (a : Fin nX) (b : Fin nV), ∑ i with tX i = a, ∑ j with tV j = b, m i j ≤ f a b) :
    ∑ i with X.K i = a, ∑ j with V.K j = b, m i j ≤ X.sum2 V a b f :=
  X.le_all (fun _ => sum_nonneg fun _ _ => m0 ..) fun a => sum_comm.trans_le <|
    V.le_all (fun _ => sum_nonneg fun _ _ => m0 ..) fun b => sum_comm.trans_le (h a b)

variable (key : ℕ → ℕ → ℕ → ℕ) (cap : ℕ → ℕ → ℕ → ℕ → ℝ)

def block (e a b c : ℕ) : ℝ := X.sum2 V a b fun a b => H.sum e (key a b c) (key a b c + 1) (|cap a b · c|)

def cell (a b t c : ℕ) : ℝ := if H.q t = key a b c then cap a b t c else 0

theorem le_block {a b e} {m : I → J → S → ℝ} (h : ∀ (a : Fin nX) (b : Fin nV) (t : Fin nH),
    ∑ i with tX i = a, ∑ j with tV j = b, ∑ k with tH k = t, m i j k ^ 2 ≤ H.cell key cap a b t c) :
    ∑ k with H.K k = e, ∑ i with X.K i = a, ∑ j with V.K j = b, m i j k ^ 2 ≤ X.block V H key cap e a b c :=
  sum_comm_cycle.ge.trans <| X.le_sum2 V (by intros; positivity) fun a b => sum_comm_cycle.trans_le <|
    H.le_sum (p := (H.q · = key a b c)) (by simp) (fun t => sum_comm_cycle.ge.trans ((h a b t).trans (by unfold cell; /-> ⊢ (if H.q ↑t = key (↑a) (↑b) c then cap (↑a) (↑b) (↑t) c else 0) ≤ if H.q ↑t = key (↑a) (↑b) c then |cap (↑a) (↑b) (↑t) c| else 0 -/ split <;> simp [le_abs_self])))
      fun t k e => e ▸ (H.ok t k).2.2.2

include X in
theorem fibers (f : ℕ → I → ℝ) : ∑ a : Fin nX, ∑ i with tX i = a, f a i = ∑ i, f (tX i) i := by
  rw [← sum_fiberwise _ fun i => Fin.mk _ (X.lt i)]; /-> ⊢ ∑ a, ∑ i with tX i = ↑a, f (↑a) i = ∑ j, ∑ i with ⟨tX i, ⋯⟩ = j, f (tX i) i -/ congr! 3 <;> grind

end Tiles

variable (key : ℕ → ℕ → ℕ → ℕ) (cap : ℕ → ℕ → ℕ → ℕ → ℝ)

theorem get_hat {C : Type} [DecidableEq C] {K : I → C} {x a} : Ray.get (hat K a x) c ^ 2 = ∑ i with K i = a, Ray.get (x i) c ^ 2 := by
  simpa only [← sum_filter, get_sum, get_all] using congrArg (Ray.get · c) (sqr_hat (K := K) (c := a) (x := x))

theorem le_sqrt {x : 𝕊} {f : ℕ → ℝ} (h : ∀ c < 4, Ray.get x c ^ 2 ≤ f c) : x ≤ four fun c => √(f c) :=
  le_four fun c hc => Real.le_sqrt_of_sq_le (h c hc)

theorem le_ite {x y : ℝ} (h : |x| ≤ y) (p) [Decidable p] (k : x ≠ 0 → p) : |x| ≤ if p then y else 0 := by grind

theorem zero_le_ite {x : ℝ} (p) [Decidable p] (h : x = 0) : |x| ≤ if p then 0 else 0 := by simp [h]

theorem hat_of_tl {x : J × I → 𝕊} (h : ∀ (a : Fin nX) (s : Fin nV),
    Claims (fun t => ∑ i with tX i = a, ∑ j with tV j = s, t (i, j) ^ 2) (fun i => x (i.2, i.1)) (cap a s 0)) (p) :
    hat (Prod.map V.K X.K) p x ≤ four fun c => √(X.sum2 V p.2 p.1 (cap · · 0 c)) := le_sqrt fun c hc => by
  --> ⊢ Ray.get (hat (Prod.map V.K X.K) p x) c ^ 2 ≤ X.sum2 V ↑p.2 ↑p.1 fun x1 x2 => cap x1 x2 0 c
  simp only [↓hat_prod, get_hat]
  --> ⊢ ∑ x_1 with V.K x_1 = p.1, ∑ i with X.K i = p.2, Ray.get (x (x_1, i)) c ^ 2 ≤ …
  exact sum_comm.trans_le (X.le_sum2 V (by intros; positivity) fun a s => le_of_abs_le (h a s (by simp) c hc))

def Masses (A : S → Matrix I I 𝕊) (f : ℕ → ℕ → ℕ → ℕ → ℝ) : Prop := ∀ e a b, ∀ c < 4, ∀ m : S → I → I → ℝ,
  (∀ s, Under tX (fun i j => Ray.get (A s i j) c) (m s)) → ∑ s with H.K s = e, ∑ i with X.K i = a, ∑ j with X.K j = b, m s i j ^ 2 ≤ f e a b c

variable {X H} in
theorem Masses.flip {A f} (h : Masses X H A f) : Masses X H (fun s => (A s)ᵀ) (flip <| f ·) := fun e a b c hc _ u =>
  (sum_congr rfl fun _ _ => sum_comm).trans_le (h e b a c hc _ fun s => .flip (u s))

/-- The tiles of letters that `τ` fixes get Schatten norms in their component 0. -/
theorem masses_of_tl {A : S → Matrix I I 𝕊} (τ : ℕ → ℕ) (old : ℕ → ℕ → ℕ → ℝ) {A0 : S → I → I → ℝ} {new : ℕ → ℕ → ℕ → ℝ}
    (k : ∀ a w b, ∑ s with tH s = w, schatten tX (A0 s) a b = new a w b) (hA : ∀ s i j, Ray.get (A s i j) 0 = A0 s i j)
    (e : ∀ a b w, cap a b w 0 = if τ w = w then new a (τ w) b else old a w b)
    (h : ∀ (a b : Fin nX) (w : Fin nH), Claims (fun t => ∑ i with tX i = a, ∑ s with tH s = w, ∑ j with tX j = b, t (i, s, j) ^ 2)
      (fun i => A i.2.1 i.1 i.2.2) (H.cell key (fun a b w c => if c = 0 then old a w b else cap a b w c) a b w)) : Masses X H A (X.block X H key cap) :=
  fun _ _ _ c hc m u => X.le_block X H _ _ fun a b w => by
    --> ⊢ ∑ i with tX i = ↑a, ∑ j with tX j = ↑b, ∑ k with tH k = ↑w, m k i j ^ 2 ≤ H.cell key cap (↑a) (↑b) (↑w) c
    have x := (sum_le_sum fun s _ => (u s a b).1).trans (sum_comm.trans_le (le_of_abs_le (h a b w (by simp) c hc)))
    --> x : ∑ i with tH i = ↑w, (fun A => ∑ i with tX i = ↑a, ∑ j with tX j = ↑b, A i j ^ 2) (m i) ≤ H.cell key (fun a b w c => if c = 0 then old a w b else cap a b w c) (↑a) (↑b) (↑w) c
    rw [sum_comm_cycle]; unfold Tiles.cell at x ⊢
    --> x : … ≤ if H.q ↑w = key (↑a) (↑b) c then … (↑a) (↑b) (↑w) c else 0
    --> ⊢ ∑ z with tH z = ↑w, ∑ x with tX x = ↑a, ∑ y with tX y = ↑b, m z x y ^ 2 ≤ if H.q ↑w = key (↑a) (↑b) c then cap (↑a) (↑b) (↑w) c else 0
    obtain _ | c := c
    swap; /-> hc : c + 1 < 4;  u : ∀ (s : S), Under tX (fun i j => Ray.get (A s i j) (c + 1)) (m s);  x : … ≤ if H.q ↑w = key (↑a) (↑b) (c + 1) then … (↑a) (↑b) (↑w) (c + 1) else 0  ⊢ … ≤ if H.q ↑w = key (↑a) (↑b) (c + 1) then cap (↑a) (↑b) (↑w) (c + 1) else 0 -/ exact x
    --> hc : 0 < 4;  u : ∀ (s : S), Under tX (fun i j => Ray.get (A s i j) 0) (m s)
    --> x : … ≤ if H.q ↑w = key (↑a) (↑b) 0 then … (↑a) (↑b) (↑w) 0 else 0
    --> ⊢ … ≤ if H.q ↑w = key (↑a) (↑b) 0 then cap (↑a) (↑b) (↑w) 0 else 0
    simp only [hA] at u
    --> u : ∀ (s : S), Under tX (fun i j => A0 s i j) (m s)
    have y := (sum_le_sum fun s _ => (u s a b).2).trans (k a w b).le
    --> y : ∑ i with tH i = ↑w, (fun A => ∑ i with tX i = ↑a, ∑ j with tX j = ↑b, A i j ^ 2) (m i) ≤ new ↑a ↑w ↑b
    rw [e]; clear * - x y; /-> ⊢ … ≤ if H.q ↑w = key (↑a) (↑b) 0 then if τ ↑w = ↑w then new (↑a) (τ ↑w) ↑b else old ↑a ↑w ↑b else 0 -/ grind

def pair (lab : ℕ → ℕ → ℕ) (tH : S → ℕ) (tX : I → ℕ) (i : S × I) : ℕ := lab (tH i.1) (tX i.2)

theorem masked {p q} {_ : Decidable p} {_ : Decidable q} {x : ℝ} (h : q → p) : ite p (ite q x 0) 0 = ite q x 0 := by grind

variable {lab : ℕ → ℕ → ℕ} (Q : Tiles (pair lab tH tX) nQ y) (p t : ℕ → ℝ) {ω : ℕ → ℕ → ℕ → ℝ}
  (hω : ∀ (w : Fin nH) (x : Fin nX) q, ω w x q = if lab w x = q then (p w * t x) ^ 2 else 0)
include X H hω

theorem mass_eq {J : Type} (B : J → S → I → ℝ) (s q) : ∑ j ∈ s, ∑ i with pair lab tH tX i = q, (p (tH i.1) * t (tX i.2) * B j i.1 i.2) ^ 2 =
    ∑ w : Fin nH, ∑ x : Fin nX, ω w x q * ∑ j ∈ s, ∑ k with tH k = w, ∑ i with tX i = x, B j k i ^ 2 := by
  simp only [mul_sum, sum_comm (t := s), sum_comm (γ := Fin nX) (α := S)]
  --> ⊢ … = ∑ y ∈ s, ∑ x, ∑ y_1 with tH y_1 = ↑x, ∑ x_1, ∑ i with tX i = ↑x_1, ω (↑x) (↑x_1) q * B y y_1 i ^ 2
  refine sum_congr rfl fun j _ => .symm ?_
  --> j : J;  x✝ : j ∈ s
  --> ⊢ ∑ x, ∑ y with tH y = ↑x, ∑ x_1, ∑ i with tX i = ↑x_1, ω (↑x) (↑x_1) q * B j y i ^ 2 = …
  rw [sum_filter, Fintype.sum_prod_type, H.fibers fun w k => ∑ x : Fin nX, ∑ i with tX i = x, ω w x q * B j k i ^ 2]
  --> ⊢ ∑ i, ∑ x, ∑ i_1 with tX i_1 = ↑x, ω (tH i) (↑x) q * B j i i_1 ^ 2 = ∑ x, ∑ y, if pair lab tH tX (x, y) = q then (p (tH (x, y).1) * t (tX (x, y).2) * B j (x, y).1 (x, y).2) ^ 2 else 0
  refine sum_congr rfl fun k _ => (X.fibers fun x i => ω _ x q * B j k i ^ 2).trans (sum_congr rfl fun i _ => ?_)
  --> k : S;  x✝¹ : k ∈ univ;  i : I;  x✝ : i ∈ univ
  --> ⊢ ω (tH k) (tX i) q * B j k i ^ 2 = if pair lab tH tX (k, i) = q then (p (tH (k, i).1) * t (tX (k, i).2) * B j (k, i).1 (k, i).2) ^ 2 else 0
  rw [hω ⟨_, H.lt k⟩ ⟨_, X.lt i⟩]; /-> ⊢ (if lab ↑⟨tH k, ⋯⟩ ↑⟨tX i, ⋯⟩ = q then (p ↑⟨tH k, ⋯⟩ * t ↑⟨tX i, ⋯⟩) ^ 2 else 0) * B j k i ^ 2 = … -/ simp [pair, mul_pow]

theorem pass_of_tl {B : S → J × I → I → 𝕊} (h : ∀ (a : Fin nX) (s : Fin nV) (q : Fin nQ), Claims (fun B => ∑ w : Fin nH, ∑ x : Fin nX, ω w x q *
      ∑ b with tX b = a, ∑ j with tV j = s, ∑ k with tH k = w, ∑ i with tX i = x, B (b, j, k, i) ^ 2) (fun i => B i.2.2.1 (i.2.1, i.1) i.2.2.2)
      (Q.cell key cap a s q)) {u v} (Y : Tiles tX nX u) (V : Tiles tV nV v) (q a) :
    blk Q.K (Prod.map V.K Y.K) q a (stack (full (p <| tH ·) (t <| tX ·) B)) ≤ four fun c => √(Y.block V Q key cap q a.2 a.1 c) := le_sqrt fun c hc => by
  --> ⊢ Ray.get (blk Q.K (Prod.map V.K Y.K) q a (stack (full (fun x => p (tH x)) (fun x => t (tX x)) B))) c ^ 2 ≤ Y.block V Q key cap (↑q) (↑a.2) (↑a.1) c
  simp only [blk, ↓hat_prod, ↓hat_comm (K := V.K) (L := Y.K), get_hat, stack, full, of_apply, get_all]
  --> ⊢ ∑ x with Q.K x = q, ∑ x_1 with Y.K x_1 = a.2, ∑ x_2 with V.K x_2 = a.1, (p (tH x.1) * t (tX x.2) * Ray.get (B x.1 (x_2, x_1) x.2) c) ^ 2 ≤ …
  refine Y.le_block V Q _ _ fun a s q => le_of_eq_of_le ?_ (le_of_abs_le (h a s q (by simp) c hc))
  --> a : Fin nX;  s : Fin nV;  q : Fin nQ
  --> ⊢ ∑ i with tX i = ↑a, ∑ j with tV j = ↑s, ∑ k with pair lab tH tX k = ↑q, (p (tH k.1) * t (tX k.2) * Ray.get (B k.1 (j, i) k.2) c) ^ 2 = (fun B => ∑ w, ∑ x, ω ↑w ↑x ↑q * ∑ b with tX b = ↑a, ∑ j with tV j = ↑s, ∑ k with tH k = ↑w, ∑ i with tX i = ↑x, B (b, j, k, i) ^ 2) fun i => Ray.get ((fun i => B i.2.2.1 (i.2.1, i.1) i.2.2.2) i) c
  simpa only [sum_product] using mass_eq X H p t hω (fun j k i => Ray.get (B k (Prod.snd j, j.1) i) c) (univ.filter (tX · = a) ×ˢ univ.filter (tV · = s)) q

include Q in
theorem g_of_tl (u : ℕ → ℝ) {B : S → I → I → 𝕊} (h : ∀ (y : Fin nX) (q : Fin nQ), Claims (fun B => ∑ w : Fin nH, ∑ x : Fin nX, ω w x q *
      ∑ j with tX j = y, ∑ k with tH k = w, ∑ i with tX i = x, B (j, k, i) ^ 2) (fun i => B i.2.1 i.1 i.2.2) (cap y q 0)) :
    (nrm fun y => nrm fun i => u (tX y) • stack (full (p <| tH ·) (t <| tX ·) B) i y) ≤
      four fun c => √(∑ y ∈ range nX, u y ^ 2 * ∑ q ∈ range nQ, cap y q 0 c) := le_sqrt fun c hc => by
  --> ⊢ Ray.get (nrm fun y => nrm fun i => u (tX y) • stack (full (fun x => p (tH x)) (fun x => t (tX x)) B) i y) c ^ 2 ≤ ∑ y ∈ range nX, u y ^ 2 * ∑ q ∈ range nQ, cap y q 0 c
  have k (y q) := (mass_eq X H p t hω ..).trans_le (le_of_abs_le (h y q (by simp) c hc))
  --> k : ∀ (y : Fin nX) (q : Fin nQ), ∑ j with tX j = ↑y, ∑ i with pair lab tH tX i = ↑q, (p (tH i.1) * t (tX i.2) * (fun i => Ray.get ((fun i => B i.2.1 i.1 i.2.2) i) c) (j, i.1, i.2)) ^ 2 ≤ cap (↑y) (↑q) 0 c
  simp (disch := positivity) only [get_nrm, Real.sq_sqrt, sum_range, stack, full, of_apply, get_all, mul_pow (u _), ← mul_sum]
  --> ⊢ ∑ x, u (tX x) ^ 2 * ∑ i, (p (tH i.1) * t (tX i.2) * Ray.get (B i.1 x i.2) c) ^ 2 ≤ ∑ i, u ↑i ^ 2 * ∑ i_1, cap (↑i) (↑i_1) 0 c
  grw [← k]
  --> ⊢ … ≤ ∑ i, u ↑i ^ 2 * ∑ i_1, ∑ j with tX j = ↑i, ∑ i with pair lab tH tX i = ↑i_1, (p (tH i.1) * t (tX i.2) * (fun i => Ray.get ((fun i => B i.2.1 i.1 i.2.2) i) c) (j, i.1, i.2)) ^ 2
  refine (X.fibers fun y x => u y ^ 2 * ∑ i : S × I, (p (tH i.1) * t (tX i.2) * Ray.get (B i.1 x i.2) c) ^ 2).ge.trans ?_
  --> ⊢ ∑ a, ∑ i with tX i = ↑a, u ↑a ^ 2 * ∑ i_1, (p (tH i_1.1) * t (tX i_1.2) * Ray.get (B i_1.1 i i_1.2) c) ^ 2 ≤ …
  simp only [← mul_sum, sum_comm (γ := Fin nQ), (Q.fibers fun _ => ·), le_rfl]

end
end Res.Fit
end

section -- Res.Fit
/-! What the numerics code of res/fact.py computes coefficient by coefficient, as statements about the ring. -/

namespace Res.Fit
open Matrix Finset Net Ray TrivSqZeroExt
noncomputable section
set_option maxHeartbeats 400000
setup

variable {I S V X M : Type} [Fintype I] [Fintype S] [Fintype V] [Fintype X] [Fintype M] {x y : 𝕊} {c n : ℕ} {f : ℕ → ℝ} {a0 a1 a2 a3 : ℝ}

theorem hat_eq {C : Type} [DecidableEq C] (K : I → C) (c) (x : I → 𝕊) : hat K c x = root (∑ i, if K i = c then sqr (x i) else 0) := by
  rw [← sqr_hat, root_sqr hat_nonneg]

/-- Closes a claim about a coefficient with the statement `h` of numerics.py, after unfolding `d`. -/
scoped macro "fit" "[" d:Lean.Parser.Tactic.simpLemma,* "]" h:term : tactic => `(tactic|
  simpa -implicitDefEqProofs only [$d,*, get_all, get_sum, get_ite, get_four, hat_eq, frob, nrm, up, unit, kron, of_apply, mulVec, dotProduct,
    Fintype.sum_prod_type, sum_range, Prod.ext_iff, Prod.map_apply, Fin.ext_iff, Tiles.val, Pi.zero_apply, Pi.one_apply, Nat.cast_zero, Nat.cast_one,
    Res.Path.size, Res.Path.at', Arc.inv, Arc.θ, Arc.gain, Arc.echo, Arc.closure, ↓reduceIte, Nat.reduceLT, Nat.reduceEqDiff] using! $h)

/-! The products of hats, in fixed point. -/

def fix (s : ℕ) (h : ℕ → ℕ) (i : ℕ) : 𝕊 := four fun c => h (4 * i + c) / s

def entry (w : ℕ → ℕ) : 𝕊 := four fun c => (w c + 1) / 2 ^ 21

def row (M : Sparse) (n : ℕ) (h : ℕ → ℕ) (l r : ℕ) : ℕ :=
  (∑ k ∈ range (M.start (r + 1) - M.start r), M.list (M.start r + k) / 16777216 * h (4 * (n * l) + M.list (M.start r + k) % 16777216) +
    ∑ k ∈ range (4 * n), h (4 * (n * l) + k)) / 2097152 + 1

theorem entry_nonneg {w} : 0 ≤ entry w := four_nonneg fun _ _ => by positivity

theorem fix_nonneg {s h i} : 0 ≤ fix s h i := four_nonneg fun _ _ => by positivity

attribute [local irreducible] four

theorem row_le {M : Sparse} {m a} (ok : M.Ok m n 1) (ha : a < m) (s h l) :
    ∑ j ∈ range n, entry (M.word a j) * fix s h (n * l + j) ≤ fix s (row M n h l) a := by
  simp only [entry, fix, four_mul, sum_range, four_sum]
  --> ⊢ (four fun c => ∑ i, ∑ d, (if ↑d = 0 ∨ ↑d = c ∨ c = 3 then (↑(M.word a (↑i) (c - ↑d)) + 1) / 2 ^ 21 else 0) * (↑(h (4 * (n * l + ↑i) + ↑d)) / ↑s)) ≤ four fun c => ↑(row M n h l (4 * a + c)) / ↑s
  refine four_le fun c hc => ?_
  --> c : ℕ;  hc : c < 4  ⊢ … ≤ ↑(row M n h l (4 * a + c)) / ↑s
  let x (p : Fin n × Fin 4) := h (4 * (n * l) + (4 * p.1 + p.2))
  refine le_trans ?_ (round_up (x := ∑ p with (p.2.1 = 0 ∨ p.2 = c ∨ c = 3) ∧ M.word a p.1.1 (c - p.2) ≠ 0,
    M.word a (p : Fin n × Fin 4).1 (c - p.2) * x p + ∑ p, x p) s (add_le_add ?_ ?_))
  --> ⊢ … ≤ ↑(∑ p with (↑p.2 = 0 ∨ ↑p.2 = c ∨ c = 3) ∧ M.word a (↑p.1) (c - ↑p.2) ≠ 0, M.word a (↑p.1) (c - ↑p.2) * x p + ∑ p, x p) / ↑2097152 / ↑s
  · rw [sum_filter, ← sum_add_distrib, Nat.cast_sum, sum_div, sum_div, Fintype.sum_prod_type]
    --> ⊢ … ≤ ∑ x_1, ∑ y, ↑((if (↑(x_1, y).2 = 0 ∨ ↑(x_1, y).2 = c ∨ c = 3) ∧ M.word a (↑(x_1, y).1) (c - ↑(x_1, y).2) ≠ 0 then M.word a (↑(x_1, y).1) (c - ↑(x_1, y).2) * x (x_1, y) else 0) + x (x_1, y)) / ↑2097152 / ↑s
    gcongr with j _ d
    --> j : Fin n;  a✝¹ : j ∈ univ;  d : Fin 4;  a✝ : d ∈ univ
    --> ⊢ (if ↑d = 0 ∨ ↑d = c ∨ c = 3 then (↑(M.word a (↑j) (c - ↑d)) + 1) / 2 ^ 21 else 0) * (↑(h (4 * (n * l + ↑j) + ↑d)) / ↑s) ≤ ↑((if (↑(j, d).2 = 0 ∨ ↑(j, d).2 = c ∨ c = 3) ∧ M.word a (↑(j, d).1) (c - ↑(j, d).2) ≠ 0 then M.word a (↑(j, d).1) (c - ↑(j, d).2) * x (j, d) else 0) + x (j, d)) / ↑2097152 / ↑s
    rw [show h _ = x (j, d) from congrArg h (by ring), ite_and]; split_ifs with _ k
    --> _ : ↑d = 0 ∨ ↑d = c ∨ c = 3;  k : M.word a (↑(j, d).1) (c - ↑(j, d).2) ≠ 0
    --> ⊢ … * (↑(x (j, d)) / ↑s) ≤ ↑(… + x (j, d)) / ↑2097152 / ↑s
    exacts [le_of_eq (by push_cast; ring), le_of_eq (by rw [not_not.1 k]; push_cast; ring), by rw [zero_mul]; /-> _ : ¬(↑d = 0 ∨ ↑d = c ∨ c = 3)  ⊢ 0 ≤ ↑(0 + x (j, d)) / ↑2097152 / ↑s -/ positivity]
  --> ⊢ ∑ p with (↑p.2 = 0 ∨ ↑p.2 = c ∨ c = 3) ∧ M.word a (↑p.1) (c - ↑p.2) ≠ 0, M.word a (↑p.1) (c - ↑p.2) * x p ≤ ∑ k ∈ range (M.start (4 * a + c + 1) - M.start (4 * a + c)), M.list (M.start (4 * a + c) + k) / 16777216 * h (4 * (n * l) + M.list (M.start (4 * a + c) + k) % 16777216)
  · have k (p : Fin n × Fin 4) (e : _ ∧ _) := ((ok a ha c hc _ p.1.2 _ p.2.2).neg_resolve_left e.1).resolve_left e.2
    --> k : ∀ (p : Fin n × Fin 4), (↑p.2 = 0 ∨ ↑p.2 = c ∨ c = 3) ∧ ¬M.word a (↑p.1) (c - ↑p.2) = 0 → M.pos a c ↑p.1 ↑p.2 < M.start (4 * a + c + 1) - M.start (4 * a + c) ∧ M.list (M.start (4 * a + c) + M.pos a c ↑p.1 ↑p.2) / 16777216 = M.word a (↑p.1) (c - ↑p.2) ∧ M.list (M.start (4 * a + c) + M.pos a c ↑p.1 ↑p.2) % 16777216 = 4 * (1 * ↑p.1) + ↑p.2
    refine sum_inject (fun p => M.pos a c p.1 p.2) (fun p hp q hq e => ?_) fun p hp => ?_ <;> obtain ⟨u, v, w⟩ := k p (mem_filter.1 hp).2
    --> p : Fin n × Fin 4;  hp : p ∈ ↑{p | (↑p.2 = 0 ∨ ↑p.2 = c ∨ c = 3) ∧ M.word a (↑p.1) (c - ↑p.2) ≠ 0}
    --> q : Fin n × Fin 4;  hq : q ∈ ↑{p | (↑p.2 = 0 ∨ ↑p.2 = c ∨ c = 3) ∧ M.word a (↑p.1) (c - ↑p.2) ≠ 0}
    --> e : (fun p => M.pos a c ↑p.1 ↑p.2) p = (fun p => M.pos a c ↑p.1 ↑p.2) q
    --> u : M.pos a c ↑p.1 ↑p.2 < M.start (4 * a + c + 1) - M.start (4 * a + c)
    --> v : M.list (M.start (4 * a + c) + M.pos a c ↑p.1 ↑p.2) / 16777216 = M.word a (↑p.1) (c - ↑p.2)
    --> w : M.list (M.start (4 * a + c) + M.pos a c ↑p.1 ↑p.2) % 16777216 = 4 * (1 * ↑p.1) + ↑p.2  ⊢ p = q
    · simp only [e, (k q (mem_filter.1 hq).2).2.2] at w; /-> w : 4 * (1 * ↑q.1) + ↑q.2 = 4 * (1 * ↑p.1) + ↑p.2 -/ ext <;> omega
    --> p : Fin n × Fin 4;  hp : p ∈ {p | (↑p.2 = 0 ∨ ↑p.2 = c ∨ c = 3) ∧ M.word a (↑p.1) (c - ↑p.2) ≠ 0}
    --> u : M.pos a c ↑p.1 ↑p.2 < M.start (4 * a + c + 1) - M.start (4 * a + c)
    --> v : M.list (M.start (4 * a + c) + M.pos a c ↑p.1 ↑p.2) / 16777216 = M.word a (↑p.1) (c - ↑p.2)
    --> w : M.list (M.start (4 * a + c) + M.pos a c ↑p.1 ↑p.2) % 16777216 = 4 * (1 * ↑p.1) + ↑p.2
    --> ⊢ M.pos a c ↑p.1 ↑p.2 < M.start (4 * a + c + 1) - M.start (4 * a + c) ∧ M.word a (↑p.1) (c - ↑p.2) * x p = M.list (M.start (4 * a + c) + M.pos a c ↑p.1 ↑p.2) / 16777216 * h (4 * (n * l) + M.list (M.start (4 * a + c) + M.pos a c ↑p.1 ↑p.2) % 16777216)
    · exact ⟨u, by rw [v, w, one_mul]⟩
  --> ⊢ ∑ p, x p ≤ ∑ k ∈ range (4 * n), h (4 * (n * l) + k)
  · exact sum_inject (fun p => 4 * p.1 + p.2) (fun p _ q _ e => by dsimp at e; ext <;> omega) fun p _ => ⟨by omega, rfl⟩

section
variable {dX dV dH mX mV mH nX nV nH nK k : ℕ} {tX : Fin dX → ℕ} {tV : Fin dV → ℕ} {tH : Fin dH → ℕ} (X : Tiles tX mX nX) (V : Tiles tV mV nV)
  (H : Tiles tH mH nH) {A A' : Fin dH → Matrix (Fin dX) (Fin dX) 𝕊} {P T : Sparse}

/-- `k` numbers the matrices. On each side they are `A`, its transpose, and the inner `A`. -/
def hatsA (nX nH) (w : ℕ → ℕ → ℕ → ℕ) (k : ℕ) (e : Fin nH) : Matrix (Fin nX) (Fin nX) 𝕊 := of fun a b => entry (w (nH * (nX * k + a) + e) b)

def hatsT (nV nH) (t : ℕ → ℕ → ℕ → ℕ) (k : ℕ) (w e : Fin nH) : Matrix (Fin nV) (Fin nV) 𝕊 := of fun s n => entry (t (nH * (nV * k + s) + w) (nV * e + n))

theorem weigh_le {B : Fin nH → Matrix I I 𝕊} (u : ℕ → ℝ) {e z a s h i} (k : (B e *ᵥ z) a ≤ fix s h i) :
    (weigh (|u ·.1|) B e *ᵥ z) a ≤ four fun c => |u e| * (h (4 * i + c) / s) := by
  grw [weigh, Pi.smul_apply', smul_mulVec, Pi.smul_apply, k]
  --> ⊢ |u ↑e| • fix s h i ≤ four fun c => |u ↑e| * (↑(h (4 * i + c)) / ↑s)
  exact le_four fun c hc => by simp only [get_all, fix, get_four hc, le_rfl]

theorem nrm_fix (u : ℕ → ℕ) (h : ℕ → ℕ → ℕ) (s : ℕ) : (nrm fun e : Fin nH => four fun c => |(u e / 1024 : ℝ)| * (h e c / s)) ≤
    four fun c => √(∑ e ∈ range nH, letI x := u e * h e c / 131072 + 1; x * x : ℕ) * (128 / s) := le_four fun c hc => by
  --> ⊢ Ray.get (nrm fun e => four fun c => |↑(u ↑e) / 1024| * (↑(h (↑e) c) / ↑s)) c ≤ √↑(∑ e ∈ range nH, (u e * h e c / 131072 + 1) * (u e * h e c / 131072 + 1)) * (128 / ↑s)
  rw [get_nrm, Real.sqrt_le_left (by positivity), mul_pow, Real.sq_sqrt (by positivity), Nat.cast_sum, sum_range, sum_mul]
  --> ⊢ ∑ i, Ray.get (four fun c => |↑(u ↑i) / 1024| * (↑(h (↑i) c) / ↑s)) c ^ 2 ≤ ∑ i, ↑((u ↑i * h (↑i) c / 131072 + 1) * (u ↑i * h (↑i) c / 131072 + 1)) * (128 / ↑s) ^ 2
  gcongr with e
  --> e : Fin nH;  a✝ : e ∈ univ
  --> ⊢ Ray.get (four fun c => |↑(u ↑e) / 1024| * (↑(h (↑e) c) / ↑s)) c ^ 2 ≤ ↑((u ↑e * h (↑e) c / 131072 + 1) * (u ↑e * h (↑e) c / 131072 + 1)) * (128 / ↑s) ^ 2
  grw [get_four hc, ← sq, Nat.cast_pow, ← mul_pow, mul_div_left_comm _ 128, ← round_up s le_rfl, abs_of_nonneg (by positivity)]
  --> ⊢ (↑(u ↑e) / 1024 * (↑(h (↑e) c) / ↑s)) ^ 2 ≤ (128 * (↑(u ↑e * h (↑e) c) / ↑131072 / ↑s)) ^ 2
  exact le_of_eq (by push_cast; /-> ⊢ (↑(u ↑e) / 1024 * (↑(h (↑e) c) / ↑s)) ^ 2 = (128 * (↑(u ↑e) * ↑(h (↑e) c) / 131072 / ↑s)) ^ 2 -/ ring)

theorem image1 (ok : P.Ok (nK * nX * nH) nX 1) (hk : k < nK) (s z j a e) :
    (hatsA nX nH P.word k e *ᵥ fun b => fix s z (nX * j + b)) a ≤ fix s (row P nX z j) (nH * (nX * k + a) + e) :=
  (sum_range _).ge.trans (row_le ok (digit_lt (digit_lt hk a.2) e.2) ..)

theorem image2 (ok : P.Ok (3 * nK * nX * nH) nX 1) (ok' : T.Ok (nK * nV * nH) (nH * nV) 1) (hk : k < nK) (s z j m) (hj : j / m % nK = k) (a w) :
    (act (hatsT nV nH T.word k) (hatsA nX nH P.word (3 * k + 2)) w *ᵥ fun b => fix s z (nX * (nV * j + b.1) + b.2)) a ≤ fix s (row T (nH * nV)
      (fun t => letI j := t / 4 / nV / nH / nX
        row P nX z (nV * j + t / 4 % nV) (4 * (nH * (nX * (3 * (j / m % nK) + 2) + t / 4 / nV / nH % nX) + t / 4 / nV % nH) + t % 4))
      (nX * j + a.2)) (nH * (nV * k + a.1) + w) := by
  refine le_trans ?_ (row_le ok' (digit_lt (digit_lt hk a.1.2) w.2) ..)
  --> ⊢ … ≤ ∑ j_1 ∈ range (nH * nV), entry (T.word (nH * (nV * k + ↑a.1) + ↑w) j_1) * fix s … (nH * nV * (nX * j + ↑a.2) + j_1)
  simp only [sum_digit, mulVec, dotProduct, Fintype.sum_prod_type, act, Matrix.sum_apply, kroneckerMap_apply, sum_mul]
  --> ⊢ ∑ x, ∑ x_1, ∑ x_2, hatsT nV nH T.word k w x_2 a.1 x * hatsA nX nH P.word (3 * k + 2) x_2 a.2 x_1 * fix s z (nX * (nV * j + ↑x) + ↑x_1) ≤ ∑ a_1, ∑ b, entry (T.word (nH * (nV * k + ↑a.1) + ↑w) (nV * ↑a_1 + ↑b)) * fix s … (nH * nV * (nX * j + ↑a.2) + (nV * ↑a_1 + ↑b))
  refine sum_comm_cycle.trans_le (sum_le_sum fun e _ => sum_le_sum fun n _ => ?_)
  --> e : Fin nH;  x✝¹ : e ∈ univ;  n : Fin nV;  x✝ : n ∈ univ
  --> ⊢ ∑ y, hatsT nV nH T.word k w e a.1 n * hatsA nX nH P.word (3 * k + 2) e a.2 y * fix s z (nX * (nV * j + ↑n) + ↑y) ≤ entry (T.word (nH * (nV * k + ↑a.1) + ↑w) (nV * ↑e + ↑n)) * fix s … (nH * nV * (nX * j + ↑a.2) + (nV * ↑e + ↑n))
  rw [show nH * nV * (nX * j + a.2) + (nV * e + n) = nV * (nH * (nX * j + a.2) + e) + n by ring]
  --> ⊢ … ≤ … * fix s … (nV * (nH * (nX * j + ↑a.2) + ↑e) + ↑n)
  simp only [mul_assoc, ← mul_sum]
  --> ⊢ hatsT nV nH T.word k w e a.1 n * ∑ i, hatsA nX nH P.word (3 * k + 2) e a.2 i * fix s z (nX * (nV * j + ↑n) + ↑i) ≤ …
  refine mul_le_mul_of_nonneg_left ((image1 ok (by omega) ..).trans (four_le fun c hc => ?_)) entry_nonneg
  --> c : ℕ;  hc : c < 4
  --> ⊢ ↑(row P nX z (nV * j + ↑n) (4 * (nH * (nX * (3 * k + 2) + ↑a.2) + ↑e) + c)) / ↑s ≤ ↑(… (4 * … + c)) / ↑s
  simp only [digit hc, digit (Fin.is_lt _), hj, le_rfl]

theorem hats_of {f} (h : Masses X H A f) (r : ℕ → ℝ) (u : ℕ → ℕ) (base w : ℕ → ℕ → ℕ → ℕ → ℕ)
    (hA : ∀ c < 4, ∀ s a b, Ray.get (A' s a b) c = r c * Ray.get (A s a b) c) (hu : ∀ c < 4, 1024 * |r c| ≤ u c)
    (hw : ∀ a < nX, ∀ e < nH, ∀ b < nX, ∀ c < 4, 8388608 * √(f e a b c) ≤ base a e b c + 1)
    (hm : ∀ a < nX, ∀ e < nH, ∀ b < nX, ∀ c < 4, (base a e b c + 1) * u c ≤ 4096 * (w a e b c + 1)) :
    Maps X.K H.K X.K A' fun e => of fun a b => entry (w a e b) := Ops.acts fun ⟨e, a⟩ b => ⟨entry_nonneg, fun x => by
  --> ⊢ (hat (Prod.map H.K X.K) (e, a) fun i => ∑ j, stack A' i ↑j * x j) ≤ stack (fun e => of fun a b => entry (w ↑a ↑e ↑b)) (e, a) b * nrm x
  have k c (hc : c < 4 := by decide) : Op (block (Prod.map H.K X.K) X.K (e, a) b fun i j => Ray.get (A' i.1 i.2 j) c) ((w a e b c + 1) / 2 ^ 21) := by
    simp only [hA c hc]
    --> ⊢ Op (block (Prod.map H.K X.K) X.K (e, a) b fun i j => r c * Ray.get (A i.1 i.2 j) c) …
    refine op_of_under tX (fun s i j => Ray.get (A s i j) c) (fun m u => le_of_eq_of_le ?_ (h e a b c hc m u)) ?_
    --> hu : ∀ c < 4, 1024 * |r c| ≤ ↑(u✝ c)
    --> hm : ∀ a < nX, ∀ e < nH, ∀ b < nX, ∀ c < 4, (base a e b c + 1) * u✝ c ≤ 4096 * (w a e b c + 1)
    --> m : Fin dH → Fin dX → Fin dX → ℝ;  u : ∀ (s : Fin dH), Under tX (fun i j => Ray.get (A s i j) c) (m s)
    --> ⊢ blk (Prod.map H.K X.K) X.K (e, a) b (stack m) ^ 2 = ∑ s with H.K s = e, ∑ i with X.K i = a, ∑ j with X.K j = b, m s i j ^ 2
    · simp only [blk, ↓hat_prod, sum_filter, ← each_real (· ^ 2) (hat ..), sqr_hat]; simp only [each_real]; /-> ⊢ (∑ x, if H.K x = e then ∑ x_1, if X.K x_1 = a then ∑ i, if X.K i = b then stack m (x, x_1) i ^ 2 else 0 else 0 else 0) = ∑ a_1, if H.K a_1 = e then ∑ a_2, if X.K a_2 = a then ∑ a, if X.K a = b then m a_1 a_2 a ^ 2 else 0 else 0 else 0 -/ rfl
    --> ⊢ |r c| * √(f (↑e) (↑a) (↑b) c) ≤ (↑(w (↑a) (↑e) (↑b) c) + 1) / 2 ^ 21
    have l := hm a a.2 e e.2 b b.2 c hc
    --> l : (base (↑a) (↑e) (↑b) c + 1) * u c ≤ 4096 * (w (↑a) (↑e) (↑b) c + 1)
    rify at l; /-> l : (↑(base (↑a) (↑e) (↑b) c) + 1) * ↑(u c) ≤ 4096 * (↑(w (↑a) (↑e) (↑b) c) + 1) -/ linarith [mul_le_mul (hw a a.2 e e.2 b b.2 c hc) (hu c hc) (by positivity) (by positivity)]
  have := (Le.dual (X := of fun (i : {i // Prod.map H.K X.K i = (e, a)}) (j : {j // X.K j = b}) => A' i.1.1 i.1.2 j) (.dual (k 0) (k 2)) (.dual (k 1) (k 3))).le x
  --> this : nrm ((of fun i j => A' (↑i).1 (↑i).2 ↑j) *ᵥ x) ≤ dual (dual ((↑(w (↑a) (↑e) (↑b) 0) + 1) / 2 ^ 21) ((↑(w (↑a) (↑e) (↑b) 2) + 1) / 2 ^ 21)) (dual ((↑(w (↑a) (↑e) (↑b) 1) + 1) / 2 ^ 21) ((↑(w (↑a) (↑e) (↑b) 3) + 1) / 2 ^ 21)) * nrm ((Matrix.map 1 inl).map inl *ᵥ x)
  rw [Matrix.map_one _ rfl rfl, Matrix.map_one _ rfl rfl, one_mulVec] at this
  --> this : … ≤ … * nrm x
  unfold entry four; /-> ⊢ … ≤ stack (fun e => of fun a b => dual (dual ((fun c => (↑(w (↑a) (↑e) (↑b) c) + 1) / 2 ^ 21) 0) ((fun c => (↑(w (↑a) (↑e) (↑b) c) + 1) / 2 ^ 21) 2)) (dual ((fun c => (↑(w (↑a) (↑e) (↑b) c) + 1) / 2 ^ 21) 1) ((fun c => (↑(w (↑a) (↑e) (↑b) c) + 1) / 2 ^ 21) 3))) (e, a) b * nrm x -/ exact this⟩

theorem hats_flip {p : ℕ → ℕ → ℕ → Prop} (h : ∀ a < nX, ∀ e < nH, ∀ b < nX, p a e b) : ∀ a < nX, ∀ e < nH, ∀ b < nX, p b e a :=
  fun a i e j b k => h b k e j a i

theorem hats_weigh [DecidableEq M] {K : I → M} {A : _ → Matrix I I 𝕊} {B} (μ : Fin dH → ℝ) (u : ℕ → ℝ) (k : ∀ i, |μ i| ≤ u (H.K i))
    (h : Maps K H.K K A B) : Maps K H.K K (weigh μ A) (weigh (|u ·.1|) B) := fun p => ⟨fun d => smul_nonneg (abs_nonneg (u _)) ((h p).1 d), fun x => by
  --> ⊢ hat (Prod.map H.K K) p (stack (weigh μ A) *ᵥ x) ≤ ∑ d, stack (weigh (fun x => |u ↑x|) B) p d * hat K d x
  refine le_trans ?_ ((smul_le_smul_of_nonneg_left ((h p).2 x) (abs_nonneg (u p.1))).trans_eq (by simp only [smul_sum, ← smul_mul_assoc]; /-> ⊢ ∑ x_1, |u ↑p.1| • stack B p x_1 * hat K x_1 x = ∑ d, stack (weigh (fun x => |u ↑x|) B) p d * hat K d x -/ rfl))
  --> ⊢ hat (Prod.map H.K K) p (stack (weigh μ A) *ᵥ x) ≤ |u ↑p.1| • hat (Prod.map H.K K) p (stack A *ᵥ x)
  refine le_of_sqr (smul_nonneg (abs_nonneg _) hat_nonneg) (le_get.2 fun c _ => ?_)
  --> c : ℕ;  x✝ : c < 4
  --> ⊢ Ray.get (sqr (hat (Prod.map H.K K) p (stack (weigh μ A) *ᵥ x))) c ≤ Ray.get (sqr (|u ↑p.1| • …)) c
  have e (i) : (stack (weigh μ A) *ᵥ x) i = μ i.1 • (stack A *ᵥ x) i := smul_dotProduct (μ i.1) ..
  simp only [get_all, mul_pow, get_hat, e, mul_sum, sq_abs]
  --> ⊢ ∑ x_1 with Prod.map H.K K x_1 = p, μ x_1.1 ^ 2 * Ray.get ((stack A *ᵥ x) x_1) c ^ 2 ≤ ∑ i with Prod.map H.K K i = p, u ↑p.1 ^ 2 * Ray.get ((stack A *ᵥ x) i) c ^ 2
  gcongr ∑ _ ∈ _, ?_ * _ with i hi
  --> i : Fin dH × I;  hi : i ∈ {i | Prod.map H.K K i = p}  ⊢ μ i.1 ^ 2 ≤ u ↑p.1 ^ 2
  grw [← sq_abs, k, ← (mem_filter.1 hi).2]; /-> ⊢ u ↑(H.K i.1) ^ 2 ≤ u ↑(Prod.map H.K K i).1 ^ 2 -/ rfl⟩

def Masses4 (D : Fin dH → Fin dH → Matrix (Fin dV) (Fin dV) ℝ) (m : ℕ → ℕ → ℕ → ℕ → ℝ) : Prop := ∀ a b c d : ℕ,
  ∑ w with H.K w = a, ∑ e with H.K e = b, ∑ s with V.K s = c, ∑ n with V.K n = d, D w e s n ^ 2 ≤ m a b c d

theorem masses_flip {D m} (k : Masses4 V H D m) : Masses4 V H (flip D) (flip m) := fun _ _ _ _ => sum_comm.trans_le (k ..)

theorem hats_act (m : ℕ → ℕ → ℕ → ℕ → ℕ → ℝ) (w : ℕ → ℕ → ℕ → ℕ) (k) {κ B N} {L R : Fin dH → Fin dV → M → ℝ}
    {N0 : Matrix (Fin dV) (Fin dV) ℝ} {D : Fin dH → Fin dH → Matrix (Fin dV) (Fin dV) ℝ} (h : Maps X.K H.K X.K A B)
    (hD : ∀ w e s n, D w e s n = ∑ m, L w s m * R e n m) (hN : N = fun i j => κ * N0 i j)
    (m0 : Masses4 V H D (m 0)) (m1 : Masses4 V H (fun w e => D w e * N0) (m 1)) (hw : ∀ s < nV, ∀ a < nH, ∀ e < nH, ∀ n < nV, ∀ c < 2,
      m c a e s n ≤ 0 ∨ 2097152 * (|κ ^ c| * √(m c a e s n)) ≤ w (nH * (nV * k + s) + a) (nV * e + n) c + 1) :
    Maps (Prod.map V.K X.K) H.K (Prod.map V.K X.K) (act (gate L R N) A)
      (act (hatsT nV nH (fun i j c => if c % 2 = 1 then 0 else w i j (c / 2)) k) B) := by
  refine h.act fun a e s n => le_four fun c hc => le_of_sq_le_sq ?_ (by positivity)
  --> a e : Fin nH;  s n : Fin nV;  c : ℕ;  hc : c < 4
  --> ⊢ Ray.get (hat H.K a fun t => hat H.K e fun s_1 => blk V.K V.K s n (gate L R N t s_1)) c ^ 2 ≤ ((↑(… (nH * (nV * k + ↑s) + ↑a) (nV * ↑e + ↑n) c) + 1) / 2 ^ 21) ^ 2
  let T (w e s n) := Ray.get (quad (D w e s n) 0 ((D w e * N0) s n) 0) c
  have eq (w e s n) : Ray.get (gate L R N w e s n) c = κ ^ (c / 2) * T w e s n := by
    simp only [gate_eq, ← hD, hN, T, get_sum, get_all, unit]
    --> ⊢ ∑ x, D w e s x * ((kron n x * if c = 0 then 1 else 0) + if c = 0 then 0 else if c = 1 then 0 else if c = 2 then κ * N0 x n else 0) = κ ^ (c / 2) * if c = 0 then D w e s n else if c = 1 then 0 else if c = 2 then (D w e * N0) s n else 0
    interval_cases c <;> simp [kron, mul_apply, mul_sum, mul_left_comm]
  simp only [blk, get_hat, eq, Fin.ext_iff, mul_pow, ← mul_sum]
  --> ⊢ (κ ^ (c / 2)) ^ 2 * ∑ i with ↑(H.K i) = ↑a, ∑ i_1 with ↑(H.K i_1) = ↑e, ∑ i_2 with ↑(V.K i_2) = ↑s, ∑ i_3 with ↑(V.K i_3) = ↑n, T i i_1 i_2 i_3 ^ 2 ≤ ((↑(if c % 2 = 1 then 0 else w (nH * (nV * k + ↑s) + ↑a) (nV * ↑e + ↑n) (c / 2)) + 1) / 2 ^ 21) ^ 2
  split
  --> h✝ : c % 2 = 1  ⊢ … ≤ ((↑0 + 1) / 2 ^ 21) ^ 2
  · obtain rfl | rfl : c = 1 ∨ c = 3 := by omega
    --> ⊢ (κ ^ (1 / 2)) ^ 2 * … ≤ ((↑0 + 1) / 2 ^ 21) ^ 2
    all_goals simp [T, get_all]
  --> h✝ : ¬c % 2 = 1  ⊢ … ≤ ((↑(w (nH * (nV * k + ↑s) + ↑a) (nV * ↑e + ↑n) (c / 2)) + 1) / 2 ^ 21) ^ 2
  have hm : Masses4 V H T (m (c / 2)) := by obtain rfl | rfl : c = 0 ∨ c = 2 := (by omega); /-> ⊢ Masses4 V H T (m (0 / 2)) -/ exacts [m0, m1]
  refine (mul_le_mul_of_nonneg_left (hm a e s n) (sq_nonneg _)).trans ?_
  --> ⊢ (κ ^ (c / 2)) ^ 2 * m (c / 2) ↑a ↑e ↑s ↑n ≤ …
  obtain k | k := le_or_gt (m (c / 2) a e s n) 0
  --> hw : ∀ s < nV, ∀ a < nH, ∀ e < nH, ∀ n < nV, ∀ c < 2, m c a e s n ≤ 0 ∨ … ≤ ↑(w (nH * (nV * k✝ + s) + a) (nV * e + n) c) + 1
  --> k : m (c / 2) ↑a ↑e ↑s ↑n ≤ 0
  --> ⊢ … ≤ ((↑(w (nH * (nV * k✝ + ↑s) + ↑a) (nV * ↑e + ↑n) (c / 2)) + 1) / 2 ^ 21) ^ 2
  · grw [k, mul_zero]; /-> ⊢ 0 ≤ ((↑(w (nH * (nV * k✝ + ↑s) + ↑a) (nV * ↑e + ↑n) (c / 2)) + 1) / 2 ^ 21) ^ 2 -/ positivity
  --> hw : ∀ s < nV, ∀ a < nH, ∀ e < nH, ∀ n < nV, ∀ c < 2, m c a e s n ≤ 0 ∨ … ≤ ↑(w (nH * (nV * k✝ + s) + a) (nV * e + n) c) + 1
  --> k : 0 < m (c / 2) ↑a ↑e ↑s ↑n
  --> ⊢ … ≤ ((↑(w (nH * (nV * k✝ + ↑s) + ↑a) (nV * ↑e + ↑n) (c / 2)) + 1) / 2 ^ 21) ^ 2
  have := (hw s s.2 a a.2 e e.2 n n.2 _ (by omega)).resolve_left k.not_ge
  --> this : 2097152 * (|κ ^ (c / 2)| * √(m (c / 2) ↑a ↑e ↑s ↑n)) ≤ ↑(w (nH * (nV * k✝ + ↑s) + ↑a) (nV * ↑e + ↑n) (c / 2)) + 1
  rw [← Real.sq_sqrt k.le, ← sq_abs, ← mul_pow]; gcongr; /-> ⊢ |κ ^ (c / 2)| * √(m (c / 2) ↑a ↑e ↑s ↑n) ≤ … / 2 ^ 21 -/ linarith

end

/-! The inequality of a form follows from its top coefficient, a real form in the coefficients `μ, 1, ν μ, ν` of the vector. -/

def perm (c : ℕ) : ℕ := 114 / 4 ^ c % 4

def mask (c b x : ℕ) : ℝ := if (b = 1 ∨ b = c ∨ c = 2) ∧ perm c = perm b + x then 1 else 0

def share (D : ℕ → ℝ) (b a x y : ℕ) : ℝ := (∑ c ∈ range 4, D (3 - perm c) * mask c b x * mask c a y) / if x = y then 2 else 1

def times (x y : ℕ → ℝ) (c : ℕ) : ℝ := if c = 0 then x 0 * y 0 else x 0 * y c + x c * y 0 + if c < 3 then 0 else x 1 * y 2 + x 2 * y 1

theorem four_times {x y} : four x * four y = four (times x y) := eq_get fun c hc => by simp only [get_all, get_four, hc, times, Nat.reduceLT]

def gram (A : Matrix I X 𝕊) (j k : X) (f : ℕ → ℕ → ℝ) : ℝ := ∑ y ∈ range 4, ∑ x ∈ range (y + 1), f x y * ∑ i, Ray.get (A i j) x * Ray.get (A i k) y

theorem top_eq (A : Matrix I X 𝕊) (z D) : Ray.get (wsq (fun _ => four D) (A *ᵥ z)) 3 =
    2 * ∑ b : Fin 4, ∑ j, ∑ a : Fin 4, ∑ k, Ray.get (z j) (perm b) * gram A j k (share D b a) * Ray.get (z k) (perm a) := by
  let f (i j k) := ∑ b : Fin 4, ∑ a : Fin 4, Ray.get (z j) (perm b) * gram (fun _ : Unit => A i) j k (share D b a) * Ray.get (z k) (perm a)
  have e (j k f) : gram A j k f = ∑ i, gram (fun _ : Unit => A i) j k f := by simp [gram, mul_sum, sum_comm (γ := I)]
  --> e : ∀ (j k : X) (f : ℕ → ℕ → ℝ), gram A j k f = ∑ i, gram (fun x => A i) j k f
  trans ∑ i, ∑ j, ∑ k, (f i j k + f i k j)
  --> ⊢ Ray.get (wsq (fun x => four D) (A *ᵥ z)) 3 = ∑ i, ∑ j, ∑ k, (f i j k + f i k j)
  · simp only [wsq, mulVec, dotProduct, get_all, get_sum, Nat.reduceEqDiff, Nat.reduceLT, ↓reduceIte, sq, sum_mul_sum]
    simp only [mul_sum, ← sum_add_distrib]; congr! 3
    --> x✝² : I;  a✝² : x✝² ∈ univ;  x✝¹ : X;  a✝¹ : x✝¹ ∈ univ;  x✝ : X;  a✝ : x✝ ∈ univ  ⊢ (long)
    simp only [f, gram, Fin.sum_univ_four, sum_range_succ, sum_range_zero, Fintype.sum_unique]
    simp [share, mask, perm, sum_range_succ, get_four]; ring
  --> ⊢ ∑ i, ∑ j, ∑ k, (f i j k + f i k j) = …
  simp only [sum_add_distrib, sum_comm (f := fun j k => f _ k j), ← two_mul, e]
  --> ⊢ ∑ x, 2 * ∑ x_1, ∑ x_2, f x x_1 x_2 = 2 * ∑ x, ∑ x_1, ∑ x_2, ∑ x_3, (Ray.get (z x_1) (perm ↑x) * ∑ i, gram (fun x => A i) x_1 x_3 (share D ↑x ↑x_2)) * Ray.get (z x_3) (perm ↑x_2)
  unfold f; /-> ⊢ ∑ x, 2 * ∑ x_1, ∑ x_2, ∑ b, ∑ a, Ray.get (z x_1) (perm ↑b) * gram (fun x_3 => A x) x_1 x_2 (share D ↑b ↑a) * Ray.get (z x_2) (perm ↑a) = … -/ reorder (i, j, k, b, a) (b, j, a, k, i)

section
variable {d : ℕ} (L : Matrix (Fin d) (Fin d) 𝕊) (w : ℕ → ℕ → ℝ) (D u : ℕ → ℝ) (ε : ℝ) {U L' A' : Fin d → Fin d → (ℕ → ℕ → ℝ) → ℝ}

def Psd (n : ℕ) (U : ℕ → Fin d → ℕ → Fin d → ℝ) : Prop := n = 4 ∧ (∀ i < d, ∀ c < 4, 0 < w i c) ∧ ∀ v : Fin n → Fin d → ℝ,
  -ε * ∑ b, ∑ j, v b j ^ 2 ≤ ∑ b : Fin n, ∑ j : Fin d, ∑ a : Fin n, ∑ k : Fin d, v b j * (w j b * (U b j a k + U a k b j) * w k a -
    (if b.1 = a then ε + if b.1 = 2 then (w j b * u j) ^ 2 else 0 else 0) * if j.1 = k then 1 else 0) * v a k

variable {L w D u ε} in
theorem Psd.le {A : Matrix I (Fin d) 𝕊} {E} (h : Psd w u ε n fun b j a k => gram L j k (share E b a) - gram A j k (share D b a)) (x) :
    wsq 1 ((diagonal fun i : Fin d => u i • 1) *ᵥ x) + wsq (fun _ => four D) (A *ᵥ x) ≤ wsq (fun _ => four E) (L *ᵥ x) := le_iff.2 fun i => by
  --> ⊢ co (wsq 1 ((diagonal fun i => u ↑i • 1) *ᵥ x) + wsq (fun x => four D) (A *ᵥ x)) i ≤ co (wsq (fun x => four E) (L *ᵥ x)) i
  wlog hi : i = Coords.top generalizing x i
  --> this : ∀ (x : Fin d → 𝕊) (i : Coords.ι 𝕊), i = Coords.top → co (wsq 1 ((diagonal fun i => u ↑i • 1) *ᵥ x) + wsq (fun x => four D) (A *ᵥ x)) i ≤ co (wsq (fun x => four E) (L *ᵥ x)) i
  --> hi : ¬i = Coords.top
  · obtain ⟨c, k⟩ := Coords.shift i
    --> c : Coords.ι 𝕊;  k : ∀ (x : 𝕊), co (basis c * x) Coords.top = co x i
    simpa only [wsq, mulVec_smul, Pi.smul_apply, smul_eq_mul, sqr_basis, ← mul_left_comm (basis (R := 𝕊) c), ← mul_sum, ← mul_add, k] using this (basis c • x) _ rfl
  --> hi : i = Coords.top
  obtain ⟨rfl, w0, h⟩ := h
  --> w0 : ∀ i < d, ∀ c < 4, 0 < w i c
  --> h : ∀ (v : Fin 4 → Fin d → ℝ), -ε * ∑ b, ∑ j, v b j ^ 2 ≤ ∑ b, ∑ j, ∑ a, ∑ k, v b j * (w ↑j ↑b * ((fun b j a k => …) (↑b) j (↑a) k + (fun b j a k => gram L j k (share E b a) - gram A j k (share D b a)) (↑a) k (↑b) j) * w ↑k ↑a - (if ↑b = ↑a then ε + if ↑b = 2 then (w ↑j ↑b * u ↑j) ^ 2 else 0 else 0) * if ↑j = ↑k then 1 else 0) * v a k
  let v (b : Fin 4) (j : Fin d) := Ray.get (x j) (perm b) / w j b
  have hv (b : Fin 4) (j : Fin d) : w j b * v b j = Ray.get (x j) (perm b) := mul_div_cancel₀ _ (w0 j j.2 b b.2).ne'
  clear_value v; subst hi
  --> ⊢ co … Coords.top ≤ co (wsq (fun x => four E) (L *ᵥ x)) Coords.top
  change Ray.get _ 3 + Ray.get _ 3 ≤ Ray.get _ 3
  --> ⊢ Ray.get (wsq 1 ((diagonal fun i => u ↑i • 1) *ᵥ x)) 3 + Ray.get (wsq (fun x => four D) (A *ᵥ x)) 3 ≤ Ray.get (wsq (fun x => four E) (L *ᵥ x)) 3
  specialize h v
  --> h : -ε * ∑ b, ∑ j, v b j ^ 2 ≤ ∑ b, ∑ j, ∑ a, ∑ k, v b j * (w ↑j ↑b * ((fun b j a k => gram L j k (share E b a) - gram A j k (share D b a)) (↑b) j (↑a) k + (fun b j a k => gram L j k (share E b a) - gram A j k (share D b a)) (↑a) k (↑b) j) * w ↑k ↑a - (if ↑b = ↑a then ε + if ↑b = 2 then (w ↑j ↑b * u ↑j) ^ 2 else 0 else 0) * if ↑j = ↑k then 1 else 0) * v a k
  simp only [mul_sub, sub_mul, mul_add, add_mul, sum_sub_distrib, sum_add_distrib] at h
  simp only [top_eq, ← hv]
  --> ⊢ … + 2 * ∑ x, ∑ x_1, ∑ x_2, ∑ x_3, w ↑x_1 ↑x * v x x_1 * gram A x_1 x_3 (share D ↑x ↑x_2) * (w ↑x_3 ↑x_2 * v x_2 x_3) ≤ 2 * ∑ x, ∑ x_1, ∑ x_2, ∑ x_3, w ↑x_1 ↑x * v x x_1 * gram L x_1 x_3 (share E ↑x ↑x_2) * (w ↑x_3 ↑x_2 * v x_2 x_3)
  refine (by clear * -; intros; linarith : ∀ {a b a' b' c t x y z : ℝ}, -ε * t ≤ a - b + (a' - b') - c → ε * t + x = c →
    (a = z ∧ b = y) → (a' = z ∧ b' = y) → x + 2 * y ≤ 2 * z) h ?_ ?_ ?_
  --> ⊢ ε * ∑ b, ∑ j, v b j ^ 2 + … = ∑ x, ∑ x_1, ∑ x_2, ∑ x_3, v x x_1 * ((if ↑x = ↑x_2 then ε + if ↑x = 2 then (w ↑x_1 ↑x * u ↑x_1) ^ 2 else 0 else 0) * if ↑x_1 = ↑x_3 then 1 else 0) * v x_2 x_3
  · rw [sum_comm, sum_comm (γ := Fin 4), mul_sum, wsq, get_sum, ← sum_add_distrib]
    --> ⊢ ∑ x_1, (ε * ∑ x, v x x_1 ^ 2 + Ray.get (1 x_1 * sqr (((diagonal fun i => u ↑i • 1) *ᵥ x) x_1)) 3) = ∑ y, ∑ x, ∑ x_1, ∑ x_2, v x y * ((if ↑x = ↑x_1 then ε + if ↑x = 2 then (w ↑y ↑x * u ↑y) ^ 2 else 0 else 0) * if ↑y = ↑x_2 then 1 else 0) * v x_1 x_2
    refine sum_congr rfl fun j _ => ?_
    --> j : Fin d;  x✝ : j ∈ univ
    --> ⊢ ε * ∑ x, v x j ^ 2 + Ray.get (1 j * sqr (((diagonal fun i => u ↑i • 1) *ᵥ x) j)) 3 = ∑ x, ∑ x_1, ∑ x_2, v x j * ((if ↑x = ↑x_1 then ε + if ↑x = 2 then (w ↑j ↑x * u ↑j) ^ 2 else 0 else 0) * if ↑j = ↑x_2 then 1 else 0) * v x_1 x_2
    simp only [Pi.one_apply, one_mul, mulVec_diagonal, smul_one_mul, get_all, ← show w j 2 * _ = Ray.get _ 3 from hv 2 j]
    --> ⊢ ε * ∑ x, v x j ^ 2 + (u ↑j * (w (↑j) 2 * v 2 j)) ^ 2 = …
    simp [Fin.val_inj, Fin.sum_univ_four]; /-> ⊢ ε * (v 0 j ^ 2 + v 1 j ^ 2 + v 2 j ^ 2 + v 3 j ^ 2) + (u ↑j * (w (↑j) 2 * v 2 j)) ^ 2 = v 0 j * ε * v 0 j + v 1 j * ε * v 1 j + v 2 j * (ε + (w (↑j) 2 * u ↑j) ^ 2) * v 2 j + v 3 j * ε * v 3 j -/ ring
  --> ⊢ ∑ x, ∑ x_1, ∑ x_2, ∑ x_3, v x x_1 * (w ↑x_1 ↑x * gram L x_1 x_3 (share E ↑x ↑x_2) * w ↑x_3 ↑x_2) * v x_2 x_3 = … ∧ ∑ x, ∑ x_1, ∑ x_2, ∑ x_3, v x x_1 * (w ↑x_1 ↑x * gram A x_1 x_3 (share D ↑x ↑x_2) * w ↑x_3 ↑x_2) * v x_2 x_3 = ∑ x, ∑ x_1, ∑ x_2, ∑ x_3, w ↑x_1 ↑x * v x x_1 * gram A x_1 x_3 (share D ↑x ↑x_2) * (w ↑x_3 ↑x_2 * v x_2 x_3)
  · constructor <;> congr! 4 <;> ring
  --> ⊢ ∑ x, ∑ x_1, ∑ x_2, ∑ x_3, v x x_1 * (w ↑x_1 ↑x * gram L x_3 x_1 (share E ↑x_2 ↑x) * w ↑x_3 ↑x_2) * v x_2 x_3 = … ∧ ∑ x, ∑ x_1, ∑ x_2, ∑ x_3, v x x_1 * (w ↑x_1 ↑x * gram A x_3 x_1 (share D ↑x_2 ↑x) * w ↑x_3 ↑x_2) * v x_2 x_3 = ∑ x, ∑ x_1, ∑ x_2, ∑ x_3, w ↑x_1 ↑x * v x x_1 * gram A x_1 x_3 (share D ↑x ↑x_2) * (w ↑x_3 ↑x_2 * v x_2 x_3)
  · constructor <;> apply mul_left_cancel₀ one_ne_zero <;> reorder (b, j, a, k) (a, k, b, j)

theorem form_lower (hL : ∀ j k f, gram L j k f = L' j k f) (h : Psd w (1 / u ·) ε n fun b j a k => L' j k (share D b a)) (x) :
    wsq 1 (low (u ·.1) *ᵥ x) ≤ 1 * wsq (fun _ => four D) (L *ᵥ x) := by
  simpa [wsq, low] using! Psd.le (w := w) (u := (1 / u ·)) (ε := ε) (n := n) (L := L) (A := L) (D := 0) (E := D)
    (by simp only [hL]; simpa [← hL _ _ (share 0 _ _), gram, share] using h) x |>.trans' (le_add_of_nonneg_right (wsq_nonneg fun _ => four_nonneg (by simp)))

theorem form_step (A : Matrix I (Fin d) 𝕊) (m) (hL : ∀ j k f, gram L j k f = L' j k f) (hA : ∀ j k f, gram A j k f = A' j k f)
    (h : Psd w 0 ε n fun b j a k => L' j k (share (times m D) b a) - A' j k (share D b a)) (x) :
    wsq (fun _ => four D) (A *ᵥ x) ≤ four m * wsq (fun _ => four D) (L *ᵥ x) := by
  simp only [← hL, ← hA] at h
  --> h : Psd w 0 ε n fun b j a k => gram L j k (share (times m D) b a) - gram A j k (share D b a)
  exact (le_add_of_nonneg_left (wsq_nonneg (by simp))).trans ((h.le x).trans_eq (by simp only [wsq, mul_sum, ← four_times, mul_assoc]))

/-- `Φ` is the sum over the rows. -/
theorem gramP {A : Matrix I X 𝕊} {Φ : (I → ℝ) → ℝ} {a b c d : I → X → ℝ} (e : ∀ f, ∑ i, f i = Φ f)
    (h : ∀ i j, A i j = quad (a i j) (b i j) (c i j) (d i j)) (j k f) : letI g (a b : I → X → ℝ) := Φ fun i => a i j * b i k
    gram A j k f = f 0 0 * g a a + f 0 1 * g a b + f 1 1 * g b b + f 0 2 * g a c + f 1 2 * g b c + f 2 2 * g c c +
      f 0 3 * g a d + f 1 3 * g b d + f 2 3 * g c d + f 3 3 * g d d := by simp [gram, ← e, h, get_all, sum_range_succ, add_assoc]

theorem gramF {A : Matrix I X 𝕊} {Φ : (I → ℝ) → ℝ} {a c : I → X → ℝ} (e : ∀ f, ∑ i, f i = Φ f)
    (h : ∀ i j, A i j = quad (a i j) 0 (c i j) 0) (j k f) : letI g (a b : I → X → ℝ) := Φ fun i => a i j * b i k
    gram A j k f = f 0 0 * g a a + f 0 2 * g a c + f 2 2 * g c c := by simp [gramP e h, ← e]

end

theorem _root_.Net.FactR.plain {u : S → ℝ} {T F} (h : FactR T F (fun σ : Fin n → S => ∏ y, u (σ y)) a0 a1) (k : ∀ s, u s = 1) : FactR T F 1 a0 a1 := by
  simpa [k] using! h

theorem single1 {a b : Fin n} {i o : Fin c} (h : a.1 = b ∧ i.1 = o ∨ a.1 ≠ b ∧ i.1 ≠ o) : a = b ↔ i = o := by omega

theorem single2 {K : V → I} {L : X → M} {a b v o} (h : ∀ i, K i = a ↔ i = v) (k : ∀ i, L i = b ↔ i = o) (i) :
    Prod.map K L i = (a, b) ↔ i = (v, o) := by simp [Prod.ext_iff, h, k]

/-- Proves an equation of charges from `h`. -/
scoped macro "charges" "[" d:Lean.Parser.Tactic.simpLemma,* "]" h:term : tactic => `(tactic| (
  have := $h; revert this; clear * -
  simp only [$d,*, Prod.mk_add_mk, Prod.mk_sub_mk, Prod.neg_mk, Prod.mk.injEq, ↓reduceIte, Nat.reduceEqDiff]; omega))

def Pinned.form [DecidableEq I] [DecidableEq V] {d} {K : Fin d → I} {o e f L} (h : Pinned o e f L) {P : Arc 𝕊 K V o n} {H : S → V} {A : S → Matrix _ _ 𝕊}
    (lower : ∀ x, wsq 1 (low P.w *ᵥ x) ≤ 1 * wsq P.D (L *ᵥ x)) (step : ∀ x, wsq (P.D ·.2) (stack (L * A ·) *ᵥ x) ≤ P.m * wsq P.D (L *ᵥ x))
    (near : (nrm fun i => P.w i • (f i - e i)) ≤ P.k) (hats : Maps K H K A P.B)
    (hl : ∀ c, hat (Prod.map K K) (c, P.vac) (fun i => L i.2 i.1) ≤ P.L' c) : Form P H A :=
  ⟨L, h.3, lower, step, by rwa [← h.1, ← h.2], hats, fun c => by
    --> ⊢ hat K c (L o) ≤ P.L' c
    grw [ ← hl, hat_prod, ← hat_mag]
    --> ⊢ (hat K c fun i => mag (L o i)) ≤ hat K (c, P.vac).1 fun i => hat K (c, P.vac).2 fun j => L (i, j).2 (i, j).1
    exact nrm_mono (by simp) fun j => (le_nrm (ι := {i // K i = P.vac}) (mag <| L · j) ⟨o, (P.single o).2 rfl⟩).trans_eq nrm_mag⟩

variable [DecidableEq V] {W : ℕ} [NeZero W] {EH EV : Finset Edge} {h : Frame EH S} {v : Frame EV V} {lam v0 : ℝ} {L R : S → V → M → ℝ}
  {N : V → V → ℝ} {A B C D : S → Matrix X X ℝ} {u : S → ℝ}

def ten (A B C D : S → Matrix X X ℝ) (s : S) : Matrix X X 𝕊 := of fun a b => quad (A s a b) (B s a b) (C s a b) (D s a b)

theorem act_gate {T : S → S → Matrix V V ℝ} (hT : ∀ w e s n, T w e s n = ∑ m, L w s m * R e n m) :
    act (gate L R N) (ten A B C D) = dualTen (act (sunk 0 (of N) T) (dualTen A C)) (act (sunk 0 (of N) T) (dualTen B D)) := by
  ext <;> simp [act, gate_eq, ← hT, ten, quad, unit, kron, dualTen, sunk, Matrix.sum_apply, fst_sum, snd_sum, mul_apply, -ite_smul]

theorem future (hF : Trial h.q 0 (1, 0) (mps W (dualTen A C))) (hT : ∀ w e s n, dressed h v lam w e s n = ∑ m, L w s m * R e n m)
    (hl : lam ≠ 0) (hN : N = fun i j => 1 / lam * v.sink v0 i j)
    (k : (nrm fun σ => (∏ y, u (σ y)) • (mps W (act (gate L R N) (ten A 0 ((1 / lam) • C) 0)) σ - mps W (ten A 0 C 0) σ)) ≤ quad a0 a1 a2 a3) :
    FactR (h.op W EV v0) (mps W (dualTen A C)) (fun σ => ∏ y, u (σ y)) a0 a2 := by
  erw [act_gate hT] at k
  --> k : (nrm fun σ => (∏ y, u (σ y)) • (mps W (dualTen (act (sunk 0 (of N) (dressed h v lam)) (dualTen A ((1 / lam) • C))) (act (sunk 0 (of N) (dressed h v lam)) (dualTen 0 0))) σ - mps W (ten A 0 C 0) σ)) ≤ quad a0 a1 a2 a3
  have e {X : Type} [Fintype X] (A B : S → Matrix X X 𝔻) (σ) : (mps W (dualTen A B) σ).fst = mps W A σ := cyc_map (fstHom 𝔻 𝔻 𝔻).toRingHom _
  have ⟨⟨a, b⟩, _⟩ := (dual_le.1 k).imp_left dual_le.1
  --> a : fst (fst (nrm fun σ => (∏ y, u (σ y)) • (mps W (dualTen (act (sunk 0 (of N) (dressed h v lam)) (dualTen A ((1 / lam) • C))) (act (sunk 0 (of N) (dressed h v lam)) (dualTen 0 0))) σ - mps W (ten A 0 C 0) σ))) ≤ fst (fst (quad a0 a1 a2 a3))
  --> b : snd (fst (nrm fun σ => (∏ y, u (σ y)) • (mps W (dualTen (act (sunk 0 (of N) (dressed h v lam)) (dualTen A ((1 / lam) • C))) (act (sunk 0 (of N) (dressed h v lam)) (dualTen 0 0))) σ - mps W (ten A 0 C 0) σ))) ≤ snd (fst (quad a0 a1 a2 a3))
  --> right✝ : snd (nrm fun σ => (∏ y, u (σ y)) • (mps W (dualTen (act (sunk 0 (of N) (dressed h v lam)) (dualTen A ((1 / lam) • C))) (act (sunk 0 (of N) (dressed h v lam)) (dualTen 0 0))) σ - mps W (ten A 0 C 0) σ)) ≤ snd (quad a0 a1 a2 a3)
  constructor <;> rw [op_future (v := v) (N₁ := 0) (N₂ := of N) hl (by ext; simp [hN]) hF] <;> [have := a; have := b] <;>
    simpa [nrm_real, l2, e, show ten A 0 C 0 = dualTen (dualTen A C) 0 from rfl] using! this

theorem past (hP : Trial h.q (1, 0) 0 (line W (dualTen A C) (dualTen B D))) (hT : ∀ w e s n, flip (dressed h v lam) w e s n = ∑ m, L w s m * R e n m)
    (hl : lam ≠ 0) (hN : N = fun i j => 1 * v.sink v0 i j)
    (k : (nrm fun σ => (∏ y, u (σ y)) • (mps W (act (gate L R N) (ten A ((1 / lam) • B) (lam • C) D)) σ - mps W (ten A B C D) σ)) ≤
      quad a0 a1 a2 a3) : FactR (h.op W EV v0)ᵀ (line W (dualTen A C) (dualTen B D)) (fun σ => ∏ y, u (σ y)) a1 a3 := by
  rw [act_gate hT] at k
  --> k : (nrm fun σ => (∏ y, u (σ y)) • (mps W (dualTen (act (sunk 0 (of N) (flip (dressed h v lam))) (dualTen A (lam • C))) (act (sunk 0 (of N) (flip (dressed h v lam))) (dualTen ((1 / lam) • B) D))) σ - mps W (ten A B C D) σ)) ≤ quad a0 a1 a2 a3
  have ⟨_, a, b⟩ := (dual_le.1 k).imp_right dual_le.1
  --> left✝ : fst (nrm fun σ => (∏ y, u (σ y)) • (mps W (dualTen (act (sunk 0 (of N) (flip (dressed h v lam))) (dualTen A (lam • C))) (act (sunk 0 (of N) (flip (dressed h v lam))) (dualTen ((1 / lam) • B) D))) σ - mps W (ten A B C D) σ)) ≤ fst (quad a0 a1 a2 a3)
  --> a : fst (snd (nrm fun σ => (∏ y, u (σ y)) • (mps W (dualTen (act (sunk 0 (of N) (flip (dressed h v lam))) (dualTen A (lam • C))) (act (sunk 0 (of N) (flip (dressed h v lam))) (dualTen ((1 / lam) • B) D))) σ - mps W (ten A B C D) σ))) ≤ fst (snd (quad a0 a1 a2 a3))
  --> b : snd (snd (nrm fun σ => (∏ y, u (σ y)) • (mps W (dualTen (act (sunk 0 (of N) (flip (dressed h v lam))) (dualTen A (lam • C))) (act (sunk 0 (of N) (flip (dressed h v lam))) (dualTen ((1 / lam) • B) D))) σ - mps W (ten A B C D) σ))) ≤ snd (snd (quad a0 a1 a2 a3))
  constructor <;> rw [op_past (v := v) (N₁ := 0) (N₂ := of N) hl (by ext; simp [hN]) hP] <;> [have := a; have := b] <;>
    simpa [nrm_real, l2, line] using! this

end
end Res.Fit
end

section -- Res.Stretch
/-! The forms are checked in rescaled coordinates, where tl needs fewer digits. -/

namespace Res.Fit
open Matrix Finset Net Ray TrivSqZeroExt
noncomputable section
set_option maxHeartbeats 400000
setup

variable {I S : Type} [Fintype I] [Fintype S] {d n : ℕ} (L : Matrix (Fin d) (Fin d) 𝕊) (w : ℕ → ℕ → ℝ) (z D u : ℕ → ℝ) (ε : ℝ) {L' A' : Fin d → Fin d → (ℕ → ℕ → ℝ) → ℝ}

def stretch (A : Matrix I (Fin d) 𝕊) : Matrix I (Fin d) 𝕊 := of fun i j => z j • A i j

theorem stretch_stack (μ : S → ℝ) (A : S → Matrix (Fin d) (Fin d) 𝕊) (i j) :
    stretch z (stack fun s => L * weigh μ A s) i j = ∑ k, L i.2 k * (z j * μ i.1) • A i.1 k j := by
  simp only [stretch, stack, weigh, of_apply, mul_apply, Pi.smul_apply', Matrix.smul_apply, mul_smul_comm, smul_sum, mul_smul]

variable (pos : ∀ j < d, ∀ c < 4, 0 < w j c ∧ 0 < z j)
include pos

theorem stretch_mulVec (A : Matrix I (Fin d) 𝕊) (x) : stretch z A *ᵥ (fun j => (z j)⁻¹ • x j) = A *ᵥ x := by
  ext1
  --> x✝ : I  ⊢ (stretch z A *ᵥ fun j => (z ↑j)⁻¹ • x j) x✝ = (A *ᵥ x) x✝
  simp only [mulVec, dotProduct, stretch, of_apply, smul_mul_smul_comm, fun j : Fin d => mul_inv_cancel₀ (pos j j.2 0 four_pos).2.ne', one_smul]

theorem stretch_lower (hL : ∀ j k f, gram (stretch z L) j k f = L' j k f)
    (h : Psd w (fun j => 1 / (u j / z j)) ε n fun b j a k => L' j k (share D b a)) (x) :
    wsq 1 (low (u ·.1) *ᵥ x) ≤ 1 * wsq (fun _ => four D) (L *ᵥ x) := by
  have e : low (fun j : Fin d => u j / z j) = stretch z (low (u ·.1)) :=
    Matrix.ext fun _ _ => by simp +contextual [low, stretch, diagonal, div_eq_mul_inv, mul_smul]
  simpa only [e, stretch_mulVec w z pos] using form_lower _ _ D (fun j => u j / z j) ε hL h fun j => (z j)⁻¹ • x j

theorem stretch_step (A : Matrix I (Fin d) 𝕊) (m) (hL : ∀ j k f, gram (stretch z L) j k f = L' j k f) (hA : ∀ j k f, gram (stretch z A) j k f = A' j k f)
    (h : Psd w 0 ε n fun b j a k => L' j k (share (times m D) b a) - A' j k (share D b a)) (x) :
    wsq (fun _ => four D) (A *ᵥ x) ≤ four m * wsq (fun _ => four D) (L *ᵥ x) := by
  simpa only [stretch_mulVec w z pos] using form_step _ _ D ε _ m hL hA h fun j => (z j)⁻¹ • x j

end
end Res.Fit
end

section -- Site.Gauss
/-! An exact Gauss-Laguerre rule lies near a table of nodes and weights. -/

namespace St
open Finset Nat

def digits (g : ℕ → ℕ) (p n : ℕ) : ℕ := ∑ k ∈ range n, g (p + k) * 2 ^ (60 * k)

/-- `x` is very nearly the logarithm of `y`. -/
def IsLog (x y : ℝ) : Prop := 0 < y ∧ |x - Real.log y| ≤ 1 / 2 ^ 150

def GaussOk (N : ℕ) (g : ℕ → ℕ) : Prop := ∃ x w : ℕ → ℝ,
  (∀ t < N, IsLog (x t) (digits g (13 * t) 9 / 2 ^ 530) ∧ IsLog (w t) (digits g (13 * t + 9) 3 / 2 ^ g (13 * t + 12))) ∧
  ∀ n < 2 * N, ∑ t ∈ range N, Real.exp (w t + n * x t) = n !

namespace Gauss

noncomputable def ev (n : ℕ) (c : ℕ → ℤ) (x : ℝ) : ℝ := ∑ k ∈ range n, c k * x ^ k

def scale (S : ℕ) : ℕ := (S.mul S).succ

/-- The kernel is fast on this form. The odd scale keeps the hashes of the numbers distinct. -/
noncomputable def horner (a S r : ℕ) : List ℕ → ℕ := List.rec 0 fun c _ v => ((c.mul (scale S)).add r).add ((a.mul v).div S)

set_option exponentiation.threshold 600
variable {a b S : ℕ} {x : ℝ}

theorem horner_le (hS : 0 < S) (hx : x ∈ Set.Icc (a : ℝ) b) (n : ℕ) (c : ℕ → ℕ) :
    scale S * ∑ k ∈ range n, c k * (x / S) ^ k ∈ Set.Icc (horner a S 0 ((List.range n).map c) : ℝ) (horner b S 1 ((List.range n).map c)) := by
  have cons (a r c l) : horner a S r (c :: l) = c * scale S + r + a * horner a S r l / S := rfl
  have := a.cast_nonneg.trans hx.1
  --> this : 0 ≤ x
  induction n generalizing c with
  --> ⊢ ↑(scale S) * ∑ k ∈ range 0, ↑(c k) * (x / ↑S) ^ k ∈ Set.Icc ↑(horner a S 0 (List.map c (List.range 0))) ↑(horner b S 1 (List.map c (List.range 0)))
  | zero => simp [horner]
  | succ n ih =>
    --> ih : ∀ (c : ℕ → ℕ), ↑(scale S) * ∑ k ∈ range n, ↑(c k) * (x / ↑S) ^ k ∈ Set.Icc ↑(horner a S 0 (List.map c (List.range n))) ↑(horner b S 1 (List.map c (List.range n)))
    --> ⊢ ↑(scale S) * ∑ k ∈ range (n + 1), ↑(c k) * (x / ↑S) ^ k ∈ Set.Icc ↑(horner a S 0 (List.map c (List.range (n + 1)))) ↑(horner b S 1 (List.map c (List.range (n + 1))))
    obtain ⟨u, v⟩ := ih (c ∘ succ)
    --> u : ↑(horner a S 0 (List.map (c ∘ succ) (List.range n))) ≤ ↑(scale S) * ∑ k ∈ range n, ↑((c ∘ succ) k) * (x / ↑S) ^ k
    --> v : ↑(scale S) * ∑ k ∈ range n, ↑((c ∘ succ) k) * (x / ↑S) ^ k ≤ ↑(horner b S 1 (List.map (c ∘ succ) (List.range n)))
    simp only [List.range_succ_eq_map, List.map_cons, List.map_map, cons, sum_range_succ', _root_.pow_succ (x / S), ← mul_assoc, ← sum_mul, cast_add, cast_mul]
    --> ⊢ ↑(scale S) * ((∑ i ∈ range n, ↑(c (i + 1)) * (x / ↑S) ^ i) * (x / ↑S) + ↑(c 0) * (x / ↑S) ^ 0) ∈ Set.Icc (↑(c 0) * ↑(scale S) + ↑0 + ↑(a * horner a S 0 (List.map (c ∘ succ) (List.range n)) / S)) (↑(c 0) * ↑(scale S) + ↑1 + ↑(b * horner b S 1 (List.map (c ∘ succ) (List.range n)) / S))
    simp only [Function.comp_apply, succ_eq_add_one, ← floor_div_eq_div (K := ℝ), cast_mul] at u v ⊢
    --> u : … ≤ ↑(scale S) * ∑ x_1 ∈ range n, ↑(c (x_1 + 1)) * (x / ↑S) ^ x_1
    --> v : ↑(scale S) * ∑ x_1 ∈ range n, ↑(c (x_1 + 1)) * (x / ↑S) ^ x_1 ≤ …
    --> ⊢ … ∈ Set.Icc (↑(c 0) * ↑(scale S) + ↑0 + ↑⌊↑a * ↑(horner a S 0 …) / ↑S⌋₊) (↑(c 0) * ↑(scale S) + ↑1 + ↑⌊↑b * ↑(horner b S 1 …) / ↑S⌋₊)
    constructor
    --> ⊢ ↑(c 0) * ↑(scale S) + ↑0 + … ≤ ↑(scale S) * ((∑ i ∈ range n, ↑(c (i + 1)) * (x / ↑S) ^ i) * (x / ↑S) + ↑(c 0) * (x / ↑S) ^ 0)
    · grw [floor_le (by positivity), hx.1, u]; /-> ⊢ ↑(c 0) * ↑(scale S) + ↑0 + x * (↑(scale S) * ∑ x_1 ∈ range n, ↑(c (x_1 + 1)) * (x / ↑S) ^ x_1) / ↑S ≤ … -/ exact le_of_eq (by ring)
    --> ⊢ … ≤ ↑(c 0) * ↑(scale S) + ↑1 + …
    · grw [← sub_one_lt_floor, ← hx.2, ← v]; /-> ⊢ … ≤ ↑(c 0) * ↑(scale S) + ↑1 + (x * (↑(scale S) * ∑ x_1 ∈ range n, ↑(c (x_1 + 1)) * (x / ↑S) ^ x_1) / ↑S - 1) -/ exact le_of_eq (by ring)

noncomputable def lower (α : ℤ) (l : List ℤ) (a b S : ℕ) : ℤ :=
  if 0 ≤ α then α * (horner a S 0 (l.map Int.toNat) - horner b S 1 (l.map fun c => (-c).toNat))
  else α * (horner b S 1 (l.map Int.toNat) - horner a S 0 (l.map fun c => (-c).toNat))

theorem lower_le (hS : 0 < S) (hx : x ∈ Set.Icc (a : ℝ) b) {α n c} : lower α ((List.range n).map c) a b S ≤ α * (scale S * ev n c (x / S)) := by
  obtain ⟨⟨p, q⟩, u, v⟩ := And.intro (horner_le hS hx n fun k => (c k).toNat) (horner_le hS hx n fun k => (-c k).toNat)
  --> p : ↑(horner a S 0 (List.map (fun k => (c k).toNat) (List.range n))) ≤ ↑(scale S) * ∑ k ∈ range n, ↑(c k).toNat * (x / ↑S) ^ k
  --> q : ↑(scale S) * ∑ k ∈ range n, ↑(c k).toNat * (x / ↑S) ^ k ≤ ↑(horner b S 1 (List.map (fun k => (c k).toNat) (List.range n)))
  --> u : ↑(horner a S 0 (List.map (fun k => (-c k).toNat) (List.range n))) ≤ ↑(scale S) * ∑ k ∈ range n, ↑(-c k).toNat * (x / ↑S) ^ k
  --> v : ↑(scale S) * ∑ k ∈ range n, ↑(-c k).toNat * (x / ↑S) ^ k ≤ ↑(horner b S 1 (List.map (fun k => (-c k).toNat) (List.range n)))
  rw [ev, sum_congr rfl fun k _ => by rw [← (c k).toNat_sub_toNat_neg]]
  --> ⊢ … ≤ ↑α * (↑(scale S) * ∑ k ∈ range n, ↑(↑(c k).toNat - ↑(-c k).toNat) * (x / ↑S) ^ k)
  simp only [lower, List.map_map, Function.comp_def]
  --> ⊢ ↑(if 0 ≤ α then α * (↑(horner a S 0 (List.map (fun x => (c x).toNat) (List.range n))) - ↑(horner b S 1 (List.map (fun x => (-c x).toNat) (List.range n)))) else α * (↑(horner b S 1 (List.map (fun x => (c x).toNat) (List.range n))) - ↑(horner a S 0 (List.map (fun x => (-c x).toNat) (List.range n))))) ≤ …
  split_ifs with h <;> push_cast only [Int.cast_mul, Int.cast_sub, Int.cast_natCast, sub_mul, sum_sub_distrib]
  --> h : 0 ≤ α
  --> ⊢ ↑α * … ≤ ↑α * (↑(scale S) * (∑ x_1 ∈ range n, ↑(c x_1).toNat * (x / ↑S) ^ x_1 - ∑ x_1 ∈ range n, ↑(-c x_1).toNat * (x / ↑S) ^ x_1))
  exacts [mul_le_mul_of_nonneg_left (by linarith) (mod_cast h), mul_le_mul_of_nonpos_left (by linarith) (mod_cast le_of_not_ge h)]

def der (N : ℕ) (c : ℕ → ℤ) (i : ℕ) : ℤ := if i < N then (i + 1) * c (i + 1) else 0

/-- The integral over `y` of `(p x - p y) / (x - y)`. -/
def second (N : ℕ) (c : ℕ → ℤ) (i : ℕ) : ℤ := ∑ k ∈ range (N + 1) with i < k, c k * (k - 1 - i)!

theorem rule {N : ℕ} {c : ℕ → ℤ} {x : Fin N → ℝ} (hx : x.Injective) (root : ∀ t, ev (N + 1) c (x t) = 0) (monic : c N = 1)
    (orth : ∀ j < N, ∑ k ∈ range (N + 1), c k * (k + j)! = 0) : ∃ w : Fin N → ℝ,
    (∀ n < 2 * N, ∑ t, w t * x t ^ n = n !) ∧ ∀ t, ev (N + 1) (second N c) (x t) = w t * ev (N + 1) (der N c) (x t) := by
  obtain ⟨w, hw⟩ := Matrix.vecMul_surjective_iff_isUnit.2
    ((Matrix.isUnit_iff_isUnit_det _).2 (Matrix.det_vandermonde_ne_zero_iff.2 hx).isUnit) fun n => (n.1 ! : ℝ)
  --> w : Fin N → ℝ;  hw : (fun v => Matrix.vecMul v (Matrix.vandermonde x)) w = fun n => ↑(↑n)!
  have key (n) (hn : n < 2 * N) : ∑ t, w t * x t ^ n = n ! := by
    induction n using Nat.strong_induction_on with | _ n ih =>
    --> ih : ∀ m < n, m < 2 * N → ∑ t, w t * x t ^ m = ↑m !
    obtain h | h := lt_or_ge n N
    --> h : n < N
    · exact congrFun hw ⟨n, h⟩
    --> h : N ≤ n
    obtain ⟨j, rfl⟩ := Nat.exists_eq_add_of_le h
    --> j : ℕ;  ih : ∀ m < N + j, m < 2 * N → ∑ t, w t * x t ^ m = ↑m !;  hn : N + j < 2 * N;  h : N ≤ N + j
    --> ⊢ ∑ t, w t * x t ^ (N + j) = ↑(N + j)!
    have a : ∑ k ∈ range (N + 1), c k * ∑ t, w t * x t ^ (k + j) = ∑ t, w t * x t ^ j * ev (N + 1) c (x t) := by
      simp only [ev, mul_sum]; rw [sum_comm]; congr! 2; /-> x✝¹ : Fin N;  a✝¹ : x✝¹ ∈ univ;  a✝ : x✝ ∈ range (N + 1)  ⊢ ↑(c x✝) * (w x✝¹ * x x✝¹ ^ (x✝ + j)) = w x✝¹ * x x✝¹ ^ j * (↑(c x✝) * x x✝¹ ^ x✝) -/ ring
    have b := orth j (by omega)
    --> b : ∑ k ∈ range (N + 1), c k * ↑(k + j)! = 0
    rify at b
    --> b : ∑ x ∈ range (N + 1), ↑(c x) * ↑(x + j)! = 0
    rw [sum_range_succ, monic] at a b
    --> a : ∑ x_1 ∈ range N, ↑(c x_1) * ∑ t, w t * x t ^ (x_1 + j) + ↑1 * ∑ t, w t * x t ^ (N + j) = …
    --> b : ∑ x ∈ range N, ↑(c x) * ↑(x + j)! + ↑1 * ↑(N + j)! = 0
    rw [sum_congr rfl fun k hk => by rw [ih (k + j) (by grind) (by grind)]] at a
    --> a : ∑ k ∈ range N, ↑(c k) * ↑(k + j)! + ↑1 * ∑ t, w t * x t ^ (N + j) = ∑ t, w t * x t ^ j * ev (N + 1) c (x t)
    simp [root] at a b; /-> a : ∑ k ∈ range N, ↑(c k) * ↑(k + j)! + ∑ t, w t * x t ^ (N + j) = 0;  b : ∑ x ∈ range N, ↑(c x) * ↑(x + j)! + ↑(N + j)! = 0 -/ linarith
  refine ⟨w, key, fun t => ?_⟩
  --> t : Fin N
  trans ∑ s, w s * ∑ k ∈ range (N + 1), c k * ∑ i ∈ range k, x t ^ i * x s ^ (k - 1 - i)
  --> ⊢ ev (N + 1) (second N c) (x t) = ∑ s, w s * ∑ k ∈ range (N + 1), ↑(c k) * ∑ i ∈ range k, x t ^ i * x s ^ (k - 1 - i)
  · simp only [ev, second]; push_cast; simp only [mul_sum, sum_mul]
    --> ⊢ ∑ x_1 ∈ range (N + 1), ∑ i ∈ range (N + 1) with x_1 < i, ↑(c i) * ↑(i - 1 - x_1)! * x t ^ x_1 = ∑ x_1, ∑ x_2 ∈ range (N + 1), ∑ i ∈ range x_2, w x_1 * (↑(c x_2) * (x t ^ i * x x_1 ^ (x_2 - 1 - i)))
    rw [sum_comm' (t' := range (N + 1)) (s' := range) (by grind), sum_comm]
    --> ⊢ ∑ y ∈ range (N + 1), ∑ x_1 ∈ range y, ↑(c y) * ↑(y - 1 - x_1)! * x t ^ x_1 = ∑ y ∈ range (N + 1), ∑ x_1, ∑ i ∈ range y, w x_1 * (↑(c y) * (x t ^ i * x x_1 ^ (y - 1 - i)))
    refine sum_congr rfl fun k hk => .trans (sum_congr rfl fun i _ => ?_) sum_comm
    --> k : ℕ;  hk : k ∈ range (N + 1);  i : ℕ;  x✝ : i ∈ range k
    --> ⊢ ↑(c k) * ↑(k - 1 - i)! * x t ^ i = ∑ y, w y * (↑(c k) * (x t ^ i * x y ^ (k - 1 - i)))
    rw [← key _ (by grind), mul_sum, sum_mul]; congr! 1; /-> a✝ : x✝ ∈ univ  ⊢ ↑(c k) * (w x✝ * x x✝ ^ (k - 1 - i)) * x t ^ i = w x✝ * (↑(c k) * (x t ^ i * x x✝ ^ (k - 1 - i))) -/ ring
  --> ⊢ ∑ s, w s * ∑ k ∈ range (N + 1), ↑(c k) * ∑ i ∈ range k, x t ^ i * x s ^ (k - 1 - i) = w t * ev (N + 1) (der N c) (x t)
  rw [Fintype.sum_eq_single t fun s hs => mul_eq_zero_of_right _ (mul_right_cancel₀ (sub_ne_zero.2 (hx.ne hs.symm)) ?_)]
  --> ⊢ w t * ∑ k ∈ range (N + 1), ↑(c k) * ∑ i ∈ range k, x t ^ i * x t ^ (k - 1 - i) = w t * ev (N + 1) (der N c) (x t)
  · rw [sum_range_succ', ev, sum_range_succ]
    --> ⊢ w t * (∑ k ∈ range N, ↑(c (k + 1)) * ∑ i ∈ range (k + 1), x t ^ i * x t ^ (k + 1 - 1 - i) + ↑(c 0) * ∑ i ∈ range 0, x t ^ i * x t ^ (0 - 1 - i)) = w t * (∑ x_1 ∈ range N, ↑(der N c x_1) * x t ^ x_1 + ↑(der N c N) * x t ^ N)
    simp +contextual only [geom_sum₂_self, der, mem_range.1]
    --> ⊢ w t * (∑ x_1 ∈ range N, ↑(c (x_1 + 1)) * (↑(x_1 + 1) * x t ^ (x_1 + 1 - 1)) + ↑(c 0) * (↑0 * x t ^ (0 - 1))) = w t * (∑ x_1 ∈ range N, ↑(if True then (↑x_1 + 1) * c (x_1 + 1) else 0) * x t ^ x_1 + ↑(if N < N then (↑N + 1) * c (N + 1) else 0) * x t ^ N)
    simp [mul_assoc, mul_left_comm]
  --> s : Fin N;  hs : s ≠ t
  --> ⊢ (∑ k ∈ range (N + 1), ↑(c k) * ∑ i ∈ range k, x t ^ i * x s ^ (k - 1 - i)) * (x t - x s) = 0 * (x t - x s)
  · simp only [sum_mul (range (N + 1)), mul_assoc, geom_sum₂_mul]
    --> ⊢ ∑ x_1 ∈ range (N + 1), ↑(c x_1) * (x t ^ x_1 - x s ^ x_1) = 0 * (x t - x s)
    simpa [ev, mul_sub] using congr($(root t) - $(root s))

def coef (N k : ℕ) : ℤ := (-1) ^ (N - k) * ((N ! / k !) ^ 2 / (N - k)! : ℕ)

noncomputable def NodeOk (l : List (List ℤ)) (s : ℤ) (x w e S : ℕ) : Bool := 2 ^ 150 ≤ x ∧ 2 ^ 150 ≤ w ∧
  0 < lower s (l.getD 0 []) x x S ∧ 0 < lower (-s) (l.getD 0 []) (x + 1) (x + 1) S ∧
  0 < lower (s * w) (l.getD 1 []) x (x + 1) S + lower (-s * 2 ^ e) (l.getD 2 []) x (x + 1) S ∧
  0 < lower (-s * (w + 1)) (l.getD 1 []) x (x + 1) S + lower (s * 2 ^ e) (l.getD 2 []) x (x + 1) S

theorem isLog {x S : ℝ} {a : ℕ} (ha : 2 ^ 150 ≤ a) (hS : 0 < S) (h : a ≤ x ∧ x ≤ a + 1) : 0 < x / S ∧ IsLog (Real.log (x / S)) (a / S) := by
  have : (0 : ℝ) < a := by positivity
  have := this.trans_le h.1
  --> this : 0 < x
  refine ⟨by positivity, by positivity, ?_⟩
  --> ⊢ |Real.log (x / S) - Real.log (↑a / S)| ≤ 1 / 2 ^ 150
  rw [← Real.log_div (by positivity) (by positivity), div_div_div_cancel_right₀ hS.ne', abs_of_nonneg (Real.log_nonneg ((one_le_div ‹_›).2 h.1))]
  --> ⊢ Real.log (x / ↑a) ≤ 1 / 2 ^ 150
  grw [Real.log_le_sub_one_of_pos (by positivity), h.2]
  --> ⊢ (↑a + 1) / ↑a - 1 ≤ 1 / 2 ^ 150
  rify at ha; field_simp; /-> ha : 2 ^ 150 ≤ ↑a  ⊢ (↑a + 1 - ↑a) * 2 ^ 150 ≤ ↑a -/ linarith

theorem ok {N : ℕ} {g : ℕ → ℕ} (l) (hl : l = [coef N, der N (coef N), second N (coef N)].map (List.range (N + 1)).map) (h : ∀ t < N, ∑ k ∈ range (N + 1), coef N k * (k + t)! = 0 ∧ (∀ s < t, digits g (13 * s) 9 + 1 < digits g (13 * t) 9) ∧
    NodeOk l ((-1) ^ (N - t)) (digits g (13 * t) 9) (digits g (13 * t + 9) 3) (g (13 * t + 12)) (2 ^ 530)) : GaussOk N g := by
  simp only [hl, NodeOk, decide_eq_true_eq] at h
  choose orth mono bx bw p0 p1 p2 p3 using h
  --> orth : ∀ t < N, ∑ k ∈ range (N + 1), coef N k * ↑(k + t)! = 0
  --> mono : ∀ t < N, ∀ s < t, digits g (13 * s) 9 + 1 < digits g (13 * t) 9
  --> bx : ∀ t < N, 2 ^ 150 ≤ digits g (13 * t) 9;  bw : ∀ t < N, 2 ^ 150 ≤ digits g (13 * t + 9) 3
  --> p0 : ∀ t < N, 0 < lower ((-1) ^ (N - t)) ((List.map (fun f => List.map f (List.range (N + 1))) [coef N, der N (coef N), second N (coef N)]).getD 0 []) (digits g (13 * t) 9) (digits g (13 * t) 9) (2 ^ 530)
  --> p1 : ∀ t < N, 0 < lower (-(-1) ^ (N - t)) ((List.map (fun f => List.map f (List.range (N + 1))) [coef N, der N (coef N), second N (coef N)]).getD 0 []) (digits g (13 * t) 9 + 1) (digits g (13 * t) 9 + 1) (2 ^ 530)
  have hS : 0 < 2 ^ 530 := by positivity
  have eS : ((2 ^ 530 : ℕ) : ℝ) = 2 ^ 530 := by norm_num
  simp only [← Int.cast_pos (R := ℝ), Int.cast_add] at p0 p1 p2 p3
  --> p0 : ∀ t < N, 0 < ↑(lower ((-1) ^ (N - t)) … (digits g (13 * t) 9) (digits g (13 * t) 9) (2 ^ 530))
  --> p1 : ∀ t < N, 0 < ↑(lower (-(-1) ^ (N - t)) … (digits g (13 * t) 9 + 1) (digits g (13 * t) 9 + 1) (2 ^ 530))
  have root (t : Fin N) : ∃ x ∈ Set.Icc (digits g (13 * t) 9 : ℝ) ↑(digits g (13 * t) 9 + 1), ev (N + 1) (coef N) (x / 2 ^ 530) = 0 := by
    rw [← Set.uIcc_of_le (by simp)]
    --> ⊢ ∃ x ∈ Set.uIcc ↑(digits g (13 * ↑t) 9) ↑(digits g (13 * ↑t) 9 + 1), ev (N + 1) (coef N) (x / 2 ^ 530) = 0
    refine intermediate_value_uIcc (f := fun x => ev _ _ (x / _)) (by unfold ev; fun_prop) (Set.mem_uIcc.2 ?_)
    --> ⊢ ev (N + 1) (coef N) (↑(digits g (13 * ↑t) 9) / 2 ^ 530) ≤ 0 ∧ 0 ≤ ev (N + 1) (coef N) (↑(digits g (13 * ↑t) 9 + 1) / 2 ^ 530) ∨ ev (N + 1) (coef N) (↑(digits g (13 * ↑t) 9 + 1) / 2 ^ 530) ≤ 0 ∧ 0 ≤ ev (N + 1) (coef N) (↑(digits g (13 * ↑t) 9) / 2 ^ 530)
    have a := (p0 t t.2).trans_le (lower_le hS ⟨le_rfl, le_rfl⟩)
    --> a : 0 < ↑((-1) ^ (N - ↑t)) * (↑(scale (2 ^ 530)) * ev (N + 1) (coef N) (↑(digits g (13 * ↑t) 9) / ↑(2 ^ 530)))
    have b := (p1 t t.2).trans_le (lower_le hS ⟨le_rfl, le_rfl⟩)
    --> b : 0 < ↑(-(-1) ^ (N - ↑t)) * (↑(scale (2 ^ 530)) * ev (N + 1) (coef N) (↑(digits g (13 * ↑t) 9 + 1) / ↑(2 ^ 530)))
    simp only [eS, neg_mul, Int.cast_neg, neg_pos] at a b
    --> a : 0 < ↑((-1) ^ (N - ↑t)) * (↑(scale (2 ^ 530)) * ev (N + 1) (coef N) (↑(digits g (13 * ↑t) 9) / 2 ^ 530))
    --> b : ↑((-1) ^ (N - ↑t)) * (↑(scale (2 ^ 530)) * ev (N + 1) (coef N) (↑(digits g (13 * ↑t) 9 + 1) / 2 ^ 530)) < 0
    have sign {s u v : ℝ} {k : ℕ} (a : 0 < s * (k * u)) (b : s * (k * v) < 0) : u ≤ 0 ∧ 0 ≤ v ∨ v ≤ 0 ∧ 0 ≤ u := by
      clear * - a b; simp only [← mul_assoc] at a b; rw [mul_pos_iff] at a; rw [mul_neg_iff] at b; /-> a : 0 < s * ↑k ∧ 0 < u ∨ s * ↑k < 0 ∧ u < 0;  b : 0 < s * ↑k ∧ v < 0 ∨ s * ↑k < 0 ∧ 0 < v -/ grind only
    exact sign a b
  choose x hx root using root
  --> x : Fin N → ℝ;  hx : ∀ (t : Fin N), x t ∈ Set.Icc ↑(digits g (13 * ↑t) 9) ↑(digits g (13 * ↑t) 9 + 1)
  --> root : ∀ (t : Fin N), ev (N + 1) (coef N) (x t / 2 ^ 530) = 0
  have inc : StrictMono x := fun s t h => ((hx s).2.trans_lt (cast_lt.2 (mono t t.2 s h))).trans_le (hx t).1
  obtain ⟨w, sum, hw⟩ := rule (inc.div_const (by positivity)).injective root (by simp [coef, factorial_pos]) orth
  --> w : Fin N → ℝ;  sum : ∀ n < 2 * N, ∑ t, w t * (x t / 2 ^ 530) ^ n = ↑n !
  --> hw : ∀ (t : Fin N), ev (N + 1) (second N (coef N)) (x t / 2 ^ 530) = w t * ev (N + 1) (der N (coef N)) (x t / 2 ^ 530)
  have lx (t : Fin N) := isLog (x := x t) (S := 2 ^ 530) (bx t t.2) (by positivity) (mod_cast hx t)
  --> lx : ∀ (t : Fin N), 0 < x t / 2 ^ 530 ∧ IsLog (Real.log (x t / 2 ^ 530)) (↑(digits g (13 * ↑t) 9) / 2 ^ 530)
  have lw (t : Fin N) := isLog (x := w t * 2 ^ g (13 * t + 12)) (S := 2 ^ g (13 * t + 12)) (bw t t.2) (by positivity) <| by
    --> t : Fin N
    --> ⊢ ↑(digits g (13 * ↑t + 9) 3) ≤ w t * 2 ^ g (13 * ↑t + 12) ∧ w t * 2 ^ g (13 * ↑t + 12) ≤ ↑(digits g (13 * ↑t + 9) 3) + 1
    have a := (p2 t t.2).trans_le (add_le_add (lower_le hS (hx t)) (lower_le hS (hx t)))
    --> a : 0 < ↑((-1) ^ (N - ↑t) * ↑(digits g (13 * ↑t + 9) 3)) * (↑(scale (2 ^ 530)) * ev (N + 1) (der N (coef N)) (x t / ↑(2 ^ 530))) + ↑(-(-1) ^ (N - ↑t) * 2 ^ g (13 * ↑t + 12)) * (↑(scale (2 ^ 530)) * ev (N + 1) (second N (coef N)) (x t / ↑(2 ^ 530)))
    have b := (p3 t t.2).trans_le (add_le_add (lower_le hS (hx t)) (lower_le hS (hx t)))
    --> b : 0 < ↑(-(-1) ^ (N - ↑t) * (↑(digits g (13 * ↑t + 9) 3) + 1)) * (↑(scale (2 ^ 530)) * ev (N + 1) (der N (coef N)) (x t / ↑(2 ^ 530))) + ↑((-1) ^ (N - ↑t) * 2 ^ g (13 * ↑t + 12)) * (↑(scale (2 ^ 530)) * ev (N + 1) (second N (coef N)) (x t / ↑(2 ^ 530)))
    simp only [eS, hw, Int.cast_mul, Int.cast_neg, Int.cast_pow, Int.cast_add, Int.cast_one, Int.cast_natCast, Int.cast_ofNat] at a b
    --> a : 0 < (-1) ^ (N - ↑t) * ↑(digits g (13 * ↑t + 9) 3) * (↑(scale (2 ^ 530)) * ev (N + 1) (der N (coef N)) (x t / 2 ^ 530)) + -(-1) ^ (N - ↑t) * 2 ^ g (13 * ↑t + 12) * (↑(scale (2 ^ 530)) * (w t * ev (N + 1) (der N (coef N)) (x t / 2 ^ 530)))
    --> b : 0 < -(-1) ^ (N - ↑t) * (↑(digits g (13 * ↑t + 9) 3) + 1) * (↑(scale (2 ^ 530)) * ev (N + 1) (der N (coef N)) (x t / 2 ^ 530)) + (-1) ^ (N - ↑t) * 2 ^ g (13 * ↑t + 12) * (↑(scale (2 ^ 530)) * (w t * ev (N + 1) (der N (coef N)) (x t / 2 ^ 530)))
    obtain c | c := le_total 0 ((-1) ^ (N - t) * scale (2 ^ 530) * ev (N + 1) (der N (coef N)) (x t / 2 ^ 530)) <;> constructor <;> nlinarith only [a, b, c]
  --> lw : ∀ (t : Fin N), 0 < w t * 2 ^ g (13 * ↑t + 12) / 2 ^ g (13 * ↑t + 12) ∧ IsLog (Real.log (w t * 2 ^ g (13 * ↑t + 12) / 2 ^ g (13 * ↑t + 12))) (↑(digits g (13 * ↑t + 9) 3) / 2 ^ g (13 * ↑t + 12))
  simp only [mul_div_cancel_right₀ _ (pow_ne_zero _ (two_ne_zero' ℝ))] at lw
  --> lw : ∀ (t : Fin N), 0 < w t ∧ IsLog (Real.log (w t)) (↑(digits g (13 * ↑t + 9) 3) / 2 ^ g (13 * ↑t + 12))
  refine ⟨fun t => if h : t < N then Real.log (x ⟨t, h⟩ / 2 ^ 530) else 0, fun t => if h : t < N then Real.log (w ⟨t, h⟩) else 0, fun t h => ?_, fun n h => ?_⟩
  --> t : ℕ;  h : t < N
  --> ⊢ IsLog ((fun t => if h : t < N then Real.log (x ⟨t, h⟩ / 2 ^ 530) else 0) t) (↑(digits g (13 * t) 9) / 2 ^ 530) ∧ IsLog ((fun t => if h : t < N then Real.log (w ⟨t, h⟩) else 0) t) (↑(digits g (13 * t + 9) 3) / 2 ^ g (13 * t + 12))
  · simpa only [dif_pos h] using ⟨(lx ⟨t, h⟩).2, (lw ⟨t, h⟩).2⟩
  --> n : ℕ;  h : n < 2 * N
  --> ⊢ ∑ t ∈ range N, Real.exp ((fun t => if h : t < N then Real.log (w ⟨t, h⟩) else 0) t + ↑n * (fun t => if h : t < N then Real.log (x ⟨t, h⟩ / 2 ^ 530) else 0) t) = ↑n !
  · simp only [← sum n h, sum_range, Fin.is_lt, dite_true, Real.exp_add, Real.exp_nat_mul, Real.exp_log, lx, lw]

end Gauss
end St
end

section -- Site.Raw
/-! The raw site tensor as a sum, over quadrature nodes, of products of one function for each leg. -/

namespace St
open Finset Prog Net
noncomputable section
variable [Prog]

def lx : ℕ → ℝ := gauss.choose

def lw : ℕ → ℝ := gauss.choose_spec.choose

theorem moment {n : ℕ} (h : n < 2 * stN) : ∑ t ∈ range stN, Real.exp (lw t + n * lx t) = n.factorial :=
  gauss.choose_spec.choose_spec.2 n h

def prof (d o k u : ℕ) : ℕ → ℝ
  | 0 => if k ≠ 0 then 0 else if d = 1 ∧ u = 0 then o else if d = 2 ∧ u = 1 then -0.75 * o else 1
  | t + 1 => (if d = 1 ∧ u = 0 then 1 + ↑(o / 2) / (lx t).exp else if d = 2 ∧ u = 1 then -0.75 * (↑(o / 2) / (lx t).exp) else 1) *
      Real.exp ((if d / 2 = 0 then 3 else 5 : ℕ) / 16 * lw t + k / 2 * lx t)

theorem sum_prof {e s kw ke ks kn m : ℕ} (hk : kw + ke + ks + kn = 2 * (m / 2)) (hm : m / 2 < 2 * stN) (he : e + s ≤ m) :
    ∑ u ∈ range 2, ∑ t ∈ range stT, prof 0 0 kw 0 t * prof 1 e ke u t * prof 2 s ks u t * prof 3 0 kn 0 t =
      (m / 2).factorial * (1 + share e m - 3 / 4 * share s m) := by
  rw [sum_comm, stT_, sum_range_succ', sum_congr rfl (g := fun t =>
    Real.exp (lw t + ↑(m / 2) * lx t) + (↑(e / 2) - 3 / 4 * ↑(s / 2)) * Real.exp (lw t + ↑(m / 2) * lx t - lx t)), sum_add_distrib, moment hm, ← mul_sum]
  --> ⊢ ↑(m / 2).factorial + (↑(e / 2) - 3 / 4 * ↑(s / 2)) * ∑ i ∈ range stN, Real.exp (lw i + ↑(m / 2) * lx i - lx i) + ∑ x ∈ range 2, prof 0 0 kw 0 0 * prof 1 e ke x 0 * prof 2 s ks x 0 * prof 3 0 kn 0 0 = …
  · by_cases h : m < 2
    --> h : m < 2
    · simp [share, h, sum_range_succ, prof, show kw = 0 ∧ ke = 0 ∧ ks = 0 ∧ kn = 0 ∧ e / 2 = 0 ∧ s / 2 = 0 ∧ m / 2 = 0 by omega]; /-> ⊢ 1 + (↑e + -(0.75 * ↑s)) = 1 + ↑e - 3 / 4 * ↑s -/ ring
    --> h : ¬m < 2
    obtain ⟨n, hn⟩ : ∃ n, m / 2 = n + 1 := ⟨m / 2 - 1, by omega⟩
    rw [sum_eq_zero (s := range 2) fun u _ => by obtain k | k | k | k : kw ≠ 0 ∨ ke ≠ 0 ∨ ks ≠ 0 ∨ kn ≠ 0 := (by omega) <;> simp [prof, k]]
    --> ⊢ ↑(m / 2).factorial + (↑(e / 2) - 3 / 4 * ↑(s / 2)) * ∑ i ∈ range stN, Real.exp (lw i + ↑(m / 2) * lx i - lx i) + 0 = ↑(m / 2).factorial * (1 + share e m - 3 / 4 * share s m)
    simp only [hn, Nat.cast_succ, add_one_mul, ← add_assoc, add_sub_cancel_right, moment (n := n) (by omega), share, if_neg h, Nat.factorial_succ]
    --> ⊢ ↑(n * n.factorial + n.factorial) + (↑(e / 2) - 3 / 4 * ↑(s / 2)) * ↑n.factorial + 0 = ↑(n * n.factorial + n.factorial) * (1 + ↑(e / 2) / (↑n + 1) - 3 / 4 * (↑(s / 2) / (↑n + 1)))
    push_cast; field_simp; /-> ⊢ ↑n.factorial * ((↑n + 1) * 4 + (↑(e / 2) * 4 - 3 * ↑(s / 2))) + 4 * 0 = ↑n.factorial * (4 * (↑n + 1 + ↑(e / 2)) - 3 * ↑(s / 2)) -/ ring
  --> ⊢ ∀ x ∈ range stN, ∑ x_1 ∈ range 2, prof 0 0 kw 0 (x + 1) * prof 1 e ke x_1 (x + 1) * prof 2 s ks x_1 (x + 1) * prof 3 0 kn 0 (x + 1) = Real.exp (lw x + ↑(m / 2) * lx x) + (↑(e / 2) - 3 / 4 * ↑(s / 2)) * Real.exp (lw x + ↑(m / 2) * lx x - lx x)
  · intro t _
    --> t : ℕ;  a✝ : t ∈ range stN
    --> ⊢ ∑ x ∈ range 2, prof 0 0 kw 0 (t + 1) * prof 1 e ke x (t + 1) * prof 2 s ks x (t + 1) * prof 3 0 kn 0 (t + 1) = Real.exp (lw t + ↑(m / 2) * lx t) + (↑(e / 2) - 3 / 4 * ↑(s / 2)) * Real.exp (lw t + ↑(m / 2) * lx t - lx t)
    rw [Real.exp_sub, show lw t + ↑(m / 2) * lx t = (3 / 16 * lw t + kw / 2 * lx t) + (3 / 16 * lw t + ke / 2 * lx t) +
      (5 / 16 * lw t + ks / 2 * lx t) + (5 / 16 * lw t + kn / 2 * lx t) by linear_combination (norm := (push_cast; ring)) -lx t / 2 * congr(($hk : ℝ))]
    --> ⊢ … = Real.exp (3 / 16 * lw t + ↑kw / 2 * lx t + (3 / 16 * lw t + ↑ke / 2 * lx t) + (5 / 16 * lw t + ↑ks / 2 * lx t) + (5 / 16 * lw t + ↑kn / 2 * lx t)) + (↑(e / 2) - 3 / 4 * ↑(s / 2)) * (Real.exp (3 / 16 * lw t + ↑kw / 2 * lx t + (3 / 16 * lw t + ↑ke / 2 * lx t) + (5 / 16 * lw t + ↑ks / 2 * lx t) + (5 / 16 * lw t + ↑kn / 2 * lx t)) / Real.exp (lx t))
    simp [sum_range_succ, prof, Real.exp_add]; ring

def coef (d o i : ℕ) : ℝ := (if d = 0 then stLam ^ ((i + 1) / 2) / stLam ^ ((o + 1) / 2) else 1) *
  (((if d = 0 then 1 else if d = 1 then 3 else if d = 2 then 4 else 2 : ℕ) / 10) ^ ((o + 1) / 2) / (o / 2).factorial)

def raw (d o i x : ℕ) : ℝ := coef d o i * if stSlot d (x / stT) = o % 2 * (i % 2) then prof d o (o / 2 + i / 2) (x / stT % 2) (x % stT) else 0

/-- The terms `i ∈ I`, with coefficients `γ` and components `cw ce cs cn`, add up to the fermion structure of a site whose legs have
`fw - 1`, … net fermions. -/
def Terms {ι R : Type*} [Ring R] (I : Finset ι) (γ : ι → R) (cw ce cs cn : ι → ℕ) (fw fe fs fn : ℕ) : Prop :=
  ∀ w1 < 2, ∀ w2 < 2, ∀ e1 < 2, ∀ e2 < 2, ∀ s1 < 2, ∀ s2 < 2, ∀ n1 < 2, ∀ n2 < 2,
    fw = 1 + w1 - w2 → fe = 1 + e1 - e2 → fs = 1 + s1 - s2 → fn = 1 + n1 - n2 → ∀ u < 2, ∀ v < 2,
    (∑ i ∈ I, if cw i = w1 * w2 ∧ ce i = 2 * (e1 * e2) + u ∧ cs i = 2 * (s1 * s2) + v ∧ cn i = n1 * n2 then γ i else 0) =
      if u = v ∧ e2 + w1 + n2 + s1 = e1 + w2 + n1 + s2 ∧ e1 + w2 + n1 + s2 ≤ 1 then (-1) ^ (w1 * s2 + e2 * e1 + n2 * n1 + n2 * e1 + n2 + n1) else 0

omit [Prog] in
theorem bits {w1 w2 e1 e2 s1 s2 n1 n2 u v : ℕ} (h : w1 < 2 ∧ w2 < 2 ∧ e1 < 2 ∧ e2 < 2 ∧ s1 < 2 ∧ s2 < 2 ∧ n1 < 2 ∧ n2 < 2 ∧ u < 2 ∧ v < 2) : ∃ b < 1024,
    w1 = b / 1 % 2 ∧ w2 = b / 2 % 2 ∧ e1 = b / 4 % 2 ∧ e2 = b / 8 % 2 ∧ s1 = b / 16 % 2 ∧ s2 = b / 32 % 2 ∧
      n1 = b / 64 % 2 ∧ n2 = b / 128 % 2 ∧ u = b / 256 % 2 ∧ v = b / 512 % 2 := by
  exact ⟨1 * w1 + 2 * w2 + 4 * e1 + 8 * e2 + 16 * s1 + 32 * s2 + 64 * n1 + 128 * n2 + 256 * u + 512 * v, by and_intros <;> omega⟩

omit [Prog] in
theorem div_mod {c t T : ℕ} (h : t < T) : (c * T + t) / T = c ∧ (c * T + t) % T = t := (Nat.div_mod_unique (by omega)).2 ⟨by ring, h⟩

theorem site_eq {ι : Type*} {I : Finset ι} {γ cw ce cs cn} {w e s n : Edge} (hq : charge w + charge s = charge n + charge e)
    (h : Terms I γ cw ce cs cn (1 + w.1 % 2 - w.2 % 2) (1 + e.1 % 2 - e.2 % 2) (1 + s.1 % 2 - s.2 % 2) (1 + n.1 % 2 - n.2 % 2))
    (hm : e.1 + w.2 + n.1 + s.2 < 4 * stN) : stLam ^ flux (charge w) * site w e s n = ∑ i ∈ I, γ i * ∑ t ∈ range stT,
      raw 0 w.2 w.1 (cw i * stT + t) * raw 1 e.1 e.2 (ce i * stT + t) * raw 2 s.2 s.1 (cs i * stT + t) * raw 3 n.1 n.2 (cn i * stT + t) := by
  have two {x : ℕ} : x % 2 < 2 := by omega
  replace h := h _ two _ two _ two _ two _ two _ two _ two _ two rfl rfl rfl rfl
  let P (u v : ℕ) := coef 0 w.2 w.1 * coef 1 e.1 e.2 * coef 2 s.2 s.1 * coef 3 n.1 n.2 * ∑ t ∈ range stT,
    prof 0 0 (w.2 / 2 + w.1 / 2) 0 t * prof 1 e.1 (e.1 / 2 + e.2 / 2) u t * prof 2 s.2 (s.2 / 2 + s.1 / 2) v t * prof 3 0 (n.1 / 2 + n.2 / 2) 0 t
  replace h := sum_congr rfl fun u hu => sum_congr rfl fun v hv => congrArg (· * P u v) (h u (mem_range.1 hu) v (mem_range.1 hv))
  refine .trans ?_ (h.symm.trans ?_) <;> clear h
  --> ⊢ … = ∑ u ∈ range 2, ∑ v ∈ range 2, (if u = v ∧ e.2 % 2 + w.1 % 2 + n.2 % 2 + s.1 % 2 = e.1 % 2 + w.2 % 2 + n.1 % 2 + s.2 % 2 ∧ e.1 % 2 + w.2 % 2 + n.1 % 2 + s.2 % 2 ≤ 1 then (-1) ^ (w.1 % 2 * (s.2 % 2) + e.2 % 2 * (e.1 % 2) + n.2 % 2 * (n.1 % 2) + n.2 % 2 * (e.1 % 2) + n.2 % 2 + n.1 % 2) else 0) * P u v
  · simp only [charge, Prod.mk_add_mk, Prod.mk.injEq] at hq
    --> hq : ↑w.1 / 2 - ↑w.2 / 2 + (↑s.1 / 2 - ↑s.2 / 2) = ↑n.1 / 2 - ↑n.2 / 2 + (↑e.1 / 2 - ↑e.2 / 2) ∧ ↑w.1 % 2 - ↑w.2 % 2 + (↑s.1 % 2 - ↑s.2 % 2) = ↑n.1 % 2 - ↑n.2 % 2 + (↑e.1 % 2 - ↑e.2 % 2)
    rw [sum_congr rfl fun u hu => sum_eq_single_of_mem u hu fun v _ k => by simp [k.symm], site]
    --> ⊢ (stLam ^ flux (charge w) * if e.2 + w.1 + n.2 + s.1 = e.1 + w.2 + n.1 + s.2 ∧ … ≤ 1 ∧ … then (-1) ^ (w.1 * s.2 + e.2 * e.1 + n.2 * n.1 + n.2 * e.1 + n.2 + n.1) * exits ![e.1, w.2, n.1, s.2] else 0) = ∑ u ∈ range 2, (if u = u ∧ e.2 % 2 + w.1 % 2 + n.2 % 2 + s.1 % 2 = e.1 % 2 + w.2 % 2 + n.1 % 2 + s.2 % 2 ∧ e.1 % 2 + w.2 % 2 + n.1 % 2 + s.2 % 2 ≤ 1 then … else 0) * P u u
    simp only [true_and, P, ← mul_sum]
    --> ⊢ … = (if … then … else 0) * (coef 0 w.2 w.1 * coef 1 e.1 e.2 * coef 2 s.2 s.1 * coef 3 n.1 n.2 * ∑ i ∈ range 2, ∑ t ∈ range stT, prof 0 0 (w.2 / 2 + w.1 / 2) 0 t * prof 1 e.1 (e.1 / 2 + e.2 / 2) i t * prof 2 s.2 (s.2 / 2 + s.1 / 2) i t * prof 3 0 (n.1 / 2 + n.2 / 2) 0 t)
    rw [mul_ite, ite_mul, mul_zero, zero_mul]
    --> ⊢ (if … then stLam ^ flux (charge w) * (… * exits ![e.1, w.2, n.1, s.2]) else 0) = if … then … * … else 0
    refine if_ctx_congr (by omega) (fun k => ?_) fun _ => rfl
    --> k : e.2 % 2 + w.1 % 2 + n.2 % 2 + s.1 % 2 = e.1 % 2 + w.2 % 2 + n.1 % 2 + s.2 % 2 ∧ e.1 % 2 + w.2 % 2 + n.1 % 2 + s.2 % 2 ≤ 1
    --> ⊢ (long)
    rw [sum_prof (m := e.1 + w.2 + n.1 + s.2) (by omega) (by omega) (by omega), mul_left_comm,
      show flux (charge w) = ((w.1 + 1) / 2 : ℕ) - ((w.2 + 1) / 2 : ℕ) by simp only [flux, charge]; omega, zpow_sub₀ ok_sizes.2.ne', zpow_natCast, zpow_natCast]
    --> ⊢ … * (stLam ^ ((w.1 + 1) / 2) / stLam ^ ((w.2 + 1) / 2) * exits ![e.1, w.2, n.1, s.2]) = … * (… * (↑((e.1 + w.2 + n.1 + s.2) / 2).factorial * (1 + share e.1 (e.1 + w.2 + n.1 + s.2) - 3 / 4 * share s.2 (e.1 + w.2 + n.1 + s.2))))
    congr 1
    --> ⊢ (-1) ^ (w.1 * s.2 + e.2 * e.1 + n.2 * n.1 + n.2 * e.1 + n.2 + n.1) = (-1) ^ (w.1 % 2 * (s.2 % 2) + e.2 % 2 * (e.1 % 2) + n.2 % 2 * (n.1 % 2) + n.2 % 2 * (e.1 % 2) + n.2 % 2 + n.1 % 2)
    · exact neg_one_pow_congr (by simp only [Nat.even_add, Nat.even_mul, Even.mod_even_iff even_two])
    --> ⊢ … * exits ![e.1, w.2, n.1, s.2] = … * …
    · simp [exits, coef, Fin.sum_univ_four, Fin.prod_univ_four, Problem.laterVisit]; ring
  --> ⊢ ∑ u ∈ range 2, ∑ v ∈ range 2, (∑ i ∈ I, if cw i = w.1 % 2 * (w.2 % 2) ∧ ce i = 2 * (e.1 % 2 * (e.2 % 2)) + u ∧ cs i = 2 * (s.1 % 2 * (s.2 % 2)) + v ∧ cn i = n.1 % 2 * (n.2 % 2) then γ i else 0) * P u v = …
  simp only [sum_mul, sum_comm (t := I)]
  --> ⊢ ∑ y ∈ I, ∑ x ∈ range 2, ∑ x_1 ∈ range 2, (if cw y = w.1 % 2 * (w.2 % 2) ∧ ce y = 2 * (e.1 % 2 * (e.2 % 2)) + x ∧ cs y = 2 * (s.1 % 2 * (s.2 % 2)) + x_1 ∧ cn y = n.1 % 2 * (n.2 % 2) then γ y else 0) * P x x_1 = …
  refine sum_congr rfl fun i _ => ?_
  --> i : ι;  x✝ : i ∈ I
  --> ⊢ ∑ x ∈ range 2, ∑ x_1 ∈ range 2, (if cw i = w.1 % 2 * (w.2 % 2) ∧ ce i = 2 * (e.1 % 2 * (e.2 % 2)) + x ∧ cs i = 2 * (s.1 % 2 * (s.2 % 2)) + x_1 ∧ cn i = n.1 % 2 * (n.2 % 2) then γ i else 0) * P x x_1 = …
  rw [← sum_product', sum_eq_single_of_mem (ce i % 2, cs i % 2) (by simp only [mem_product, mem_range, two, true_and])
    fun ⟨u, v⟩ k l => by rw [if_neg (by simp at k l; omega), zero_mul]]
  --> ⊢ (if cw i = w.1 % 2 * (w.2 % 2) ∧ ce i = 2 * (e.1 % 2 * (e.2 % 2)) + (ce i % 2, cs i % 2).1 ∧ cs i = 2 * (s.1 % 2 * (s.2 % 2)) + (ce i % 2, cs i % 2).2 ∧ cn i = n.1 % 2 * (n.2 % 2) then γ i else 0) * P (ce i % 2, cs i % 2).1 (ce i % 2, cs i % 2).2 = …
  simp only [ite_mul, zero_mul, P, mul_sum]
  refine sum_congr rfl fun t ht => ?_
  --> t : ℕ;  ht : t ∈ range stT  ⊢ (long)
  have a (d o k u) (hd : d = 0 ∨ d = 3) : prof d o k u t = prof d 0 k 0 t := by cases t <;> rcases hd with rfl | rfl <;> simp [prof]
  simp only [raw, div_mod (mem_range.1 ht), stSlot_, a 0 w.2 _ _ (.inl rfl), a 3 n.1 _ _ (.inr rfl), mul_ite, ite_mul, mul_zero, zero_mul, ← ite_and]
  exact if_congr (by simp [mul_comm (w.2 % 2), mul_comm (s.2 % 2)]; omega) (by ring) rfl

end
end St
end

section -- Site.Frame
/-! The frames, their rows, and the dressed tensor in terms of rows. -/

namespace St
open Finset Prog Net
noncomputable section

def secQ (q : ℕ) : Charge := (q / 3 - 128, q % 3 - 1)

theorem secQ_inj {p q : ℕ} : secQ p = secQ q ↔ p = q := by simp only [secQ, Prod.mk.injEq]; /-> ⊢ ↑p / 3 - 128 = ↑q / 3 - 128 ∧ ↑p % 3 - 1 = ↑q % 3 - 1 ↔ p = q -/ omega

variable [Prog]

/-- Row `j` of block `b`, as a combination of raw states. -/
def J (b j r : ℕ) : ℝ :=
  if j < stD (b / 2) then stL b j r + ∑ k ∈ range (stD (b / 2)), stDefect0 b j k * stL b k r
  else (if j - stD (b / 2) = r then 1 else 0) - ∑ k ∈ range (stD (b / 2)), stL (stMate b) k (j - stD (b / 2)) * stL b k r

open Matrix in
theorem J_inv {a r s : ℕ} (hr : r < stR a) (hs : s < stR a) :
    ∑ j ∈ range (stD a + stR a), J (2 * a + 1) j r * J (2 * a) j s = if r = s then 1 else 0 := by
  have (R L : Matrix (Fin (stD a)) (Fin (stR a)) ℝ) : (R + (1 - R * Lᵀ) * R)ᵀ * L + (1 - Lᵀ * R)ᵀ * (1 - Rᵀ * L) = 1 := by
    simp [Matrix.mul_sub, Matrix.sub_mul, Matrix.add_mul, Matrix.mul_assoc]
  simpa [sum_range_add, J, show (2 * a + 1) / 2 = a ∧ stMate (2 * a) = 2 * a + 1 ∧ stMate (2 * a + 1) = 2 * a by simp only [stMate_]; /-> ⊢ (2 * a + 1) / 2 = a ∧ 2 * a + 1 - 2 * a % 2 * 2 = 2 * a + 1 ∧ 2 * a + 1 + 1 - (2 * a + 1) % 2 * 2 = 2 * a -/ omega,
    stDefect0_, sum_range, Fin.sum_univ_add, Fin.ext_iff, Matrix.mul_apply, Matrix.one_apply, ↓transpose_apply, -transpose_add, -transpose_sub]
    using congr($(this (of fun j r => stL (2 * a + 1) j r) (of fun j r => stL (2 * a) j r)) ⟨r, hr⟩ ⟨s, hs⟩)

def gain (b r : ℕ) : ℝ := Real.exp (if b % 2 = 0 then -stRho (b / 2) r else stRho (b / 2) r)

def base (b r x : ℕ) : ℝ := if stType (b / 2) < 2 then gain b r * raw (stKind b) (stLane b r) (stLane (stMate b) r) x else if r = x then 1 else 0

def brow (b j x : ℕ) : ℝ := ∑ r ∈ range (stR (b / 2)), J b j r * base b r x

/-- The exact row of state `i` of port `p`. -/
def row (p i : ℕ) : ℕ → ℝ := brow (stBlk p i) (stIdx p i)

def Q (l i : ℕ) : Charge := ((tlB l (tlTile l i) : ℤ) - 128, (tlF l (tlTile l i) : ℤ) - 128)

variable {e l k K N i q s : ℕ}

theorem Q_eq (he : e < stEdges) (hi : i < tlDim (stLeg e)) : Q (stLeg e) i = secQ (stSecOf e i) := by
  obtain ⟨a, b, -⟩ := (ok_states e he).1 i hi
  --> a : 127 ≤ tlF (stLeg e) (tlTile (stLeg e) i);  b : tlF (stLeg e) (tlTile (stLeg e) i) ≤ 129
  simp only [Q, secQ, stSecOf_, Prod.mk.injEq]; /-> ⊢ ↑(tlB (stLeg e) (tlTile (stLeg e) i)) - 128 = ↑(3 * tlB (stLeg e) (tlTile (stLeg e) i) + (tlF (stLeg e) (tlTile (stLeg e) i) - 127)) / 3 - 128 ∧ ↑(tlF (stLeg e) (tlTile (stLeg e) i)) - 128 = ↑(3 * tlB (stLeg e) (tlTile (stLeg e) i) + (tlF (stLeg e) (tlTile (stLeg e) i) - 127)) % 3 - 1 -/ omega

theorem port (hs : s < 2) : stBlk (2 * e + s) i = 2 * stPair e (stSecOf e i) + s ∧ stIdx (2 * e + s) i = i - stFirst e (stSecOf e i) := by
  simp only [stBlk_, stIdx_, mul_comm 2 e, div_mod hs, and_self]

theorem sum_J (he : e < stEdges) (hq : q < 768) {r s : ℕ} (hr : r < stR (stPair e q)) (hs : s < stR (stPair e q)) :
    ∑ i ∈ range (tlDim (stLeg e)) with stSecOf e i = q, J (stBlk (2 * e + 1) i) (stIdx (2 * e + 1) i) r * J (stBlk (2 * e + 0) i) (stIdx (2 * e + 0) i) s =
      if r = s then 1 else 0 := by
  have a := fun i h => ((ok_states e he).1 i h).2.2.2.2
  --> a : ∀ i < tlDim (stLeg e), stFirst e (stSecOf e i) ≤ i ∧ i < stFirst e (stSecOf e i) + (stD (stPair e (stSecOf e i)) + stR (stPair e (stSecOf e i)))
  choose b c _ using ((ok_states e he).2 q hq).2
  --> b : ∀ j < stD (stPair e q) + stR (stPair e q), stFirst e q + j < tlDim (stLeg e)
  --> c : ∀ j < stD (stPair e q) + stR (stPair e q), stSecOf e (stFirst e q + j) = q
  --> a✝ : ∀ j < stD (stPair e q) + stR (stPair e q), stType (stPair e q) = stInfo e 0 ∧ ∀ s < 2, stC (2 * stPair e q + s) = stNc (2 * e + s) (q % 3)
  simp only [port one_lt_two, port two_pos, ← J_inv hr hs]
  --> ⊢ ∑ x ∈ range (tlDim (stLeg e)) with stSecOf e x = q, J (2 * stPair e (stSecOf e x) + 1) (x - stFirst e (stSecOf e x)) r * J (2 * stPair e (stSecOf e x) + 0) (x - stFirst e (stSecOf e x)) s = ∑ j ∈ range (stD (stPair e q) + stR (stPair e q)), J (2 * stPair e q + 1) j r * J (2 * stPair e q) j s
  refine sum_bij' (fun i _ => i - stFirst e q) (fun j _ => stFirst e q + j) ?_ ?_ ?_ ?_ ?_ <;> grind

/-- Edge `e` is on leg `l`, and has this `stInfo`. -/
abbrev Leg (e l k K N : ℕ) : Prop := e < stEdges ∧ stLeg e = l ∧ stInfo e 0 = k ∧ stInfo e 1 = K ∧ stInfo e 2 = N

def lanes (e q r : ℕ) : Edge := (stLane (2 * stPair e q + 1) r, stLane (2 * stPair e q) r)

theorem Leg.of_mem (h : Leg e l k K N) (hk : k < 2) {a : Edge} (ha : a ∈ cap K N) : stSector a.1 a.2 < 768 ∧ charge a = secQ (stSector a.1 a.2) ∧
    stPos a.1 a.2 < stR (stPair e (stSector a.1 a.2)) ∧ lanes e (stSector a.1 a.2) (stPos a.1 a.2) = a := by
  obtain ⟨he, rfl, rfl, rfl, rfl⟩ := h
  --> he : e < stEdges;  hk : stInfo e 0 < 2;  ha : a ∈ cap (stInfo e 1) (stInfo e 2)
  obtain ⟨hK, -, -, h⟩ := (ok_caps e he).resolve_left hk.not_ge
  --> hK : stInfo e 1 ≤ 60
  --> h : ∀ f < 121, ∀ b < 121, stCapped e f b = 0 ∨ stPos f b < stR (stPair e (stSector f b)) ∧ stLane (2 * stPair e (stSector f b) + 1) (stPos f b) = f ∧ stLane (2 * stPair e (stSector f b)) (stPos f b) = b
  rw [mem_cap] at ha
  --> ha : a.1 ≤ 2 * stInfo e 1 ∧ a.2 ≤ 2 * stInfo e 1 ∧ (a.1 + 1) / 2 ≤ (a.2 + 1) / 2 + stInfo e 2 ∧ (a.2 + 1) / 2 ≤ (a.1 + 1) / 2 + stInfo e 2
  obtain ⟨x, y, z⟩ := (h a.1 (by omega) a.2 (by omega)).resolve_left (by simp [stCapped_, ha])
  --> x : stPos a.1 a.2 < stR (stPair e (stSector a.1 a.2))
  --> y : stLane (2 * stPair e (stSector a.1 a.2) + 1) (stPos a.1 a.2) = a.1
  --> z : stLane (2 * stPair e (stSector a.1 a.2)) (stPos a.1 a.2) = a.2
  refine ⟨?_, ?_, x, Prod.ext y z⟩ <;> simp only [stSector_, charge, secQ, Prod.mk.injEq] <;> omega

theorem Leg.lanes_mem (h : Leg e l k K N) (hk : k < 2) (hq : q < 768) {r} (hr : r < stR (stPair e q)) :
    lanes e q r ∈ cap K N ∧ stSector (lanes e q r).1 (lanes e q r).2 = q ∧ stPos (lanes e q r).1 (lanes e q r).2 = r := by
  obtain ⟨he, rfl, rfl, rfl, rfl⟩ := h
  --> he : e < stEdges;  hk : stInfo e 0 < 2  ⊢ lanes e q r ∈ cap (stInfo e 1) (stInfo e 2) ∧ …
  simpa [stCapped_, mem_cap, lanes] using ((ok_caps e he).resolve_left hk.not_ge).2.2.1 q hq r hr

theorem Leg.flux_le (h : Leg e l k K N) (hk : k < 2) (hi : i < tlDim l) : |flux (Q l i)| ≤ N := by
  obtain rfl := h.2.1
  --> h : Leg e (stLeg e) k K N;  hi : i < tlDim (stLeg e)  ⊢ |flux (Q (stLeg e) i)| ≤ ↑N
  obtain ⟨-, -, a, b, -⟩ := (ok_states e h.1).1 i hi
  --> a : stSecOf e i < 768;  b : 0 < stR (stPair e (stSecOf e i))
  obtain ⟨a, b, -⟩ := h.lanes_mem hk a b
  --> a : lanes e (stSecOf e i) 0 ∈ cap K N
  --> b : stSector (lanes e (stSecOf e i) 0).1 (lanes e (stSecOf e i) 0).2 = stSecOf e i
  rw [Q_eq h.1 hi, ← b, ← (h.of_mem hk a).2.1]; /-> ⊢ |flux (charge (lanes e (stSecOf e i) 0))| ≤ ↑N -/ exact (mem_filter.1 a).2

def JJ (e s i : ℕ) (a : Edge) : ℝ := if stSecOf e i = stSector a.1 a.2 then
  J (stBlk (2 * e + s) i) (stIdx (2 * e + s) i) (stPos a.1 a.2) * gain (2 * stPair e (stSector a.1 a.2) + s) (stPos a.1 a.2) else 0

def Leg.frame (h : Leg e l k K N) (hk : k < 2 := by decide) : Frame (cap K N) (Fin (tlDim l)) where
  q i := Q l i
  J i := JJ e 0 i
  J' i := JJ e 1 i
  charged i a ha n := by
    --> ⊢ JJ e 0 (↑i) a = 0 ∧ JJ e 1 (↑i) a = 0
    obtain rfl := h.2.1
    --> h : Leg e (stLeg e) k K N;  i : Fin (tlDim (stLeg e));  n : Q (stLeg e) ↑i ≠ charge a
    rw [Q_eq h.1 i.2, (h.of_mem hk ha).2.1, Ne, secQ_inj] at n
    --> n : ¬stSecOf e ↑i = stSector a.1 a.2
    exact ⟨if_neg n, if_neg n⟩
  inv a ha b hb := by
    --> ⊢ ∑ i, JJ e 1 (↑i) a * JJ e 0 (↑i) b = if a = b then 1 else 0
    obtain rfl := h.2.1
    --> h : Leg e (stLeg e) k K N
    obtain ⟨hq, -, ha, x⟩ := h.of_mem hk ha
    --> hq : stSector a.1 a.2 < 768;  ha : stPos a.1 a.2 < stR (stPair e (stSector a.1 a.2))
    --> x : lanes e (stSector a.1 a.2) (stPos a.1 a.2) = a
    obtain ⟨-, -, hb, y⟩ := h.of_mem hk hb
    --> hb : stPos b.1 b.2 < stR (stPair e (stSector b.1 b.2))
    --> y : lanes e (stSector b.1 b.2) (stPos b.1 b.2) = b
    by_cases c : stSector b.1 b.2 = stSector a.1 a.2
    swap; /-> c : ¬stSector b.1 b.2 = stSector a.1 a.2 -/ · rw [if_neg (by grind)]; /-> ⊢ ∑ i, JJ e 1 (↑i) a * JJ e 0 (↑i) b = 0 -/ exact sum_eq_zero (by grind [JJ])
    --> c : stSector b.1 b.2 = stSector a.1 a.2
    rw [c] at hb y
    --> hb : stPos b.1 b.2 < stR (stPair e (stSector a.1 a.2))
    --> y : lanes e (stSector a.1 a.2) (stPos b.1 b.2) = b
    rw [← sum_range fun i => JJ e 1 i a * JJ e 0 i b]
    --> ⊢ ∑ i ∈ range (tlDim (stLeg e)), JJ e 1 i a * JJ e 0 i b = if a = b then 1 else 0
    simp only [JJ, c, ite_zero_mul_ite_zero, and_self, mul_mul_mul_comm _ (gain _ _)]
    --> ⊢ (∑ i ∈ range (tlDim (stLeg e)), if stSecOf e i = stSector a.1 a.2 then J (stBlk (2 * e + 1) i) (stIdx (2 * e + 1) i) (stPos a.1 a.2) * J (stBlk (2 * e + 0) i) (stIdx (2 * e + 0) i) (stPos b.1 b.2) * (gain (2 * stPair e (stSector a.1 a.2) + 1) (stPos a.1 a.2) * gain (2 * stPair e (stSector a.1 a.2) + 0) (stPos b.1 b.2)) else 0) = if a = b then 1 else 0
    rw [← sum_filter, ← sum_mul, sum_J h.1 hq ha hb, boole_mul]
    --> ⊢ (if stPos a.1 a.2 = stPos b.1 b.2 then … * … else 0) = if a = b then 1 else 0
    exact if_ctx_congr (by grind) (by rintro rfl; simp [gain, ← Real.exp_add, Nat.mul_add_div]) fun _ => rfl

theorem Leg.sum_lanes (h : Leg e l k K N) (hk : k < 2) (hq : q < 768) (f : Edge → ℝ) :
    ∑ a ∈ cap K N with q = stSector a.1 a.2, f a = ∑ r ∈ range (stR (stPair e q)), f (lanes e q r) := by
  refine sum_bij' (fun a _ => stPos a.1 a.2) (fun r _ => lanes e q r) ?_ ?_ ?_ ?_ ?_ <;> simp only [mem_filter, mem_range]
  --> ⊢ ∀ (a : Edge), a ∈ cap K N ∧ q = stSector a.1 a.2 → stPos a.1 a.2 < stR (stPair e q)
  exacts [fun a k => k.2 ▸ (h.of_mem hk k.1).2.2.1, fun r k => (h.lanes_mem hk hq k).imp id (·.1.symm), fun a k => k.2 ▸ (h.of_mem hk k.1).2.2.2,
    fun r k => (h.lanes_mem hk hq k).2.2, fun a k => by rw [k.2, (h.of_mem hk k.1).2.2.2]]

theorem Leg.row_eq (h : Leg e l k K N) (hk : k < 2) (hs : s < 2) (i : Fin (tlDim l)) (x : ℕ) :
    row (2 * e + s) i x = ∑ a ∈ cap K N, JJ e s i a * if s = 0 then raw (2 * k) a.2 a.1 x else raw (2 * k + 1) a.1 a.2 x := by
  obtain rfl := h.2.1
  --> h : Leg e (stLeg e) k K N;  i : Fin (tlDim (stLeg e))
  obtain ⟨-, -, hq, hr, -⟩ := (ok_states e h.1).1 i i.2
  --> hq : stSecOf e ↑i < 768;  hr : 0 < stR (stPair e (stSecOf e ↑i))
  have ht := (((ok_states e h.1).2 _ hq).2 0 (by omega)).2.2.1.trans h.2.2.1
  --> ht : stType (stPair e (stSecOf e ↑i)) = k
  have d {a} : (2 * a + s) / 2 = a := by omega
  simp only [JJ, ite_mul, zero_mul, ← sum_filter, row, brow, (port hs).1, d, base, stKind_, ht, if_pos hk, h.sum_lanes hk hq]
  refine sum_congr rfl fun r hr => ?_
  --> r : ℕ;  hr : r ∈ range (stR (stPair e (stSecOf e ↑i)))  ⊢ (long)
  simp only [h.lanes_mem hk hq (mem_range.1 hr)]
  interval_cases s <;> simp [lanes, stMate_, mul_assoc]

theorem dressed_eq {v lh lv Kh Nh Kv Nv : ℕ} (H : Leg 0 lh 0 Kh Nh) (V : Leg v lv 1 Kv Nv) {ι : Type*} {I : Finset ι} {γ cw ce cs cn}
    (w e : Fin (tlDim lh)) (s n : Fin (tlDim lv)) (h : Terms I γ cw ce cs cn (stSecOf 0 w % 3) (stSecOf 0 e % 3) (stSecOf v s % 3) (stSecOf v n % 3)) :
    dressed H.frame V.frame stLam w e s n = if Q lh w + Q lv s = Q lv n + Q lh e then ∑ i ∈ I, γ i * ∑ t ∈ range stT,
      row 0 w (cw i * stT + t) * row 1 e (ce i * stT + t) * row (2 * v) s (cs i * stT + t) * row (2 * v + 1) n (cn i * stT + t) else 0 := by
  split_ifs with c
  swap; /-> c : ¬Q lh ↑w + Q lv ↑s = Q lv ↑n + Q lh ↑e  ⊢ dressed (H.frame ⋯) (V.frame ⋯) stLam w e s n = 0 -/ · exact not_imp_comm.1 (dressed_conserves _ _ _ w e s n) c
  --> c : Q lh ↑w + Q lv ↑s = Q lv ↑n + Q lh ↑e
  --> ⊢ dressed (H.frame ⋯) (V.frame ⋯) stLam w e s n = ∑ i ∈ I, γ i * ∑ t ∈ range stT, row 0 (↑w) (cw i * stT + t) * row 1 (↑e) (ce i * stT + t) * row (2 * v) (↑s) (cs i * stT + t) * row (2 * v + 1) (↑n) (cn i * stT + t)
  have := And.intro (And.intro (H.row_eq two_pos two_pos w) (H.row_eq two_pos one_lt_two e))
    (And.intro (V.row_eq one_lt_two two_pos s) (V.row_eq one_lt_two one_lt_two n))
  norm_num at this
  --> this : ((∀ (x : ℕ), row 0 (↑w) x = ∑ x_1 ∈ cap Kh Nh, JJ 0 0 (↑w) x_1 * raw 0 x_1.2 x_1.1 x) ∧ ∀ (x : ℕ), row 1 (↑e) x = ∑ x_1 ∈ cap Kh Nh, JJ 0 1 (↑e) x_1 * raw 1 x_1.1 x_1.2 x) ∧ (∀ (x : ℕ), row (2 * v) (↑s) x = ∑ x_1 ∈ cap Kv Nv, JJ v 0 (↑s) x_1 * raw 2 x_1.2 x_1.1 x) ∧ ∀ (x : ℕ), row (2 * v + 1) (↑n) x = ∑ x_1 ∈ cap Kv Nv, JJ v 1 (↑n) x_1 * raw 3 x_1.1 x_1.2 x
  simp only [this, mul_assoc, sum_mul, dressed, Matrix.of_apply]
  simp only [mul_sum, sum_comm (s := range stT) (t := cap _ _), sum_comm (s := I) (t := cap _ _)]
  refine sum_congr rfl fun w' hw => sum_congr rfl fun e' he => sum_congr rfl fun s' hs => sum_congr rfl fun n' hn => ?_
  --> w' : Edge;  hw : w' ∈ cap Kh Nh;  e' : Edge;  he : e' ∈ cap Kh Nh;  s' : Edge;  hs : s' ∈ cap Kv Nv
  --> n' : Edge;  hn : n' ∈ cap Kv Nv
  --> ⊢ stLam ^ flux ((H.frame ⋯).q w) * ((H.frame ⋯).J w w' * ((H.frame ⋯).J' e e' * ((V.frame ⋯).J s s' * ((V.frame ⋯).J' n n' * site w' e' s' n')))) = ∑ x ∈ I, ∑ i ∈ range stT, γ x * (JJ 0 0 (↑w) w' * (raw 0 w'.2 w'.1 (cw x * stT + i) * (JJ 0 1 (↑e) e' * (raw 1 e'.1 e'.2 (ce x * stT + i) * (JJ v 0 (↑s) s' * (raw 2 s'.2 s'.1 (cs x * stT + i) * (JJ v 1 (↑n) n' * raw 3 n'.1 n'.2 (cn x * stT + i))))))))
  by_cases k : stSecOf 0 w = stSector w'.1 w'.2 ∧ stSecOf 0 e = stSector e'.1 e'.2 ∧ stSecOf v s = stSector s'.1 s'.2 ∧ stSecOf v n = stSector n'.1 n'.2
  swap; /-> k : ¬(stSecOf 0 ↑w = stSector w'.1 w'.2 ∧ stSecOf 0 ↑e = stSector e'.1 e'.2 ∧ stSecOf v ↑s = stSector s'.1 s'.2 ∧ stSecOf v ↑n = stSector n'.1 n'.2) -/ · simp only [not_and_or] at k; /-> k : ¬stSecOf 0 ↑w = stSector w'.1 w'.2 ∨ ¬stSecOf 0 ↑e = stSector e'.1 e'.2 ∨ ¬stSecOf v ↑s = stSector s'.1 s'.2 ∨ ¬stSecOf v ↑n = stSector n'.1 n'.2 -/ rcases k with k | k | k | k <;> simp [Leg.frame, JJ, k]
  --> k : stSecOf 0 ↑w = stSector w'.1 w'.2 ∧ stSecOf 0 ↑e = stSector e'.1 e'.2 ∧ stSecOf v ↑s = stSector s'.1 s'.2 ∧ stSecOf v ↑n = stSector n'.1 n'.2
  obtain rfl := H.2.1
  --> H : Leg 0 (stLeg 0) 0 Kh Nh;  w e : Fin (tlDim (stLeg 0))
  --> c : Q (stLeg 0) ↑w + Q lv ↑s = Q lv ↑n + Q (stLeg 0) ↑e
  obtain rfl := V.2.1
  --> V : Leg v (stLeg v) 1 Kv Nv;  s n : Fin (tlDim (stLeg v))
  --> c : Q (stLeg 0) ↑w + Q (stLeg v) ↑s = Q (stLeg v) ↑n + Q (stLeg 0) ↑e
  simp only [Q_eq H.1 (Fin.is_lt _), Q_eq V.1 (Fin.is_lt _), k, Leg.frame, ← (H.of_mem two_pos hw).2.1, ← (H.of_mem two_pos he).2.1,
    ← (V.of_mem one_lt_two hs).2.1, ← (V.of_mem one_lt_two hn).2.1, show ∀ f b, stSector f b % 3 = 1 + f % 2 - b % 2 by grind [stSector_]] at c h ⊢
  --> c : charge w' + charge s' = charge n' + charge e'
  --> h : Terms I γ cw ce cs cn (1 + w'.1 % 2 - w'.2 % 2) (1 + e'.1 % 2 - e'.2 % 2) (1 + s'.1 % 2 - s'.2 % 2) (1 + n'.1 % 2 - n'.2 % 2)
  --> ⊢ stLam ^ flux (charge w') * (JJ 0 0 (↑w) w' * (JJ 0 1 (↑e) e' * (JJ v 0 (↑s) s' * (JJ v 1 (↑n) n' * site w' e' s' n')))) = …
  have := ((ok_caps v V.1).resolve_left (by omega)).2.1
  --> this : stInfo v 0 = 0 ∨ stInfo 0 1 + stInfo v 1 < stN
  rw [mem_cap] at hw he hs hn
  --> hw : w'.1 ≤ 2 * Kh ∧ w'.2 ≤ 2 * Kh ∧ (w'.1 + 1) / 2 ≤ (w'.2 + 1) / 2 + Nh ∧ (w'.2 + 1) / 2 ≤ (w'.1 + 1) / 2 + Nh
  --> he : e'.1 ≤ 2 * Kh ∧ e'.2 ≤ 2 * Kh ∧ (e'.1 + 1) / 2 ≤ (e'.2 + 1) / 2 + Nh ∧ (e'.2 + 1) / 2 ≤ (e'.1 + 1) / 2 + Nh
  --> hs : s'.1 ≤ 2 * Kv ∧ s'.2 ≤ 2 * Kv ∧ (s'.1 + 1) / 2 ≤ (s'.2 + 1) / 2 + Nv ∧ (s'.2 + 1) / 2 ≤ (s'.1 + 1) / 2 + Nv
  --> hn : n'.1 ≤ 2 * Kv ∧ n'.2 ≤ 2 * Kv ∧ (n'.1 + 1) / 2 ≤ (n'.2 + 1) / 2 + Nv ∧ (n'.2 + 1) / 2 ≤ (n'.1 + 1) / 2 + Nv
  simp only [mul_left_comm (stLam ^ (_ : ℤ)), site_eq c h (by omega), mul_sum]
  --> ⊢ ∑ x ∈ I, ∑ i ∈ range stT, JJ 0 0 (↑w) w' * (JJ 0 1 (↑e) e' * (JJ v 0 (↑s) s' * (JJ v 1 (↑n) n' * (γ x * (raw 0 w'.2 w'.1 (cw x * stT + i) * raw 1 e'.1 e'.2 (ce x * stT + i) * raw 2 s'.2 s'.1 (cs x * stT + i) * raw 3 n'.1 n'.2 (cn x * stT + i)))))) = …
  congr! 2; /-> x✝¹ : ι;  a✝¹ : x✝¹ ∈ I;  a✝ : x✝ ∈ range stT  ⊢ (long) -/ ring

/-- A term `(i, o, u)`: the fermion enters by leg `i` and leaves by leg `o` (0 to 3 for w, e, s, n; 4 if there is none). -/
def siteTerms (fw fe fs fn : ℕ) : Finset (ℕ × ℕ × ℕ) := {x ∈ range 5 ×ˢ range 5 ×ˢ range 2 | (x.1 = 4 ↔ x.2.1 = 4) ∧
  fw = 1 + (x.1 == 0).toNat - (x.2.1 == 0).toNat ∧ fe = 1 + (x.2.1 == 1).toNat - (x.1 == 1).toNat ∧
  fs = 1 + (x.1 == 2).toNat - (x.2.1 == 2).toNat ∧ fn = 1 + (x.2.1 == 3).toNat - (x.1 == 3).toNat}

def termSign (x : ℕ × ℕ × ℕ) : ℤ := if (x.1, x.2.1) ∈ [(0, 2), (1, 1), (0, 3), (1, 3), (2, 3), (3, 3), (3, 0), (3, 2)] then -1 else 1

def termComp (d : ℕ) (x : ℕ × ℕ × ℕ) : ℕ := (if d % 3 = 0 then id else (2 * · + x.2.2)) (x.1 == d && x.2.1 == d).toNat

omit [Prog] in
theorem terms_site (fw fe fs fn : ℕ) :
    Terms (siteTerms fw fe fs fn) (fun x => (termSign x : ℝ)) (termComp 0) (termComp 1) (termComp 2) (termComp 3) fw fe fs fn := by
  suffices Terms (siteTerms fw fe fs fn) termSign (termComp 0) (termComp 1) (termComp 2) (termComp 3) fw fe fs fn by
    --> this : Terms (siteTerms fw fe fs fn) termSign (termComp 0) (termComp 1) (termComp 2) (termComp 3) fw fe fs fn
    unfold Terms at *; simp only [← Int.cast_inj (α := ℝ)] at this; push_cast at this; exact this
  simp only [Terms, Nat.forall_lt_iff_fin]
  rintro a b c d e f g h rfl rfl rfl rfl
  --> a b c d e f g h : Fin 2
  --> ⊢ ∀ (k k_1 : Fin 2), (∑ i ∈ siteTerms (1 + ↑a - ↑b) (1 + ↑c - ↑d) (1 + ↑e - ↑f) (1 + ↑g - ↑h), if termComp 0 i = ↑a * ↑b ∧ termComp 1 i = 2 * (↑c * ↑d) + ↑k ∧ termComp 2 i = 2 * (↑e * ↑f) + ↑k_1 ∧ termComp 3 i = ↑g * ↑h then termSign i else 0) = if ↑k = ↑k_1 ∧ ↑d + ↑a + ↑h + ↑e = ↑c + ↑b + ↑g + ↑f ∧ ↑c + ↑b + ↑g + ↑f ≤ 1 then (-1) ^ (↑a * ↑f + ↑d * ↑c + ↑h * ↑g + ↑h * ↑c + ↑h + ↑g) else 0
  decide +kernel +revert

end
end St
end

section -- Site.Round
/-! The rows that the program tabulates are close to the exact ones. -/

namespace St
open Finset Prog

theorem exp_near {x y : ℝ} (h : |x - y| ≤ 1 / 2 ^ 140) : |x.exp - y.exp| ≤ y.exp / 2 ^ 139 := by
  rw [show x.exp - y.exp = ((x - y).exp - 1) * y.exp by rw [Real.exp_sub]; field_simp, abs_mul, Real.abs_exp]
  --> ⊢ |Real.exp (x - y) - 1| * Real.exp y ≤ Real.exp y / 2 ^ 139
  grw [Real.abs_exp_sub_one_le (by linarith), h]; /-> ⊢ 2 * (1 / 2 ^ 140) * Real.exp y ≤ Real.exp y / 2 ^ 139 -/ linarith

theorem dot_le {n : ℕ} {f g : ℕ → ℝ} {A B : ℝ} (hf : ∑ i ∈ range n, |f i| ≤ A) (hg : ∀ i < n, |g i| ≤ B) (hB : 0 ≤ B := by positivity) :
    |∑ i ∈ range n, f i * g i| ≤ A * B := by
  grw [abs_sum_le_sum_abs, ← hf, sum_mul]; gcongr with i hi; /-> i : ℕ;  hi : i ∈ range n  ⊢ |f i * g i| ≤ |f i| * B -/ grw [abs_mul, hg i (mem_range.1 hi)]

def MulOk (m : ℕ → ℕ → ℕ) (e : ℕ) : Prop := ∀ x y, m x y * 2 ^ 60 ≤ x * y ∧ x * y ≤ (m x y + 2) * 2 ^ 60 + e * (x + y)

def coarse (x y : ℕ) : ℕ := x / 1073741824 * (y / 1073741824)

def fine (x y : ℕ) : ℕ := coarse x y + (x / 1073741824 * (y % 1073741824) + x % 1073741824 * (y / 1073741824)) / 1073741824

theorem mulOk : MulOk coarse (2 ^ 30) ∧ MulOk fine 0 := by
  have this (x) : ∃ a, ∃ b < 1073741824, x = a * 1073741824 + b := ⟨_, _, Nat.mod_lt _ (by simp), (Nat.div_add_mod' ..).symm⟩
  simp only [MulOk, ← forall_and]
  --> ⊢ ∀ (x x_1 : ℕ), (coarse x x_1 * 2 ^ 60 ≤ x * x_1 ∧ x * x_1 ≤ (coarse x x_1 + 2) * 2 ^ 60 + 2 ^ 30 * (x + x_1)) ∧ fine x x_1 * 2 ^ 60 ≤ x * x_1 ∧ x * x_1 ≤ (fine x x_1 + 2) * 2 ^ 60 + 0 * (x + x_1)
  intro x y
  --> x y : ℕ
  --> ⊢ (coarse x y * 2 ^ 60 ≤ x * y ∧ x * y ≤ (coarse x y + 2) * 2 ^ 60 + 2 ^ 30 * (x + y)) ∧ fine x y * 2 ^ 60 ≤ x * y ∧ x * y ≤ (fine x y + 2) * 2 ^ 60 + 0 * (x + y)
  obtain ⟨⟨a, b, hb, rfl⟩, c, d, hd, rfl⟩ := And.intro (this x) (this y)
  --> a b : ℕ;  hb : b < 1073741824;  c d : ℕ;  hd : d < 1073741824  ⊢ (long)
  have := Nat.mul_lt_mul'' hb hd
  --> this : b * d < 1073741824 * 1073741824  ⊢ (long)
  simp only [fine, coarse, div_mod hb, div_mod hd, show (a * 1073741824 + b) * (c * 1073741824 + d) = a * c * 2 ^ 60 + (a * d + b * c) * 2 ^ 30 + b * d by ring]
  have := Nat.mul_le_mul_left a hd.le
  --> this : a * d ≤ a * 1073741824  ⊢ (long)
  have := Nat.mul_le_mul_right c hb.le
  --> this : b * c ≤ 1073741824 * c  ⊢ (long)
  omega

variable [Prog] {b j k r x : ℕ}

theorem val_eq (x : ℕ) : stVal x = (-1) ^ x * (x / 2 ^ 60) := by
  rw [stVal_, stUlp_, neg_one_pow_eq_pow_mod_two]; /-> ⊢ (if x % 2 = 0 then ↑x * (1 / 1152921504606846976) else -(↑x * (1 / 1152921504606846976))) = (-1) ^ (x % 2) * (↑x / 2 ^ 60) -/ obtain h | h := Nat.mod_two_eq_zero_or_one x <;> simp [h] <;> ring

theorem abs_val (x : ℕ) : |stVal x| = x / 2 ^ 60 := by simp [val_eq, abs_div]

theorem shape_near {o i t : ℕ} (d c) (ho : o ≤ 128) (hi : i ≤ 128) (ht : t < stT) :
    |(if stSlot d c = o % 2 * (i % 2) then prof d o (o / 2 + i / 2) (c % 2) t else 0) - stShape d o i c t| ≤ |stShape d o i c t| / 2 ^ 139 := by
  simp only [stShape_, ite_not (stSlot d c = _)]
  split
  swap; /-> h✝ : ¬stSlot d c = o % 2 * (i % 2)  ⊢ |0 - 0| ≤ |0| / 2 ^ 139 -/ · simp
  --> h✝ : stSlot d c = o % 2 * (i % 2)  ⊢ (long)
  obtain _ | t := t
  --> ht : 0 < stT  ⊢ (long)
  · rw [if_pos rfl, prof, sub_self, abs_zero]; /-> ⊢ 0 ≤ |if o / 2 + i / 2 ≠ 0 then 0 else if d = 1 ∧ c % 2 = 0 then ↑o else if d = 2 ∧ c % 2 = 1 then -0.75 * ↑o else 1| / 2 ^ 139 -/ positivity
  --> ht : t + 1 < stT  ⊢ (long)
  obtain ⟨⟨p, x⟩, -, w⟩ : IsLog (lx t) (stNode t) ∧ IsLog (lw t) (stWeight t) := by
    rw [stNode_, stWeight_]; norm_cast; /-> ⊢ IsLog (lx t) (↑(∑ x ∈ range 9, stGauss (13 * t + x) * 2 ^ (60 * x)) / ↑(2 ^ 530)) ∧ IsLog (lw t) (↑(∑ x ∈ range 3, stGauss (13 * t + 9 + x) * 2 ^ (60 * x)) / ↑(2 ^ stGauss (13 * t + 12))) -/ exact mod_cast gauss.choose_spec.choose_spec.1 t (by rw [stT_] at ht; /-> ht : t + 1 < stN + 1  ⊢ t < stN -/ omega)
  have hk : ((o / 2 + i / 2 : ℕ) : ℝ) ≤ 128 := by norm_cast; /-> ⊢ o / 2 + i / 2 ≤ 128 -/ omega
  have ha : ((if d / 2 = 0 then 3 else 5 : ℕ) : ℝ) ≤ 5 := by split <;> norm_num
  simp only [if_neg t.add_one_ne_zero, prof, Nat.add_sub_cancel, stPower_]
  generalize o / 2 + i / 2 = k, (if d / 2 = 0 then 3 else 5) = a at *
  --> k a : ℕ;  hk : ↑k ≤ 128;  ha : ↑a ≤ 5  ⊢ (long)
  generalize o / 2 = n
  --> n : ℕ  ⊢ (long)
  obtain ⟨y, hy⟩ : ∃ y, stNode t = Real.exp y := ⟨_, (Real.exp_log p).symm⟩
  rw [hy, Real.log_exp] at x ⊢
  --> x : |lx t - y| ≤ 1 / 2 ^ 150  ⊢ (long)
  have : |a / 16 * (lw t - (stWeight t).log) + k / 2 * (lx t - y)| ≤ 1 / 2 ^ 141 := by
    grw [abs_add_le, abs_mul, abs_mul, x, w, abs_div, abs_div, Nat.abs_cast, Nat.abs_cast, hk, ha]; /-> ⊢ 5 / |16| * (1 / 2 ^ 150) + 128 / |2| * (1 / 2 ^ 150) ≤ 1 / 2 ^ 141 -/ norm_num
  set E := a / 16 * lw t + k / 2 * lx t
  set F := a / 16 * (stWeight t).log + k / 2 * y
  rw [abs_le] at this x
  --> x : -(1 / 2 ^ 150) ≤ lx t - y ∧ lx t - y ≤ 1 / 2 ^ 150
  --> this : -(1 / 2 ^ 141) ≤ … ∧ ↑a / 16 * (lw t - Real.log (stWeight t)) + ↑k / 2 * (lx t - y) ≤ 1 / 2 ^ 141
  --> ⊢ (long)
  have u := exp_near (x := E) (y := F) (abs_le.2 (by constructor <;> linarith [this.1, this.2, show E = _ * _ + _ * _ from rfl, show F = _ * _ + _ * _ from rfl]))
  --> u : |Real.exp E - Real.exp F| ≤ Real.exp F / 2 ^ 139  ⊢ (long)
  have v := exp_near (x := E - lx t) (y := F - y) (abs_le.2 (by unfold E F; /-> ⊢ -(1 / 2 ^ 140) ≤ ↑a / 16 * lw t + ↑k / 2 * lx t - lx t - (↑a / 16 * Real.log (stWeight t) + ↑k / 2 * y - y) ∧ ↑a / 16 * lw t + ↑k / 2 * lx t - lx t - (↑a / 16 * Real.log (stWeight t) + ↑k / 2 * y - y) ≤ 1 / 2 ^ 140 -/ constructor <;> linarith [this.1, this.2, x.1, x.2]))
  --> v : |Real.exp (E - lx t) - Real.exp (F - y)| ≤ Real.exp (F - y) / 2 ^ 139  ⊢ (long)
  simp only [Real.exp_sub, abs_le] at u v
  --> u : -(Real.exp F / 2 ^ 139) ≤ Real.exp E - Real.exp F ∧ Real.exp E - Real.exp F ≤ Real.exp F / 2 ^ 139
  --> v : -(Real.exp F / Real.exp y / 2 ^ 139) ≤ Real.exp E / Real.exp (lx t) - Real.exp F / Real.exp y ∧ Real.exp E / Real.exp (lx t) - Real.exp F / Real.exp y ≤ Real.exp F / Real.exp y / 2 ^ 139
  --> ⊢ (long)
  have v1 := mul_le_mul_of_nonneg_left v.1 n.cast_nonneg
  --> v1 : ↑n * -(Real.exp F / Real.exp y / 2 ^ 139) ≤ ↑n * (Real.exp E / Real.exp (lx t) - Real.exp F / Real.exp y)
  --> ⊢ (long)
  have v2 := mul_le_mul_of_nonneg_left v.2 n.cast_nonneg
  --> v2 : ↑n * (Real.exp E / Real.exp (lx t) - Real.exp F / Real.exp y) ≤ ↑n * (Real.exp F / Real.exp y / 2 ^ 139)
  --> ⊢ (long)
  split_ifs <;> [grw [← le_abs_self (_ * F.exp)]; grw [← neg_le_abs (_ * F.exp)]; rw [Real.abs_exp]] <;> refine abs_le.2 ⟨?_, ?_⟩ <;>
    [linear_combination u.1 + v1; linear_combination u.2 + v2; linear_combination 0.75 * v2; linear_combination 0.75 * v1; linarith; linarith]

theorem mate (hb : b < stBlocks) : stMate b < stBlocks ∧ stMate b / 2 = b / 2 := by rw [stMate_, stBlocks_] at *; /-> hb : b < 2 * stPairs  ⊢ b + 1 - b % 2 * 2 < 2 * stPairs ∧ (b + 1 - b % 2 * 2) / 2 = b / 2 -/ omega

theorem base_near (hb : b < stBlocks) (hx : x < stC b * stT) (r) (hr : r < stR (b / 2)) : |base b r x - stBase b r x| ≤ 1 / 2 ^ 136 := by
  by_cases h : stType (b / 2) < 2
  swap; /-> h : ¬stType (b / 2) < 2 -/ · simp [base, stBase_, h]
  --> h : stType (b / 2) < 2
  obtain ⟨o, g⟩ := (ok_raws b hb).resolve_left h.not_ge r hr
  --> o : stLane b r ≤ 128
  --> g : ∀ x < stC b * stT, stGuess b r x ≤ 4611686018427387904 ∧ |stVal (stGuess b r x) - stBase b r x| ≤ 24 * stUlp
  obtain ⟨i, -⟩ := ((mate hb).2 ▸ ok_raws _ (mate hb).1).resolve_left h.not_ge r hr
  --> i : stLane (stMate b) r ≤ 128
  obtain ⟨u, v⟩ := g x hx
  --> u : stGuess b r x ≤ 4611686018427387904;  v : |stVal (stGuess b r x) - stBase b r x| ≤ 24 * stUlp
  trans |stBase b r x| / 2 ^ 139
  --> ⊢ |base b r x - stBase b r x| ≤ |stBase b r x| / 2 ^ 139
  · simp only [base, stBase_, if_pos h, stCoef_, if_pos hr, raw, gain, coef, ← mul_assoc, ← mul_sub]
    grw [abs_mul, shape_near _ _ o i (Nat.mod_lt _ (by simp [stT_])), mul_div, ← abs_mul]
  --> ⊢ |stBase b r x| / 2 ^ 139 ≤ 1 / 2 ^ 136
  · have := (abs_le.1 ((abs_abs_sub_abs_le ..).trans v)).1
    --> this : -(24 * stUlp) ≤ |stVal (stGuess b r x)| - |stBase b r x|
    rw [abs_val, stUlp_] at this; rify at u; /-> this : -(24 * (1 / 1152921504606846976)) ≤ ↑(stGuess b r x) / 2 ^ 60 - |stBase b r x|;  u : ↑(stGuess b r x) ≤ 4611686018427387904 -/ linarith

theorem core_eq (hb : b < stBlocks) (hx : x < stC b * stT) (hj : j < stD (b / 2)) : stCore b j x = ∑ r ∈ range (stR (b / 2)), stL b j r * stBase b r x := by
  obtain ⟨-, -, h, g, -⟩ := ok_layout b hb
  --> h : stType (b / 2) < 2 ∨ stR (b / 2) = stC b * stT
  --> g : ∀ j < stD (b / 2), stRowBlock (stGo b + j) = b
  rw [stCore_]; split_ifs with c
  --> c : stType (b / 2) < 2
  --> ⊢ stCore1 (stGo b + j) x = ∑ r ∈ range (stR (b / 2)), stL b j r * stBase b r x
  · simp [stCore1_, g j hj, hx, stCore0_]
  --> c : ¬stType (b / 2) < 2  ⊢ stL b j x = ∑ r ∈ range (stR (b / 2)), stL b j r * stBase b r x
  · simp [stBase_, c, h.resolve_left c, hx]

theorem defect_eq (hb : b < stBlocks) (hj : j < stD (b / 2)) (hk : k ∈ range (stD (b / 2))) : stDefect0 b j k = stDefect (stGo b + j) k := by
  simp [stDefect_, (ok_layout b hb).2.2.2.1 j hj, mem_range.1 hk]

theorem real_near (hb : b < stBlocks) (hj : j < stD (b / 2) + stR (b / 2)) (hx : x < stC b * stT) : |brow b j x - stReal0 b j x| ≤ 1 / 2 ^ 120 := by
  have near (k) (hk : k < stD (b / 2)) := dot_le ((ok_maps b hb).1 k hk).2 (base_near hb hx)
  --> near : ∀ k < stD (b / 2), |∑ i ∈ range (stR (b / 2)), stL b k i * (base b i x - stBase b i x)| ≤ 64 * (1 / 2 ^ 136)
  simp +contextual only [mul_sub, sum_sub_distrib, ← core_eq hb hx] at near
  --> near : ∀ k < stD (b / 2), |∑ x_1 ∈ range (stR (b / 2)), stL b k x_1 * base b x_1 x - stCore b k x| ≤ 64 * (1 / 2 ^ 136)
  simp only [brow, J, stReal0_]
  split_ifs with c <;> simp only [add_mul, sub_mul, sum_add_distrib, sum_sub_distrib, sum_mul] <;> rw [sum_comm] <;> simp only [mul_assoc, ← mul_sum]
  --> c : j < stD (b / 2)
  --> ⊢ |∑ x_1 ∈ range (stR (b / 2)), stL b j x_1 * base b x_1 x + ∑ x_1 ∈ range (stD (b / 2)), stDefect0 b j x_1 * ∑ i ∈ range (stR (b / 2)), stL b x_1 i * base b i x - (stCore b j x + ∑ k ∈ range (stD (b / 2)), stDefect (stGo b + j) k * stCore b k x)| ≤ 1 / 2 ^ 120
  · have := dot_le ((ok_maps b hb).1 j c).1 near
    --> this : |∑ i ∈ range (stD (b / 2)), stDefect (stGo b + j) i * (∑ x_1 ∈ range (stR (b / 2)), stL b i x_1 * base b x_1 x - stCore b i x)| ≤ 256 * stUlp * (64 * (1 / 2 ^ 136))
    simp only [mul_sub, sum_sub_distrib, stUlp_] at this
    --> this : |∑ x_1 ∈ range (stD (b / 2)), stDefect (stGo b + j) x_1 * ∑ x_2 ∈ range (stR (b / 2)), stL b x_1 x_2 * base b x_2 x - ∑ x_1 ∈ range (stD (b / 2)), stDefect (stGo b + j) x_1 * stCore b x_1 x| ≤ 256 * (1 / 1152921504606846976) * (64 * (1 / 2 ^ 136))
    simp +contextual only [defect_eq hb c]
    --> ⊢ |… + ∑ x_1 ∈ range (stD (b / 2)), stDefect (stGo b + j) x_1 * … - …| ≤ 1 / 2 ^ 120
    grw [add_sub_add_comm, abs_add_le, this, near j c]; /-> ⊢ 64 * (1 / 2 ^ 136) + 256 * (1 / 1152921504606846976) * (64 * (1 / 2 ^ 136)) ≤ 1 / 2 ^ 120 -/ norm_num
  --> c : ¬j < stD (b / 2)
  --> ⊢ |∑ x_1 ∈ range (stR (b / 2)), (if j - stD (b / 2) = x_1 then 1 else 0) * base b x_1 x - ∑ x_1 ∈ range (stD (b / 2)), stL (stMate b) x_1 (j - stD (b / 2)) * ∑ i ∈ range (stR (b / 2)), stL b x_1 i * base b i x - (stBase b (j - stD (b / 2)) x - ∑ k ∈ range (stD (b / 2)), stL (stMate b) k (j - stD (b / 2)) * stCore b k x)| ≤ 1 / 2 ^ 120
  · have hr : j - stD (b / 2) < stR (b / 2) := by omega
    have := dot_le (((mate hb).2 ▸ ok_maps _ (mate hb).1).2 _ hr) near
    --> this : |∑ i ∈ range (stD (b / 2)), stL (stMate b) i (j - stD (b / 2)) * (∑ x_1 ∈ range (stR (b / 2)), stL b i x_1 * base b x_1 x - stCore b i x)| ≤ 64 * (64 * (1 / 2 ^ 136))
    simp only [mul_sub, sum_sub_distrib, boole_mul, sum_ite_eq, mem_range, hr, if_true] at this ⊢
    --> this : |∑ x_1 ∈ range (stD (b / 2)), stL (stMate b) x_1 (j - stD (b / 2)) * ∑ x_2 ∈ range (stR (b / 2)), stL b x_1 x_2 * base b x_2 x - ∑ x_1 ∈ range (stD (b / 2)), stL (stMate b) x_1 (j - stD (b / 2)) * stCore b x_1 x| ≤ 64 * (64 * (1 / 2 ^ 136))
    --> ⊢ |base b (j - stD (b / 2)) x - … - …| ≤ 1 / 2 ^ 120
    grw [sub_sub_sub_comm, abs_sub, this, base_near hb hx _ hr]; /-> ⊢ 1 / 2 ^ 136 + 64 * (64 * (1 / 2 ^ 136)) ≤ 1 / 2 ^ 120 -/ norm_num

theorem word_near (x y : ℕ) {s : ℕ} (hs : 0 < s) : |(x - y : ℝ) / 2 ^ 60 - s * stVal (stWord x y s)| ≤ (2 : ℝ) * s / 2 ^ 60 := by
  have this (z) := And.intro (Nat.mul_div_le z (2 * s)) (Nat.lt_mul_div_succ z (show 0 < 2 * s by omega))
  --> this : ∀ (z : ℕ), 2 * s * (z / (2 * s)) ≤ z ∧ z < 2 * s * (z / (2 * s) + 1)
  rw [stWord_, val_eq, abs_le]
  --> ⊢ -(2 * ↑s / 2 ^ 60) ≤ (↑x - ↑y) / 2 ^ 60 - ↑s * (((-1) ^ if y ≤ x then (x - y) / (2 * s) * 2 else (y - x) / (2 * s) * 2 + 1) * (↑(if y ≤ x then (x - y) / (2 * s) * 2 else (y - x) / (2 * s) * 2 + 1) / 2 ^ 60)) ∧ (↑x - ↑y) / 2 ^ 60 - ↑s * (((-1) ^ if y ≤ x then (x - y) / (2 * s) * 2 else (y - x) / (2 * s) * 2 + 1) * (↑(if y ≤ x then (x - y) / (2 * s) * 2 else (y - x) / (2 * s) * 2 + 1) / 2 ^ 60)) ≤ 2 * ↑s / 2 ^ 60
  split_ifs with h
  --> h : y ≤ x
  --> ⊢ -(2 * ↑s / 2 ^ 60) ≤ (↑x - ↑y) / 2 ^ 60 - ↑s * ((-1) ^ ((x - y) / (2 * s) * 2) * (↑((x - y) / (2 * s) * 2) / 2 ^ 60)) ∧ (↑x - ↑y) / 2 ^ 60 - ↑s * ((-1) ^ ((x - y) / (2 * s) * 2) * (↑((x - y) / (2 * s) * 2) / 2 ^ 60)) ≤ 2 * ↑s / 2 ^ 60
  · obtain ⟨a, b⟩ := this (x - y)
    --> a : 2 * s * ((x - y) / (2 * s)) ≤ x - y;  b : x - y < 2 * s * ((x - y) / (2 * s) + 1)
    generalize (x - y) / (2 * s) = z at *; rify [h] at a b; rw [Even.neg_one_pow (by simp)]; push_cast; /-> z : ℕ;  a : 2 * ↑s * ↑z ≤ ↑x - ↑y;  b : ↑x - ↑y < 2 * ↑s * (↑z + 1)  ⊢ -(2 * ↑s / 2 ^ 60) ≤ (↑x - ↑y) / 2 ^ 60 - ↑s * (1 * (↑z * 2 / 2 ^ 60)) ∧ (↑x - ↑y) / 2 ^ 60 - ↑s * (1 * (↑z * 2 / 2 ^ 60)) ≤ 2 * ↑s / 2 ^ 60 -/ constructor <;> linarith
  --> h : ¬y ≤ x
  --> ⊢ -(2 * ↑s / 2 ^ 60) ≤ (↑x - ↑y) / 2 ^ 60 - ↑s * ((-1) ^ ((y - x) / (2 * s) * 2 + 1) * (↑((y - x) / (2 * s) * 2 + 1) / 2 ^ 60)) ∧ (↑x - ↑y) / 2 ^ 60 - ↑s * ((-1) ^ ((y - x) / (2 * s) * 2 + 1) * (↑((y - x) / (2 * s) * 2 + 1) / 2 ^ 60)) ≤ 2 * ↑s / 2 ^ 60
  · obtain ⟨a, b⟩ := this (y - x)
    --> a : 2 * s * ((y - x) / (2 * s)) ≤ y - x;  b : y - x < 2 * s * ((y - x) / (2 * s) + 1)
    generalize (y - x) / (2 * s) = z at *; rify [le_of_not_ge h] at a b; rw [Odd.neg_one_pow (by simp)]; push_cast; /-> z : ℕ;  a : 2 * ↑s * ↑z ≤ ↑y - ↑x;  b : ↑y - ↑x < 2 * ↑s * (↑z + 1)  ⊢ -(2 * ↑s / 2 ^ 60) ≤ (↑x - ↑y) / 2 ^ 60 - ↑s * (-1 * ((↑z * 2 + 1) / 2 ^ 60)) ∧ (↑x - ↑y) / 2 ^ 60 - ↑s * (-1 * ((↑z * 2 + 1) / 2 ^ 60)) ≤ 2 * ↑s / 2 ^ 60 -/ constructor <;> linarith

theorem signed_near (p u q v n : ℕ) :
    |(stSigned p u q v n 0 - stSigned p u q v n 1 : ℝ) / 2 ^ 60 - ∑ k ∈ range n, stVal (stU (p + k * u)) * stVal (stG (q + k * v))| ≤ n * (2 / 2 ^ 60 : ℝ) := by
  simp only [stSigned_, Nat.cast_sum, ← sum_sub_distrib, sum_div, ← coarse.eq_1, ← fine.eq_1]
  --> ⊢ |∑ x ∈ range n, ((↑(fine (stU (p + x * u)) (stG (q + x * v)) * ((stU (p + x * u) + stG (q + x * v) + 0 + 1) % 2)) - ↑(fine (stU (p + x * u)) (stG (q + x * v)) * ((stU (p + x * u) + stG (q + x * v) + 1 + 1) % 2))) / 2 ^ 60 - stVal (stU (p + x * u)) * stVal (stG (q + x * v)))| ≤ ↑n * (2 / 2 ^ 60)
  grw [abs_sum_le_sum_abs, sum_le_card_nsmul _ _ (2 / 2 ^ 60) fun k _ => ?_]
  --> ⊢ #(range n) • (2 / 2 ^ 60) ≤ ↑n * (2 / 2 ^ 60)
  · simp
  --> k : ℕ;  x✝ : k ∈ range n
  --> ⊢ |(↑(fine (stU (p + k * u)) (stG (q + k * v)) * ((stU (p + k * u) + stG (q + k * v) + 0 + 1) % 2)) - ↑(fine (stU (p + k * u)) (stG (q + k * v)) * ((stU (p + k * u) + stG (q + k * v) + 1 + 1) % 2))) / 2 ^ 60 - stVal (stU (p + k * u)) * stVal (stG (q + k * v))| ≤ 2 / 2 ^ 60
  generalize stU _ = x, stG _ = y
  --> x y : ℕ
  --> ⊢ |(↑(fine x y * ((x + y + 0 + 1) % 2)) - ↑(fine x y * ((x + y + 1 + 1) % 2))) / 2 ^ 60 - stVal x * stVal y| ≤ 2 / 2 ^ 60
  obtain ⟨a, b⟩ := mulOk.2 x y
  --> a : fine x y * 2 ^ 60 ≤ x * y;  b : x * y ≤ (fine x y + 2) * 2 ^ 60 + 0 * (x + y)
  rify at a b
  --> a : ↑(fine x y) * 2 ^ 60 ≤ ↑x * ↑y;  b : ↑x * ↑y ≤ (↑(fine x y) + 2) * 2 ^ 60 + 0 * (↑x + ↑y)
  rw [val_eq, val_eq, mul_mul_mul_comm, ← pow_add, neg_one_pow_eq_pow_mod_two, show (x + y + 0 + 1) % 2 = 1 - (x + y) % 2 by omega, Nat.add_mod_right _ 2]
  --> ⊢ |(↑(fine x y * (1 - (x + y) % 2)) - ↑(fine x y * ((x + y) % 2))) / 2 ^ 60 - (-1) ^ ((x + y) % 2) * (↑x / 2 ^ 60 * (↑y / 2 ^ 60))| ≤ 2 / 2 ^ 60
  obtain h | h := Nat.mod_two_eq_zero_or_one (x + y) <;> norm_num [h, abs_le] <;> constructor <;> linarith

theorem F_near (hb : b < stBlocks) (hj : j < stD (b / 2) + stR (b / 2)) (hx : x < stC b * stT) :
    |stReal0 b j x - stSc b j * stVal (stF (stAt b j + x))| ≤ (1688 + 2 * stSc b j : ℝ) / 2 ^ 60 := by
  obtain ⟨hd, -, -, -, -, h⟩ := ok_layout b hb
  --> hd : stD (b / 2) ≤ 64
  --> h : ∀ k < (stD (b / 2) + stR (b / 2)) * (stC b * stT), stLineBlock ((stFo b + k) / stT) = b
  simp only [stF_, stAt_, add_assoc (stFo b), h (j * (stC b * stT) + x) (by nlinarith), Nat.add_sub_cancel_left, div_mod hx, stRow_]
  refine ((abs_sub_le ..).trans (add_le_add ?_ (word_near _ _ (ok_rows b hb j hj).1))).trans (add_div ..).ge
  have part (z) : (stPart z 0 - stPart z 1) / 2 ^ 60 = stVal z := by
    obtain h | h := Nat.mod_two_eq_zero_or_one z <;> simp [h, stPart_, stVal_, stUlp_] <;> ring
  have core (k hk) := stUlp_ ▸ ok_cores b hb k hk x hx
  --> core : ∀ k < stD (b / 2), stG (stCo b + x + k * (stC b * stT)) ≤ 4611686018427387904 ∧ |stVal (stG (stCo b + x + k * (stC b * stT))) - stCore b k x| ≤ 24 * (1 / 1152921504606846976)
  --> ⊢ (long)
  rw [Nat.cast_add, Nat.cast_add, add_sub_add_comm, add_div, part, stReal0_]
  split <;> rename_i c
  --> c : j < stD (b / 2)
  --> ⊢ |stCore b j x + ∑ k ∈ range (stD (b / 2)), stDefect (stGo b + j) k * stCore b k x - (stVal (stG (stCo b + x + j * (stC b * stT))) + (↑(stSigned (stCo (stMate b) + (j - stD (b / 2))) (stC (stMate b) * stT) (stCo b + x) (stC b * stT) 0 1) - ↑(stSigned (stCo (stMate b) + (j - stD (b / 2))) (stC (stMate b) * stT) (stCo b + x) (stC b * stT) 0 0)) / 2 ^ 60)| ≤ 1688 / 2 ^ 60
  · have := dot_le (g := (stCore b · x)) (B := 5) ((ok_maps b hb).1 j c).1 fun k hk => by
      --> k : ℕ;  hk : k < stD (b / 2)  ⊢ |stCore b k x| ≤ 5
      obtain ⟨u, v⟩ := core k hk
      --> u : stG (stCo b + x + k * (stC b * stT)) ≤ 4611686018427387904
      --> v : |stVal (stG (stCo b + x + k * (stC b * stT))) - stCore b k x| ≤ 24 * (1 / 1152921504606846976)
      have := (abs_le.1 ((abs_abs_sub_abs_le ..).trans v)).1
      --> this : -(24 * (1 / 1152921504606846976)) ≤ |stVal (stG (stCo b + x + k * (stC b * stT)))| - |stCore b k x|
      rw [abs_val] at this; rify at u; /-> this : -(24 * (1 / 1152921504606846976)) ≤ ↑(stG (stCo b + x + k * (stC b * stT))) / 2 ^ 60 - |stCore b k x|;  u : ↑(stG (stCo b + x + k * (stC b * stT))) ≤ 4611686018427387904 -/ linarith
    --> this : |∑ i ∈ range (stD (b / 2)), stDefect (stGo b + j) i * stCore b i x| ≤ 256 * stUlp * 5
    grw [add_sub_add_comm, abs_add_le, abs_sub_comm, (core j c).2, abs_sub, this]; /-> ⊢ 24 * (1 / 1152921504606846976) + (256 * stUlp * 5 + |…|) ≤ 1688 / 2 ^ 60 -/ norm_num [stSigned_, stUlp_]
  --> c : ¬j < stD (b / 2)  ⊢ (long)
  have hr : j - stD (b / 2) < stR (b / 2) := by omega
  generalize j - stD (b / 2) = r at *
  --> r : ℕ;  hr : r < stR (b / 2)
  --> ⊢ |stBase b r x - ∑ k ∈ range (stD (b / 2)), stL (stMate b) k r * stCore b k x - (stVal (if stType (b / 2) < 2 then stGuess b r x else if r = x then 1152921504606846976 else 0) + (↑(stSigned (stCo (stMate b) + r) (stC (stMate b) * stT) (stCo b + x) (stC b * stT) (stD (b / 2)) 1) - ↑(stSigned (stCo (stMate b) + r) (stC (stMate b) * stT) (stCo b + x) (stC b * stT) (stD (b / 2)) 0)) / 2 ^ 60)| ≤ 1688 / 2 ^ 60
  have u := dot_le (((mate hb).2 ▸ ok_maps _ (mate hb).1).2 _ hr) fun k hk => (core k hk).2
  --> u : |∑ i ∈ range (stD (b / 2)), stL (stMate b) i r * (stVal (stG (stCo b + x + i * (stC b * stT))) - stCore b i x)| ≤ 64 * (24 * (1 / 1152921504606846976))
  have v := signed_near (stCo (stMate b) + r) (stC (stMate b) * stT) (stCo b + x) (stC b * stT) (stD (b / 2))
  --> v : |(↑(stSigned (stCo (stMate b) + r) (stC (stMate b) * stT) (stCo b + x) (stC b * stT) (stD (b / 2)) 0) - ↑(stSigned (stCo (stMate b) + r) (stC (stMate b) * stT) (stCo b + x) (stC b * stT) (stD (b / 2)) 1)) / 2 ^ 60 - ∑ k ∈ range (stD (b / 2)), stVal (stU (stCo (stMate b) + r + k * (stC (stMate b) * stT))) * stVal (stG (stCo b + x + k * (stC b * stT)))| ≤ ↑(stD (b / 2)) * (2 / 2 ^ 60)
  have w : |stVal (if stType (b / 2) < 2 then stGuess b r x else if r = x then 1152921504606846976 else 0) - stBase b r x| ≤ 24 * stUlp := by
    split
    --> h✝ : stType (b / 2) < 2  ⊢ |stVal (stGuess b r x) - stBase b r x| ≤ 24 * stUlp
    · exact ((((ok_raws b hb).resolve_left (by omega)) r hr).2 x hx).2
    --> h✝ : ¬stType (b / 2) < 2
    --> ⊢ |stVal (if r = x then 1152921504606846976 else 0) - stBase b r x| ≤ 24 * stUlp
    · rename_i t; rw [stBase_, if_neg t]; /-> t : ¬stType (b / 2) < 2  ⊢ |stVal (if r = x then 1152921504606846976 else 0) - ↑(if r = x then 1 else 0)| ≤ 24 * stUlp -/ split <;> norm_num [stVal_, stUlp_]
  simp only [← stL_, mul_sub, sum_sub_distrib, abs_le, stUlp_] at u v w ⊢
  --> u : -(64 * (24 * (1 / 1152921504606846976))) ≤ ∑ x_1 ∈ range (stD (b / 2)), stL (stMate b) x_1 r * stVal (stG (stCo b + x + x_1 * (stC b * stT))) - ∑ x_1 ∈ range (stD (b / 2)), stL (stMate b) x_1 r * stCore b x_1 x ∧ ∑ x_1 ∈ range (stD (b / 2)), stL (stMate b) x_1 r * stVal (stG (stCo b + x + x_1 * (stC b * stT))) - ∑ x_1 ∈ range (stD (b / 2)), stL (stMate b) x_1 r * stCore b x_1 x ≤ …
  --> w : -(24 * (1 / 1152921504606846976)) ≤ … ∧ stVal (if stType (b / 2) < 2 then stGuess b r x else if r = x then 1152921504606846976 else 0) - stBase b r x ≤ 24 * (1 / 1152921504606846976)
  --> ⊢ (long)
  rify at hd; /-> hd : ↑(stD (b / 2)) ≤ 64  ⊢ (long) -/ constructor <;> linarith [u.1, u.2, v.1, v.2, w.1, w.2]

theorem state_ok {p i : ℕ} (hp : p < 2 * stEdges) (hi : i < tlDim (stLeg (p / 2))) :
    stBlk p i < stBlocks ∧ stIdx p i < stD (stBlk p i / 2) + stR (stBlk p i / 2) ∧ stC (stBlk p i) = stNc p (stSecOf (p / 2) i % 3) := by
  obtain ⟨a, b⟩ := ok_states (p / 2) (by omega)
  --> a : ∀ i < tlDim (stLeg (p / 2)), 127 ≤ tlF (stLeg (p / 2)) (tlTile (stLeg (p / 2)) i) ∧ tlF (stLeg (p / 2)) (tlTile (stLeg (p / 2)) i) ≤ 129 ∧ stSecOf (p / 2) i < 768 ∧ 0 < stR (stPair (p / 2) (stSecOf (p / 2) i)) ∧ stFirst (p / 2) (stSecOf (p / 2) i) ≤ i ∧ i < stFirst (p / 2) (stSecOf (p / 2) i) + (stD (stPair (p / 2) (stSecOf (p / 2) i)) + stR (stPair (p / 2) (stSecOf (p / 2) i)))
  --> b : ∀ q < 768, stPair (p / 2) q < stPairs ∧ ∀ j < stD (stPair (p / 2) q) + stR (stPair (p / 2) q), stFirst (p / 2) q + j < tlDim (stLeg (p / 2)) ∧ stSecOf (p / 2) (stFirst (p / 2) q + j) = q ∧ stType (stPair (p / 2) q) = stInfo (p / 2) 0 ∧ ∀ s < 2, stC (2 * stPair (p / 2) q + s) = stNc (2 * (p / 2) + s) (q % 3)
  obtain ⟨-, -, hq, a⟩ := a i hi
  --> hq : stSecOf (p / 2) i < 768
  --> a : 0 < stR (stPair (p / 2) (stSecOf (p / 2) i)) ∧ stFirst (p / 2) (stSecOf (p / 2) i) ≤ i ∧ i < stFirst (p / 2) (stSecOf (p / 2) i) + (stD (stPair (p / 2) (stSecOf (p / 2) i)) + stR (stPair (p / 2) (stSecOf (p / 2) i)))
  obtain ⟨b, c⟩ := b _ hq
  --> b : stPair (p / 2) (stSecOf (p / 2) i) < stPairs
  --> c : ∀ j < stD (stPair (p / 2) (stSecOf (p / 2) i)) + stR (stPair (p / 2) (stSecOf (p / 2) i)), stFirst (p / 2) (stSecOf (p / 2) i) + j < tlDim (stLeg (p / 2)) ∧ stSecOf (p / 2) (stFirst (p / 2) (stSecOf (p / 2) i) + j) = stSecOf (p / 2) i ∧ stType (stPair (p / 2) (stSecOf (p / 2) i)) = stInfo (p / 2) 0 ∧ ∀ s < 2, stC (2 * stPair (p / 2) (stSecOf (p / 2) i) + s) = stNc (2 * (p / 2) + s) (stSecOf (p / 2) i % 3)
  rw [stBlk_, stIdx_, (c 0 (by omega)).2.2.2 _ (by omega), Nat.div_add_mod, mul_comm 2, (div_mod (by omega)).1, stBlocks_]; /-> ⊢ stPair (p / 2) (stSecOf (p / 2) i) * 2 + p % 2 < 2 * stPairs ∧ i - stFirst (p / 2) (stSecOf (p / 2) i) < stD (stPair (p / 2) (stSecOf (p / 2) i)) + stR (stPair (p / 2) (stSecOf (p / 2) i)) ∧ stNc p (stSecOf (p / 2) i % 3) = stNc p (stSecOf (p / 2) i % 3) -/ omega

theorem row_near {p i : ℕ} (hp : p < 2 * stEdges) (hi : i < tlDim (stLeg (p / 2))) (hx : x < stNc p (stSecOf (p / 2) i % 3) * stT) :
    |row p i x - stSc (stBlk p i) (stIdx p i) * stVal (stF (stAt (stBlk p i) (stIdx p i) + x))| ≤ (1689 + 2 * stSc (stBlk p i) (stIdx p i)) / 2 ^ 60 := by
  obtain ⟨a, b, c⟩ := state_ok hp hi
  --> a : stBlk p i < stBlocks;  b : stIdx p i < stD (stBlk p i / 2) + stR (stBlk p i / 2)
  --> c : stC (stBlk p i) = stNc p (stSecOf (p / 2) i % 3)
  exact ((abs_sub_le ..).trans (add_le_add (real_near a b (c ▸ hx)) (F_near a b (c ▸ hx)))).trans (by linarith)

end St
end

section -- Site.Split
/-! The halves, whose product is the dressed tensor. -/

namespace St
open Finset Prog Net
noncomputable section
variable [Prog]

def tm (key k l : ℕ) : ℕ := stTerm (64 * key + 4 * k + l)

def ker (key : ℕ) (a b c : ℕ → ℝ) (S : Finset ℕ) : ℝ :=
  ∑ k ∈ range (stCnt key), (-1) ^ tm key k 3 * ∑ t ∈ S, a (tm key k 0 * stT + t) * b (tm key k 1 * stT + t) * c (tm key k 2 * stT + t)

def entry (h i0 i1 i2 : ℕ) : ℝ := ker (stKey h (stSecOf (stPort h 0 / 2) i0 % 3) (stSecOf (stPort h 1 / 2) i1 % 3) (stSecOf (stPort h 2 / 2) i2 % 3))
  (row (stPort h 0) i0) (row (stPort h 1) i1) (row (stPort h 2) i2) (range stT)

def flow (g : ℕ) (a b : Charge) : Charge := if g = 0 then a + b else a - b

def half (h g l0 l1 l2 i0 i1 i2 : ℕ) : ℝ := if Q l2 i2 = flow g (Q l0 i0) (Q l1 i1) then entry h i0 i1 i2 else 0

variable {v m g lh lv lm Kh Nh Kv Nv : ℕ}

theorem Leg.sum_row (M : Leg m lm 2 v g) {q c d t u} (hq : q < 768) (hr : 0 < stR (stPair m q)) (hc : c < stNc (2 * m + 1) (q % 3))
    (hd : d < stNc (2 * m) (q % 3)) (ht : t < stT) (hu : u < stT) :
    ∑ i ∈ range (tlDim (stLeg m)) with stSecOf m i = q, row (2 * m + 1) i (c * stT + t) * row (2 * m) i (d * stT + u) = if t = u ∧ c = d then 1 else 0 := by
  obtain ⟨a, h⟩ := (ok_states m M.1).2 q hq
  --> a : stPair m q < stPairs
  --> h : ∀ j < stD (stPair m q) + stR (stPair m q), stFirst m q + j < tlDim (stLeg m) ∧ stSecOf m (stFirst m q + j) = q ∧ stType (stPair m q) = stInfo m 0 ∧ ∀ s < 2, stC (2 * stPair m q + s) = stNc (2 * m + s) (q % 3)
  obtain ⟨-, -, b, h⟩ := h 0 (by omega)
  --> b : stType (stPair m q) = stInfo m 0
  --> h : ∀ s < 2, stC (2 * stPair m q + s) = stNc (2 * m + s) (q % 3)
  have lt {s c t} (hs : s < 2) (hc : c < stNc (2 * m + s) (q % 3)) (ht : t < stT) : c * stT + t < stR (stPair m q) := by
    have := (ok_layout (2 * stPair m q + s) (by rw [stBlocks_]; omega)).2.2.1
    --> this : stType ((2 * stPair m q + s) / 2) < 2 ∨ stR ((2 * stPair m q + s) / 2) = stC (2 * stPair m q + s) * stT
    rw [h s hs, mul_comm 2, (div_mod hs).1] at this
    --> this : stType (stPair m q) < 2 ∨ stR (stPair m q) = stNc (2 * m + s) (q % 3) * stT
    rw [this.resolve_left (by omega)]; /-> ⊢ c * stT + t < stNc (2 * m + s) (q % 3) * stT -/ nlinarith
  have eq {s i x} (hs : s < 2) (hi : stSecOf m i = q) (hx : x < stR (stPair m q)) : row (2 * m + s) i x = J (stBlk (2 * m + s) i) (stIdx (2 * m + s) i) x := by
    simp [row, brow, base, (port hs).1, hi, show (2 * stPair m q + s) / 2 = stPair m q by omega, b, M.2.2.1, hx]
  refine .trans (sum_congr rfl fun i hi => ?_) ((sum_J M.1 hq (lt one_lt_two hc ht) (lt two_pos hd hu)).trans (if_congr ?_ rfl rfl))
  --> i : ℕ;  hi : i ∈ {i ∈ range (tlDim (stLeg m)) | stSecOf m i = q}
  --> ⊢ … = J (stBlk (2 * m + 1) i) (stIdx (2 * m + 1) i) (c * stT + t) * J (stBlk (2 * m + 0) i) (stIdx (2 * m + 0) i) (d * stT + u)
  · exact congr($(eq one_lt_two (mem_filter.1 hi).2 (lt one_lt_two hc ht)) * $(eq two_pos (mem_filter.1 hi).2 (lt two_pos hd hu)))
  --> ⊢ c * stT + t = d * stT + u ↔ t = u ∧ c = d
  · exact ⟨fun h => by simpa only [div_mod ht, div_mod hu] using And.intro congr($h % stT) congr($h / stT), fun h => by rw [h.1, h.2]⟩

theorem sum_ker {S : Finset ℕ} {x y : ℕ → ℕ → ℝ} {p q} (a b c d) (h : ∀ k < stCnt p, ∀ l < stCnt q, ∀ t < stT, ∀ u < stT,
    ∑ i ∈ S, x i (tm p k 2 * stT + t) * y i (tm q l 2 * stT + u) = if t = u ∧ tm p k 2 = tm q l 2 then 1 else 0) :
    ∑ i ∈ S, ker p a b (x i) (range stT) * ker q c d (y i) (range stT) = ∑ k ∈ range (stCnt p), ∑ l ∈ range (stCnt q),
      (if tm p k 2 = tm q l 2 then (-1) ^ tm p k 3 * (-1) ^ tm q l 3 else 0) *
        ∑ t ∈ range stT, a (tm p k 0 * stT + t) * c (tm q l 0 * stT + t) * b (tm p k 1 * stT + t) * d (tm q l 1 * stT + t) := by
  simp only [ker, mul_sum _ _ ((-1 : ℝ) ^ _), sum_mul_sum, ← mul_assoc _ (_ * _) (x _ _), ← mul_assoc _ (c _ * _), mul_mul_mul_comm _ (x _ _)]
  --> ⊢ ∑ x_1 ∈ S, ∑ x_2 ∈ range (stCnt p), ∑ x_3 ∈ range (stCnt q), ∑ x_4 ∈ range stT, ∑ x_5 ∈ range stT, (-1) ^ tm p x_2 3 * (a (tm p x_2 0 * stT + x_4) * b (tm p x_2 1 * stT + x_4)) * ((-1) ^ tm q x_3 3 * (c (tm q x_3 0 * stT + x_5) * d (tm q x_3 1 * stT + x_5))) * (x x_1 (tm p x_2 2 * stT + x_4) * y x_1 (tm q x_3 2 * stT + x_5)) = …
  refine sum_comm.trans (sum_congr rfl fun k hk => sum_comm.trans (sum_congr rfl fun l hl => sum_comm.trans (.trans (sum_congr rfl fun t ht => ?_) (mul_sum ..).symm)))
  --> k : ℕ;  hk : k ∈ range (stCnt p);  l : ℕ;  hl : l ∈ range (stCnt q);  t : ℕ;  ht : t ∈ range stT
  --> ⊢ ∑ x_1 ∈ S, ∑ x_2 ∈ range stT, (-1) ^ tm p k 3 * (a (tm p k 0 * stT + t) * b (tm p k 1 * stT + t)) * ((-1) ^ tm q l 3 * (c (tm q l 0 * stT + x_2) * d (tm q l 1 * stT + x_2))) * (x x_1 (tm p k 2 * stT + t) * y x_1 (tm q l 2 * stT + x_2)) = … * (… * d (tm q l 1 * stT + t))
  simp only [← mem_range] at h
  --> h : ∀ k ∈ range (stCnt p), ∀ l ∈ range (stCnt q), ∀ t ∈ range stT, ∀ u ∈ range stT, …
  rw [sum_comm, sum_congr rfl fun u hu => by rw [← mul_sum, h k hk l hl t ht u hu], sum_eq_single_of_mem t ht (by grind)]
  --> ⊢ (… * ((-1) ^ tm q l 3 * (c (tm q l 0 * stT + t) * d (tm q l 1 * stT + t))) * if t = t ∧ tm p k 2 = tm q l 2 then 1 else 0) = …
  simp only [true_and]; /-> ⊢ (… * if tm p k 2 = tm q l 2 then 1 else 0) = … -/ split <;> ring

theorem split (H : Leg 0 lh 0 Kh Nh) (V : Leg v lv 1 Kv Nv) (M : Leg m lm 2 v g) (w e : Fin (tlDim lh)) (s n : Fin (tlDim lv)) :
    dressed H.frame V.frame stLam w e s n =
      ∑ i : Fin (tlDim lm), half (2 * m) g lh lv lm w (if g = 0 then s else n).1 i * half (2 * m + 1) g lh lv lm e (if g = 0 then n else s).1 i := by
  obtain ⟨-, -, hg, hN, ports, cover, count⟩ := (ok_split.2 m M.1).resolve_left (not_not.2 M.2.2.1)
  --> hg : stInfo m 2 ≤ 1;  hN : stInfo 0 2 + stInfo (stInfo m 1) 2 ≤ 100
  --> ports : stPort (2 * m) 0 = 0 ∧ stPort (2 * m) 1 = 2 * stInfo m 1 + stInfo m 2 ∧ stPort (2 * m) 2 = 2 * m + 1 ∧ stPort (2 * m + 1) 0 = 1 ∧ stPort (2 * m + 1) 1 = 2 * stInfo m 1 + (1 - stInfo m 2) ∧ stPort (2 * m + 1) 2 = 2 * m
  --> cover : ∀ q < 768, q / 3 + q % 3 + (stInfo 0 2 + stInfo (stInfo m 1) 2) < 129 ∨ 129 + (stInfo 0 2 + stInfo (stInfo m 1) 2) < q / 3 + q % 3 ∨ 0 < stR (stPair m q)
  simp only [M.2.2.2, H.2.2.2, V.2.2.2] at hg hN ports cover count
  --> hg : g ≤ 1;  hN : Nh + Nv ≤ 100
  --> ports : stPort (2 * m) 0 = 0 ∧ stPort (2 * m) 1 = 2 * v + g ∧ stPort (2 * m) 2 = 2 * m + 1 ∧ stPort (2 * m + 1) 0 = 1 ∧ stPort (2 * m + 1) 1 = 2 * v + (1 - g) ∧ stPort (2 * m + 1) 2 = 2 * m
  --> cover : ∀ q < 768, q / 3 + q % 3 + (Nh + Nv) < 129 ∨ 129 + (Nh + Nv) < q / 3 + q % 3 ∨ 0 < stR (stPair m q)
  generalize ha : (if g = 0 then s else n) = a, hb : (if g = 0 then n else s) = b
  --> a b : Fin (tlDim lv);  ha : (if g = 0 then s else n) = a;  hb : (if g = 0 then n else s) = b
  --> ⊢ … = ∑ i, half (2 * m) g lh lv lm ↑w ↑a ↑i * half (2 * m + 1) g lh lv lm ↑e ↑b ↑i
  let p := stKey (2 * m) (stSecOf 0 w % 3) (stSecOf v a % 3)
  let q := stKey (2 * m + 1) (stSecOf 0 e % 3) (stSecOf v b % 3)
  let A (x : Σ _ : ℕ, ℕ × ℕ) := tm (p x.1) x.2.1
  let B (x : Σ _ : ℕ, ℕ × ℕ) := tm (q x.1) x.2.2
  rw [← sum_range fun i => half _ g lh lv lm w a i * half _ g lh lv lm e b i, dressed_eq H V (I := (range 3).sigma fun f => range (stCnt (p f)) ×ˢ range (stCnt (q f)))
    (γ := fun x => ↑(stLaw g (stSecOf 0 w % 3) (stSecOf v a % 3) x.1 * stLaw g (stSecOf 0 e % 3) (stSecOf v b % 3) x.1) *
      if A x 2 = B x 2 then (-1) ^ A x 3 * (-1) ^ B x 3 else 0)
    (cw := (A · 0)) (ce := (B · 0)) (cs := fun x => if g = 0 then A x 1 else B x 1) (cn := fun x => if g = 0 then B x 1 else A x 1)]
  swap
  · intro _ h0 _ h1 _ h2 _ h3 _ h4 _ h5 _ h6 _ h7 x y z t _ h8 _ h9
    --> h0 : w1✝ < 2;  h1 : w2✝ < 2;  h2 : e1✝ < 2;  h3 : e2✝ < 2;  h4 : s1✝ < 2;  h5 : s2✝ < 2;  h6 : n1✝ < 2
    --> h7 : n2✝ < 2;  x : stSecOf 0 ↑w % 3 = 1 + w1✝ - w2✝;  y : stSecOf 0 ↑e % 3 = 1 + e1✝ - e2✝
    --> z : stSecOf v ↑s % 3 = 1 + s1✝ - s2✝;  t : stSecOf v ↑n % 3 = 1 + n1✝ - n2✝;  h8 : u✝ < 2
    --> h9 : v✝ < 2  ⊢ (long)
    obtain ⟨k, hk, rfl, rfl, rfl, rfl, rfl, rfl, rfl, rfl, rfl, rfl⟩ := bits ⟨h0, h1, h2, h3, h4, h5, h6, h7, h8, h9⟩
    --> k : ℕ;  hk : k < 1024;  h0 : k / 1 % 2 < 2;  h1 : k / 2 % 2 < 2
    --> x : stSecOf 0 ↑w % 3 = 1 + k / 1 % 2 - k / 2 % 2;  h2 : k / 4 % 2 < 2;  h3 : k / 8 % 2 < 2
    --> y : stSecOf 0 ↑e % 3 = 1 + k / 4 % 2 - k / 8 % 2;  h4 : k / 16 % 2 < 2;  h5 : k / 32 % 2 < 2
    --> z : stSecOf v ↑s % 3 = 1 + k / 16 % 2 - k / 32 % 2;  h6 : k / 64 % 2 < 2;  h7 : k / 128 % 2 < 2
    --> t : stSecOf v ↑n % 3 = 1 + k / 64 % 2 - k / 128 % 2;  h8 : k / 256 % 2 < 2;  h9 : k / 512 % 2 < 2
    --> ⊢ (long)
    rw [← count k hk, ← x, ← y, ← z, ← t, stCount_]
    simp only [sum_sigma, sum_product, M.2.2.2, Nat.cast_ite, Nat.cast_one, Nat.cast_zero, ↓← mul_assoc (G := ℝ), mul_boole]
    subst ha hb
    obtain rfl | rfl := Nat.le_one_iff_eq_zero_or_eq_one.1 hg <;> rfl
  clear count
  have fw := H.flux_le two_pos w.2
  --> fw : |flux (Q lh ↑w)| ≤ ↑Nh  ⊢ (long)
  have fa := V.flux_le one_lt_two a.2
  --> fa : |flux (Q lv ↑a)| ≤ ↑Nv  ⊢ (long)
  have : Q lh w + Q lv s = Q lv n + Q lh e ↔ flow g (Q lh e) (Q lv b) = flow g (Q lh w) (Q lv a) := by
    subst ha hb; simp only [flow]; /-> fa : |flux (Q lv ↑(if g = 0 then s else n))| ≤ ↑Nv  ⊢ … ↔ (if g = 0 then Q lh ↑e + Q lv ↑(if g = 0 then n else s) else Q lh ↑e - Q lv ↑(if g = 0 then n else s)) = if g = 0 then Q lh ↑w + Q lv ↑(if g = 0 then s else n) else Q lh ↑w - Q lv ↑(if g = 0 then s else n) -/ split <;> constructor <;> intro h <;> linear_combination -h
  simp only [this, half, ite_zero_mul_ite_zero, sum_sigma, sum_product]
  by_cases c : flow g (Q lh e) (Q lv b) = flow g (Q lh w) (Q lv a)
  swap; /-> c : ¬flow g (Q lh ↑e) (Q lv ↑b) = flow g (Q lh ↑w) (Q lv ↑a)  ⊢ (long) -/ · rw [if_neg c, sum_eq_zero fun i _ => if_neg fun h => c (h.2.symm.trans h.1)]
  --> c : flow g (Q lh ↑e) (Q lv ↑b) = flow g (Q lh ↑w) (Q lv ↑a)  ⊢ (long)
  rw [if_pos c, ← sum_filter, ← sum_fiberwise_of_maps_to (s := filter _ _) (g := (stSecOf m · % 3)) fun i _ => mem_range.2 (Nat.mod_lt _ three_pos)]
  refine sum_congr rfl fun f hf => ?_
  --> f : ℕ;  hf : f ∈ range 3  ⊢ (long)
  obtain rfl := H.2.1
  --> H : Leg 0 (stLeg 0) 0 Kh Nh;  w e : Fin (tlDim (stLeg 0));  fw : |flux (Q (stLeg 0) ↑w)| ≤ ↑Nh
  --> this : Q (stLeg 0) ↑w + Q lv ↑s = Q lv ↑n + Q (stLeg 0) ↑e ↔ flow g (Q (stLeg 0) ↑e) (Q lv ↑b) = flow g (Q (stLeg 0) ↑w) (Q lv ↑a)
  --> c : flow g (Q (stLeg 0) ↑e) (Q lv ↑b) = flow g (Q (stLeg 0) ↑w) (Q lv ↑a)  ⊢ (long)
  obtain rfl := V.2.1
  --> V : Leg v (stLeg v) 1 Kv Nv;  s n a b : Fin (tlDim (stLeg v));  fa : |flux (Q (stLeg v) ↑a)| ≤ ↑Nv
  --> this : Q (stLeg 0) ↑w + Q (stLeg v) ↑s = Q (stLeg v) ↑n + Q (stLeg 0) ↑e ↔ flow g (Q (stLeg 0) ↑e) (Q (stLeg v) ↑b) = flow g (Q (stLeg 0) ↑w) (Q (stLeg v) ↑a)
  --> c : flow g (Q (stLeg 0) ↑e) (Q (stLeg v) ↑b) = flow g (Q (stLeg 0) ↑w) (Q (stLeg v) ↑a)  ⊢ (long)
  obtain rfl := M.2.1
  --> M : Leg m (stLeg m) 2 v g  ⊢ (long)
  simp only [filter_filter, c, and_self]
  rw [filter_congr fun i hi => by rw [Q_eq M.1 (mem_range.1 hi)]]
  simp only [Q_eq H.1 (Fin.is_lt _), Q_eq V.1 (Fin.is_lt _), flow, abs_le, mem_range] at c fw fa hf ⊢
  --> c : (if g = 0 then secQ (stSecOf 0 ↑e) + secQ (stSecOf v ↑b) else secQ (stSecOf 0 ↑e) - secQ (stSecOf v ↑b)) = if g = 0 then secQ (stSecOf 0 ↑w) + secQ (stSecOf v ↑a) else secQ (stSecOf 0 ↑w) - secQ (stSecOf v ↑a)
  --> fw : -↑Nh ≤ flux (secQ (stSecOf 0 ↑w)) ∧ flux (secQ (stSecOf 0 ↑w)) ≤ ↑Nh
  --> fa : -↑Nv ≤ flux (secQ (stSecOf v ↑a)) ∧ flux (secQ (stSecOf v ↑a)) ≤ ↑Nv;  hf : f < 3  ⊢ (long)
  simp only [secQ, Prod.mk_add_mk, Prod.mk_sub_mk, Prod.ext_iff, apply_ite Prod.fst, apply_ite Prod.snd, flux] at c fw fa ⊢
  --> fw : -↑Nh ≤ ↑(stSecOf 0 ↑w) / 3 - 128 + (↑(stSecOf 0 ↑w) % 3 - 1) ∧ ↑(stSecOf 0 ↑w) / 3 - 128 + (↑(stSecOf 0 ↑w) % 3 - 1) ≤ ↑Nh
  --> fa : -↑Nv ≤ ↑(stSecOf v ↑a) / 3 - 128 + (↑(stSecOf v ↑a) % 3 - 1) ∧ ↑(stSecOf v ↑a) / 3 - 128 + (↑(stSecOf v ↑a) % 3 - 1) ≤ ↑Nv
  --> ⊢ (long)
  generalize law : stLaw g _ _ f * stLaw g _ _ f = z
  --> z : ℕ
  --> law : stLaw g (stSecOf 0 ↑w % 3) (stSecOf v ↑a % 3) f * stLaw g (stSecOf 0 ↑e % 3) (stSecOf v ↑b % 3) f = z
  --> ⊢ (long)
  simp only [stLaw_, ite_zero_mul_ite_zero] at law
  --> law : (if (if g = 0 then stSecOf 0 ↑w % 3 + stSecOf v ↑a % 3 = f + 1 else stSecOf 0 ↑w % 3 + 1 = f + stSecOf v ↑a % 3) ∧ if g = 0 then stSecOf 0 ↑e % 3 + stSecOf v ↑b % 3 = f + 1 else stSecOf 0 ↑e % 3 + 1 = f + stSecOf v ↑b % 3 then 1 * 1 else 0) = z
  --> ⊢ (long)
  obtain ⟨law, rfl⟩ | ⟨law, rfl⟩ := (ite_eq_iff.1 law).symm
  --> law✝ : ¬((if g = 0 then stSecOf 0 ↑w % 3 + stSecOf v ↑a % 3 = f + 1 else stSecOf 0 ↑w % 3 + 1 = f + stSecOf v ↑a % 3) ∧ if g = 0 then stSecOf 0 ↑e % 3 + stSecOf v ↑b % 3 = f + 1 else stSecOf 0 ↑e % 3 + 1 = f + stSecOf v ↑b % 3)
  --> law : (if (if g = 0 then stSecOf 0 ↑w % 3 + stSecOf v ↑a % 3 = f + 1 else stSecOf 0 ↑w % 3 + 1 = f + stSecOf v ↑a % 3) ∧ if g = 0 then stSecOf 0 ↑e % 3 + stSecOf v ↑b % 3 = f + 1 else stSecOf 0 ↑e % 3 + 1 = f + stSecOf v ↑b % 3 then 1 * 1 else 0) = 0
  --> ⊢ (long)
  · rw [filter_false_of_mem fun i _ => by clear * - law c; split_ifs at * <;> omega]; simp
  --> law✝ : (if g = 0 then stSecOf 0 ↑w % 3 + stSecOf v ↑a % 3 = f + 1 else stSecOf 0 ↑w % 3 + 1 = f + stSecOf v ↑a % 3) ∧ if g = 0 then stSecOf 0 ↑e % 3 + stSecOf v ↑b % 3 = f + 1 else stSecOf 0 ↑e % 3 + 1 = f + stSecOf v ↑b % 3
  --> law : (if (if g = 0 then stSecOf 0 ↑w % 3 + stSecOf v ↑a % 3 = f + 1 else stSecOf 0 ↑w % 3 + 1 = f + stSecOf v ↑a % 3) ∧ if g = 0 then stSecOf 0 ↑e % 3 + stSecOf v ↑b % 3 = f + 1 else stSecOf 0 ↑e % 3 + 1 = f + stSecOf v ↑b % 3 then 1 * 1 else 0) = 1 * 1
  --> ⊢ (long)
  obtain ⟨r, hr, rfl⟩ : ∃ r : ℕ, r / 3 + (if g = 0 then 128 else stSecOf v a / 3) = stSecOf 0 w / 3 + (if g = 0 then stSecOf v a / 3 else 128) ∧ r % 3 = f :=
    ⟨3 * (stSecOf 0 w / 3 + (if g = 0 then stSecOf v a / 3 else 128) - if g = 0 then 128 else stSecOf v a / 3) + f, by clear * - fw fa hf hN; /-> ⊢ (((3 * ((stSecOf 0 ↑w / 3 + if g = 0 then stSecOf v ↑a / 3 else 128) - if g = 0 then 128 else stSecOf v ↑a / 3) + f) / 3 + if g = 0 then 128 else stSecOf v ↑a / 3) = stSecOf 0 ↑w / 3 + if g = 0 then stSecOf v ↑a / 3 else 128) ∧ (3 * ((stSecOf 0 ↑w / 3 + if g = 0 then stSecOf v ↑a / 3 else 128) - if g = 0 then 128 else stSecOf v ↑a / 3) + f) % 3 = f -/ split <;> omega⟩
  obtain ⟨hq, x, y⟩ : r < 768 ∧ ¬r / 3 + r % 3 + (Nh + Nv) < 129 ∧ ¬129 + (Nh + Nv) < r / 3 + r % 3 := by clear * - fw fa hr hN law; split_ifs at * <;> omega
  rw [filter_congr (q := (stSecOf m · = r)) fun i _ => by clear * - law hr; /-> i : ℕ  ⊢ ((↑(stSecOf m i) / 3 - 128 = if g = 0 then ↑(stSecOf 0 ↑w) / 3 - 128 + (↑(stSecOf v ↑a) / 3 - 128) else ↑(stSecOf 0 ↑w) / 3 - 128 - (↑(stSecOf v ↑a) / 3 - 128)) ∧ ↑(stSecOf m i) % 3 - 1 = if g = 0 then ↑(stSecOf 0 ↑w) % 3 - 1 + (↑(stSecOf v ↑a) % 3 - 1) else ↑(stSecOf 0 ↑w) % 3 - 1 - (↑(stSecOf v ↑a) % 3 - 1)) ∧ stSecOf m i % 3 = r % 3 ↔ stSecOf m i = r -/ split_ifs at * <;> omega]
  rw [sum_congr (s₁ := filter _ _) rfl fun i hi => by rw [entry, entry, ports.2.2.1, ports.2.2.2.2.2, Nat.mul_add_div two_pos, Nat.mul_div_right _ two_pos,
    show m + 1 / 2 = m from rfl, (mem_filter.1 hi).2]]
  simp only [ports, show (2 * v + g) / 2 = v ∧ (2 * v + (1 - g)) / 2 = v by clear * - hg; omega, Nat.reduceDiv]
  have lt {h x y k} (hh : h ≤ 2 * m + 1) hk := ((ok_terms h (by clear * - hh M; omega)).2.2.2 _ (Nat.mod_lt x three_pos) _ (Nat.mod_lt y three_pos) _ hf k hk).2.2.2
  --> lt : ∀ {h x y k : ℕ}, h ≤ 2 * m + 1 → k < stCnt (stKey h (x % 3) (y % 3) (r % 3)) → stTerm (64 * stKey h (x % 3) (y % 3) (r % 3) + 4 * k + 2) < stNc (stPort h 2) (r % 3)
  --> ⊢ (long)
  rw [sum_ker _ _ _ _ fun k hk l hl t ht u hu => M.sum_row hq (((cover r hq).resolve_left x).resolve_left y)
    ((lt (Nat.le_succ _) hk).trans_eq (by simp only [ports])) ((lt le_rfl hl).trans_eq (by simp only [ports])) ht hu]
  simp only [Nat.cast_one, one_mul]
  congr! 4; subst ha hb
  --> a✝² : x✝ ∈ range stT
  --> fa : -↑Nv ≤ ↑(stSecOf v ↑(if g = 0 then s else n)) / 3 - 128 + (↑(stSecOf v ↑(if g = 0 then s else n)) % 3 - 1) ∧ ↑(stSecOf v ↑(if g = 0 then s else n)) / 3 - 128 + (↑(stSecOf v ↑(if g = 0 then s else n)) % 3 - 1) ≤ ↑Nv
  --> hr : (r / 3 + if g = 0 then 128 else stSecOf v ↑(if g = 0 then s else n) / 3) = stSecOf 0 ↑w / 3 + if g = 0 then stSecOf v ↑(if g = 0 then s else n) / 3 else 128
  --> a✝¹ : x✝² ∈ range (stCnt (stKey (2 * m) (stSecOf 0 ↑w % 3) (stSecOf v ↑(if g = 0 then s else n) % 3) (r % 3)))
  --> a✝ : x✝¹ ∈ range (stCnt (stKey (2 * m + 1) (stSecOf 0 ↑e % 3) (stSecOf v ↑(if g = 0 then n else s) % 3) (r % 3)))
  --> this : … ↔ flow g (Q (stLeg 0) ↑e) (Q (stLeg v) ↑(if g = 0 then n else s)) = flow g (Q (stLeg 0) ↑w) (Q (stLeg v) ↑(if g = 0 then s else n))
  --> law✝ : (if g = 0 then stSecOf 0 ↑w % 3 + stSecOf v ↑(if g = 0 then s else n) % 3 = r % 3 + 1 else stSecOf 0 ↑w % 3 + 1 = r % 3 + stSecOf v ↑(if g = 0 then s else n) % 3) ∧ if g = 0 then stSecOf 0 ↑e % 3 + stSecOf v ↑(if g = 0 then n else s) % 3 = r % 3 + 1 else stSecOf 0 ↑e % 3 + 1 = r % 3 + stSecOf v ↑(if g = 0 then n else s) % 3
  --> law : (if (if g = 0 then stSecOf 0 ↑w % 3 + stSecOf v ↑(if g = 0 then s else n) % 3 = r % 3 + 1 else stSecOf 0 ↑w % 3 + 1 = r % 3 + stSecOf v ↑(if g = 0 then s else n) % 3) ∧ if g = 0 then stSecOf 0 ↑e % 3 + stSecOf v ↑(if g = 0 then n else s) % 3 = r % 3 + 1 else stSecOf 0 ↑e % 3 + 1 = r % 3 + stSecOf v ↑(if g = 0 then n else s) % 3 then 1 * 1 else 0) = 1 * 1
  --> ⊢ (long)
  obtain rfl | rfl := Nat.le_one_iff_eq_zero_or_eq_one.1 hg
  --> hg : 0 ≤ 1
  --> ports : stPort (2 * m) 0 = 0 ∧ stPort (2 * m) 1 = 2 * v + 0 ∧ stPort (2 * m) 2 = 2 * m + 1 ∧ stPort (2 * m + 1) 0 = 1 ∧ stPort (2 * m + 1) 1 = 2 * v + (1 - 0) ∧ stPort (2 * m + 1) 2 = 2 * m
  --> M : Leg m (stLeg m) 2 v 0
  --> fa : -↑Nv ≤ ↑(stSecOf v ↑(if 0 = 0 then s else n)) / 3 - 128 + (↑(stSecOf v ↑(if 0 = 0 then s else n)) % 3 - 1) ∧ ↑(stSecOf v ↑(if 0 = 0 then s else n)) / 3 - 128 + (↑(stSecOf v ↑(if 0 = 0 then s else n)) % 3 - 1) ≤ ↑Nv
  --> hr : (r / 3 + if 0 = 0 then 128 else stSecOf v ↑(if 0 = 0 then s else n) / 3) = stSecOf 0 ↑w / 3 + if 0 = 0 then stSecOf v ↑(if 0 = 0 then s else n) / 3 else 128
  --> a✝¹ : x✝² ∈ range (stCnt (stKey (2 * m) (stSecOf 0 ↑w % 3) (stSecOf v ↑(if 0 = 0 then s else n) % 3) (r % 3)))
  --> a✝ : x✝¹ ∈ range (stCnt (stKey (2 * m + 1) (stSecOf 0 ↑e % 3) (stSecOf v ↑(if 0 = 0 then n else s) % 3) (r % 3)))
  --> this : … ↔ flow 0 (Q (stLeg 0) ↑e) (Q (stLeg v) ↑(if 0 = 0 then n else s)) = flow 0 (Q (stLeg 0) ↑w) (Q (stLeg v) ↑(if 0 = 0 then s else n))
  --> law✝ : (if 0 = 0 then stSecOf 0 ↑w % 3 + stSecOf v ↑(if 0 = 0 then s else n) % 3 = r % 3 + 1 else stSecOf 0 ↑w % 3 + 1 = r % 3 + stSecOf v ↑(if 0 = 0 then s else n) % 3) ∧ if 0 = 0 then stSecOf 0 ↑e % 3 + stSecOf v ↑(if 0 = 0 then n else s) % 3 = r % 3 + 1 else stSecOf 0 ↑e % 3 + 1 = r % 3 + stSecOf v ↑(if 0 = 0 then n else s) % 3
  --> law : (if (if 0 = 0 then stSecOf 0 ↑w % 3 + stSecOf v ↑(if 0 = 0 then s else n) % 3 = r % 3 + 1 else stSecOf 0 ↑w % 3 + 1 = r % 3 + stSecOf v ↑(if 0 = 0 then s else n) % 3) ∧ if 0 = 0 then stSecOf 0 ↑e % 3 + stSecOf v ↑(if 0 = 0 then n else s) % 3 = r % 3 + 1 else stSecOf 0 ↑e % 3 + 1 = r % 3 + stSecOf v ↑(if 0 = 0 then n else s) % 3 then 1 * 1 else 0) = 1 * 1
  --> ⊢ (long)
  exacts [rfl, mul_right_comm ..]

end
end St
end

section -- Site.Kernel
/-! The rounding error of one entry. -/

namespace St
open Finset Prog
noncomputable section

def quick (m : ℕ → ℕ → ℕ) (x y z s : ℕ) : ℕ := 288230376151711744 + m (m x y) z / 64 * ((x + y + z + (s + 1)) % 2 * 2) - m (m x y) z / 64

theorem MulOk.near {m e} (h : MulOk m e) {x y z : ℕ} {a b c : ℝ} (s) (hx : x / 2 ^ 60 ≤ a ∧ a ≤ 5 / 2) (hy : y / 2 ^ 60 ≤ b ∧ b ≤ 5 / 2)
    (hz : z / 2 ^ 60 ≤ c ∧ c ≤ 5 / 2) :
    |64 * (quick m x y z s - 2 ^ 58) - (-1) ^ (x + y + z + s) * (x * y * z / 2 ^ 120 : ℝ)| ≤ e * (a ^ 2 + b ^ 2 + c ^ 2) + (e + 2) * c + 66 := by
  obtain ⟨⟨p, q⟩, r, t⟩ := And.intro (h x y) (h (m x y) z)
  --> p : m x y * 2 ^ 60 ≤ x * y;  q : x * y ≤ (m x y + 2) * 2 ^ 60 + e * (x + y)
  --> r : m (m x y) z * 2 ^ 60 ≤ m x y * z;  t : m x y * z ≤ (m (m x y) z + 2) * 2 ^ 60 + e * (m x y + z)
  have o := Nat.mul_le_mul_right e p
  --> o : m x y * 2 ^ 60 * e ≤ x * y * e
  have p := Nat.mul_le_mul_right z p
  --> p : m x y * 2 ^ 60 * z ≤ x * y * z
  have q := Nat.mul_le_mul_right z q
  --> q : x * y * z ≤ ((m x y + 2) * 2 ^ 60 + e * (x + y)) * z
  unfold quick
  --> ⊢ |64 * (↑(288230376151711744 + m (m x y) z / 64 * ((x + y + z + (s + 1)) % 2 * 2) - m (m x y) z / 64) - 2 ^ 58) - …| ≤ …
  generalize m (m x y) z = w at *
  --> w : ℕ;  r : w * 2 ^ 60 ≤ m x y * z;  t : m x y * z ≤ (w + 2) * 2 ^ 60 + e * (m x y + z)
  --> ⊢ |64 * (↑(288230376151711744 + w / 64 * ((x + y + z + (s + 1)) % 2 * 2) - w / 64) - 2 ^ 58) - …| ≤ …
  obtain ⟨u, v⟩ : 64 * (w / 64) ≤ w ∧ w ≤ 64 * (w / 64) + 64 := by clear * -; omega
  generalize w / 64 = k at *
  --> k : ℕ;  u : 64 * k ≤ w;  v : w ≤ 64 * k + 64
  --> ⊢ |64 * (↑(288230376151711744 + k * ((x + y + z + (s + 1)) % 2 * 2) - k) - 2 ^ 58) - …| ≤ …
  rify at o p q r t u v
  --> o : ↑(m x y) * 2 ^ 60 * ↑e ≤ ↑x * ↑y * ↑e;  p : ↑(m x y) * 2 ^ 60 * ↑z ≤ ↑x * ↑y * ↑z
  --> q : ↑x * ↑y * ↑z ≤ ((↑(m x y) + 2) * 2 ^ 60 + ↑e * (↑x + ↑y)) * ↑z;  r : ↑w * 2 ^ 60 ≤ ↑(m x y) * ↑z
  --> t : ↑(m x y) * ↑z ≤ (↑w + 2) * 2 ^ 60 + ↑e * (↑(m x y) + ↑z);  u : 64 * ↑k ≤ ↑w
  --> v : ↑w ≤ 64 * ↑k + 64
  have ha : 0 ≤ a := le_trans (by positivity) hx.1
  have hb : 0 ≤ b := le_trans (by positivity) hy.1
  have : x / 2 ^ 60 * (y / 2 ^ 60) * (z / 2 ^ 60) ≤ (16 : ℝ) := by grw [hz.1.trans hz.2, hy.1.trans hy.2, hx.1.trans hx.2]; /-> ⊢ 5 / 2 * (5 / 2) * (5 / 2) ≤ 16 -/ norm_num
  have hk : k ≤ 288230376151711744 := by rify; /-> ⊢ ↑k ≤ 288230376151711744 -/ linarith
  trans |64 * k - x * y * z / (2 : ℝ) ^ 120|
  --> ⊢ … ≤ |64 * ↑k - ↑x * ↑y * ↑z / 2 ^ 120|
  · rw [neg_one_pow_eq_pow_mod_two, ← add_assoc, Nat.add_mod _ 1]
    --> ⊢ |64 * (↑(288230376151711744 + k * (((x + y + z + s) % 2 + 1 % 2) % 2 * 2) - k) - 2 ^ 58) - (-1) ^ ((x + y + z + s) % 2) * (↑x * ↑y * ↑z / 2 ^ 120)| ≤ |64 * ↑k - ↑x * ↑y * ↑z / 2 ^ 120|
    refine (abs_eq_abs.2 ((Nat.mod_two_eq_zero_or_one (x + y + z + s)).imp ?_ ?_)).le <;> intro h <;> push_cast [h, Nat.le_add_right_of_le hk, hk] <;> ring
  --> ⊢ |64 * ↑k - ↑x * ↑y * ↑z / 2 ^ 120| ≤ ↑e * (a ^ 2 + b ^ 2 + c ^ 2) + (↑e + 2) * c + 66
  have : e * (x / 2 ^ 60 * (y / 2 ^ 60) + (x / 2 ^ 60 + y / 2 ^ 60 + 1) * (z / 2 ^ 60)) ≤ e * (a ^ 2 + b ^ 2 + c ^ 2 + c) := by
    grw [hx.1, hy.1, hz.1]; gcongr 1; /-> ⊢ a * b + (a + b + 1) * c ≤ a ^ 2 + b ^ 2 + c ^ 2 + c -/ linarith only [sq_nonneg (a - b), sq_nonneg (b - c), sq_nonneg (a - c)]
  rw [abs_of_nonpos] <;> linarith [hz.1]

def maj (x : ℕ) : ℝ := ↑(x / 1073741824 + 2) / 2 ^ 30

theorem le_maj (x : ℕ) : x / 2 ^ 60 + 1 / 2 ^ 30 ≤ maj x := by
  have : x + 2 ^ 30 ≤ (2 : ℝ) ^ 30 * ↑(x / 1073741824 + 2) := by norm_cast; /-> ⊢ x + 2 ^ 30 ≤ 2 ^ 30 * (x / 1073741824 + 2) -/ omega
  unfold maj; /-> ⊢ ↑x / 2 ^ 60 + 1 / 2 ^ 30 ≤ ↑(x / 1073741824 + 2) / 2 ^ 30 -/ linarith

variable [Prog]

theorem squares_eq (p w n : ℕ) : ∑ k ∈ range n, maj (stF (p + k * w)) ^ 2 = stSquares p w n / 2 ^ 60 := by
  simp only [stSquares_, Nat.cast_sum, Nat.cast_mul, sum_div, maj]; congr! 1; /-> a✝ : x✝ ∈ range n  ⊢ (↑(stF (p + x✝ * w) / 1073741824 + 2) / 2 ^ 30) ^ 2 = ↑(stF (p + x✝ * w) / 1073741824 + 2) * ↑(stF (p + x✝ * w) / 1073741824 + 2) / 2 ^ 60 -/ ring

def spread (x y s r : ℕ) : ℝ := ↑(coarse x y / 2147483648) * (↑(stZ (2 * r + (x + y + s) % 2) / 8589934592) - 1073741824)

theorem spread_near {x y r : ℕ} {a b c : ℝ} (s) (hx : x / 2 ^ 60 ≤ a) (hy : y / 2 ^ 60 ≤ b) (hz : stF r / 2 ^ 60 ≤ c ∧ c ≤ 5 / 2) :
    |8 * spread x y s r - (-1) ^ (x + y + stF r + s) * (x * y * stF r / 2 ^ 120)| ≤ 5 * 2 ^ 29 * (a ^ 2 + b ^ 2 + c ^ 2 + c) := by
  have : 2 * stF r ≤ 2 ^ 63 := by rify; /-> ⊢ 2 * ↑(stF r) ≤ 2 ^ 63 -/ linarith [hz.1, hz.2]
  have h : |2 ^ 32 * (↑(stZ (2 * r + (x + y + s) % 2) / 8589934592) - 2 ^ 30) - (-1 : ℤ) ^ (x + y + stF r + s) * stF r| ≤ 2 ^ 32 := by
    simp only [stZ_, show (2 * r + (x + y + s) % 2) / 2 = r by omega, neg_one_pow_eq_ite, Nat.even_iff, abs_le]
    split_ifs <;> omega
  grw [← hx, ← hy, ← hz.1, spread]
  --> ⊢ |8 * (↑(coarse x y / 2147483648) * (↑(stZ (2 * r + (x + y + s) % 2) / 8589934592) - 1073741824)) - …| ≤ 5 * 2 ^ 29 * ((↑x / 2 ^ 60) ^ 2 + (↑y / 2 ^ 60) ^ 2 + (↑(stF r) / 2 ^ 60) ^ 2 + ↑(stF r) / 2 ^ 60)
  obtain ⟨⟨p, q⟩, u, v⟩ := And.intro (mulOk.1 x y) (And.intro (Nat.mul_div_le (coarse x y) 2147483648) (Nat.lt_mul_div_succ (coarse x y) (b := 2147483648) (by simp)).le)
  --> p : coarse x y * 2 ^ 60 ≤ x * y;  q : x * y ≤ (coarse x y + 2) * 2 ^ 60 + 2 ^ 30 * (x + y)
  --> u : 2147483648 * (coarse x y / 2147483648) ≤ coarse x y
  --> v : coarse x y ≤ 2147483648 * (coarse x y / 2147483648 + 1)
  generalize coarse x y / _ = k, stZ _ / _ = w, stF r = z at *
  --> k w z : ℕ;  hz : ↑z / 2 ^ 60 ≤ c ∧ c ≤ 5 / 2;  this : 2 * z ≤ 2 ^ 63
  --> h : |2 ^ 32 * (↑w - 2 ^ 30) - (-1) ^ (x + y + z + s) * ↑z| ≤ 2 ^ 32;  u : 2147483648 * k ≤ coarse x y
  --> v : coarse x y ≤ 2147483648 * (k + 1)
  --> ⊢ |8 * (↑k * (↑w - 1073741824)) - (-1) ^ (x + y + z + s) * (↑x * ↑y * ↑z / 2 ^ 120)| ≤ 5 * 2 ^ 29 * (… + (↑z / 2 ^ 60) ^ 2 + ↑z / 2 ^ 60)
  have f := @Nat.mul_le_mul_right
  --> f : ∀ {n m : ℕ} (k : ℕ), n ≤ m → n * k ≤ m * k
  obtain ⟨p, q, u, v, o⟩ := And.intro (f z p) (And.intro (f z q) (And.intro (f z u) (And.intro (f z v) ((f _ u).trans p))))
  --> p : coarse x y * 2 ^ 60 * z ≤ x * y * z
  --> q : x * y * z ≤ ((coarse x y + 2) * 2 ^ 60 + 2 ^ 30 * (x + y)) * z
  --> u : 2147483648 * k * z ≤ coarse x y * z;  v : coarse x y * z ≤ 2147483648 * (k + 1) * z
  --> o : 2147483648 * k * 2 ^ 60 ≤ x * y
  rify at p q u v o h
  --> p : ↑(coarse x y) * 2 ^ 60 * ↑z ≤ ↑x * ↑y * ↑z
  --> q : ↑x * ↑y * ↑z ≤ ((↑(coarse x y) + 2) * 2 ^ 60 + 2 ^ 30 * (↑x + ↑y)) * ↑z
  --> u : 2147483648 * ↑k * ↑z ≤ ↑(coarse x y) * ↑z;  v : ↑(coarse x y) * ↑z ≤ 2147483648 * (↑k + 1) * ↑z
  --> o : 2147483648 * ↑k * 2 ^ 60 ≤ ↑x * ↑y
  replace h := (abs_le.1 h).imp (mul_le_mul_of_nonneg_left · k.cast_nonneg) (mul_le_mul_of_nonneg_left · k.cast_nonneg)
  --> h : ↑k * -2 ^ 32 ≤ ↑k * (2 ^ 32 * (↑w - 2 ^ 30) - (-1) ^ (x + y + z + s) * ↑z) ∧ ↑k * (2 ^ 32 * (↑w - 2 ^ 30) - (-1) ^ (x + y + z + s) * ↑z) ≤ ↑k * 2 ^ 32
  have : (0 : ℝ) ≤ 4 * (x - y) ^ 2 + (x - z) ^ 2 + (y - z) ^ 2 + 3 * z ^ 2 := by positivity
  have i : (0 : ℝ) ≤ (x + y) * z := by positivity
  obtain e | e := neg_one_pow_eq_or ℝ (x + y + z + s) <;> rw [e] at h ⊢ <;> refine abs_le.2 ⟨?_, ?_⟩ <;>
    linarith only [p, q, u, v, o, h.1, h.2, this, i, z.cast_nonneg (α := ℝ)]

def rough (key p0 p1 p2 n : ℕ) : ℕ := ⌊|∑ k ∈ range (stCnt key), ∑ t ∈ range n,
  spread (stF (p0 + tm key k 0 * stT + t)) (stF (p1 + tm key k 1 * stT + t)) (tm key k 3) (p2 + tm key k 2 * stT + t)|⌋₊ / 2147483648

theorem strip_eq {key n : ℕ} (h : ∀ k < stCnt key, ∀ t < n, tm key k 2 * stT + t < 256) (p0 p1 p2 w m) :
    stStrip key p0 p1 p2 w m n = ∑ i ∈ range m, rough key p0 p1 (p2 + i * w) n ^ 2 := by
  have flat (c) (f : ℕ → ℝ) : ∑ m ∈ range (c * n), f m = ∑ k ∈ range c, ∑ t ∈ range n, f (k * n + t) := by
    induction c <;> simp [add_mul, sum_range_add, *]
  have d {x y : ℕ} {z : ℝ} (e : x - y = z) : x - y + (y - x) = ⌊|z|⌋₊ := by
    rw [← Nat.floor_natCast (R := ℝ) (_ + _), ← e]; congr 1; /-> ⊢ ↑(x - y + (y - x)) = |↑x - ↑y| -/ obtain h | h := le_total x y <;> simp [h, abs_of_nonneg, abs_of_nonpos]
  simp only [stStrip_, rough, ← sq]
  congr! 3 with i; apply d
  --> i : ℕ;  a✝ : i ∈ range m  ⊢ (long)
  simp only [mul_sum, Nat.cast_sum, ← sum_sub_distrib, flat]
  refine sum_congr rfl fun k hk => sum_congr rfl fun t ht => ?_
  --> k : ℕ;  hk : k ∈ range (stCnt key);  t : ℕ;  ht : t ∈ range n  ⊢ (long)
  rw [mem_range] at hk ht
  --> hk : k < stCnt key;  ht : t < n  ⊢ (long)
  have this {j} (h : j < 256) (u s p : ℕ) : (u * 4294967296 + (2 * j + s % 2)) / 4294967296 = u ∧
    4 * p / 2 + (u * 4294967296 + (2 * j + s % 2)) % 4294967296 = 2 * (p + j) + s % 2 := by omega
  have := this (h k hk t ht)
  --> this : ∀ (u s p : ℕ), (u * 4294967296 + (2 * (tm key k 2 * stT + t) + s % 2)) / 4294967296 = u ∧ 4 * p / 2 + (u * 4294967296 + (2 * (tm key k 2 * stT + t) + s % 2)) % 4294967296 = 2 * (p + (tm key k 2 * stT + t)) + s % 2
  --> ⊢ (long)
  simp only [(Nat.div_mod_unique ht.pos).2 ⟨show t + n * k = k * n + t by ring, ht⟩, spread, tm, coarse] at this ⊢
  --> this : ∀ (u s p : ℕ), (u * 4294967296 + (2 * (stTerm (64 * key + 4 * k + 2) * stT + t) + s % 2)) / 4294967296 = u ∧ 4 * p / 2 + (u * 4294967296 + (2 * (stTerm (64 * key + 4 * k + 2) * stT + t) + s % 2)) % 4294967296 = 2 * (p + (stTerm (64 * key + 4 * k + 2) * stT + t)) + s % 2
  --> ⊢ (long)
  rw [(this _ _ 0).1, (this ..).2, ← add_assoc _ _ t]; push_cast; ring

structure Seq (a : ℕ → ℝ) (p : ℕ) : Prop where
  near : ∀ t < stT, |a t - stVal (stF (p + t))| ≤ 1700 / 2 ^ 60
  sq : ∑ t ∈ range stT, maj (stF (p + t)) ^ 2 ≤ 25 / 4

namespace Seq
variable {a b c : ℕ → ℝ} {p q r t n : ℕ} (A : Seq a p) (B : Seq b q) (C : Seq c r)
include A

theorem le (ht : t < stT) : |a t| + 1 / 2 ^ 31 ≤ maj (stF (p + t)) ∧ stF (p + t) / 2 ^ 60 ≤ maj (stF (p + t)) ∧ maj (stF (p + t)) ≤ 5 / 2 := by
  have := abs_val _ ▸ (abs_sub_abs_le_abs_sub ..).trans (A.near t ht)
  --> this : |a t| - ↑(stF (p + t)) / 2 ^ 60 ≤ 1700 / 2 ^ 60
  have := le_maj (stF (p + t))
  --> this : ↑(stF (p + t)) / 2 ^ 60 + 1 / 2 ^ 30 ≤ maj (stF (p + t))
  have := (single_le_sum (fun _ _ => sq_nonneg _) (mem_range.2 ht)).trans A.sq
  --> this : maj (stF (p + t)) ^ 2 ≤ 25 / 4
  exact ⟨by linarith, by linarith, by nlinarith only [this]⟩

theorem le' (ht : t < stT) : |a t| ≤ maj (stF (p + t)) := by linarith [(A.le ht).1]

include B C
theorem sum_le {f : ℕ → ℝ} (hn : n ≤ stT) (α δ γ : ℝ)
    (h : ∀ t < stT, |f t| ≤ α * (maj (stF (p + t)) ^ 2 + maj (stF (q + t)) ^ 2 + maj (stF (r + t)) ^ 2) + δ * maj (stF (r + t)) + γ)
    (_ : 0 ≤ α := by positivity) (_ : 0 ≤ δ := by positivity) (_ : 0 ≤ γ := by positivity) : |∑ t ∈ range n, f t| ≤ 75 / 4 * α + 20 * δ + 62 * γ := by
  have this (x) : maj x ≤ 3 / 2 * maj x ^ 2 + 1 / 6 := by linarith [sq_nonneg (maj x - 1 / 3)]
  grw [abs_sum_le_sum_abs, hn, sum_le_sum fun t ht => (h t (mem_range.1 ht)).trans (add_le_add_three le_rfl (mul_le_mul_of_nonneg_left (this _) ‹_›) le_rfl)]
  --> ⊢ ∑ i ∈ range stT, (α * (maj (stF (p + i)) ^ 2 + maj (stF (q + i)) ^ 2 + maj (stF (r + i)) ^ 2) + δ * (3 / 2 * maj (stF (r + i)) ^ 2 + 1 / 6) + γ) ≤ 75 / 4 * α + 20 * δ + 62 * γ
  simp only [sum_add_distrib, ← mul_sum, sum_const, card_range, nsmul_eq_mul]
  --> ⊢ α * (∑ x ∈ range stT, maj (stF (p + x)) ^ 2 + ∑ x ∈ range stT, maj (stF (q + x)) ^ 2 + ∑ x ∈ range stT, maj (stF (r + x)) ^ 2) + δ * (3 / 2 * ∑ x ∈ range stT, maj (stF (r + x)) ^ 2 + ↑stT * (1 / 6)) + ↑stT * γ ≤ 75 / 4 * α + 20 * δ + 62 * γ
  grw [A.sq, B.sq, C.sq, stT_, ok_sizes.1]; norm_num; /-> ⊢ α * (75 / 4) + δ * (473 / 24) ≤ 75 / 4 * α + 20 * δ -/ linarith

theorem mul (ht : t < stT) {x y z ε : ℝ} (hx : |a t - x| ≤ ε) (hy : |b t - y| ≤ ε) (hz : |c t - z| ≤ ε) (h : ε ≤ 1 / 2 ^ 31) :
    |a t * b t * c t - x * y * z| ≤ ε * (maj (stF (p + t)) ^ 2 + maj (stF (q + t)) ^ 2 + maj (stF (r + t)) ^ 2) := by
  have le {a p x} (A : Seq a p) (hx : |a t - x| ≤ ε) : |x| ≤ maj (stF (p + t)) := by linarith [(A.le ht).1, (abs_le.1 (abs_abs_sub_abs_le (a t) x)).1]
  have := (abs_nonneg _).trans hx
  --> this : 0 ≤ ε
  have := (abs_nonneg _).trans (A.le' ht)
  --> this : 0 ≤ maj (stF (p + t))
  have := (abs_nonneg _).trans (B.le' ht)
  --> this : 0 ≤ maj (stF (q + t))
  rw [show a t * b t * c t - x * y * z = (a t - x) * b t * c t + x * (b t - y) * c t + x * y * (c t - z) by ring]
  --> ⊢ |(a t - x) * b t * c t + x * (b t - y) * c t + x * y * (c t - z)| ≤ …
  grw [abs_add_three]; simp only [abs_mul]; grw [hx, le A hx, hy, le B hy, B.le' ht, hz, C.le' ht]
  --> ⊢ ε * maj (stF (q + t)) * maj (stF (r + t)) + maj (stF (p + t)) * ε * maj (stF (r + t)) + maj (stF (p + t)) * maj (stF (q + t)) * ε ≤ …
  generalize maj (stF (p + t)) = u, maj (stF (q + t)) = v, maj (stF (r + t)) = w
  --> u v w : ℝ  ⊢ ε * v * w + u * ε * w + u * v * ε ≤ ε * (u ^ 2 + v ^ 2 + w ^ 2)
  linarith [show 0 ≤ ε * ((u - v) ^ 2 + (v - w) ^ 2 + (w - u) ^ 2) by positivity]

theorem bound (hn : n ≤ stT) : |∑ t ∈ range n, a t * b t * c t| ≤ 125 / 8 := by
  refine (sum_le A B C hn (5 / 6) 0 0 fun t ht => ?_).trans (by norm_num)
  --> t : ℕ;  ht : t < stT
  --> ⊢ |a t * b t * c t| ≤ 5 / 6 * (maj (stF (p + t)) ^ 2 + maj (stF (q + t)) ^ 2 + maj (stF (r + t)) ^ 2) + 0 * maj (stF (r + t)) + 0
  have this {a p} (A : Seq a p) (x y : ℝ) := add_le_add (mul_le_mul_of_nonneg_left ((A.le' ht).trans (A.le ht).2.2)
    (show 0 ≤ 4 / 5 * |x| * |y| by positivity)) (sq_nonneg (|x| - |y|))
  --> this : ∀ {a : ℕ → ℝ} {p : ℕ}, Seq a p → ∀ (x y : ℝ), 4 / 5 * |x| * |y| * |a t| + 0 ≤ 4 / 5 * |x| * |y| * (5 / 2) + (|x| - |y|) ^ 2
  grw [abs_mul, abs_mul, ← A.le' ht, ← B.le' ht, ← C.le' ht]
  --> ⊢ |a t| * |b t| * |c t| ≤ 5 / 6 * (|a t| ^ 2 + |b t| ^ 2 + |c t| ^ 2) + 0 * |c t| + 0
  linarith [this A (b t) (c t), this B (a t) (c t), this C (a t) (b t)]

theorem fast (hn : n ≤ stT) {m e} (h : MulOk m e) (s : ℕ) : |↑((∑ t ∈ range n, quick m (stF (p + t)) (stF (q + t)) (stF (r + t)) s) / 16) - n * 2 ^ 54 -
    2 ^ 50 * ((-1) ^ s * ∑ t ∈ range n, a t * b t * c t)| ≤ (39 : ℝ) * e / 1024 + 37 := by
  have := sum_le A B C hn (f := fun t => 64 * (quick m (stF (p + t)) (stF (q + t)) (stF (r + t)) s - 2 ^ 58) - 2 ^ 60 * (-1) ^ s * (a t * b t * c t))
    (e + 1700) (e + 2) 66 fun t ht => by
      --> t : ℕ;  ht : t < stT
      --> ⊢ |64 * (↑(quick m (stF (p + t)) (stF (q + t)) (stF (r + t)) s) - 2 ^ 58) - 2 ^ 60 * (-1) ^ s * (a t * b t * c t)| ≤ (↑e + 1700) * (maj (stF (p + t)) ^ 2 + maj (stF (q + t)) ^ 2 + maj (stF (r + t)) ^ 2) + (↑e + 2) * maj (stF (r + t)) + 66
      have u := mul A B C ht (A.near t ht) (B.near t ht) (C.near t ht) (by norm_num)
      --> u : |a t * b t * c t - stVal (stF (p + t)) * stVal (stF (q + t)) * stVal (stF (r + t))| ≤ 1700 / 2 ^ 60 * (maj (stF (p + t)) ^ 2 + maj (stF (q + t)) ^ 2 + maj (stF (r + t)) ^ 2)
      have v := h.near s (A.le ht).2 (B.le ht).2 (C.le ht).2
      --> v : |64 * (↑(quick m (stF (p + t)) (stF (q + t)) (stF (r + t)) s) - 2 ^ 58) - (-1) ^ (stF (p + t) + stF (q + t) + stF (r + t) + s) * (↑(stF (p + t)) * ↑(stF (q + t)) * ↑(stF (r + t)) / 2 ^ 120)| ≤ ↑e * (maj (stF (p + t)) ^ 2 + maj (stF (q + t)) ^ 2 + maj (stF (r + t)) ^ 2) + (↑e + 2) * maj (stF (r + t)) + 66
      simp only [val_eq, pow_add (-1 : ℝ), abs_le] at u v ⊢
      --> ⊢ -(… + 66) ≤ 64 * (↑(quick m (stF (p + t)) (stF (q + t)) (stF (r + t)) s) - 2 ^ 58) - 2 ^ 60 * (-1) ^ s * (a t * b t * c t) ∧ 64 * (↑(quick m (stF (p + t)) (stF (q + t)) (stF (r + t)) s) - 2 ^ 58) - 2 ^ 60 * (-1) ^ s * (a t * b t * c t) ≤ (↑e + 1700) * (maj (stF (p + t)) ^ 2 + maj (stF (q + t)) ^ 2 + maj (stF (r + t)) ^ 2) + (↑e + 2) * maj (stF (r + t)) + 66
      obtain k | k := neg_one_pow_eq_or ℝ s <;> rw [k] at v ⊢ <;> constructor <;> linarith only [u.1, u.2, v.1, v.2]
  --> this : |∑ t ∈ range n, (64 * (↑(quick m (stF (p + t)) (stF (q + t)) (stF (r + t)) s) - 2 ^ 58) - 2 ^ 60 * (-1) ^ s * (a t * b t * c t))| ≤ 75 / 4 * (↑e + 1700) + 20 * (↑e + 2) + 62 * 66
  simp only [sum_sub_distrib, ← mul_sum, ← Nat.cast_sum, sum_const, card_range, nsmul_eq_mul, abs_le] at this ⊢
  --> this : -(… + 62 * 66) ≤ 64 * (↑(∑ x ∈ range n, quick m (stF (p + x)) (stF (q + x)) (stF (r + x)) s) - ↑n * 2 ^ 58) - 2 ^ 60 * (-1) ^ s * ∑ i ∈ range n, a i * b i * c i ∧ 64 * (↑(∑ x ∈ range n, quick m (stF (p + x)) (stF (q + x)) (stF (r + x)) s) - ↑n * 2 ^ 58) - 2 ^ 60 * (-1) ^ s * ∑ i ∈ range n, a i * b i * c i ≤ 75 / 4 * (↑e + 1700) + 20 * (↑e + 2) + 62 * 66
  --> ⊢ -(39 * ↑e / 1024 + 37) ≤ … ∧ ↑((∑ t ∈ range n, quick m (stF (p + t)) (stF (q + t)) (stF (r + t)) s) / 16) - ↑n * 2 ^ 54 - 2 ^ 50 * ((-1) ^ s * ∑ t ∈ range n, a t * b t * c t) ≤ 39 * ↑e / 1024 + 37
  generalize ∑ t ∈ range n, quick m _ _ _ s = w at *
  --> w : ℕ;  this : … ≤ 64 * (↑w - ↑n * 2 ^ 58) - … ∧ 64 * (↑w - ↑n * 2 ^ 58) - … ≤ …
  --> ⊢ -(39 * ↑e / 1024 + 37) ≤ ↑(w / 16) - ↑n * 2 ^ 54 - … ∧ ↑(w / 16) - ↑n * 2 ^ 54 - … ≤ 39 * ↑e / 1024 + 37
  obtain ⟨u, v⟩ : 16 * (w / 16) ≤ w ∧ w ≤ 16 * (w / 16) + 16 := by omega
  generalize w / 16 = k at *
  --> k : ℕ;  u : 16 * k ≤ w;  v : w ≤ 16 * k + 16
  --> ⊢ -(39 * ↑e / 1024 + 37) ≤ ↑k - ↑n * 2 ^ 54 - … ∧ ↑k - ↑n * 2 ^ 54 - … ≤ 39 * ↑e / 1024 + 37
  rify at u v; /-> u : 16 * ↑k ≤ ↑w;  v : ↑w ≤ 16 * ↑k + 16 -/ constructor <;> linarith [this.1, this.2, e.cast_nonneg (α := ℝ)]

theorem strip (hn : n ≤ stT) (s : ℕ) :
    |∑ t ∈ range n, (8 * spread (stF (p + t)) (stF (q + t)) s (r + t) - 2 ^ 60 * ((-1) ^ s * (a t * b t * c t)))| ≤ 97 * 2 ^ 30 := by
  refine (sum_le A B C hn (5 * 2 ^ 29 + 1700) (5 * 2 ^ 29) 0 fun t ht => ?_).trans (by norm_num)
  --> t : ℕ;  ht : t < stT
  --> ⊢ |… - …| ≤ (5 * 2 ^ 29 + 1700) * (maj (stF (p + t)) ^ 2 + maj (stF (q + t)) ^ 2 + maj (stF (r + t)) ^ 2) + 5 * 2 ^ 29 * maj (stF (r + t)) + 0
  have u := mul A B C ht (A.near t ht) (B.near t ht) (C.near t ht) (by norm_num)
  --> u : |a t * b t * c t - stVal (stF (p + t)) * stVal (stF (q + t)) * stVal (stF (r + t))| ≤ 1700 / 2 ^ 60 * (maj (stF (p + t)) ^ 2 + maj (stF (q + t)) ^ 2 + maj (stF (r + t)) ^ 2)
  have v := spread_near s (A.le ht).2.1 (B.le ht).2.1 (C.le ht).2
  --> v : |8 * spread (stF (p + t)) (stF (q + t)) s (r + t) - (-1) ^ (stF (p + t) + stF (q + t) + stF (r + t) + s) * (↑(stF (p + t)) * ↑(stF (q + t)) * ↑(stF (r + t)) / 2 ^ 120)| ≤ 5 * 2 ^ 29 * (maj (stF (p + t)) ^ 2 + maj (stF (q + t)) ^ 2 + maj (stF (r + t)) ^ 2 + maj (stF (r + t)))
  simp only [val_eq, pow_add (-1 : ℝ), abs_le] at u v ⊢
  --> ⊢ -(… + 0) ≤ 8 * spread (stF (p + t)) (stF (q + t)) s (r + t) - 2 ^ 60 * ((-1) ^ s * (a t * b t * c t)) ∧ 8 * spread (stF (p + t)) (stF (q + t)) s (r + t) - 2 ^ 60 * ((-1) ^ s * (a t * b t * c t)) ≤ (5 * 2 ^ 29 + 1700) * (maj (stF (p + t)) ^ 2 + maj (stF (q + t)) ^ 2 + maj (stF (r + t)) ^ 2) + 5 * 2 ^ 29 * maj (stF (r + t)) + 0
  obtain k | k := neg_one_pow_eq_or ℝ s <;> rw [k] at v ⊢ <;> constructor <;> linarith only [u.1, u.2, v.1, v.2]

end Seq

def urow (b j x : ℕ) : ℝ := brow b j x / stSc b j

theorem urow_seq {b j c} (hb : b < stBlocks) (hj : j < stD (b / 2) + stR (b / 2)) (hc : c < stC b) : Seq (fun t => urow b j (c * stT + t)) (stAt b j + c * stT) where
  near t ht := by
    --> ⊢ |urow b j (c * stT + t) - stVal (stF (stAt b j + c * stT + t))| ≤ 1700 / 2 ^ 60
    have : (1 : ℝ) ≤ stSc b j := mod_cast (ok_rows b hb j hj).1
    have lt : c * stT + t < stC b * stT := by nlinarith only [hc, ht]
    rw [urow, div_sub' (by positivity), abs_div, Nat.abs_cast, div_le_iff₀ (by positivity), add_assoc]
    --> ⊢ |brow b j (c * stT + t) - ↑(stSc b j) * stVal (stF (stAt b j + (c * stT + t)))| ≤ 1700 / 2 ^ 60 * ↑(stSc b j)
    exact ((abs_sub_le ..).trans (add_le_add (real_near hb hj lt) (F_near hb hj lt))).trans (by linarith)
  sq := by
    --> ⊢ ∑ t ∈ range stT, maj (stF (stAt b j + c * stT + t)) ^ 2 ≤ 25 / 4
    have := (ok_rows b hb j hj).2 _ hc
    --> this : stSquares (stAt b j + c * stT) 1 stT ≤ 7205759403792793600
    have h := squares_eq (stAt b j + c * stT) 1 stT
    --> h : ∑ k ∈ range stT, maj (stF (stAt b j + c * stT + k * 1)) ^ 2 = ↑(stSquares (stAt b j + c * stT) 1 stT) / 2 ^ 60
    simp only [mul_one] at h; rify at this; /-> h : ∑ x ∈ range stT, maj (stF (stAt b j + c * stT + x)) ^ 2 = ↑(stSquares (stAt b j + c * stT) 1 stT) / 2 ^ 60;  this : ↑(stSquares (stAt b j + c * stT) 1 stT) ≤ 7205759403792793600 -/ linarith

structure RowOk (key l b j : ℕ) : Prop where
  hb : b < stBlocks
  hj : j < stD (b / 2) + stR (b / 2)
  hc : ∀ k < stCnt key, stCnt key ≤ 16 ∧ tm key k l < stC b

namespace RowOk
variable {key l b j b1 j1 b2 j2 k t n : ℕ}

theorem pos (A : RowOk key l b j) : (1 : ℝ) ≤ stSc b j := mod_cast (ok_rows b A.hb j A.hj).1

theorem cnt (A : RowOk key l b j) : stCnt key ≤ 16 := by have := A.hc 0; /-> this : 0 < stCnt key → stCnt key ≤ 16 ∧ tm key 0 l < stC b -/ omega

theorem lt (A : RowOk key l b j) (hk : k < stCnt key) (ht : t < stT) : tm key k l * stT + t < stC b * stT := by nlinarith [(A.hc k hk).2]

theorem seq (A : RowOk key l b j) (hk : k < stCnt key) : Seq (fun t => urow b j (tm key k l * stT + t)) (stAt b j + tm key k l * stT) :=
  urow_seq A.hb A.hj (A.hc k hk).2

theorem real (A : RowOk key l b j) (hj : j < stExact b) (hk : k < stCnt key) (ht : t < stT) :
    |urow b j (tm key k l * stT + t) - stReal (stXo b + j) (tm key k l * stT + t) / stSc b j| ≤ 1 / 2 ^ 120 := by
  simp only [stReal_, (ok_layout b A.hb).2.2.2.2.1 j hj, if_pos (A.lt hk ht), urow, Nat.add_sub_cancel_left, ← sub_div, abs_div, Nat.abs_cast]
  --> ⊢ |brow b j (tm key k l * stT + t) - stReal0 b j (tm key k l * stT + t)| / ↑(stSc b j) ≤ 1 / 2 ^ 120
  exact (div_le_self (abs_nonneg _) A.pos).trans (real_near A.hb A.hj (A.lt hk ht))

omit [Prog] in
theorem sum_le {f : ℕ → ℝ} {c : ℝ} (h : ∀ k < n, |f k| ≤ c) : |∑ k ∈ range n, f k| ≤ n * c := by
  grw [abs_sum_le_sum_abs, sum_le_card_nsmul _ _ c (by simpa)]; simp

variable (A : RowOk key 0 b j) (B : RowOk key 1 b1 j1) (C : RowOk key 2 b2 j2) (hn : n ≤ stT)
include A B C

theorem unscale (x y z : ℕ → ℝ) (S) : ker key x y z S = ↑(stSc b j * stSc b1 j1 * stSc b2 j2) * ker key (x · / stSc b j) (y · / stSc b1 j1) (z · / stSc b2 j2) S := by
  have := A.pos; have := B.pos; have := C.pos
  --> this✝¹ : 1 ≤ ↑(stSc b j);  this✝ : 1 ≤ ↑(stSc b1 j1);  this : 1 ≤ ↑(stSc b2 j2)
  simp only [ker, mul_sum]; congr! 2; push_cast; /-> a✝¹ : x✝¹ ∈ range (stCnt key);  a✝ : x✝ ∈ S  ⊢ (-1) ^ tm key x✝¹ 3 * (x (tm key x✝¹ 0 * stT + x✝) * y (tm key x✝¹ 1 * stT + x✝) * z (tm key x✝¹ 2 * stT + x✝)) = ↑(stSc b j) * ↑(stSc b1 j1) * ↑(stSc b2 j2) * ((-1) ^ tm key x✝¹ 3 * (x (tm key x✝¹ 0 * stT + x✝) / ↑(stSc b j) * (y (tm key x✝¹ 1 * stT + x✝) / ↑(stSc b1 j1)) * (z (tm key x✝¹ 2 * stT + x✝) / ↑(stSc b2 j2)))) -/ field_simp

include hn
theorem bound : |ker key (urow b j) (urow b1 j1) (urow b2 j2) (range n)| ≤ 250 := by
  refine (sum_le (c := 125 / 8) fun k hk => ?_).trans (by grw [A.cnt]; /-> ⊢ ↑16 * (125 / 8) ≤ 250 -/ norm_num)
  --> k : ℕ;  hk : k < stCnt key
  --> ⊢ |(-1) ^ tm key k 3 * ∑ t ∈ range n, urow b j (tm key k 0 * stT + t) * urow b1 j1 (tm key k 1 * stT + t) * urow b2 j2 (tm key k 2 * stT + t)| ≤ 125 / 8
  simpa using Seq.bound (A.seq hk) (B.seq hk) (C.seq hk) hn

theorem fast (mode : ℕ) : |stFast mode key (stAt b j) (stAt b1 j1) (stAt b2 j2) n - 2 ^ 58 - 2 ^ 50 * ker key (urow b j) (urow b1 j1) (urow b2 j2) (range n)| ≤
    (↑(stCnt key * if mode = 0 then 41943040 else 40) : ℝ) := by
  have h {m e} (h : MulOk m e) := sum_le fun k hk => Seq.fast (A.seq hk) (B.seq hk) (C.seq hk) hn h (tm key k 3)
  simp only [sum_sub_distrib, sum_const, card_range, nsmul_eq_mul, ← Nat.cast_sum, ← mul_sum _ _ ((2 : ℝ) ^ 50), ← ker.eq_1] at h
  --> h : ∀ {m : ℕ → ℕ → ℕ} {e : ℕ}, MulOk m e → |↑(∑ x ∈ range (stCnt key), (∑ t ∈ range n, quick m (stF (stAt b j + tm key x 0 * stT + t)) (stF (stAt b1 j1 + tm key x 1 * stT + t)) (stF (stAt b2 j2 + tm key x 2 * stT + t)) (tm key x 3)) / 16) - ↑(stCnt key) * (↑n * 2 ^ 54) - 2 ^ 50 * ker key (urow b j) (urow b1 j1) (urow b2 j2) (range n)| ≤ ↑(stCnt key) * (39 * ↑e / 1024 + 37)
  have u := (abs_le.1 (bound A B C hn)).1
  --> u : -250 ≤ ker key (urow b j) (urow b1 j1) (urow b2 j2) (range n)
  generalize ker key _ _ _ _ = K at *
  --> K : ℝ;  h : ∀ {m : ℕ → ℕ → ℕ} {e : ℕ}, MulOk m e → |… - 2 ^ 50 * K| ≤ …;  u : -250 ≤ K
  --> ⊢ |… - 2 ^ 50 * K| ≤ …
  have this {x d : ℕ} {c : ℝ} (h : |x - stCnt key * (n * 2 ^ 54) - 2 ^ 50 * K| ≤ stCnt key * c) (hc : c ≤ d ∧ d ≤ 2 ^ 30) :
      |↑(x + 288230376151711744 - stCnt key * n * 18014398509481984) - 2 ^ 58 - 2 ^ 50 * K| ≤ (↑(stCnt key * d) : ℝ) := by
    rw [Nat.cast_sub]
    --> ⊢ |↑(x + 288230376151711744) - ↑(stCnt key * n * 18014398509481984) - 2 ^ 58 - 2 ^ 50 * K| ≤ ↑(stCnt key * d)
    · push_cast; grw [← hc.1, ← h]; /-> ⊢ |↑x + 288230376151711744 - ↑(stCnt key) * ↑n * 18014398509481984 - 2 ^ 58 - 2 ^ 50 * K| ≤ |↑x - ↑(stCnt key) * (↑n * 2 ^ 54) - 2 ^ 50 * K| -/ exact le_of_eq (by ring_nf)
    --> ⊢ stCnt key * n * 18014398509481984 ≤ x + 288230376151711744
    · have : stCnt key * c ≤ 2 ^ 34 := by grw [hc.1, hc.2, A.cnt]; /-> ⊢ ↑16 * ↑(2 ^ 30) ≤ 2 ^ 34 -/ norm_num
      rify; /-> ⊢ ↑(stCnt key) * ↑n * 18014398509481984 ≤ ↑x + 288230376151711744 -/ linarith [(abs_le.1 h).1]
  have a := this (d := 41943040) (h mulOk.1) (by norm_num)
  --> a : |↑(∑ x ∈ range (stCnt key), (∑ t ∈ range n, quick coarse (stF (stAt b j + tm key x 0 * stT + t)) (stF (stAt b1 j1 + tm key x 1 * stT + t)) (stF (stAt b2 j2 + tm key x 2 * stT + t)) (tm key x 3)) / 16 + 288230376151711744 - stCnt key * n * 18014398509481984) - 2 ^ 58 - 2 ^ 50 * K| ≤ ↑(stCnt key * 41943040)
  have b := this (d := 40) (h mulOk.2) (by norm_num)
  --> A : RowOk key 0 b✝ j
  --> h : ∀ {m : ℕ → ℕ → ℕ} {e : ℕ}, MulOk m e → |↑(∑ x ∈ range (stCnt key), (∑ t ∈ range n, quick m (stF (stAt b✝ j + tm key x 0 * stT + t)) … … (tm key x 3)) / 16) - ↑(stCnt key) * (↑n * 2 ^ 54) - 2 ^ 50 * K| ≤ …
  --> a : |↑(∑ x ∈ range (stCnt key), (∑ t ∈ range n, quick coarse (stF (stAt b✝ j + tm key x 0 * stT + t)) … … (tm key x 3)) / 16 + 288230376151711744 - stCnt key * n * 18014398509481984) - 2 ^ 58 - 2 ^ 50 * K| ≤ ↑(stCnt key * 41943040)
  --> b : |↑(∑ x ∈ range (stCnt key), (∑ t ∈ range n, quick fine (stF (stAt b✝ j + tm key x 0 * stT + t)) (stF (stAt b1 j1 + tm key x 1 * stT + t)) (stF (stAt b2 j2 + tm key x 2 * stT + t)) (tm key x 3)) / 16 + 288230376151711744 - stCnt key * n * 18014398509481984) - 2 ^ 58 - 2 ^ 50 * K| ≤ ↑(stCnt key * 40)
  --> ⊢ |↑(stFast mode key (stAt b✝ j) (stAt b1 j1) (stAt b2 j2) n) - 2 ^ 58 - 2 ^ 50 * K| ≤ …
  simp only [quick, fine, coarse, tm] at a b
  by_cases c : mode = 0 <;> simp only [stFast_, stCoarse_, stFine_, c, reduceIte, a, b]

theorem strip : |ker key (urow b j) (urow b1 j1) (urow b2 j2) (range n)| ≤
    (16 * rough key (stAt b j) (stAt b1 j1) (stAt b2 j2) n + stCnt key * 120) / (2 : ℝ) ^ 30 := by
  obtain c | c : stCnt key = 0 ∨ 1 ≤ stCnt key := Nat.eq_zero_or_pos _
  · simp [ker, c]; /-> ⊢ 0 ≤ 16 * ↑(rough key (stAt b j) (stAt b1 j1) (stAt b2 j2) n) / 2 ^ 30 -/ positivity
  have h := sum_le fun k hk => Seq.strip (A.seq hk) (B.seq hk) (C.seq hk) hn (tm key k 3)
  --> h : |∑ k ∈ range (stCnt key), ∑ t ∈ range n, (8 * spread (stF (stAt b j + tm key k 0 * stT + t)) (stF (stAt b1 j1 + tm key k 1 * stT + t)) (tm key k 3) (stAt b2 j2 + tm key k 2 * stT + t) - 2 ^ 60 * ((-1) ^ tm key k 3 * (urow b j (tm key k 0 * stT + t) * urow b1 j1 (tm key k 1 * stT + t) * urow b2 j2 (tm key k 2 * stT + t))))| ≤ ↑(stCnt key) * (97 * 2 ^ 30)
  simp only [sum_sub_distrib, ← mul_sum, ← ker.eq_1] at h
  --> h : |8 * ∑ i ∈ range (stCnt key), ∑ i_1 ∈ range n, spread (stF (stAt b j + tm key i 0 * stT + i_1)) (stF (stAt b1 j1 + tm key i 1 * stT + i_1)) (tm key i 3) (stAt b2 j2 + tm key i 2 * stT + i_1) - 2 ^ 60 * ker key (urow b j) (urow b1 j1) (urow b2 j2) (range n)| ≤ ↑(stCnt key) * (97 * 2 ^ 30)
  unfold rough
  --> ⊢ … ≤ (16 * ↑(⌊|∑ k ∈ range (stCnt key), ∑ t ∈ range n, spread (stF (stAt b j + tm key k 0 * stT + t)) (stF (stAt b1 j1 + tm key k 1 * stT + t)) (tm key k 3) (stAt b2 j2 + tm key k 2 * stT + t)|⌋₊ / 2147483648) + ↑(stCnt key) * 120) / 2 ^ 30
  generalize ker key _ _ _ _ = K, ∑ k ∈ range (stCnt key), ∑ t ∈ range n, spread _ _ _ _ = x at *
  --> K x : ℝ;  h : |8 * x - 2 ^ 60 * K| ≤ ↑(stCnt key) * (97 * 2 ^ 30)
  --> ⊢ |K| ≤ (16 * ↑(⌊|x|⌋₊ / 2147483648) + ↑(stCnt key) * 120) / 2 ^ 30
  have : ⌊|x|⌋₊ + 1 ≤ 2147483648 * (_ + 1) := Nat.lt_mul_div_succ _ (by simp)
  --> this : ⌊|x|⌋₊ + 1 ≤ 2147483648 * (⌊|x|⌋₊ / 2147483648 + 1)
  generalize ⌊|x|⌋₊ / _ = k at *
  --> k : ℕ;  this : ⌊|x|⌋₊ + 1 ≤ 2147483648 * (k + 1)  ⊢ |K| ≤ (16 * ↑k + ↑(stCnt key) * 120) / 2 ^ 30
  rify at this c; rw [abs_le] at *; /-> h : -(↑(stCnt key) * (97 * 2 ^ 30)) ≤ 8 * x - 2 ^ 60 * K ∧ 8 * x - 2 ^ 60 * K ≤ ↑(stCnt key) * (97 * 2 ^ 30);  this : ↑⌊|x|⌋₊ + 1 ≤ 2147483648 * (↑k + 1);  c : 1 ≤ ↑(stCnt key)  ⊢ -((16 * ↑k + ↑(stCnt key) * 120) / 2 ^ 30) ≤ K ∧ K ≤ (16 * ↑k + ↑(stCnt key) * 120) / 2 ^ 30 -/ constructor <;> linarith [h.1, h.2, le_abs_self x, neg_abs_le x, Nat.lt_floor_add_one |x|]

theorem slow (h : j < stExact b ∧ j1 < stExact b1 ∧ j2 < stExact b2) : ∃ K, stSlow key (stXo b + j) (stXo b1 + j1) (stXo b2 + j2) n =
    ↑(stSc b j * stSc b1 j1 * stSc b2 j2) * K ∧ |ker key (urow b j) (urow b1 j1) (urow b2 j2) (range n) - K| ≤ 1 / 2 ^ 100 := by
  refine ⟨_, (stSlow_ ..).trans (unscale A B C (stReal _) (stReal _) (stReal _) _), ?_⟩
  --> ⊢ |… - ker key (fun x => stReal (stXo b + j) x / ↑(stSc b j)) (fun x => stReal (stXo b1 + j1) x / ↑(stSc b1 j1)) (fun x => stReal (stXo b2 + j2) x / ↑(stSc b2 j2)) (range n)| ≤ 1 / 2 ^ 100
  simp only [ker, ← sum_sub_distrib, ← mul_sub]
  --> ⊢ |∑ x ∈ range (stCnt key), (-1) ^ tm key x 3 * ∑ x_1 ∈ range n, (urow b j (tm key x 0 * stT + x_1) * urow b1 j1 (tm key x 1 * stT + x_1) * urow b2 j2 (tm key x 2 * stT + x_1) - stReal (stXo b + j) (tm key x 0 * stT + x_1) / ↑(stSc b j) * (stReal (stXo b1 + j1) (tm key x 1 * stT + x_1) / ↑(stSc b1 j1)) * (stReal (stXo b2 + j2) (tm key x 2 * stT + x_1) / ↑(stSc b2 j2)))| ≤ 1 / 2 ^ 100
  refine (sum_le (c := 75 / 4 * (1 / 2 ^ 120) + 20 * 0 + 62 * 0) fun k hk => ?_).trans (by grw [A.cnt]; /-> ⊢ ↑16 * (75 / 4 * (1 / 2 ^ 120) + 20 * 0 + 62 * 0) ≤ 1 / 2 ^ 100 -/ norm_num)
  --> k : ℕ;  hk : k < stCnt key
  --> ⊢ |(-1) ^ tm key k 3 * ∑ x ∈ range n, (urow b j (tm key k 0 * stT + x) * urow b1 j1 (tm key k 1 * stT + x) * urow b2 j2 (tm key k 2 * stT + x) - stReal (stXo b + j) (tm key k 0 * stT + x) / ↑(stSc b j) * (stReal (stXo b1 + j1) (tm key k 1 * stT + x) / ↑(stSc b1 j1)) * (stReal (stXo b2 + j2) (tm key k 2 * stT + x) / ↑(stSc b2 j2)))| ≤ 75 / 4 * (1 / 2 ^ 120) + 20 * 0 + 62 * 0
  rw [abs_mul, abs_neg_one_pow, one_mul]
  --> ⊢ |∑ x ∈ range n, (urow b j (tm key k 0 * stT + x) * urow b1 j1 (tm key k 1 * stT + x) * urow b2 j2 (tm key k 2 * stT + x) - stReal (stXo b + j) (tm key k 0 * stT + x) / ↑(stSc b j) * (stReal (stXo b1 + j1) (tm key k 1 * stT + x) / ↑(stSc b1 j1)) * (stReal (stXo b2 + j2) (tm key k 2 * stT + x) / ↑(stSc b2 j2)))| ≤ 75 / 4 * (1 / 2 ^ 120) + 20 * 0 + 62 * 0
  exact Seq.sum_le (A.seq hk) (B.seq hk) (C.seq hk) hn _ _ _ fun t ht =>
    (Seq.mul (A.seq hk) (B.seq hk) (C.seq hk) ht (A.real h.1 hk ht) (B.real h.2.1 hk ht) (C.real h.2.2 hk ht) (by norm_num)).trans (by simp)

end RowOk

theorem search {x : ℝ} (k low : ℕ) (h : low ≤ x ∧ x < low + 2 ^ k) : stSearch x low (2 ^ k / 2) ≤ x ∧ x < stSearch x low (2 ^ k / 2) + 1 := by
  induction k generalizing low with rw [stSearch_]
  --> h : ↑low ≤ x ∧ x < ↑low + 2 ^ 0
  --> ⊢ ↑(if 2 ^ 0 / 2 = 0 then low else stSearch x (if x < ↑(low + 2 ^ 0 / 2) then low else low + 2 ^ 0 / 2) (2 ^ 0 / 2 / 2)) ≤ x ∧ x < ↑(if 2 ^ 0 / 2 = 0 then low else stSearch x (if x < ↑(low + 2 ^ 0 / 2) then low else low + 2 ^ 0 / 2) (2 ^ 0 / 2 / 2)) + 1
  | zero => simpa using h
  | succ k ih =>
    --> ih : ∀ (low : ℕ), ↑low ≤ x ∧ x < ↑low + 2 ^ k → ↑(stSearch x low (2 ^ k / 2)) ≤ x ∧ x < ↑(stSearch x low (2 ^ k / 2)) + 1
    --> h : ↑low ≤ x ∧ x < ↑low + 2 ^ (k + 1)
    --> ⊢ ↑(if 2 ^ (k + 1) / 2 = 0 then low else stSearch x (if x < ↑(low + 2 ^ (k + 1) / 2) then low else low + 2 ^ (k + 1) / 2) (2 ^ (k + 1) / 2 / 2)) ≤ x ∧ x < ↑(if 2 ^ (k + 1) / 2 = 0 then low else stSearch x (if x < ↑(low + 2 ^ (k + 1) / 2) then low else low + 2 ^ (k + 1) / 2) (2 ^ (k + 1) / 2 / 2)) + 1
    rw [pow_succ] at h ⊢
    --> h : ↑low ≤ x ∧ x < ↑low + 2 ^ k * 2
    --> ⊢ ↑(if 2 ^ k * 2 / 2 = 0 then low else stSearch x (if x < ↑(low + 2 ^ k * 2 / 2) then low else low + 2 ^ k * 2 / 2) (2 ^ k * 2 / 2 / 2)) ≤ x ∧ x < ↑(if 2 ^ k * 2 / 2 = 0 then low else stSearch x (if x < ↑(low + 2 ^ k * 2 / 2) then low else low + 2 ^ k * 2 / 2) (2 ^ k * 2 / 2 / 2)) + 1
    rw [Nat.mul_div_cancel _ two_pos, if_neg (by positivity)]
    --> ⊢ ↑(stSearch x (if x < ↑(low + 2 ^ k) then low else low + 2 ^ k) (2 ^ k / 2)) ≤ x ∧ x < ↑(stSearch x (if x < ↑(low + 2 ^ k) then low else low + 2 ^ k) (2 ^ k / 2)) + 1
    apply ih; /-> ⊢ ↑… ≤ x ∧ x < ↑… + 2 ^ k -/ split <;> push_cast at * <;> constructor <;> linarith [h.1, h.2]

theorem limb_near {x : ℝ} (h : |x| ≤ 8100) : |stLimb x - 2 ^ 63 - 2 ^ 50 * x| ≤ 0.51 := by
  rw [stLimb_, abs_le] at *
  --> h : -8100 ≤ x ∧ x ≤ 8100
  --> ⊢ -0.51 ≤ ↑(stSearch (x * 1125899906842624 + 9223372036854775808 + 0.4987) 0 9223372036854775808) - 2 ^ 63 - 2 ^ 50 * x ∧ ↑(stSearch (x * 1125899906842624 + 9223372036854775808 + 0.4987) 0 9223372036854775808) - 2 ^ 63 - 2 ^ 50 * x ≤ 0.51
  obtain ⟨a, b⟩ := search (x := x * 1125899906842624 + 9223372036854775808 + 0.4987) 64 0 (by constructor <;> norm_num <;> linarith [h.1, h.2])
  --> a : ↑(stSearch (x * 1125899906842624 + 9223372036854775808 + 0.4987) 0 (2 ^ 64 / 2)) ≤ x * 1125899906842624 + 9223372036854775808 + 0.4987
  --> b : x * 1125899906842624 + 9223372036854775808 + 0.4987 < ↑(stSearch (x * 1125899906842624 + 9223372036854775808 + 0.4987) 0 (2 ^ 64 / 2)) + 1
  norm_num at a b ⊢; /-> a : ↑(stSearch (… + 4987 / 10000) 0 9223372036854775808) ≤ … + 4987 / 10000;  b : … + 4987 / 10000 < ↑(stSearch (… + 4987 / 10000) 0 9223372036854775808) + 1  ⊢ 1125899906842624 * x ≤ ↑(stSearch (… + 4987 / 10000) 0 9223372036854775808) - 9223372036854775808 + 51 / 100 ∧ ↑(stSearch (… + 4987 / 10000) 0 9223372036854775808) ≤ 51 / 100 + 1125899906842624 * x + 9223372036854775808 -/ constructor <;> linarith

end
end St
end

section -- Site.Fixed
/-! The rounding errors of site/gram.py. Nothing here depends on what `stMix` is. -/

namespace St
open Finset Prog Gram
noncomputable section
variable {x y n : ℕ} {v w e f : ℝ}

theorem cast_tsub (x y : ℕ) : ↑(x - y) = max (x - y : ℝ) 0 := by obtain h | h := le_total x y <;> simp [h]

theorem cast_dist (x y : ℕ) : ↑(x - y + (y - x)) = |(x - y : ℝ)| := by
  rw [Nat.cast_add, cast_tsub, cast_tsub, ← max_zero_add_max_neg_zero_eq_abs_self, neg_sub]

theorem tsub_near (hv : 0 ≤ v) : |↑(x - y) - v| ≤ |x - y - v| := by simpa [cast_tsub, hv] using abs_max_sub_max_le_abs (x - y : ℝ) v 0

theorem cast_floor (x n : ℕ) (h : 0 < n := by decide) : (n * ↑(x / n) : ℝ) ≤ x ∧ (x : ℝ) ≤ n * (↑(x / n) + 1) :=
  mod_cast And.intro (Nat.mul_div_le x n) (Nat.lt_mul_div_succ x h).le

def times (x y : ℕ) : ℕ :=
  x / 268435456 * (y / 268435456) + (x / 268435456 * (y % 268435456) + x % 268435456 * (y / 268435456)) / 268435456 + 144115188075855872 - (x + y)

def Rep (x : ℕ) (v e : ℝ) : Prop := |v| ≤ 1 ∧ |x - 2 ^ 56 * (1 + v)| ≤ e

theorem Rep.sub {z} (hv : |v| ≤ 1) (h : |z| ≤ e) (k : x - y - 2 ^ 56 * (1 + v) = z := by push_cast; ring1) : Rep (x - y) v e :=
  ⟨hv, (tsub_near (by linarith [neg_le_abs v])).trans (k ▸ h)⟩

theorem Rep.mul (a : Rep x v e) (b : Rep y w f) (he : e ≤ 2 ^ 29) (hf : f ≤ 2 ^ 29) : Rep (times x y) (v * w) (6 + e * |w| + f * |v|) := by
  unfold times
  --> ⊢ Rep (x / 268435456 * (y / 268435456) + (x / 268435456 * (y % 268435456) + x % 268435456 * (y / 268435456)) / 268435456 + 144115188075855872 - (x + y)) (v * w) (6 + e * |w| + f * |v|)
  generalize hm : x / 268435456 * (y / 268435456) + _ = m
  --> m : ℕ
  --> hm : x / 268435456 * (y / 268435456) + (x / 268435456 * (y % 268435456) + x % 268435456 * (y / 268435456)) / 268435456 = m
  --> ⊢ Rep (m + 144115188075855872 - (x + y)) (v * w) (6 + e * |w| + f * |v|)
  have h : m * 2 ^ 56 ≤ x * y ∧ x * y ≤ (m + 2) * 2 ^ 56 := by
    have this (x) : ∃ a, ∃ b < 268435456, x = a * 268435456 + b := ⟨_, _, Nat.mod_lt _ (by simp), (Nat.div_add_mod' ..).symm⟩
    subst hm; clear a b
    --> ⊢ (x / 268435456 * (y / 268435456) + (x / 268435456 * (y % 268435456) + x % 268435456 * (y / 268435456)) / 268435456) * 2 ^ 56 ≤ x * y ∧ x * y ≤ (x / 268435456 * (y / 268435456) + (x / 268435456 * (y % 268435456) + x % 268435456 * (y / 268435456)) / 268435456 + 2) * 2 ^ 56
    obtain ⟨⟨a, b, hb, rfl⟩, c, d, hd, rfl⟩ := And.intro (this x) (this y)
    --> a b : ℕ;  hb : b < 268435456;  c d : ℕ;  hd : d < 268435456  ⊢ (long)
    have := Nat.mul_lt_mul'' hb hd
    --> this : b * d < 268435456 * 268435456  ⊢ (long)
    simp only [div_mod hb, div_mod hd]
    --> ⊢ (a * c + (a * d + b * c) / 268435456) * 2 ^ 56 ≤ (a * 268435456 + b) * (c * 268435456 + d) ∧ (a * 268435456 + b) * (c * 268435456 + d) ≤ (a * c + (a * d + b * c) / 268435456 + 2) * 2 ^ 56
    have h := cast_floor (a * d + b * c) 268435456
    --> h : ↑268435456 * ↑((a * d + b * c) / 268435456) ≤ ↑(a * d + b * c) ∧ ↑(a * d + b * c) ≤ ↑268435456 * (↑((a * d + b * c) / 268435456) + 1)
    norm_cast at h; /-> h : 268435456 * ((a * d + b * c) / 268435456) ≤ a * d + b * c ∧ a * d + b * c ≤ 268435456 * ((a * d + b * c) / 268435456 + 1) -/ constructor <;> linarith only [this, h, (b * d).zero_le]
  have k := mul_le_mul (a.2.trans he) (b.2.trans hf) (abs_nonneg _) (by positivity)
  --> k : |↑x - 2 ^ 56 * (1 + v)| * |↑y - 2 ^ 56 * (1 + w)| ≤ 2 ^ 29 * 2 ^ 29
  rify at h; rw [← abs_mul, abs_le] at k
  --> k : -(2 ^ 29 * 2 ^ 29) ≤ (↑x - 2 ^ 56 * (1 + v)) * (↑y - 2 ^ 56 * (1 + w)) ∧ (↑x - 2 ^ 56 * (1 + v)) * (↑y - 2 ^ 56 * (1 + w)) ≤ 2 ^ 29 * 2 ^ 29
  --> h : ↑m * 2 ^ 56 ≤ ↑x * ↑y ∧ ↑x * ↑y ≤ (↑m + 2) * 2 ^ 56
  refine .sub (z := (m + 2 ^ 56 * (1 + v + w + v * w) - x * (1 + w) - y * (1 + v)) + (x - 2 ^ 56 * (1 + v)) * w + (y - 2 ^ 56 * (1 + w)) * v) ?_ ?_
  --> ⊢ |v * w| ≤ 1
  · grw [abs_mul, a.1, b.1, one_mul]
  --> ⊢ |↑m + 2 ^ 56 * (1 + v + w + v * w) - ↑x * (1 + w) - ↑y * (1 + v) + (↑x - 2 ^ 56 * (1 + v)) * w + (↑y - 2 ^ 56 * (1 + w)) * v| ≤ 6 + e * |w| + f * |v|
  · grw [abs_add_three, abs_mul, abs_mul, a.2, b.2]; gcongr; /-> ⊢ |↑m + 2 ^ 56 * (1 + v + w + v * w) - ↑x * (1 + w) - ↑y * (1 + v)| ≤ 6 -/ exact abs_le.2 (by constructor <;> linarith only [h.1, h.2, k.1, k.2])

theorem Rep.sum {x : ℕ → ℕ} {v e : ℕ → ℝ} (h : ∀ k < n, Rep (x k) (v k) (e k)) :
    |↑(∑ k ∈ range n, x k) - 2 ^ 56 * (n + ∑ k ∈ range n, v k)| ≤ ∑ k ∈ range n, e k := by
  simpa [← mul_sum, sum_add_distrib] using (abs_sum_le_sum_abs ..).trans (sum_le_sum fun k hk => (h k (mem_range.1 hk)).2)

theorem Rep.sign (h : Rep x v e) (n : ℕ) : Rep (if n % 2 = 0 then x else 144115188075855872 - x) ((-1) ^ n * v) e := by
  rw [neg_one_pow_eq_pow_mod_two]
  --> ⊢ Rep (if n % 2 = 0 then x else 144115188075855872 - x) ((-1) ^ (n % 2) * v) e
  obtain k | k := Nat.mod_two_eq_zero_or_one n <;> simp [k, h]
  --> k : n % 2 = 1  ⊢ Rep (144115188075855872 - x) (-v) e
  exact .sub ((abs_neg _).trans_le h.1) ((abs_neg _).trans_le h.2)

def twice (p : ℕ) : ℕ := if p < 40 then 1 else 2

theorem sum_twice (f : ℕ → ℕ) {g : ℕ → ℕ} (h : ∀ k < 410, g k = f (2 * k) + f (2 * k + 1)) :
    ∑ k ∈ range 20, g (0 + k) + 2 * ∑ k ∈ range 390, g (20 + k) = ∑ p ∈ range 820, twice p * f p := by
  have this (n) (hn : n ≤ 410) : ∑ p ∈ range (2 * n), twice p * f p = ∑ k ∈ range n, twice (2 * k) * g k := by
    induction n with | zero => rfl | succ n ih => ?_
    --> ih : n ≤ 410 → ∑ p ∈ range (2 * n), twice p * f p = ∑ k ∈ range n, twice (2 * k) * g k
    --> hn : n + 1 ≤ 410
    --> ⊢ ∑ p ∈ range (2 * (n + 1)), twice p * f p = ∑ k ∈ range (n + 1), twice (2 * k) * g k
    simp only [Nat.mul_succ, sum_range_succ, ih (by omega), h n hn, show twice (2 * n + 1) = twice (2 * n) from if_congr (by omega) rfl rfl]; /-> ⊢ ∑ k ∈ range n, twice (2 * k) * g k + twice (2 * n) * f (2 * n) + twice (2 * n) * f (2 * n + 1) = ∑ k ∈ range n, twice (2 * k) * g k + twice (2 * n) * (f (2 * n) + f (2 * n + 1)) -/ ring
  rw [show 820 = 2 * (20 + 390) from rfl, this _ le_rfl, sum_range_add _ 20 390, mul_sum]
  --> ⊢ ∑ k ∈ range 20, g (0 + k) + ∑ i ∈ range 390, 2 * g (20 + i) = ∑ x ∈ range 20, twice (2 * x) * g x + ∑ x ∈ range 390, twice (2 * (20 + x)) * g (20 + x)
  refine congrArg₂ _ (sum_congr rfl ?_) (sum_congr rfl ?_) <;> clear h this <;> grind [twice]

variable [Prog] [Gram] {a c d k t : ℕ}

theorem fix_near (h : |stFix v - (2 : ℝ) ^ 56| + 2 ≤ 2 ^ 56) : Rep (stFix v) v 1 ∧ 2 ^ 56 * |v| ≤ |stFix v - (2 : ℝ) ^ 56| + 2 := by
  suffices k : |stFix v - 2 ^ 56 * (1 + v)| ≤ 1 by
    --> k : |↑(stFix v) - 2 ^ 56 * (1 + v)| ≤ 1
    refine ⟨⟨?_, k⟩, ?_⟩ <;> cases abs_choice v <;> linarith [abs_le.1 k, abs_le.1 (le_refl |stFix v - (2 : ℝ) ^ 56|)]
  have this (x k low S) (h : stSearch x low (2 ^ k / 2) = S) : ((S : ℝ) = low ∨ S ≤ x) ∧ ((S + 1 : ℝ) = low + 2 ^ k ∨ x < S + 1) := by
    induction k generalizing low with rw [stSearch_] at h
    --> h : (if 2 ^ 0 / 2 = 0 then low else stSearch x (if x < ↑(low + 2 ^ 0 / 2) then low else low + 2 ^ 0 / 2) (2 ^ 0 / 2 / 2)) = S
    --> ⊢ (↑S = ↑low ∨ ↑S ≤ x) ∧ (↑S + 1 = ↑low + 2 ^ 0 ∨ x < ↑S + 1)
    | zero => simp [← h]
    | succ k ih =>
      --> ih : ∀ (low : ℕ), stSearch x low (2 ^ k / 2) = S → (↑S = ↑low ∨ ↑S ≤ x) ∧ (↑S + 1 = ↑low + 2 ^ k ∨ x < ↑S + 1)
      --> h : (if 2 ^ (k + 1) / 2 = 0 then low else stSearch x (if x < ↑(low + 2 ^ (k + 1) / 2) then low else low + 2 ^ (k + 1) / 2) (2 ^ (k + 1) / 2 / 2)) = S
      --> ⊢ (↑S = ↑low ∨ ↑S ≤ x) ∧ (↑S + 1 = ↑low + 2 ^ (k + 1) ∨ x < ↑S + 1)
      rw [pow_succ, Nat.mul_div_cancel _ two_pos, if_neg (by positivity)] at h
      --> h : stSearch x (if x < ↑(low + 2 ^ k) then low else low + 2 ^ k) (2 ^ k / 2) = S
      specialize ih _ h; clear * - ih; /-> ih : (↑S = ↑(if x < ↑(low + 2 ^ k) then low else low + 2 ^ k) ∨ ↑S ≤ x) ∧ (↑S + 1 = ↑(if x < ↑(low + 2 ^ k) then low else low + 2 ^ k) + 2 ^ k ∨ x < ↑S + 1) -/ split at ih <;> push_cast at * <;> grind
  rw [stFix_, stUlp_] at *
  --> h : |↑(if |v| < 1 / 1152921504606846976 then 72057594037927936 else stSearch (72057594037927936 * (1 + v) + 0.4321) 0 72057594037927936) - 2 ^ 56| + 2 ≤ 2 ^ 56
  --> ⊢ |↑(if |v| < 1 / 1152921504606846976 then 72057594037927936 else stSearch (72057594037927936 * (1 + v) + 0.4321) 0 72057594037927936) - 2 ^ 56 * (1 + v)| ≤ 1
  split_ifs at * with c
  --> c : |v| < 1 / 1152921504606846976;  h : |↑72057594037927936 - 2 ^ 56| + 2 ≤ 2 ^ 56
  --> ⊢ |↑72057594037927936 - 2 ^ 56 * (1 + v)| ≤ 1
  · rw [abs_le]; /-> ⊢ -1 ≤ ↑72057594037927936 - 2 ^ 56 * (1 + v) ∧ ↑72057594037927936 - 2 ^ 56 * (1 + v) ≤ 1 -/ constructor <;> push_cast <;> linarith [abs_lt.1 c]
  --> c : ¬|v| < 1 / 1152921504606846976
  --> h : |↑(stSearch (72057594037927936 * (1 + v) + 0.4321) 0 72057594037927936) - 2 ^ 56| + 2 ≤ 2 ^ 56
  --> ⊢ |↑(stSearch (72057594037927936 * (1 + v) + 0.4321) 0 72057594037927936) - 2 ^ 56 * (1 + v)| ≤ 1
  · generalize k : stSearch _ _ _ = S at *
    --> S : ℕ;  k : stSearch (72057594037927936 * (1 + v) + 0.4321) 0 72057594037927936 = S
    --> h : |↑S - 2 ^ 56| + 2 ≤ 2 ^ 56  ⊢ |↑S - 2 ^ 56 * (1 + v)| ≤ 1
    have l := abs_le.1 (le_sub_iff_add_le.2 h)
    --> l : -(2 ^ 56 - 2) ≤ ↑S - 2 ^ 56 ∧ ↑S - 2 ^ 56 ≤ 2 ^ 56 - 2
    obtain ⟨a | a, b | b⟩ := this _ 57 0 S k <;> rw [abs_le] <;> constructor <;> linarith [Nat.cast_zero (R := ℝ)]

omit [Gram] in
theorem Seq.rep {a p} (A : Seq a p) (ht : t < stT) : Rep (72057594037927936 + stF (p + t) / 64 - stF (p + t) / 32 * (stF (p + t) % 2)) (a t / 4) 29 := by
  have h := abs_le.1 (A.near t ht)
  --> h : -(1700 / 2 ^ 60) ≤ a t - stVal (stF (p + t)) ∧ a t - stVal (stF (p + t)) ≤ 1700 / 2 ^ 60
  refine .sub (by norm_num [abs_div]; linarith [A.le ht]) (abs_le.2 ?_) rfl
  --> ⊢ -29 ≤ ↑(72057594037927936 + stF (p + t) / 64) - ↑(stF (p + t) / 32 * (stF (p + t) % 2)) - 2 ^ 56 * (1 + a t / 4) ∧ ↑(72057594037927936 + stF (p + t) / 64) - ↑(stF (p + t) / 32 * (stF (p + t) % 2)) - 2 ^ 56 * (1 + a t / 4) ≤ 29
  generalize stF (p + t) = x at *
  --> x : ℕ;  h : -(1700 / 2 ^ 60) ≤ a t - stVal x ∧ a t - stVal x ≤ 1700 / 2 ^ 60
  --> ⊢ -29 ≤ ↑(72057594037927936 + x / 64) - ↑(x / 32 * (x % 2)) - 2 ^ 56 * (1 + a t / 4) ∧ ↑(72057594037927936 + x / 64) - ↑(x / 32 * (x % 2)) - 2 ^ 56 * (1 + a t / 4) ≤ 29
  rw [val_eq, neg_one_pow_eq_pow_mod_two] at h
  --> h : -(1700 / 2 ^ 60) ≤ a t - (-1) ^ (x % 2) * (↑x / 2 ^ 60) ∧ a t - (-1) ^ (x % 2) * (↑x / 2 ^ 60) ≤ 1700 / 2 ^ 60
  have u := cast_floor x 64; have v := cast_floor x 32
  --> u : ↑64 * ↑(x / 64) ≤ ↑x ∧ ↑x ≤ ↑64 * (↑(x / 64) + 1)
  --> v : ↑32 * ↑(x / 32) ≤ ↑x ∧ ↑x ≤ ↑32 * (↑(x / 32) + 1)
  obtain k | k := Nat.mod_two_eq_zero_or_one x <;> push_cast [k] at h u v ⊢ <;> constructor <;> linarith

def mixed (z c t : ℕ) : ℝ := stAmp (stOf z) * ∑ r ∈ range (stHas z c t), stFactor z (stFer c) r * (urow (stSource z (stFer c)) r (stComp c * stT + t) / 4)

theorem mixed_near (ha : a < stClasses) (hc : c < 8) (ht : t < 40) (hk : k < stNum a) :
    ∃ y : ℝ, stMixed ((stFrom a + k) * 320 + (c * 40 + t)) = max y 0 ∧ |y - 2 ^ 56 * (1 + mixed (stFrom a + k) c t)| ≤ stAmp a * (925 : ℝ) := by
  obtain ⟨o, -, -, hb, hn, -, h⟩ := (ok_classes a ha).2.2.2.2 k hk _ (ok_four.1 c hc)
  --> o : stOf (stFrom a + k) = a;  hb : stSource (stFrom a + k) (stFer c) < stBlocks
  --> hn : stLines (stSource (stFrom a + k) (stFer c)) ≤ 128
  --> h : ∑ r ∈ range (stLines (stSource (stFrom a + k) (stFer c))), (stMixWord (((stFrom a + k) * 3 + stFer c) * 128 + r) - 72057594037927936 + (72057594037927936 - stMixWord (((stFrom a + k) * 3 + stFer c) * 128 + r)) + 2) ≤ 72057594037927936
  rw [stMixed_]; simp only [div_mod ht, div_mod (show c * 40 + t < 320 by omega)]
  --> ⊢ ∃ y, ↑(stMixed0 (stFrom a + k) c t) = max y 0 ∧ …
  generalize stFrom a + k = z at *
  --> z : ℕ;  o : stOf z = a;  hb : stSource z (stFer c) < stBlocks
  --> hn : stLines (stSource z (stFer c)) ≤ 128
  --> h : ∑ r ∈ range (stLines (stSource z (stFer c))), (stMixWord ((z * 3 + stFer c) * 128 + r) - 72057594037927936 + (72057594037927936 - stMixWord ((z * 3 + stFer c) * 128 + r)) + 2) ≤ 72057594037927936
  --> ⊢ ∃ y, ↑(stMixed0 z c t) = max y 0 ∧ |y - 2 ^ 56 * (1 + mixed z c t)| ≤ ↑(stAmp a) * 925
  have le : stHas z c t ≤ stLines (stSource z (stFer c)) := by simp only [stHas_]; /-> ⊢ (if stComp c < stC (stSource z (stFer c)) ∧ t < stT then stLines (stSource z (stFer c)) else 0) ≤ stLines (stSource z (stFer c)) -/ split <;> simp
  replace h := (Nat.cast_le (α := ℝ)).2 ((sum_le_sum_of_subset (range_mono le)).trans h)
  --> h : ↑(∑ x ∈ range (stHas z c t), (stMixWord ((z * 3 + stFer c) * 128 + x) - 72057594037927936 + (72057594037927936 - stMixWord ((z * 3 + stFer c) * 128 + x)) + 2)) ≤ ↑72057594037927936
  rw [Nat.cast_sum, sum_congr rfl (g := fun r => |stFix (stFactor z (stFer c) r) - (2 : ℝ) ^ 56| + 2) fun r hr => ?_] at h
  --> h : ∑ r ∈ range (stHas z c t), (|↑(stFix (stFactor z (stFer c) r)) - 2 ^ 56| + 2) ≤ ↑72057594037927936
  all_goals have word {r} (hr : r < stHas z c t) : stMixWord ((z * 3 + stFer c) * 128 + r) = stFix (stFactor z (stFer c) r) := by {
    simp only [stMixWord_, div_mod (hr.trans_le (le.trans hn)), div_mod (ok_four.1 c hc), if_pos (hr.trans_le le)] }
  swap; · rw [Nat.cast_add, cast_dist, word (mem_range.1 hr)]; norm_num
  --> word : ∀ {r : ℕ}, r < stHas z c t → stMixWord ((z * 3 + stFer c) * 128 + r) = stFix (stFactor z (stFer c) r)
  have fix (r hr) := fix_near (((single_le_sum (fun _ _ => by positivity) (a := r) hr).trans h).trans (by norm_num))
  --> fix : ∀ r ∈ range (stHas z c t), Rep (stFix (stFactor z (stFer c) r)) (stFactor z (stFer c) r) 1 ∧ 2 ^ 56 * |stFactor z (stFer c) r| ≤ |↑(stFix (stFactor z (stFer c) r)) - 2 ^ 56| + 2
  have l := (sum_le_sum fun r hr => (fix r hr).2).trans h
  --> l : ∑ i ∈ range (stHas z c t), 2 ^ 56 * |stFactor z (stFer c) i| ≤ ↑72057594037927936
  have has {r} (hr : r < stHas z c t) : r < stD (stSource z (stFer c) / 2) + stR (stSource z (stFer c) / 2) ∧ stComp c < stC (stSource z (stFer c)) ∧ t < stT := by
    simp only [stHas_, stLines_] at hr; /-> hr : r < if stComp c < stC (stSource z (stFer c)) ∧ t < stT then stD (stSource z (stFer c) / 2) + stR (stSource z (stFer c) / 2) else 0 -/ split at hr <;> omega
  have := Rep.sum fun r hr => (fix r (mem_range.2 hr)).1.mul ((urow_seq hb (has hr).1 (has hr).2.1).rep (has hr).2.2) (by norm_num) (by norm_num)
  replace this := this.trans (sum_le_sum fun r hr => have h := has (mem_range.1 hr)
    add_le_add_three le_rfl ((one_mul _).trans_le ((urow_seq hb h.1 h.2.1).rep h.2.2).1) le_rfl)
  rw [sum_congr (M := ℕ) rfl fun r hr => by rw [← word (mem_range.1 hr)]] at this
  simp only [stMixed0_, stAt_, times, mixed, o, sum_add_distrib, ← mul_sum, sum_const, card_range, nsmul_eq_mul] at this l ⊢
  --> l : 2 ^ 56 * ∑ i ∈ range (stHas z c t), |stFactor z (stFer c) i| ≤ ↑72057594037927936  ⊢ (long)
  generalize (∑ r ∈ range _, _ : ℕ) = S at this ⊢
  --> S : ℕ
  --> this : |↑S - 2 ^ 56 * (↑(stHas z c t) + ∑ k ∈ range (stHas z c t), stFactor z (stFer c) k * (urow (stSource z (stFer c)) k (stComp c * stT + t) / 4))| ≤ ↑(stHas z c t) * 6 + ↑(stHas z c t) * 1 + 29 * ∑ i ∈ range (stHas z c t), |stFactor z (stFer c) i|
  --> ⊢ ∃ y, ↑(72057594037927936 + stAmp a * (S - stHas z c t * 72057594037927936) - stAmp a * (stHas z c t * 72057594037927936 - S)) = max y 0 ∧ |y - 2 ^ 56 * (1 + ↑(stAmp a) * ∑ r ∈ range (stHas z c t), stFactor z (stFer c) r * (urow (stSource z (stFer c)) r (stComp c * stT + t) / 4))| ≤ ↑(stAmp a) * 925
  refine ⟨_, cast_tsub .., le_of_eq_of_le ?_ (mul_le_mul_of_nonneg_left (this.trans ?_) (Nat.cast_nonneg _))⟩
  --> ⊢ |↑(72057594037927936 + …) - ↑(stAmp a * …) - …| = ↑(stAmp a) * |↑S - 2 ^ 56 * (↑(stHas z c t) + ∑ k ∈ range (stHas z c t), stFactor z (stFer c) k * (urow (stSource z (stFer c)) k (stComp c * stT + t) / 4))|
  · conv_rhs => rw [← Nat.abs_cast (stAmp a), ← abs_mul]
    --> ⊢ … = |↑(stAmp a) * (↑S - …)|
    obtain k | k := le_total S (stHas z c t * 72057594037927936) <;> push_cast [Nat.sub_eq_zero_of_le k, k] <;> ring_nf
  --> ⊢ ↑(stHas z c t) * 6 + ↑(stHas z c t) * 1 + 29 * ∑ i ∈ range (stHas z c t), |stFactor z (stFer c) i| ≤ 925
  · rify at le hn l; /-> l : 2 ^ 56 * ∑ i ∈ range (stHas z c t), |stFactor z (stFer c) i| ≤ 72057594037927936;  le : ↑(stHas z c t) ≤ ↑(stLines (stSource z (stFer c)));  hn : ↑(stLines (stSource z (stFer c))) ≤ 128 -/ linarith only [le, hn, l]

theorem column (ha : a < stClasses) (hc : c < 8) (ht : t < 40) : ∑ k ∈ range (stNum a), |mixed (stFrom a + k) c t| ^ 2 ≤ 1 ∧
    ∀ k < stNum a, Rep (stMixed ((stFrom a + k) * 320 + (c * 40 + t))) (mixed (stFrom a + k) c t) (stAmp a * 925) := by
  obtain ⟨-, -, g, h, -⟩ := ok_classes a ha
  --> g : stAmp a ≤ 16384
  --> h : ∀ c < 8, ∀ t < 40, ∑ k ∈ range (stNum a), ((stMixed ((stFrom a + k) * 320 + (c * 40 + t)) - 72057594037927936 + (72057594037927936 - stMixed ((stFrom a + k) * 320 + (c * 40 + t)))) / 1099511627776 + 2) ^ 2 ≤ 4294967296
  specialize h c hc t ht
  --> h : ∑ k ∈ range (stNum a), ((stMixed ((stFrom a + k) * 320 + (c * 40 + t)) - 72057594037927936 + (72057594037927936 - stMixed ((stFrom a + k) * 320 + (c * 40 + t)))) / 1099511627776 + 2) ^ 2 ≤ 4294967296
  have key {x m : ℕ} {v} (k : ∃ y : ℝ, x = max y 0 ∧ |y - 2 ^ 56 * (1 + v)| ≤ stAmp a * (925 : ℝ)) (h : (m + 2) ^ 2 ≤ 4294967296)
      (hm : (x - 72057594037927936 + (72057594037927936 - x)) / 1099511627776 = m) : |v| ^ 2 ≤ ((m + 2) ^ 2 : ℕ) / (2 ^ 16) ^ 2 ∧ Rep x v (stAmp a * 925) := by
    obtain ⟨y, e, k⟩ := k
    --> y : ℝ;  e : ↑x = max y 0;  k : |y - 2 ^ 56 * (1 + v)| ≤ ↑(stAmp a) * 925
    have l := (cast_floor (x - 72057594037927936 + (72057594037927936 - x)) 1099511627776).2
    --> l : ↑(x - 72057594037927936 + (72057594037927936 - x)) ≤ ↑1099511627776 * (↑((x - 72057594037927936 + (72057594037927936 - x)) / 1099511627776) + 1)
    have : m + 2 ≤ 65536 := by nlinarith only [h]
    rw [hm, cast_dist, abs_le] at l; rify at g this l ⊢
    --> l : -(1099511627776 * (↑m + 1)) ≤ ↑x - 72057594037927936 ∧ ↑x - 72057594037927936 ≤ 1099511627776 * (↑m + 1)
    --> g : ↑(stAmp a) ≤ 16384;  this : ↑m + 2 ≤ 65536
    --> ⊢ |v| ^ 2 ≤ (↑m + 2) ^ 2 / (2 ^ 16) ^ 2 ∧ Rep x v (↑(stAmp a) * 925)
    obtain rfl : x = y := by cases max_choice y 0 <;> linarith
    have : |v| ≤ (m + 2 : ℝ) / 2 ^ 16 := abs_le.2 (by constructor <;> linarith [abs_le.1 k])
    exact ⟨by grw [this, div_pow], by linarith, k⟩
  replace key (k hk) := key (mixed_near ha hc ht hk) ((single_le_sum (fun _ _ => Nat.zero_le _) (a := k) (mem_range.2 hk)).trans h) rfl
  --> key : ∀ k < stNum a, |mixed (stFrom a + k) c t| ^ 2 ≤ ↑(((stMixed ((stFrom a + k) * 320 + (c * 40 + t)) - 72057594037927936 + (72057594037927936 - stMixed ((stFrom a + k) * 320 + (c * 40 + t)))) / 1099511627776 + 2) ^ 2) / (2 ^ 16) ^ 2 ∧ Rep (stMixed ((stFrom a + k) * 320 + (c * 40 + t))) (mixed (stFrom a + k) c t) (↑(stAmp a) * 925)
  refine ⟨(sum_le_sum fun k hk => (key k (mem_range.1 hk)).1).trans ?_, fun k hk => (key k hk).2⟩
  --> ⊢ ∑ i ∈ range (stNum a), ↑(((stMixed ((stFrom a + i) * 320 + (c * 40 + t)) - 72057594037927936 + (72057594037927936 - stMixed ((stFrom a + i) * 320 + (c * 40 + t)))) / 1099511627776 + 2) ^ 2) / (2 ^ 16) ^ 2 ≤ 1
  grw [← sum_div, ← Nat.cast_sum, h]; /-> ⊢ ↑4294967296 / (2 ^ 16) ^ 2 ≤ 1 -/ norm_num

def gram (a c d p : ℕ) : ℝ := ∑ k ∈ range (stNum a), mixed (stFrom a + k) c (p % 40) * mixed (stFrom a + k) d ((p + p / 40) % 40)

theorem gram_rep (ha : a < stClasses) (hc : c < 8) (hd : d < 8) (p) : Rep (stK0 ((a * 8 + c) * 8 + d) p) (gram a c d p) (stAmp a * 32000) := by
  obtain ⟨n, g, G, -⟩ := ok_classes a ha
  --> n : stNum a ≤ 256;  g : 0 < stAmp a;  G : stAmp a ≤ 16384
  obtain ⟨u, x⟩ := column ha hc (Nat.mod_lt p (by decide))
  --> u : ∑ k ∈ range (stNum a), |mixed (stFrom a + k) c (p % 40)| ^ 2 ≤ 1
  --> x : ∀ k < stNum a, Rep (stMixed ((stFrom a + k) * 320 + (c * 40 + p % 40))) (mixed (stFrom a + k) c (p % 40)) (↑(stAmp a) * 925)
  obtain ⟨v, y⟩ := column ha hd (Nat.mod_lt (p + p / 40) (by decide))
  --> v : ∑ k ∈ range (stNum a), |mixed (stFrom a + k) d ((p + p / 40) % 40)| ^ 2 ≤ 1
  --> y : ∀ k < stNum a, Rep (stMixed ((stFrom a + k) * 320 + (d * 40 + (p + p / 40) % 40))) (mixed (stFrom a + k) d ((p + p / 40) % 40)) (↑(stAmp a) * 925)
  rw [← Nat.succ_le_iff] at g; rify at n g G
  --> n : ↑(stNum a) ≤ 256;  g : 1 ≤ ↑(stAmp a);  G : ↑(stAmp a) ≤ 16384
  simp only [stK0_, div_mod hc, div_mod hd, ← times.eq_1, gram]
  --> ⊢ Rep (∑ x ∈ range (stNum a), times (stMixed ((stFrom a + x) * 320 + (c * 40 + p % 40))) (stMixed ((stFrom a + x) * 320 + (d * 40 + (p + p / 40) % 40))) + 72057594037927936 - stNum a * 72057594037927936) (∑ k ∈ range (stNum a), mixed (stFrom a + k) c (p % 40) * mixed (stFrom a + k) d ((p + p / 40) % 40)) (↑(stAmp a) * 32000)
  refine .sub ?_ ((Rep.sum fun k hk => (x k hk).mul (y k hk) (by linarith) (by linarith)).trans ?_)
  --> ⊢ |∑ k ∈ range (stNum a), mixed (stFrom a + k) c (p % 40) * mixed (stFrom a + k) d ((p + p / 40) % 40)| ≤ 1
  · have this (x y : ℝ) : |x * y| ≤ (|x| ^ 2 + |y| ^ 2) / 2 := by rw [abs_mul]; /-> ⊢ |x| * |y| ≤ (|x| ^ 2 + |y| ^ 2) / 2 -/ linarith [sq_nonneg (|x| - |y|)]
    grw [abs_sum_le_sum_abs, sum_le_sum fun _ _ => this .., ← sum_div, sum_add_distrib, u, v]; /-> ⊢ (1 + 1) / 2 ≤ 1 -/ norm_num
  --> ⊢ ∑ k ∈ range (stNum a), (6 + ↑(stAmp a) * 925 * |…| + ↑(stAmp a) * 925 * |mixed (stFrom a + k) c (p % 40)|) ≤ ↑(stAmp a) * 32000
  · have this {f : ℕ → ℝ} (h : ∑ k ∈ range (stNum a), f k ^ 2 ≤ 1) : ∑ k ∈ range (stNum a), f k ≤ 16 := by
      grw [sum_le_sum (g := fun k => 8 * f k ^ 2 + 1 / 32) fun k _ => by linarith [sq_nonneg (f k - 1 / 16)], sum_add_distrib, ← mul_sum, h]
      --> ⊢ 8 * 1 + ∑ x ∈ range (stNum a), 1 / 32 ≤ 16
      simp; /-> ⊢ 8 + ↑(stNum a) * 32⁻¹ ≤ 16 -/ linarith
    simp only [sum_add_distrib, ← mul_sum]; grw [this u, this v]; simp; /-> ⊢ ↑(stNum a) * 6 + ↑(stAmp a) * 925 * 16 + ↑(stAmp a) * 925 * 16 ≤ ↑(stAmp a) * 32000 -/ linarith

theorem gram_zero (hc : c < 8) (hd : d < 8) (h : stBoth ((a * 8 + c) * 8 + d) = 0) (p) : gram a c d p = 0 := by
  simp only [stBoth_, div_mod hc, div_mod hd, sum_eq_zero_iff, mul_eq_zero] at h
  --> h : ∀ i ∈ range (stNum a), stHas (stFrom a + i) c 0 = 0 ∨ stHas (stFrom a + i) d 0 = 0
  have this {z c} (h : stHas z c 0 = 0) (t) : stHas z c t = 0 := by simp only [stHas_] at h ⊢; clear * - h; /-> h : (if stComp c < stC (stSource z (stFer c)) ∧ 0 < stT then stLines (stSource z (stFer c)) else 0) = 0  ⊢ (if stComp c < stC (stSource z (stFer c)) ∧ t < stT then stLines (stSource z (stFer c)) else 0) = 0 -/ grind
  exact sum_eq_zero fun k hk => by obtain h | h := h k hk <;> simp [mixed, this h]

def slab (h v m n p : ℕ) : ℝ := ∑ x ∈ range (stFours m) ×ˢ range (stFours n),
  (-1) ^ (stFour m x.1 2 + stFour n x.2 2) * (gram h (stFour m x.1 0) (stFour n x.2 0) p * gram v (stFour m x.1 1) (stFour n x.2 1) p)

def Slab (s f : ℕ) (A : ℕ → ℝ) : Prop := ∀ p ∈ range 820, (s = 0 → A p = 0) ∧ |stHalf0 s p - 2 ^ 31 - 2 ^ 29 * A p| ≤ ↑(2048 + stLen s * f) / (4096 : ℝ)

theorem class_ok (hy : y < stSides) (k) : stClass y k < stClasses ∧ stOwner (stClass y k) = y := by
  simpa [stClass_] using (ok_sides y hy).2.1 _ (Nat.lt_succ_of_le (min_le_right k _))

theorem unpack (hk : k < 410) (s) : stHalf (s * 410 + k) / 4294967296 = stHalf0 s (2 * k) ∧ stHalf (s * 410 + k) % 4294967296 = stHalf0 s (2 * k + 1) := by
  simp only [stHalf_, div_mod hk]
  --> ⊢ (stHalf0 s (2 * k) * 4294967296 + stHalf0 s (2 * k + 1)) / 4294967296 = stHalf0 s (2 * k) ∧ (stHalf0 s (2 * k) * 4294967296 + stHalf0 s (2 * k + 1)) % 4294967296 = stHalf0 s (2 * k + 1)
  exact div_mod (by rw [stHalf0_]; exact min_lt_of_right_lt (by decide))

theorem norm_eq (s l) : stNorm s l = ∑ p ∈ range 820,
    twice p * (stHalf0 s p - (if l = 0 then 0 else 2147483648) + ((if l = 0 then 0 else 2147483648) - stHalf0 s p) - if l = 2 then 2147483646 else 0) := by
  rw [← sum_twice _ fun k hk => by rw [← (unpack hk s).1, ← (unpack hk s).2]]
  simp only [stNorm_, stAbs_, add_assoc (s * 410)]

theorem slab_near (hy : y < stSides) (hy' : stSide y 4 < stSides) (hp : 2 ≤ stSide y 0) (hk : k < 16) (a b : ℕ) {o} (ho : 4 - stSide y 0 % 2 * 4 = o) :
    let h := stClass (stSide y 4) a; let v := stClass y b
    Slab (stSlab (stCouple h v + k)) (stAmp h + stAmp v) (slab h v (o + k / 4) (o + k % 4)) := by
  have H := (ok_lists.2 y hy).resolve_left hp.not_gt _ (Nat.lt_succ_of_le (min_le_right a _)) _ (Nat.lt_succ_of_le (min_le_right b _)) k hk
  have hh := (class_ok hy' a).1
  --> hh : stClass (stSide y 4) a < stClasses
  have hv := (class_ok hy b).1
  --> hv : stClass y b < stClasses
  have M := ok_four.2.1 (o + k / 4) (by clear H; /-> ⊢ o + k / 4 < 8 -/ omega)
  --> M : ∀ x < stFours (o + k / 4), stFour (o + k / 4) x 0 < 8 ∧ stFour (o + k / 4) x 1 < 8
  have N := ok_four.2.1 (o + k % 4) (by clear H; /-> ⊢ o + k % 4 < 8 -/ omega)
  --> N : ∀ x < stFours (o + k % 4), stFour (o + k % 4) x 0 < 8 ∧ stFour (o + k % 4) x 1 < 8
  simp only [ho, show ∀ y a, stClass y (min a (stSide y 3)) = stClass y a by simp [stClass_], stWant_] at H ⊢
  --> ⊢ Slab (stSlab (stCouple (stClass (stSide y 4) a) (stClass y b) + k)) (stAmp (stClass (stSide y 4) a) + stAmp (stClass y b)) (slab (stClass (stSide y 4) a) (stClass y b) (o + k / 4) (o + k % 4))
  generalize stClass y b = v, stClass _ a = h, o + k / 4 = m, o + k % 4 = n at *
  --> v h m n : ℕ;  hh : h < stClasses;  hv : v < stClasses
  --> M : ∀ x < stFours m, stFour m x 0 < 8 ∧ stFour m x 1 < 8
  --> N : ∀ x < stFours n, stFour n x 0 < 8 ∧ stFour n x 1 < 8
  --> ⊢ Slab (stSlab (stCouple h v + k)) (stAmp h + stAmp v) (slab h v m n)
  generalize stSlab _ = s at *
  --> s : ℕ  ⊢ Slab s (stAmp h + stAmp v) (slab h v m n)
  obtain ⟨clamp, link, once⟩ := H
  --> clamp : stNorm s 2 = 0
  --> once : ∀ c < stFours m, ∀ d < stFours n, stBoth ((h * 8 + stFour m c 0) * 8 + stFour n d 0) = 0 ∨ stBoth ((v * 8 + stFour m c 1) * 8 + stFour n d 1) = 0 ∨ (∑ x ∈ range (stLen s), if stLink (stLo s + 5 * x + 3) = c ∧ stLink (stLo s + 5 * x + 4) = d then 1 else 0) = 1
  intro p hp
  --> p : ℕ;  hp : p ∈ range 820
  --> ⊢ (s = 0 → slab h v m n p = 0) ∧ |↑(stHalf0 s p) - 2 ^ 31 - 2 ^ 29 * slab h v m n p| ≤ ↑(2048 + stLen s * (stAmp h + stAmp v)) / 4096
  rw [show slab h v m n p = _ from (sum_congr rfl ?_).trans (sum_fiberwise_of_maps_to' (s := range (stLen s))
    (g := fun i => (stLink (stLo s + 5 * i + 3), stLink (stLo s + 5 * i + 4))) (by simp +contextual [link])
    fun x => (-1) ^ (stFour m x.1 2 + stFour n x.2 2) * (gram h (stFour m x.1 0) (stFour n x.2 0) p * gram v (stFour m x.1 1) (stFour n x.2 1) p))]
  swap
  --> ⊢ ∀ x ∈ range (stFours m) ×ˢ range (stFours n), (-1) ^ (stFour m x.1 2 + stFour n x.2 2) * (gram h (stFour m x.1 0) (stFour n x.2 0) p * gram v (stFour m x.1 1) (stFour n x.2 1) p) = ∑ i ∈ range (stLen s) with (stLink (stLo s + 5 * i + 3), stLink (stLo s + 5 * i + 4)) = x, (-1) ^ (stFour m x.1 2 + stFour n x.2 2) * (gram h (stFour m x.1 0) (stFour n x.2 0) p * gram v (stFour m x.1 1) (stFour n x.2 1) p)
  · rintro ⟨c, d⟩ hx
    --> c d : ℕ;  hx : (c, d) ∈ range (stFours m) ×ˢ range (stFours n)
    --> ⊢ (-1) ^ (stFour m (c, d).1 2 + stFour n (c, d).2 2) * (gram h (stFour m (c, d).1 0) (stFour n (c, d).2 0) p * gram v (stFour m (c, d).1 1) (stFour n (c, d).2 1) p) = ∑ i ∈ range (stLen s) with … = (c, d), (-1) ^ (stFour m (c, d).1 2 + stFour n (c, d).2 2) * (gram h (stFour m (c, d).1 0) (stFour n (c, d).2 0) p * gram v (stFour m (c, d).1 1) (stFour n (c, d).2 1) p)
    simp only [mem_product, mem_range] at hx
    --> hx : c < stFours m ∧ d < stFours n
    obtain k | k | k := once c hx.1 d hx.2
    --> hk : k✝ < 16;  k : stBoth ((h * 8 + stFour m c 0) * 8 + stFour n d 0) = 0
    · simp [gram_zero (M c hx.1).1 (N d hx.2).1 k]
    --> hk : k✝ < 16;  k : stBoth ((v * 8 + stFour m c 1) * 8 + stFour n d 1) = 0
    · simp [gram_zero (M c hx.1).2 (N d hx.2).2 k]
    --> hk : k✝ < 16
    --> k : (∑ x ∈ range (stLen s), if stLink (stLo s + 5 * x + 3) = c ∧ stLink (stLo s + 5 * x + 4) = d then 1 else 0) = 1
    · simp only [sum_const, card_filter, Prod.mk.injEq, k, one_smul]
  refine ⟨fun k => by simp [k, ok_lists.1], ?_⟩
  replace clamp := sum_eq_zero_iff.1 ((norm_eq ..).symm.trans clamp) p hp
  --> clamp : twice p * ((stHalf0 s p - if 2 = 0 then 0 else 2147483648) + ((if 2 = 0 then 0 else 2147483648) - stHalf0 s p) - if 2 = 2 then 2147483646 else 0) = 0
  --> ⊢ (long)
  have amp {a} (h : a < stClasses) : (1 : ℝ) ≤ stAmp a ∧ stAmp a * 32000 ≤ (2 : ℝ) ^ 29 :=
    have ⟨_, g, G, _⟩ := ok_classes a h; ⟨Nat.one_le_cast.2 g, by rify at G; /-> hh : h✝ < stClasses;  once : ∀ c < stFours m, ∀ d < stFours n, stBoth ((h✝ * 8 + stFour m c 0) * 8 + stFour n d 0) = 0 ∨ …;  h : a < stClasses;  left✝ : stNum a ≤ 256;  g : 0 < stAmp a;  G : ↑(stAmp a) ≤ 16384  ⊢ ↑(stAmp a) * 32000 ≤ 2 ^ 29 -/ linarith only [G]⟩
  have A (i hi) := gram_rep hh (M _ (link i hi).1).1 (N _ (link i hi).2.1).1 p
  --> A : ∀ i < stLen s, Rep (stK0 ((h * 8 + stFour m (stLink (stLo s + 5 * i + 3)) 0) * 8 + stFour n (stLink (stLo s + 5 * i + 4)) 0) p) (gram h (stFour m (stLink (stLo s + 5 * i + 3)) 0) (stFour n (stLink (stLo s + 5 * i + 4)) 0) p) (↑(stAmp h) * 32000)
  --> ⊢ (long)
  have B (i hi) := gram_rep hv (M _ (link i hi).1).2 (N _ (link i hi).2.1).2 p
  --> B : ∀ i < stLen s, Rep (stK0 ((v * 8 + stFour m (stLink (stLo s + 5 * i + 3)) 1) * 8 + stFour n (stLink (stLo s + 5 * i + 4)) 1) p) (gram v (stFour m (stLink (stLo s + 5 * i + 3)) 1) (stFour n (stLink (stLo s + 5 * i + 4)) 1) p) (↑(stAmp v) * 32000)
  --> ⊢ (long)
  have := (Rep.sum fun i hi => ((A i hi).mul (B i hi) (amp hh).2 (amp hv).2).sign (stFour m (stLink (stLo s + 5 * i + 3)) 2 + stFour n (stLink (stLo s + 5 * i + 4)) 2)).trans <|
    sum_le_card_nsmul _ _ (32768 * (stAmp h + stAmp v) : ℝ) fun i hi => by grw [(A i (mem_range.1 hi)).1, (B i (mem_range.1 hi)).1]; /-> i : ℕ;  hi : i ∈ range (stLen s)  ⊢ 6 + ↑(stAmp h) * 32000 * 1 + ↑(stAmp v) * 32000 * 1 ≤ 32768 * (↑(stAmp h) + ↑(stAmp v)) -/ linarith [amp hh, amp hv]
  generalize hS : (∑ i ∈ range (stLen s), _ : ℕ) = S at this
  --> S : ℕ
  --> this : |↑S - 2 ^ 56 * (↑(stLen s) + ∑ k ∈ range (stLen s), (-1) ^ (stFour m (stLink (stLo s + 5 * k + 3)) 2 + stFour n (stLink (stLo s + 5 * k + 4)) 2) * (gram h (stFour m (stLink (stLo s + 5 * k + 3)) 0) (stFour n (stLink (stLo s + 5 * k + 4)) 0) p * gram v (stFour m (stLink (stLo s + 5 * k + 3)) 1) (stFour n (stLink (stLo s + 5 * k + 4)) 1) p))| ≤ #(range (stLen s)) • (32768 * (↑(stAmp h) + ↑(stAmp v)))
  --> ⊢ (long)
  have e : stHalf0 s p = min ((S + 288230376218820608 - stLen s * 72057594037927936) / 134217728) 4294967295 := by
    simp +contextual only [stHalf0_, ← hS, stK_, div_mod (mem_range.1 hp), fun i hi => link i (mem_range.1 hi), times]
  replace clamp := (mul_eq_zero.1 clamp).resolve_left (by unfold twice; /-> ⊢ ¬(if p < 40 then 1 else 2) = 0 -/ split <;> simp)
  --> clamp : ((stHalf0 s p - if 2 = 0 then 0 else 2147483648) + ((if 2 = 0 then 0 else 2147483648) - stHalf0 s p) - if 2 = 2 then 2147483646 else 0) = 0
  --> ⊢ (long)
  have k : stHalf0 s p * 2 ^ 27 + stLen s * 2 ^ 56 ≤ S + 2 ^ 58 + 2 ^ 26 ∧ S + 2 ^ 58 ≤ stHalf0 s p * 2 ^ 27 + stLen s * 2 ^ 56 + 2 ^ 26 := by
    simp at clamp; clear * - e clamp; /-> clamp : stHalf0 s p - 2147483648 + (2147483648 - stHalf0 s p) - 2147483646 = 0 -/ omega
  rify at k; push_cast; rw [card_range, nsmul_eq_mul] at this
  --> this : … ≤ ↑(stLen s) * (32768 * (↑(stAmp h) + ↑(stAmp v)))
  --> k : ↑(stHalf0 s p) * 2 ^ 27 + ↑(stLen s) * 2 ^ 56 ≤ ↑S + 2 ^ 58 + 2 ^ 26 ∧ ↑S + 2 ^ 58 ≤ ↑(stHalf0 s p) * 2 ^ 27 + ↑(stLen s) * 2 ^ 56 + 2 ^ 26
  --> ⊢ |↑(stHalf0 s p) - 2 ^ 31 - 2 ^ 29 * ∑ x ∈ range (stLen s), (-1) ^ (stFour m (stLink (stLo s + 5 * x + 3)) 2 + stFour n (stLink (stLo s + 5 * x + 4)) 2) * (gram h (stFour m (stLink (stLo s + 5 * x + 3)) 0) (stFour n (stLink (stLo s + 5 * x + 4)) 0) p * gram v (stFour m (stLink (stLo s + 5 * x + 3)) 1) (stFour n (stLink (stLo s + 5 * x + 4)) 1) p)| ≤ (2048 + ↑(stLen s) * (↑(stAmp h) + ↑(stAmp v))) / 4096
  exact abs_le.2 (by constructor <;> linarith only [k, abs_le.1 this])

theorem Slab.inner {f g A B} (a : Slab x f A) (b : Slab y g B) :
    2 ^ 58 + 2 ^ 45 * ∑ p ∈ range 820, twice p * (A p * B p) ≤ (if x = 0 ∨ y = 0 then 288230376151711744 else stInner x y f g : ℕ) := by
  split_ifs with h
  --> h : x = 0 ∨ y = 0
  --> ⊢ 2 ^ 58 + 2 ^ 45 * ∑ p ∈ range 820, ↑(twice p) * (A p * B p) ≤ ↑288230376151711744
  · rw [sum_eq_zero fun p hp => mul_eq_zero_of_right _ (mul_eq_zero.2 (h.imp (a p hp).1 (b p hp).1))]; /-> ⊢ 2 ^ 58 + 2 ^ 45 * 0 ≤ ↑288230376151711744 -/ norm_num
  --> h : ¬(x = 0 ∨ y = 0)
  --> ⊢ 2 ^ 58 + 2 ^ 45 * ∑ p ∈ range 820, ↑(twice p) * (A p * B p) ≤ ↑(stInner x y f g)
  have dot := sum_twice (fun p => stHalf0 x p * stHalf0 y p / 8192) fun k hk => by rw [← (unpack hk x).1, ← (unpack hk x).2, ← (unpack hk y).1, ← (unpack hk y).2]
  have one := sum_twice (fun _ => 1) (g := fun _ => 2) fun _ _ => rfl
  --> one : ∑ k ∈ range 20, 2 + 2 * ∑ k ∈ range 390, 2 = ∑ p ∈ range 820, twice p * 1
  have N := norm_eq
  --> N : ∀ (s l : ℕ), stNorm s l = ∑ p ∈ range 820, twice p * ((stHalf0 s p - if l = 0 then 0 else 2147483648) + ((if l = 0 then 0 else 2147483648) - stHalf0 s p) - if l = 2 then 2147483646 else 0)
  unfold Slab at a b
  --> a : ∀ p ∈ range 820, (x = 0 → A p = 0) ∧ |↑(stHalf0 x p) - 2 ^ 31 - 2 ^ 29 * A p| ≤ ↑(2048 + stLen x * f) / 4096
  --> b : ∀ p ∈ range 820, (y = 0 → B p = 0) ∧ |↑(stHalf0 y p) - 2 ^ 31 - 2 ^ 29 * B p| ≤ ↑(2048 + stLen y * g) / 4096
  generalize range 820 = P at *
  --> P : Finset ℕ
  --> a : ∀ p ∈ P, (x = 0 → A p = 0) ∧ |↑(stHalf0 x p) - 2 ^ 31 - 2 ^ 29 * A p| ≤ ↑(2048 + stLen x * f) / 4096
  --> b : ∀ p ∈ P, (y = 0 → B p = 0) ∧ |↑(stHalf0 y p) - 2 ^ 31 - 2 ^ 29 * B p| ≤ ↑(2048 + stLen y * g) / 4096
  --> one : ∑ k ∈ range 20, 2 + 2 * ∑ k ∈ range 390, 2 = ∑ p ∈ P, twice p * 1
  --> N : ∀ (s l : ℕ), stNorm s l = ∑ p ∈ P, …
  --> ⊢ 2 ^ 58 + 2 ^ 45 * ∑ p ∈ P, ↑(twice p) * (A p * B p) ≤ ↑(stInner x y f g)
  simp only [stInner_, stDot_, add_assoc (_ * 410), dot]
  --> ⊢ … ≤ ↑(∑ p ∈ P, twice p * (stHalf0 x p * stHalf0 y p / 8192) + 1188950301625812545 + ((2048 + stLen x * f) * stNorm y 1 + (2048 + stLen y * g) * stNorm x 1 + (2048 + stLen x * f) * (2048 + stLen y * g)) / 33554432 - 262144 * (stNorm x 0 + stNorm y 0))
  clear dot
  generalize 2048 + stLen x * f = e, 2048 + stLen y * g = e' at *
  --> e e' : ℕ;  a : ∀ p ∈ P, (x = 0 → A p = 0) ∧ |↑(stHalf0 x p) - 2 ^ 31 - 2 ^ 29 * A p| ≤ ↑e / 4096
  --> b : ∀ p ∈ P, (y = 0 → B p = 0) ∧ |↑(stHalf0 y p) - 2 ^ 31 - 2 ^ 29 * B p| ≤ ↑e' / 4096
  --> ⊢ … ≤ ↑(… + (e * stNorm y 1 + e' * stNorm x 1 + e * e') / 33554432 - 262144 * (stNorm x 0 + stNorm y 0))
  have key {x y : ℕ} {u v : ℝ} (a : |x - 2 ^ 31 - 2 ^ 29 * u| ≤ e / (4096 : ℝ)) (b : |y - 2 ^ 31 - 2 ^ 29 * v| ≤ e' / (4096 : ℝ)) :
      2 ^ 45 * (u * v) + 2 ^ 18 * x + 2 ^ 18 * y ≤ ↑(x * y / 8192) + (2 ^ 49 + 1 + e * e' / 2 ^ 37) + e / 2 ^ 25 * |(y - 2 ^ 31 : ℝ)| + e' / 2 ^ 25 * |(x - 2 ^ 31 : ℝ)| := by
    have this {a b c d : ℝ} (h : |a| ≤ b) (k : |c| ≤ d) := abs_le.1 ((abs_mul ..).trans_le (mul_le_mul h k (abs_nonneg _) ((abs_nonneg _).trans h)))
    --> this : ∀ {a b c d : ℝ}, |a| ≤ b → |c| ≤ d → -(b * d) ≤ a * c ∧ a * c ≤ b * d
    have k := (cast_floor (x * y) 8192).2
    --> k : ↑(x * y) ≤ ↑8192 * (↑(x * y / 8192) + 1)
    push_cast at k
    --> k : ↑x * ↑y ≤ 8192 * (↑(x * y / 8192) + 1)
    linarith only [k, this a b, this a (le_refl |(y - 2 ^ 31 : ℝ)|), this b (le_refl |(x - 2 ^ 31 : ℝ)|)]
  replace key := sum_le_sum fun p hp => mul_le_mul_of_nonneg_left (key (a p hp).2 (b p hp).2) (twice p).cast_nonneg
  --> key : ∑ i ∈ P, ↑(twice i) * (2 ^ 45 * (A i * B i) + 2 ^ 18 * ↑(stHalf0 x i) + 2 ^ 18 * ↑(stHalf0 y i)) ≤ ∑ i ∈ P, ↑(twice i) * (↑(stHalf0 x i * stHalf0 y i / 8192) + (2 ^ 49 + 1 + ↑e * ↑e' / 2 ^ 37) + ↑e / 2 ^ 25 * |↑(stHalf0 y i) - 2 ^ 31| + ↑e' / 2 ^ 25 * |↑(stHalf0 x i) - 2 ^ 31|)
  have norm (s) : ∑ p ∈ P, (twice p * stHalf0 s p : ℝ) = stNorm s 0 ∧ ∑ p ∈ P, twice p * |(stHalf0 s p - 2 ^ 31 : ℝ)| = stNorm s 1 := by
    simp only [N, Nat.cast_sum, Nat.cast_mul, reduceIte, Nat.reduceEqDiff, Nat.sub_zero (_ + _), cast_dist]
    --> ⊢ … = ∑ x ∈ P, ↑(twice x) * |↑(stHalf0 s x) - ↑0| ∧ … = ∑ x ∈ P, ↑(twice x) * |↑(stHalf0 s x) - ↑2147483648|
    constructor <;> exact sum_congr rfl (by norm_num)
  simp only [sum_const, card_range, mul_one] at one
  --> one : 20 • 2 + 2 * 390 • 2 = ∑ x ∈ P, twice x
  simp only [mul_add, sum_add_distrib, mul_left_comm _ (2 ^ _ : ℝ), mul_left_comm _ (_ / _ : ℝ), ← mul_sum, ← sum_mul, norm, ← Nat.cast_mul (twice _) (_ / _), ← Nat.cast_sum, ← one] at key
  --> key : 2 ^ 45 * ∑ i ∈ P, ↑(twice i) * (A i * B i) + 2 ^ 18 * ↑(stNorm x 0) + 2 ^ 18 * ↑(stNorm y 0) ≤ ↑(∑ x_1 ∈ P, twice x_1 * (stHalf0 x x_1 * stHalf0 y x_1 / 8192)) + (↑(20 • 2 + 2 * 390 • 2) * 2 ^ 49 + ↑(20 • 2 + 2 * 390 • 2) * 1 + ↑(20 • 2 + 2 * 390 • 2) * (↑e * ↑e' / 2 ^ 37)) + ↑e / 2 ^ 25 * ↑(stNorm y 1) + ↑e' / 2 ^ 25 * ↑(stNorm x 1)
  have k := (cast_floor (e * stNorm y 1 + e' * stNorm x 1 + e * e') 33554432).2
  --> k : ↑(e * stNorm y 1 + e' * stNorm x 1 + e * e') ≤ ↑33554432 * (↑((e * stNorm y 1 + e' * stNorm x 1 + e * e') / 33554432) + 1)
  grw [cast_tsub, ← le_max_left]
  --> ⊢ … ≤ ↑(… + …) - ↑(262144 * (stNorm x 0 + stNorm y 0))
  push_cast [smul_eq_mul] at key k ⊢
  --> key : … ≤ ∑ x_1 ∈ P, ↑(twice x_1) * ↑… + (1600 * 2 ^ 49 + 1600 * 1 + 1600 * (↑e * ↑e' / 2 ^ 37)) + ↑e / 2 ^ 25 * ↑(stNorm y 1) + ↑e' / 2 ^ 25 * ↑(stNorm x 1)
  --> k : ↑e * ↑(stNorm y 1) + ↑e' * ↑(stNorm x 1) + ↑e * ↑e' ≤ 33554432 * …
  --> ⊢ … ≤ ∑ x_1 ∈ P, ↑(twice x_1) * ↑(stHalf0 x x_1 * stHalf0 y x_1 / 8192) + 1188950301625812545 + ↑(… / 33554432) - 262144 * (↑(stNorm x 0) + ↑(stNorm y 0))
  linarith only [key, k, show (0 : ℝ) ≤ e * e' by positivity]

end
end St
end

section -- Site.Sink
/-! Entries of the frames, and the dressed sink. -/

namespace St.Leg
open Finset Prog Net
variable [Prog] {e l k K N s : ℕ} (h : Leg e l k K N)
include h

theorem J0_eq (hs : s < 2) (i : Fin (tlDim l)) {r} (hr : r < stR (stPair e (stSecOf e i))) :
    stJ0 (stBlk (2 * e + s) i) (stIdx (2 * e + s) i) r = J (stBlk (2 * e + s) i) (stIdx (2 * e + s) i) r * gain (2 * stPair e (stSecOf e i) + s) r := by
  have d {a} : (2 * a + s) / 2 = a := by omega
  have hb := (state_ok (p := 2 * e + s) (by omega) (by rw [d, h.2.1]; exact i.2)).1
  --> hb : stBlk (2 * e + s) ↑i < stBlocks
  rw [← d (a := stPair _ _), ← (port hs).1] at hr
  --> hr : r < stR (stBlk (2 * e + s) ↑i / 2)
  simp +contextual only [← (port hs).1, stJ0_, stGain_, hr, if_true, gain, J, defect_eq hb, Nat.cast_ite, Nat.cast_one, Nat.cast_zero]

theorem JJ_eq (i : Fin (tlDim l)) {a} (ha : k < 2 ∧ s < 2 ∧ a ∈ cap K N) : JJ e s i a = stJJ (2 * e + s) i a.1 a.2 := by
  rw [stJJ_, show (2 * e + s) / 2 = e by omega]
  --> ⊢ JJ e s (↑i) a = if stSecOf e ↑i = stSector a.1 a.2 then stJ0 (stBlk (2 * e + s) ↑i) (stIdx (2 * e + s) ↑i) (stPos a.1 a.2) else 0
  exact if_ctx_congr .rfl (fun c => c ▸ (h.J0_eq ha.2.1 i (c ▸ (h.of_mem ha.1 ha.2.2).2.2.1)).symm) fun _ => rfl

theorem JJ_at (i : Fin (tlDim l)) (a) (ha : k < 2 ∧ s < 2 ∧ a ∈ cap K N) : JJ e s i a = if Q l i = charge a then stJJ (2 * e + s) i a.1 a.2 else 0 := by
  obtain rfl := h.2.1
  --> h : Leg e (stLeg e) k K N;  i : Fin (tlDim (stLeg e))
  --> ⊢ JJ e s (↑i) a = if Q (stLeg e) ↑i = charge a then stJJ (2 * e + s) (↑i) a.1 a.2 else 0
  simp +contextual only [← h.JJ_eq i ha, Q_eq h.1 i.2, (h.of_mem ha.1 ha.2.2).2.1, secQ_inj, JJ, if_true]

theorem conj (hk : k < 2) (g : ℕ) {x : Edge → Edge → ℝ} (hq : ∀ a b, x a b ≠ 0 → charge a = charge b + (1, 0)) (hx : ∀ a b, x a b =
      if b = (if g = 0 then a.1 - 2 else a.1, if g = 0 then a.2 else a.2 + 2) then if (if g = 0 then a.1 % 2 = 0 ∧ 2 ≤ a.1 else a.2 % 2 = 0) then 1 else 0 else 0) :
    (h.frame hk).conj x = .of fun i j => if Q l i.1 - Q l j.1 = (1, 0) then stConj e g i.1 j.1 else 0 := by
  ext i j
  --> i j : Fin (tlDim l)
  --> ⊢ (h.frame hk).conj x i j = Matrix.of (fun i j => if Q l ↑i - Q l ↑j = (1, 0) then stConj e g ↑i ↑j else 0) i j
  rw [Matrix.of_apply]; split_ifs with c
  swap; /-> c : ¬Q l ↑i - Q l ↑j = (1, 0)  ⊢ (h.frame hk).conj x i j = 0 -/ · exact not_imp_comm.1 (fun k => sub_eq_of_eq_add' ((h.frame hk).conj_charge hq i j k)) c
  --> c : Q l ↑i - Q l ↑j = (1, 0)  ⊢ (h.frame hk).conj x i j = stConj e g ↑i ↑j
  obtain rfl := h.2.1
  --> h : Leg e (stLeg e) k K N;  i j : Fin (tlDim (stLeg e));  c : Q (stLeg e) ↑i - Q (stLeg e) ↑j = (1, 0)
  have hq := ((ok_states e h.1).1 i i.2).2.2.1
  --> hq : stSecOf e ↑i < 768
  simp only [Frame.conj, Matrix.of_apply, hx, mul_ite, mul_zero, mul_one, sum_ite_eq', frame, stConj_]
  rw [← sum_filter_of_ne (s := cap K N) (p := fun a => stSecOf e i = stSector a.1 a.2) fun a _ => not_imp_comm.1 fun c => by simp [JJ, c], h.sum_lanes hk hq]
  refine sum_congr rfl fun r hr => ?_
  --> r : ℕ;  hr : r ∈ range (stR (stPair e (stSecOf e ↑i)))  ⊢ (long)
  have cap (a b) : stCapped e a b = 1 ↔ (a, b) ∈ cap K N := by simp [stCapped_, mem_cap, h.2.2.2]
  have jj {a} (ha) := h.JJ_eq j (a := a) ⟨hk, one_lt_two, ha⟩
  --> jj : ∀ {a : Edge}, a ∈ Net.cap K N → JJ e 1 (↑j) a = stJJ (2 * e + 1) (↑j) a.1 a.2  ⊢ (long)
  rw [mem_range] at hr
  --> hr : r < stR (stPair e (stSecOf e ↑i))  ⊢ (long)
  simp +contextual only [stJ1_, Nat.add_sub_cancel_left, ite_self, cap, jj, stJJ_, JJ.eq_1 e 0, h.lanes_mem hk hq hr, if_true, h.J0_eq two_pos i hr]
  simp only [(port two_pos).1, mul_ite, mul_zero, ← ite_and, show (2 * e + 1) / 2 = e by omega]
  exact if_congr and_left_comm rfl rfl

theorem conj_north (hk : k < 2 := by decide) : (h.frame hk).conj north = .of fun i j => if Q l i.1 - Q l j.1 = (1, 0) then stConj e 0 i.1 j.1 else 0 :=
  h.conj hk 0 north_charge (by grind [north])

theorem conj_south (hk : k < 2 := by decide) : (h.frame hk).conj south = .of fun i j => if Q l i.1 - Q l j.1 = (1, 0) then stConj e 1 i.1 j.1 else 0 :=
  h.conj hk 1 south_charge (by grind [south])

end St.Leg
end

section -- Site.Mass
/-! `stMass` bounds the squared norm of the site tensor on four classes. -/

namespace St
open Finset Prog Gram Net
noncomputable section

theorem sq_sum (X : ℕ → ℝ) : (∑ t ∈ range 40, X t) ^ 2 = ∑ p ∈ range 820, twice p * (X (p % 40) * X ((p + p / 40) % 40)) := by
  have this (p) (x : ℝ) : twice p * x = x + if 40 ≤ p then x else 0 := by unfold twice; /-> ⊢ ↑(if p < 40 then 1 else 2) * x = x + if 40 ≤ p then x else 0 -/ split_ifs <;> first | omega | push_cast; ring
  let f (t u : ℕ) := (u + 40 - t) % 40 * 40 + t
  have a : ∀ t < 40, ∀ u < 40, f t u % 40 = t ∧ (f t u + f t u / 40) % 40 = u ∧ (¬f t u < 820 ↔ f u t < 820 ∧ 40 ≤ f u t) := by unfold f; /-> ⊢ ∀ t < 40, ∀ u < 40, ((u + 40 - t) % 40 * 40 + t) % 40 = t ∧ ((u + 40 - t) % 40 * 40 + t + ((u + 40 - t) % 40 * 40 + t) / 40) % 40 = u ∧ (¬(u + 40 - t) % 40 * 40 + t < 820 ↔ (t + 40 - u) % 40 * 40 + u < 820 ∧ 40 ≤ (t + 40 - u) % 40 * 40 + u) -/ decide +kernel
  have b (p) (h : p < 820) : f (p % 40) ((p + p / 40) % 40) = p := by
    have : ((p + p / 40) % 40 + 40 - p % 40) % 40 = p / 40 := by have : p / 40 < 40 := (by omega); clear * - this; generalize p / 40 = d at *; /-> d : ℕ;  this : d < 40  ⊢ ((p + d) % 40 + 40 - p % 40) % 40 = d -/ omega
    simp only [f, this, Nat.div_add_mod']
  clear_value f
  simp only [this]
  --> ⊢ (∑ t ∈ range 40, X t) ^ 2 = ∑ x ∈ range 820, (X (x % 40) * X ((x + x / 40) % 40) + if 40 ≤ x then X (x % 40) * X ((x + x / 40) % 40) else 0)
  rw [sum_add_distrib, ← sum_filter, sq, sum_mul_sum, ← sum_product', ← sum_filter_add_sum_filter_not _ fun x => f x.1 x.2 < 820]
  --> ⊢ ∑ x ∈ range 40 ×ˢ range 40 with f x.1 x.2 < 820, X x.1 * X x.2 + ∑ x ∈ range 40 ×ˢ range 40 with ¬f x.1 x.2 < 820, X x.1 * X x.2 = ∑ x ∈ range 820, X (x % 40) * X ((x + x / 40) % 40) + ∑ a ∈ range 820 with 40 ≤ a, X (a % 40) * X ((a + a / 40) % 40)
  refine congrArg₂ _ (sum_nbij' (fun x => f x.1 x.2) (fun p => (p % 40, (p + p / 40) % 40)) ?_ ?_ ?_ ?_ ?_)
    (sum_nbij' (fun x => f x.2 x.1) (fun p => ((p + p / 40) % 40, p % 40)) ?_ ?_ ?_ ?_ ?_) <;>
    simp +contextual only [mem_filter, mem_product, mem_range, a, b, Nat.mod_lt _ (show 0 < 40 by decide), and_self, implies_true, mul_comm]
  --> ⊢ ∀ (a : ℕ × ℕ), (a.1 < 40 ∧ a.2 < 40) ∧ ¬f a.1 a.2 < 820 → f a.2 a.1 < 820 ∧ 40 ≤ f a.2 a.1
  exact fun x h => (a _ h.1.1 _ h.1.2).2.2.1 h.2

variable [Prog] [Gram] {y p l kind v lh lv Kh Nh Kv Nv : ℕ}

def part (m : ℕ) (a b : ℕ → ℕ → ℝ) (t : ℕ) : ℝ := ∑ x ∈ range (stFours m), (-1) ^ stFour m x 2 * (a (stFour m x 0) t * b (stFour m x 1) t)

/-- An entry of the site tensor, from four functions of the component and the node. -/
def form (w e s n : ℕ → ℕ → ℝ) : ℝ := ∑ t ∈ range 40, ∑ m ∈ range 4, part m w n t * part (4 + m) e s t

theorem slab_eq (h v m n p) : slab h v m n p = ∑ i ∈ range (stNum h) ×ˢ range (stNum v),
    part m (mixed (stFrom h + i.1)) (mixed (stFrom v + i.2)) (p % 40) * part n (mixed (stFrom h + i.1)) (mixed (stFrom v + i.2)) ((p + p / 40) % 40) := by
  simp only [slab, gram, part, sum_mul_sum]
  rw [sum_congr (s₁ := range (stNum h) ×ˢ _) rfl fun _ _ => (sum_product' ..).symm, sum_comm]; simp only [mul_sum, sum_product]; congr! 4; /-> a✝³ : x✝³ ∈ range (stFours m);  a✝² : x✝² ∈ range (stFours n);  a✝¹ : x✝¹ ∈ range (stNum h);  a✝ : x✝ ∈ range (stNum v)  ⊢ (long) -/ ring

theorem sum_form (w e s n) : ∑ i ∈ range (stNum w), ∑ j ∈ range (stNum e), ∑ k ∈ range (stNum s), ∑ l ∈ range (stNum n),
    form (mixed (stFrom w + i)) (mixed (stFrom e + j)) (mixed (stFrom s + k)) (mixed (stFrom n + l)) ^ 2 =
    ∑ k ∈ range 16, ∑ p ∈ range 820, twice p * (slab w n (0 + k / 4) (0 + k % 4) p * slab e s (4 + k / 4) (4 + k % 4) p) := by
  have this (f g : ℕ → ℝ) : (∑ m ∈ range 4, f m) * ∑ m ∈ range 4, g m = ∑ k ∈ range 16, f (k / 4) * g (k % 4) := by simp [sum_range_succ]; /-> ⊢ (f 0 + f 1 + f 2 + f 3) * (g 0 + g 1 + g 2 + g 3) = f 0 * g 0 + f 0 * g 1 + f 0 * g 2 + f 0 * g 3 + f 1 * g 0 + f 1 * g 1 + f 1 * g 2 + f 1 * g 3 + f 2 * g 0 + f 2 * g 1 + f 2 * g 2 + f 2 * g 3 + f 3 * g 0 + f 3 * g 1 + f 3 * g 2 + f 3 * g 3 -/ ring
  simp only [form, sq_sum, this, slab_eq, zero_add]
  generalize range 820 = P, range 16 = K
  --> P K : Finset ℕ  ⊢ (long)
  simp only [sum_mul_sum]
  simp only [mul_sum, sum_product, sum_comm (s := range _) (t := K), sum_comm (s := range _) (t := P), sum_comm (s := range (stNum n)) (t := range (stNum e)),
    sum_comm (s := range (stNum n)) (t := range (stNum s)), sum_comm (s := P) (t := K)]
  iterate 6 refine sum_congr rfl fun _ _ => ?_
  --> x✝¹⁰ : x✝¹¹ ∈ K;  x✝⁸ : x✝⁹ ∈ P;  x✝⁶ : x✝⁷ ∈ range (stNum w);  x✝⁴ : x✝⁵ ∈ range (stNum e)
  --> x✝² : x✝³ ∈ range (stNum s);  x✝ : x✝¹ ∈ range (stNum n)  ⊢ (long)
  ring1

def terms : Finset (Σ _ : ℕ, ℕ × ℕ) := (range 4).sigma fun m => range (stFours m) ×ˢ range (stFours (4 + m))

theorem form_eq (w e s n) : form w e s n = ∑ x ∈ terms, (-1) ^ stFour x.1 x.2.1 2 * (-1) ^ stFour (4 + x.1) x.2.2 2 * ∑ t ∈ range 40,
    w (stFour x.1 x.2.1 0) t * e (stFour (4 + x.1) x.2.2 0) t * s (stFour (4 + x.1) x.2.2 1) t * n (stFour x.1 x.2.1 1) t := by
  simp only [form, part, sum_mul_sum]
  --> ⊢ ∑ x ∈ range 40, ∑ m ∈ range 4, ∑ i ∈ range (stFours m), ∑ j ∈ range (stFours (4 + m)), (-1) ^ stFour m i 2 * (w (stFour m i 0) x * n (stFour m i 1) x) * ((-1) ^ stFour (4 + m) j 2 * (e (stFour (4 + m) j 0) x * s (stFour (4 + m) j 1) x)) = …
  simp only [mul_sum]
  --> ⊢ … = ∑ x ∈ terms, ∑ i ∈ range 40, … * (w (stFour x.fst x.snd.1 0) i * e (stFour (4 + x.fst) x.snd.2 0) i * s (stFour (4 + x.fst) x.snd.2 1) i * n (stFour x.fst x.snd.1 1) i)
  rw [sum_comm (s := terms)]; simp only [terms, sum_sigma, sum_product]; congr! 4; ring

abbrev Has (p f c : ℕ) : Prop := stFer c = f ∧ stComp c < stNc p f

def wide (p f i c t : ℕ) : ℝ := if Has p f c then if t < stT then row p i (stComp c * stT + t) else 0 else 0

def level (e i : ℕ) : ℕ := stSecOf e i / 3 + stSecOf e i % 3

theorem dressed_form (H : Leg 0 lh 0 Kh Nh) (V : Leg v lv 1 Kv Nv) (w e : Fin (tlDim lh)) (s n : Fin (tlDim lv)) :
    dressed H.frame V.frame stLam w e s n = if level 0 w + level v s = level v n + level 0 e then
      form (wide 0 (stSecOf 0 w % 3) w) (wide 1 (stSecOf 0 e % 3) e) (wide (2 * v) (stSecOf v s % 3) s) (wide (2 * v + 1) (stSecOf v n % 3) n) else 0 := by
  rw [form_eq, dressed_eq H V (I := terms) (cw := fun x => stComp (stFour x.1 x.2.1 0)) (ce := fun x => stComp (stFour (4 + x.1) x.2.2 0))
    (cs := fun x => stComp (stFour (4 + x.1) x.2.2 1)) (cn := fun x => stComp (stFour x.1 x.2.1 1))
    (γ := fun x => if ((Has 0 (stSecOf 0 w % 3) (stFour x.1 x.2.1 0) ∧ Has 1 (stSecOf 0 e % 3) (stFour (4 + x.1) x.2.2 0)) ∧
      Has (2 * v) (stSecOf v s % 3) (stFour (4 + x.1) x.2.2 1)) ∧ Has (2 * v + 1) (stSecOf v n % 3) (stFour x.1 x.2.1 1)
      then (-1) ^ stFour x.1 x.2.1 2 * (-1) ^ stFour (4 + x.1) x.2.2 2 else 0)]
  swap
  · intro _ h0 _ h1 _ h2 _ h3 _ h4 _ h5 _ h6 _ h7 x y z t _ h8 _ h9
    --> h0 : w1✝ < 2;  h1 : w2✝ < 2;  h2 : e1✝ < 2;  h3 : e2✝ < 2;  h4 : s1✝ < 2;  h5 : s2✝ < 2;  h6 : n1✝ < 2
    --> h7 : n2✝ < 2;  x : stSecOf 0 ↑w % 3 = 1 + w1✝ - w2✝;  y : stSecOf 0 ↑e % 3 = 1 + e1✝ - e2✝
    --> z : stSecOf v ↑s % 3 = 1 + s1✝ - s2✝;  t : stSecOf v ↑n % 3 = 1 + n1✝ - n2✝;  h8 : u✝ < 2
    --> h9 : v✝ < 2  ⊢ (long)
    obtain ⟨k, hk, rfl, rfl, rfl, rfl, rfl, rfl, rfl, rfl, rfl, rfl⟩ := bits ⟨h0, h1, h2, h3, h4, h5, h6, h7, h8, h9⟩
    --> k : ℕ;  hk : k < 1024;  h0 : k / 1 % 2 < 2;  h1 : k / 2 % 2 < 2
    --> x : stSecOf 0 ↑w % 3 = 1 + k / 1 % 2 - k / 2 % 2;  h2 : k / 4 % 2 < 2;  h3 : k / 8 % 2 < 2
    --> y : stSecOf 0 ↑e % 3 = 1 + k / 4 % 2 - k / 8 % 2;  h4 : k / 16 % 2 < 2;  h5 : k / 32 % 2 < 2
    --> z : stSecOf v ↑s % 3 = 1 + k / 16 % 2 - k / 32 % 2;  h6 : k / 64 % 2 < 2;  h7 : k / 128 % 2 < 2
    --> t : stSecOf v ↑n % 3 = 1 + k / 64 % 2 - k / 128 % 2;  h8 : k / 256 % 2 < 2;  h9 : k / 512 % 2 < 2
    --> ⊢ (long)
    rw [← (ok_four.2.2.2 v V.1).resolve_left (not_not.2 V.2.2.1) k hk, stPicked_, ← x, ← y, ← z, ← t]
    simp only [terms, sum_sigma, sum_product, stPick_, ite_zero_mul_ite_zero, ← ite_and, mul_one]
    simp only [Nat.cast_ite, Nat.cast_one, Nat.cast_zero, mul_boole]
    exact sum_congr rfl fun _ _ => sum_congr rfl fun _ _ => sum_congr rfl fun _ _ => if_congr (by unfold Has; clear * -; tauto) rfl rfl
  have : {t ∈ range 40 | t < stT} = range stT := by have := ok_lists.1.2; /-> this : stT ≤ 40 -/ grind
  simp only [wide, ite_zero_mul_ite_zero, and_self, sum_ite_irrel, sum_const_zero]
  simp only [mul_ite, ite_mul, mul_zero, zero_mul, ← sum_filter, this]
  have this {p q : Prop} [Decidable p] [Decidable q] {x : ℝ} (h : x ≠ 0 → (p ↔ q)) : (if p then x else 0) = if q then x else 0 := by clear * - h; grind
  refine this fun k => ?_
  --> ⊢ Q lh ↑w + Q lv ↑s = Q lv ↑n + Q lh ↑e ↔ level 0 ↑w + level v ↑s = level v ↑n + level 0 ↑e
  obtain ⟨x, hx, -⟩ := exists_ne_zero_of_sum_ne_zero k
  --> x : (_ : ℕ) × ℕ × ℕ
  --> hx : x ∈ {a ∈ terms | ((Has 0 (stSecOf 0 ↑w % 3) (stFour a.fst a.snd.1 0) ∧ Has 1 (stSecOf 0 ↑e % 3) (stFour (4 + a.fst) a.snd.2 0)) ∧ Has (2 * v) (stSecOf v ↑s % 3) (stFour (4 + a.fst) a.snd.2 1)) ∧ Has (2 * v + 1) (stSecOf v ↑n % 3) (stFour a.fst a.snd.1 1)}
  simp only [mem_filter, terms, mem_sigma, mem_product, mem_range, Has] at hx
  have := ok_four.2.2.1 _ hx.1.1 _ hx.1.2.1 _ hx.1.2.2
  --> this : stFer (stFour x.fst x.snd.1 0) + stFer (stFour (4 + x.fst) x.snd.2 1) = stFer (stFour x.fst x.snd.1 1) + stFer (stFour (4 + x.fst) x.snd.2 0)
  obtain rfl := H.2.1
  --> H : Leg 0 (stLeg 0) 0 Kh Nh;  w e : Fin (tlDim (stLeg 0))
  --> ⊢ Q (stLeg 0) ↑w + Q lv ↑s = Q lv ↑n + Q (stLeg 0) ↑e ↔ level 0 ↑w + level v ↑s = level v ↑n + level 0 ↑e
  obtain rfl := V.2.1
  --> V : Leg v (stLeg v) 1 Kv Nv;  s n : Fin (tlDim (stLeg v))
  --> ⊢ Q (stLeg 0) ↑w + Q (stLeg v) ↑s = Q (stLeg v) ↑n + Q (stLeg 0) ↑e ↔ …
  simp only [hx, Q_eq H.1 (Fin.is_lt _), Q_eq V.1 (Fin.is_lt _), secQ, Prod.mk_add_mk, Prod.mk.injEq] at this ⊢
  --> this : stSecOf 0 ↑w % 3 + stSecOf v ↑s % 3 = stSecOf v ↑n % 3 + stSecOf 0 ↑e % 3
  --> ⊢ ↑(stSecOf 0 ↑w) / 3 - 128 + (↑(stSecOf v ↑s) / 3 - 128) = ↑(stSecOf v ↑n) / 3 - 128 + (↑(stSecOf 0 ↑e) / 3 - 128) ∧ ↑(stSecOf 0 ↑w) % 3 - 1 + (↑(stSecOf v ↑s) % 3 - 1) = ↑(stSecOf v ↑n) % 3 - 1 + (↑(stSecOf 0 ↑e) % 3 - 1) ↔ …
  unfold level; clear * - this; /-> ⊢ … ↔ stSecOf 0 ↑w / 3 + stSecOf 0 ↑w % 3 + (stSecOf v ↑s / 3 + stSecOf v ↑s % 3) = stSecOf v ↑n / 3 + stSecOf v ↑n % 3 + (stSecOf 0 ↑e / 3 + stSecOf 0 ↑e % 3) -/ omega

/-- `R` is `g` times the combination `M` of the rows of port `p`, and uses only states of level `f`. -/
def Mixes (p e l f : ℕ) (g : ℝ) (M : ℕ → ℝ) (R : ℕ → ℕ → ℝ) : Prop :=
  (∀ i : Fin (tlDim l), M i = 0 ∨ level e i = f) ∧ ∀ c < 8, ∀ t, R c t = ∑ i : Fin (tlDim l), g * M i * wide p (stSecOf e i % 3) i c t

theorem Mixes.form (H : Leg 0 lh 0 Kh Nh) (V : Leg v lv 1 Kv Nv) {fw fe fs fn gw ge gs gn Mw Me Ms Mn W E S N} (a : Mixes 0 0 lh fw gw Mw W)
    (b : Mixes 1 0 lh fe ge Me E) (c : Mixes (2 * v) v lv fs gs Ms S) (d : Mixes (2 * v + 1) v lv fn gn Mn N) :
    gw * ge * gs * gn * ∑ w : Fin _, Mw w.1 * ∑ e : Fin _, Me e.1 * ∑ s : Fin _, Ms s.1 * ∑ n : Fin _, Mn n.1 * dressed H.frame V.frame stLam w e s n =
      if fw + fs = fn + fe then form W E S N else 0 := by
  have this (x) (h : x ∈ terms) := have h : x.1 < 4 ∧ x.2.1 < stFours x.1 ∧ x.2.2 < stFours (4 + x.1) := by simpa [terms] using h
    And.intro (ok_four.2.1 x.1 (by omega) x.2.1 h.2.1) (ok_four.2.1 (4 + x.1) (by omega) x.2.2 h.2.2)
  --> this : ∀ x ∈ terms, (stFour x.fst x.snd.1 0 < 8 ∧ stFour x.fst x.snd.1 1 < 8) ∧ stFour (4 + x.fst) x.snd.2 0 < 8 ∧ stFour (4 + x.fst) x.snd.2 1 < 8
  simp +contextual only [form_eq, a.2, b.2, c.2, d.2, this]
  simp only [mul_assoc, sum_mul]
  simp only [mul_sum, sum_comm (s := range _) (t := univ), sum_comm (s := terms) (t := univ), ite_sum_zero _ univ]
  refine sum_congr rfl fun w _ => sum_congr rfl fun e _ => sum_congr rfl fun s _ => sum_congr rfl fun n _ => ?_
  --> w : Fin (tlDim lh);  x✝³ : w ∈ univ;  e : Fin (tlDim lh);  x✝² : e ∈ univ;  s : Fin (tlDim lv)
  --> x✝¹ : s ∈ univ;  n : Fin (tlDim lv);  x✝ : n ∈ univ  ⊢ (long)
  obtain a | a := a.1 w; /-> a : Mw ↑w = 0  ⊢ (long) -/ · simp [a]
  --> a : level 0 ↑w = fw  ⊢ (long)
  obtain b | b := b.1 e; /-> b : Me ↑e = 0  ⊢ (long) -/ · simp [b]
  --> b : level 0 ↑e = fe  ⊢ (long)
  obtain c | c := c.1 s; /-> c : Ms ↑s = 0  ⊢ (long) -/ · simp [c]
  --> c : level v ↑s = fs  ⊢ (long)
  obtain d | d := d.1 n; /-> d : Mn ↑n = 0  ⊢ (long) -/ · simp [d]
  --> d : level v ↑n = fn  ⊢ (long)
  simp only [dressed_form, a, b, c, d, form_eq, mul_ite, mul_zero, mul_sum]
  congr! 3; /-> a✝² : fw + fs = fn + fe;  x✝¹ : (_ : ℕ) × ℕ × ℕ;  a✝¹ : x✝¹ ∈ terms;  a✝ : x✝ ∈ range 40  ⊢ (long) -/ ring

theorem mix_use {j i} (hy : y < stSides) (hj : j < tlDim (stLeg (stSide y 0 / 2))) :
    stMix y j i = 0 ∨ stUse y j (stSecOf (stSide y 0 / 2) i % 3) = stSecOf (stSide y 0 / 2) i := by
  have := (ok_sides y hy).2.2 j hj _ (Nat.mod_lt (stSecOf (stSide y 0 / 2) i) three_pos)
  --> this : if 3 ≤ stSide y 1 then stUse y j (stSecOf (stSide y 0 / 2) i % 3) + 2 * (stSecOf (stSide y 0 / 2) i % 3) = 3 * stLevel (stSide y 0 / 2) j ∨ stSecOf (stSide y 0 / 2) j % 3 ≠ stSecOf (stSide y 0 / 2) i % 3 ∧ ¬stCls (stInfo (stSide y 0 / 2) 0) j < stLow else stUse y j (stSecOf (stSide y 0 / 2) j % 3) + 3 = stSecOf (stSide y 0 / 2) j + 3 * stSide y 1
  refine or_iff_not_imp_left.2 fun h => ?_
  --> h : ¬stMix y j i = 0  ⊢ stUse y j (stSecOf (stSide y 0 / 2) i % 3) = stSecOf (stSide y 0 / 2) i
  split_ifs at this with k <;> simp only [stMix_, k, if_true, if_false] at h <;> obtain ⟨h, z⟩ := ite_ne_right_iff.1 h
  --> k : 3 ≤ stSide y 1
  --> this : stUse y j (stSecOf (stSide y 0 / 2) i % 3) + 2 * (stSecOf (stSide y 0 / 2) i % 3) = 3 * stLevel (stSide y 0 / 2) j ∨ stSecOf (stSide y 0 / 2) j % 3 ≠ stSecOf (stSide y 0 / 2) i % 3 ∧ ¬stCls (stInfo (stSide y 0 / 2) 0) j < stLow
  --> h✝ : ¬(if stLevel (stSide y 0 / 2) i = stLevel (stSide y 0 / 2) j then stTurn (stSide y 1 - 3) (stInfo (stSide y 0 / 2) 0) j i else 0) = 0
  --> h : stLevel (stSide y 0 / 2) i = stLevel (stSide y 0 / 2) j
  --> z : stTurn (stSide y 1 - 3) (stInfo (stSide y 0 / 2) 0) j i ≠ 0
  · rw [← h, stLevel_] at this; rw [stTurn_] at z; clear * - this z; /-> this : … = 3 * (stSecOf (stSide y 0 / 2) i / 3 + stSecOf (stSide y 0 / 2) i % 3) ∨ …;  z : (if stCls (stInfo (stSide y 0 / 2) 0) j < stLow ∧ stCls (stInfo (stSide y 0 / 2) 0) i < stLow then stRots stLow (stSide y 1 - 3) (stCls (stInfo (stSide y 0 / 2) 0) j) (stCls (stInfo (stSide y 0 / 2) 0) i) else if j = i then 1 else 0) ≠ 0 -/ grind
  --> k : ¬3 ≤ stSide y 1
  --> this : stUse y j (stSecOf (stSide y 0 / 2) j % 3) + 3 = stSecOf (stSide y 0 / 2) j + 3 * stSide y 1
  --> h✝ : ¬(if stSecOf (stSide y 0 / 2) i + 3 = stSecOf (stSide y 0 / 2) j + 3 * stSide y 1 then if stSide y 1 = 1 then ↑(if j = i then 1 else 0) else (3 - 5 * stV0) * stConj (stSide y 0 / 2) 0 (if stSide y 1 = 0 then j else i) (if stSide y 1 = 0 then i else j) - stConj (stSide y 0 / 2) 1 (if stSide y 1 = 0 then j else i) (if stSide y 1 = 0 then i else j) else 0) = 0
  --> h : stSecOf (stSide y 0 / 2) i + 3 = stSecOf (stSide y 0 / 2) j + 3 * stSide y 1
  --> z : (if stSide y 1 = 1 then ↑(if j = i then 1 else 0) else (3 - 5 * stV0) * stConj (stSide y 0 / 2) 0 (if stSide y 1 = 0 then j else i) (if stSide y 1 = 0 then i else j) - stConj (stSide y 0 / 2) 1 (if stSide y 1 = 0 then j else i) (if stSide y 1 = 0 then i else j)) ≠ 0
  rw [show stSecOf _ i % 3 = stSecOf (stSide y 0 / 2) j % 3 by omega]; /-> ⊢ stUse y j (stSecOf (stSide y 0 / 2) j % 3) = stSecOf (stSide y 0 / 2) i -/ omega

theorem mixes {e a k} (hy : y < stSides) (ha : a < stClasses ∧ stOwner a = y) (he : stSide y 0 / 2 = e) (hk : k < stNum a) (hj : stWho (stFrom a + k) < tlDim (stLeg e)) :
    Mixes (stSide y 0) e (stLeg e) (stFlux a) (stAmp a / 64) (stMix y (stWho (stFrom a + k))) (mixed (stFrom a + k)) := by
  choose o hq hf hb _ flux _ using (ok_classes a ha.1).2.2.2.2 k hk
  --> o : ∀ f < 3, stOf (stFrom a + k) = a;  hq : ∀ f < 3, stUse (stOwner a) (stWho (stFrom a + k)) f < 768
  --> hf : ∀ f < 3, stUse (stOwner a) (stWho (stFrom a + k)) f % 3 = f
  --> hb : ∀ f < 3, stSource (stFrom a + k) f < stBlocks
  --> h✝ : ∀ f < 3, stLines (stSource (stFrom a + k) f) ≤ 128
  --> flux : ∀ f < 3, stLines (stSource (stFrom a + k) f) = 0 ∨ stUse (stOwner a) (stWho (stFrom a + k)) f / 3 + f = stFlux a
  --> a✝ : ∀ f < 3, ∑ r ∈ range (stLines (stSource (stFrom a + k) f)), (stMixWord (((stFrom a + k) * 3 + f) * 128 + r) - 72057594037927936 + (72057594037927936 - stMixWord (((stFrom a + k) * 3 + f) * 128 + r)) + 2) ≤ 72057594037927936
  have hp := (ok_sides y hy).1
  --> hp : stSide y 0 < 2 * stEdges
  obtain ⟨A, B⟩ := ok_states e (by omega)
  --> A : ∀ i < tlDim (stLeg e), 127 ≤ tlF (stLeg e) (tlTile (stLeg e) i) ∧ tlF (stLeg e) (tlTile (stLeg e) i) ≤ 129 ∧ stSecOf e i < 768 ∧ 0 < stR (stPair e (stSecOf e i)) ∧ stFirst e (stSecOf e i) ≤ i ∧ i < stFirst e (stSecOf e i) + (stD (stPair e (stSecOf e i)) + stR (stPair e (stSecOf e i)))
  --> B : ∀ q < 768, stPair e q < stPairs ∧ ∀ j < stD (stPair e q) + stR (stPair e q), stFirst e q + j < tlDim (stLeg e) ∧ stSecOf e (stFirst e q + j) = q ∧ stType (stPair e q) = stInfo e 0 ∧ ∀ s < 2, stC (2 * stPair e q + s) = stNc (2 * e + s) (q % 3)
  have use (i) := mix_use (i := i) hy (he ▸ hj)
  --> use : ∀ (i : ℕ), stMix y (stWho (stFrom a + k)) i = 0 ∨ stUse y (stWho (stFrom a + k)) (stSecOf (stSide y 0 / 2) i % 3) = stSecOf (stSide y 0 / 2) i
  generalize stFrom a + k = z at *
  --> z : ℕ;  hj : stWho z < tlDim (stLeg e);  o : ∀ f < 3, stOf z = a
  --> hq : ∀ f < 3, stUse (stOwner a) (stWho z) f < 768
  --> hf : ∀ f < 3, stUse (stOwner a) (stWho z) f % 3 = f;  hb : ∀ f < 3, stSource z f < stBlocks
  --> h✝ : ∀ f < 3, stLines (stSource z f) ≤ 128
  --> flux : ∀ f < 3, stLines (stSource z f) = 0 ∨ stUse (stOwner a) (stWho z) f / 3 + f = stFlux a
  --> a✝ : ∀ f < 3, ∑ r ∈ range (stLines (stSource z f)), (stMixWord ((z * 3 + f) * 128 + r) - 72057594037927936 + (72057594037927936 - stMixWord ((z * 3 + f) * 128 + r)) + 2) ≤ 72057594037927936
  --> use : ∀ (i : ℕ), stMix y (stWho z) i = 0 ∨ stUse y (stWho z) (stSecOf (stSide y 0 / 2) i % 3) = stSecOf (stSide y 0 / 2) i
  --> ⊢ Mixes (stSide y 0) e (stLeg e) (stFlux a) (↑(stAmp a) / 64) (stMix y (stWho z)) (mixed z)
  have d {a} : (2 * a + stSide y 0 % 2) / 2 = a := by omega
  simp only [stSource_, stLines_, o 0 three_pos, ha, he, d] at hq hf hb flux use
  --> hq : ∀ f < 3, stUse y (stWho z) f < 768;  hf : ∀ f < 3, stUse y (stWho z) f % 3 = f
  --> hb : ∀ f < 3, 2 * stPair e (stUse y (stWho z) f) + stSide y 0 % 2 < stBlocks
  --> flux : ∀ f < 3, stD (stPair e (stUse y (stWho z) f)) + stR (stPair e (stUse y (stWho z) f)) = 0 ∨ stUse y (stWho z) f / 3 + f = stFlux a
  --> use : ∀ (i : ℕ), stMix y (stWho z) i = 0 ∨ stUse y (stWho z) (stSecOf e i % 3) = stSecOf e i
  refine ⟨fun i => (use i).imp_right fun h => ?_, fun c hc t => ?_⟩
  --> i : Fin (tlDim (stLeg e));  h : stUse y (stWho z) (stSecOf e ↑i % 3) = stSecOf e ↑i
  --> ⊢ level e ↑i = stFlux a
  · exact (h ▸ flux _ (Nat.mod_lt (stSecOf e i) three_pos) :).resolve_left (by have := (A i i.2).2.2.2.1; /-> this : 0 < stR (stPair e (stSecOf e ↑i))  ⊢ ¬stD (stPair e (stSecOf e ↑i)) + stR (stPair e (stSecOf e ↑i)) = 0 -/ omega)
  --> c : ℕ;  hc : c < 8;  t : ℕ
  --> ⊢ mixed z c t = ∑ i, ↑(stAmp a) / 64 * stMix y (stWho z) ↑i * wide (stSide y 0) (stSecOf e ↑i % 3) (↑i) c t
  replace hc := ok_four.1 c hc
  --> hc : stFer c < 3
  simp only [mixed, stHas_, stFactor_, stSource_, stLines_, o 0 three_pos, ha, he, d, mul_sum]
  specialize hf _ hc; specialize hb _ hc; replace B := (B _ (hq _ hc)).2
  --> hb : 2 * stPair e (stUse y (stWho z) (stFer c)) + stSide y 0 % 2 < stBlocks
  --> hf : stUse y (stWho z) (stFer c) % 3 = stFer c  ⊢ (long)
  generalize hq : stUse y (stWho z) (stFer c) = q at hf hb B
  --> q : ℕ;  hq : stUse y (stWho z) (stFer c) = q;  hf : q % 3 = stFer c
  --> hb : 2 * stPair e q + stSide y 0 % 2 < stBlocks
  --> B : ∀ j < stD (stPair e q) + stR (stPair e q), stFirst e q + j < tlDim (stLeg e) ∧ stSecOf e (stFirst e q + j) = q ∧ stType (stPair e q) = stInfo e 0 ∧ ∀ s < 2, stC (2 * stPair e q + s) = stNc (2 * e + s) (q % 3)
  --> ⊢ ∑ i ∈ range (if stComp c < stC (2 * stPair e q + stSide y 0 % 2) ∧ t < stT then stD (stPair e q) + stR (stPair e q) else 0), ↑(stAmp a) * (stMix y (stWho z) (stFirst e q + i) * ↑(stSc (2 * stPair e q + stSide y 0 % 2) i) / 16 * (urow (2 * stPair e q + stSide y 0 % 2) i (stComp c * stT + t) / 4)) = …
  have C (r hr) := (B r hr).2.2.2 _ (Nat.mod_lt (stSide y 0) two_pos)
  --> C : ∀ r < stD (stPair e q) + stR (stPair e q), stC (2 * stPair e q + stSide y 0 % 2) = stNc (2 * e + stSide y 0 % 2) (q % 3)
  rw [show 2 * e + stSide y 0 % 2 = stSide y 0 by omega] at C
  --> C : ∀ r < stD (stPair e q) + stR (stPair e q), stC (2 * stPair e q + stSide y 0 % 2) = stNc (stSide y 0) (q % 3)
  rw [← sum_range fun i => _ * stMix _ _ i * wide _ (stSecOf e i % 3) i c t, ← sum_of_injOn (t := range (tlDim _)) (s := range (stD (stPair e q) + stR (stPair e q)))
    _ (add_right_injective (stFirst e q)).injOn (fun r hr => mem_range.2 (B r (mem_range.1 hr)).1) (fun i hi h => ?_) fun _ _ => rfl]
  --> ⊢ … = ∑ i ∈ range (stD (stPair e q) + stR (stPair e q)), ↑(stAmp a) / 64 * stMix y (stWho z) (stFirst e q + i) * wide (stSide y 0) (stSecOf e (stFirst e q + i) % 3) (stFirst e q + i) c t
  · rw [apply_ite range, apply_ite (Finset.sum · _), sum_range_zero, ite_sum_zero]
    --> ⊢ (∑ x ∈ …, if stComp c < stC (2 * stPair e q + stSide y 0 % 2) ∧ t < stT then ↑(stAmp a) * (stMix y (stWho z) (stFirst e q + x) * ↑(stSc (2 * stPair e q + stSide y 0 % 2) x) / 16 * (urow (2 * stPair e q + stSide y 0 % 2) x (stComp c * stT + t) / 4)) else 0) = ∑ i ∈ range (stD (stPair e q) + stR (stPair e q)), …
    refine sum_congr rfl fun r hr => ?_
    --> r : ℕ;  hr : r ∈ range (stD (stPair e q) + stR (stPair e q))
    --> ⊢ (if … then ↑(stAmp a) * (stMix y (stWho z) (stFirst e q + r) * ↑(stSc (2 * stPair e q + stSide y 0 % 2) r) / 16 * (urow (2 * stPair e q + stSide y 0 % 2) r (stComp c * stT + t) / 4)) else 0) = ↑(stAmp a) / 64 * stMix y (stWho z) (stFirst e q + r) * wide (stSide y 0) (stSecOf e (stFirst e q + r) % 3) (stFirst e q + r) c t
    rw [mem_range] at hr
    --> hr : r < stD (stPair e q) + stR (stPair e q)
    have := (ok_rows _ hb r (by rwa [d])).1
    --> this : 0 < stSc (2 * stPair e q + stSide y 0 % 2) r
    simp only [wide, Has, row, urow, stBlk_, stIdx_, he, (B r hr).2.1, hf, C r hr, true_and, ← ite_and, mul_ite, mul_zero, Nat.add_sub_cancel_left]
    --> ⊢ (if stComp c < stNc (stSide y 0) (stFer c) ∧ t < stT then ↑(stAmp a) * (… * (brow (2 * stPair e q + stSide y 0 % 2) r (stComp c * stT + t) / ↑(stSc (2 * stPair e q + stSide y 0 % 2) r) / 4)) else 0) = if stComp c < stNc (stSide y 0) (stFer c) ∧ t < stT then … * brow (2 * stPair e q + stSide y 0 % 2) r (stComp c * stT + t) else 0
    congr 1; field_simp; /-> ⊢ ↑(stAmp a) * stMix y (stWho z) (stFirst e q + r) * … * 64 = ↑(stAmp a) * stMix y (stWho z) (stFirst e q + r) * 16 * … * 4 -/ ring
  --> i : ℕ;  hi : i ∈ range (tlDim (stLeg e))
  --> h : i ∉ (fun x => stFirst e q + x) '' ↑(range (stD (stPair e q) + stR (stPair e q)))
  --> ⊢ ↑(stAmp a) / 64 * stMix y (stWho z) i * wide (stSide y 0) (stSecOf e i % 3) i c t = 0
  obtain k | k := use i; /-> hk : k✝ < stNum a;  k : stMix y (stWho z) i = 0 -/ · simp [k]
  --> hk : k✝ < stNum a;  k : stUse y (stWho z) (stSecOf e i % 3) = stSecOf e i
  rw [wide, if_neg fun f => h ?_, mul_zero]
  --> f : Has (stSide y 0) (stSecOf e i % 3) c
  --> ⊢ i ∈ (fun x => stFirst e q + x) '' ↑(range (stD (stPair e q) + stR (stPair e q)))
  rw [← f.1, hq] at k
  --> k : q = stSecOf e i
  have := k ▸ (A i (mem_range.1 hi)).2.2.2.2
  --> this : stFirst e q ≤ i ∧ i < stFirst e q + (stD (stPair e q) + stR (stPair e q))
  exact ⟨i - stFirst e q, mem_range.2 (by omega), Nat.add_sub_cancel' this.1⟩

/-- Side `y` is on port `p` and leg `l`, and its class `f j` has a row for state `j`. -/
abbrev Side (y p kind partner l : ℕ) (f : ℕ → ℕ) : Prop := y < stSides ∧ stSide y 0 = p ∧ stSide y 1 = kind ∧ stSide y 4 = partner ∧
  ∀ j < tlDim l, (∑ k ∈ range (stNum (stClass y (f j))), if stWho (stFrom (stClass y (f j)) + k) = j then 1 else 0) ≠ 0

theorem Side.le {x f e k K N a} (h : Side y p kind x l f) (E : Leg e l k K N) (hp : p / 2 = e) {F : Fin (tlDim l) → ℝ} {G : ℕ → ℝ} (hG : ∀ r, 0 ≤ G r)
    (H : ∀ (j : Fin (tlDim l)) r, stWho (stFrom (stClass y a) + r) = j →
      Mixes p e l (stFlux (stClass y a)) (stAmp (stClass y a) / 64) (stMix y j) (mixed (stFrom (stClass y a) + r)) → F j ≤ G r) :
    ∑ j : Fin (tlDim l) with f j.1 = a, F j ≤ ∑ r ∈ range (stNum (stClass y a)), G r := by
  obtain ⟨hy, rfl, -, -, h⟩ := h
  --> hy : y < stSides;  hp : stSide y 0 / 2 = e
  --> H : ∀ (j : Fin (tlDim l)) (r : ℕ), … → Mixes (stSide y 0) e l (stFlux (stClass y a)) (↑(stAmp (stClass y a)) / 64) (stMix y ↑j) (mixed (stFrom (stClass y a) + r)) → F j ≤ G r
  --> h : ∀ j < tlDim l, (∑ k ∈ range (stNum (stClass y (f j))), if stWho (stFrom (stClass y (f j)) + k) = j then 1 else 0) ≠ 0
  obtain rfl := E.2.1
  --> E : Leg e (stLeg e) k K N;  F : Fin (tlDim (stLeg e)) → ℝ
  --> H : ∀ (j : Fin (tlDim (stLeg e))) (r : ℕ), … → Mixes (stSide y 0) e (stLeg e) (stFlux (stClass y a)) (↑(stAmp (stClass y a)) / 64) (stMix y ↑j) (mixed (stFrom (stClass y a) + r)) → F j ≤ G r
  --> h : ∀ j < tlDim (stLeg e), …
  choose r hr who using fun j : Fin _ => exists_ne_zero_of_sum_ne_zero (h j j.2)
  --> r : Fin (tlDim (stLeg e)) → ℕ
  --> hr : ∀ (j : Fin (tlDim (stLeg e))), r j ∈ range (stNum (stClass y (f ↑j)))
  --> who : ∀ (j : Fin (tlDim (stLeg e))), (if stWho (stFrom (stClass y (f ↑j)) + r j) = ↑j then 1 else 0) ≠ 0
  replace who (j) := (ite_ne_right_iff.1 (who j)).1
  --> who : ∀ (j : Fin (tlDim (stLeg e))), stWho (stFrom (stClass y (f ↑j)) + r j) = ↑j
  refine (sum_le_sum fun j hj => H j (r j) (by rw [← (mem_filter.1 hj).2, who]) ?_).trans <| (sum_image fun i hi j hj h => Fin.ext ?_).ge.trans <| sum_le_sum_of_subset_of_nonneg
    (image_subset_iff.2 fun j hj => (mem_filter.1 hj).2 ▸ hr j) fun _ _ _ => hG _
  swap; /-> i : Fin (tlDim (stLeg e));  hi : i ∈ ↑{j | f ↑j = a};  j : Fin (tlDim (stLeg e));  hj : j ∈ ↑{j | f ↑j = a};  h : r i = r j  ⊢ ↑i = ↑j -/ · rw [← who i, ← who j, (mem_filter.1 hi).2, (mem_filter.1 hj).2, h]
  --> j : Fin (tlDim (stLeg e));  hj : j ∈ {j | f ↑j = a}
  --> ⊢ Mixes (stSide y 0) e (stLeg e) (stFlux (stClass y a)) (↑(stAmp (stClass y a)) / 64) (stMix y ↑j) (mixed (stFrom (stClass y a) + r j))
  obtain rfl := (mem_filter.1 hj).2
  --> H : ∀ (j_1 : Fin (tlDim (stLeg e))) (r : ℕ), stWho (stFrom (stClass y (f ↑j)) + r) = ↑j_1 → Mixes (stSide y 0) e (stLeg e) (stFlux (stClass y (f ↑j))) (↑(stAmp (stClass y (f ↑j))) / 64) (stMix y ↑j_1) (mixed (stFrom (stClass y (f ↑j)) + r)) → F j_1 ≤ G r
  --> hj : j ∈ {j_1 | f ↑j_1 = f ↑j}
  --> ⊢ Mixes (stSide y 0) e (stLeg e) (stFlux (stClass y (f ↑j))) (↑(stAmp (stClass y (f ↑j))) / 64) (stMix y ↑j) (mixed (stFrom (stClass y (f ↑j)) + r j))
  simpa only [who] using mixes hy (class_ok hy _) hp (mem_range.1 (hr j)) ((who j).trans_lt j.2)

variable (H : Leg 0 lh 0 Kh Nh) (V : Leg v lv 1 Kv Nv) {yw ye ys yn kw ke ks kn : ℕ} {fw fe fs fn : ℕ → ℕ}

def Masses (T : Fin (tlDim lh) → Fin (tlDim lh) → Matrix (Fin (tlDim lv)) (Fin (tlDim lv)) ℝ) (fw fe fs fn : ℕ → ℕ) (yw ye ys yn : ℕ) : Prop := ∀ a b c d,
  ∑ w : Fin _ with fw w.1 = a, ∑ e : Fin _ with fe e.1 = b, ∑ s : Fin _ with fs s.1 = c, ∑ n : Fin _ with fn n.1 = d, T w e s n ^ 2 ≤
    let x := stMassWord (stClass yw a) (stClass ye b) (stClass ys c) (stClass yn d)
    if x = 0 then 0 else stMass x (stClass yw a) (stClass ye b) (stClass ys c) (stClass yn d)

theorem masses (W : Side yw 0 kw 0 lh fw) (E : Side ye 1 ke 0 lh fe) (S : Side ys (2 * v) ks ye lv fs) (N : Side yn (2 * v + 1) kn yw lv fn) {T}
    (hT : ∀ (w e : Fin (tlDim lh)) (s n : Fin (tlDim lv)), (T : _ → _ → Matrix _ _ ℝ) w e s n =
      ∑ i : Fin _, stMix yw w i.1 * ∑ j : Fin _, stMix ye e j.1 * ∑ k : Fin _, stMix ys s k.1 * ∑ l : Fin _, stMix yn n l.1 * dressed H.frame V.frame stLam i j k l) :
    Masses T fw fe fs fn yw ye ys yn := by
  intro a b c d
  --> a b c d : ℕ
  --> ⊢ ∑ w with fw ↑w = a, ∑ e with fe ↑e = b, ∑ s with fs ↑s = c, ∑ n with fn ↑n = d, T w e s n ^ 2 ≤ have x := stMassWord (stClass yw a) (stClass ye b) (stClass ys c) (stClass yn d); if x = 0 then 0 else stMass x (stClass yw a) (stClass ye b) (stClass ys c) (stClass yn d)
  have le := sum_le_sum fun k hk => (slab_near (o := 0) N.1 (N.2.2.2.1 ▸ W.1) (by grind) (mem_range.1 hk) a d (by omega)).inner
    (slab_near (o := 4) S.1 (S.2.2.2.1 ▸ E.1) (by grind) (mem_range.1 hk) b c (by omega))
  have pos {y} (h) (a) := (ok_classes _ (class_ok (y := y) h a).1).2.1
  --> pos : ∀ {y : ℕ}, y < stSides → ∀ (a : ℕ), 0 < stAmp (stClass y a)
  have := pos W.1 a; have := pos E.1 b; have := pos S.1 c; have := pos N.1 d
  --> this✝² : 0 < stAmp (stClass yw a);  this✝¹ : 0 < stAmp (stClass ye b)
  --> this✝ : 0 < stAmp (stClass ys c);  this : 0 < stAmp (stClass yn d)
  rw [N.2.2.2.1, S.2.2.2.1, sum_add_distrib, ← mul_sum, ← sum_form, ← Nat.cast_sum, sum_const, card_range, nsmul_eq_mul] at le
  set w := stClass yw a; set e := stClass ye b; set s := stClass ys c; set n := stClass yn d
  --> ⊢ … ≤ have x := stMassWord w e s n; if x = 0 then 0 else stMass x w e s n
  trans ∑ i ∈ range (stNum w), ∑ j ∈ range (stNum e), ∑ k ∈ range (stNum s), ∑ l ∈ range (stNum n), 2 ^ 48 * (if stFlux w + stFlux s = stFlux n + stFlux e then
    form (mixed (stFrom w + i)) (mixed (stFrom e + j)) (mixed (stFrom s + k)) (mixed (stFrom n + l)) else 0) ^ 2 / (stAmp w * stAmp e * stAmp s * stAmp n : ℕ) ^ 2
  --> ⊢ … ≤ ∑ i ∈ range (stNum w), ∑ j ∈ range (stNum e), ∑ k ∈ range (stNum s), ∑ l ∈ range (stNum n), 2 ^ 48 * (if stFlux w + stFlux s = stFlux n + stFlux e then form (mixed (stFrom w + i)) (mixed (stFrom e + j)) (mixed (stFrom s + k)) (mixed (stFrom n + l)) else 0) ^ 2 / ↑(stAmp w * stAmp e * stAmp s * stAmp n) ^ 2
  · refine W.le H rfl (fun _ => by positivity) fun _ _ _ A => E.le H rfl (fun _ => by positivity) fun _ _ _ B =>
      S.le V (by omega) (fun _ => by positivity) fun _ _ _ C => N.le V (by omega) (fun _ => by positivity) fun _ _ _ D => ?_
    --> x✝¹¹ : Fin (tlDim lh);  x✝⁹ : stWho (stFrom (stClass yw a) + x✝¹⁰) = ↑x✝¹¹
    --> A : Mixes 0 0 lh (stFlux (stClass yw a)) (↑(stAmp (stClass yw a)) / 64) (stMix yw ↑x✝¹¹) (mixed (stFrom (stClass yw a) + x✝¹⁰))
    --> x✝⁸ : Fin (tlDim lh);  x✝⁶ : stWho (stFrom (stClass ye b) + x✝⁷) = ↑x✝⁸
    --> B : Mixes 1 0 lh (stFlux (stClass ye b)) (↑(stAmp (stClass ye b)) / 64) (stMix ye ↑x✝⁸) (mixed (stFrom (stClass ye b) + x✝⁷))
    --> x✝⁵ : Fin (tlDim lv);  x✝³ : stWho (stFrom (stClass ys c) + x✝⁴) = ↑x✝⁵
    --> C : Mixes (2 * v) v lv (stFlux (stClass ys c)) (↑(stAmp (stClass ys c)) / 64) (stMix ys ↑x✝⁵) (mixed (stFrom (stClass ys c) + x✝⁴))
    --> x✝² : Fin (tlDim lv);  x✝ : stWho (stFrom (stClass yn d) + x✝¹) = ↑x✝²
    --> D : Mixes (2 * v + 1) v lv (stFlux (stClass yn d)) (↑(stAmp (stClass yn d)) / 64) (stMix yn ↑x✝²) (mixed (stFrom (stClass yn d) + x✝¹))
    --> ⊢ T x✝¹¹ x✝⁸ x✝⁵ x✝² ^ 2 ≤ 2 ^ 48 * (if … then form (mixed (stFrom w + x✝¹⁰)) (mixed (stFrom e + x✝⁷)) (mixed (stFrom s + x✝⁴)) (mixed (stFrom n + x✝¹)) else 0) ^ 2 / …
    rw [← A.form H V B C D, ← hT, le_div_iff₀ (by positivity)]
    --> ⊢ T x✝¹¹ x✝⁸ x✝⁵ x✝² ^ 2 * … ≤ 2 ^ 48 * (↑(stAmp (stClass yw a)) / 64 * (↑(stAmp (stClass ye b)) / 64) * (↑(stAmp (stClass ys c)) / 64) * (↑(stAmp (stClass yn d)) / 64) * T x✝¹¹ x✝⁸ x✝⁵ x✝²) ^ 2
    exact le_of_eq (by push_cast; /-> ⊢ T x✝¹¹ x✝⁸ x✝⁵ x✝² ^ 2 * (↑(stAmp w) * ↑(stAmp e) * ↑(stAmp s) * ↑(stAmp n)) ^ 2 = … -/ ring)
  --> ⊢ ∑ i ∈ range (stNum w), ∑ j ∈ range (stNum e), ∑ k ∈ range (stNum s), ∑ l ∈ range (stNum n), 2 ^ 48 * (if stFlux w + stFlux s = stFlux n + stFlux e then form (mixed (stFrom w + i)) (mixed (stFrom e + j)) (mixed (stFrom s + k)) (mixed (stFrom n + l)) else 0) ^ 2 / ↑(stAmp w * stAmp e * stAmp s * stAmp n) ^ 2 ≤ …
  dsimp only
  --> ⊢ … ≤ if stMassWord w e s n = 0 then 0 else stMass (stMassWord w e s n) w e s n
  rw [ite_eq_right_iff (p := _ = 0) |>.2 fun h => by simp [stMass_, h], stMass_, stMassWord_]
  --> ⊢ … ≤ 8 * ↑(if stFlux w + stFlux s = stFlux n + stFlux e then stSlots (stCouple w n) (stCouple e s) (stAmp w + stAmp n) (stAmp e + stAmp s) - 4611686018427387904 else 0) / ↑(stAmp w * stAmp e * stAmp s * stAmp n) ^ 2
  split
  swap; /-> h✝ : ¬stFlux w + stFlux s = stFlux n + stFlux e  ⊢ ∑ x ∈ range (stNum w), ∑ x ∈ range (stNum e), ∑ x ∈ range (stNum s), ∑ x ∈ range (stNum n), 2 ^ 48 * 0 ^ 2 / … ≤ 8 * ↑0 / … -/ · simp
  --> h✝ : stFlux w + stFlux s = stFlux n + stFlux e
  --> ⊢ ∑ x ∈ range (stNum w), ∑ x_1 ∈ range (stNum e), ∑ x_2 ∈ range (stNum s), ∑ x_3 ∈ range (stNum n), 2 ^ 48 * form (mixed (stFrom w + x)) (mixed (stFrom e + x_1)) (mixed (stFrom s + x_2)) (mixed (stFrom n + x_3)) ^ 2 / … ≤ 8 * ↑(… - 4611686018427387904) / …
  simp only [← sum_div, ← mul_sum, stSlots_]
  gcongr ?_ / _
  grw [cast_tsub, ← le_max_left]
  simp only [Nat.cast_ofNat] at le ⊢
  --> le : 16 * 2 ^ 58 + … ≤ …  ⊢ (long)
  linarith only [le]

theorem Side.plain {x f} (h : Side y p 1 x l f) (j : Fin (tlDim l)) (F : Fin (tlDim l) → ℝ) : ∑ i : Fin _, stMix y j i.1 * F i = F j := by
  rw [Fintype.sum_eq_single j fun i k => ?_] <;> simp [stMix_, h.2.2.1]; /-> i : Fin (tlDim l);  k : i ≠ j  ⊢ stSecOf (stSide y 0 / 2) ↑i = stSecOf (stSide y 0 / 2) ↑j → ↑j = ↑i → F i = 0 -/ omega

theorem Leg.sink_eq (s n : Fin (tlDim lv)) :
    Frame.sink V.frame stV0 s n = if stSecOf v s = stSecOf v n + 3 then (3 - 5 * stV0) * stConj v 0 s n - stConj v 1 s n else 0 := by
  have : Q lv s - Q lv n = (1, 0) ↔ stSecOf v s = stSecOf v n + 3 := by
    obtain rfl := V.2.1
    --> V : Leg v (stLeg v) 1 Kv Nv;  s n : Fin (tlDim (stLeg v))
    --> ⊢ Q (stLeg v) ↑s - Q (stLeg v) ↑n = (1, 0) ↔ stSecOf v ↑s = stSecOf v ↑n + 3
    simp only [Q_eq V.1 (Fin.is_lt _), secQ, Prod.mk_sub_mk, Prod.mk.injEq]; /-> ⊢ ↑(stSecOf v ↑s) / 3 - 128 - (↑(stSecOf v ↑n) / 3 - 128) = 1 ∧ ↑(stSecOf v ↑s) % 3 - 1 - (↑(stSecOf v ↑n) % 3 - 1) = 0 ↔ stSecOf v ↑s = stSecOf v ↑n + 3 -/ omega
  simp [Frame.sink, V.conj_north, V.conj_south, this]; /-> ⊢ ((if stSecOf v ↑s = stSecOf v ↑n + 3 then (3 - 5 * stV0) * stConj v 0 ↑s ↑n else 0) - if stSecOf v ↑s = stSecOf v ↑n + 3 then stConj v 1 ↑s ↑n else 0) = … -/ split_ifs <;> ring

theorem Side.sink {x f} (h : Side y p kind x lv f) (hp : p / 2 = v) (s n : Fin (tlDim lv)) :
    (kind = 0 → stMix y s n = Frame.sink V.frame stV0 s n) ∧ (kind = 2 → stMix y n s = Frame.sink V.frame stV0 s n) := by
  constructor <;> rintro rfl <;> simp [stMix_, h.2.1, h.2.2.1, hp, V.sink_eq]
  --> h : Side y p 0 x lv f
  --> ⊢ (if stSecOf v ↑n + 3 = stSecOf v ↑s then (3 - 5 * stV0) * stConj v 0 ↑s ↑n - stConj v 1 ↑s ↑n else 0) = if stSecOf v ↑s = stSecOf v ↑n + 3 then (3 - 5 * stV0) * stConj v 0 ↑s ↑n - stConj v 1 ↑s ↑n else 0
  exact if_congr (by omega) rfl rfl

variable (W : Side yw 0 1 0 lh fw) (E : Side ye 1 1 0 lh fe)
include W E

theorem masses_T (S : Side ys (2 * v) 1 ye lv fs) (N : Side yn (2 * v + 1) 1 yw lv fn) : Masses (dressed H.frame V.frame stLam) fw fe fs fn yw ye ys yn :=
  masses H V W E S N fun _ _ _ _ => by rw [W.plain, E.plain, S.plain, N.plain]

theorem masses_TN (S : Side ys (2 * v) 1 ye lv fs) (N : Side yn (2 * v + 1) 2 yw lv fn) :
    Masses (dressed H.frame V.frame stLam · · * Frame.sink V.frame stV0) fw fe fs fn yw ye ys yn :=
  masses H V W E S N fun _ _ _ _ => by
    --> ⊢ (dressed (H.frame ⋯) (V.frame ⋯) stLam x✝³ x✝² * (V.frame ⋯).sink stV0) x✝¹ x✝ = ∑ i, stMix yw ↑x✝³ ↑i * ∑ j, stMix ye ↑x✝² ↑j * ∑ k, stMix ys ↑x✝¹ ↑k * ∑ l, stMix yn ↑x✝ ↑l * dressed (H.frame ⋯) (V.frame ⋯) stLam i j k l
    rw [W.plain, E.plain, S.plain, Matrix.mul_apply]; /-> ⊢ ∑ j, dressed (H.frame ⋯) (V.frame ⋯) stLam x✝³ x✝² x✝¹ j * (V.frame ⋯).sink stV0 j x✝ = ∑ l, stMix yn ↑x✝ ↑l * dressed (H.frame ⋯) (V.frame ⋯) stLam x✝³ x✝² x✝¹ l -/ exact sum_congr rfl fun _ _ => by rw [(N.sink V (by omega) ..).2 rfl, mul_comm]

theorem masses_NT (S : Side ys (2 * v) 0 ye lv fs) (N : Side yn (2 * v + 1) 1 yw lv fn) :
    Masses (Frame.sink V.frame stV0 * dressed H.frame V.frame stLam · ·) fw fe fs fn yw ye ys yn :=
  masses H V W E S N fun _ _ _ _ => by
    --> ⊢ ((V.frame ⋯).sink stV0 * dressed (H.frame ⋯) (V.frame ⋯) stLam x✝³ x✝²) x✝¹ x✝ = ∑ i, stMix yw ↑x✝³ ↑i * ∑ j, stMix ye ↑x✝² ↑j * ∑ k, stMix ys ↑x✝¹ ↑k * ∑ l, stMix yn ↑x✝ ↑l * dressed (H.frame ⋯) (V.frame ⋯) stLam i j k l
    rw [W.plain, E.plain, Matrix.mul_apply]; /-> ⊢ ∑ j, (V.frame ⋯).sink stV0 x✝¹ j * dressed (H.frame ⋯) (V.frame ⋯) stLam x✝³ x✝² j x✝ = ∑ k, stMix ys ↑x✝¹ ↑k * ∑ l, stMix yn ↑x✝ ↑l * dressed (H.frame ⋯) (V.frame ⋯) stLam x✝³ x✝² k l -/ exact sum_congr rfl fun _ _ => by rw [(S.sink V (by omega) ..).1 rfl, N.plain]

end
end St
end

section -- Site.Hats
/-! site/hat.py, as written out by site/stcert.py. -/

open St.Prog in
open St.Gram in
class St.Hats [Prog] [Gram] where
  stGv : ℕ
  stGy : ℕ
  gapFlux (i : ℕ) : ℕ
  stState (d : ℕ) (j : ℕ) : ℕ
  stRank (n : ℕ) : ℕ
  stMember (f : ℕ) (r : ℕ) : ℕ
  stRaises (k : ℕ) (r : ℕ) (w : ℕ) (e : ℕ) (s : ℕ) : ℕ
  stRaise (w : ℕ) (e : ℕ) (s : ℕ) (n : ℕ) : ℝ
  stWide (d : ℕ) (o : ℕ) (j : ℕ) (c : ℕ) (t : ℕ) : ℝ
  stTwo (h : ℕ) (v : ℕ) (o : ℕ) (t : ℕ) (m : ℕ) : ℝ
  stTab0 (w : ℕ) (e : ℕ) (s : ℕ) (r : ℕ) : ℝ
  stLow0 (w : ℕ) (e : ℕ) (s : ℕ) (n : ℕ) : ℝ
  stTab1 (w : ℕ) (e : ℕ) (s : ℕ) (r : ℕ) : ℝ
  stLow1 (w : ℕ) (e : ℕ) (s : ℕ) (n : ℕ) : ℝ
  stTab2 (w : ℕ) (e : ℕ) (s : ℕ) (r : ℕ) : ℝ
  stLow2 (w : ℕ) (e : ℕ) (s : ℕ) (n : ℕ) : ℝ
  stTab3 (w : ℕ) (e : ℕ) (s : ℕ) (r : ℕ) : ℝ
  stLow3 (w : ℕ) (e : ℕ) (s : ℕ) (n : ℕ) : ℝ
  stTab4 (w : ℕ) (e : ℕ) (s : ℕ) (r : ℕ) : ℝ
  stLow4 (w : ℕ) (e : ℕ) (s : ℕ) (n : ℕ) : ℝ
  stSink0 (s : ℕ) (n : ℕ) : ℝ
  stSink1 (s : ℕ) (n : ℕ) : ℝ
  stSink2 (s : ℕ) (n : ℕ) : ℝ
  stCeil (x : ℝ) : ℕ
  stUp (on : ℕ) (x : ℝ) : ℕ
  stEntry (w : ℕ) (e : ℕ) (s : ℕ) (n : ℕ) : ℝ
  gapX (p : ℕ) : ℕ
  gapM (p : ℕ) : ℕ
  stWide_ (d : ℕ) (o : ℕ) (j : ℕ) (c : ℕ) (t : ℕ) : stWide d o j c t = (let p : ℕ := (((2 : ℕ) * (d * stGv)) + o); let i : ℕ := (stState d j); let f : ℕ := ((stSecOf (d * stGv) i) % (3 : ℕ)); (if (((stFer c) = f) ∧ ((stComp c) < (stNc p f))) then (if (t < stT) then (stReal0 (stBlk p i) (stIdx p i) (((stComp c) * stT) + t)) else (0 : ℝ)) else (0 : ℝ)))
  stTwo_ (h : ℕ) (v : ℕ) (o : ℕ) (t : ℕ) (m : ℕ) : stTwo h v o t m = (let k : ℕ := (((4 : ℕ) * o) + m); (∑ x ∈ Finset.range (stFours k), (((-(1 : ℝ)) ^ (stFour k x (2 : ℕ))) * ((stWide (0 : ℕ) o h (stFour k x (0 : ℕ)) t) * (stWide (1 : ℕ) ((1 : ℕ) - o) v (stFour k x (1 : ℕ)) t)))))
  stTab0_ (w : ℕ) (e : ℕ) (s : ℕ) (r : ℕ) : stTab0 w e s r = (let n : ℕ := (stMember (((gapFlux w) + (gapFlux ((64 : ℕ) + s))) - (gapFlux e)) r); (if (n < stLow) then ((if ((((stSecOf (0 : ℕ) (stState (0 : ℕ) w)) % (3 : ℕ)) + ((stSecOf stGv (stState (1 : ℕ) s)) % (3 : ℕ))) = (((stSecOf (0 : ℕ) (stState (0 : ℕ) e)) % (3 : ℕ)) + ((stSecOf stGv (stState (1 : ℕ) n)) % (3 : ℕ)))) then (∑ t ∈ Finset.range (40 : ℕ), (∑ m ∈ Finset.range (4 : ℕ), ((stTwo w n (0 : ℕ) t m) * (stTwo e s (1 : ℕ) t m)))) else (0 : ℝ)) + (if ((((stSecOf (0 : ℕ) (stState (0 : ℕ) e)) % (3 : ℕ)) + ((stSecOf stGv (stState (1 : ℕ) n)) % (3 : ℕ))) < (((stSecOf (0 : ℕ) (stState (0 : ℕ) w)) % (3 : ℕ)) + ((stSecOf stGv (stState (1 : ℕ) s)) % (3 : ℕ)))) then (stRaise w e s n) else (0 : ℝ))) else (0 : ℝ)))
  stLow0_ (w : ℕ) (e : ℕ) (s : ℕ) (n : ℕ) : stLow0 w e s n = ((if (((gapFlux w) + (gapFlux ((64 : ℕ) + s))) = ((gapFlux ((64 : ℕ) + n)) + (gapFlux e))) then (stTab0 w e s (stRank n)) else (0 : ℝ)))
  stTab1_ (w : ℕ) (e : ℕ) (s : ℕ) (r : ℕ) : stTab1 w e s r = (let n : ℕ := (stMember (((gapFlux w) + (gapFlux ((64 : ℕ) + s))) - (gapFlux e)) r); (if (n < stLow) then (∑ j ∈ Finset.range stLow, (if ((gapFlux ((64 : ℕ) + j)) = (gapFlux ((64 : ℕ) + n))) then ((stRots stLow (2 : ℕ) n j) * (stLow0 w e s j)) else (0 : ℝ))) else (0 : ℝ)))
  stLow1_ (w : ℕ) (e : ℕ) (s : ℕ) (n : ℕ) : stLow1 w e s n = ((if (((gapFlux w) + (gapFlux ((64 : ℕ) + s))) = ((gapFlux ((64 : ℕ) + n)) + (gapFlux e))) then (stTab1 w e s (stRank n)) else (0 : ℝ)))
  stTab2_ (w : ℕ) (e : ℕ) (s : ℕ) (r : ℕ) : stTab2 w e s r = (let n : ℕ := (stMember (((gapFlux w) + (gapFlux ((64 : ℕ) + s))) - (gapFlux e)) r); (if (n < stLow) then (∑ j ∈ Finset.range stLow, (if ((gapFlux ((64 : ℕ) + j)) = (gapFlux ((64 : ℕ) + s))) then ((stRots stLow (1 : ℕ) s j) * (stLow1 w e j n)) else (0 : ℝ))) else (0 : ℝ)))
  stLow2_ (w : ℕ) (e : ℕ) (s : ℕ) (n : ℕ) : stLow2 w e s n = ((if (((gapFlux w) + (gapFlux ((64 : ℕ) + s))) = ((gapFlux ((64 : ℕ) + n)) + (gapFlux e))) then (stTab2 w e s (stRank n)) else (0 : ℝ)))
  stTab3_ (w : ℕ) (e : ℕ) (s : ℕ) (r : ℕ) : stTab3 w e s r = (let n : ℕ := (stMember (((gapFlux w) + (gapFlux ((64 : ℕ) + s))) - (gapFlux e)) r); (if (n < stLow) then (∑ j ∈ Finset.range stLow, (if ((gapFlux j) = (gapFlux e)) then ((stRots stLow (0 : ℕ) e j) * (stLow2 w j s n)) else (0 : ℝ))) else (0 : ℝ)))
  stLow3_ (w : ℕ) (e : ℕ) (s : ℕ) (n : ℕ) : stLow3 w e s n = ((if (((gapFlux w) + (gapFlux ((64 : ℕ) + s))) = ((gapFlux ((64 : ℕ) + n)) + (gapFlux e))) then (stTab3 w e s (stRank n)) else (0 : ℝ)))
  stTab4_ (w : ℕ) (e : ℕ) (s : ℕ) (r : ℕ) : stTab4 w e s r = (let n : ℕ := (stMember (((gapFlux w) + (gapFlux ((64 : ℕ) + s))) - (gapFlux e)) r); (if (n < stLow) then (∑ j ∈ Finset.range stLow, (if ((gapFlux j) = (gapFlux w)) then ((stRots stLow (0 : ℕ) w j) * (stLow3 j e s n)) else (0 : ℝ))) else (0 : ℝ)))
  stLow4_ (w : ℕ) (e : ℕ) (s : ℕ) (n : ℕ) : stLow4 w e s n = ((if (((gapFlux w) + (gapFlux ((64 : ℕ) + s))) = ((gapFlux ((64 : ℕ) + n)) + (gapFlux e))) then (stTab4 w e s (stRank n)) else (0 : ℝ)))
  stSink0_ (s : ℕ) (n : ℕ) : stSink0 s n = ((if ((stSecOf stGv s) = ((stSecOf stGv n) + (3 : ℕ))) then ((((3 : ℝ) - ((5 : ℝ) * stV0)) * (stConj stGv (0 : ℕ) s n)) - (stConj stGv (1 : ℕ) s n)) else (0 : ℝ)))
  stSink1_ (s : ℕ) (n : ℕ) : stSink1 s n = ((if ((stCls (1 : ℕ) n) < stLow) then (∑ j ∈ Finset.range stLow, (if ((gapFlux ((64 : ℕ) + j)) = (gapFlux ((64 : ℕ) + (stCls (1 : ℕ) n)))) then ((stRots stLow (2 : ℕ) (stCls (1 : ℕ) n) j) * (stSink0 s (stState (1 : ℕ) j))) else (0 : ℝ))) else (stSink0 s n)))
  stSink2_ (s : ℕ) (n : ℕ) : stSink2 s n = ((if ((stCls (1 : ℕ) s) < stLow) then (∑ j ∈ Finset.range stLow, (if ((gapFlux ((64 : ℕ) + j)) = (gapFlux ((64 : ℕ) + (stCls (1 : ℕ) s)))) then ((stRots stLow (1 : ℕ) (stCls (1 : ℕ) s) j) * (stSink1 (stState (1 : ℕ) j) n)) else (0 : ℝ))) else (stSink1 s n)))
  stUp_ (on : ℕ) (x : ℝ) : stUp on x = (let k : ℕ := (on * (stCeil x)); (if ((x * (4294967296 : ℝ)) ≤ (Nat.cast k : ℝ)) then k else (1099511627776 : ℕ)))
  stEntry_ (w : ℕ) (e : ℕ) (s : ℕ) (n : ℕ) : stEntry w e s n = ((if ((w < stLow) ∧ ((e < stLow) ∧ ((s < stLow) ∧ (n < stLow)))) then ((|(stLow4 w e s n)|) + ((1 : ℝ) / (281474976710656 : ℝ))) else (Real.sqrt (stMass (stMassWord (stClass (stGy + (0 : ℕ)) w) (stClass (stGy + (1 : ℕ)) e) (stClass (stGy + (2 : ℕ)) s) (stClass (stGy + (3 : ℕ)) n)) (stClass (stGy + (0 : ℕ)) w) (stClass (stGy + (1 : ℕ)) e) (stClass (stGy + (2 : ℕ)) s) (stClass (stGy + (3 : ℕ)) n)))))
  gapX_ (p : ℕ) : gapX p = (let w : ℕ := (((p / (64 : ℕ)) / (64 : ℕ)) / (64 : ℕ)); let e : ℕ := (((p / (64 : ℕ)) / (64 : ℕ)) % (64 : ℕ)); let s : ℕ := ((p / (64 : ℕ)) % (64 : ℕ)); let n : ℕ := (p % (64 : ℕ)); (if (((gapFlux w) + (gapFlux ((64 : ℕ) + s))) = ((gapFlux ((64 : ℕ) + n)) + (gapFlux e))) then (stUp (1 : ℕ) (stEntry w e s n)) else (0 : ℕ)))
  gapM_ (p : ℕ) : gapM p = (let s : ℕ := (stClass (stGy + (2 : ℕ)) (p / (64 : ℕ))); let n : ℕ := (stClass (stGy + (2 : ℕ)) (p % (64 : ℕ))); (stUp (if ((gapFlux ((64 : ℕ) + (p / (64 : ℕ)))) = ((gapFlux ((64 : ℕ) + (p % (64 : ℕ)))) + (1 : ℕ))) then (1 : ℕ) else (0 : ℕ)) (Real.sqrt (∑ i ∈ Finset.range (stNum s), (∑ j ∈ Finset.range (stNum n), ((stSink2 (stWho ((stFrom s) + i)) (stWho ((stFrom n) + j))) ^ (2 : ℕ)))))))
  ok_up : (∀ p : ℕ, p < (16777216 : ℕ) → (((gapX p) ≠ (1099511627776 : ℕ)) ∧ (((4096 : ℕ) ≤ p) ∨ ((gapM p) ≠ (1099511627776 : ℕ)))))
  ok_flux : (∀ j : ℕ, j < (64 : ℕ) → (((stFlux (stClass (stGy + (0 : ℕ)) j)) = ((gapFlux j) + (1 : ℕ))) ∧ (((stFlux (stClass (stGy + (1 : ℕ)) j)) = ((gapFlux j) + (1 : ℕ))) ∧ (((stFlux (stClass (stGy + (2 : ℕ)) j)) = ((gapFlux ((64 : ℕ) + j)) + (1 : ℕ))) ∧ ((stFlux (stClass (stGy + (3 : ℕ)) j)) = ((gapFlux ((64 : ℕ) + j)) + (1 : ℕ)))))))
  ok_low : ((∀ j : ℕ, j < stLow → (((stMember (gapFlux ((64 : ℕ) + j)) (stRank j)) = j) ∧ ((∀ i : ℕ, i < stLow → (((i < (3 : ℕ)) ∧ (j < (3 : ℕ))) ∨ ((((3 : ℕ) ≤ i) ∧ ((3 : ℕ) ≤ j)) ∨ ((stRots stLow (0 : ℕ) j i) = (0 : ℝ))))) ∧ ((∀ l : ℕ, l < (3 : ℕ) → ((∑ i ∈ Finset.range stLow, (|(stRots stLow l j i)|)) ≤ (128 : ℝ))) ∧ (∀ d : ℕ, d < (2 : ℕ) → (∀ o : ℕ, o < (2 : ℕ) → (∀ c : ℕ, c < (8 : ℕ) → (∀ t : ℕ, t < (40 : ℕ) → ((|(stWide d o j c t)|) ≤ (127 : ℝ)))))))))) ∧ (∀ m : ℕ, m < (8 : ℕ) → ((stFours m) ≤ (16 : ℕ))))
  ok_easy : ((∀ i : ℕ, i < (tlDim (stLeg (0 : ℕ))) → (((3 : ℕ) ≤ (stCls (0 : ℕ) i)) ∨ (((i = (stState (0 : ℕ) (0 : ℕ))) ∧ ((stSecOf (0 : ℕ) i) = (385 : ℕ))) ∨ (((i = (stState (0 : ℕ) (1 : ℕ))) ∧ ((stSecOf (0 : ℕ) i) = (388 : ℕ))) ∨ ((stSecOf (0 : ℕ) i) = (386 : ℕ)))))) ∧ ((1 : ℕ) < stLow))
  ok_turns : (∀ d : ℕ, d < (2 : ℕ) → ((∀ j : ℕ, j < stLow → (((stState d j) < (tlDim (stLeg (d * stGv)))) ∧ (((stCls d (stState d j)) = j) ∧ (∀ i : ℕ, i < stLow → (((gapFlux (((64 : ℕ) * d) + i)) = (gapFlux (((64 : ℕ) * d) + j))) ∨ (((stRots stLow d j i) = (0 : ℝ)) ∧ ((stRots stLow ((2 : ℕ) * d) j i) = (0 : ℝ)))))))) ∧ (∀ i : ℕ, i < (tlDim (stLeg (d * stGv))) → (((stCls d i) < (64 : ℕ)) ∧ (((stLevel (d * stGv) i) = ((gapFlux (((64 : ℕ) * d) + (stCls d i))) + (1 : ℕ))) ∧ ((stLow ≤ (stCls d i)) ∨ ((stState d (stCls d i)) = i)))))))
end

section -- Site.Hat
/-! `gapX` and `gapM` bound the turned site tensor and sink. -/

namespace St
open Finset Prog Gram Hats Net
noncomputable section

/-- A submultiplicative bound on `y` and its error. -/
def Tight (B x y : ℝ) : Prop := |y| + 2 ^ 120 * |x - y| ≤ B

theorem Tight.mul {A B x y u v} (a : Tight A x y) (b : Tight B u v) : Tight (A * B) (x * u) (y * v) := by
  refine le_trans ?_ (mul_le_mul a b (by positivity) (le_trans (by positivity) a))
  --> ⊢ |y * v| + 2 ^ 120 * |x * u - y * v| ≤ (|y| + 2 ^ 120 * |x - y|) * (|v| + 2 ^ 120 * |u - v|)
  grw [show x * u - y * v = y * (u - v) + (x - y) * v + (x - y) * (u - v) by ring, abs_add_three]
  --> ⊢ |y * v| + 2 ^ 120 * (|y * (u - v)| + |(x - y) * v| + |(x - y) * (u - v)|) ≤ …
  simp only [abs_mul]; /-> ⊢ |y| * |v| + 2 ^ 120 * (|y| * |u - v| + |x - y| * |v| + |x - y| * |u - v|) ≤ … -/ linarith [mul_nonneg (abs_nonneg (x - y)) (abs_nonneg (u - v))]

theorem Tight.sum {B n N} {f g : ℕ → ℝ} (hn : n ≤ N) (h : ∀ i < n, Tight B (f i) (g i)) : Tight (N * |B|) (∑ i ∈ range n, f i) (∑ i ∈ range n, g i) := by
  grw [Tight, ← sum_sub_distrib, abs_sum_le_sum_abs, abs_sum_le_sum_abs, mul_sum, ← sum_add_distrib, ← hn]
  --> ⊢ ∑ x ∈ range n, (|g x| + 2 ^ 120 * |f x - g x|) ≤ ↑n * |B|
  simpa using sum_le_sum fun i hi => le_trans (h i (mem_range.1 hi)) (le_abs_self B)

theorem sevens (n) (f : ℕ → ℝ) : ∑ x ∈ range (n / 7 + 1), ∑ y ∈ range (min 7 (n - 7 * x)), f (7 * x + y) = ∑ x ∈ range n, f x := by
  rw [sum_range_induction _ (fun m => ∑ x ∈ range (min n (7 * m)), f x) (by simp) _ fun m hm => ?_, min_eq_left (by omega)]
  --> m : ℕ;  hm : m < n / 7 + 1
  --> ⊢ ∑ x ∈ range (min n (7 * (m + 1))), f x = ∑ x ∈ range (min n (7 * m)), f x + ∑ y ∈ range (min 7 (n - 7 * m)), f (7 * m + y)
  rw [min_eq_right (b := 7 * m) (by omega), ← sum_range_add]; congr 2; /-> ⊢ min n (7 * (m + 1)) = 7 * m + min 7 (n - 7 * m) -/ omega

variable [Prog] [Gram] [Hats] {d e l k x : ℕ} {fl : ℕ → ℕ}

omit [Hats] in
theorem rots_inv (hl : l < 3) (k) {x y} (hx : x < stLow) : ∑ i ∈ range stLow, stRots k (2 * l % 3) i x * stRots k l i y = if x = y then 1 else 0 := by
  induction k with
  --> ⊢ ∑ i ∈ range stLow, stRots 0 (2 * l % 3) i x * stRots 0 l i y = if x = y then 1 else 0
  | zero => simp only [stRots_ 0, ↓reduceIte, Nat.cast_ite, Nat.cast_one, Nat.cast_zero, boole_mul, sum_ite_eq', mem_range, hx]
  | succ k ih =>
    --> ih : ∑ i ∈ range stLow, stRots k (2 * l % 3) i x * stRots k l i y = if x = y then 1 else 0
    --> ⊢ ∑ i ∈ range stLow, stRots (k + 1) (2 * l % 3) i x * stRots (k + 1) l i y = if x = y then 1 else 0
    have this (x y : ℝ) : (if x = 0 then 0 else x * y) = x * y := by simp +contextual
    have e : 2 * (2 * l % 3) % 3 = l := by omega
    have z : stStep l k + stStep (2 * l % 3) k * (1 + stStep l k * ∑ i ∈ range stLow, stVec (2 * l % 3) k i * stVec l k i) = 0 := by
      clear * - hl; interval_cases l <;> norm_num [stStep_, mul_comm (stVec 1 k _)] <;> generalize Finset.sum (M := ℝ) _ _ = s
      --> hl : 0 < 3;  s : ℝ  ⊢ -2 / s + -2 / s * (1 + -2 / s * s) = 0
      on_goal 1 => by_cases h : s = 0
      on_goal 3 => by_cases h : 1 + s = 0
      on_goal 5 => by_cases h : 1 + s = 0
      --> h : s = 0
      all_goals first | (field_simp; ring1) | simp [h]
    have key (a b u v : ℕ → ℝ) (p q) : ∑ i ∈ range stLow, (a i + u i * p) * (b i + v i * q) =
        ∑ i ∈ range stLow, (a i * b i + p * (u i * b i) + q * (v i * a i) + p * q * (u i * v i)) := sum_congr rfl fun _ _ => by ring
    have join (a b j) := sevens stLow fun x => stVec a k x * stRots k b x j
    --> join : ∀ (a b j : ℕ), ∑ x ∈ range (stLow / 7 + 1), ∑ y ∈ range (min 7 (stLow - 7 * x)), stVec a k (7 * x + y) * stRots k b (7 * x + y) j = ∑ x ∈ range stLow, stVec a k x * stRots k b x j
    simp only [stRots_ (k + 1), k.add_one_ne_zero, if_false, Nat.add_sub_cancel, join, this, e, key, sum_add_distrib, ← mul_sum, ih]
    linear_combination (∑ i ∈ range stLow, stVec l k i * stRots k (2 * l % 3) i x) * (∑ i ∈ range stLow, stVec (2 * l % 3) k i * stRots k l i y) * z

abbrev Turns (d e l : ℕ) (fl : ℕ → ℕ) : Prop :=
  (∀ j < stLow, stState d j < tlDim l ∧ stCls d (stState d j) = j ∧ ∀ i < stLow, fl i = fl j ∨ stRots stLow d j i = 0 ∧ stRots stLow (2 * d) j i = 0) ∧
  ∀ i < tlDim l, stCls d i < 64 ∧ stLevel e i = fl (stCls d i) + 1 ∧ (stLow ≤ stCls d i ∨ stState d (stCls d i) = i)

def Close (ε : ℝ) (P : Prop) (x y : ℝ) : Prop := |x - y| ≤ ε ∧ (¬P → y = 0)

namespace Turns
variable (h : Turns d e l fl)
include h

theorem state {x : Fin (tlDim l)} (k : stCls d x < stLow) : stState d (stCls d x) = x := (h.2 x x.2).2.2.resolve_left k.not_ge

theorem single {x : Fin (tlDim l)} (k : stCls d x < stLow) : ({i | stCls d i.1 = stCls d x} : Finset (Fin (tlDim l))) = {x} :=
  eq_singleton_iff_unique_mem.2 ⟨by simp, fun i hi => have e := (mem_filter.1 hi).2; Fin.ext (by rw [← h.state (e.trans_lt k), e, h.state k])⟩

theorem sum (R F : ℕ → ℝ) (x : Fin (tlDim l)) : ∑ i : Fin (tlDim l), (if stCls d x < stLow ∧ stCls d i < stLow then R (stCls d i) else if x.1 = i then 1 else 0) * F i =
    if stCls d x < stLow then ∑ j ∈ range stLow, R j * F (stState d j) else F x := by
  split_ifs with k
  swap; /-> k : ¬stCls d ↑x < stLow  ⊢ ∑ i, (if stCls d ↑x < stLow ∧ stCls d ↑i < stLow then R (stCls d ↑i) else if ↑x = ↑i then 1 else 0) * F ↑i = F ↑x -/ · simp [k, Fin.val_inj]
  --> k : stCls d ↑x < stLow
  --> ⊢ ∑ i, (if stCls d ↑x < stLow ∧ stCls d ↑i < stLow then R (stCls d ↑i) else if ↑x = ↑i then 1 else 0) * F ↑i = ∑ j ∈ range stLow, R j * F (stState d j)
  rw [← sum_filter_of_ne (s := univ) (p := fun i : Fin _ => stCls d i < stLow) (by clear h; /-> ⊢ ∀ x_1 ∈ univ, (if stCls d ↑x < stLow ∧ stCls d ↑x_1 < stLow then R (stCls d ↑x_1) else if ↑x = ↑x_1 then 1 else 0) * F ↑x_1 ≠ 0 → stCls d ↑x_1 < stLow -/ grind)]
  --> ⊢ ∑ x_1 with stCls d ↑x_1 < stLow, (if stCls d ↑x < stLow ∧ stCls d ↑x_1 < stLow then R (stCls d ↑x_1) else if ↑x = ↑x_1 then 1 else 0) * F ↑x_1 = …
  refine sum_bij' (fun i _ => stCls d i) (fun j hj => ⟨_, (h.1 j (mem_range.1 hj)).1⟩) ?_ ?_ ?_ ?_ ?_ <;> simp +contextual [h.1, h.state, k]

theorem turn (k) (F : ℕ → ℝ) (x : Fin (tlDim l)) (hk : k = d ∨ k = 2 * d := by decide) : ∑ i : Fin (tlDim l), stTurn k d x i * F i =
    if stCls d x < stLow then ∑ j ∈ range stLow, if fl j = fl (stCls d x) then stRots stLow k (stCls d x) j * F (stState d j) else 0 else F x := by
  simp only [stTurn_, h.sum]
  --> ⊢ (if stCls d ↑x < stLow then ∑ j ∈ range stLow, … else F ↑x) = if stCls d ↑x < stLow then ∑ j ∈ range stLow, if fl j = fl (stCls d ↑x) then stRots stLow k (stCls d ↑x) j * F (stState d j) else 0 else F ↑x
  refine if_ctx_congr .rfl (fun c => sum_congr rfl fun j hj => ?_) fun _ => rfl
  --> c : stCls d ↑x < stLow;  j : ℕ;  hj : j ∈ range stLow
  --> ⊢ stRots stLow k (stCls d ↑x) j * F (stState d j) = if fl j = fl (stCls d ↑x) then stRots stLow k (stCls d ↑x) j * F (stState d j) else 0
  obtain e | e := (h.1 _ c).2.2 j (mem_range.1 hj) <;> rcases hk with rfl | rfl <;> simp [e]

theorem inv (hk : k < 3) (x y : Fin (tlDim l)) : ∑ i : Fin (tlDim l), stTurn (2 * k % 3) d i x * stTurn k d i y = if x = y then 1 else 0 := by
  refine .trans (by simp only [stTurn_ _ _ _ x, and_comm, eq_comm]) ((h.sum (stRots stLow (2 * k % 3) · (stCls d x)) (stTurn k d · y) x).trans ?_)
  --> ⊢ (if stCls d ↑x < stLow then ∑ j ∈ range stLow, stRots stLow (2 * k % 3) j (stCls d ↑x) * stTurn k d (stState d j) ↑y else stTurn k d ↑x ↑y) = if x = y then 1 else 0
  by_cases a : stCls d x < stLow
  swap; /-> a : ¬stCls d ↑x < stLow -/ · simp [a, stTurn_, Fin.val_inj]
  --> a : stCls d ↑x < stLow
  rw [if_pos a]
  --> ⊢ … = if x = y then 1 else 0
  by_cases b : stCls d y < stLow
  --> b : stCls d ↑y < stLow
  · refine (sum_congr rfl ?_).trans ((rots_inv (y := stCls d y) hk stLow a).trans (if_congr ?_ rfl rfl))
    --> ⊢ ∀ x_1 ∈ range stLow, stRots stLow (2 * k % 3) x_1 (stCls d ↑x) * stTurn k d (stState d x_1) ↑y = stRots stLow (2 * k % 3) x_1 (stCls d ↑x) * stRots stLow k x_1 (stCls d ↑y)
    · simp +contextual [stTurn_, h.1, b]
    --> ⊢ stCls d ↑x = stCls d ↑y ↔ x = y
    · simpa using congr(x ∈ $(h.single b))
  --> b : ¬stCls d ↑y < stLow
  rw [if_neg (by rintro rfl; /-> b : ¬stCls d ↑x < stLow  ⊢ False -/ exact b a)]
  --> ⊢ ∑ j ∈ range stLow, stRots stLow (2 * k % 3) j (stCls d ↑x) * stTurn k d (stState d j) ↑y = 0
  refine sum_eq_zero fun j hj => ?_
  --> j : ℕ;  hj : j ∈ range stLow
  have := (h.1 j (mem_range.1 hj)).2.1
  --> this : stCls d (stState d j) = j
  simp [stTurn_, b, show stState d j ≠ y from fun e => b (by rwa [← e, this, ← mem_range])]

theorem step (k) {x : Fin (tlDim l)} (hx : stCls d x < stLow) {ε F} (G : ℕ → ℝ) (P : ℕ → Prop) [Decidable (P (fl (stCls d x)))]
    (H : ∀ i : Fin (tlDim l), stCls d i < stLow → Close ε (P (fl (stCls d i))) ((F : _ → _) i) (G (stCls d i))) (hk : k < 3 ∧ (k = d ∨ k = 2 * d) := by decide) :
    Close (128 * ε) (P (fl (stCls d x))) (∑ i : Fin (tlDim l), stTurn k d x i * F i)
      (if P (fl (stCls d x)) then ∑ j ∈ range stLow, if fl j = fl (stCls d x) then stRots stLow k (stCls d x) j * G j else 0 else 0) := by
  refine ⟨?_, (if_neg ·)⟩
  --> ⊢ |∑ i, stTurn k d ↑x ↑i * F i - if P (fl (stCls d ↑x)) then … else 0| ≤ 128 * ε
  have a := h.turn k (G <| stCls d ·) x hk.2
  --> a : ∑ i, stTurn k d ↑x ↑i * G (stCls d ↑i) = if stCls d ↑x < stLow then ∑ j ∈ range stLow, if fl j = fl (stCls d ↑x) then stRots stLow k (stCls d ↑x) j * G (stCls d (stState d j)) else 0 else G (stCls d ↑x)
  have b := h.sum (|stRots stLow k (stCls d x) ·|) (fun _ => ε) x
  --> b : ∑ i, (if stCls d ↑x < stLow ∧ stCls d ↑i < stLow then |stRots stLow k (stCls d ↑x) (stCls d ↑i)| else if ↑x = ↑i then 1 else 0) * ε = if stCls d ↑x < stLow then ∑ j ∈ range stLow, |stRots stLow k (stCls d ↑x) j| * ε else ε
  have c (j) (hj : j ∈ range stLow) := h.1 j (mem_range.1 hj)
  --> c : ∀ j ∈ range stLow, stState d j < tlDim l ∧ stCls d (stState d j) = j ∧ ∀ i < stLow, fl i = fl j ∨ stRots stLow d j i = 0 ∧ stRots stLow (2 * d) j i = 0
  have := (abs_nonneg _).trans (H x hx).1
  --> this : 0 ≤ ε
  simp +contextual only [if_pos hx, c] at a b
  --> a : … = ∑ x_1 ∈ range stLow, if fl x_1 = fl (stCls d ↑x) then stRots stLow k (stCls d ↑x) x_1 * G x_1 else 0
  --> b : ∑ i, (if stCls d ↑x < stLow ∧ stCls d ↑i < stLow then |stRots stLow k (stCls d ↑x) (stCls d ↑i)| else if ↑x = ↑i then 1 else 0) * ε = ∑ j ∈ range stLow, |stRots stLow k (stCls d ↑x) j| * ε
  have z (j) (hj : j ∈ range stLow) : ¬P (fl j) → G j = 0 := (c j hj).2.1 ▸ (H ⟨_, (c j hj).1⟩ ((c j hj).2.1.trans_lt (mem_range.1 hj))).2
  rw [ite_eq_left_iff.2 fun p : ¬P (fl (stCls d x)) => (sum_eq_zero fun j hj => ite_eq_right_iff.2 fun e : fl j = fl (stCls d x) => mul_eq_zero_of_right _ (z j hj (e ▸ p))).symm]
  --> ⊢ |∑ i, stTurn k d ↑x ↑i * F i - ∑ x_1 ∈ range stLow, if fl x_1 = fl (stCls d ↑x) then stRots stLow k (stCls d ↑x) x_1 * G x_1 else 0| ≤ 128 * ε
  grw [← a, ← sum_sub_distrib, abs_sum_le_sum_abs, ← (ok_low.1 _ hx).2.2.1 k hk.1, sum_mul, ← b]
  --> ⊢ ∑ i, |stTurn k d ↑x ↑i * F i - stTurn k d ↑x ↑i * G (stCls d ↑i)| ≤ ∑ i, (if stCls d ↑x < stLow ∧ stCls d ↑i < stLow then |stRots stLow k (stCls d ↑x) (stCls d ↑i)| else if ↑x = ↑i then 1 else 0) * ε
  refine sum_le_sum fun i _ => ?_
  --> i : Fin (tlDim l);  x✝ : i ∈ univ
  --> ⊢ |stTurn k d ↑x ↑i * F i - stTurn k d ↑x ↑i * G (stCls d ↑i)| ≤ (if stCls d ↑x < stLow ∧ stCls d ↑i < stLow then |stRots stLow k (stCls d ↑x) (stCls d ↑i)| else if ↑x = ↑i then 1 else 0) * ε
  rw [← mul_sub, abs_mul, stTurn_]
  --> ⊢ |if … then … else if ↑x = ↑i then 1 else 0| * |F i - G (stCls d ↑i)| ≤ (if stCls d ↑x < stLow ∧ stCls d ↑i < stLow then |stRots stLow k (stCls d ↑x) (stCls d ↑i)| else if ↑x = ↑i then 1 else 0) * ε
  split_ifs with p q
  --> p : stCls d ↑x < stLow ∧ stCls d ↑i < stLow
  --> ⊢ … * |F i - G (stCls d ↑i)| ≤ |stRots stLow k (stCls d ↑x) (stCls d ↑i)| * ε
  exacts [by grw [(H i p.2).1], (p ⟨hx, q ▸ hx⟩).elim, by simp]

theorem flux {K N} (E : Leg e l k K N) (i : Fin (tlDim l)) : flux (Q l i) = (fl (stCls d i) : ℤ) - 128 := by
  obtain rfl := E.2.1
  --> h : Turns d e (stLeg e) fl;  E : Leg e (stLeg e) k K N;  i : Fin (tlDim (stLeg e))
  --> ⊢ Net.flux (Q (stLeg e) ↑i) = ↑(fl (stCls d ↑i)) - 128
  have := (h.2 i i.2).2.1
  --> this : stLevel e ↑i = fl (stCls d ↑i) + 1
  simp only [Q_eq E.1 i.2, secQ, Net.flux, stLevel_] at this ⊢; clear * - this; /-> this : stSecOf e ↑i / 3 + stSecOf e ↑i % 3 = fl (stCls d ↑i) + 1  ⊢ ↑(stSecOf e ↑i) / 3 - 128 + (↑(stSecOf e ↑i) % 3 - 1) = ↑(fl (stCls d ↑i)) - 128 -/ omega

end Turns

abbrev Kept (w e s n : ℕ) : Prop := gapFlux w + gapFlux (64 + s) = gapFlux (64 + n) + gapFlux e

theorem le_up {x : ℝ} (h : stUp k x ≠ 1099511627776) : x ≤ stUp k x / 2 ^ 32 := by
  rw [stUp_] at h ⊢
  --> h : (let k := k * stCeil x; if x * 4294967296 ≤ ↑k then k else 1099511627776) ≠ 1099511627776
  --> ⊢ x ≤ ↑(let k := k * stCeil x; if x * 4294967296 ≤ ↑k then k else 1099511627776) / 2 ^ 32
  have := (ite_ne_right_iff.1 h).1
  --> this : x * 4294967296 ≤ ↑(k * stCeil x)
  simp only [if_pos this]; /-> ⊢ x ≤ ↑(k * stCeil x) / 2 ^ 32 -/ linarith

theorem wide_tight {K N o c t} (E : Leg e l k K N) (h : Turns d e l fl) {i : Fin (tlDim l)} (hi : stCls d i < stLow) (he : d * stGv = e ∧ d < 2 ∧ o < 2 ∧ c < 8 ∧ t < 40) :
    Tight 128 (wide (2 * e + o) (stSecOf e i % 3) i c t) (stWide d o (stCls d i) c t) := by
  have p : (2 * e + o) / 2 = e := by omega
  obtain ⟨a, b, n⟩ := state_ok (p := 2 * e + o) (by omega) (by rw [p, E.2.1]; /-> ⊢ ?m.111 < tlDim l -/ exact i.2)
  --> a : stBlk (2 * e + o) ↑i < stBlocks
  --> b : stIdx (2 * e + o) ↑i < stD (stBlk (2 * e + o) ↑i / 2) + stR (stBlk (2 * e + o) ↑i / 2)
  --> n : stC (stBlk (2 * e + o) ↑i) = stNc (2 * e + o) (stSecOf ((2 * e + o) / 2) ↑i % 3)
  grw [Tight, (ok_low.1 _ hi).2.2.2 d he.2.1 o he.2.2.1 c he.2.2.2.1 t he.2.2.2.2]
  --> ⊢ 127 + 2 ^ 120 * |wide (2 * e + o) (stSecOf e ↑i % 3) (↑i) c t - stWide d o (stCls d ↑i) c t| ≤ 128
  simp only [wide, Has, stWide_, he.1, h.state hi]
  --> ⊢ 127 + 2 ^ 120 * |(if stFer c = stSecOf e ↑i % 3 ∧ stComp c < stNc (2 * e + o) (stSecOf e ↑i % 3) then if t < stT then row (2 * e + o) (↑i) (stComp c * stT + t) else 0 else 0) - if stFer c = stSecOf e ↑i % 3 ∧ stComp c < stNc (2 * e + o) (stSecOf e ↑i % 3) then if t < stT then stReal0 (stBlk (2 * e + o) ↑i) (stIdx (2 * e + o) ↑i) (stComp c * stT + t) else 0 else 0| ≤ 128
  split_ifs with x y
  --> x : stFer c = stSecOf e ↑i % 3 ∧ stComp c < stNc (2 * e + o) (stSecOf e ↑i % 3);  y : t < stT
  --> ⊢ 127 + 2 ^ 120 * |… - …| ≤ 128
  on_goal 1 => grw [row, real_near a b (by rw [n, p]; /-> ⊢ stComp c * stT + t < stNc (2 * e + o) (stSecOf e ↑i % 3) * stT -/ nlinarith only [x.2, y])]
  --> ⊢ 127 + 2 ^ 120 * (1 / 2 ^ 120) ≤ 128
  all_goals norm_num

variable {lh lv Kh Nh Kv Nv : ℕ} (H : Leg 0 lh 0 Kh Nh) (V : Leg stGv lv 1 Kv Nv)

def raised (w e s n : ℕ) : ℝ := if Kept (stCls 0 w) (stCls 0 e) (stCls 1 s) (stCls 1 n) ∧ (stCls 0 w < stLow ∧ stCls 0 e < stLow ∧ stCls 1 s < stLow ∧ stCls 1 n < stLow) ∧
  stSecOf 0 e % 3 + stSecOf stGv n % 3 < stSecOf 0 w % 3 + stSecOf stGv s % 3 then stRaise (stCls 0 w) (stCls 0 e) (stCls 1 s) (stCls 1 n) else 0

def turned (T : Fin (tlDim lh) → Fin (tlDim lh) → Fin (tlDim lv) → Fin (tlDim lv) → ℝ) (w e s n : ℕ) : ℝ :=
  ∑ i : Fin _, stTurn 0 0 w i.1 * ∑ j : Fin _, stTurn 0 0 e j.1 * ∑ k : Fin _, stTurn 1 1 s k.1 * ∑ l : Fin _, stTurn 2 1 n l.1 * T i j k l

theorem Side.turn {y p kind K N} (S : Side y p kind x l (stCls d)) (E : Leg e l d K N) (h : Turns d e l fl) (k) (hk : p / 2 = e ∧ kind = k + 3 ∧ (k = d ∨ k = 2 * d))
    (j i : Fin (tlDim l)) : stMix y j i = stTurn k d j i ∧ (stTurn k d j i ≠ 0 → fl (stCls d i) = fl (stCls d j)) := by
  have := fun a b => (h.1 (stCls d j) a).2.2 (stCls d i) b
  --> this : stCls d ↑j < stLow → stCls d ↑i < stLow → fl (stCls d ↑i) = fl (stCls d ↑j) ∨ stRots stLow d (stCls d ↑j) (stCls d ↑i) = 0 ∧ stRots stLow (2 * d) (stCls d ↑j) (stCls d ↑i) = 0
  simp only [stMix_, S.2.1, S.2.2.1, hk, E.2.2.1, h.2 _ i.2, h.2 _ j.2, Nat.add_sub_cancel, stTurn_]
  replace hk := hk.2.2; clear * - this hk; /-> hk : k = d ∨ k = 2 * d  ⊢ (long) -/ grind

include H V
theorem turns : Turns 0 0 lh gapFlux ∧ Turns 1 stGv lv (gapFlux <| 64 + ·) := by
  simpa only [Turns, zero_mul, mul_zero, zero_add, one_mul, mul_one, H.2.1, V.2.1] using And.intro (ok_turns 0 two_pos) (ok_turns 1 one_lt_two)

theorem low_close {w e : Fin (tlDim lh)} {s n : Fin (tlDim lv)} (low : stCls 0 w < stLow ∧ stCls 0 e < stLow ∧ stCls 1 s < stLow ∧ stCls 1 n < stLow) :
    Close (128 * (128 * (128 * (128 * (1 / 2 ^ 76))))) (Kept (stCls 0 w) (stCls 0 e) (stCls 1 s) (stCls 1 n))
      (turned (fun w e s n => dressed H.frame V.frame stLam w e s n + raised w e s n) w e s n) (stLow4 (stCls 0 w) (stCls 0 e) (stCls 1 s) (stCls 1 n)) := by
  obtain ⟨h, v⟩ := turns H V
  --> h : Turns 0 0 lh gapFlux;  v : Turns 1 stGv lv fun x => gapFlux (64 + x)
  obtain ⟨hw, he, hs, hn⟩ := low
  --> hw : stCls 0 ↑w < stLow;  he : stCls 0 ↑e < stLow;  hs : stCls 1 ↑s < stLow;  hn : stCls 1 ↑n < stLow
  have member {n} (hn) := (ok_low.1 n hn).1
  --> member : ∀ {n : ℕ}, n < stLow → stMember (gapFlux (64 + n)) (stRank n) = n
  simp +contextual only [stLow4_, stTab4_, Nat.add_sub_cancel, member, hn, if_true]
  --> ⊢ Close … … … (if gapFlux (stCls 0 ↑w) + gapFlux (64 + stCls 1 ↑s) = gapFlux (64 + stCls 1 ↑n) + gapFlux (stCls 0 ↑e) then ∑ x ∈ range stLow, if gapFlux x = gapFlux (stCls 0 ↑w) then stRots stLow 0 (stCls 0 ↑w) x * stLow3 x (stCls 0 ↑e) (stCls 1 ↑s) (stCls 1 ↑n) else 0 else 0)
  refine h.step 0 hw _ (· + _ = _) fun w hw => ?_
  --> hw✝ : stCls 0 ↑w✝ < stLow
  --> ⊢ Close … (… = …) (∑ j, stTurn 0 0 ↑e ↑j * ∑ k, stTurn 1 1 ↑s ↑k * ∑ l, stTurn 2 1 ↑n ↑l * (fun w e s n => dressed (H.frame ⋯) (V.frame ⋯) stLam w e s n + raised ↑w ↑e ↑s ↑n) w j k l) (stLow3 (stCls 0 ↑w) (stCls 0 ↑e) (stCls 1 ↑s) (stCls 1 ↑n))
  simp +contextual only [stLow3_, stTab3_, Nat.add_sub_cancel, member, hn, if_true]
  refine h.step 0 he _ (_ = _ + ·) fun e he => ?_
  --> he✝ : stCls 0 ↑e✝ < stLow
  --> ⊢ Close (128 * (128 * (1 / 2 ^ 76))) … (∑ x, stTurn 1 1 ↑s ↑x * ∑ x_1, stTurn 2 1 ↑n ↑x_1 * (dressed (H.frame ⋯) (V.frame ⋯) stLam w e x x_1 + raised ↑w ↑e ↑x ↑x_1)) (stLow2 (stCls 0 ↑w) (stCls 0 ↑e) (stCls 1 ↑s) (stCls 1 ↑n))
  simp +contextual only [stLow2_, stTab2_, Nat.add_sub_cancel, member, hn, if_true]
  --> ⊢ Close (128 * (128 * (1 / 2 ^ 76))) … … (if gapFlux (stCls 0 ↑w) + gapFlux (64 + stCls 1 ↑s) = gapFlux (64 + stCls 1 ↑n) + gapFlux (stCls 0 ↑e) then ∑ x ∈ range stLow, if gapFlux (64 + x) = gapFlux (64 + stCls 1 ↑s) then stRots stLow 1 (stCls 1 ↑s) x * stLow1 (stCls 0 ↑w) (stCls 0 ↑e) x (stCls 1 ↑n) else 0 else 0)
  refine v.step 1 hs _ (_ + · = _) fun s hs => ?_
  --> hs✝ : stCls 1 ↑s✝ < stLow
  --> ⊢ Close (128 * (1 / 2 ^ 76)) … (∑ x, stTurn 2 1 ↑n ↑x * (dressed (H.frame ⋯) (V.frame ⋯) stLam w e s x + raised ↑w ↑e ↑s ↑x)) (stLow1 (stCls 0 ↑w) (stCls 0 ↑e) (stCls 1 ↑s) (stCls 1 ↑n))
  simp +contextual only [stLow1_, stTab1_, Nat.add_sub_cancel, member, hn, if_true]
  --> ⊢ Close (128 * (1 / 2 ^ 76)) … … (if gapFlux (stCls 0 ↑w) + gapFlux (64 + stCls 1 ↑s) = gapFlux (64 + stCls 1 ↑n) + gapFlux (stCls 0 ↑e) then ∑ x ∈ range stLow, if gapFlux (64 + x) = gapFlux (64 + stCls 1 ↑n) then stRots stLow 2 (stCls 1 ↑n) x * stLow0 (stCls 0 ↑w) (stCls 0 ↑e) (stCls 1 ↑s) x else 0 else 0)
  refine v.step 2 hn _ (_ = · + _) fun n hn => ?_
  --> hn✝ : stCls 1 ↑n✝ < stLow
  --> ⊢ Close (1 / 2 ^ 76) … (dressed (H.frame ⋯) (V.frame ⋯) stLam w e s n + raised ↑w ↑e ↑s ↑n) (stLow0 (stCls 0 ↑w) (stCls 0 ↑e) (stCls 1 ↑s) (stCls 1 ↑n))
  simp +contextual only [stLow0_, stTab0_, Nat.add_sub_cancel, member, hw, he, hs, hn, if_true, h.state, v.state, raised, true_and]
  refine ⟨?_, (if_neg ·)⟩
  have two (o) {t m} {i : Fin (tlDim lh)} {j : Fin (tlDim lv)} (hi : stCls 0 i < stLow) (hj : stCls 1 j < stLow) (k : o < 2 ∧ t < 40 ∧ m < 4) :=
    Tight.sum (ok_low.2 (4 * o + m) (by omega)) fun x hx => have := ok_four.2.1 _ (by omega) x hx
      (show Tight 1 ((-1) ^ stFour (4 * o + m) x 2) ((-1) ^ stFour (4 * o + m) x 2) by simp [Tight]).mul <|
        (wide_tight (o := o) (c := stFour (4 * o + m) x 0) (t := t) H h hi (by omega)).mul (wide_tight (o := 1 - o) (c := stFour (4 * o + m) x 1) (t := t) V v hj (by omega))
  have near := Tight.sum (le_refl 40) fun t ht => Tight.sum (le_refl 4) fun m hm => (two 0 hw hn ⟨two_pos, ht, hm⟩).mul (two 1 he hs ⟨one_lt_two, ht, hm⟩)
  have law := fun k => congrArg Prod.snd (dressed_conserves H.frame V.frame stLam w e s n k)
  --> law : dressed (H.frame ⋯) (V.frame ⋯) stLam w e s n ≠ 0 → ((H.frame ⋯).q w + (V.frame ⋯).q s).2 = ((V.frame ⋯).q n + (H.frame ⋯).q e).2
  --> ⊢ (long)
  have form := dressed_form H V w e s n
  --> form : dressed (H.frame ⋯) (V.frame ⋯) stLam w e s n = if level 0 ↑w + level stGv ↑s = level stGv ↑n + level 0 ↑e then St.form (wide 0 (stSecOf 0 ↑w % 3) ↑w) (wide 1 (stSecOf 0 ↑e % 3) ↑e) (wide (2 * stGv) (stSecOf stGv ↑s % 3) ↑s) (wide (2 * stGv + 1) (stSecOf stGv ↑n % 3) ↑n) else 0
  --> ⊢ (long)
  obtain rfl := H.2.1
  --> H : Leg 0 (stLeg 0) 0 Kh Nh;  w✝ e✝ : Fin (tlDim (stLeg 0));  h : Turns 0 0 (stLeg 0) gapFlux
  --> w e : Fin (tlDim (stLeg 0))  ⊢ (long)
  obtain rfl := V.2.1
  --> V : Leg stGv (stLeg stGv) 1 Kv Nv;  s✝ n✝ : Fin (tlDim (stLeg stGv))
  --> v : Turns 1 stGv (stLeg stGv) fun x => gapFlux (64 + x);  s n : Fin (tlDim (stLeg stGv))  ⊢ (long)
  generalize dressed _ _ _ w e s n = T at law form ⊢
  --> T : ℝ;  law : T ≠ 0 → ((H.frame ⋯).q w + (V.frame ⋯).q s).2 = ((V.frame ⋯).q n + (H.frame ⋯).q e).2
  --> form : T = if level 0 ↑w + level stGv ↑s = level stGv ↑n + level 0 ↑e then St.form (wide 0 (stSecOf 0 ↑w % 3) ↑w) (wide 1 (stSecOf 0 ↑e % 3) ↑e) (wide (2 * stGv) (stSecOf stGv ↑s % 3) ↑s) (wide (2 * stGv + 1) (stSecOf stGv ↑n % 3) ↑n) else 0
  --> ⊢ (long)
  simp only [level, ← stLevel_, h.2 _ (Fin.is_lt _), v.2 _ (Fin.is_lt _), add_add_add_comm _ 1, Nat.add_right_cancel_iff, St.form, part] at form
  simp only [Leg.frame, Q_eq H.1 (Fin.is_lt _), Q_eq V.1 (Fin.is_lt _), secQ, Prod.snd_add] at law
  --> law : T ≠ 0 → ↑(stSecOf 0 ↑w) % 3 - 1 + (↑(stSecOf stGv ↑s) % 3 - 1) = ↑(stSecOf stGv ↑n) % 3 - 1 + (↑(stSecOf 0 ↑e) % 3 - 1)
  --> ⊢ (long)
  simp only [stTwo_, mul_zero, zero_add, add_zero, mul_one, Nat.reduceSub] at near ⊢
  by_cases a : Kept (stCls 0 w) (stCls 0 e) (stCls 1 s) (stCls 1 n)
  swap; /-> a : ¬Kept (stCls 0 ↑w) (stCls 0 ↑e) (stCls 1 ↑s) (stCls 1 ↑n)  ⊢ (long) -/ · simp [form, a]
  --> a : Kept (stCls 0 ↑w) (stCls 0 ↑e) (stCls 1 ↑s) (stCls 1 ↑n)  ⊢ (long)
  simp only [eq_true a, if_true, true_and, add_sub_add_right_eq_sub] at form ⊢
  --> form : T = ∑ t ∈ range 40, ∑ m ∈ range 4, (∑ x ∈ range (stFours m), (-1) ^ stFour m x 2 * (wide 0 (stSecOf 0 ↑w % 3) (↑w) (stFour m x 0) t * wide (2 * stGv + 1) (stSecOf stGv ↑n % 3) (↑n) (stFour m x 1) t)) * ∑ x ∈ range (stFours (4 + m)), (-1) ^ stFour (4 + m) x 2 * (wide 1 (stSecOf 0 ↑e % 3) (↑e) (stFour (4 + m) x 0) t * wide (2 * stGv) (stSecOf stGv ↑s % 3) (↑s) (stFour (4 + m) x 1) t)
  --> ⊢ (long)
  split_ifs with b
  swap; /-> b : ¬stSecOf 0 ↑w % 3 + stSecOf stGv ↑s % 3 = stSecOf 0 ↑e % 3 + stSecOf stGv ↑n % 3  ⊢ |T - 0| ≤ 1 / 2 ^ 76 -/ · rw [not_imp_comm.1 law (by clear * - b; omega)]; /-> ⊢ |0 - 0| ≤ 1 / 2 ^ 76 -/ norm_num
  --> b : stSecOf 0 ↑w % 3 + stSecOf stGv ↑s % 3 = stSecOf 0 ↑e % 3 + stSecOf stGv ↑n % 3
  --> ⊢ |T - ∑ x ∈ range 40, ∑ x_1 ∈ range 4, (∑ x_2 ∈ range (stFours x_1), (-1) ^ stFour x_1 x_2 2 * (stWide 0 0 (stCls 0 ↑w) (stFour x_1 x_2 0) x * stWide 1 1 (stCls 1 ↑n) (stFour x_1 x_2 1) x)) * ∑ x_2 ∈ range (stFours (4 + x_1)), (-1) ^ stFour (4 + x_1) x_2 2 * (stWide 0 1 (stCls 0 ↑e) (stFour (4 + x_1) x_2 0) x * stWide 1 0 (stCls 1 ↑s) (stFour (4 + x_1) x_2 1) x)| ≤ 1 / 2 ^ 76
  replace near := (le_add_of_nonneg_left (abs_nonneg _)).trans near
  rw [form]; /-> ⊢ |∑ t ∈ range 40, ∑ m ∈ range 4, (∑ x ∈ range (stFours m), (-1) ^ stFour m x 2 * (wide 0 (stSecOf 0 ↑w % 3) (↑w) (stFour m x 0) t * wide (2 * stGv + 1) (stSecOf stGv ↑n % 3) (↑n) (stFour m x 1) t)) * ∑ x ∈ range (stFours (4 + m)), (-1) ^ stFour (4 + m) x 2 * (wide 1 (stSecOf 0 ↑e % 3) (↑e) (stFour (4 + m) x 0) t * wide (2 * stGv) (stSecOf stGv ↑s % 3) (↑s) (stFour (4 + m) x 1) t) - …| ≤ 1 / 2 ^ 76 -/ refine le_of_mul_le_mul_left (near.trans ?_) ?_ <;> norm_num

variable (W : Side stGy 0 3 0 lh (stCls 0)) (E : Side (stGy + 1) 1 3 0 lh (stCls 0))
  (S : Side (stGy + 2) (2 * stGv) 4 (stGy + 1) lv (stCls 1)) (N : Side (stGy + 3) (2 * stGv + 1) 5 stGy lv (stCls 1))

include W E S N in
theorem le_entry (a b c d : Fin 64) : √(∑ w : Fin (tlDim lh) with stCls 0 w.1 = a, ∑ e : Fin (tlDim lh) with stCls 0 e.1 = b, ∑ s : Fin (tlDim lv) with stCls 1 s.1 = c,
    ∑ n : Fin (tlDim lv) with stCls 1 n.1 = d, turned (fun w e s n => dressed H.frame V.frame stLam w e s n + raised w e s n) w e s n ^ 2) ≤
      if Kept a b c d then stEntry a b c d else 0 := by
  obtain ⟨h, v⟩ := turns H V
  --> h : Turns 0 0 lh gapFlux;  v : Turns 1 stGv lv fun x => gapFlux (64 + x)
  by_cases k : a.1 < stLow ∧ b.1 < stLow ∧ c.1 < stLow ∧ d.1 < stLow
  --> k : ↑a < stLow ∧ ↑b < stLow ∧ ↑c < stLow ∧ ↑d < stLow
  · have this {d e l fl a} (h : Turns d e l fl) (k : a < stLow) : ∃ i : Fin (tlDim l), a = stCls d i := ⟨⟨_, (h.1 a k).1⟩, (h.1 a k).2.1.symm⟩
    obtain ⟨⟨⟨w, x⟩, e, y⟩, ⟨s, z⟩, n, t⟩ := And.intro (And.intro (this h k.1) (this h k.2.1)) (And.intro (this v k.2.2.1) (this v k.2.2.2))
    --> w : Fin (tlDim lh);  x : ↑a = stCls 0 ↑w;  e : Fin (tlDim lh);  y : ↑b = stCls 0 ↑e
    --> s : Fin (tlDim lv);  z : ↑c = stCls 1 ↑s;  n : Fin (tlDim lv);  t : ↑d = stCls 1 ↑n
    rw [x, y, z, t] at k ⊢
    --> k : stCls 0 ↑w < stLow ∧ stCls 0 ↑e < stLow ∧ stCls 1 ↑s < stLow ∧ stCls 1 ↑n < stLow
    --> ⊢ √(∑ w with stCls 0 ↑w = stCls 0 ↑w, ∑ e with stCls 0 ↑e = stCls 0 ↑e, ∑ s with stCls 1 ↑s = stCls 1 ↑s, ∑ n with stCls 1 ↑n = stCls 1 ↑n, …) ≤ if Kept (stCls 0 ↑w) (stCls 0 ↑e) (stCls 1 ↑s) (stCls 1 ↑n) then stEntry (stCls 0 ↑w) (stCls 0 ↑e) (stCls 1 ↑s) (stCls 1 ↑n) else 0
    obtain ⟨p, q⟩ := low_close H V k
    --> p : |turned (fun w e s n => dressed (H.frame ⋯) (V.frame ⋯) stLam w e s n + raised ↑w ↑e ↑s ↑n) ↑w ↑e ↑s ↑n - stLow4 (stCls 0 ↑w) (stCls 0 ↑e) (stCls 1 ↑s) (stCls 1 ↑n)| ≤ 128 * (128 * (128 * (128 * (1 / 2 ^ 76))))
    --> q : ¬Kept (stCls 0 ↑w) (stCls 0 ↑e) (stCls 1 ↑s) (stCls 1 ↑n) → stLow4 (stCls 0 ↑w) (stCls 0 ↑e) (stCls 1 ↑s) (stCls 1 ↑n) = 0
    simp only [h.single, v.single, k, sum_singleton, Real.sqrt_sq_eq_abs, stEntry_, and_self, if_true]
    --> ⊢ |…| ≤ if … then |stLow4 (stCls 0 ↑w) (stCls 0 ↑e) (stCls 1 ↑s) (stCls 1 ↑n)| + 1 / 281474976710656 else 0
    split_ifs with c
    --> z : ↑c✝ = stCls 1 ↑s;  c : Kept (stCls 0 ↑w) (stCls 0 ↑e) (stCls 1 ↑s) (stCls 1 ↑n)
    --> ⊢ |turned (fun w e s n => dressed (H.frame ⋯) (V.frame ⋯) stLam w e s n + raised ↑w ↑e ↑s ↑n) ↑w ↑e ↑s ↑n| ≤ |stLow4 (stCls 0 ↑w) (stCls 0 ↑e) (stCls 1 ↑s) (stCls 1 ↑n)| + 1 / 281474976710656
    · linarith only [(abs_sub_abs_le_abs_sub ..).trans p]
    --> z : ↑c✝ = stCls 1 ↑s;  c : ¬Kept (stCls 0 ↑w) (stCls 0 ↑e) (stCls 1 ↑s) (stCls 1 ↑n)
    --> ⊢ |turned (fun w e s n => dressed (H.frame ⋯) (V.frame ⋯) stLam w e s n + raised ↑w ↑e ↑s ↑n) ↑w ↑e ↑s ↑n| ≤ 0
    have this {n} {f g : Fin n → ℝ} (h : ∀ i, f i ≠ 0 → g i = 0) : ∑ i, f i * g i = 0 := sum_eq_zero fun i _ => mul_eq_zero_of_ne_zero_imp_eq_zero (h i)
    refine abs_nonpos_iff.2 <| this fun _ p => this fun _ q => this fun _ r => this fun _ s => ?_
    --> z : ↑c✝ = stCls 1 ↑s✝
    --> k : stCls 0 ↑w < stLow ∧ stCls 0 ↑e < stLow ∧ stCls 1 ↑s✝ < stLow ∧ stCls 1 ↑n < stLow
    --> p✝ : |turned (fun w e s n => dressed (H.frame ⋯) (V.frame ⋯) stLam w e s n + raised ↑w ↑e ↑s ↑n) ↑w ↑e ↑s✝ ↑n - stLow4 (stCls 0 ↑w) (stCls 0 ↑e) (stCls 1 ↑s✝) (stCls 1 ↑n)| ≤ 128 * (128 * (128 * (128 * (1 / 2 ^ 76))))
    --> q✝ : ¬Kept (stCls 0 ↑w) (stCls 0 ↑e) (stCls 1 ↑s✝) (stCls 1 ↑n) → stLow4 (stCls 0 ↑w) (stCls 0 ↑e) (stCls 1 ↑s✝) (stCls 1 ↑n) = 0
    --> c : ¬Kept (stCls 0 ↑w) (stCls 0 ↑e) (stCls 1 ↑s✝) (stCls 1 ↑n);  p : stTurn 0 0 ↑w ↑x✝³ ≠ 0
    --> q : stTurn 0 0 ↑e ↑x✝² ≠ 0;  r : stTurn 1 1 ↑s✝ ↑x✝¹ ≠ 0;  s : stTurn 2 1 ↑n ↑x✝ ≠ 0
    --> ⊢ (fun w e s n => dressed (H.frame ⋯) (V.frame ⋯) stLam w e s n + raised ↑w ↑e ↑s ↑n) x✝³ x✝² x✝¹ x✝ = 0
    simp only [dressed_form, raised, Kept, level, ← stLevel_, h.2 _ (Fin.is_lt _), v.2 _ (Fin.is_lt _), add_add_add_comm _ 1, Nat.add_right_cancel_iff, c, if_false, false_and, add_zero,
      (W.turn H h 0 (by omega) ..).2 p, (W.turn H h 0 (by omega) ..).2 q, (S.turn V v 1 (by omega) ..).2 r, (N.turn V v 2 (by omega) ..).2 s]
  --> k : ¬(↑a < stLow ∧ ↑b < stLow ∧ ↑c < stLow ∧ ↑d < stLow)
  have := masses H V W E S N (T := (turned (dressed H.frame V.frame stLam) · · · ·)) (fun _ _ _ _ => by
    --> x✝³ x✝² : Fin (tlDim lh);  x✝¹ x✝ : Fin (tlDim lv)
    --> ⊢ turned (dressed (H.frame ⋯) (V.frame ⋯) stLam) ↑x✝³ ↑x✝² ↑x✝¹ ↑x✝ = ∑ i, stMix stGy ↑x✝³ ↑i * ∑ j, stMix (stGy + 1) ↑x✝² ↑j * ∑ k, stMix (stGy + 2) ↑x✝¹ ↑k * ∑ l, stMix (stGy + 3) ↑x✝ ↑l * dressed (H.frame ⋯) (V.frame ⋯) stLam i j k l
    simp only [turned, W.turn H h 0 (by omega), E.turn H h 0 (by omega), S.turn V v 1 (by omega), N.turn V v 2 (by omega)]) a b c d
  refine (Real.sqrt_le_sqrt (le_of_eq_of_le ?_ this)).trans_eq ?_
  --> ⊢ ∑ w with stCls 0 ↑w = ↑a, … = ∑ w with stCls 0 ↑w = ↑a, ∑ e with stCls 0 ↑e = ↑b, ∑ s with stCls 1 ↑s = ↑c, ∑ n with stCls 1 ↑n = ↑d, (fun x1 x2 x3 x4 => turned (dressed (H.frame ⋯) (V.frame ⋯) stLam) ↑x1 ↑x2 ↑x3 ↑x4) w e s n ^ 2
  · congr! 5 with w hw e he s hs n hn
    --> w : Fin (tlDim lh);  hw : w ∈ {w | stCls 0 ↑w = ↑a};  e : Fin (tlDim lh)
    --> he : e ∈ {e | stCls 0 ↑e = ↑b};  s : Fin (tlDim lv);  hs : s ∈ {s | stCls 1 ↑s = ↑c}
    --> n : Fin (tlDim lv);  hn : n ∈ {n | stCls 1 ↑n = ↑d}
    --> ⊢ turned (fun w e s n => dressed (H.frame ⋯) (V.frame ⋯) stLam w e s n + raised ↑w ↑e ↑s ↑n) ↑w ↑e ↑s ↑n = (fun x1 x2 x3 x4 => turned (dressed (H.frame ⋯) (V.frame ⋯) stLam) ↑x1 ↑x2 ↑x3 ↑x4) w e s n
    simp only [mem_filter] at hw he hs hn
    --> hw : w ∈ univ ∧ stCls 0 ↑w = ↑a;  he : e ∈ univ ∧ stCls 0 ↑e = ↑b;  hs : s ∈ univ ∧ stCls 1 ↑s = ↑c
    --> hn : n ∈ univ ∧ stCls 1 ↑n = ↑d
    have this {n k d x} {f g : Fin n → ℝ} (h : ∀ i : Fin n, (stCls d i < stLow → stCls d x < stLow) → f i = g i) : ∑ i : Fin n, stTurn k d x i * f i = ∑ i : Fin n, stTurn k d x i * g i :=
      sum_congr rfl fun i _ => by specialize h i; rw [stTurn_]; clear * - h; /-> n k d x : ℕ;  f g : Fin n → ℝ;  i : Fin n;  h : (stCls d ↑i < stLow → stCls d x < stLow) → f i = g i  ⊢ (if stCls d x < stLow ∧ stCls d ↑i < stLow then stRots stLow k (stCls d x) (stCls d ↑i) else if x = ↑i then 1 else 0) * f i = (if stCls d x < stLow ∧ stCls d ↑i < stLow then stRots stLow k (stCls d x) (stCls d ↑i) else if x = ↑i then 1 else 0) * g i -/ grind
    exact this fun _ _ => this fun _ _ => this fun _ _ => this fun _ _ => add_eq_left.2 (if_neg (by omega))
  --> ⊢ √(have x := stMassWord (stClass stGy ↑a) (stClass (stGy + 1) ↑b) (stClass (stGy + 2) ↑c) (stClass (stGy + 3) ↑d); if x = 0 then 0 else stMass x (stClass stGy ↑a) (stClass (stGy + 1) ↑b) (stClass (stGy + 2) ↑c) (stClass (stGy + 3) ↑d)) = …
  dsimp only
  --> ⊢ √(if … = 0 then 0 else stMass (stMassWord (stClass stGy ↑a) (stClass (stGy + 1) ↑b) (stClass (stGy + 2) ↑c) (stClass (stGy + 3) ↑d)) (stClass stGy ↑a) (stClass (stGy + 1) ↑b) (stClass (stGy + 2) ↑c) (stClass (stGy + 3) ↑d)) = …
  rw [ite_eq_right_iff (p := _ = 0) |>.2 fun h => by simp [stMass_, h], stEntry_, if_neg k]
  --> ⊢ √(stMass … (stClass stGy ↑a) (stClass (stGy + 1) ↑b) (stClass (stGy + 2) ↑c) (stClass (stGy + 3) ↑d)) = if Kept ↑a ↑b ↑c ↑d then √(stMass (stMassWord (stClass (stGy + 0) ↑a) (stClass (stGy + 1) ↑b) (stClass (stGy + 2) ↑c) (stClass (stGy + 3) ↑d)) (stClass (stGy + 0) ↑a) (stClass (stGy + 1) ↑b) (stClass (stGy + 2) ↑c) (stClass (stGy + 3) ↑d)) else 0
  split_ifs with c
  --> k : ¬(↑a < stLow ∧ ↑b < stLow ∧ ↑c✝ < stLow ∧ ↑d < stLow);  c : Kept ↑a ↑b ↑c✝ ↑d  ⊢ (long)
  · rfl
  --> k : ¬(↑a < stLow ∧ ↑b < stLow ∧ ↑c✝ < stLow ∧ ↑d < stLow);  c : ¬Kept ↑a ↑b ↑c✝ ↑d
  --> ⊢ √(stMass (stMassWord (stClass stGy ↑a) (stClass (stGy + 1) ↑b) (stClass (stGy + 2) ↑c✝) (stClass (stGy + 3) ↑d)) (stClass stGy ↑a) (stClass (stGy + 1) ↑b) (stClass (stGy + 2) ↑c✝) (stClass (stGy + 3) ↑d)) = 0
  rw [stMassWord_, if_neg]; /-> ⊢ √(stMass 0 (stClass stGy ↑a) (stClass (stGy + 1) ↑b) (stClass (stGy + 2) ↑c✝) (stClass (stGy + 3) ↑d)) = 0 -/ · simp [stMass_]
  --> ⊢ ¬stFlux (stClass stGy ↑a) + stFlux (stClass (stGy + 2) ↑c✝) = stFlux (stClass (stGy + 3) ↑d) + stFlux (stClass (stGy + 1) ↑b)
  have := fun a : Fin 64 => ok_flux a a.2
  --> this : ∀ (a : Fin 64), stFlux (stClass (stGy + 0) ↑a) = gapFlux ↑a + 1 ∧ stFlux (stClass (stGy + 1) ↑a) = gapFlux ↑a + 1 ∧ stFlux (stClass (stGy + 2) ↑a) = gapFlux (64 + ↑a) + 1 ∧ stFlux (stClass (stGy + 3) ↑a) = gapFlux (64 + ↑a) + 1
  simp only [add_zero] at this
  --> this : ∀ (a : Fin 64), stFlux (stClass stGy ↑a) = gapFlux ↑a + 1 ∧ …
  simpa only [this, add_add_add_comm _ 1, Nat.add_right_cancel_iff]

def hat : Gap.Hat (K := 64) (U := 64) H.frame.q V.frame.q (dressed H.frame V.frame stLam) (Frame.sink V.frame stV0) (fun w => (gapFlux w : ℤ) - 128)
    (fun w e => .of fun s n => gapX (((w * 64 + e) * 64 + s) * 64 + n) / 2 ^ 32) (.of fun s n => gapM (s * 64 + n) / 2 ^ 32) :=
  have h := (turns H V).1; have v := (turns H V).2
  { cH i := ⟨_, (h.2 i i.2).1⟩
    cV i := ⟨_, (v.2 i i.2).1⟩
    g := .of (stTurn 0 0 · ·), a := .of (stTurn 1 1 · ·), b := .of fun i j => stTurn 2 1 j i, L w e := .of (raised w e · ·)
    orth := Matrix.ext (h.inv (k := 0) three_pos)
    inv := Matrix.ext (v.inv (k := 1) (by decide))
    keep i j k := by
      --> ⊢ flux ((H.frame ⋯).q j) = ↑(gapFlux ↑⟨stCls 0 ↑i, ⋯⟩) - 128 ∧ (↑⟨stCls 0 ↑i, ⋯⟩ < 3 ↔ ↑⟨stCls 0 ↑j, ⋯⟩ < 3)
      refine ⟨(h.flux H j).trans (by rw [(W.turn H h 0 (by omega) i j).2 k]), ?_⟩
      --> ⊢ ↑⟨stCls 0 ↑i, ⋯⟩ < 3 ↔ ↑⟨stCls 0 ↑j, ⋯⟩ < 3
      have := fun a b => (ok_low.1 (stCls 0 i) a).2.1 (stCls 0 j) b
      --> this : stCls 0 ↑i < stLow → stCls 0 ↑j < stLow → stCls 0 ↑j < 3 ∧ stCls 0 ↑i < 3 ∨ 3 ≤ stCls 0 ↑j ∧ 3 ≤ stCls 0 ↑i ∨ stRots stLow 0 (stCls 0 ↑i) (stCls 0 ↑j) = 0
      simp only [Matrix.of_apply, stTurn_] at k ⊢; clear * - this k; /-> k : (if stCls 0 ↑i < stLow ∧ stCls 0 ↑j < stLow then stRots stLow 0 (stCls 0 ↑i) (stCls 0 ↑j) else if ↑i = ↑j then 1 else 0) ≠ 0  ⊢ stCls 0 ↑i < 3 ↔ stCls 0 ↑j < 3 -/ grind
    easy := ⟨⟨_, (h.1 0 ok_easy.2.le).1⟩, ⟨_, (h.1 1 ok_easy.2).1⟩, fun i k => by
      --> ⊢ i = ⟨stState 0 0, ⋯⟩ ∧ (H.frame ⋯).q i = 0 ∨ i = ⟨stState 0 1, ⋯⟩ ∧ (H.frame ⋯).q i = (1, 0) ∨ (H.frame ⋯).q i = (0, 1)
      obtain rfl := H.2.1
      --> H : Leg 0 (stLeg 0) 0 Kh Nh;  W : Side stGy 0 3 0 (stLeg 0) (stCls 0)
      --> E : Side (stGy + 1) 1 3 0 (stLeg 0) (stCls 0);  h : Turns 0 0 (stLeg 0) gapFlux
      --> i : Fin (tlDim (stLeg 0))
      obtain ⟨a, b⟩ | ⟨a, b⟩ | b := (ok_easy.1 i i.2).resolve_left k.not_ge <;> simp [Leg.frame, Q_eq H.1 i.2, b, secQ] <;> exact Fin.ext a⟩
    raises w e s n k := by
      --> ⊢ flux ((H.frame ⋯).q w + (V.frame ⋯).q s) = flux ((V.frame ⋯).q n + (H.frame ⋯).q e) ∧ ((V.frame ⋯).q n + (H.frame ⋯).q e).2 < ((H.frame ⋯).q w + (V.frame ⋯).q s).2
      obtain ⟨a, -, b⟩ := (ite_ne_right_iff.1 k).1
      --> a : Kept (stCls 0 ↑w) (stCls 0 ↑e) (stCls 1 ↑s) (stCls 1 ↑n)
      --> b : stSecOf 0 ↑e % 3 + stSecOf stGv ↑n % 3 < stSecOf 0 ↑w % 3 + stSecOf stGv ↑s % 3
      have := And.intro (And.intro (h.flux H w) (h.flux H e)) (And.intro (v.flux V s) (v.flux V n))
      --> this : (flux (Q lh ↑w) = ↑(gapFlux (stCls 0 ↑w)) - 128 ∧ flux (Q lh ↑e) = ↑(gapFlux (stCls 0 ↑e)) - 128) ∧ flux (Q lv ↑s) = ↑(gapFlux (64 + stCls 1 ↑s)) - 128 ∧ flux (Q lv ↑n) = ↑(gapFlux (64 + stCls 1 ↑n)) - 128
      refine ⟨by simp only [Leg.frame, flux, Prod.fst_add, Prod.snd_add, Kept] at this a ⊢; clear * - this a; omega, ?_⟩
      --> ⊢ ((V.frame ⋯).q n + (H.frame ⋯).q e).2 < ((H.frame ⋯).q w + (V.frame ⋯).q s).2
      obtain rfl := H.2.1
      --> H : Leg 0 (stLeg 0) 0 Kh Nh;  W : Side stGy 0 3 0 (stLeg 0) (stCls 0)
      --> E : Side (stGy + 1) 1 3 0 (stLeg 0) (stCls 0);  h : Turns 0 0 (stLeg 0) gapFlux
      --> w e : Fin (tlDim (stLeg 0))
      --> this : (flux (Q (stLeg 0) ↑w) = ↑(gapFlux (stCls 0 ↑w)) - 128 ∧ flux (Q (stLeg 0) ↑e) = ↑(gapFlux (stCls 0 ↑e)) - 128) ∧ …
      obtain rfl := V.2.1
      --> V : Leg stGv (stLeg stGv) 1 Kv Nv;  S : Side (stGy + 2) (2 * stGv) 4 (stGy + 1) (stLeg stGv) (stCls 1)
      --> N : Side (stGy + 3) (2 * stGv + 1) 5 stGy (stLeg stGv) (stCls 1)
      --> v : Turns 1 stGv (stLeg stGv) fun x => gapFlux (64 + x);  s n : Fin (tlDim (stLeg stGv))
      --> this : … ∧ flux (Q (stLeg stGv) ↑s) = ↑(gapFlux (64 + stCls 1 ↑s)) - 128 ∧ flux (Q (stLeg stGv) ↑n) = ↑(gapFlux (64 + stCls 1 ↑n)) - 128
      simp only [Leg.frame, Q_eq H.1 (Fin.is_lt _), Q_eq V.1 (Fin.is_lt _), secQ, Prod.snd_add]; clear * - b; /-> ⊢ ↑(stSecOf stGv ↑n) % 3 - 1 + (↑(stSecOf 0 ↑e) % 3 - 1) < ↑(stSecOf 0 ↑w) % 3 - 1 + (↑(stSecOf stGv ↑s) % 3 - 1) -/ omega
    site a b c d := by
      refine le_of_eq_of_le ?_ ((le_entry H V W E S N a b c d).trans ?_)
      · simp only [Fin.ext_iff]; congr! 6
        --> x✝³ : Fin (tlDim lh);  a✝³ : x✝³ ∈ {x | stCls 0 ↑x = ↑a};  x✝² : Fin (tlDim lh)
        --> a✝² : x✝² ∈ {x | stCls 0 ↑x = ↑b};  x✝¹ : Fin (tlDim lv);  a✝¹ : x✝¹ ∈ {x | stCls 1 ↑x = ↑c}
        --> x✝ : Fin (tlDim lv);  a✝ : x✝ ∈ {x | stCls 1 ↑x = ↑d}
        --> ⊢ (((Matrix.of fun x1 x2 => stTurn 1 1 ↑x1 ↑x2) * ∑ i, ∑ j, (Matrix.of (fun x1 x2 => stTurn 0 0 ↑x1 ↑x2) x✝³ i * Matrix.of (fun x1 x2 => stTurn 0 0 ↑x1 ↑x2) x✝² j) • (dressed (H.frame ⋯) (V.frame ⋯) stLam i j + Matrix.of fun x1 x2 => raised ↑i ↑j ↑x1 ↑x2)) * Matrix.of fun i j => stTurn 2 1 ↑j ↑i) x✝¹ x✝ = turned (fun w e s n => dressed (H.frame ⋯) (V.frame ⋯) stLam w e s n + raised ↑w ↑e ↑s ↑n) ↑x✝³ ↑x✝² ↑x✝¹ ↑x✝
        simp only [Matrix.mul_sum, Matrix.sum_mul, Matrix.sum_apply, Matrix.mul_smul, Matrix.smul_mul, Matrix.smul_apply, smul_eq_mul, mul_assoc]
        --> ⊢ ∑ x, ∑ x_1, Matrix.of (fun x1 x2 => stTurn 0 0 ↑x1 ↑x2) x✝³ x * (Matrix.of (fun x1 x2 => stTurn 0 0 ↑x1 ↑x2) x✝² x_1 * (… * ((dressed (H.frame ⋯) (V.frame ⋯) stLam x x_1 + Matrix.of fun x1 x2 => raised ↑x ↑x_1 ↑x1 ↑x2) * …)) x✝¹ x✝) = …
        simp only [turned, Matrix.mul_apply, Matrix.of_apply, Matrix.add_apply, mul_sum, mul_comm (stTurn 2 _ _ _)]
      --> ⊢ (if Kept ↑a ↑b ↑c ↑d then stEntry ↑a ↑b ↑c ↑d else 0) ≤ Matrix.of (fun s n => ↑(gapX (((↑a * 64 + ↑b) * 64 + ↑s) * 64 + ↑n)) / 2 ^ 32) c d
      have := (ok_up (((a * 64 + b) * 64 + c) * 64 + d) (by omega)).1
      --> this : gapX (((↑a * 64 + ↑b) * 64 + ↑c) * 64 + ↑d) ≠ 1099511627776
      simp only [Matrix.of_apply, gapX_, div_mod (Fin.is_lt _)] at this ⊢
      --> this : (if gapFlux ↑a + gapFlux (64 + ↑c) = gapFlux (64 + ↑d) + gapFlux ↑b then stUp 1 (stEntry ↑a ↑b ↑c ↑d) else 0) ≠ 1099511627776
      --> ⊢ … ≤ ↑(if gapFlux ↑a + gapFlux (64 + ↑c) = gapFlux (64 + ↑d) + gapFlux ↑b then stUp 1 (stEntry ↑a ↑b ↑c ↑d) else 0) / 2 ^ 32
      split_ifs at this ⊢
      --> h✝ : Kept ↑a ↑b ↑c ↑d;  this : stUp 1 (stEntry ↑a ↑b ↑c ↑d) ≠ 1099511627776
      --> ⊢ stEntry ↑a ↑b ↑c ↑d ≤ ↑(stUp 1 (stEntry ↑a ↑b ↑c ↑d)) / 2 ^ 32
      exacts [le_up this, by simp]
    sink c d := by
      --> ⊢ √(∑ s with ⟨stCls 1 ↑s, ⋯⟩ = c, ∑ n with ⟨stCls 1 ↑n, ⋯⟩ = d, ((Matrix.of fun x1 x2 => stTurn 1 1 ↑x1 ↑x2) * (V.frame ⋯).sink stV0 * Matrix.of fun i j => stTurn 2 1 ↑j ↑i) s n ^ 2) ≤ Matrix.of (fun s n => ↑(gapM (↑s * 64 + ↑n)) / 2 ^ 32) c d
      have := (ok_up (c * 64 + d) (by omega)).2.resolve_left (by omega)
      --> this : gapM (↑c * 64 + ↑d) ≠ 1099511627776
      rw [Matrix.mul_assoc]
      --> ⊢ √(∑ s with ⟨stCls 1 ↑s, ⋯⟩ = c, ∑ n with ⟨stCls 1 ↑n, ⋯⟩ = d, (… * ((V.frame ⋯).sink stV0 * …)) s n ^ 2) ≤ …
      simp only [Matrix.of_apply, gapM_, div_mod (Fin.is_lt _), Fin.ext_iff, Matrix.mul_apply] at this ⊢
      --> this : stUp (if gapFlux (64 + ↑c) = gapFlux (64 + ↑d) + 1 then 1 else 0) √(∑ x ∈ range (stNum (stClass (stGy + 2) ↑c)), ∑ x_1 ∈ range (stNum (stClass (stGy + 2) ↑d)), stSink2 (stWho (stFrom (stClass (stGy + 2) ↑c) + x)) (stWho (stFrom (stClass (stGy + 2) ↑d) + x_1)) ^ 2) ≠ 1099511627776
      --> ⊢ √(∑ s with stCls 1 ↑s = ↑c, ∑ n with stCls 1 ↑n = ↑d, (∑ j, stTurn 1 1 ↑s ↑j * ∑ j_1, (V.frame ⋯).sink stV0 j j_1 * stTurn 2 1 ↑n ↑j_1) ^ 2) ≤ ↑(stUp (if gapFlux (64 + ↑c) = gapFlux (64 + ↑d) + 1 then 1 else 0) √(∑ x ∈ range (stNum (stClass (stGy + 2) ↑c)), ∑ x_1 ∈ range (stNum (stClass (stGy + 2) ↑d)), stSink2 (stWho (stFrom (stClass (stGy + 2) ↑c) + x)) (stWho (stFrom (stClass (stGy + 2) ↑d) + x_1)) ^ 2)) / 2 ^ 32
      refine (Real.sqrt_le_sqrt (S.le V (by omega) (fun _ => by positivity) fun s _ a _ => S.le V (by omega) (fun _ => by positivity) fun n _ b _ => ?_)).trans (le_up this)
      --> s : Fin (tlDim lv);  a : stWho (stFrom (stClass (stGy + 2) ↑c) + x✝³) = ↑s
      --> x✝² : Mixes (2 * stGv) stGv lv (stFlux (stClass (stGy + 2) ↑c)) (↑(stAmp (stClass (stGy + 2) ↑c)) / 64) (stMix (stGy + 2) ↑s) (mixed (stFrom (stClass (stGy + 2) ↑c) + x✝³))
      --> n : Fin (tlDim lv);  b : stWho (stFrom (stClass (stGy + 2) ↑d) + x✝¹) = ↑n
      --> x✝ : Mixes (2 * stGv) stGv lv (stFlux (stClass (stGy + 2) ↑d)) (↑(stAmp (stClass (stGy + 2) ↑d)) / 64) (stMix (stGy + 2) ↑n) (mixed (stFrom (stClass (stGy + 2) ↑d) + x✝¹))
      --> ⊢ … ≤ stSink2 (stWho (stFrom (stClass (stGy + 2) ↑c) + x✝³)) (stWho (stFrom (stClass (stGy + 2) ↑d) + x✝¹)) ^ 2
      have this (s n) : Frame.sink V.frame stV0 s n = stSink0 s n := by rw [stSink0_, V.sink_eq]
      simp only [a, b, this, mul_comm (stSink0 _ _), v.turn 2 (stSink0 _), ← stSink1_]
      --> ⊢ (∑ x, stTurn 1 1 ↑s ↑x * stSink1 ↑x ↑n) ^ 2 ≤ stSink2 ↑s ↑n ^ 2
      rw [v.turn 1 (stSink1 · n) s, stSink2_] }

end
end St
end

section -- Site.Shrink
/-! `shrink%` proves `Shrink.facts : Facts → OldFacts` for a program that final/shrink.py has rewritten.
Each new constant is shown to equal a term in the old ones, by congruence in the constants that its definition uses. -/

namespace Shrink
open Lean Meta

theorem one (p : Prop) [Decidable p] : ((if p then 1 else 0) = 1) = p := by split <;> simp [*]

abbrev M := StateRefT (Std.HashMap Expr Expr) MetaM

/-- `_`: renamed. `s`: a shared loop. `d`: its choice of body. `f`: other. A capital is 1 when a proposition holds. -/
def kind (e : Expr) : MetaM Char := do
  let .const n _ := e.getAppFn | return ' '
  let module := (← getEnv).getModuleIdxFor?
  return if module n == module `Facts then n.toString.toList.getD 10 'f' else ' '

def sides (h : Expr) : MetaM (Expr × Expr × Expr) := return (← inferType h).eq?.get!

def select (k : Char) (key value : Expr) : MetaM Expr := lambdaTelescope value fun xs e => do
  let mut h ← mkExpectedTypeHint (← mkEqRefl (mkAppN key xs)) (← mkEq (mkAppN key xs) e)
  let mut e := e
  while k.toLower == 'd' do
    let_expr ite t c i a b := e | break
    let (rule, why, yes, next) := if c.appFn!.appArg!.nat?.get! < c.appArg!.nat?.get! then (``if_pos, ``of_decide_eq_true, true, a) else (``if_neg, ``of_decide_eq_false, false, b)
    h ← mkEqTrans h (mkApp6 (.const rule [1]) c i (mkApp3 (mkConst why) c i (← mkEqRefl (toExpr yes))) t a b)
    e := next
  if k.isUpper then
    let (_, a, b) ← sides h
    let p (x) := mkNatEq x (mkNatLit 1)
    h ← mkExpectedTypeHint (← mkCongrArg (.lam `x Nat.mkType (p (.bvar 0)) .default) h) (← mkEq (p a) (p b))
    if k != 'D' then h ← mkEqTrans h (mkApp2 (mkConst ``one) (e.getArg! 1) (e.getArg! 2))
  xs.foldrM (init := h) fun x h => do
    let (t, a, b) ← sides h
    return mkAppN (.app (.const ``funext [1, 1]) (← inferType x)) (← #[t, a, b, h].mapM (mkLambdaFVars #[x] ·))

partial def equation (key : Expr) : M Expr := do
  if let some h := (← get)[key]? then return h
  let k ← kind key
  let n := key.getAppFn.constName!
  if (← getEnv).contains (`Shrink ++ n) then return mkConst (`Shrink ++ n)
  let value := (← getConstInfo n).value!.beta key.getAppArgs
  let start ← if k == 'd' || k.isUpper then select k key value else mkExpectedTypeHint (← mkEqRefl key) (← mkEq key value)
  let (t, lhs, value) ← sides start
  let used ← IO.mkRef (#[] : Array Expr)
  let var (h : Expr) := mkFVar ⟨h.constName!⟩
  let body ← Core.transform (m := M) value fun e => do
    let x := (e.eq?.map (·.2.1)).getD e
    let e := if (← kind x).isUpper then x else e
    let k ← kind e
    if k == ' ' then return .continue
    if let .thmInfo v ← getConstInfo e.getAppFn.constName! then return .visit (v.value.beta e.getAppArgs)
    let i := (k.toLower == 'd' || k.toLower == 's').toNat
    let h ← equation (e.getAppPrefix i)
    used.modify fun hs => if hs.contains h then hs else hs.push h
    return .continue (mkAppN (var h) (e.getAppArgs.drop i))
  let hs ← used.get
  let body := body.abstract (hs.map var)
  let f ← hs.foldrM (fun h f => return .lam `f (← sides h).1 f .default) body
  let h ← hs.foldlM (mkCongr · ·) (← mkEqRefl f)
  let rhs ← if k == '_' then pure (mkConst (n.toString.replace "Numerics.o_" "Numerics.").toName) else
    Core.betaReduce (body.instantiateRev (← hs.mapM fun h => return (← sides h).2.2))
  let name := .num (`Shrink ++ n) (← get).size
  addDecl <| .thmDecl { name, levelParams := [], type := ← mkEq lhs rhs, value := mkApp6 (.const ``Eq.trans [1]) t lhs value rhs start h }
  modifyGet fun s => (mkConst name, s.insert key (mkConst name))

def conjunct (i : Nat) (h : Expr) : Expr := .proj ``And 0 (i.repeat (.proj ``And 1) h)

def gather (h : Expr) (i : Nat) : Expr → Expr
  | .app (.app _ a) b => mkApp4 (mkConst ``And.intro) a b (conjunct (i % 20) (conjunct (i / 20) h)) (gather h (i + 1) b)
  | _ => mkConst ``True.intro

elab "shrink%" : command => Elab.Command.liftTermElabM <| withLocalDeclD `h (mkConst `Facts) fun x => do
  let h ← mkEqMP (← (equation (mkConst `Facts)).run' {}) x
  let value := mkLet `h (← inferType h) h (gather (.bvar 0) 0 (← getConstInfo `OldFacts).value!)
  addDecl <| .thmDecl { name := `Shrink.facts, levelParams := [], type := ← mkForallFVars #[x] (mkConst `OldFacts), value := ← mkLambdaFVars #[x] value }

end Shrink
end

section -- Site.Tile
/-! `stErr` bounds the error of a tile. -/

namespace St
open Finset Prog
noncomputable section
section
variable {ι : Type*} {S : Finset ι}

def vec (S : Finset ι) (f : ι → ℝ) : EuclideanSpace ℝ S := .toLp 2 (f ·)

theorem norm_vec (f : ι → ℝ) : ‖vec S f‖ = √(∑ i ∈ S, f i ^ 2) := by simp [EuclideanSpace.norm_eq, vec, sum_attach S (f · ^ 2)]

theorem norm_vec_le {κ : Type*} {K : Finset κ} {f : ι → ℝ} (a : κ → ℝ) (g : κ → ι → ℝ) (h : ∀ i ∈ S, |f i| ≤ ∑ k ∈ K, a k * |g k i|) :
    ‖vec S f‖ ≤ ∑ k ∈ K, |a k| * ‖vec S (g k)‖ := by
  refine le_trans (b := ‖vec S fun i => ∑ k ∈ K, a k * |g k i|‖) ?_ ?_
  --> ⊢ ‖vec S f‖ ≤ ‖vec S fun i => ∑ k ∈ K, a k * |g k i|‖
  · rw [norm_vec, norm_vec]; /-> ⊢ √(∑ i ∈ S, f i ^ 2) ≤ √(∑ i ∈ S, (∑ k ∈ K, a k * |g k i|) ^ 2) -/ exact Real.sqrt_le_sqrt (sum_le_sum fun i hi => sq_le_sq.2 ((h i hi).trans (le_abs_self _)))
  --> ⊢ ‖vec S fun i => ∑ k ∈ K, a k * |g k i|‖ ≤ ∑ k ∈ K, |a k| * ‖vec S (g k)‖
  · refine (congrArg _ ?_).trans_le ((norm_sum_le K fun k => a k • vec S (|g k ·|)).trans_eq ?_)
    --> ⊢ (vec S fun i => ∑ k ∈ K, a k * |g k i|) = ∑ i ∈ K, a i • vec S fun x => |g i x|
    · ext; /-> i✝ : ↥S  ⊢ (vec S fun i => ∑ k ∈ K, a k * |g k i|).ofLp i✝ = (∑ i ∈ K, a i • vec S fun x => |g i x|).ofLp i✝ -/ simp [vec]
    --> ⊢ ∑ i ∈ K, ‖a i • vec S fun x => |g i x|‖ = ∑ k ∈ K, |a k| * ‖vec S (g k)‖
    · simp [norm_smul, norm_vec]

theorem norm_vec_mul {κ : Type*} {K : Finset κ} (f : ι → ℝ) (g : κ → ℝ) : ‖vec S f‖ * ‖vec K g‖ = ‖vec (S ×ˢ K) fun i => f i.1 * g i.2‖ := by
  simp only [norm_vec, sum_product, mul_pow, ← sum_mul_sum]; /-> ⊢ √(∑ i ∈ S, f i ^ 2) * √(∑ i ∈ K, g i ^ 2) = √((∑ i ∈ S, f i ^ 2) * ∑ j ∈ K, g j ^ 2) -/ rw [Real.sqrt_mul (by positivity)]

end
variable [Prog] {key l y y0 y1 y2 n : ℕ}

def TileOk (key l y : ℕ) : Prop := 0 < stTn y ∧ ∀ i < stTn y, RowOk key l (stTb y) (stTj y + i)

theorem TileOk.beta (h : TileOk key l y) {k t} (hk : k < stCnt key) (ht : t < stT) :
    ‖vec (range (stTn y)) fun i => urow (stTb y) (stTj y + i) (tm key k l * stT + t)‖ ≤ stBeta (256 * y + tm key k l * stT + t) / (2 : ℝ) ^ 30 := by
  have a := (h.2 0 h.1).lt hk ht
  --> a : tm key k l * stT + t < stC (stTb y) * stT
  have b := a.trans_le (c := 256) (by grw [(ok_layout _ (h.2 0 h.1).hb).2.1, stT_, ok_sizes.1]; /-> ⊢ 4 * (61 + 1) ≤ 256 -/ norm_num)
  --> b : tm key k l * stT + t < 256
  have heron (x g) : x ≤ stHeron x g ^ 2 := by
    have := Nat.pow_le_pow_left (show g + 1 + (x / (g + 1) + 1) ≤ 2 * stHeron x g by rw [stHeron_]; omega) 2
    --> this : (g + 1 + (x / (g + 1) + 1)) ^ 2 ≤ (2 * stHeron x g) ^ 2
    linarith [Nat.lt_mul_div_succ x g.succ_pos, four_mul_le_sq_add (g + 1) (x / (g + 1) + 1)]
  simp only [stBeta_, add_assoc, mul_comm 256, div_mod b, if_pos a, norm_vec]
  --> ⊢ √(∑ i ∈ range (stTn y), … ^ 2) ≤ ↑(stHeron (stSquares (stAt (stTb y) (stTj y) + (tm key k l * stT + t)) (stC (stTb y) * stT) (stTn y)) (stRoot (stSquares (stAt (stTb y) (stTj y) + (tm key k l * stT + t)) (stC (stTb y) * stT) (stTn y)))) / 2 ^ 30
  grw [Real.sqrt_le_left (by positivity), div_pow, ← Nat.cast_pow, ← heron, ← pow_mul, ← squares_eq]
  --> ⊢ ∑ i ∈ range (stTn y), … ≤ ∑ k_1 ∈ range (stTn y), maj (stF (stAt (stTb y) (stTj y) + (tm key k l * stT + t) + k_1 * (stC (stTb y) * stT))) ^ 2
  refine sum_le_sum fun i hi => sq_le_sq.2 ((((h.2 i (mem_range.1 hi)).seq hk).le' ht).trans (le_of_eq_of_le ?_ (le_abs_self _)))
  --> i : ℕ;  hi : i ∈ range (stTn y)
  --> ⊢ maj (stF (stAt (stTb y) (stTj y + i) + tm key k l * stT + t)) = maj (stF (… + i * (stC (stTb y) * stT)))
  simp only [stAt_]; /-> ⊢ maj (stF (stFo (stTb y) + (stTj y + i) * (stC (stTb y) * stT) + tm key k l * stT + t)) = maj (stF (stFo (stTb y) + stTj y * (stC (stTb y) * stT) + (tm key k l * stT + t) + i * (stC (stTb y) * stT))) -/ ring_nf

theorem hat_le (A : TileOk key 0 y0) (B : TileOk key 1 y1) (C : TileOk key 2 y2) : ‖vec (range (stTn y0) ×ˢ range (stTn y1) ×ˢ range (stTn y2)) fun i =>
    ker key (urow (stTb y0) (stTj y0 + i.1)) (urow (stTb y1) (stTj y1 + i.2.1)) (urow (stTb y2) (stTj y2 + i.2.2)) (Ico n stT)‖ ≤ stHat key y0 y1 y2 n / (2 : ℝ) ^ 60 := by
  simp only [ker, sum_Ico_eq_sum_range, mul_sum, stHat_, ← sum_product', Nat.cast_sum, sum_div]
  refine (norm_vec_le 1 _ fun i _ => (abs_sum_le_sum_abs ..).trans (sum_le_sum fun k _ => (one_mul _).ge)).trans (sum_le_sum fun ⟨k, t⟩ h => ?_)
  --> x✝ : ℕ × ℕ;  k t : ℕ;  h : (k, t) ∈ range (stCnt key) ×ˢ range (stT - n)  ⊢ (long)
  obtain ⟨hk, ht⟩ : k < stCnt key ∧ n + t < stT := by simp at h; /-> h : k < stCnt key ∧ t < stT - n -/ omega
  have := mul_le_mul (A.beta hk ht) (mul_le_mul (B.beta hk ht) (C.beta hk ht) (by positivity) (by positivity)) (by positivity) (by positivity)
  rw [norm_vec_mul, norm_vec_mul] at this
  refine le_trans (le_of_eq ?_) (this.trans ?_)
  · obtain h | h := neg_one_pow_eq_or ℝ (tm key k 3) <;> simp [norm_vec, h, mul_assoc]
  simp only [tm, ← add_assoc]
  generalize stBeta _ = c, stBeta _ = b, stBeta _ = a
  --> c b a : ℕ
  --> ⊢ ↑a / 2 ^ 30 * (↑b / 2 ^ 30 * (↑c / 2 ^ 30)) ≤ ↑(a * b / 1073741824 * c + a * b % 1073741824 * c / 1073741824 + 1) / 2 ^ 60
  have this (x) : x * c ≤ 2 ^ 30 * (x / 1073741824 * c + x % 1073741824 * c / 1073741824 + 1) := by
    nth_rw 1 [← x.div_add_mod 1073741824, add_mul, mul_assoc]; /-> ⊢ 1073741824 * (x / 1073741824 * c) + x % 1073741824 * c ≤ … -/ omega
  have := this (a * b)
  --> this : a * b * c ≤ 2 ^ 30 * (a * b / 1073741824 * c + a * b % 1073741824 * c / 1073741824 + 1)
  generalize a * b / 1073741824 * c + _ + 1 = z at *
  --> z : ℕ;  this : a * b * c ≤ 2 ^ 30 * z  ⊢ ↑a / 2 ^ 30 * (↑b / 2 ^ 30 * (↑c / 2 ^ 30)) ≤ ↑z / 2 ^ 60
  rify at this; /-> this : ↑a * ↑b * ↑c ≤ 2 ^ 30 * ↑z -/ linarith only [this]

theorem tile {p t : ℕ} (hp : p < 2 * stEdges) (ht : t < tlTiles (stLeg (p / 2))) (f : ℕ → ℝ) :
    ∑ i ∈ Ico (tlStart (stLeg (p / 2)) t) (tlStart (stLeg (p / 2)) (t + 1)), f i = ∑ k ∈ range (stTn (stTo p + t)), f (stTi (stTo p + t) + k) := by
  obtain ⟨a, b, -⟩ := ok_tiles p hp t ht
  --> a : stTi (stTo p + t) = tlStart (stLeg (p / 2)) t
  --> b : tlStart (stLeg (p / 2)) (t + 1) = stTi (stTo p + t) + stTn (stTo p + t)
  rw [b, ← a, sum_Ico_eq_sum_range, Nat.add_sub_cancel_left]

theorem tileOk {p t : ℕ} (hp : p < 2 * stEdges) (ht : t < tlTiles (stLeg (p / 2)))
    (h : ∀ k < stCnt key, stCnt key ≤ 16 ∧ tm key k l < stNc p (stTf (stTo p + t))) : TileOk key l (stTo p + t) := by
  refine (ok_tiles p hp t ht).2.2.imp id fun a i hi => ?_
  --> a : ∀ k < stTn (stTo p + t), stTi (stTo p + t) + k < tlDim (stLeg (p / 2)) ∧ tlTile (stLeg (p / 2)) (stTi (stTo p + t) + k) = t ∧ stBlk p (stTi (stTo p + t) + k) = stTb (stTo p + t) ∧ stIdx p (stTi (stTo p + t) + k) = stTj (stTo p + t) + k ∧ stSecOf (p / 2) (stTi (stTo p + t) + k) % 3 = stTf (stTo p + t) ∧ stSc (stTb (stTo p + t)) (stTj (stTo p + t) + k) = stSc (stTb (stTo p + t)) (stTj (stTo p + t))
  --> i : ℕ;  hi : i < stTn (stTo p + t)  ⊢ RowOk key l (stTb (stTo p + t)) (stTj (stTo p + t) + i)
  have := state_ok hp (a i hi).1
  --> this : stBlk p (stTi (stTo p + t) + i) < stBlocks ∧ stIdx p (stTi (stTo p + t) + i) < stD (stBlk p (stTi (stTo p + t) + i) / 2) + stR (stBlk p (stTi (stTo p + t) + i) / 2) ∧ stC (stBlk p (stTi (stTo p + t) + i)) = stNc p (stSecOf (p / 2) (stTi (stTo p + t) + i) % 3)
  simp only [a i hi] at this
  --> this : stTb (stTo p + t) < stBlocks ∧ stTj (stTo p + t) + i < stD (stTb (stTo p + t) / 2) + stR (stTb (stTo p + t) / 2) ∧ stC (stTb (stTo p + t)) = stNc p (stTf (stTo p + t))
  exact ⟨this.1, this.2.1, this.2.2 ▸ h⟩

def mid (h t0 t1 t2 i0 i1 i2 : ℕ) : ℝ :=
  if stLive h t0 t1 t2 = 0 then 0 else ((stMid h i0 i1 i2 : ℝ) - 2 ^ 63 + (((9223372036854775808 : ℕ) : ℝ) - 2 ^ 63) / 2 ^ 60) * 2 ^ (-50 : ℤ)

abbrev tileOf (l t : ℕ) : Finset ℕ := Ico (tlStart l t) (tlStart l (t + 1))

theorem entry_close {h t0 t1 t2 : ℕ} (hh : h < 2 * stEdges) (h0 : t0 < tlTiles (stLeg (stPort h 0 / 2))) (h1 : t1 < tlTiles (stLeg (stPort h 1 / 2)))
    (h2 : t2 < tlTiles (stLeg (stPort h 2 / 2))) : ∑ i0 ∈ tileOf (stLeg (stPort h 0 / 2)) t0, ∑ i1 ∈ tileOf (stLeg (stPort h 1 / 2)) t1,
      ∑ i2 ∈ tileOf (stLeg (stPort h 2 / 2)) t2, (entry h i0 i1 i2 - mid h t0 t1 t2 i0 i1 i2) ^ 2 ≤ stErr h t0 t1 t2 := by
  obtain ⟨q0, q1, q2, terms⟩ := ok_terms h hh
  --> q0 : stPort h 0 < 2 * stEdges;  q1 : stPort h 1 < 2 * stEdges;  q2 : stPort h 2 < 2 * stEdges
  --> terms : ∀ f0 < 3, ∀ f1 < 3, ∀ f2 < 3, ∀ k < stCnt (stKey h f0 f1 f2), stCnt (stKey h f0 f1 f2) ≤ 16 ∧ stTerm (64 * stKey h f0 f1 f2 + 4 * k + 0) < stNc (stPort h 0) f0 ∧ stTerm (64 * stKey h f0 f1 f2 + 4 * k + 1) < stNc (stPort h 1) f1 ∧ stTerm (64 * stKey h f0 f1 f2 + 4 * k + 2) < stNc (stPort h 2) f2
  have three {p t} hp ht := ((ok_tiles p hp t ht).2.2.2 0 (ok_tiles p hp t ht).2.2.1).2.2.2.2.1.symm.trans_lt (Nat.mod_lt _ three_pos)
  --> three : ∀ {p t : ℕ}, p < 2 * stEdges → t < tlTiles (stLeg (p / 2)) → stTf (stTo p + t) < 3
  choose cnt c0 c1 c2 using terms _ (three q0 h0) _ (three q1 h1) _ (three q2 h2)
  --> cnt : ∀ k < stCnt (stKey h (stTf (stTo (stPort h 0) + t0)) (stTf (stTo (stPort h 1) + t1)) (stTf (stTo (stPort h 2) + t2))), stCnt (stKey h (stTf (stTo (stPort h 0) + t0)) (stTf (stTo (stPort h 1) + t1)) (stTf (stTo (stPort h 2) + t2))) ≤ 16
  --> c0 : ∀ k < stCnt (stKey h (stTf (stTo (stPort h 0) + t0)) (stTf (stTo (stPort h 1) + t1)) (stTf (stTo (stPort h 2) + t2))), stTerm (64 * stKey h (stTf (stTo (stPort h 0) + t0)) (stTf (stTo (stPort h 1) + t1)) (stTf (stTo (stPort h 2) + t2)) + 4 * k + 0) < stNc (stPort h 0) (stTf (stTo (stPort h 0) + t0))
  --> c1 : ∀ k < stCnt (stKey h (stTf (stTo (stPort h 0) + t0)) (stTf (stTo (stPort h 1) + t1)) (stTf (stTo (stPort h 2) + t2))), stTerm (64 * stKey h (stTf (stTo (stPort h 0) + t0)) (stTf (stTo (stPort h 1) + t1)) (stTf (stTo (stPort h 2) + t2)) + 4 * k + 1) < stNc (stPort h 1) (stTf (stTo (stPort h 1) + t1))
  --> c2 : ∀ k < stCnt (stKey h (stTf (stTo (stPort h 0) + t0)) (stTf (stTo (stPort h 1) + t1)) (stTf (stTo (stPort h 2) + t2))), stTerm (64 * stKey h (stTf (stTo (stPort h 0) + t0)) (stTf (stTo (stPort h 1) + t1)) (stTf (stTo (stPort h 2) + t2)) + 4 * k + 2) < stNc (stPort h 2) (stTf (stTo (stPort h 2) + t2))
  simp only [tile q0 h0, tile q1 h1, tile q2 h2, ← sum_product']
  --> ⊢ ∑ x ∈ range (stTn (stTo (stPort h 0) + t0)) ×ˢ range (stTn (stTo (stPort h 1) + t1)) ×ˢ range (stTn (stTo (stPort h 2) + t2)), (entry h (stTi (stTo (stPort h 0) + t0) + x.1) (stTi (stTo (stPort h 1) + t1) + x.2.1) (stTi (stTo (stPort h 2) + t2) + x.2.2) - mid h t0 t1 t2 (stTi (stTo (stPort h 0) + t0) + x.1) (stTi (stTo (stPort h 1) + t1) + x.2.1) (stTi (stTo (stPort h 2) + t2) + x.2.2)) ^ 2 ≤ stErr h t0 t1 t2
  rw [stErr_]
  extract_lets y0 b0 y1 b1 y2 b2 key s plan n mode j0 p0 w0 j1 p1 w1 j2 p2 w2 square strip rounding norm
  --> y0 b0 y1 b1 y2 b2 key s plan n mode j0 p0 w0 j1 p1 w1 j2 p2 w2 : ℕ;  square : ℕ → ℕ → ℕ → ℝ
  --> strip : ℕ → ℕ → ℝ;  rounding norm : ℝ
  --> ⊢ … ≤ (((↑(stHat key y0 y1 y2 n) / 1024 + rounding) * ↑s + norm) / 1125899906842624) ^ 2
  have A : TileOk key 0 y0 := tileOk q0 h0 fun k hk => ⟨cnt k hk, c0 k hk⟩
  have B : TileOk key 1 y1 := tileOk q1 h1 fun k hk => ⟨cnt k hk, c1 k hk⟩
  have C : TileOk key 2 y2 := tileOk q2 h2 fun k hk => ⟨cnt k hk, c2 k hk⟩
  clear cnt c0 c1 c2 terms three
  let ε : ℝ := if mode = 2 then 0.51 / s + 1 / 2147483648 else ↑(stCnt key * if mode = 0 then if stLive h t0 t1 t2 = 0 then 125829120 else 41943040 else 40)
  let S (a b c) : ℝ := if mode = 0 then (2 ^ 24 * rough key (stAt b0 (j0 + a)) (stAt b1 (j1 + b)) (stAt b2 (j2 + c)) n : ℕ) ^ 2 else square a b c
  refine (Real.sqrt_le_iff.1 ((norm_vec _).ge.trans ((norm_vec_le (K := univ)
    ![s, (if n = 0 ∧ stLive h t0 t1 t2 = 0 then 0 else ε) * s / 2 ^ 50, (if n = 0 ∨ stLive h t0 t1 t2 ≠ 0 then 0 else ↑(if mode = 2 then 1 else s)) / 2 ^ 50]
    ![fun i => ker key (urow b0 (j0 + i.1)) (urow b1 (j1 + i.2.1)) (urow b2 (j2 + i.2.2)) (Ico n stT), 1, fun i => √(S i.1 i.2.1 i.2.2)]
    fun ⟨k0, k1, k2⟩ hk => ?_).trans ?_))).2 <;> simp only [Fin.sum_univ_three, Matrix.cons_val]
  · grw [hat_le A B C, abs_of_nonneg (by positivity), abs_of_nonneg (by positivity), abs_of_nonneg (by positivity)]
    --> ⊢ ↑s * (↑(stHat key y0 y1 y2 n) / 2 ^ 60) + (if n = 0 ∧ stLive h t0 t1 t2 = 0 then 0 else ε) * ↑s / 2 ^ 50 * ‖vec (… ×ˢ …) 1‖ + (if n = 0 ∨ stLive h t0 t1 t2 ≠ 0 then 0 else ↑(if mode = 2 then 1 else s)) / 2 ^ 50 * ‖vec (range (stTn (stTo (stPort h 0) + t0)) ×ˢ range (stTn (stTo (stPort h 1) + t1)) ×ˢ range (stTn (stTo (stPort h 2) + t2))) fun i => √(S i.1 i.2.1 i.2.2)‖ ≤ … / 1125899906842624
    have this (a b c) : √(S a b c) ^ 2 = S a b c := Real.sq_sqrt (ite_nonneg (sq_nonneg _) (sq_nonneg _))
    have e (a b) : ∑ c ∈ range (stTn y2), S a b c = strip a b := by
      have C := C.2 0 C.1
      --> C : RowOk key 2 (stTb y2) (stTj y2 + 0)
      by_cases m : mode = 0 <;> simp only [S, strip, m, reduceIte]
      --> m : mode = 0
      --> ⊢ ∑ x ∈ range (stTn y2), ↑(2 ^ 24 * rough key (stAt b0 (j0 + a)) (stAt b1 (j1 + b)) (stAt b2 (j2 + x)) n) ^ 2 = ↑(stStrip key (stAt b0 (j0 + a)) (stAt b1 (j1 + b)) (stAt b2 j2) w2 (stTn y2) n) * 281474976710656
      rw [strip_eq fun k hk t ht => (C.lt hk (lt_min_iff.1 ht).2).trans_le (by grw [(ok_layout _ C.hb).2.1, stT_, ok_sizes.1]; /-> k : ℕ;  hk : k < stCnt key;  t : ℕ;  ht : t < min (plan % 128) stT  ⊢ 4 * (61 + 1) ≤ 256 -/ decide)]
      --> ⊢ … = ↑(∑ i ∈ range (stTn y2), rough key (stAt b0 (j0 + a)) (stAt b1 (j1 + b)) (stAt b2 j2 + i * w2) (min (plan % 128) stT) ^ 2) * 281474976710656
      push_cast [sum_mul, stAt_ b2, add_mul, add_assoc, w2]; congr! 1; /-> a✝ : x✝ ∈ range (stTn y2)  ⊢ (16777216 * ↑(rough key (stAt b0 (j0 + a)) (stAt b1 (j1 + b)) (stFo b2 + (j2 * (stC b2 * stT) + x✝ * (stC b2 * stT))) n)) ^ 2 = ↑(rough key (stAt b0 (j0 + a)) (stAt b1 (j1 + b)) (stFo b2 + (j2 * (stC b2 * stT) + x✝ * (stC b2 * stT))) (min (plan % 128) stT)) ^ 2 * 281474976710656 -/ ring
    simp only [norm_vec, this, ← e, Pi.one_apply, one_pow, sum_product, sum_const, card_product, card_range, nsmul_eq_mul, mul_one, rounding, norm, ← mul_assoc]
    unfold ε; split_ifs <;> linarith only
  --> x✝ : ℕ × ℕ × ℕ;  k0 k1 k2 : ℕ
  --> hk : (k0, k1, k2) ∈ range (stTn (stTo (stPort h 0) + t0)) ×ˢ range (stTn (stTo (stPort h 1) + t1)) ×ˢ range (stTn (stTo (stPort h 2) + t2))
  --> ⊢ (long)
  simp only [mem_product, mem_range] at hk
  --> hk : k0 < stTn (stTo (stPort h 0) + t0) ∧ k1 < stTn (stTo (stPort h 1) + t1) ∧ k2 < stTn (stTo (stPort h 2) + t2)
  --> ⊢ (long)
  obtain ⟨A, B, C⟩ := And.intro (A.2 k0 hk.1) (And.intro (B.2 k1 hk.2.1) (C.2 k2 hk.2.2))
  --> A : RowOk key 0 (stTb y0) (stTj y0 + k0);  B : RowOk key 1 (stTb y1) (stTj y1 + k1)
  --> C : RowOk key 2 (stTb y2) (stTj y2 + k2)  ⊢ (long)
  have tiles := And.intro ((ok_tiles _ q0 _ h0).2.2.2 k0 hk.1) (And.intro ((ok_tiles _ q1 _ h1).2.2.2 k1 hk.2.1) ((ok_tiles _ q2 _ h2).2.2.2 k2 hk.2.2))
  have hs : stSc b0 (j0 + k0) * stSc b1 (j1 + k1) * stSc b2 (j2 + k2) = s := by simp +zetaDelta only [tiles]
  have hn : n ≤ stT := min_le_right ..
  set K := ker key (urow b0 (j0 + k0)) (urow b1 (j1 + k1)) (urow b2 (j2 + k2))
  let X := stSlow key (stXo b0 + (j0 + k0)) (stXo b1 + (j1 + k1)) (stXo b2 + (j2 + k2)) n
  let Y := stFast mode key (stAt b0 (j0 + k0)) (stAt b1 (j1 + k1)) (stAt b2 (j2 + k2)) n
  have a : entry h (stTi y0 + k0) (stTi y1 + k1) (stTi y2 + k2) = s * K (Ico n stT) + s * K (range n) := by
    simp only [entry, row, y0, y1, y2, tiles]
    --> ⊢ ker (stKey h (stTf (stTo (stPort h 0) + t0)) (stTf (stTo (stPort h 1) + t1)) (stTf (stTo (stPort h 2) + t2))) (brow (stTb (stTo (stPort h 0) + t0)) (stTj (stTo (stPort h 0) + t0) + k0)) (brow (stTb (stTo (stPort h 1) + t1)) (stTj (stTo (stPort h 1) + t1) + k1)) (brow (stTb (stTo (stPort h 2) + t2)) (stTj (stTo (stPort h 2) + t2) + k2)) (range stT) = …
    rw [RowOk.unscale A B C, hs, ← mul_add, add_comm (K _)]
    --> ⊢ ↑s * ker key (fun x => brow (stTb (stTo (stPort h 0) + t0)) … x / ↑(stSc (stTb y0) (stTj y0 + k0))) (fun x => brow (stTb (stTo (stPort h 1) + t1)) … x / ↑(stSc (stTb y1) (stTj y1 + k1))) (fun x => brow (stTb (stTo (stPort h 2) + t2)) … x / ↑(stSc (stTb y2) (stTj y2 + k2))) (range stT) = ↑s * (K (range n) + K (Ico n stT))
    simp only [K, ker, ← sum_add_distrib, ← mul_add, sum_range_add_sum_Ico _ hn]; rfl
  have b : stMid h (stTi y0 + k0) (stTi y1 + k1) (stTi y2 + k2) = if mode = 2 then stLimb X else Y * s + (32 - s) * 288230376151711744 := by
    simp +zetaDelta only [stMid_, tiles, Nat.add_sub_cancel_left]
  have c : square k0 k1 k2 = (if mode = 2 then X * 1125899906842624 else ↑(Y - 288230376151711744 + (288230376151711744 - Y))) ^ 2 := by
    simp +zetaDelta only [stAt_]
  have d (x y : ℕ) : (↑(x - y + (y - x)) : ℝ) = |(x - y : ℝ)| := by obtain h | h := le_total x y <;> simp [h, abs_of_nonneg, abs_of_nonpos]
  grw [a, add_sub_assoc, abs_add_le, abs_mul, Nat.abs_cast, add_assoc, add_le_add_iff_left, mid, b]
  --> ⊢ |↑s * K (range n) - if stLive h t0 t1 t2 = 0 then 0 else (↑(if mode = 2 then stLimb X else Y * s + (32 - s) * 288230376151711744) - 2 ^ 63 + (↑9223372036854775808 - 2 ^ 63) / 2 ^ 60) * 2 ^ (-50)| ≤ (if n = 0 ∧ stLive h t0 t1 t2 = 0 then 0 else ε) * ↑s / 2 ^ 50 * |1 (k0, k1, k2)| + (if n = 0 ∨ stLive h t0 t1 t2 ≠ 0 then 0 else ↑(if mode = 2 then 1 else s)) / 2 ^ 50 * |√(S k0 k1 k2)|
  simp only [S, c, d, apply_ite Real.sqrt, Real.sqrt_sq_eq_abs]
  --> ⊢ … ≤ … + … * |if mode = 0 then |↑(2 ^ 24 * rough key (stAt b0 (j0 + k0)) (stAt b1 (j1 + k1)) (stAt b2 (j2 + k2)) n)| else |if mode = 2 then X * 1125899906842624 else |↑Y - ↑288230376151711744|||
  have wide : |K (range n)| ≤ _ := RowOk.strip A B C hn
  --> wide : |K (range n)| ≤ (16 * ↑(rough key (stAt b0 (j0 + k0)) (stAt b1 (j1 + k1)) (stAt b2 (j2 + k2)) n) + ↑(stCnt key) * 120) / 2 ^ 30
  have slow (m : mode = 2) : ∃ Z, X = s * Z ∧ |K (range n) - Z| ≤ 1 / 2 ^ 100 :=
    hs ▸ RowOk.slow A B C hn (by simp only [mode, stMode_] at m; clear * - m hk; simp +zetaDelta only at m ⊢; /-> ⊢ stTj (stTo (stPort h 0) + t0) + k0 < stExact (stTb (stTo (stPort h 0) + t0)) ∧ stTj (stTo (stPort h 1) + t1) + k1 < stExact (stTb (stTo (stPort h 1) + t1)) ∧ stTj (stTo (stPort h 2) + t2) + k2 < stExact (stTb (stTo (stPort h 2) + t2)) -/ split_ifs at m <;> omega)
  have fast : |Y - 2 ^ 58 - 2 ^ 50 * K (range n)| ≤ (_ : ℝ) := RowOk.fast A B C hn mode
  --> fast : |↑Y - 2 ^ 58 - 2 ^ 50 * K (range n)| ≤ ↑(stCnt key * if mode = 0 then 41943040 else 40)
  have bound : |K (range n)| ≤ 250 := RowOk.bound A B C hn
  have small : stLive h t0 t1 t2 ≠ 0 → s ≤ 32 := fun k => (ite_ne_right_iff.1 ((stLive_ ..).symm.trans_ne k)).1
  have pos : (1 : ℝ) ≤ s := by grw [← hs, Nat.cast_mul, Nat.cast_mul, ← A.pos, ← B.pos, ← C.pos]; /-> ⊢ 1 ≤ 1 * 1 * 1 -/ simp
  by_cases z : n = 0 ∧ stLive h t0 t1 t2 = 0
  --> z : n = 0 ∧ stLive h t0 t1 t2 = 0
  · simp [z, K, ker]
  --> z : ¬(n = 0 ∧ stLive h t0 t1 t2 = 0)
  simp only [if_neg z, show n = 0 ∨ stLive h t0 t1 t2 ≠ 0 ↔ ¬stLive h t0 t1 t2 = 0 by clear * - z; omega, ite_not, ε, Pi.one_apply, abs_one, zpow_neg, zpow_ofNat]
  --> ⊢ |↑s * K (range n) - if stLive h t0 t1 t2 = 0 then 0 else … * (2 ^ 50)⁻¹| ≤ (if mode = 2 then 0.51 / ↑s + 1 / 2147483648 else ↑(stCnt key * if mode = 0 then if stLive h t0 t1 t2 = 0 then 125829120 else 41943040 else 40)) * ↑s / 2 ^ 50 * 1 + (if stLive h t0 t1 t2 = 0 then ↑(if mode = 2 then 1 else s) else 0) / 2 ^ 50 * …
  generalize rough key _ _ _ n = E, K (range n) = x, stLive h t0 t1 t2 = live at *
  --> E : ℕ;  x : ℝ;  live : ℕ
  --> a : entry h (stTi y0 + k0) (stTi y1 + k1) (stTi y2 + k2) = ↑s * K (Ico n stT) + ↑s * x
  --> wide : |x| ≤ (16 * ↑E + ↑(stCnt key) * 120) / 2 ^ 30
  --> slow : mode = 2 → ∃ Z, X = ↑s * Z ∧ |x - Z| ≤ 1 / 2 ^ 100
  --> fast : |↑Y - 2 ^ 58 - 2 ^ 50 * x| ≤ ↑(stCnt key * if mode = 0 then 41943040 else 40)
  --> bound : |x| ≤ 250;  small : live ≠ 0 → s ≤ 32;  z : ¬(n = 0 ∧ live = 0)
  --> ⊢ |↑s * x - if live = 0 then 0 else …| ≤ (if mode = 2 then 0.51 / ↑s + 1 / 2147483648 else ↑(stCnt key * if mode = 0 then if live = 0 then 125829120 else 41943040 else 40)) * ↑s / 2 ^ 50 * 1 + (if live = 0 then ↑(if mode = 2 then 1 else s) else 0) / 2 ^ 50 * |if mode = 0 then |↑(2 ^ 24 * E)| else …|
  clear a b c d hs tiles A B C hn z
  --> A : TileOk key 0 y0;  B : TileOk key 1 y1;  C : TileOk key 2 y2
  clear_value S rounding norm strip square ε X Y mode n plan s
  clear * - wide slow fast bound small pos
  have mul {x y : ℝ} (h : |x| ≤ y) : |s * x| ≤ s * y := by grw [abs_mul, Nat.abs_cast, h]
  by_cases m : mode = 2 <;> simp only [m, reduceIte, two_ne_zero, abs_abs]
  --> m : mode = 2
  --> ⊢ |↑s * x - if live = 0 then 0 else (↑(stLimb X) - 2 ^ 63 + …) * (2 ^ 50)⁻¹| ≤ (0.51 / ↑s + 1 / 2147483648) * ↑s / 2 ^ 50 * 1 + (if live = 0 then ↑1 else 0) / 2 ^ 50 * |X * 1125899906842624|
  · obtain ⟨Z, rfl, h⟩ := slow m
    --> Z : ℝ;  h : |x - Z| ≤ 1 / 2 ^ 100
    --> slow : mode = 2 → ∃ Z_1, ↑s * Z = ↑s * Z_1 ∧ |x - Z_1| ≤ 1 / 2 ^ 100
    --> ⊢ |↑s * x - if live = 0 then 0 else (↑(stLimb (↑s * Z)) - 2 ^ 63 + …) * (2 ^ 50)⁻¹| ≤ … + … * |↑s * Z * 1125899906842624|
    obtain ⟨a, b⟩ := abs_le.1 (mul h)
    --> a : -(↑s * (1 / 2 ^ 100)) ≤ ↑s * (x - Z);  b : ↑s * (x - Z) ≤ ↑s * (1 / 2 ^ 100)
    rw [add_mul (0.51 / _), div_mul_cancel₀ _ (by positivity), Nat.cast_ofNat]
    --> ⊢ |↑s * x - if live = 0 then 0 else (↑(stLimb (↑s * Z)) - 2 ^ 63 + (9223372036854775808 - 2 ^ 63) / 2 ^ 60) * (2 ^ 50)⁻¹| ≤ (0.51 + 1 / 2147483648 * ↑s) / 2 ^ 50 * 1 + …
    split_ifs with l
    --> l : live = 0
    --> ⊢ |↑s * x - 0| ≤ (0.51 + 1 / 2147483648 * ↑s) / 2 ^ 50 * 1 + ↑1 / 2 ^ 50 * |↑s * Z * 1125899906842624|
    · rw [abs_le]; /-> ⊢ -(… + …) ≤ ↑s * x - 0 ∧ ↑s * x - 0 ≤ (0.51 + 1 / 2147483648 * ↑s) / 2 ^ 50 * 1 + ↑1 / 2 ^ 50 * |↑s * Z * 1125899906842624| -/ constructor <;> linarith [le_abs_self (s * Z * 1125899906842624), neg_abs_le (s * Z * 1125899906842624)]
    --> l : ¬live = 0  ⊢ |↑s * x - …| ≤ … + 0 / 2 ^ 50 * |↑s * Z * 1125899906842624|
    obtain ⟨c, d⟩ := abs_le.1 (limb_near ((mul (x := Z) (y := 251) (by linarith [(abs_le.1 (abs_abs_sub_abs_le x Z)).1])).trans (by grw [small l]; /-> ⊢ ↑32 * 251 ≤ 8100 -/ norm_num)))
    --> c : -0.51 ≤ ↑(stLimb (↑s * Z)) - 2 ^ 63 - 2 ^ 50 * (↑s * Z)
    --> d : ↑(stLimb (↑s * Z)) - 2 ^ 63 - 2 ^ 50 * (↑s * Z) ≤ 0.51
    rw [abs_le]; /-> ⊢ -(… + …) ≤ ↑s * x - (↑(stLimb (↑s * Z)) - 2 ^ 63 + (9223372036854775808 - 2 ^ 63) / 2 ^ 60) * (2 ^ 50)⁻¹ ∧ ↑s * x - (↑(stLimb (↑s * Z)) - 2 ^ 63 + (9223372036854775808 - 2 ^ 63) / 2 ^ 60) * (2 ^ 50)⁻¹ ≤ (0.51 + 1 / 2147483648 * ↑s) / 2 ^ 50 * 1 + 0 / 2 ^ 50 * |↑s * Z * 1125899906842624| -/ constructor <;> linarith
  --> m : ¬mode = 2
  --> ⊢ |↑s * x - if live = 0 then 0 else (↑(Y * s + (32 - s) * 288230376151711744) - 2 ^ 63 + …) * (2 ^ 50)⁻¹| ≤ … * ↑s / 2 ^ 50 * 1 + (if live = 0 then ↑s else 0) / 2 ^ 50 * |if mode = 0 then |↑(2 ^ 24 * E)| else |↑Y - ↑288230376151711744||
  · obtain ⟨a, b⟩ := abs_le.1 (mul fast)
    --> a : -(↑s * ↑(stCnt key * if mode = 0 then 41943040 else 40)) ≤ ↑s * (↑Y - 2 ^ 58 - 2 ^ 50 * x)
    --> b : ↑s * (↑Y - 2 ^ 58 - 2 ^ 50 * x) ≤ ↑s * ↑(stCnt key * if mode = 0 then 41943040 else 40)
    obtain ⟨c, d⟩ := abs_le.1 (mul (le_refl |(Y - 288230376151711744 : ℝ)|))
    --> c : -(↑s * |↑Y - 288230376151711744|) ≤ ↑s * (↑Y - 288230376151711744)
    --> d : ↑s * (↑Y - 288230376151711744) ≤ ↑s * |↑Y - 288230376151711744|
    obtain ⟨e, f⟩ := abs_le.1 (mul wide)
    --> e : -(↑s * ((16 * ↑E + ↑(stCnt key) * 120) / 2 ^ 30)) ≤ ↑s * x
    --> f : ↑s * x ≤ ↑s * ((16 * ↑E + ↑(stCnt key) * 120) / 2 ^ 30)
    rw [abs_le]; by_cases l : live = 0 <;> by_cases m : mode = 0 <;> simp only [l, m, reduceIte, abs_abs, Nat.abs_cast, ne_eq, not_false_eq_true, true_imp_iff] at a b small ⊢ <;>
      push_cast [small] at a b ⊢ <;> constructor <;> linarith only [a, b, c, d, e, f, show (0 : ℝ) ≤ s * stCnt key by positivity]

/-- What tl needs to know about a half. -/
structure HalfOk (h l0 l1 l2 : ℕ) (law : Net.Charge → Net.Charge → Net.Charge → Net.Charge) (T : ℕ → ℕ → ℕ → ℝ) : Prop where
  charge (i0 i1 i2) : T i0 i1 i2 ≠ 0 → law (Q l0 i0) (Q l1 i1) (Q l2 i2) = 0
  close : ∀ t0 < tlTiles l0, ∀ t1 < tlTiles l1, ∀ t2 < tlTiles l2, law (Q l0 (tlStart l0 t0)) (Q l1 (tlStart l1 t1)) (Q l2 (tlStart l2 t2)) = 0 →
    ∑ i0 ∈ tileOf l0 t0, ∑ i1 ∈ tileOf l1 t1, ∑ i2 ∈ tileOf l2 t2, (T i0 i1 i2 - mid h t0 t1 t2 i0 i1 i2) ^ 2 ≤ stErr h t0 t1 t2

theorem half_ok {v m g lh lv lm Kh Nh Kv Nv : ℕ} (H : Leg 0 lh 0 Kh Nh) (V : Leg v lv 1 Kv Nv) (M : Leg m lm 2 v g) (h law) (hh : h / 2 = m)
    (hl : ∀ a b c, c = flow g a b ↔ law a b c = 0) : HalfOk h lh lv lm law (half h g lh lv lm) := by
  refine ⟨fun _ _ _ k => (hl ..).1 (ite_ne_right_iff.1 k).1, fun t0 h0 t1 h1 t2 h2 k => ?_⟩
  --> t0 : ℕ;  h0 : t0 < tlTiles lh;  t1 : ℕ;  h1 : t1 < tlTiles lv;  t2 : ℕ;  h2 : t2 < tlTiles lm
  --> k : law (Q lh (tlStart lh t0)) (Q lv (tlStart lv t1)) (Q lm (tlStart lm t2)) = 0
  --> ⊢ ∑ i0 ∈ tileOf lh t0, ∑ i1 ∈ tileOf lv t1, ∑ i2 ∈ tileOf lm t2, (half h g lh lv lm i0 i1 i2 - mid h t0 t1 t2 i0 i1 i2) ^ 2 ≤ stErr h t0 t1 t2
  obtain ⟨-, -, hg, -, ports, -⟩ := (ok_split.2 m M.1).resolve_left (not_not.2 M.2.2.1)
  --> hg : stInfo m 2 ≤ 1
  --> ports : stPort (2 * m) 0 = 0 ∧ stPort (2 * m) 1 = 2 * stInfo m 1 + stInfo m 2 ∧ stPort (2 * m) 2 = 2 * m + 1 ∧ stPort (2 * m + 1) 0 = 1 ∧ stPort (2 * m + 1) 1 = 2 * stInfo m 1 + (1 - stInfo m 2) ∧ stPort (2 * m + 1) 2 = 2 * m
  have : stPort h 0 / 2 = 0 ∧ stPort h 1 / 2 = v ∧ stPort h 2 / 2 = m := by obtain rfl | rfl : h = 2 * m ∨ h = 2 * m + 1 := (by omega) <;> omega
  obtain ⟨rfl, rfl, rfl⟩ : stLeg (stPort h 0 / 2) = lh ∧ stLeg (stPort h 1 / 2) = lv ∧ stLeg (stPort h 2 / 2) = lm := by simp only [this, H.2.1, V.2.1, M.2.1, and_self]
  --> ⊢ ∑ i0 ∈ tileOf (stLeg (stPort h 0 / 2)) t0, ∑ i1 ∈ tileOf (stLeg (stPort h 1 / 2)) t1, ∑ i2 ∈ tileOf (stLeg (stPort h 2 / 2)) t2, (half h g (stLeg (stPort h 0 / 2)) (stLeg (stPort h 1 / 2)) (stLeg (stPort h 2 / 2)) i0 i1 i2 - mid h t0 t1 t2 i0 i1 i2) ^ 2 ≤ stErr h t0 t1 t2
  obtain ⟨q0, q1, q2, -⟩ := ok_terms h (by omega)
  --> q0 : stPort h 0 < 2 * stEdges;  q1 : stPort h 1 < 2 * stEdges;  q2 : stPort h 2 < 2 * stEdges
  refine le_of_eq_of_le ?_ (entry_close (by omega) h0 h1 h2)
  --> ⊢ … = ∑ i0 ∈ tileOf (stLeg (stPort h 0 / 2)) t0, ∑ i1 ∈ tileOf (stLeg (stPort h 1 / 2)) t1, ∑ i2 ∈ tileOf (stLeg (stPort h 2 / 2)) t2, (entry h i0 i1 i2 - mid h t0 t1 t2 i0 i1 i2) ^ 2
  have this {p t i} (hp : p < 2 * stEdges) (ht : t < tlTiles (stLeg (p / 2))) (hi : i ∈ tileOf (stLeg (p / 2)) t) :
      Q (stLeg (p / 2)) i = Q (stLeg (p / 2)) (tlStart (stLeg (p / 2)) t) := by
    obtain ⟨a, b, c, d⟩ := ok_tiles p hp t ht
    --> a : stTi (stTo p + t) = tlStart (stLeg (p / 2)) t
    --> b : tlStart (stLeg (p / 2)) (t + 1) = stTi (stTo p + t) + stTn (stTo p + t)
    --> c : 0 < stTn (stTo p + t)
    --> d : ∀ k < stTn (stTo p + t), stTi (stTo p + t) + k < tlDim (stLeg (p / 2)) ∧ tlTile (stLeg (p / 2)) (stTi (stTo p + t) + k) = t ∧ stBlk p (stTi (stTo p + t) + k) = stTb (stTo p + t) ∧ stIdx p (stTi (stTo p + t) + k) = stTj (stTo p + t) + k ∧ stSecOf (p / 2) (stTi (stTo p + t) + k) % 3 = stTf (stTo p + t) ∧ stSc (stTb (stTo p + t)) (stTj (stTo p + t) + k) = stSc (stTb (stTo p + t)) (stTj (stTo p + t))
    rw [mem_Ico, b, ← a] at hi
    --> hi : stTi (stTo p + t) ≤ i ∧ i < stTi (stTo p + t) + stTn (stTo p + t)
    obtain ⟨k, rfl⟩ := Nat.exists_eq_add_of_le hi.1
    --> k : ℕ
    --> hi : stTi (stTo p + t) ≤ stTi (stTo p + t) + k ∧ stTi (stTo p + t) + k < stTi (stTo p + t) + stTn (stTo p + t)
    --> ⊢ Q (stLeg (p / 2)) (stTi (stTo p + t) + k) = Q (stLeg (p / 2)) (tlStart (stLeg (p / 2)) t)
    rw [Q, Q, ← a, (d k (by omega)).2.1.trans (d 0 c).2.1.symm]; /-> ⊢ (↑(tlB (stLeg (p / 2)) (tlTile (stLeg (p / 2)) (stTi (stTo p + t) + 0))) - 128, ↑(tlF (stLeg (p / 2)) (tlTile (stLeg (p / 2)) (stTi (stTo p + t) + 0))) - 128) = (↑(tlB (stLeg (p / 2)) (tlTile (stLeg (p / 2)) (stTi (stTo p + t)))) - 128, ↑(tlF (stLeg (p / 2)) (tlTile (stLeg (p / 2)) (stTi (stTo p + t)))) - 128) -/ rfl
  simp +contextual only [half, this q0 h0, this q1 h1, this q2 h2, hl, k, if_true]

end
end St
end

section -- TL.Psd
/-! A factor whose remainder has a small Schatten-4 norm. -/
set_option maxHeartbeats 200000
namespace TL
open Finset
noncomputable section
variable {α β : Type} [Fintype α] [Fintype β]
def Under1 (M : α → α → ℝ) : Prop := ∀ v : α → ℝ, |∑ i, ∑ j, v i * M i j * v j| ≤ ∑ i, v i ^ 2
theorem gram_form (L : α → α → ℝ) (v : α → ℝ) : ∑ i, ∑ j, v i * (∑ k, L i k * L j k) * v j = ∑ k, (∑ i, v i * L i k) ^ 2 := by
  simp only [sq, mul_sum, sum_mul]; rw [sum_comm_cycle]; congr! 3; /-> x✝² : α;  a✝² : x✝² ∈ univ;  x✝¹ : α;  a✝¹ : x✝¹ ∈ univ;  x✝ : α;  a✝ : x✝ ∈ univ  ⊢ v x✝¹ * (L x✝¹ x✝² * L x✝ x✝²) * v x✝ = v x✝ * L x✝ x✝² * (v x✝¹ * L x✝¹ x✝²) -/ ring
theorem Under1.root {M : α → α → ℝ} (h : Under1 fun i j => ∑ k, M i k * M j k) : Under1 M := fun v => abs_le_of_sq_le_sq (by
  --> ⊢ (∑ i, ∑ j, v i * M i j * v j) ^ 2 ≤ (∑ i, v i ^ 2) ^ 2
  rw [sum_comm]; simp only [← sum_mul]; grw [sum_mul_sq_le_sq_mul_sq, ← gram_form, le_of_abs_le (h v), ← sq]) (by positivity)
theorem Under1.of_sum {M : α → α → ℝ} (h : ∑ i, ∑ j, M i j ^ 2 ≤ 1 ^ 2) : Under1 M := .root fun v => by
  --> ⊢ |∑ i, ∑ j, v i * (fun i j => ∑ k, M i k * M j k) i j * v j| ≤ ∑ i, v i ^ 2
  rw [gram_form, abs_of_nonneg (by positivity)]; grw [sum_mul_sq_le_sq_mul_sq, ← mul_sum, sum_comm, h]; /-> ⊢ (∑ i, v i ^ 2) * 1 ^ 2 ≤ ∑ i, v i ^ 2 -/ simp
theorem psd4' {c x : ℝ} (e : x * c = 1) (M L : α → α → ℝ)
    (h : let E i j := M i j - ∑ k, L i k * L j k; ∑ i, ∑ j, (∑ k, E i k * (x * E j k)) ^ 2 ≤ c ^ 2 ∧ 0 ≤ c) (v : α → ℝ) :
    -c * ∑ i, v i ^ 2 ≤ ∑ i, ∑ j, v i * M i j * v j := by
  have a : Under1 fun i j => x * (M i j - ∑ k, L i k * L j k) := .root <| .of_sum <| by
    --> ⊢ ∑ i, ∑ j, (∑ k, x * (M i k - ∑ k_1, L i k_1 * L k k_1) * (x * (M j k - ∑ k_1, L j k_1 * L k k_1))) ^ 2 ≤ 1 ^ 2
    simp only [mul_assoc x, ← mul_sum, mul_pow]
    --> ⊢ x ^ 2 * ∑ i, ∑ i_1, (∑ i_2, (M i i_2 - ∑ k, L i k * L i_2 k) * (x * (M i_1 i_2 - ∑ k, L i_1 k * L i_2 k))) ^ 2 ≤ 1 ^ 2
    grw [h.1, ← mul_pow, e]
  have := mul_le_mul_of_nonneg_left (neg_le_of_abs_le (a v)) h.2
  --> this : c * -∑ i, v i ^ 2 ≤ c * ∑ i, ∑ j, v i * (fun i j => x * (M i j - ∑ k, L i k * L j k)) i j * v j
  simp only [mul_left_comm _ x, mul_assoc x, ← mul_sum] at this
  --> this : c * -∑ i, v i ^ 2 ≤ x * (c * ∑ i, ∑ i_1, v i * (M i i_1 - ∑ k, L i k * L i_1 k) * v i_1)
  rw [← mul_assoc x, e, one_mul] at this
  --> this : c * -∑ i, v i ^ 2 ≤ ∑ i, ∑ i_1, v i * (M i i_1 - ∑ k, L i k * L i_1 k) * v i_1
  simp only [mul_sub, sub_mul, sum_sub_distrib, gram_form] at this
  --> this : c * -∑ i, v i ^ 2 ≤ ∑ x, ∑ x_1, v x * M x x_1 * v x_1 - ∑ k, (∑ i, v i * L i k) ^ 2
  simpa using this.trans (sub_le_self _ (by positivity))
theorem psd4 {c : ℝ} (e : 1000000 * c = 1) (M L : α → β → α → β → ℝ)
    (h : let E i i' j j' := M i i' j j' - ∑ k, ∑ k', L i i' k k' * L j j' k k'
      ∑ i, ∑ i', ∑ j, ∑ j', (∑ k, ∑ k', E i i' k k' * (1000000 * E j j' k k')) ^ 2 ≤ c ^ 2 ∧ 0 ≤ c)
    (v : α → β → ℝ) : -c * ∑ i, ∑ i', v i i' ^ 2 ≤ ∑ i, ∑ i', ∑ j, ∑ j', v i i' * M i i' j j' * v j j' := by
  have := psd4' e (fun i j : α × β => M i.1 i.2 j.1 j.2) fun i j => L i.1 i.2 j.1 j.2
  --> this : (have E := fun i j => M i.1 i.2 j.1 j.2 - ∑ k, L i.1 i.2 k.1 k.2 * L j.1 j.2 k.1 k.2; ∑ i, ∑ j, (∑ k, E i k * (1000000 * E j k)) ^ 2 ≤ c ^ 2 ∧ 0 ≤ c) → ∀ (v : α × β → ℝ), -c * ∑ i, v i ^ 2 ≤ ∑ i, ∑ j, v i * M i.1 i.2 j.1 j.2 * v j
  simp only [Fintype.sum_prod_type] at this; /-> this : ∑ x, ∑ x_1, ∑ x_2, ∑ x_3, (∑ x_4, ∑ x_5, (M x x_1 x_4 x_5 - ∑ x_6, ∑ x_7, L x x_1 x_6 x_7 * L x_4 x_5 x_6 x_7) * (1000000 * (M x_2 x_3 x_4 x_5 - ∑ x, ∑ x_6, L x_2 x_3 x x_6 * L x_4 x_5 x x_6))) ^ 2 ≤ c ^ 2 ∧ 0 ≤ c → ∀ (v : α × β → ℝ), -c * ∑ x, ∑ y, v (x, y) ^ 2 ≤ ∑ x, ∑ x_1, ∑ x_2, ∑ x_3, v (x, x_1) * M x x_1 x_2 x_3 * v (x_2, x_3) -/ exact this h fun i => v i.1 i.2
end
end TL
end

section -- TL.Schatten
/-! Schatten norms of the tiles of data (tl/schatten.py). -/
namespace TL
open Finset
noncomputable section
variable [VM] {o : Op}

def signedWord (y : ℕ) : ℝ := if y < BAD then -(BAD - y : ℕ) else (y - BAD : ℕ)
def tileAddr (o key : ℕ) := letI e := walk (oRoot o) (oAll o) key
  if edge (e % W) = 1 then addr (iFin (oInst o) + (e / W - iLo (oInst o))) else 0
def schatten (n m l : ℕ) (f : ℕ → ℝ) : ℝ :=
  ∑ s ∈ range m, √(∑ j ∈ range l, ∑ k ∈ range l, (∑ i ∈ range n, f (i + n * (s + m * j)) * f (i + n * (s + m * k))) ^ 2)

theorem data_eq (ho : o.Ok) {T : Tile} {I} (hT : T.map (·.1) = o.legs) (hI : I ∈ cells T) :
    data o I = stored o.id (tileAddr o.id (horner (T.map (·.2)))) (flat T I) := by
  have := ho.checked; have v := valid_of_lt (idx_flat hI).1
  --> this : Checked;  v : Valid T
  have e := ho.horner hT v
  --> e : tileAt o.legs (horner (List.map (fun x => x.2) T)) = T
  obtain ⟨a, b⟩ := ho.walk_all (e ▸ ho.picks (e.symm ▸ v)) hT
  --> a : edge (walk (oRoot o.id) (oAll o.id) (horner (List.map (fun x => x.2) T)) % 4294967296) = 1 ↔ o.Allows T
  --> b : o.Allows T → o.tiles[walk (oRoot o.id) (oAll o.id) (horner (List.map (fun x => x.2) T)) / 4294967296]? = some T
  rw [data, (exists_data o).choose_spec.1, datum, ((mem_cells ho.known).1 ⟨hT, hI⟩).2, tileAddr]
  --> ⊢ (if o.Allows T then stored o.id (addr (iFin (oInst o.id) + (List.idxOf T o.tiles - iLo (oInst o.id)))) (flat T I) else 0) = stored o.id (if edge (walk (oRoot o.id) (oAll o.id) … % 4294967296) = 1 then addr (iFin (oInst o.id) + (walk (oRoot o.id) (oAll o.id) (horner (List.map (fun x => x.2) T)) / 4294967296 - iLo (oInst o.id))) else 0) (flat T I)
  by_cases h : o.Allows T
  --> h : o.Allows T
  · obtain ⟨_, e⟩ := List.getElem?_eq_some_iff.1 (b h)
    --> w✝ : walk (oRoot o.id) (oAll o.id) (horner (List.map (fun x => x.2) T)) / 4294967296 < o.tiles.length
    --> e : o.tiles[walk (oRoot o.id) (oAll o.id) (horner (List.map (fun x => x.2) T)) / 4294967296] = T
    rw [if_pos h, if_pos (a.2 h), (congrArg o.tiles.idxOf e).symm.trans (nodup_enum.idxOf_getElem ..)]
  --> h : ¬o.Allows T
  · rw [if_neg h, if_neg (a.not.2 h)]; /-> ⊢ 0 = stored o.id 0 (flat T I) -/ rfl

theorem data_schatten (ho : o.Ok) (x h) (e : [x, h, x] = o.legs) (a t b) :
    ∑ s : Fin (tlDim h) with tlTile h s.1 = t, √(∑ j : Fin (tlDim x) with tlTile x j.1 = b, ∑ k : Fin (tlDim x) with tlTile x k.1 = b,
      (∑ i : Fin (tlDim x) with tlTile x i.1 = a, data o [i, s, j] * data o [i, s, k]) ^ 2) = letI p := tileAddr o.id (a + 1024 * (t + 1024 * b))
    if p = 0 then 0 else scaleOf (oExp o.id) ^ 2 * schatten (size x a) (size h t) (size x b) fun u => signedWord (entry (p + u)) := by
  have := ho.checked
  --> this : Checked
  have k {l k} {f : Fin (tlDim l) → ℝ} {g : ℕ → ℝ} (hl : l ∈ [x, h, x]) (eq : ∀ i : Fin _, i.1 ∈ Ico (st (l, k)) (st (l, k) + sz (l, k)) → f i = g (i - st (l, k))) :
      ∑ i with tlTile l i.1 = k, f i = ∑ i ∈ range (sz (l, k)), g i := by
    have m (i) := mem_span (i := i) (k := k) (ho.known l (e ▸ hl))
    --> m : ∀ (i : ℕ), i ∈ Ico (st (l, k)) (st (l, k) + sz (l, k)) ↔ i < tlDim l ∧ tlTile l i = k
    clear * - eq m
    refine sum_bij' (fun i _ => i - st (l, k)) (fun i _ => ⟨st (l, k) + i, ((m _).1 (by grind)).1⟩) ?_ (fun i => have := m (st (l, k) + i); ?_) ?_ ?_ ?_ <;> grind
  trans schatten (size x a) (size h t) (size x b) (stored o.id (tileAddr o.id (a + 1024 * (t + 1024 * b))))
  --> ⊢ … = schatten (size x a) (size h t) (size x b) (stored o.id (tileAddr o.id (a + 1024 * (t + 1024 * b))))
  · refine k (by simp) fun s hs => congrArg _ <| k (by simp) fun j hj => k (by simp) fun l hl => congrArg (· ^ 2) <| k (by simp) fun i hi => congrArg₂ _ ?_ ?_ <;>
      exact data_eq (T := [(x, a), (h, t), (x, b)]) ho e (mem_box.2 (.cons hi (.cons hs (.cons (by assumption) .nil))))
  --> ⊢ schatten (size x a) (size h t) (size x b) (stored o.id (tileAddr o.id (a + 1024 * (t + 1024 * b)))) = …
  have w (y : ℕ) : (y - 2 ^ 63 : ℝ) = signedWord y := by unfold signedWord; /-> ⊢ ↑y - 2 ^ 63 = if y < 9223372036854775808 then -↑(9223372036854775808 - y) else ↑(y - 9223372036854775808) -/ split <;> rw [Nat.cast_sub (by omega)] <;> norm_num
  unfold stored schatten; split; /-> h✝ : tileAddr o.id (a + 1024 * (t + 1024 * b)) = 0  ⊢ ∑ x_1 ∈ range (size h t), √(∑ x_2 ∈ range (size x b), ∑ x_3 ∈ range (size x b), (∑ x_4 ∈ range (size x a), (fun u => 0) (x_4 + size x a * (x_1 + size h t * x_2)) * (fun u => 0) (x_4 + size x a * (x_1 + size h t * x_3))) ^ 2) = 0 -/ simp
  --> h✝ : ¬tileAddr o.id (a + 1024 * (t + 1024 * b)) = 0  ⊢ (long)
  simp only [w, mul_mul_mul_comm _ (scaleOf _), ← sq, ← sum_mul, mul_pow, Real.sqrt_mul' _ (sq_nonneg _), Real.sqrt_sq (sq_nonneg _)]
  apply mul_comm
end
end TL
end

section -- Wrap.Corrector
/-! The excited walk on any abelian group with a height function (plane, cylinder, helix) has a rate `ρ` of
first visits, and a corrector that grows linearly in the depth below the running maximum. -/

namespace Wrap
open Problem Finset Real Filter Topology
noncomputable section

variable {G : Type*} [DecidableEq G]

def prob (A : Finset G) (x : G) (i : Fin 4) : ℝ := if x ∈ A then laterVisit i else firstVisit i

def fresh (A : Finset G) (x : G) : ℝ := if x ∈ A then 0 else 1

/-- The change of height at each of the four steps. -/
def rise (s : ℝ) : Fin 4 → ℝ := ![1, -1, s, -s]

theorem fresh_nonneg (A : Finset G) (x : G) : 0 ≤ fresh A x := by unfold fresh; /-> ⊢ 0 ≤ if x ∈ A then 0 else 1 -/ positivity

theorem fresh_le_one (A : Finset G) (x : G) : fresh A x ≤ 1 := by unfold fresh; /-> ⊢ (if x ∈ A then 0 else 1) ≤ 1 -/ split_ifs <;> simp

theorem prob_nonneg (A : Finset G) (x : G) (i : Fin 4) : 0 ≤ prob A x i := by
  unfold prob; /-> ⊢ 0 ≤ if x ∈ A then laterVisit i else firstVisit i -/ split_ifs <;> fin_cases i <;> norm_num [laterVisit, firstVisit]

theorem sum_old {A : Finset G} {x : G} (h : x ∈ A) (f : Fin 4 → ℝ) :
    ∑ i, prob A x i * f i = 3 / 10 * f 0 + 1 / 10 * f 1 + 2 / 10 * f 2 + 4 / 10 * f 3 := by
  simp [prob, h, Fin.sum_univ_four, laterVisit]

theorem sum_new {A : Finset G} {x : G} (h : x ∉ A) (f : Fin 4 → ℝ) :
    ∑ i, prob A x i * f i = 6 / 10 * f 0 + 1 / 10 * f 1 + 2 / 10 * f 2 + 1 / 10 * f 3 := by
  simp [prob, h, Fin.sum_univ_four, firstVisit]

theorem sum_mono (A : Finset G) (x : G) {f g : Fin 4 → ℝ} (h : ∀ i, f i ≤ g i) :
    ∑ i, prob A x i * f i ≤ ∑ i, prob A x i * g i :=
  sum_le_sum fun i _ => mul_le_mul_of_nonneg_left (h i) (prob_nonneg A x i)

theorem sum_prob (A : Finset G) (x : G) (a : ℝ) : ∑ i, prob A x i * a = a := by
  by_cases h : x ∈ A
  --> h : x ∈ A
  · rw [sum_old h]; /-> ⊢ 3 / 10 * a + 1 / 10 * a + 2 / 10 * a + 4 / 10 * a = a -/ ring
  --> h : x ∉ A
  · rw [sum_new h]; /-> ⊢ 6 / 10 * a + 1 / 10 * a + 2 / 10 * a + 1 / 10 * a = a -/ ring

/-- The height drifts up, and its negative exponential is a supermartingale. -/
theorem sum_le {s : ℝ} (hs : |s| ≤ 1 / 16) (A : Finset G) (x : G) {f : Fin 4 → ℝ} (a b c : ℝ)
    (hb : 0 ≤ b) (hc : 0 ≤ c) (h : ∀ i, f i ≤ a - b * rise s i + c * exp (-rise s i)) :
    ∑ i, prob A x i * f i ≤ a - b * (3 / 16) + c * (1 - 19 / 100 * fresh A x) := by
  have e2 := (abs_le.1 (abs_exp_sub_one_sub_id_le (x := s) (by linarith))).2
  --> e2 : rexp s - 1 - s ≤ s ^ 2
  have e3 := (abs_le.1 (abs_exp_sub_one_sub_id_le (x := -s) (by rw [abs_neg]; linarith))).2
  --> e3 : rexp (-s) - 1 - -s ≤ (-s) ^ 2
  have e0 := exp_one_lt_d9
  --> e0 : rexp 1 < 2.7182818286
  have e1 := exp_neg_one_lt_d9
  --> e1 : rexp (-1) < 0.3678794412
  obtain ⟨s0, s1⟩ := abs_le.1 hs
  --> s0 : -(1 / 16) ≤ s;  s1 : s ≤ 1 / 16
  have s2 : s ^ 2 ≤ 1 / 256 := by nlinarith
  have k : 3 / 16 ≤ ∑ i, prob A x i * rise s i ∧
      ∑ i, prob A x i * exp (-rise s i) ≤ 1 - 19 / 100 * fresh A x := by
    by_cases hx : x ∈ A
    --> hx : x ∈ A
    · simp [sum_old hx, rise, fresh, hx]; /-> ⊢ 3 / 16 + 4 / 10 * s ≤ 3 / 10 + -10⁻¹ + 2 / 10 * s ∧ 3 / 10 * rexp (-1) + 10⁻¹ * rexp 1 + 2 / 10 * rexp (-s) + 4 / 10 * rexp s ≤ 1 -/ constructor <;> linarith
    --> hx : x ∉ A
    · simp [sum_new hx, rise, fresh, hx]; /-> ⊢ 3 / 16 + 10⁻¹ * s ≤ 6 / 10 + -10⁻¹ + 2 / 10 * s ∧ 6 / 10 * rexp (-1) + 10⁻¹ * rexp 1 + 2 / 10 * rexp (-s) + 10⁻¹ * rexp s ≤ 1 - 19 / 100 -/ constructor <;> linarith
  have h1 := sum_mono A x h
  --> h1 : ∑ i, prob A x i * f i ≤ ∑ i, prob A x i * (a - b * rise s i + c * rexp (-rise s i))
  have h2 := sum_prob A x a
  --> h2 : ∑ i, prob A x i * a = a
  have h3 := mul_le_mul_of_nonneg_left k.1 hb
  --> h3 : b * (3 / 16) ≤ b * ∑ i, prob A x i * rise s i
  have h4 := mul_le_mul_of_nonneg_left k.2 hc
  --> h4 : c * ∑ i, prob A x i * rexp (-rise s i) ≤ c * (1 - 19 / 100 * fresh A x)
  simp only [Fin.sum_univ_four] at h1 h2 h3 h4 ⊢
  --> h1 : prob A x 0 * f 0 + prob A x 1 * f 1 + prob A x 2 * f 2 + prob A x 3 * f 3 ≤ prob A x 0 * (a - b * rise s 0 + c * rexp (-rise s 0)) + prob A x 1 * (a - b * rise s 1 + c * rexp (-rise s 1)) + prob A x 2 * (a - b * rise s 2 + c * rexp (-rise s 2)) + prob A x 3 * (a - b * rise s 3 + c * rexp (-rise s 3))
  --> h2 : prob A x 0 * a + prob A x 1 * a + prob A x 2 * a + prob A x 3 * a = a
  --> h3 : b * (3 / 16) ≤ b * (prob A x 0 * rise s 0 + prob A x 1 * rise s 1 + prob A x 2 * rise s 2 + prob A x 3 * rise s 3)
  --> h4 : c * (prob A x 0 * rexp (-rise s 0) + prob A x 1 * rexp (-rise s 1) + prob A x 2 * rexp (-rise s 2) + prob A x 3 * rexp (-rise s 3)) ≤ c * (1 - 19 / 100 * fresh A x)
  --> ⊢ prob A x 0 * f 0 + prob A x 1 * f 1 + prob A x 2 * f 2 + prob A x 3 * f 3 ≤ …
  linarith

/-- The maximum principle for a discounted equation. -/
theorem discount {β M : ℝ} (h0 : 0 ≤ β) (h1 : β < 1) (hM : 0 ≤ M) (P : ℝ → Prop) {a b : ℝ}
    (use : ∀ M, P M → a ≤ b + M) (start : P M) (next : ∀ M, 0 ≤ M → P M → P (β * M)) : a ≤ b := by
  have all (n : ℕ) : P (β ^ n * M) := by
    induction n with
    --> ⊢ P (β ^ 0 * M)
    | zero => simpa
    --> ih : P (β ^ n * M)  ⊢ P (β ^ (n + 1) * M)
    | succ n ih => rw [pow_succ', mul_assoc]; /-> ⊢ P (β * (β ^ n * M)) -/ exact next _ (by positivity) ih
  simpa using ge_of_tendsto' (((tendsto_pow_atTop_nhds_zero_of_lt_one h0 h1).mul_const M).const_add b)
    fun n => use _ (all n)

/-- A supermartingale in the height `l` and its running maximum `m`. -/
def back (K l m : ℝ) : ℝ := exp (-l) * (K + 16 / 3 * (m + 2)) + 16 / 3 * exp (-m)

theorem back_max (K l m : ℝ) : back K l (max m l) ≤ back K l m := by
  rcases le_total l m with h | h
  --> h : l ≤ m
  · rw [max_eq_left h]
  --> h : m ≤ l
  · have := mul_le_mul_of_nonneg_left (add_one_le_exp (l - m)) (exp_pos (-l)).le
    --> this : rexp (-l) * (l - m + 1) ≤ rexp (-l) * rexp (l - m)
    rw [← exp_add, show -l + (l - m) = -m by ring] at this
    --> this : rexp (-l) * (l - m + 1) ≤ rexp (-m)
    rw [max_eq_right h, back, back]; /-> ⊢ rexp (-l) * (K + 16 / 3 * (l + 2)) + 16 / 3 * rexp (-l) ≤ rexp (-l) * (K + 16 / 3 * (m + 2)) + 16 / 3 * rexp (-m) -/ linarith

theorem le_back {K l m : ℝ} (hK : 0 ≤ K) (hm : 0 ≤ m) (h0 : l ≤ 0) (h1 : -1 ≤ l) :
    K + 16 / 3 * (m + 1 - l) ≤ back K l m := by
  have := le_mul_of_one_le_left (b := K + 16 / 3 * (m + 2)) (by positivity) (one_le_exp (neg_nonneg.2 h0))
  --> this : K + 16 / 3 * (m + 2) ≤ rexp (-l) * (K + 16 / 3 * (m + 2))
  rw [back]; /-> ⊢ K + 16 / 3 * (m + 1 - l) ≤ rexp (-l) * (K + 16 / 3 * (m + 2)) + 16 / 3 * rexp (-m) -/ linarith [exp_pos (-m)]

theorem sum_back {s K l m M : ℝ} (hs : |s| ≤ 1 / 16) (A : Finset G) (x : G) {f : Fin 4 → ℝ} (hK : 0 ≤ K)
    (hm : 0 ≤ m) (h : ∀ i, f i ≤ back K (l + rise s i) (max m (l + rise s i)) + M) :
    ∑ i, prob A x i * f i ≤ back K l m + M := by
  have hc : 0 ≤ exp (-l) * (K + 16 / 3 * (m + 2)) := by positivity
  refine (sum_le hs A x (16 / 3 * exp (-m) + M) 0 _ le_rfl hc fun i => ?_).trans ?_
  --> i : Fin 4
  --> ⊢ f i ≤ 16 / 3 * rexp (-m) + M - 0 * rise s i + rexp (-l) * (K + 16 / 3 * (m + 2)) * rexp (-rise s i)
  · grw [h i, back_max, back, neg_add, exp_add]; /-> ⊢ rexp (-l) * rexp (-rise s i) * (K + 16 / 3 * (m + 2)) + 16 / 3 * rexp (-m) + M ≤ … -/ linarith
  --> ⊢ 16 / 3 * rexp (-m) + M - 0 * (3 / 16) + rexp (-l) * (K + 16 / 3 * (m + 2)) * (1 - 19 / 100 * fresh A x) ≤ back K l m + M
  · rw [back]; /-> ⊢ … ≤ rexp (-l) * (K + 16 / 3 * (m + 2)) + 16 / 3 * rexp (-m) + M -/ linarith [mul_nonneg hc (fresh_nonneg A x)]

theorem rise_mem {s : ℝ} (hs : |s| ≤ 1 / 16) (i : Fin 4) : -1 ≤ rise s i ∧ rise s i ≤ 1 := by
  obtain ⟨s0, s1⟩ := abs_le.1 hs
  --> s0 : -(1 / 16) ≤ s;  s1 : s ≤ 1 / 16
  fin_cases i <;> simp [rise] <;> constructor <;> linarith

variable [AddCommGroup G]

/-- One step of the excited walk with steps `d` (east, west, north, south). -/
def mean (d : Fin 4 → G) (f : Finset G → G → ℝ) (A : Finset G) (x : G) : ℝ :=
  ∑ i, prob A x i * f (insert x A) (x + d i)

/-- `h` lies in `[0, K]`, up to the expected time that the walk needs to pass its running maximum. -/
def Linear (ht : G →+ ℝ) (ρ K : ℝ) (h : Finset G → G → ℝ) : Prop :=
  ∀ A x m, (∀ a ∈ A, ht a ≤ m) → ht x ≤ m + 1 →
    -h A x ≤ ρ * (16 / 3) * (m + 1 - ht x) ∧ h A x ≤ K + (1 - ρ) * (16 / 3) * (m + 1 - ht x)

/-- `ρ` is the long-run fraction of first visits, and `h` is the expected excess of their number. -/
structure Corrector (d : Fin 4 → G) (ht : G →+ ℝ) (ρ : ℝ) (h : Finset G → G → ℝ) : Prop where
  nonneg : 0 ≤ ρ
  le_one : ρ ≤ 1
  eq : ∀ A x, h A x = fresh A x - ρ + mean d h A x
  bound : Linear ht ρ 21 h

variable {d : Fin 4 → G} {ht : G →+ ℝ} {s β ρ N K : ℝ} {h : Finset G → G → ℝ}

theorem exists_discounted (d : Fin 4 → G) (h0 : 0 ≤ β) (hN : 0 ≤ N) (e : 1 + β * N = N) :
    ∃ V : Finset G → G → ℝ, (∀ A x, 0 ≤ V A x ∧ V A x ≤ N) ∧ ∀ A x, V A x = fresh A x + β * mean d V A x := by
  have := Fact.mk hN
  --> this : Fact (0 ≤ N)
  let F : (Finset G → G → Set.Icc 0 N) →o (Finset G → G → Set.Icc 0 N) :=
    ⟨fun V A x => ⟨fresh A x + β * mean d (fun A x => V A x) A x,
      add_nonneg (fresh_nonneg A x) (mul_nonneg h0 ((sum_prob A x 0).ge.trans (sum_mono A x fun i => (V _ _).2.1))),
      (add_le_add (fresh_le_one A x) (mul_le_mul_of_nonneg_left
        ((sum_mono A x fun i => (V _ _).2.2).trans_eq (sum_prob A x N)) h0)).trans_eq e⟩,
      fun U V h A x => Subtype.mk_le_mk.2
        (add_le_add le_rfl (mul_le_mul_of_nonneg_left (sum_mono A x fun i => h _ _) h0))⟩
  exact ⟨fun A x => F.lfp A x, fun A x => (F.lfp A x).2, fun A x => congr(($(F.map_lfp.symm) A x : ℝ))⟩

section
variable (hs : |s| ≤ 1 / 16) (hd : ∀ i, ht (d i) = rise s i)
include hs hd

theorem le_of_record (h0 : 0 ≤ β) (h1 : β < 1) (hN : 0 ≤ N) (hK : 0 ≤ K) (hρ : 0 ≤ ρ) (bdd : ∀ A x, h A x ≤ N)
    (sub : ∀ A x, h A x ≤ ρ + β * mean d h A x) (top : ∀ A x, (∀ a ∈ A, ht a < ht x) → h A x ≤ K)
    {A : Finset G} {x : G} {m : ℝ} (hA : ∀ a ∈ A, ht a ≤ m) (hx : ht x ≤ m + 1) :
    h A x ≤ K + ρ * (16 / 3) * (m + 1 - ht x) := by
  refine discount h0 h1 hN (fun M => ∀ A x, (∀ a ∈ A, ht a ≤ m) → ht x ≤ m + 1 →
    h A x ≤ K + ρ * (16 / 3) * (m + 1 - ht x) + M) (fun M k => k A x hA hx)
    (fun A x _ hx => by nlinarith [bdd A x]) fun M hM ih A x hA hx => ?_
  --> hA✝ : ∀ a ∈ A✝, ht a ≤ m;  hx✝ : ht x✝ ≤ m + 1;  M : ℝ;  hM : 0 ≤ M
  --> ih : ∀ (A : Finset G) (x : G), (∀ a ∈ A, ht a ≤ m) → ht x ≤ m + 1 → h A x ≤ K + ρ * (16 / 3) * (m + 1 - ht x) + M
  --> ⊢ h A x ≤ K + ρ * (16 / 3) * (m + 1 - ht x) + β * M
  rcases lt_or_ge m (ht x) with hm | hm
  --> hm : m < ht x
  · nlinarith [top A x fun a ha => (hA a ha).trans_lt hm]
  --> hm : ht x ≤ m
  have k := sum_le hs A x (f := fun i => h (insert x A) (x + d i))
    (K + ρ * (16 / 3) * (m + 1 - ht x) + M) (ρ * (16 / 3)) 0 (by positivity) le_rfl fun i => by
      --> i : Fin 4
      --> ⊢ h (insert x A) (x + d i) ≤ K + ρ * (16 / 3) * (m + 1 - ht x) + M - ρ * (16 / 3) * rise s i + 0 * rexp (-rise s i)
      grw [ih _ _ (forall_mem_insert .. |>.2 ⟨hm, hA⟩)] <;> rw [map_add, hd] <;> linarith [(rise_mem hs i).2]
  --> k : ∑ i, prob A x i * h (insert x A) (x + d i) ≤ K + ρ * (16 / 3) * (m + 1 - ht x) + M - ρ * (16 / 3) * (3 / 16) + 0 * (1 - 19 / 100 * fresh A x)
  have p : 0 ≤ K + ρ * (16 / 3) * (m + 1 - ht x) - ρ := by nlinarith
  grw [sub, mean, k]
  --> ⊢ ρ + β * (K + ρ * (16 / 3) * (m + 1 - ht x) + M - ρ * (16 / 3) * (3 / 16) + 0 * (1 - 19 / 100 * fresh A x)) ≤ …
  linarith [mul_le_of_le_one_left p h1.le]

/-- Two walks whose pasts agree down to `l` below them make the same steps until they get there. -/
theorem sub_le_back (h0 : 0 ≤ β) (h1 : β < 1) (hN : 0 ≤ N) (hK : 0 ≤ K) (bdd : ∀ A x B y, h A x - h B y ≤ N)
    (eq : ∀ A x, h A x = fresh A x - ρ + β * mean d h A x) (lin : Linear ht ρ K h)
    {A B : Finset G} {x y : G} {l m : ℝ} (hl : -1 ≤ l) (hm : 0 ≤ m) (hlm : l ≤ m)
    (hA : ∀ a ∈ A, ht a ≤ ht x - l + m) (hB : ∀ a ∈ B, ht a ≤ ht y - l + m)
    (same : ∀ z, 0 ≤ l + ht z → (x + z ∈ A ↔ y + z ∈ B)) : h A x - h B y ≤ back K l m := by
  have pos (l m : ℝ) (hm : 0 ≤ m) : 0 ≤ back K l m := by unfold back; /-> ⊢ 0 ≤ rexp (-l) * (K + 16 / 3 * (m + 2)) + 16 / 3 * rexp (-m) -/ positivity
  refine discount h0 h1 hN (fun M => ∀ A B x y l m, -1 ≤ l → 0 ≤ m → l ≤ m → (∀ a ∈ A, ht a ≤ ht x - l + m) →
    (∀ a ∈ B, ht a ≤ ht y - l + m) → (∀ z, 0 ≤ l + ht z → (x + z ∈ A ↔ y + z ∈ B)) →
    h A x - h B y ≤ back K l m + M) (fun M k => k A B x y l m hl hm hlm hA hB same)
    (fun A B x y l m _ hm _ _ _ _ => by linarith [bdd A x B y, pos l m hm]) ?_
  clear hl hm hlm hA hB same
  intro M hM ih A B x y l m hl hm hlm hA hB same
  --> M : ℝ;  hM : 0 ≤ M
  --> ih : ∀ (A B : Finset G) (x y : G) (l m : ℝ), -1 ≤ l → 0 ≤ m → l ≤ m → (∀ a ∈ A, ht a ≤ ht x - l + m) → (∀ a ∈ B, ht a ≤ ht y - l + m) → (∀ (z : G), 0 ≤ l + ht z → (x + z ∈ A ↔ y + z ∈ B)) → h A x - h B y ≤ back K l m + M
  --> ⊢ h A x - h B y ≤ back K l m + β * M
  rcases le_total l 0 with l0 | l0
  --> l0 : l ≤ 0
  · linarith [(lin A x _ hA (by linarith)).2, (lin B y _ hB (by linarith)).1, le_back hK hm l0 hl, mul_nonneg h0 hM]
  --> l0 : 0 ≤ l
  have e : x ∈ A ↔ y ∈ B := by simpa [l0] using same 0
  have k := sum_back hs A x (f := fun i => h (insert x A) (x + d i) - h (insert y B) (y + d i)) (l := l) hK hm
    fun i => by
      --> i : Fin 4
      --> ⊢ h (insert x A) (x + d i) - h (insert y B) (y + d i) ≤ back K (l + rise s i) (max m (l + rise s i)) + ?m.451
      have up {A : Finset G} {x : G} (hA : ∀ a ∈ A, ht a ≤ ht x - l + m) :
          ∀ a ∈ insert x A, ht a ≤ ht (x + d i) - (l + rise s i) + max m (l + rise s i) := by
        have := le_max_left m (l + rise s i)
        --> this : m ≤ max m (l + rise s i)
        rw [forall_mem_insert, map_add, hd]
        --> ⊢ ht x ≤ ht x + rise s i - (l + rise s i) + max m (l + rise s i) ∧ ∀ x_1 ∈ A, ht x_1 ≤ ht x + rise s i - (l + rise s i) + max m (l + rise s i)
        exact ⟨by linarith, fun a ha => by linarith [hA a ha]⟩
      refine ih _ _ _ _ _ _ (by linarith [(rise_mem hs i).1]) (le_max_of_le_left hm) (le_max_right ..)
        (up hA) (up hB) fun z hz => ?_
      --> z : G;  hz : 0 ≤ l + rise s i + ht z  ⊢ x + d i + z ∈ insert x A ↔ y + d i + z ∈ insert y B
      simp only [add_assoc, mem_insert, add_eq_left, same (d i + z) (by rwa [map_add, hd, ← add_assoc])]
  --> k : ∑ i, prob A x i * (h (insert x A) (x + d i) - h (insert y B) (y + d i)) ≤ back K l m + M
  have : h A x - h B y = β * ∑ i, prob A x i * (h (insert x A) (x + d i) - h (insert y B) (y + d i)) := by
    rw [eq A, eq B]; simp only [mean, fresh, prob, e, Fin.sum_univ_four]; ring
  grw [this, k]
  --> ⊢ β * (back K l m + M) ≤ back K l m + β * M
  linarith [mul_le_of_le_one_left (pos l m hm) h1.le]

theorem sub_le_of_record (h0 : 0 ≤ β) (h1 : β < 1) (hN : 0 ≤ N) (hK : 0 ≤ K)
    (bdd : ∀ A x B y, h A x - h B y ≤ N) (eq : ∀ A x, h A x = fresh A x - ρ + β * mean d h A x)
    (lin : Linear ht ρ K h) {A B : Finset G} {x y : G} (hA : ∀ a ∈ A, ht a < ht x) (hB : ∀ a ∈ B, ht a < ht y) :
    h A x - h B y ≤ 5 / 8 * K + 63 / 8 := by
  have up {A : Finset G} {x : G} (hA : ∀ a ∈ A, ht a < ht x) : ∀ a ∈ insert x A, ht a ≤ ht x :=
    forall_mem_insert .. |>.2 ⟨le_rfl, fun a ha => (hA a ha).le⟩
  have out {A : Finset G} {x z : G} (hA : ∀ a ∈ A, ht a < ht x) (hz : 0 ≤ ht z) : x + z ∉ A :=
    fun k => by linarith [hA _ k, map_add ht x z]
  have d0 : ht (d 0) = 1 := hd 0
  have k (i) : h (insert x A) (x + d i) - h (insert y B) (y + d i) ≤ K + 16 / 3 * (1 - rise s i) := by
    have a := (lin _ (x + d i) _ (up hA) (by simp [hd, rise_mem hs])).2
    --> a : h (insert x A) (x + d i) ≤ K + (1 - ρ) * (16 / 3) * (ht x + 1 - ht (x + d i))
    have b := (lin _ (y + d i) _ (up hB) (by simp [hd, rise_mem hs])).1
    --> b : -h (insert y B) (y + d i) ≤ ρ * (16 / 3) * (ht y + 1 - ht (y + d i))
    rw [map_add, hd] at a b; /-> a : h (insert x A) (x + d i) ≤ K + (1 - ρ) * (16 / 3) * (ht x + 1 - (ht x + rise s i));  b : -h (insert y B) (y + d i) ≤ ρ * (16 / 3) * (ht y + 1 - (ht y + rise s i)) -/ linarith
  have k0 := sub_le_back hs hd h0 h1 hN hK bdd eq lin (A := insert x A) (B := insert y B) (x := x + d 0)
    (y := y + d 0) (l := 1) (by norm_num) zero_le_one le_rfl (fun a ha => by simp [d0]; /-> a : G;  ha : a ∈ insert x A  ⊢ ht a ≤ ht x + 1 -/ linarith [up hA a ha])
    (fun a ha => by simp [d0]; linarith [up hB a ha]) fun z hz => by
      --> z : G;  hz : 0 ≤ 1 + ht z  ⊢ x + d 0 + z ∈ insert x A ↔ y + d 0 + z ∈ insert y B
      rw [← d0, ← map_add] at hz
      --> hz : 0 ≤ ht (d 0 + z)
      simp [add_assoc, out hA hz, out hB hz]
  --> k0 : h (insert x A) (x + d 0) - h (insert y B) (y + d 0) ≤ back K 1 1
  grw [back, exp_neg_one_lt_d9.le] at k0
  --> k0 : … ≤ 0.3678794412 * (K + 16 / 3 * (1 + 2)) + 16 / 3 * 0.3678794412
  have hx : x ∉ A := fun k => (hA x k).false
  have hy : y ∉ B := fun k => (hB y k).false
  have : mean d h A x - mean d h B y ≤ 5 / 8 * K + 63 / 8 := by
    rw [mean, mean, sum_new hx, sum_new hy]
    --> ⊢ 6 / 10 * h (insert x A) (x + d 0) + 1 / 10 * h (insert x A) (x + d 1) + 2 / 10 * h (insert x A) (x + d 2) + 1 / 10 * h (insert x A) (x + d 3) - (6 / 10 * h (insert y B) (y + d 0) + 1 / 10 * h (insert y B) (y + d 1) + 2 / 10 * h (insert y B) (y + d 2) + 1 / 10 * h (insert y B) (y + d 3)) ≤ 5 / 8 * K + 63 / 8
    linarith [k 1, k 2, k 3, (abs_le.1 hs).1, show rise s 1 = -1 from rfl, show rise s 2 = s from rfl,
      show rise s 3 = -s from rfl]
  rw [eq A, eq B, fresh, fresh, if_neg hx, if_neg hy]
  --> ⊢ 1 - ρ + β * mean d h A x - (1 - ρ + β * mean d h B y) ≤ 5 / 8 * K + 63 / 8
  nlinarith

theorem exists_linear (h0 : 0 ≤ β) (h1 : β < 1) : ∃ ρ h, (0 ≤ ρ ∧ ρ ≤ 1) ∧
    (∀ A x, h A x = fresh A x - ρ + β * mean d h A x) ∧ Linear ht ρ 21 h := by
  have hβ := sub_pos.2 h1
  --> hβ : 0 < 1 - β
  obtain ⟨N, hN, e⟩ : ∃ N, 0 ≤ N ∧ (1 - β) * N = 1 := ⟨_, by positivity, mul_inv_cancel₀ hβ.ne'⟩
  obtain ⟨V, bdd, eV⟩ := exists_discounted d h0 hN (by linarith)
  --> V : Finset G → G → ℝ;  bdd : ∀ (A : Finset G) (x : G), 0 ≤ V A x ∧ V A x ≤ N
  --> eV : ∀ (A : Finset G) (x : G), V A x = fresh A x + β * mean d V A x
  let S := {v | ∃ A x, (∀ a ∈ A, ht a < ht x) ∧ V A x = v}
  have mem : V ∅ 0 ∈ S := ⟨∅, 0, by simp⟩
  have b0 : 0 ∈ lowerBounds S := by rintro _ ⟨A, x, -, rfl⟩; /-> A : Finset G;  x : G  ⊢ 0 ≤ V A x -/ exact (bdd A x).1
  obtain ⟨lo, hlo⟩ := Real.exists_isGLB ⟨_, mem⟩ ⟨0, b0⟩
  --> lo : ℝ;  hlo : IsGLB S lo
  obtain ⟨hi, hhi⟩ := Real.exists_isLUB ⟨_, mem⟩ ⟨N, by rintro _ ⟨A, x, -, rfl⟩; /-> A : Finset G;  x : G  ⊢ V A x ≤ N -/ exact (bdd A x).2⟩
  --> hi : ℝ;  hhi : IsLUB S hi
  have l0 := hlo.2 b0
  --> l0 : 0 ≤ lo
  have l1 := (hlo.1 mem).trans (bdd _ _).2
  --> l1 : lo ≤ N
  have hK : 0 ≤ hi - lo := by linarith [hlo.1 mem, hhi.1 mem]
  have r0 : 0 ≤ (1 - β) * lo := by positivity
  have r1 : (1 - β) * lo ≤ 1 := by nlinarith
  have eq (A x) : V A x - lo = fresh A x - (1 - β) * lo + β * mean d (fun A x => V A x - lo) A x := by
    rw [eV A x]; simp only [mean, mul_sub, sum_sub_distrib, sum_prob]; /-> ⊢ fresh A x + β * ∑ i, prob A x i * V (insert x A) (x + d i) - lo = fresh A x - (1 - β) * lo + (β * ∑ x_1, prob A x x_1 * V (insert x A) (x + d x_1) - β * lo) -/ ring
  have lin : Linear ht ((1 - β) * lo) (hi - lo) fun A x => V A x - lo := fun A x m hA hx => by
    --> A : Finset G;  x : G;  m : ℝ;  hA : ∀ a ∈ A, ht a ≤ m;  hx : ht x ≤ m + 1
    --> ⊢ -(fun A x => V A x - lo) A x ≤ (1 - β) * lo * (16 / 3) * (m + 1 - ht x) ∧ (fun A x => V A x - lo) A x ≤ hi - lo + (1 - (1 - β) * lo) * (16 / 3) * (m + 1 - ht x)
    constructor
    --> ⊢ -(fun A x => V A x - lo) A x ≤ (1 - β) * lo * (16 / 3) * (m + 1 - ht x)
    · refine (le_of_record hs hd (h := fun A x => -(V A x - lo)) h0 h1 hN le_rfl r0
        (fun A x => by linarith [(bdd A x).1]) (fun A x => ?_)
        (fun A x k => by linarith [hlo.1 ⟨A, x, k, rfl⟩]) hA hx).trans_eq (zero_add _)
      --> hA : ∀ a ∈ A✝, ht a ≤ m;  hx : ht x✝ ≤ m + 1
      --> ⊢ -(V A x - lo) ≤ (1 - β) * lo + β * mean d (fun A x => -(V A x - lo)) A x
      rw [eq A x]; simp only [mean, mul_neg, sum_neg_distrib]; /-> ⊢ -(fresh A x - (1 - β) * lo + β * ∑ x_1, prob A x x_1 * (V (insert x A) (x + d x_1) - lo)) ≤ (1 - β) * lo + -(β * ∑ x_1, prob A x x_1 * (V (insert x A) (x + d x_1) - lo)) -/ linarith [fresh_nonneg A x]
    --> ⊢ (fun A x => V A x - lo) A x ≤ hi - lo + (1 - (1 - β) * lo) * (16 / 3) * (m + 1 - ht x)
    · exact le_of_record hs hd (h := fun A x => V A x - lo) h0 h1 hN hK (sub_nonneg.2 r1)
        (fun A x => by linarith [(bdd A x).2]) (fun A x => by linarith [eq A x, fresh_le_one A x])
        (fun A x k => by linarith [hhi.1 ⟨A, x, k, rfl⟩]) hA hx
  have osc : hi ≤ lo + (5 / 8 * (hi - lo) + 63 / 8) := hhi.2 <| by
    --> ⊢ lo + (5 / 8 * (hi - lo) + 63 / 8) ∈ upperBounds S
    rintro _ ⟨A, x, hA, rfl⟩
    --> A : Finset G;  x : G;  hA : ∀ a ∈ A, ht a < ht x  ⊢ V A x ≤ lo + (5 / 8 * (hi - lo) + 63 / 8)
    refine sub_le_iff_le_add.1 (hlo.2 ?_)
    --> ⊢ V A x - (5 / 8 * (hi - lo) + 63 / 8) ∈ lowerBounds S
    rintro _ ⟨B, y, hB, rfl⟩
    --> B : Finset G;  y : G;  hB : ∀ a ∈ B, ht a < ht y  ⊢ V A x - (5 / 8 * (hi - lo) + 63 / 8) ≤ V B y
    linarith [sub_le_of_record hs hd h0 h1 hN hK (fun A x B y => by linarith [(bdd A x).2, (bdd B y).1]) eq lin hA hB]
  exact ⟨_, _, ⟨r0, r1⟩, eq, fun A x m hA hx => (lin A x m hA hx).imp_right fun k => by linarith⟩

theorem exists_corrector : ∃ ρ h, Corrector d ht ρ h := by
  obtain ⟨β, -, hβ, tβ⟩ := exists_seq_strictMono_tendsto' (zero_lt_one' ℝ)
  --> β : ℕ → ℝ;  hβ : ∀ (n : ℕ), β n ∈ Set.Ioo 0 1;  tβ : Tendsto β atTop (𝓝 1)
  choose r f hr eq lin using fun n => exists_linear hs hd (hβ n).1.le (hβ n).2
  --> r : ℕ → ℝ;  f : ℕ → Finset G → G → ℝ;  hr : ∀ (n : ℕ), 0 ≤ r n ∧ r n ≤ 1
  --> eq : ∀ (n : ℕ) (A : Finset G) (x : G), f n A x = fresh A x - r n + β n * mean d (f n) A x
  --> lin : ∀ (n : ℕ), Linear ht (r n) 21 (f n)
  have lim (u : ℕ → ℝ) (a b : ℝ) (h : ∀ n, a ≤ u n ∧ u n ≤ b) :
      ∃ v ∈ Set.Icc a b, Tendsto u (Ultrafilter.of (atTop : Filter ℕ)) (𝓝 v) :=
    isCompact_Icc.ultrafilter_le_nhds' (.map u _) (Ultrafilter.mem_map.2 (univ_mem' h))
  obtain ⟨ρ, hρ, tρ⟩ := lim r 0 1 hr
  --> ρ : ℝ;  hρ : ρ ∈ Set.Icc 0 1;  tρ : Tendsto r (↑(Ultrafilter.of atTop)) (𝓝 ρ)
  have ex (A x) : ∃ v, Tendsto (f · A x) (Ultrafilter.of (atTop : Filter ℕ)) (𝓝 v) := by
    obtain ⟨m, -, hm⟩ := exists_max_image (insert x A) ht (insert_nonempty ..)
    --> m : G;  hm : ∀ x' ∈ insert x A, ht x' ≤ ht m
    obtain ⟨hx, hA⟩ := forall_mem_insert .. |>.1 hm
    --> hx : ht x ≤ ht m;  hA : ∀ x ∈ A, ht x ≤ ht m
    refine (lim _ (-6 * (ht m + 1 - ht x)) (21 + 6 * (ht m + 1 - ht x)) fun n => ?_).imp fun _ => And.right
    --> n : ℕ  ⊢ -6 * (ht m + 1 - ht x) ≤ f n A x ∧ f n A x ≤ 21 + 6 * (ht m + 1 - ht x)
    obtain ⟨a, b⟩ := lin n A x _ hA (by linarith)
    --> a : -f n A x ≤ r n * (16 / 3) * (ht m + 1 - ht x)
    --> b : f n A x ≤ 21 + (1 - r n) * (16 / 3) * (ht m + 1 - ht x)
    constructor <;> nlinarith [hr n]
  choose h th using ex
  --> h : Finset G → G → ℝ
  --> th : ∀ (A : Finset G) (x : G), Tendsto (fun x_1 => f x_1 A x) (↑(Ultrafilter.of atTop)) (𝓝 (h A x))
  refine ⟨ρ, h, hρ.1, hρ.2, fun A x => tendsto_nhds_unique (th A x) ?_, fun A x m hA hx => ⟨?_, ?_⟩⟩
  --> A : Finset G;  x : G
  --> ⊢ Tendsto (fun x_1 => f x_1 A x) (↑(Ultrafilter.of atTop)) (𝓝 (fresh A x - ρ + mean d h A x))
  · rw [funext fun n => eq n A x, ← one_mul (mean ..)]
    --> ⊢ Tendsto (fun n => fresh A x - r n + β n * mean d (f n) A x) (↑(Ultrafilter.of atTop)) (𝓝 (fresh A x - ρ + 1 * mean d h A x))
    exact (tρ.const_sub _).add ((tβ.mono_left (Ultrafilter.of_le _)).mul
      (tendsto_finsetSum _ fun i _ => (th _ _).const_mul _))
  --> A : Finset G;  x : G;  m : ℝ;  hA : ∀ a ∈ A, ht a ≤ m;  hx : ht x ≤ m + 1
  --> ⊢ -h A x ≤ ρ * (16 / 3) * (m + 1 - ht x)
  · exact le_of_tendsto_of_tendsto' (th A x).neg ((tρ.mul_const _).mul_const _) fun n => (lin n A x m hA hx).1
  --> A : Finset G;  x : G;  m : ℝ;  hA : ∀ a ∈ A, ht a ≤ m;  hx : ht x ≤ m + 1
  --> ⊢ h A x ≤ 21 + (1 - ρ) * (16 / 3) * (m + 1 - ht x)
  · exact le_of_tendsto_of_tendsto' (th A x) ((((tρ.const_sub _).mul_const _).mul_const _).const_add _)
      fun n => (lin n A x m hA hx).2

end
end
end Wrap
end

section -- Wrap.Plane
/-! The walk in the plane against its image in a quotient: the speeds differ by a multiple of the rate of
false collisions, which a Kalikow-type pair potential bounds. -/

namespace Wrap
open Problem Finset Real Filter Topology
noncomputable section

/-- Along the walk in the plane, the long-run mean of `c` is at most `δ`. -/
def Rate (c : Finset Site → Site → ℝ) (δ : ℝ) : Prop :=
  ∃ Ψ, (∀ A x, 0 ≤ Ψ A x) ∧ ∀ A x, c A x + mean step Ψ A x ≤ Ψ A x + δ

theorem value_near {v δ C : ℝ} (h : ∀ n : ℕ, |meanEnd n ∅ (0, 0) - v * n| ≤ δ * n + C) : |value - v| ≤ δ := by
  refine le_of_forall_pos_le_add fun ε hε => ?_
  --> ε : ℝ;  hε : 0 < ε  ⊢ |value - v| ≤ δ + ε
  have k : ∀ᶠ n : ℕ in atTop, v - (δ + ε) ≤ meanEnd n ∅ (0, 0) / n ∧ meanEnd n ∅ (0, 0) / n ≤ v + (δ + ε) := by
    filter_upwards [tendsto_natCast_atTop_atTop.eventually_gt_atTop (max 0 (C / ε))] with n hn
    --> n : ℕ;  hn : max 0 (C / ε) < ↑n
    rw [max_lt_iff, div_lt_iff₀ hε] at hn
    --> hn : 0 < ↑n ∧ C < ↑n * ε
    rw [le_div_iff₀ hn.1, div_le_iff₀ hn.1]
    --> ⊢ (v - (δ + ε)) * ↑n ≤ meanEnd n ∅ (0, 0) ∧ meanEnd n ∅ (0, 0) ≤ (v + (δ + ε)) * ↑n
    constructor <;> linarith [abs_le.1 (h n)]
  obtain ⟨lo, hi⟩ := eventually_and.1 k
  --> lo : ∀ᶠ (x : ℕ) in atTop, v - (δ + ε) ≤ meanEnd x ∅ (0, 0) / ↑x
  --> hi : ∀ᶠ (x : ℕ) in atTop, meanEnd x ∅ (0, 0) / ↑x ≤ v + (δ + ε)
  have a : _ ≤ value := le_limsup_of_frequently_le lo.frequently (isBoundedUnder_of_eventually_le hi)
  --> a : v - (δ + ε) ≤ value
  have b : value ≤ _ := limsup_le_of_le (isCoboundedUnder_le_of_eventually_le _ lo) hi
  --> b : value ≤ v + (δ + ε)
  rw [abs_le]; /-> ⊢ -(δ + ε) ≤ value - v ∧ value - v ≤ δ + ε -/ constructor <;> linarith

theorem Rate.meanEnd_le {e ρ δ : ℝ} (h : Rate (fun A x => e * (fresh A x - ρ)) δ) :
    ∃ C, ∀ n : ℕ, e * (meanEnd n ∅ (0, 0) - (1 / 5 + 3 / 10 * ρ) * n) ≤ 3 / 10 * δ * n + C := by
  obtain ⟨Ψ, pos, h⟩ := h
  --> Ψ : Finset Site → Site → ℝ;  pos : ∀ (A : Finset Site) (x : Site), 0 ≤ Ψ A x
  --> h : ∀ (A : Finset Site) (x : Site), (fun A x => e * (fresh A x - ρ)) A x + mean step Ψ A x ≤ Ψ A x + δ
  suffices ∀ (n : ℕ) A x, e * (meanEnd n A x - x.1 - (1 / 5 + 3 / 10 * ρ) * n) ≤ 3 / 10 * δ * n + 3 / 10 * Ψ A x from
    ⟨3 / 10 * Ψ ∅ (0, 0), fun n => by simpa using this n ∅ (0, 0)⟩
  intro n
  --> n : ℕ  ⊢ ∀ (A : Finset Site) (x : Site), …
  induction n with
  --> ⊢ ∀ (A : Finset Site) (x : Site), e * (meanEnd 0 A x - ↑x.1 - (1 / 5 + 3 / 10 * ρ) * ↑0) ≤ 3 / 10 * δ * ↑0 + 3 / 10 * Ψ A x
  | zero => intro A x; /-> A : Finset Site;  x : Site -/ simpa [meanEnd] using pos A x
  | succ n ih =>
    --> ih : ∀ (A : Finset Site) (x : Site), e * (meanEnd n A x - ↑x.1 - (1 / 5 + 3 / 10 * ρ) * ↑n) ≤ 3 / 10 * δ * ↑n + 3 / 10 * Ψ A x
    --> ⊢ ∀ (A : Finset Site) (x : Site), e * (meanEnd (n + 1) A x - ↑x.1 - (1 / 5 + 3 / 10 * ρ) * ↑(n + 1)) ≤ 3 / 10 * δ * ↑(n + 1) + 3 / 10 * Ψ A x
    intro A x
    --> A : Finset Site;  x : Site
    have a := sum_mono A x fun i => ih (insert x A) (x + step i)
    --> a : ∑ i, prob A x i * (e * (meanEnd n (insert x A) (x + step i) - ↑(x + step i).1 - (1 / 5 + 3 / 10 * ρ) * ↑n)) ≤ ∑ i, prob A x i * (3 / 10 * δ * ↑n + 3 / 10 * Ψ (insert x A) (x + step i))
    have b := h A x
    --> b : (fun A x => e * (fresh A x - ρ)) A x + mean step Ψ A x ≤ Ψ A x + δ
    rw [show meanEnd (n + 1) A x = mean step (meanEnd n) A x from rfl]
    --> ⊢ e * (mean step (meanEnd n) A x - ↑x.1 - (1 / 5 + 3 / 10 * ρ) * ↑(n + 1)) ≤ …
    by_cases hx : x ∈ A
    --> hx : x ∈ A
    · simp [mean, sum_old hx, fresh, hx, step] at a b ⊢; /-> b : 3 / 10 * Ψ A (x + (1, 0)) + 10⁻¹ * Ψ A (x + (-1, 0)) + 2 / 10 * Ψ A (x + (0, 1)) + 4 / 10 * Ψ A (x + (0, -1)) ≤ e * ρ + (Ψ A x + δ)  ⊢ e * (3 / 10 * meanEnd n A (x + (1, 0)) + 10⁻¹ * meanEnd n A (x + (-1, 0)) + 2 / 10 * meanEnd n A (x + (0, 1)) + 4 / 10 * meanEnd n A (x + (0, -1)) - ↑x.1 - (5⁻¹ + 3 / 10 * ρ) * (↑n + 1)) ≤ 3 / 10 * δ * (↑n + 1) + 3 / 10 * Ψ A x -/ linarith
    --> hx : x ∉ A
    · simp [mean, sum_new hx, fresh, hx, step] at a b ⊢; linarith

theorem value_of_rate {ρ δ : ℝ} (h : ∀ e : ℝ, |e| = 1 → Rate (fun A x => e * (fresh A x - ρ)) δ) :
    |value - (1 / 5 + 3 / 10 * ρ)| ≤ 3 / 10 * δ := by
  obtain ⟨C, a⟩ := (h 1 (by simp)).meanEnd_le
  --> C : ℝ;  a : ∀ (n : ℕ), 1 * (meanEnd n ∅ (0, 0) - (1 / 5 + 3 / 10 * ρ) * ↑n) ≤ 3 / 10 * δ * ↑n + C
  obtain ⟨D, b⟩ := (h (-1) (by simp)).meanEnd_le
  --> D : ℝ;  b : ∀ (n : ℕ), -1 * (meanEnd n ∅ (0, 0) - (1 / 5 + 3 / 10 * ρ) * ↑n) ≤ 3 / 10 * δ * ↑n + D
  refine value_near (C := max C D) fun n => abs_le.2 ⟨?_, ?_⟩ <;>
    linarith [a n, b n, le_max_left C D, le_max_right C D]

variable {G : Type*} [DecidableEq G] [AddCommGroup G]

/-- 1 if the site is new but its image isn't, and otherwise 0. -/
def collision (p : Site →+ G) (A : Finset Site) (x : Site) : ℝ := fresh A x - fresh (A.image p) (p x)

def avg (w : Fin 4 → ℝ) (f : Site → ℝ) (z : Site) : ℝ := ∑ i, w i * f (z + step i)

/-- With the walk at `x`, and `a` and `b` in its past: `φ (x - a)` bounds the number of false collisions with `a`,
`g (x - b)` the number of returns to `b`, and `γ (b - a)` what each such return adds to the former. -/
structure Kalikow (p : Site →+ G) (φ γ g : Site → ℝ) : Prop where
  nonneg : ∀ z, 0 ≤ φ z ∧ 0 ≤ γ z ∧ 0 ≤ g z
  green_new : ∀ z, avg firstVisit g z ≤ g z
  green_old : ∀ z, (if z = 0 then 1 else 0) + avg laterVisit g z ≤ g z
  old : ∀ z, avg laterVisit φ z ≤ φ z + γ z
  new : ∀ z, (if p z = 0 ∧ z ≠ 0 then 1 else 0) + avg firstVisit φ z + γ z * avg firstVisit g 0
    + γ (-z) * avg firstVisit g z ≤ φ z

theorem Kalikow.rate {p : Site →+ G} {φ γ g : Site → ℝ} {δ : ℝ} (k : Kalikow p φ γ g) (hδ : φ 0 ≤ δ) :
    Rate (collision p) δ := by
  have γ0 (z) := (k.nonneg z).2.1
  --> γ0 : ∀ (z : Site), 0 ≤ γ z
  have g0 (z) := (k.nonneg z).2.2
  --> g0 : ∀ (z : Site), 0 ≤ g z
  refine ⟨fun A x => ∑ a ∈ A, (φ (x - a) + ∑ b ∈ A, γ (b - a) * g (x - b)), fun A x =>
    sum_nonneg fun a _ => add_nonneg (k.nonneg _).1 (sum_nonneg fun b _ => mul_nonneg (γ0 _) (g0 _)), fun A x => ?_⟩
  --> A : Finset Site;  x : Site
  --> ⊢ collision p A x + mean step (fun A x => ∑ a ∈ A, (φ (x - a) + ∑ b ∈ A, γ (b - a) * g (x - b))) A x ≤ (fun A x => ∑ a ∈ A, (φ (x - a) + ∑ b ∈ A, γ (b - a) * g (x - b))) A x + δ
  have e (w : Fin 4 → ℝ) (B : Finset Site) :
      ∑ i, w i * ∑ a ∈ B, (φ (x + step i - a) + ∑ b ∈ B, γ (b - a) * g (x + step i - b)) =
      ∑ a ∈ B, (avg w φ (x - a) + ∑ b ∈ B, γ (b - a) * avg w g (x - b)) := by
    simp only [avg, Fin.sum_univ_four, mul_add, sum_add_distrib, mul_sum, add_sub_right_comm, mul_left_comm (γ _)]
  by_cases hx : x ∈ A
  --> hx : x ∈ A
  · simp only [mean, prob, collision, fresh, hx, mem_image_of_mem p hx, if_true, e, insert_eq_of_mem, sub_self, zero_add]
    --> ⊢ ∑ a ∈ A, (avg laterVisit φ (x - a) + ∑ b ∈ A, γ (b - a) * avg laterVisit g (x - b)) ≤ … + δ
    refine le_add_of_le_of_nonneg (sum_le_sum fun a _ => ?_) ((k.nonneg 0).1.trans hδ)
    --> a : Site;  x✝ : a ∈ A  ⊢ avg laterVisit φ (x - a) + … ≤ φ (x - a) + ∑ b ∈ A, γ (b - a) * g (x - b)
    have := sum_le_sum (s := A) fun b _ => mul_le_mul_of_nonneg_left (k.green_old (x - b)) (γ0 (b - a))
    --> this : ∑ i ∈ A, γ (i - a) * ((if x - i = 0 then 1 else 0) + avg laterVisit g (x - i)) ≤ ∑ i ∈ A, γ (i - a) * g (x - i)
    simp [mul_add, sum_add_distrib, sub_eq_zero, hx] at this
    --> this : γ (x - a) + ∑ x_1 ∈ A, γ (x_1 - a) * avg laterVisit g (x - x_1) ≤ ∑ i ∈ A, γ (i - a) * g (x - i)
    linarith [k.old (x - a)]
  --> hx : x ∉ A
  · have c : collision p A x ≤ ∑ a ∈ A, if p (x - a) = 0 ∧ x - a ≠ 0 then 1 else 0 := by
      by_cases hp : p x ∈ A.image p
      --> hp : p x ∈ image (⇑p) A
      · obtain ⟨a, ha, e⟩ := mem_image.1 hp
        --> a : Site;  ha : a ∈ A;  e : p a = p x
        refine le_trans ?_ (single_le_sum (fun _ _ => by positivity) ha)
        --> ⊢ collision p A x ≤ if p (x - a) = 0 ∧ x - a ≠ 0 then 1 else 0
        simp [-mem_image, collision, fresh, hx, hp, e, sub_eq_zero, (ne_of_mem_of_not_mem ha hx).symm]
      --> hp : p x ∉ image (⇑p) A
      · simp [-mem_image, collision, fresh, hx, hp]
    have a := sum_le_sum (s := A) fun a _ => add_le_add (k.new (x - a)) <|
      sum_le_sum (s := A) fun b _ => mul_le_mul_of_nonneg_left (k.green_new (x - b)) (γ0 (b - a))
    --> a : ∑ i ∈ A, ((if p (x - i) = 0 ∧ x - i ≠ 0 then 1 else 0) + avg firstVisit φ (x - i) + γ (x - i) * avg firstVisit g 0 + γ (-(x - i)) * avg firstVisit g (x - i) + ∑ i_1 ∈ A, γ (i_1 - i) * avg firstVisit g (x - i_1)) ≤ ∑ i ∈ A, (φ (x - i) + ∑ i_1 ∈ A, γ (i_1 - i) * g (x - i_1))
    have b := k.new 0
    --> b : (if p 0 = 0 ∧ 0 ≠ 0 then 1 else 0) + avg firstVisit φ 0 + γ 0 * avg firstVisit g 0 + γ (-0) * avg firstVisit g 0 ≤ φ 0
    have n : 0 ≤ avg firstVisit g 0 := sum_nonneg fun i _ => mul_nonneg (by simpa [prob] using prob_nonneg ∅ x i) (g0 _)
    simp only [mean, prob, hx, if_false, e]
    --> ⊢ collision p A x + ∑ a ∈ insert x A, (avg firstVisit φ (x - a) + ∑ b ∈ insert x A, γ (b - a) * avg firstVisit g (x - b)) ≤ … + δ
    simp only [sum_insert hx, sum_add_distrib, sub_self, neg_sub] at a ⊢
    --> a : (∑ x_1 ∈ A, if p (x - x_1) = 0 ∧ x - x_1 ≠ 0 then 1 else 0) + ∑ x_1 ∈ A, avg firstVisit φ (x - x_1) + ∑ x_1 ∈ A, γ (x - x_1) * avg firstVisit g 0 + ∑ x_1 ∈ A, γ (x_1 - x) * avg firstVisit g (x - x_1) + ∑ x_1 ∈ A, ∑ i ∈ A, γ (i - x_1) * avg firstVisit g (x - i) ≤ ∑ x_1 ∈ A, φ (x - x_1) + ∑ x_1 ∈ A, ∑ i ∈ A, γ (i - x_1) * g (x - i)
    --> ⊢ collision p A x + (avg firstVisit φ 0 + (γ 0 * avg firstVisit g 0 + ∑ b ∈ A, γ (b - x) * avg firstVisit g (x - b)) + (∑ x_1 ∈ A, avg firstVisit φ (x - x_1) + (∑ x_1 ∈ A, γ (x - x_1) * avg firstVisit g 0 + ∑ x_1 ∈ A, ∑ b ∈ A, γ (b - x_1) * avg firstVisit g (x - b)))) ≤ ∑ x_1 ∈ A, φ (x - x_1) + ∑ x_1 ∈ A, ∑ b ∈ A, γ (b - x_1) * g (x - b) + δ
    simp at b
    --> b : avg firstVisit φ 0 + γ 0 * avg firstVisit g 0 + γ 0 * avg firstVisit g 0 ≤ φ 0
    linarith [mul_nonneg (γ0 0) n]

variable {p : Site →+ G} {d : Fin 4 → G} {ht : G →+ ℝ} {s ρ δ : ℝ} {h : Finset G → G → ℝ}

theorem Corrector.abs_le (c : Corrector d ht ρ h) {A : Finset G} {x : G} {D : ℝ} (hD : 0 ≤ D)
    (hA : ∀ a ∈ A, ht a ≤ ht x + D) : |h A x| ≤ 27 + 16 / 3 * D := by
  obtain ⟨a, b⟩ := c.bound A x _ hA (by linarith)
  --> a : -h A x ≤ ρ * (16 / 3) * (ht x + D + 1 - ht x)
  --> b : h A x ≤ 21 + (1 - ρ) * (16 / 3) * (ht x + D + 1 - ht x)
  rw [_root_.abs_le]; /-> ⊢ -(27 + 16 / 3 * D) ≤ h A x ∧ h A x ≤ 27 + 16 / 3 * D -/ constructor <;> nlinarith [c.nonneg, c.le_one]

/-- The effect of treating one later visit as a first one. -/
theorem Corrector.jump (c : Corrector d ht ρ h) (hs : |s| ≤ 1 / 16) (hd : ∀ i, ht (d i) = rise s i)
    {A : Finset G} {x : G} {D : ℝ} (hD : 0 ≤ D) (hA : ∀ a ∈ A, ht a ≤ ht x + D) :
    |1 + 3 / 10 * (h A (x + d 0) - h A (x + d 3))| ≤ 9 + 8 / 5 * D := by
  have k (i) := c.bound A (x + d i) _ hA (by rw [map_add, hd]; /-> i : Fin 4  ⊢ ht x + rise s i ≤ ht x + D + 1 -/ linarith [(rise_mem hs i).2])
  --> k : ∀ (i : Fin 4), -h A (x + d i) ≤ ρ * (16 / 3) * (ht x + D + 1 - ht (x + d i)) ∧ h A (x + d i) ≤ 21 + (1 - ρ) * (16 / 3) * (ht x + D + 1 - ht (x + d i))
  simp only [map_add, hd] at k
  --> k : ∀ (i : Fin 4), -h A (x + d i) ≤ ρ * (16 / 3) * (ht x + D + 1 - (ht x + rise s i)) ∧ h A (x + d i) ≤ 21 + (1 - ρ) * (16 / 3) * (ht x + D + 1 - (ht x + rise s i))
  have a := k 0
  --> a : -h A (x + d 0) ≤ ρ * (16 / 3) * (ht x + D + 1 - (ht x + rise s 0)) ∧ h A (x + d 0) ≤ 21 + (1 - ρ) * (16 / 3) * (ht x + D + 1 - (ht x + rise s 0))
  have b := k 3
  --> b : -h A (x + d 3) ≤ ρ * (16 / 3) * (ht x + D + 1 - (ht x + rise s 3)) ∧ h A (x + d 3) ≤ 21 + (1 - ρ) * (16 / 3) * (ht x + D + 1 - (ht x + rise s 3))
  rw [show rise s 0 = 1 from rfl] at a
  --> a : -h A (x + d 0) ≤ ρ * (16 / 3) * (ht x + D + 1 - (ht x + 1)) ∧ h A (x + d 0) ≤ 21 + (1 - ρ) * (16 / 3) * (ht x + D + 1 - (ht x + 1))
  rw [show rise s 3 = -s from rfl] at b
  --> b : -h A (x + d 3) ≤ ρ * (16 / 3) * (ht x + D + 1 - (ht x + -s)) ∧ h A (x + d 3) ≤ 21 + (1 - ρ) * (16 / 3) * (ht x + D + 1 - (ht x + -s))
  rw [_root_.abs_le] at hs ⊢
  --> hs : -(1 / 16) ≤ s ∧ s ≤ 1 / 16
  --> ⊢ -(9 + 8 / 5 * D) ≤ … ∧ 1 + 3 / 10 * (h A (x + d 0) - h A (x + d 3)) ≤ 9 + 8 / 5 * D
  constructor <;> linarith [mul_le_mul_of_nonneg_left hs.2 c.nonneg, c.nonneg, c.le_one,
    mul_le_mul_of_nonneg_left hs.2 (sub_nonneg.2 c.le_one)]

theorem Corrector.value_near (c : Corrector d ht ρ h) (hs : |s| ≤ 1 / 16) (hd : ∀ i, ht (d i) = rise s i)
    (hp : ∀ i, p (step i) = d i) (r : Rate (collision p) δ) {L : ℝ} (L0 : 0 ≤ L) (hL : exp (-L) ≤ δ) :
    |value - (1 / 5 + 3 / 10 * ρ)| ≤ (5 + L / 2) * δ := by
  have δ0 := (exp_pos _).trans_le hL
  --> δ0 : 0 < δ
  refine (value_of_rate (δ := (33 / 2 + 8 / 5 * L) * δ) fun e he => ?_).trans (by nlinarith)
  --> e : ℝ;  he : |e| = 1  ⊢ Rate (fun A x => e * (fresh A x - ρ)) ((33 / 2 + 8 / 5 * L) * δ)
  obtain ⟨Ψ, pos, hΨ⟩ := r
  --> Ψ : Finset Site → Site → ℝ;  pos : ∀ (A : Finset Site) (x : Site), 0 ≤ Ψ A x
  --> hΨ : ∀ (A : Finset Site) (x : Site), collision p A x + mean step Ψ A x ≤ Ψ A x + δ
  let S (A : Finset Site) (x : Site) := ∑ a ∈ A, exp (ht (p a) - ht (p x))
  have S0 (A x) : 0 ≤ S A x := by positivity
  have deep (A x) (L δ : ℝ) (hL : exp (-L) ≤ δ) : ∀ a ∈ image p A, ht a ≤ ht (p x) + (L + δ * S A x) := by
    refine forall_mem_image.2 fun a ha => ?_
    --> a : Site;  ha : a ∈ A  ⊢ ht (p a) ≤ ht (p x) + (L + δ * S A x)
    have : exp (ht (p a) - ht (p x)) ≤ S A x :=
      single_le_sum (f := fun a => exp (ht (p a) - ht (p x))) (fun _ _ => exp_nonneg _) ha
    grw [← hL, ← this, ← exp_add, ← add_one_le_exp]; /-> ⊢ ht (p a) ≤ ht (p x) + (L + (-L + (ht (p a) - ht (p x)) + 1)) -/ linarith
  have drift (A x) : mean step S A x + 19 / 100 * fresh A x * S A x ≤ S A x + 81 / 100 := by
    grw [mean, sum_le hs A x 0 0 _ le_rfl (S0 (insert x A) x) fun i => by
      --> i : Fin 4  ⊢ S (insert x A) (x + step i) ≤ 0 - 0 * rise s i + S (insert x A) x * rexp (-rise s i)
      simp [S, hp, hd, sum_mul, ← exp_add, ← sub_eq_add_neg, sub_sub]]
    --> ⊢ 0 - 0 * (3 / 16) + S (insert x A) x * (1 - 19 / 100 * fresh A x) + 19 / 100 * fresh A x * S A x ≤ S A x + 81 / 100
    by_cases hx : x ∈ A <;> simp [S, fresh, hx] <;> linarith
  clear_value S
  obtain ⟨M, M0, hM⟩ := ((eventually_ge_atTop 0).and
    (tendsto_exp_neg_atTop_nhds_zero.eventually_le_const (u := δ / 16) (by positivity))).exists
  --> M : ℝ;  M0 : 0 ≤ M;  hM : rexp (-M) ≤ δ / 16
  have big (A x) : |e * h (image p A) (p x)| ≤ 27 + 16 / 3 * (M + δ / 16 * S A x) := by
    have := S0 A x
    --> this : 0 ≤ S A x
    rw [abs_mul, he, one_mul]; /-> ⊢ |h (image (⇑p) A) (p x)| ≤ 27 + 16 / 3 * (M + δ / 16 * S A x) -/ exact c.abs_le (by positivity) (deep A x _ _ hM)
  have err (A x) : |fresh A x - ρ + mean step (fun A x => h (image p A) (p x)) A x - h (image p A) (p x)| ≤
      (9 + 8 / 5 * L) * collision p A x + 8 / 5 * δ * fresh A x * S A x := by
    have := S0 A x
    --> this : 0 ≤ S A x
    rw [c.eq (image p A)]
    --> ⊢ |… - (fresh (image (⇑p) A) (p x) - ρ + mean d h (image (⇑p) A) (p x))| ≤ …
    simp only [mean, image_insert, map_add, hp, collision, fresh]
    --> ⊢ |(if x ∈ A then 0 else 1) - ρ + ∑ x_1, prob A x x_1 * h (insert (p x) (image (⇑p) A)) (p x + d x_1) - ((if p x ∈ image (⇑p) A then 0 else 1) - ρ + ∑ i, prob (image (⇑p) A) (p x) i * h (insert (p x) (image (⇑p) A)) (p x + d i))| ≤ (9 + 8 / 5 * L) * ((if x ∈ A then 0 else 1) - if p x ∈ image (⇑p) A then 0 else 1) + (8 / 5 * δ * if x ∈ A then 0 else 1) * S A x
    by_cases hx : x ∈ A
    --> hx : x ∈ A
    · simp [-mem_image, prob, hx, mem_image_of_mem p hx]
    --> hx : x ∉ A
    by_cases hy : p x ∈ A.image p
    --> hy : p x ∈ image (⇑p) A
    · simp only [sum_new hx, sum_old hy, if_neg hx, if_pos hy, insert_eq_of_mem hy]
      --> ⊢ |1 - ρ + (6 / 10 * h (image (⇑p) A) (p x + d 0) + 1 / 10 * h (image (⇑p) A) (p x + d 1) + 2 / 10 * h (image (⇑p) A) (p x + d 2) + 1 / 10 * h (image (⇑p) A) (p x + d 3)) - (0 - ρ + (3 / 10 * h (image (⇑p) A) (p x + d 0) + 1 / 10 * h (image (⇑p) A) (p x + d 1) + 2 / 10 * h (image (⇑p) A) (p x + d 2) + 4 / 10 * h (image (⇑p) A) (p x + d 3)))| ≤ (9 + 8 / 5 * L) * (1 - 0) + 8 / 5 * δ * 1 * S A x
      refine (le_of_eq (congrArg _ ?_)).trans ((c.jump hs hd (by positivity) (deep A x _ _ hL)).trans_eq ?_) <;> ring
    --> hy : p x ∉ image (⇑p) A
    · simp [-mem_image, prob, hx, hy]; /-> ⊢ 0 ≤ 8 / 5 * δ * S A x -/ positivity
  have w0 : 0 ≤ 9 + 8 / 5 * L := by positivity
  refine ⟨fun A x => e * h (image p A) (p x) + (9 + 8 / 5 * L) * Ψ A x + 9 * δ * S A x + (27 + 16 / 3 * M),
    fun A x => ?_, fun A x => ?_⟩
  --> A : Finset Site;  x : Site
  --> ⊢ 0 ≤ (fun A x => e * h (image (⇑p) A) (p x) + (9 + 8 / 5 * L) * Ψ A x + 9 * δ * S A x + (27 + 16 / 3 * M)) A x
  · linarith [(_root_.abs_le.1 (big A x)).1, mul_nonneg w0 (pos A x), mul_nonneg δ0.le (S0 A x)]
  --> A : Finset Site;  x : Site
  --> ⊢ (fun A x => e * (fresh A x - ρ)) A x + mean step (fun A x => e * h (image (⇑p) A) (p x) + (9 + 8 / 5 * L) * Ψ A x + 9 * δ * S A x + (27 + 16 / 3 * M)) A x ≤ (fun A x => e * h (image (⇑p) A) (p x) + (9 + 8 / 5 * L) * Ψ A x + 9 * δ * S A x + (27 + 16 / 3 * M)) A x + (33 / 2 + 8 / 5 * L) * δ
  · have a := err A x
    --> a : |fresh A x - ρ + mean step (fun A x => h (image (⇑p) A) (p x)) A x - h (image (⇑p) A) (p x)| ≤ (9 + 8 / 5 * L) * collision p A x + 8 / 5 * δ * fresh A x * S A x
    rw [← one_mul |_|, ← he, ← abs_mul] at a
    --> a : |e * (… - h (image (⇑p) A) (p x))| ≤ …
    replace a := le_of_abs_le a
    --> a : e * (fresh A x - ρ + mean step (fun A x => h (image (⇑p) A) (p x)) A x - h (image (⇑p) A) (p x)) ≤ (9 + 8 / 5 * L) * collision p A x + 8 / 5 * δ * fresh A x * S A x
    have b := mul_le_mul_of_nonneg_left (hΨ A x) w0
    --> b : (9 + 8 / 5 * L) * (collision p A x + mean step Ψ A x) ≤ (9 + 8 / 5 * L) * (Ψ A x + δ)
    have k := mul_le_mul_of_nonneg_left (drift A x) δ0.le
    --> k : δ * (mean step S A x + 19 / 100 * fresh A x * S A x) ≤ δ * (S A x + 81 / 100)
    have u := sum_prob A x (27 + 16 / 3 * M)
    --> u : ∑ i, prob A x i * (27 + 16 / 3 * M) = 27 + 16 / 3 * M
    simp only [mean, Fin.sum_univ_four] at a b k u ⊢
    --> a : e * (fresh A x - ρ + (prob A x 0 * h (image (⇑p) (insert x A)) (p (x + step 0)) + prob A x 1 * h (image (⇑p) (insert x A)) (p (x + step 1)) + prob A x 2 * h (image (⇑p) (insert x A)) (p (x + step 2)) + prob A x 3 * h (image (⇑p) (insert x A)) (p (x + step 3))) - h (image (⇑p) A) (p x)) ≤ …
    --> b : (9 + 8 / 5 * L) * (collision p A x + (prob A x 0 * Ψ (insert x A) (x + step 0) + prob A x 1 * Ψ (insert x A) (x + step 1) + prob A x 2 * Ψ (insert x A) (x + step 2) + prob A x 3 * Ψ (insert x A) (x + step 3))) ≤ (9 + 8 / 5 * L) * (Ψ A x + δ)
    --> k : δ * (prob A x 0 * S (insert x A) (x + step 0) + prob A x 1 * S (insert x A) (x + step 1) + prob A x 2 * S (insert x A) (x + step 2) + prob A x 3 * S (insert x A) (x + step 3) + 19 / 100 * fresh A x * S A x) ≤ δ * (S A x + 81 / 100)
    --> u : prob A x 0 * (27 + 16 / 3 * M) + prob A x 1 * (27 + 16 / 3 * M) + prob A x 2 * (27 + 16 / 3 * M) + prob A x 3 * (27 + 16 / 3 * M) = 27 + 16 / 3 * M
    --> ⊢ (long)
    linarith [mul_nonneg (mul_nonneg δ0.le (fresh_nonneg A x)) (S0 A x)]

end
end Wrap
end

section -- Walk.Sign
/-! The local turn signs give each fermion loop on the cylinder the sign `-1`. As in Hopf's proof of the Umlaufsatz,
whether two moves form an inversion is a coboundary in each of them, up to local terms. -/

namespace Walk
open Finset Function

abbrev Cyl (W : ℕ) := ℤ × Fin W

variable {W N : ℕ} [NeZero W]

def dir : Fin 4 → Cyl W := ![(1, 0), (-1, 0), (0, 1), (0, -1)]

abbrev Move := Option (Fin 4)

def mv (k : Move) : Cyl W := k.elim 0 dir

def ind (k : Move) (i : Fin 4) : ℕ := if k = some i then 1 else 0

/-- The lanes into `z`, by heading. -/
def arrive (m : Cyl W → Fin 4 → ℕ) (z : Cyl W) (i : Fin 4) : ℕ := m (z - dir i) i

def turn (i o : Fin 4 → ℕ) : ℕ := i 0 * o 3 + i 1 * o 0 + i 3 * o 2 + i 3 * o 0 + i 3 + o 2

def loc (i o : Fin 4 → ℕ) : ℝ := if ∑ j, i j ≤ 1 ∧ ∑ j, o j ≤ 1 then (-1) ^ turn i o else 0

namespace Hopf

abbrev Place := Ordering × Ordering

def place (z u : Cyl W) : Place := (cmp z.1 u.1, cmp z.2 u.2)

def swap (r : Place) : Place := (r.1.swap, r.2.swap)

def same (r : Place) : Bool := r.1.isEq && r.2.isEq

def before (r : Place) : Bool := r.1.isLT || r.1.isEq && r.2.isLT

def up (w : Bool) (o p : Ordering) : Bool := p.isLT ^^ o.isGT ^^ w

def moves (k : Move) (w : Bool) (r s : Place) : Bool :=
  match k with
  | none => r.1 = s.1 && r.2 = s.2
  | some 0 => r.2 = s.2 && up false r.1 s.1
  | some 1 => r.2 = s.2 && up false s.1 r.1
  | some 2 => r.1 = s.1 && up w r.2 s.2
  | some 3 => r.1 = s.1 && up w s.2 r.2

def ray (k : Move) (w : Bool) (r s : Place) : ℕ := Bool.toNat <| before r ^^
  match k with
  | none => false
  | some 0 => r.1.isEq && r.2.isGE
  | some 1 => s.1.isEq && s.2.isGE ^^ same r
  | some 2 => w && r.1.isLT
  | some 3 => w && r.1.isLT ^^ same r

def pair (k l : Move) (w : Bool) (a b c d : Place) : ℕ :=
  (before a && !before d).toNat + (if same c then turn (ind k) (ind l) else 0) + ray l w a b + ray l w c d

theorem pair_symm : ∀ l w a b, moves l w a b → !same a → ∀ k v c, moves k v (swap a) (swap c) → ∀ d, moves l w c d →
    moves k v (swap b) (swap d) → !same d →
      (pair k l w a b c d + pair l k v (swap a) (swap c) (swap b) (swap d)) % 2 = 0 := by
  set_option synthInstance.maxSize 1000 in decide +kernel

def flips (k : Move) (w : Bool) : ℕ := if w then 0 else ind k 2 + ind k 3

theorem pair_self : ∀ k w b, moves k w (.eq, .eq) b → moves k w (swap b) (.eq, .eq) →
    (pair k k w (.eq, .eq) b (swap b) (.eq, .eq) : ZMod 2) = ∑ i, ind k i + flips k w := by decide +kernel

def wraps (u : Cyl W) (k : Move) : Bool := if k = some 2 then u.2 + 1 = 0 else u.2 = 0

theorem succ_cases (b : Fin W) : b + 1 ≠ 0 ∧ (b + 1).val = b + 1 ∨ b + 1 = 0 ∧ b.val + 1 = W := by
  rcases (Nat.add_one_le_of_lt b.2).lt_or_eq with h | h <;>
    simp [Fin.ext_iff, Fin.val_add, Nat.mod_eq_of_lt, h, -Fin.val_eq_zero_iff]

theorem place_moves (z u : Cyl W) (k : Move) : moves k (wraps u k) (place z u) (place z (u + mv k)) := by
  have e : ∀ w o p, up w o p ↔ ((p = .lt ↔ o = .gt) ↔ w) := by decide
  have a (a b : ℤ) : up false (cmp a b) (cmp a (b + 1)) := by simp [e]; /-> ⊢ ¬(a ≤ b ↔ b < a) -/ omega
  have b (a b : Fin W) : up (b + 1 = 0) (cmp a b) (cmp a (b + 1)) := by
    rcases succ_cases b with h | h <;> simp [e, Fin.lt_def, h, -Fin.val_fin_lt, -Fin.val_fin_le] <;> omega
  match k with
  --> ⊢ moves none (wraps u none) (place z u) (place z (u + mv none)) = true
  | none => simp [moves, mv]
  --> ⊢ moves (some 0) (wraps u (some 0)) (place z u) (place z (u + mv (some 0))) = true
  | some 0 => simp [moves, place, mv, dir, a]
  --> ⊢ moves (some 1) (wraps u (some 1)) (place z u) (place z (u + mv (some 1))) = true
  | some 1 => simpa [moves, place, mv, dir] using a z.1 (u.1 + -1)
  --> ⊢ moves (some 2) (wraps u (some 2)) (place z u) (place z (u + mv (some 2))) = true
  | some 2 => simp [moves, place, mv, dir, wraps, b]
  --> ⊢ moves (some 3) (wraps u (some 3)) (place z u) (place z (u + mv (some 3))) = true
  | some 3 => simpa [moves, place, mv, dir, wraps] using b z.2 (u.2 + -1)

theorem flips_eq (hW : Odd W) (u : Cyl W) (k : Move) :
    (flips k (wraps u k) : ZMod 2) = (u + mv k).2.val + u.2.val := by
  have b (b : Fin W) : (if b + 1 = 0 then 0 else 1) % 2 = ((b + 1).val + b) % 2 := by
    obtain ⟨j, hj⟩ := hW
    --> j : ℕ;  hj : W = 2 * j + 1
    rcases succ_cases b with h | h <;> simp [h] <;> omega
  rw [← Nat.cast_add, ZMod.natCast_eq_natCast_iff']
  --> ⊢ flips k (wraps u k) % 2 = (↑(u + mv k).2 + ↑u.2) % 2
  match k with
  | none | some 0 | some 1 => simp [flips, ind, mv, dir]; omega
  --> ⊢ flips (some 2) (wraps u (some 2)) % 2 = (↑(u + mv (some 2)).2 + ↑u.2) % 2
  | some 2 => simpa [flips, ind, mv, dir, wraps] using b u.2
  --> ⊢ flips (some 3) (wraps u (some 3)) % 2 = (↑(u + mv (some 3)).2 + ↑u.2) % 2
  | some 3 => simpa [flips, ind, mv, dir, wraps, add_comm u.2.val] using b (u.2 + -1)

omit [NeZero W] in
theorem swap_place (z u : Cyl W) : swap (place z u) = place u z := by simp [swap, place]

omit [NeZero W] in
theorem same_place (z u : Cyl W) : same (place z u) = decide (z = u) := by
  rw [Bool.eq_iff_iff]; /-> ⊢ same (place z u) = true ↔ decide (z = u) = true -/ simp [same, place, Prod.ext_iff]

omit [NeZero W] in
theorem before_place (z u : Cyl W) : before (place z u) = decide (toLex z < toLex u) := by
  rw [Bool.eq_iff_iff]; /-> ⊢ before (place z u) = true ↔ decide (toLex z < toLex u) = true -/ simp [before, place, Prod.Lex.toLex_lt_toLex]

theorem sign_eq (hW : Odd W) {pos : Fin N → Cyl W} (mono : StrictMono fun x => toLex (pos x)) (κ : Fin N → Move)
    (π : Equiv.Perm (Fin N)) (hπ : ∀ x, pos (π x) = pos x + mv (κ x)) :
    (∏ x, (-1 : ℝ) ^ ∑ i, ind (κ x) i) * π.sign = ∏ x, (-1) ^ turn (ind (κ x)) (ind (κ (π x))) := by
  have inj : Injective pos := mono.injective
  let r (x y) := place (pos x) (pos y)
  let w (x) := wraps (pos x) (κ x)
  let H (x y) : ZMod 2 := pair (κ x) (κ y) (w y) (r x y) (r x (π y)) (r (π x) y) (r (π x) (π y))
  have m (x y) : moves (κ y) (w y) (r x y) (r x (π y)) := by simp only [r, w, hπ, place_moves]
  have s (x y) : swap (r x y) = r y x := swap_place ..
  have e (x y) : same (r x y) = decide (x = y) := by simp [r, same_place, inj.eq_iff]
  have b (x y) : before (r x y) = decide (x < y) := by simp only [r, before_place, mono.lt_iff_lt]
  have off : ∑ p : Fin N × Fin N, (H p.1 p.2 - if p.1 = p.2 then H p.1 p.2 else 0) = 0 := by
    refine sum_ninvolution Prod.swap (fun (x, y) => ?_) (by aesop) (by simp) (by simp)
    --> x✝ : Fin N × Fin N;  x y : Fin N
    --> ⊢ (H (x, y).1 (x, y).2 - if (x, y).1 = (x, y).2 then H (x, y).1 (x, y).2 else 0) + (H (x, y).swap.1 (x, y).swap.2 - if (x, y).swap.1 = (x, y).swap.2 then H (x, y).swap.1 (x, y).swap.2 else 0) = 0
    by_cases h : x = y
    --> h : x = y
    · simp [h]
    --> h : ¬x = y
    simp only [Prod.swap, if_neg h, if_neg (Ne.symm h), sub_zero, H, ← Nat.cast_add, ZMod.natCast_eq_zero_iff,
      Nat.dvd_iff_mod_eq_zero]
    --> ⊢ (pair (κ x) (κ y) (w y) (r x y) (r x (π y)) (r (π x) y) (r (π x) (π y)) + pair (κ y) (κ x) (w x) (r y x) (r y (π x)) (r (π y) x) (r (π y) (π x))) % 2 = 0
    simpa [s, m, e, h] using pair_symm _ _ _ _ (m x y) (by simp [e, h]) (κ x) (w x) _ (by simp [s, m]) _ (m (π x) y)
  have diag (x) : H x x = ∑ i, ind (κ x) i + ((pos (π x)).2.val + (pos x).2.val) := by
    have z (x) : r x x = (.eq, .eq) := by simp [r, place]
    rw [hπ, ← flips_eq hW, ← pair_self _ _ _ (z x ▸ m x x) (by rw [s, ← z (π x), m])]
    --> ⊢ H x x = ↑(pair (κ x) (κ x) (wraps (pos x) (κ x)) (Ordering.eq, Ordering.eq) (r x (π x)) (swap (r x (π x))) (Ordering.eq, Ordering.eq))
    simp only [H, z, s, w]
  have sg : (π.sign : ℝ) = (-1) ^ ∑ x, ∑ y, (decide (x < y) && !decide (π x < π y)).toNat := by
    simp only [π.sign_eq_prod_prod_Ioi, ← filter_lt_eq_Ioi, prod_filter, ← prod_pow_eq_pow_sum, Units.coe_prod,
      Int.cast_prod]
    --> ⊢ ∏ x, ∏ i, ↑↑(if x < i then if π x < π i then 1 else -1 else 1) = ∏ x, ∏ i, (-1) ^ (decide (x < i) && !decide (π x < π i)).toNat
    congr! 2
    --> x✝¹ : Fin N;  a✝¹ : x✝¹ ∈ univ;  x✝ : Fin N;  a✝ : x✝ ∈ univ
    --> ⊢ ↑↑(if x✝¹ < x✝ then if π x✝¹ < π x✝ then 1 else -1 else 1) = (-1) ^ (decide (x✝¹ < x✝) && !decide (π x✝¹ < π x✝)).toNat
    split_ifs <;> simp [*]
  rw [sg, prod_pow_eq_pow_sum, prod_pow_eq_pow_sum, ← pow_add]
  --> ⊢ (-1) ^ (∑ i, ∑ i_1, ind (κ i) i_1 + ∑ x, ∑ y, (decide (x < y) && !decide (π x < π y)).toNat) = (-1) ^ ∑ i, turn (ind (κ i)) (ind (κ (π i)))
  refine neg_one_pow_congr ?_
  --> ⊢ Even … ↔ Even (∑ i, turn (ind (κ i)) (ind (κ (π i))))
  simp only [Fintype.sum_prod_type, sum_sub_distrib, sum_ite_eq, mem_univ, if_true, diag] at off
  --> off : ∑ x, ∑ x_1, H x x_1 - ∑ x, (↑(∑ i, ind (κ x) i) + (↑↑(pos (π x)).2 + ↑↑(pos x).2)) = 0
  simp only [H, pair, e, b, ← Nat.cast_sum, sum_add_distrib, decide_eq_true_eq, sum_ite_eq, mem_univ, if_true,
    Equiv.sum_comp π fun x => (pos x).2.val, Equiv.sum_comp π fun x => ∑ y, ray (κ y) (w y) (r x y) (r x (π y))] at off
  --> off : ↑(∑ x, ∑ x_1, (decide (x < x_1) && !decide (π x < π x_1)).toNat + ∑ x, turn (ind (κ x)) (ind (κ (π x))) + ∑ x, ∑ x_1, ray (κ x_1) (w x_1) (r x x_1) (r x (π x_1)) + ∑ x, ∑ x_1, ray (κ x_1) (w x_1) (r x x_1) (r x (π x_1))) - (↑(∑ x, ∑ i, ind (κ x) i) + (↑(∑ i, ↑(pos i).2) + ↑(∑ i, ↑(pos i).2))) = 0
  rw [sub_eq_zero, ← Nat.cast_add, ← Nat.cast_add, ZMod.natCast_eq_natCast_iff'] at off
  --> off : … % 2 = (∑ x, ∑ i, ind (κ x) i + (∑ i, ↑(pos i).2 + ∑ i, ↑(pos i).2)) % 2
  rw [Nat.even_iff, Nat.even_iff]
  --> ⊢ … % 2 = 0 ↔ … % 2 = 0
  omega

end Hopf

def Closed (m : Cyl W → Fin 4 → ℕ) : Prop := ∀ z, ∑ i, arrive m z i = ∑ i, m z i

theorem sum_ind (k : Move) : ∑ i, ind k i = if k = none then 0 else 1 := by revert k; /-> ⊢ ∀ (k : Move), ∑ i, ind k i = if k = none then 0 else 1 -/ decide

open Classical in
theorem det_moves (hW : Odd W) {pos : Fin N → Cyl W} (mono : StrictMono fun x => toLex (pos x)) (K : Cyl W → Move)
    (hK : ∀ z i, K z = some i → ∃ x, pos x = z) (π : Fin N → Fin N) (hπ : ∀ x, pos (π x) = pos x + mv (K (pos x))) :
    (∏ x, (-1 : ℝ) ^ ∑ i, ind (K (pos x)) i) * ((1 : Matrix (Fin N) (Fin N) ℝ).submatrix π id).det =
      if Closed (ind ∘ K) then ∏ x, loc (arrive (ind ∘ K) (pos x)) (ind (K (pos x))) else 0 := by
  have inj : Injective pos := mono.injective
  have fix (x) (h : K (pos x) = none) : π x = x := inj (by simp [hπ, h, mv])
  have src (z i) (h : K (z - dir i) = some i) : ∃ x, pos (π x) = z ∧ K (pos x) = some i :=
    (hK _ _ h).imp fun x e => by simp [hπ, e, h, mv]
  by_cases bij : Bijective π
  --> bij : Bijective π
  · have arr (x) : arrive (ind ∘ K) (pos (π x)) = ind (K (pos x)) := funext fun i => if_congr
      ⟨fun h => by obtain ⟨y, e, k⟩ := src _ _ h; rwa [← bij.1 (inj e)], fun h => by simp [hπ, h, mv]⟩ rfl rfl
    rw [if_pos, ← bij.prod_comp fun x => loc _ _]
    --> ⊢ … = ∏ i, loc (arrive (ind ∘ K) (pos (π i))) (ind (K (pos (π i))))
    · convert! Hopf.sign_eq hW mono _ (.ofBijective π bij) hπ using 2
      --> ⊢ (Matrix.submatrix 1 π id).det = ↑↑(Equiv.Perm.sign (Equiv.ofBijective π bij))
      · simpa using! Matrix.det_permute (.ofBijective π bij) (1 : Matrix _ _ ℝ)
      --> x✝ : Fin N;  a✝ : x✝ ∈ univ
      --> ⊢ loc (arrive (ind ∘ K) (pos (π x✝))) (ind (K (pos (π x✝)))) = (-1) ^ turn (ind (K (pos x✝))) (ind (K (pos ((Equiv.ofBijective π bij) x✝))))
      · rw [arr, loc, if_pos (by simp only [sum_ind]; split_ifs <;> simp)]; /-> ⊢ (-1) ^ turn (ind (K (pos x✝))) (ind (K (pos (π x✝)))) = … -/ rfl
    --> ⊢ Closed (ind ∘ K)
    intro z
    --> z : Cyl W  ⊢ ∑ i, arrive (ind ∘ K) z i = ∑ i, (ind ∘ K) z i
    by_cases h : ∃ x, pos (π x) = z
    --> h : ∃ x, pos (π x) = z
    · obtain ⟨x, rfl⟩ := h
      --> x : Fin N  ⊢ ∑ i, arrive (ind ∘ K) (pos (π x)) i = ∑ i, (ind ∘ K) (pos (π x)) i
      simp only [arr, comp_apply, sum_ind]
      --> ⊢ (if K (pos x) = none then 0 else 1) = if K (pos (π x)) = none then 0 else 1
      exact if_congr ⟨fun h => by rwa [fix x h], fun h => by rwa [bij.1 (fix _ h)] at h⟩ rfl rfl
    --> h : ¬∃ x, pos (π x) = z
    · exact sum_congr rfl fun i _ => if_congr (iff_of_false (fun k => h ((src _ _ k).imp fun _ => And.left))
        fun k => h (bij.2.exists.1 (hK _ _ k))) rfl rfl
  --> bij : ¬Bijective π
  · obtain ⟨x, y, e, ne⟩ := not_injective_iff.1 (mt Finite.injective_iff_bijective.1 bij)
    --> x y : Fin N;  e : π x = π y;  ne : x ≠ y
    rw [Matrix.det_zero_of_row_eq ne (by ext; simp only [Matrix.submatrix_apply]; rw [e]), mul_zero, if_neg]
    --> ⊢ ¬Closed (ind ∘ K)
    refine fun h => bij (Finite.surjective_iff_bijective.1 fun x => ?_)
    --> e : π x✝ = π y;  ne : x✝ ≠ y;  h : Closed (ind ∘ K)  ⊢ ∃ a, π a = x
    by_cases k : K (pos x) = none
    --> k : K (pos x) = none
    · exact ⟨x, fix x k⟩
    --> k : ¬K (pos x) = none
    obtain ⟨i, -, k⟩ := exists_ne_zero_of_sum_ne_zero ((h (pos x)).trans_ne (by simp [sum_ind, k]))
    --> i : Fin 4;  k : arrive (ind ∘ K) (pos x) i ≠ 0
    exact (src _ i (ite_ne_right_iff.1 k).1).imp fun y e => inj e.1

end Walk
end

section -- Walk.Path
/-! Paths on the cylinder (lists of steps, the latest first), their probabilities, and sums over all of them. -/

namespace Walk
open Finset Function Wrap
noncomputable section

abbrev Path := List (Fin 4)

def X (γ : Path) : ℤ := (γ.map ![1, -1, 0, 0]).sum

def opp : Fin 4 → Fin 4 := ![1, 0, 3, 2]

variable {W : ℕ} {γ δ : Path} {i : Fin 4} {V f r : Path → ℝ}

def lane (a : Cyl W) (i : Fin 4) (z : Cyl W) (j : Fin 4) : ℕ := if z = a ∧ j = i then 1 else 0

variable (W) [NeZero W]

def pos (γ : Path) : Cyl W := (γ.map dir).sum

def past : Path → Finset (Cyl W)
  | [] => ∅
  | _ :: γ => insert (pos W γ) (past γ)

def cnt : Path → Cyl W → Fin 4 → ℕ
  | [] => 0
  | i :: γ => cnt γ + lane (pos W γ) i

def wt : Path → ℝ
  | [] => 1
  | i :: γ => wt γ * prob (past W γ) (pos W γ) i

def next (V : Path → ℝ) (γ : Path) : ℝ := ∑ i, prob (past W γ) (pos W γ) i * V (i :: γ)

theorem wt_nonneg (γ : Path) : 0 ≤ wt W γ := by
  induction γ with
  --> ⊢ 0 ≤ wt W []
  | nil => exact zero_le_one
  --> i : Fin 4;  γ : List (Fin 4);  ih : 0 ≤ wt W γ  ⊢ 0 ≤ wt W (i :: γ)
  | cons i γ ih => exact mul_nonneg ih (prob_nonneg ..)

variable {W}

@[simp] theorem X_nil : X [] = 0 := rfl
@[simp] theorem pos_nil : pos W [] = 0 := rfl
@[simp] theorem X_cons : X (i :: γ) = X γ + ![1, -1, 0, 0] i := add_comm ..
@[simp] theorem pos_cons : pos W (i :: γ) = pos W γ + dir i := add_comm ..
@[simp] theorem X_append : X (δ ++ γ) = X δ + X γ := by simp [X]
@[simp] theorem pos_append : pos W (δ ++ γ) = pos W δ + pos W γ := by simp [pos]
@[simp] theorem dir_fst : (dir i : Cyl W).1 = ![1, -1, 0, 0] i := by fin_cases i <;> rfl
@[simp] theorem pos_fst : (pos W γ).1 = X γ := by induction γ <;> simp [*]

theorem mem_past {z : Cyl W} (h : cnt W γ z i ≠ 0) : z ∈ past W γ ∧ z + dir i ∈ past W (0 :: γ) := by
  induction γ <;> simp [cnt, past, lane] at *; /-> tail✝ : List (Fin 4);  tail_ih✝ : ¬cnt W tail✝ z i = 0 → z ∈ past W tail✝ ∧ (z + dir i = pos W tail✝ ∨ z + dir i ∈ past W tail✝);  h : cnt W tail✝ z i = 0 → z = pos W tail✝ ∧ i = head✝  ⊢ (z = pos W tail✝ ∨ z ∈ past W tail✝) ∧ (z + dir i = pos W tail✝ + dir head✝ ∨ z + dir i = pos W tail✝ ∨ z + dir i ∈ past W tail✝) -/ grind

/-- Until its last step, the path stays in the columns `[a, b)`. -/
def In (a b : ℤ) : Path → Prop
  | [] => True
  | _ :: γ => (a ≤ X γ ∧ X γ < b) ∧ In a b γ

theorem in_iff (W : ℕ) [NeZero W] {a b} : In a b γ ↔ ∀ z ∈ past W γ, a ≤ z.1 ∧ z.1 < b := by
  induction γ <;> simp [In, past, -Prod.forall, *]

open Classical in
def sw (W : ℕ) [NeZero W] (n : ℕ) (γ : Path) : ℝ := if In 0 n γ ∧ 0 ≤ X γ then wt W γ else 0

/-- The expected sum of `f`, over the times until the walk has left the strip. -/
def tot (W : ℕ) [NeZero W] (n : ℕ) (f : Path → ℝ) : ℝ := ∑' γ, sw W n γ * f γ

open Classical in
def cross (P : Path → Prop) (n : ℕ) (γ : Path) : ℝ := if X γ = n ∧ P γ then 1 else 0

def Thin (p : ℤ → Prop) (c : Cyl W → Fin 4 → ℕ) : Prop := ∀ z, p z.1 → c z 0 ≤ 1 ∧ c z 1 ≤ 1 ∧ c z 2 = 0 ∧ c z 3 = 0

def Ends (W : ℕ) [NeZero W] (P : Path → Prop) (n : ℕ) (γ : Path) : Prop := P γ ∧ Thin (· + 1 = n) (cnt W γ)

/-- Its mean is the eastward drift minus `v0`. -/
def rew (v0 : ℝ) : Fin 4 → ℝ := ![0, 0, 3 - 5 * v0, -1]

open Classical in
def reward (P : Path → Prop) (v0 : ℝ) (γ : Path) : ℝ := if P γ.tail ∧ P γ then rew v0 γ.headI else 0

theorem hasSum_next (h : Summable fun γ => wt W γ * V γ) : HasSum (fun γ => wt W γ * (V γ - next W V γ)) (V []) := by
  have inj : Injective fun p : Path × Fin 4 => p.2 :: p.1 := fun a b => by aesop
  have k := ((inj.hasSum_iff (by rintro (_ | _) <;> simp)).2 (h.hasSum.update [] 0)).prod_fiberwise
    fun _ => hasSum_fintype _
  --> k : HasSum (fun x => ∑ b, (update (fun γ => wt W γ * V γ) [] 0 ∘ fun p => p.2 :: p.1) (x, b)) (0 - wt W [] * V [] + ∑' (b : Path), wt W b * V b)
  simpa [wt, next, mul_sub, mul_sum, mul_assoc] using h.hasSum.sub k

theorem summable_short (n : ℕ) (h : ∀ γ, f γ ≠ 0 → γ.length ≤ n) : Summable fun γ => wt W γ * f γ :=
  summable_of_hasFiniteSupport ((List.finite_length_le _ n).subset fun γ k => h γ (right_ne_zero_of_mul k))

theorem summable_reward (r0 : ∀ γ, 0 ≤ r γ) (V0 : ∀ γ, 0 ≤ V γ) (h : ∀ γ, r γ + next W V γ ≤ V γ) :
    Summable fun γ => wt W γ * r γ := by
  refine summable_of_sum_le (c := V []) (fun γ => mul_nonneg (wt_nonneg ..) (r0 γ)) fun s => ?_
  --> s : Finset Path  ⊢ ∑ x ∈ s, wt W x * r x ≤ V []
  obtain ⟨n, hn⟩ : ∃ n, ∀ γ ∈ s, γ.length ≤ n := ⟨_, fun _ => le_sup⟩
  let U (γ : Path) := if γ.length ≤ n then V γ else 0
  have k (γ : Path) : (if γ.length ≤ n then r γ else 0) ≤ U γ - next W U γ := by
    have a := h γ
    --> a : r γ + next W V γ ≤ V γ
    have b := sum_mono (past W γ) (pos W γ) fun i => V0 (i :: γ)
    --> b : ∑ i, prob (past W γ) (pos W γ) i * 0 ≤ ∑ i, prob (past W γ) (pos W γ) i * V (i :: γ)
    simp [U, next] at a b ⊢; /-> a : r γ + ∑ i, prob (past W γ) (pos W γ) i * V (i :: γ) ≤ V γ;  b : 0 ≤ ∑ i, prob (past W γ) (pos W γ) i * V (i :: γ)  ⊢ … ≤ (if List.length γ ≤ n then V γ else 0) - if List.length γ < n then ∑ x, prob (past W γ) (pos W γ) x * V (x :: γ) else 0 -/ split_ifs <;> linarith
  refine (sum_le_sum fun γ hγ => ?_).trans (sum_le_hasSum s (fun γ _ => mul_nonneg (wt_nonneg W γ) (le_trans ?_ (k γ)))
    (hasSum_next (V := U) (summable_short n fun γ k => (ite_ne_right_iff.1 k).1)) |>.trans_eq (by simp [U]))
  --> γ : Path;  hγ : γ ∈ s  ⊢ wt W γ * r γ ≤ wt W γ * (U γ - next W U γ)
  · exact mul_le_mul_of_nonneg_left (by simpa [hn γ hγ] using k γ) (wt_nonneg ..)
  --> γ : Path;  x✝ : γ ∉ s  ⊢ 0 ≤ if List.length γ ≤ n then r γ else 0
  · have := r0 γ; /-> this : 0 ≤ r γ -/ positivity

end
end Walk
end

section -- Walk.Renew
/-! A path in a strip that is beyond its first cut is an irreducible bridge, followed by a path in a narrower strip. -/

namespace Walk
open Finset Function Wrap Net
noncomputable section

def wall : Path → ℤ
  | [] => 0
  | _ :: γ => max (wall γ) (X γ + 1)

/-- The first positive column from which the path has never stepped west. -/
def cut : Path → ℤ
  | [] => 1
  | i :: γ => if X (i :: γ) < cut γ then wall (i :: γ) else cut γ

def Bridge (l : ℕ) (γ : Path) : Prop := In 0 l γ ∧ X γ = l

variable {W n l k : ℕ} [NeZero W] {β γ δ : Path} {a b : ℤ} {f : Path → ℝ} {g : ℕ → Path → ℝ} {P : Path → Prop}

theorem X_step (i γ) : X (i :: γ) ≤ X γ + 1 ∧ X γ ≤ X (i :: γ) + 1 := by fin_cases i <;> simp [add_assoc]

theorem wall_spec (γ) : 0 ≤ wall γ ∧ X γ ≤ wall γ ∧ 0 < cut γ ∧ (X γ < cut γ → wall γ ≤ cut γ) ∧
    (cut γ ≤ wall γ ∨ γ.length = 0 ∧ cut γ = 1 ∧ X γ = 0) := by
  induction γ with
  --> ⊢ 0 ≤ wall [] ∧ X [] ≤ wall [] ∧ 0 < cut [] ∧ (X [] < cut [] → wall [] ≤ cut []) ∧ (cut [] ≤ wall [] ∨ [].length = 0 ∧ cut [] = 1 ∧ X [] = 0)
  | nil => decide
  --> i : Fin 4;  γ : List (Fin 4)
  --> ih : 0 ≤ wall γ ∧ X γ ≤ wall γ ∧ 0 < cut γ ∧ (X γ < cut γ → wall γ ≤ cut γ) ∧ (cut γ ≤ wall γ ∨ γ.length = 0 ∧ cut γ = 1 ∧ X γ = 0)
  --> ⊢ 0 ≤ wall (i :: γ) ∧ X (i :: γ) ≤ wall (i :: γ) ∧ 0 < cut (i :: γ) ∧ (X (i :: γ) < cut (i :: γ) → wall (i :: γ) ≤ cut (i :: γ)) ∧ (cut (i :: γ) ≤ wall (i :: γ) ∨ (i :: γ).length = 0 ∧ cut (i :: γ) = 1 ∧ X (i :: γ) = 0)
  | cons i γ ih => have := X_step i γ; simp only [wall, cut]; /-> this : X (i :: γ) ≤ X γ + 1 ∧ X γ ≤ X (i :: γ) + 1  ⊢ (long) -/ omega

theorem In.wall_le (h : In 0 n γ) : -1 ≤ X γ ∧ wall γ ≤ n := by
  induction γ with
  --> h : In 0 ↑n []  ⊢ -1 ≤ X [] ∧ wall [] ≤ ↑n
  | nil => simp [wall]
  --> i : Fin 4;  γ : List (Fin 4);  ih : In 0 (↑n) γ → -1 ≤ X γ ∧ wall γ ≤ ↑n;  h : In 0 (↑n) (i :: γ)
  --> ⊢ -1 ≤ X (i :: γ) ∧ wall (i :: γ) ≤ ↑n
  | cons i γ ih => have := X_step i γ; have := h.1; have := ih h.2; rw [wall]; /-> this✝¹ : X (i :: γ) ≤ X γ + 1 ∧ X γ ≤ X (i :: γ) + 1;  this✝ : 0 ≤ X γ ∧ X γ < ↑n;  this : -1 ≤ X γ ∧ wall γ ≤ ↑n  ⊢ -1 ≤ X (i :: γ) ∧ max (wall γ) (X γ + 1) ≤ ↑n -/ omega

theorem in_iff_wall (h : k ≤ n) : In 0 k γ ↔ In 0 n γ ∧ wall γ ≤ k := by induction γ <;> simp [In, wall, *]; /-> head✝ : Fin 4;  tail✝ : List (Fin 4);  tail_ih✝ : In 0 (↑k) tail✝ ↔ In 0 (↑n) tail✝ ∧ wall tail✝ ≤ ↑k  ⊢ (0 ≤ X tail✝ ∧ X tail✝ < ↑k) ∧ In 0 (↑n) tail✝ ∧ wall tail✝ ≤ ↑k ↔ ((0 ≤ X tail✝ ∧ X tail✝ < ↑n) ∧ In 0 (↑n) tail✝) ∧ wall tail✝ ≤ ↑k ∧ X tail✝ < ↑k -/ grind

theorem wall_append (h : Bridge l β) (δ) : wall (δ ++ β) = wall δ + X β := by
  have := h.1.wall_le; have := h.2; have := (wall_spec β).2.1
  --> this✝¹ : -1 ≤ X β ∧ wall β ≤ ↑l;  this✝ : X β = ↑l;  this : X β ≤ wall β
  induction δ <;> simp [wall] <;> omega

theorem in_append : In a b (δ ++ γ) ↔ In (a - X γ) (b - X γ) δ ∧ In a b γ := by
  induction δ <;> simp [In, lt_sub_iff_add_lt, and_assoc, *]

theorem past_append {z : Cyl W} : z ∈ past W (δ ++ γ) ↔ z - pos W γ ∈ past W δ ∨ z ∈ past W γ := by
  induction δ <;> simp [past, sub_eq_iff_eq_add, or_assoc, *]

theorem cnt_append (z : Cyl W) (i : Fin 4) : cnt W (δ ++ γ) z i = cnt W γ z i + cnt W δ (z - pos W γ) i := by
  induction δ <;> simp [cnt, lane, sub_eq_iff_eq_add, add_assoc, *]

theorem In.cnt_eq {n} (h : In 0 n γ) (x : 0 ≤ X γ) {z : Cyl W} {i} (k : z.1 < 0 ∨ n ≤ z.1 ∨ (z + dir i).1 < 0) :
    cnt W γ z i = 0 := by
  by_contra c
  --> c : ¬cnt W γ z i = 0  ⊢ False
  have a := (in_iff W).1 h _ (mem_past c).1
  --> a : 0 ≤ z.1 ∧ z.1 < n
  obtain b | b := mem_insert.1 (mem_past c).2
  --> b : z + dir i = pos W γ
  exacts [by rw [b, pos_fst] at k; omega, by have := (in_iff W).1 h _ b; /-> b : z + dir i ∈ past W γ;  this : 0 ≤ (z + dir i).1 ∧ (z + dir i).1 < n -/ omega]

theorem wt_append (h : In 0 b δ) (k : In 0 (X γ) γ) : wt W (δ ++ γ) = wt W γ * wt W δ := by
  induction δ with
  --> h : In 0 b []  ⊢ wt W ([] ++ γ) = wt W γ * wt W []
  | nil => simp [wt]
  | cons i δ ih =>
    --> i : Fin 4;  δ : List (Fin 4);  ih : In 0 b δ → wt W (δ ++ γ) = wt W γ * wt W δ;  h : In 0 b (i :: δ)
    --> ⊢ wt W (i :: δ ++ γ) = wt W γ * wt W (i :: δ)
    have : pos W δ + pos W γ ∉ past W γ := fun c => by simpa [h.1.1.not_gt] using (in_iff W).1 k _ c
    simp [wt, ih h.2, prob, past_append, this, mul_assoc]

theorem cut_append (h : In 0 b δ) (x : 0 ≤ X δ) (e : cut β = X β) : cut (δ ++ β) = X β := by
  induction δ with
  --> h : In 0 b [];  x : 0 ≤ X []  ⊢ cut ([] ++ β) = X β
  | nil => exact e
  --> i : Fin 4;  δ : List (Fin 4);  ih : In 0 b δ → 0 ≤ X δ → cut (δ ++ β) = X β;  h : In 0 b (i :: δ)
  --> x : 0 ≤ X (i :: δ)  ⊢ cut (i :: δ ++ β) = X β
  | cons i δ ih => rw [List.cons_append, cut, ih h.2 h.1.1, ← List.cons_append, X_append]; /-> ⊢ (if X (i :: δ) + X β < X β then wall (i :: δ ++ β) else X β) = X β -/ omega

theorem exists_split (h : In 0 (l + k) γ) (e : cut γ = l) (x : l ≤ X γ) :
    ∃ β δ, δ ++ β = γ ∧ Bridge l β ∧ cut β = l ∧ In 0 k δ := by
  induction γ with
  --> h : In 0 (↑l + ↑k) [];  e : cut [] = ↑l;  x : ↑l ≤ X []
  --> ⊢ ∃ β δ, δ ++ β = [] ∧ Bridge l β ∧ cut β = ↑l ∧ In 0 (↑k) δ
  | nil => simp [← e, cut] at x
  | cons i γ ih =>
    --> i : Fin 4;  γ : List (Fin 4)
    --> ih : In 0 (↑l + ↑k) γ → cut γ = ↑l → ↑l ≤ X γ → ∃ β δ, δ ++ β = γ ∧ Bridge l β ∧ cut β = ↑l ∧ In 0 (↑k) δ
    --> h : In 0 (↑l + ↑k) (i :: γ);  e : cut (i :: γ) = ↑l;  x : ↑l ≤ X (i :: γ)
    --> ⊢ ∃ β δ, δ ++ β = i :: γ ∧ Bridge l β ∧ cut β = ↑l ∧ In 0 (↑k) δ
    have w := wall_spec γ; have s := X_step i γ
    --> w : 0 ≤ wall γ ∧ X γ ≤ wall γ ∧ 0 < cut γ ∧ (X γ < cut γ → wall γ ≤ cut γ) ∧ (cut γ ≤ wall γ ∨ γ.length = 0 ∧ cut γ = 1 ∧ X γ = 0)
    --> s : X (i :: γ) ≤ X γ + 1 ∧ X γ ≤ X (i :: γ) + 1
    have c : cut γ = l := by simp only [cut, wall] at e; /-> e : (if X (i :: γ) < cut γ then max (wall γ) (X γ + 1) else cut γ) = ↑l -/ omega
    by_cases y : l ≤ X γ
    --> y : ↑l ≤ X γ
    · obtain ⟨β, δ, rfl, a, b, c⟩ := ih h.2 c y
      --> γ β δ : Path
      --> ih : In 0 (↑l + ↑k) (δ ++ β) → cut (δ ++ β) = ↑l → ↑l ≤ X (δ ++ β) → ∃ β_1 δ_1, δ_1 ++ β_1 = δ ++ β ∧ Bridge l β_1 ∧ cut β_1 = ↑l ∧ In 0 (↑k) δ_1
      --> h : In 0 (↑l + ↑k) (i :: (δ ++ β));  e : cut (i :: (δ ++ β)) = ↑l;  x : ↑l ≤ X (i :: (δ ++ β))
      --> w : 0 ≤ wall (δ ++ β) ∧ X (δ ++ β) ≤ wall (δ ++ β) ∧ 0 < cut (δ ++ β) ∧ (X (δ ++ β) < cut (δ ++ β) → wall (δ ++ β) ≤ cut (δ ++ β)) ∧ (cut (δ ++ β) ≤ wall (δ ++ β) ∨ List.length (δ ++ β) = 0 ∧ cut (δ ++ β) = 1 ∧ X (δ ++ β) = 0)
      --> s : X (i :: (δ ++ β)) ≤ X (δ ++ β) + 1 ∧ X (δ ++ β) ≤ X (i :: (δ ++ β)) + 1;  c✝ : cut (δ ++ β) = ↑l
      --> y : ↑l ≤ X (δ ++ β);  a : Bridge l β;  b : cut β = ↑l;  c : In 0 (↑k) δ
      --> ⊢ ∃ β_1 δ_1, δ_1 ++ β_1 = i :: (δ ++ β) ∧ Bridge l β_1 ∧ cut β_1 = ↑l ∧ In 0 (↑k) δ_1
      exact ⟨β, i :: δ, rfl, a, b, by have := h.1; rw [X_append, a.2] at this y; omega, c⟩
    --> y : ¬↑l ≤ X γ
    · exact ⟨i :: γ, [], rfl, ⟨(in_iff_wall (l.le_add_right k)).2 ⟨h, by rw [wall]; omega⟩, by omega⟩, e, trivial⟩

theorem summable_strip (C : ℝ) (h : ∀ γ, In 0 n γ → |f γ| ≤ C) (e : ∀ γ, ¬In 0 n γ → f γ = 0) :
    Summable fun γ => wt W γ * f γ := by
  classical
  have p (γ) : (0 : ℝ) ≤ if In 0 n γ then 5 * (n - X γ : ℝ) else 0 := by
    split_ifs with c <;> simp; /-> c : In 0 (↑n) γ  ⊢ ↑(X γ) ≤ ↑n -/ exact_mod_cast (wall_spec γ).2.1.trans c.wall_le.2
  refine ((summable_reward (W := W) (r := fun γ => if In 0 n γ then 1 else 0)
    (V := fun γ => (if In 0 n γ then 1 else 0) + if In 0 n γ then 5 * (n - X γ : ℝ) else 0) (fun _ => by positivity)
    (fun γ => add_nonneg (by positivity) (p γ)) fun γ => ?_).mul_right C).of_norm_bounded fun γ => ?_
  --> γ : Path
  --> ⊢ (if In 0 (↑n) γ then 1 else 0) + next W (fun γ => (if In 0 (↑n) γ then 1 else 0) + if In 0 (↑n) γ then 5 * (↑n - ↑(X γ)) else 0) γ ≤ (if In 0 (↑n) γ then 1 else 0) + if In 0 (↑n) γ then 5 * (↑n - ↑(X γ)) else 0
  · by_cases c : In 0 n (0 :: γ) <;> simp only [In] at c <;> simp [next, In, c, p]
    --> c : (0 ≤ X γ ∧ X γ < ↑n) ∧ In 0 (↑n) γ
    --> ⊢ ∑ x, prob (past W γ) (pos W γ) x * (1 + 5 * (↑n - (↑(X γ) + ↑(![1, -1, 0, 0] x)))) ≤ 5 * (↑n - ↑(X γ))
    by_cases p : pos W γ ∈ past W γ <;> [rw [sum_old p]; rw [sum_new p]] <;> norm_num [Matrix.cons_val_two, Matrix.cons_val_three] <;> linarith
  --> γ : Path  ⊢ ‖wt W γ * f γ‖ ≤ (wt W γ * if In 0 (↑n) γ then 1 else 0) * C
  · by_cases c : In 0 n γ <;> simp [c, e, abs_of_nonneg, wt_nonneg, mul_le_mul_of_nonneg_left, h]

def Bdd (f : Path → ℝ) : Prop := ∀ γ, |f γ| ≤ 3

theorem Bdd.one : Bdd fun _ => 1 := by simp [Bdd]

theorem Bdd.ite (h : Bdd f) (P : Path → Prop) {_ : DecidablePred P} : Bdd fun γ => if P γ then f γ else 0 :=
  fun γ => by by_cases c : P γ <;> simp [c, h γ]

theorem sw_nonneg : 0 ≤ sw W n γ := by have := wt_nonneg W γ; unfold sw; /-> this : 0 ≤ wt W γ  ⊢ 0 ≤ if In 0 (↑n) γ ∧ 0 ≤ X γ then wt W γ else 0 -/ positivity

open Classical in
theorem Bdd.hasSum (h : Bdd f) (W n) [NeZero W] : HasSum (fun γ => sw W n γ * f γ) (tot W n f) :=
  ((summable_strip (W := W) (n := n) 3 (fun γ _ => h.ite (fun γ => In 0 n γ ∧ 0 ≤ X γ) γ) (f := fun γ =>
    if In 0 n γ ∧ 0 ≤ X γ then f γ else 0) (by simp +contextual)).congr (by simp [sw])).hasSum

/-- Optional stopping. -/
theorem Bdd.tot_le (b : Bdd f) (V : Path → ℝ) (C : ℤ → ℤ → ℤ → ℝ) (tame : ∀ γ, |V γ| ≤ C (X γ) (wall γ) (cut γ))
    (live : ∀ γ, 0 ≤ X γ → X γ < n → f γ + next W V γ ≤ V γ) (left : ∀ γ, X γ = -1 → 0 ≤ V γ)
    (right : ∀ γ, X γ = n → wall γ = n → f γ ≤ V γ) : tot W n f ≤ V [] := by
  classical
  obtain ⟨D, hD⟩ := ((Set.finite_Icc (α := ℤ × ℤ × ℤ) (-1, 0, 0) (n, n, n + 1)).image fun x => C x.1 x.2.1 x.2.2).bddAbove
  --> D : ℝ;  hD : D ∈ upperBounds ((fun x => C x.1 x.2.1 x.2.2) '' Set.Icc (-1, 0, 0) (↑n, ↑n, ↑n + 1))
  refine (hasSum_le (fun γ => ?_) (b.hasSum W n) (hasSum_next (W := W) (V := fun γ => if In 0 n γ then V γ else 0)
    (summable_strip D (fun γ c => ?_) fun _ c => if_neg c))).trans_eq (if_pos trivial) <;> have w := wall_spec γ
  swap; /-> γ : Path;  c : In 0 (↑n) γ;  w : 0 ≤ wall γ ∧ X γ ≤ wall γ ∧ 0 < cut γ ∧ (X γ < cut γ → wall γ ≤ cut γ) ∧ (cut γ ≤ wall γ ∨ List.length γ = 0 ∧ cut γ = 1 ∧ X γ = 0)  ⊢ |if In 0 (↑n) γ then V γ else 0| ≤ D -/ · rw [if_pos c]; /-> ⊢ |V γ| ≤ D -/ exact (tame γ).trans (hD ⟨(X γ, wall γ, cut γ), by have := c.wall_le; simp; omega, rfl⟩)
  --> γ : Path
  --> w : 0 ≤ wall γ ∧ X γ ≤ wall γ ∧ 0 < cut γ ∧ (X γ < cut γ → wall γ ≤ cut γ) ∧ (cut γ ≤ wall γ ∨ List.length γ = 0 ∧ cut γ = 1 ∧ X γ = 0)
  --> ⊢ sw W n γ * f γ ≤ wt W γ * ((if In 0 (↑n) γ then V γ else 0) - next W (fun γ => if In 0 (↑n) γ then V γ else 0) γ)
  rw [sw, ite_zero_mul, ← mul_ite_zero]
  --> ⊢ (wt W γ * if In 0 (↑n) γ ∧ 0 ≤ X γ then f γ else 0) ≤ …
  refine mul_le_mul_of_nonneg_left ?_ (wt_nonneg ..)
  --> ⊢ (if In 0 (↑n) γ ∧ 0 ≤ X γ then f γ else 0) ≤ (if In 0 (↑n) γ then V γ else 0) - …
  by_cases c : In 0 n γ
  swap; /-> c : ¬In 0 (↑n) γ -/ · simp [c, next, In]
  --> c : In 0 (↑n) γ
  have := c.wall_le
  --> this : -1 ≤ X γ ∧ wall γ ≤ ↑n
  obtain e | e | e : X γ = n ∨ X γ = -1 ∨ 0 ≤ X γ ∧ X γ < n := by omega
  · simpa [c, e, next, In] using right γ e (by omega)
  · simpa [c, e, next, In] using left γ e
  · simpa [c, e, next, In, le_sub_iff_add_le] using live γ e.1 e.2

def early (f : Path → ℝ) (γ : Path) : ℝ := if X γ < cut γ then f γ else 0

def irr (W : ℕ) [NeZero W] (P : Path → Prop) (l : ℕ) : ℝ := tot W l (cross (fun β => cut β = l ∧ P β) l)

theorem Bdd.early (h : Bdd f) : Bdd (early f) := h.ite _

theorem Bdd.cross (P n) : Bdd (cross P n) := Bdd.one.ite _

theorem tot_early (h : ∀ γ, In 0 n γ → X γ < wall γ → f γ = 0) : tot W n (early f) = f [] := by
  rw [tot, tsum_eq_single [] fun γ k => ?_] <;> simp [sw, early, In, cut, wt]
  --> γ : List (Fin 4);  k : γ ≠ []  ⊢ X γ < cut γ → In 0 (↑n) γ → 0 ≤ X γ → wt W γ = 0 ∨ f γ = 0
  exact fun a b _ => .inr (h γ b (by have := wall_spec γ; have := List.length_pos_iff.2 k; /-> a : X γ < cut γ;  b : In 0 (↑n) γ;  x✝ : 0 ≤ X γ;  this✝ : 0 ≤ wall γ ∧ X γ ≤ wall γ ∧ 0 < cut γ ∧ (X γ < cut γ → wall γ ≤ cut γ) ∧ (cut γ ≤ wall γ ∨ γ.length = 0 ∧ cut γ = 1 ∧ X γ = 0);  this : 0 < γ.length  ⊢ X γ < wall γ -/ omega))

open Classical in
theorem renew_le (b : ∀ n, Bdd (g n)) (b' : Bdd f) (h : ∀ (l k : ℕ) β δ, Bridge l β → In 0 k δ → 0 ≤ X δ → n = l + k →
    cut (δ ++ β) = l → (if P β then g k δ else 0) ≤ f (δ ++ β)) :
    tot W n (early f) + ∑ p ∈ antidiagonal n, irr W P p.1 * tot W p.2 (g p.2) ≤ tot W n f := by
  have s (l : ℕ) := Bdd.hasSum (f := fun γ => if cut γ = l ∧ l ≤ X γ then f γ else 0) (b'.ite _) W n
  --> s : ∀ (l : ℕ), HasSum (fun γ => sw W n γ * if cut γ = ↑l ∧ ↑l ≤ X γ then f γ else 0) (tot W n fun γ => if cut γ = ↑l ∧ ↑l ≤ X γ then f γ else 0)
  refine le_trans (add_le_add le_rfl (sum_le_sum fun (l, k) e => ?_)) (hasSum_le (fun γ => ?_)
    ((b'.early.hasSum W n).add (hasSum_sum fun p _ => s p.1)) (b'.hasSum W n))
  swap
  --> γ : Path
  --> ⊢ (sw W n γ * early f γ + ∑ i ∈ HasAntidiagonal.antidiagonal n, sw W n γ * if cut γ = ↑i.1 ∧ ↑i.1 ≤ X γ then f γ else 0) ≤ sw W n γ * f γ
  · by_cases c : In 0 n γ
    swap; · simp [sw, c]
    --> c : In 0 (↑n) γ
    have := wall_spec γ; have := c.wall_le
    --> this✝ : 0 ≤ wall γ ∧ X γ ≤ wall γ ∧ 0 < cut γ ∧ (X γ < cut γ → wall γ ≤ cut γ) ∧ (cut γ ≤ wall γ ∨ List.length γ = 0 ∧ cut γ = 1 ∧ X γ = 0)
    --> this : -1 ≤ X γ ∧ wall γ ≤ ↑n
    rw [Nat.sum_antidiagonal_eq_sum_range_succ_mk, sum_eq_single (cut γ).toNat (by simp; omega) (by simp; omega), early]
    --> ⊢ ((sw W n γ * if X γ < cut γ then f γ else 0) + sw W n γ * if cut γ = ↑((cut γ).toNat, n - (cut γ).toNat).1 ∧ ↑((cut γ).toNat, n - (cut γ).toNat).1 ≤ X γ then f γ else 0) ≤ sw W n γ * f γ
    split_ifs <;> simp <;> omega
  --> x✝ : ℕ × ℕ;  l k : ℕ;  e : (l, k) ∈ HasAntidiagonal.antidiagonal n
  --> ⊢ irr W P (l, k).1 * tot W (l, k).2 (g (l, k).2) ≤ tot W n fun γ => if cut γ = ↑(l, k).1 ∧ ↑(l, k).1 ≤ X γ then f γ else 0
  obtain rfl : l + k = n := HasAntidiagonal.mem_antidiagonal.1 e
  --> ⊢ … ≤ tot W (l + k) …
  have u := (Bdd.cross (fun β => cut β = l ∧ P β) l).hasSum W l
  --> u : HasSum (fun γ => sw W l γ * cross (fun β => cut β = ↑l ∧ P β) l γ) (tot W l (cross (fun β => cut β = ↑l ∧ P β) l))
  have v := (b k).hasSum W k
  --> v : HasSum (fun γ => sw W k γ * g k γ) (tot W k (g k))
  have m := summable_mul_of_summable_norm u.summable.norm v.summable.norm
  --> m : Summable fun x => sw W l x.1 * cross (fun β => cut β = ↑l ∧ P β) l x.1 * (sw W k x.2 * g k x.2)
  replace m := u.mul v m
  --> m : HasSum (fun x => …) (tot W l (cross (fun β => cut β = ↑l ∧ P β) l) * tot W k (g k))
  let t := {p : Path × Path | Bridge l p.1 ∧ cut p.1 = l ∧ In 0 k p.2 ∧ 0 ≤ X p.2}
  refine hasSum_le_inj (fun p : t => p.1.2 ++ p.1.1) ?_ (fun γ c => ?_) ?_
    ((hasSum_subtype_iff_of_support_subset (s := t) (by simp +contextual [sw, cross, t, Bridge, Set.subset_def])).2 m) (s l)
  --> ⊢ Injective fun p => (↑p).2 ++ (↑p).1
  · have nil {ε β} (a : Bridge l (ε ++ β)) (b : Bridge l β) : ε = [] := by
      induction ε using List.reverseRecOn
      --> a : Bridge l ([] ++ β)  ⊢ [] = []
      exacts [rfl, by simpa [in_append, In, b.2] using a.1]
    rintro ⟨⟨β, δ⟩, a, b⟩ ⟨⟨β', δ'⟩, c, d⟩ e
    --> β δ : Path;  a : Bridge l (β, δ).1;  b : cut (β, δ).1 = ↑l ∧ In 0 ↑k (β, δ).2 ∧ 0 ≤ X (β, δ).2
    --> β' δ' : Path;  c : Bridge l (β', δ').1
    --> d : cut (β', δ').1 = ↑l ∧ In 0 ↑k (β', δ').2 ∧ 0 ≤ X (β', δ').2
    --> e : (fun p => (↑p).2 ++ (↑p).1) ⟨(β, δ), ⋯⟩ = (fun p => (↑p).2 ++ (↑p).1) ⟨(β', δ'), ⋯⟩
    --> ⊢ ⟨(β, δ), ⋯⟩ = ⟨(β', δ'), ⋯⟩
    dsimp only at e a c
    --> a : Bridge l β;  c : Bridge l β';  e : δ ++ β = δ' ++ β'
    obtain ⟨ε, rfl, rfl⟩ | ⟨ε, rfl, rfl⟩ := List.append_eq_append_iff.1 e
    --> ε : List (Fin 4);  d : cut (β', δ ++ ε).1 = ↑l ∧ In 0 ↑k (β', δ ++ ε).2 ∧ 0 ≤ X (β', δ ++ ε).2
    --> a : Bridge l (ε ++ β');  b : cut (ε ++ β', δ).1 = ↑l ∧ In 0 ↑k (ε ++ β', δ).2 ∧ 0 ≤ X (ε ++ β', δ).2
    --> e : δ ++ (ε ++ β') = δ ++ ε ++ β'  ⊢ ⟨(ε ++ β', δ), ⋯⟩ = ⟨(β', δ ++ ε), ⋯⟩
    exacts [by simp [nil a c], by simp [nil c a]]
  --> γ : Path;  c : γ ∉ Set.range fun p => (↑p).2 ++ (↑p).1
  --> ⊢ 0 ≤ sw W (l + k) γ * if cut γ = ↑l ∧ ↑l ≤ X γ then f γ else 0
  · rw [sw, ite_zero_mul_ite_zero]
    --> ⊢ 0 ≤ if (In 0 (↑(l + k)) γ ∧ 0 ≤ X γ) ∧ cut γ = ↑l ∧ ↑l ≤ X γ then wt W γ * f γ else 0
    refine (if_neg fun ⟨a, e, x⟩ => c ?_).ge
    --> x✝ : (In 0 (↑(l + k)) γ ∧ 0 ≤ X γ) ∧ cut γ = ↑l ∧ ↑l ≤ X γ;  a : In 0 (↑(l + k)) γ ∧ 0 ≤ X γ
    --> e : cut γ = ↑l;  x : ↑l ≤ X γ  ⊢ γ ∈ Set.range fun p => (↑p).2 ++ (↑p).1
    obtain ⟨β, δ, rfl, a, b, d⟩ := exists_split a.1 e x
    --> β δ : Path;  c : δ ++ β ∉ Set.range fun p => (↑p).2 ++ (↑p).1
    --> x✝ : (In 0 (↑(l + k)) (δ ++ β) ∧ 0 ≤ X (δ ++ β)) ∧ cut (δ ++ β) = ↑l ∧ ↑l ≤ X (δ ++ β)
    --> a✝ : In 0 (↑(l + k)) (δ ++ β) ∧ 0 ≤ X (δ ++ β);  e : cut (δ ++ β) = ↑l;  x : ↑l ≤ X (δ ++ β)
    --> a : Bridge l β;  b : cut β = ↑l;  d : In 0 (↑k) δ  ⊢ δ ++ β ∈ Set.range fun p => (↑p).2 ++ (↑p).1
    exact ⟨⟨(β, δ), a, b, d, by simpa [a.2] using x⟩, rfl⟩
  --> ⊢ ∀ (i : ↑t), ((fun x => sw W l x.1 * cross (fun β => cut β = ↑l ∧ P β) l x.1 * (sw W k x.2 * g k x.2)) ∘ Subtype.val) i ≤ sw W (l + k) ((↑i).2 ++ (↑i).1) * if cut ((↑i).2 ++ (↑i).1) = ↑l ∧ ↑l ≤ X ((↑i).2 ++ (↑i).1) then f ((↑i).2 ++ (↑i).1) else 0
  rintro ⟨⟨β, δ⟩, a, c, d, e⟩
  --> β δ : Path;  a : Bridge l (β, δ).1;  c : cut (β, δ).1 = ↑l;  d : In 0 ↑k (β, δ).2;  e : 0 ≤ X (β, δ).2
  --> ⊢ … ⟨(β, δ), ⋯⟩ ≤ sw W (l + k) ((↑⟨(β, δ), ⋯⟩).2 ++ (↑⟨(β, δ), ⋯⟩).1) * if cut ((↑⟨(β, δ), ⋯⟩).2 ++ (↑⟨(β, δ), ⋯⟩).1) = ↑l ∧ ↑l ≤ X ((↑⟨(β, δ), ⋯⟩).2 ++ (↑⟨(β, δ), ⋯⟩).1) then f ((↑⟨(β, δ), ⋯⟩).2 ++ (↑⟨(β, δ), ⋯⟩).1) else 0
  dsimp only at a c d e
  --> a : Bridge l β;  c : cut β = ↑l;  d : In 0 (↑k) δ;  e : 0 ≤ X δ
  simpa [sw, cross, a.1, a.2, c, d, e, cut_append d, in_append, add_nonneg, wt_append d (a.2 ▸ a.1), mul_assoc,
    show In 0 (l + k) β from ((in_iff_wall (l.le_add_right k)).1 a.1).1,
    show In (-l) k δ from (in_iff 1).2 fun z h => by have := (in_iff 1).1 d z h; omega] using
    mul_le_mul_of_nonneg_left (h l k β δ a d e rfl ((cut_append d e (c.trans a.2.symm)).trans a.2)) (wt_nonneg W (δ ++ β))

open Classical in
theorem renew_eq (b : ∀ n, Bdd (g n)) (b' : Bdd f) (h : ∀ (l k : ℕ) β δ, Bridge l β → In 0 k δ → 0 ≤ X δ → n = l + k →
    cut (δ ++ β) = l → f (δ ++ β) = if P β then g k δ else 0) :
    tot W n f = tot W n (early f) + ∑ p ∈ antidiagonal n, irr W P p.1 * tot W p.2 (g p.2) := by
  have := renew_le (W := W) (n := n) (P := P) (g := (-g · ·)) (f := (-f ·)) (by simpa [Bdd] using b) (by simpa [Bdd] using b')
    fun _ _ _ _ a b c d e => by simp [h _ _ _ _ a b c d e, neg_ite]
  --> this : (tot W n (early fun x => -f x) + ∑ p ∈ HasAntidiagonal.antidiagonal n, irr W P p.1 * tot W p.2 fun x2 => -g p.2 x2) ≤ tot W n fun x => -f x
  simp [tot, show ∀ γ, early (-f ·) γ = -early f γ by simp [early, neg_ite], tsum_neg, add_comm] at this
  --> this : ∑' (b : Path), sw W n b * f b ≤ ∑' (b : Path), sw W n b * early f b + ∑ x ∈ HasAntidiagonal.antidiagonal n, irr W P x.1 * ∑' (b : Path), sw W x.2 b * g x.2 b
  exact le_antisymm this (renew_le b b' fun _ _ _ _ a b c d e => (h _ _ _ _ a b c d e).ge)

open Classical in
theorem renews (b : ∀ n, Bdd (g n))
    (h : ∀ (l k : ℕ) β δ, Bridge l β → In 0 k δ → 0 ≤ X δ → g (l + k) (δ ++ β) = if P β then g k δ else 0) :
    Renews (irr W P) (fun n => tot W n (early (g n))) fun n => tot W n (g n) := fun n =>
  renew_eq b (b n) (by simp +contextual [h])

structure Mult (P : Path → Prop) : Prop where
  nil : P []
  mul : ∀ {l k : ℕ} {β δ}, Bridge l β → In 0 k δ → 0 ≤ X δ → (P (δ ++ β) ↔ P β ∧ P δ)

theorem Mult.renews (m : Mult P) : Renews (irr W P) (if · = 0 then 1 else 0) fun n => tot W n (cross P n) := by
  convert Walk.renews (W := W) (P := P) (.cross P) fun l k β δ a b c => ?_ with n
  --> n : ℕ  ⊢ (if n = 0 then 1 else 0) = tot W n (early (cross P n))
  · rw [tot_early (n := n) (f := cross P n) fun γ a b => if_neg (by have := a.wall_le; omega)]; /-> ⊢ (if n = 0 then 1 else 0) = cross P n [] -/ simp [cross, m.nil, eq_comm]
  --> l k : ℕ;  β δ : Path;  a : Bridge l β;  b : In 0 (↑k) δ;  c : 0 ≤ X δ
  --> ⊢ cross P (l + k) (δ ++ β) = if P β then cross P k δ else 0
  · classical by_cases p : P β <;> simp [cross, m.mul a b c, a.2, add_comm, p]

theorem Mult.renews_thin (m : Mult P) :
    Renews (irr W P) (fun n => irr W (Ends W P (n + 1)) (n + 1)) fun n => tot W (n + 1) (cross (Ends W P (n + 1)) (n + 1)) := fun n => by
  --> ⊢ (fun n => tot W (n + 1) (cross (Ends W P (n + 1)) (n + 1))) n = (fun n => irr W (Ends W P (n + 1)) (n + 1)) n + ∑ p ∈ HasAntidiagonal.antidiagonal n, irr W P p.1 * (fun n => tot W (n + 1) (cross (Ends W P (n + 1)) (n + 1))) p.2
  have b := Bdd.cross (fun γ => cut γ ≠ ↑(n + 1) ∧ Ends W P (n + 1) γ) (n + 1)
  --> b : Bdd (cross (fun γ => cut γ ≠ ↑(n + 1) ∧ Ends W P (n + 1) γ) (n + 1))
  refine ((((Bdd.cross (fun γ => cut γ = ↑(n + 1) ∧ Ends W P (n + 1) γ) (n + 1)).hasSum W (n + 1)).add (b.hasSum W (n + 1))).congr_fun
    fun γ => by unfold cross; grind only).tsum_eq.trans (congrArg _ ?_)
  --> ⊢ tot W (n + 1) (cross (fun γ => cut γ ≠ ↑(n + 1) ∧ Ends W P (n + 1) γ) (n + 1)) = …
  rw [renew_eq (P := P) (fun k => .cross (fun δ => k ≠ 0 ∧ Ends W P k δ) k) b fun l k β δ a b c d e => ?_,
    tot_early (f := cross _ _) fun γ a b => if_neg (by have := a.wall_le; omega), Nat.sum_antidiagonal_succ']
  --> ⊢ cross … (n + 1) [] + (irr W P (n + 1, 0).1 * tot W (n + 1, 0).2 (cross (fun δ => (n + 1, 0).2 ≠ 0 ∧ Ends W P (n + 1, 0).2 δ) (n + 1, 0).2) + ∑ p ∈ HasAntidiagonal.antidiagonal n, irr W P (p.1, p.2 + 1).1 * tot W (p.1, p.2 + 1).2 (cross (fun δ => (p.1, p.2 + 1).2 ≠ 0 ∧ Ends W P (p.1, p.2 + 1).2 δ) (p.1, p.2 + 1).2)) = …
  · simp [tot.eq_1 W 0, cross, (Nat.cast_add_one_ne_zero n).symm]
  --> l k : ℕ;  β δ : Path;  a : Bridge l β;  b : In 0 (↑k) δ;  c : 0 ≤ X δ;  d : n + 1 = l + k
  --> e : cut (δ ++ β) = ↑l
  --> ⊢ cross … (n + 1) (δ ++ β) = if P β then cross (fun δ => k ≠ 0 ∧ Ends W P k δ) k δ else 0
  classical
  refine .trans (@if_congr _ _ _ (_) (_) _ _ _ _ ?_ rfl rfl) (@ite_and _ _ _ _ _ _ (_))
  --> ⊢ X (δ ++ β) = ↑(n + 1) ∧ … (δ ++ β) ↔ P β ∧ X δ = ↑k ∧ (fun δ => k ≠ 0 ∧ Ends W P k δ) δ
  simp only [Ends, d, e, m.mul a b c, X_append, a.2]
  --> ⊢ X δ + ↑l = ↑(l + k) ∧ ↑l ≠ ↑(l + k) ∧ (P β ∧ P δ) ∧ Thin (fun x => x + 1 = ↑(l + k)) (cnt W (δ ++ β)) ↔ P β ∧ X δ = ↑k ∧ k ≠ 0 ∧ P δ ∧ Thin (fun x => x + 1 = ↑k) (cnt W δ)
  suffices k ≠ 0 → (Thin (· + 1 = ↑(l + k)) (cnt W (δ ++ β)) ↔ Thin (· + 1 = k) (cnt W δ)) by
    --> this : k ≠ 0 → (Thin (fun x => x + 1 = ↑(l + k)) (cnt W (δ ++ β)) ↔ Thin (fun x => x + 1 = ↑k) (cnt W δ))
    by_cases z : k = 0 <;> [simp [z]; (rw [this z]; /-> z : ¬k = 0  ⊢ X δ + ↑l = ↑(l + k) ∧ ↑l ≠ ↑(l + k) ∧ (P β ∧ P δ) ∧ … ↔ P β ∧ X δ = ↑k ∧ k ≠ 0 ∧ P δ ∧ Thin (fun x => x + 1 = ↑k) (cnt W δ) -/ simp [z, add_comm, and_assoc, and_left_comm])]
  refine fun h => (Equiv.subRight (pos W β)).forall_congr fun z => imp_congr_ctx (by simp [a.2]; omega) fun e => ?_
  --> h : k ≠ 0;  z : Cyl W;  e : (fun x => x + 1 = ↑k) ((Equiv.subRight (pos W β)) z).1
  --> ⊢ cnt W (δ ++ β) z 0 ≤ 1 ∧ cnt W (δ ++ β) z 1 ≤ 1 ∧ cnt W (δ ++ β) z 2 = 0 ∧ cnt W (δ ++ β) z 3 = 0 ↔ cnt W δ ((Equiv.subRight (pos W β)) z) 0 ≤ 1 ∧ cnt W δ ((Equiv.subRight (pos W β)) z) 1 ≤ 1 ∧ cnt W δ ((Equiv.subRight (pos W β)) z) 2 = 0 ∧ cnt W δ ((Equiv.subRight (pos W β)) z) 3 = 0
  simp [cnt_append, a.1.cnt_eq (z := z) (by simp [a.2]) (.inr (.inl (by simp [a.2] at e; /-> e : z.1 - ↑l + 1 = ↑k  ⊢ ↑l ≤ z.1 -/ omega)))]

end
end Walk
end

section -- Walk.Pole
/-! The renewal equations for crossings and rewards, when a rare set of paths is left out. -/

namespace Walk
open Finset Wrap Net
open scoped Classical
noncomputable section

variable {W n m L : ℕ} [NeZero W] {β γ δ : Path} {f : Path → ℝ} {P : Path → Prop} {d s e ρ v0 : ℝ}
  {h : Finset (Cyl W) → Cyl W → ℝ}

theorem next_eq (V γ) : next W V γ = (3 * V (0 :: γ) + V (1 :: γ) + 2 * V (2 :: γ) + 4 * V (3 :: γ) +
    3 * fresh (past W γ) (pos W γ) * (V (0 :: γ) - V (3 :: γ))) / 10 := by
  rw [next, fresh]; /-> ⊢ ∑ i, prob (past W γ) (pos W γ) i * V (i :: γ) = (… + (3 * if pos W γ ∈ past W γ then 0 else 1) * (V (0 :: γ) - V (3 :: γ))) / 10 -/ split_ifs with c <;> [rw [sum_old c]; rw [sum_new c]] <;> ring

theorem fresh_cases (W γ) [NeZero W] : fresh (past W γ) (pos W γ) = 0 ∨ fresh (past W γ) (pos W γ) = 1 := ite_eq_or_eq ..

def pot (γ : Path) : ℝ := 1.3 ^ wall (0 :: γ) * 2 ^ min 0 (cut γ - 1 - X γ) * (195 + 5 * ↑(wall (0 :: γ) - X γ))

theorem pot_nonneg (γ) : 0 ≤ pot γ := by
  have : 0 ≤ wall (0 :: γ) - X γ := by rw [wall]; /-> ⊢ 0 ≤ max (wall γ) (X γ + 1) - X γ -/ omega
  unfold pot; /-> ⊢ 0 ≤ 1.3 ^ wall (0 :: γ) * 2 ^ min 0 (cut γ - 1 - X γ) * (195 + 5 * ↑(wall (0 :: γ) - X γ)) -/ positivity

theorem next_pot (W γ) [NeZero W] : early (fun γ => 1.3 ^ wall (0 :: γ)) γ + next W pot γ ≤ pot γ := by
  obtain ⟨t, ht⟩ : ∃ t, ∀ i, wall (i :: γ) = t := ⟨wall (0 :: γ), fun _ => rfl⟩
  have w : X γ < t ∧ (X γ < cut γ → cut γ = t) := by have := wall_spec γ; rw [← ht 0, wall]; /-> this : 0 ≤ wall γ ∧ X γ ≤ wall γ ∧ 0 < cut γ ∧ (X γ < cut γ → wall γ ≤ cut γ) ∧ (cut γ ≤ wall γ ∨ List.length γ = 0 ∧ cut γ = 1 ∧ X γ = 0)  ⊢ X γ < max (wall γ) (X γ + 1) ∧ (X γ < cut γ → cut γ = max (wall γ) (X γ + 1)) -/ omega
  have e (i) (a b : ℤ) (h : max t (X (i :: γ) + 1) = t + a ∧ min 0 (cut (i :: γ) - 1 - X (i :: γ)) = min 0 (cut γ - 1 - X γ) + b) :
      pot (i :: γ) = 1.3 ^ t * 2 ^ min 0 (cut γ - 1 - X γ) * (1.3 ^ a * 2 ^ b * (195 + 5 * ↑(t + a - X (i :: γ)))) := by
    rw [pot, wall, ht, h.1, h.2, zpow_add₀, zpow_add₀] <;> [ring; simp; norm_num]
  rw [next_eq, e 0 (if X γ + 1 = t then 1 else 0) (if X γ + 1 < cut γ then 0 else -1), e 1 0 (if X γ < cut γ then 0 else 1),
    e 2 0 0, e 3 0 0] <;> try (simp [cut, ht]; omega)
  rw [early, pot, ht]
  obtain ⟨p, p0, hp⟩ : ∃ p : ℝ, 0 ≤ p ∧ 1.3 ^ t * 2 ^ min 0 (cut γ - 1 - X γ) = p := ⟨_, by positivity, rfl⟩
  have q : 0 ≤ p * (t - (X γ + 1)) := mul_nonneg p0 (sub_nonneg.2 (mod_cast w.1))
  rw [hp, if_ctx_congr .rfl (fun c => show (1.3 : ℝ) ^ t = p by rw [← hp, min_eq_left (by omega)]; simp) fun _ => rfl]
  split_ifs with a b c <;> first | omega |
    (subst_vars; rcases fresh_cases W γ with k | k <;> simp [k] at p0 q ⊢ <;> linarith)

theorem Bdd.tail (b : Bdd f) (h : n ≤ m) : |tot W m (Walk.early f) - tot W n (Walk.early f)| ≤ 600 / 1.3 ^ n := by
  have c : Bdd fun γ => if n < wall γ then 1 else 0 := Bdd.one.ite _
  have p := pot_nonneg
  --> p : ∀ (γ : Path), 0 ≤ pot γ
  have k := c.early.tot_le (W := W) (n := m) (pot · / 1.3 ^ (n + 1))
    (fun x w c => |1.3 ^ max w (x + 1) * 2 ^ min 0 (c - 1 - x) * (195 + 5 * ↑(max w (x + 1) - x)) / 1.3 ^ (n + 1)|)
    (fun _ => le_rfl) (fun γ _ _ => ?_) (fun γ _ => by positivity [p γ]) fun γ _ _ => by
      --> γ : Path;  x✝¹ : X γ = ↑m;  x✝ : wall γ = ↑m
      --> ⊢ Walk.early (fun γ => if ↑n < wall γ then 1 else 0) γ ≤ pot γ / 1.3 ^ (n + 1)
      rw [Walk.early, ← ite_and, if_neg (by have := wall_spec γ; omega)]; /-> ⊢ 0 ≤ pot γ / 1.3 ^ (n + 1) -/ positivity [p γ]
  --> k : tot W m (Walk.early fun γ => if ↑n < wall γ then 1 else 0) ≤ pot [] / 1.3 ^ (n + 1)
  · refine (((b.early.hasSum W m).sub (b.early.hasSum W n)).norm_le_of_bounded ((c.early.hasSum W m).mul_right 3)
      fun γ => ?_).trans (by grw [k]; simp [pot, wall, cut, pow_succ]; field_simp; /-> ⊢ (195 + 5) * 3 ≤ 600 -/ norm_num)
    --> γ : Path
    --> ⊢ ‖sw W m γ * Walk.early f γ - sw W n γ * Walk.early f γ‖ ≤ sw W m γ * Walk.early (fun γ => if ↑n < wall γ then 1 else 0) γ * 3
    have := wt_nonneg W γ
    --> this : 0 ≤ wt W γ
    simp only [sw, Walk.early, in_iff_wall h, ite_and]
    --> ⊢ ‖((if In 0 (↑m) γ then if 0 ≤ X γ then wt W γ else 0 else 0) * if X γ < cut γ then f γ else 0) - (if In 0 (↑m) γ then if wall γ ≤ ↑n then if 0 ≤ X γ then wt W γ else 0 else 0 else 0) * if X γ < cut γ then f γ else 0‖ ≤ ((if In 0 (↑m) γ then if 0 ≤ X γ then wt W γ else 0 else 0) * if X γ < cut γ then if ↑n < wall γ then 1 else 0 else 0) * 3
    split_ifs <;> first | omega | simp [abs_of_nonneg, this, mul_le_mul_of_nonneg_left, b γ]
  --> γ : Path;  x✝¹ : 0 ≤ X γ;  x✝ : X γ < ↑m
  --> ⊢ Walk.early (fun γ => if ↑n < wall γ then 1 else 0) γ + next W (fun x => pot x / 1.3 ^ (n + 1)) γ ≤ pot γ / 1.3 ^ (n + 1)
  grw [← next_pot W γ]
  --> ⊢ … ≤ (Walk.early (fun γ => 1.3 ^ wall (0 :: γ)) γ + next W pot γ) / 1.3 ^ (n + 1)
  simp only [next, add_div, sum_div, mul_div_assoc, add_le_add_iff_right, Walk.early]
  --> ⊢ (if X γ < cut γ then if ↑n < wall γ then 1 else 0 else 0) ≤ (if X γ < cut γ then 1.3 ^ wall (0 :: γ) else 0) / 1.3 ^ (n + 1)
  split_ifs <;> try positivity
  --> h✝¹ : X γ < cut γ;  h✝ : ↑n < wall γ  ⊢ 1 ≤ 1.3 ^ wall (0 :: γ) / 1.3 ^ (n + 1)
  rw [one_le_div (by positivity), ← zpow_natCast]
  --> ⊢ 1.3 ^ ↑(n + 1) ≤ 1.3 ^ wall (0 :: γ)
  apply zpow_le_zpow_right₀ <;> [norm_num; (rw [wall]; /-> ⊢ ↑(n + 1) ≤ max (wall γ) (X γ + 1) -/ omega)]

/-- `P` starts to hold at a rate of at most `d` per first visit. -/
def Seldom (W : ℕ) [NeZero W] (P : Path → Prop) (d : ℝ) : Prop := ∃ Ψ, (∀ γ, 0 ≤ Ψ γ) ∧
  (∀ γ i, ¬P γ → P (i :: γ) → 1 ≤ Ψ (i :: γ)) ∧ Ψ [] = 0 ∧ ∀ γ, next W Ψ γ ≤ Ψ γ + d * fresh (past W γ) (pos W γ)

open Classical in
def bad (P : Path → Prop) : Path → ℝ
  | [] => 0
  | i :: γ => if P (i :: γ) then bad P γ else 1

theorem Mult.bad_cases (m : Mult P) (γ) : bad P γ = 1 ∨ bad P γ = 0 ∧ P γ ∧ P γ.tail := by
  induction γ <;> simp [bad, m.nil]; /-> head✝ : Fin 4;  tail✝ : List (Fin 4);  tail_ih✝ : bad P tail✝ = 1 ∨ bad P tail✝ = 0 ∧ P tail✝ ∧ P tail✝.tail  ⊢ (P (head✝ :: tail✝) → bad P tail✝ = 1) ∨ (if P (head✝ :: tail✝) then bad P tail✝ else 1) = 0 ∧ P (head✝ :: tail✝) ∧ P tail✝ -/ grind

theorem Mult.bad_mem (m : Mult P) (γ) : 0 ≤ bad P γ ∧ bad P γ ≤ 1 := by rcases m.bad_cases γ with k | k <;> simp [k]

theorem Mult.rare (m : Mult P) (r : Seldom W (¬P ·) d) (d0 : 0 ≤ d) (n : ℕ) :
    2 / 3 - 2 * d * n ≤ tot W n (cross P n) ∧ tot W n (bad P) ≤ (5 * n + 6) * (2 * d * n) := by
  have b := m.bad_mem
  --> b : ∀ (γ : Path), 0 ≤ bad P γ ∧ bad P γ ≤ 1
  obtain ⟨Ψ, p, nil, r⟩ : ∃ Ψ : Path → ℝ, (∀ γ, bad P γ ≤ Ψ γ ∧ Ψ γ ≤ 1) ∧ Ψ [] = 0 ∧
      ∀ γ, next W Ψ γ ≤ Ψ γ + d * fresh (past W γ) (pos W γ) := by
    obtain ⟨Ψ, p, e, nil, r⟩ := r
    --> Ψ : Path → ℝ;  p : ∀ (γ : Path), 0 ≤ Ψ γ
    --> e : ∀ (γ : Path) (i : Fin 4), ¬(fun x => ¬P x) γ → (fun x => ¬P x) (i :: γ) → 1 ≤ Ψ (i :: γ)
    --> nil : Ψ [] = 0;  r : ∀ (γ : Path), next W Ψ γ ≤ Ψ γ + d * fresh (past W γ) (pos W γ)
    refine ⟨fun γ => min 1 (max (bad P γ) (Ψ γ)), by simp [b], by simp [bad, nil], fun γ => ?_⟩
    --> γ : Path
    --> ⊢ next W (fun γ => min 1 (max (bad P γ) (Ψ γ))) γ ≤ (fun γ => min 1 (max (bad P γ) (Ψ γ))) γ + d * fresh (past W γ) (pos W γ)
    have a : next W (fun γ => min 1 (max (bad P γ) (Ψ γ))) γ ≤ 1 + d * fresh (past W γ) (pos W γ) := by
      grw [next, sum_mono _ _ fun _ => min_le_left .., sum_prob, ← fresh_nonneg]; /-> ⊢ 1 ≤ 1 + d * 0 -/ simp
    rcases m.bad_cases γ with k | k
    --> k : bad P γ = 1
    · simpa [k]
    --> k : bad P γ = 0 ∧ P γ ∧ P (List.tail γ)
    simp only [k, max_eq_right (p γ), ← min_add_add_right]
    --> ⊢ … ≤ min (1 + d * fresh (past W γ) (pos W γ)) (Ψ γ + d * fresh (past W γ) (pos W γ))
    exact le_min a ((sum_mono _ _ fun i => by by_cases q : P (i :: γ) <;> simp [bad, q, k, p, e]).trans (r γ))
  have a (γ) : |Ψ γ| ≤ 1 ∧ |bad P γ| ≤ 1 := by simp [abs_of_nonneg, b, p, (b γ).1.trans (p γ).1]
  constructor
  --> ⊢ 2 / 3 - 2 * d * ↑n ≤ tot W n (cross P n)
  · have k := Bdd.tot_le (W := W) (n := n) (f := (-cross P n ·)) (by simpa [Bdd] using Bdd.cross P n)
      (fun γ => Ψ γ + ((1 / 3) ^ X γ / 3 - 1 + 2 * d * (n - X γ))) (fun x _ _ => 1 + |(1 / 3) ^ x / 3 - 1 + 2 * d * (n - x)|)
      (fun γ => by grw [abs_add_le, (a γ).1]) ?_ ?_ ?_
    --> k : (tot W n fun x => -cross P n x) ≤ Ψ [] + ((1 / 3) ^ X [] / 3 - 1 + 2 * d * (↑n - ↑(X [])))
    · simp [tot, tsum_neg, nil] at k ⊢; /-> k : -∑' (b : Path), sw W n b * cross P n b ≤ 3⁻¹ - 1 + 2 * d * ↑n  ⊢ 2 / 3 ≤ ∑' (γ : Path), sw W n γ * cross P n γ + 2 * d * ↑n -/ linarith
    --> ⊢ ∀ (γ : Path), 0 ≤ X γ → X γ < ↑n → -cross P n γ + next W (fun γ => Ψ γ + ((1 / 3) ^ X γ / 3 - 1 + 2 * d * (↑n - ↑(X γ)))) γ ≤ Ψ γ + ((1 / 3) ^ X γ / 3 - 1 + 2 * d * (↑n - ↑(X γ)))
    all_goals intro γ x; have q : (0 : ℝ) < (1 / 3) ^ X γ := by positivity
    --> γ : Path;  x : 0 ≤ X γ;  q : 0 < (1 / 3) ^ X γ
    · intro y
      --> y : X γ < ↑n
      have := r γ
      --> this : next W Ψ γ ≤ Ψ γ + d * fresh (past W γ) (pos W γ)
      rcases fresh_cases W γ with k | k <;> simp [next_eq, k, zpow_add₀, cross, y.ne, -one_div] at this ⊢ <;> linarith
    --> γ : Path;  x : X γ = -1;  q : 0 < (1 / 3) ^ X γ
    --> ⊢ 0 ≤ Ψ γ + ((1 / 3) ^ X γ / 3 - 1 + 2 * d * (↑n - ↑(X γ)))
    · norm_num [x]; /-> ⊢ 0 ≤ Ψ γ + 2 * d * (↑n + 1) -/ linarith [p γ, b γ, show 0 ≤ d * n by positivity]
    --> γ : Path;  x : X γ = ↑n;  q : 0 < (1 / 3) ^ X γ
    --> ⊢ wall γ = ↑n → -cross P n γ ≤ Ψ γ + ((1 / 3) ^ X γ / 3 - 1 + 2 * d * (↑n - ↑(X γ)))
    · rcases m.bad_cases γ with k | k <;> simp only [cross, x, k, Int.cast_natCast] at q ⊢ <;> grind only [p γ]
  --> ⊢ tot W n (bad P) ≤ (5 * ↑n + 6) * (2 * d * ↑n)
  refine (Bdd.tot_le (fun γ => by linarith [a γ]) (fun γ => (5 * n + 6) * (Ψ γ + 2 * d * (n - X γ)) - bad P γ * (5 * X γ + 5))
    (fun x _ _ => |5 * (n : ℝ) + 6| * (1 + |2 * d * (n - x)|) + 1 * |5 * (x : ℝ) + 5|)
    (fun γ => by grw [abs_sub, abs_mul, abs_mul, abs_add_le (Ψ γ), (a γ).1, (a γ).2]) (fun γ x _ => ?_)
    (fun γ x => by simp [x]; positivity [(b γ).1.trans (p γ).1]) fun γ x _ => by grw [← (p γ).1, x]; simp; linarith).trans
    (by simp [nil, bad])
  --> γ : Path;  x : 0 ≤ X γ;  x✝ : X γ < ↑n
  --> ⊢ bad P γ + next W (fun γ => (5 * ↑n + 6) * (Ψ γ + 2 * d * (↑n - ↑(X γ))) - bad P γ * (5 * ↑(X γ) + 5)) γ ≤ (5 * ↑n + 6) * (Ψ γ + 2 * d * (↑n - ↑(X γ))) - bad P γ * (5 * ↑(X γ) + 5)
  have q (i) : bad P γ * (X (i :: γ) + 1) ≤ bad P (i :: γ) * (X (i :: γ) + 1) :=
    mul_le_mul_of_nonneg_right (by rw [bad]; split_ifs <;> simp [b]) (mod_cast x.trans (X_step i γ).2)
  have := mul_le_mul_of_nonneg_left (r γ) (show (0 : ℝ) ≤ 5 * n + 6 by positivity)
  --> this : (5 * ↑n + 6) * next W Ψ γ ≤ (5 * ↑n + 6) * (Ψ γ + d * fresh (past W γ) (pos W γ))
  simp [Fin.forall_fin_succ] at q
  --> q : bad P γ * (↑(X γ) + 1 + 1) ≤ bad P (0 :: γ) * (↑(X γ) + 1 + 1) ∧ bad P γ * ↑(X γ) ≤ bad P (1 :: γ) * ↑(X γ) ∧ bad P γ * (↑(X γ) + 1) ≤ bad P (2 :: γ) * (↑(X γ) + 1) ∧ bad P γ * (↑(X γ) + 1) ≤ bad P (3 :: γ) * (↑(X γ) + 1)
  rcases fresh_cases W γ with k | k <;> simp [next_eq, k] at this ⊢ <;> linarith [b γ, mul_nonneg d0 n.cast_nonneg]

theorem Mult.all : Mult fun _ => True := ⟨trivial, by simp⟩

theorem cross_mem (W n) [NeZero W] : tot W n (cross (fun _ => True) n) ∈ Set.Icc (2 / 3) 1 :=
  ⟨by simpa using (Mult.all.rare (W := W) ⟨0, by simp [next]⟩ le_rfl n).1, (Bdd.cross _ _).tot_le 1 1 (by simp)
    (fun γ _ x => by simpa [cross, x.ne, next] using (sum_prob (past W γ) (pos W γ) 1).le) (by simp) fun _ _ _ => by simp [cross, *]⟩

theorem irr_mem (W P l) [NeZero W] (Q := fun _ => True) (h : ∀ γ, P γ → Q γ := by simp) : irr W P l ∈ Set.Icc 0 (irr W Q l) := by
  refine ⟨tsum_nonneg fun γ => mul_nonneg sw_nonneg ?_, hasSum_le (fun γ => mul_le_mul_of_nonneg_left ?_ sw_nonneg)
    ((Bdd.cross _ _).hasSum W l) ((Bdd.cross _ _).hasSum W l)⟩ <;> unfold cross <;> grind

theorem sum_irr (L) : ∑ l ∈ range L, irr W P l ≤ 1 := by
  refine (sum_le_sum fun l _ => (irr_mem W P l).2).trans (not_lt.1 fun c => ?_)
  --> c : 1 < ∑ i ∈ range L, irr W (fun x => True) i  ⊢ False
  obtain ⟨k, hk⟩ := pow_unbounded_of_one_lt 2 c
  --> k : ℕ;  hk : 2 < (∑ i ∈ range L, irr W (fun x => True) i) ^ k
  suffices e : ∀ n ≥ L * k, (∑ l ∈ range L, irr W (fun _ => True) l) ^ k * (2 / 3) ≤ tot W n (cross (fun _ => True) n) by
    --> e : ∀ n ≥ L * k, (∑ l ∈ range L, irr W (fun x => True) l) ^ k * (2 / 3) ≤ tot W n (cross (fun x => True) n)
    linarith [e _ le_rfl, (cross_mem W (L * k)).2]
  --> ⊢ ∀ n ≥ L * k, (∑ l ∈ range L, irr W (fun x => True) l) ^ k * (2 / 3) ≤ tot W n (cross (fun x => True) n)
  clear hk
  induction k with intro n hn
  --> n : ℕ;  hn : n ≥ L * 0
  --> ⊢ (∑ l ∈ range L, irr W (fun x => True) l) ^ 0 * (2 / 3) ≤ tot W n (cross (fun x => True) n)
  | zero => simpa using (cross_mem W n).1
  | succ k ih =>
    --> ih : ∀ n ≥ L * k, (∑ l ∈ range L, irr W (fun x => True) l) ^ k * (2 / 3) ≤ tot W n (cross (fun x => True) n)
    --> n : ℕ;  hn : n ≥ L * (k + 1)
    --> ⊢ (∑ l ∈ range L, irr W (fun x => True) l) ^ (k + 1) * (2 / 3) ≤ tot W n (cross (fun x => True) n)
    rw [pow_succ', mul_assoc, sum_mul]
    --> ⊢ ∑ i ∈ range L, irr W (fun x => True) i * (… ^ k * (2 / 3)) ≤ tot W n (cross (fun x => True) n)
    refine le_trans ?_ (Mult.all.renews n).ge
    --> ⊢ … ≤ (fun x => if x = 0 then 1 else 0) n + ∑ p ∈ HasAntidiagonal.antidiagonal n, irr W (fun x => True) p.1 * (fun n => tot W n (cross (fun x => True) n)) p.2
    refine le_add_of_nonneg_of_le (by positivity) ?_
    --> ⊢ ∑ i ∈ range L, irr W (fun x => True) i * ((∑ l ∈ range L, irr W (fun x => True) l) ^ k * (2 / 3)) ≤ ∑ p ∈ HasAntidiagonal.antidiagonal n, irr W (fun x => True) p.1 * (fun n => tot W n (cross (fun x => True) n)) p.2
    rw [Nat.sum_antidiagonal_eq_sum_range_succ_mk]
    --> ⊢ … ≤ ∑ k ∈ range n.succ, irr W (fun x => True) (k, n - k).1 * … (k, n - k).2
    exact (sum_le_sum fun l hl => mul_le_mul_of_nonneg_left (ih (n - l) (by grind)) (irr_mem _ _ _).1).trans <|
      sum_le_sum_of_subset_of_nonneg (range_mono (by grind)) fun _ _ _ => mul_nonneg (irr_mem _ _ _).1 (le_trans (by norm_num) (cross_mem ..).1)

/-- A walk that is turned back by a thin site returns to it with probability at least 0.3, and is then less likely to pass. -/
theorem thin_le : tot W (n + 1) (cross (Ends W (fun _ => True) (n + 1)) (n + 1)) ≤ tot W n (cross (fun _ => True) n) * 0.657 := by
  set T := Ends W (fun _ => True) (n + 1)
  --> ⊢ tot W (n + 1) (cross T (n + 1)) ≤ tot W n (cross (fun x => True) n) * 0.657
  have t {i γ} (h : T (i :: γ)) : T γ ∧ (X γ = n → i ≠ 2 ∧ i ≠ 3) := by
    refine ⟨⟨trivial, fun z e => ?_⟩, fun e => ?_⟩
    --> z : Cyl W;  e : (fun x => x + 1 = ↑(n + 1)) z.1
    --> ⊢ cnt W γ z 0 ≤ 1 ∧ cnt W γ z 1 ≤ 1 ∧ cnt W γ z 2 = 0 ∧ cnt W γ z 3 = 0
    · have := h.2 z e; simp only [cnt, Pi.add_apply] at this; /-> this : cnt W γ z 0 + lane (pos W γ) i z 0 ≤ 1 ∧ cnt W γ z 1 + lane (pos W γ) i z 1 ≤ 1 ∧ cnt W γ z 2 + lane (pos W γ) i z 2 = 0 ∧ cnt W γ z 3 + lane (pos W γ) i z 3 = 0 -/ omega
    --> e : X γ = ↑n  ⊢ i ≠ 2 ∧ i ≠ 3
    · have := h.2 (pos W γ) (by simp [e]); simp [cnt, lane] at this; /-> this : (cnt W γ (pos W γ) 0 + if 0 = i then 1 else 0) ≤ 1 ∧ (cnt W γ (pos W γ) 1 + if 1 = i then 1 else 0) ≤ 1 ∧ (cnt W γ (pos W γ) 2 = 0 ∧ ¬2 = i) ∧ cnt W γ (pos W γ) 3 = 0 ∧ ¬3 = i -/ tauto
  let U (γ) : ℝ := if X γ = n + 1 then 1 else 0.657 - if ((n : ℤ), (pos W γ).2) ∈ past W γ then if X γ = n then 0.3 else if X γ + 1 = n then 0.09 else 0 else 0
  have u (γ) : 0 ≤ U γ ∧ U γ ≤ 1 := by simp only [U]; /-> ⊢ (0 ≤ if X γ = ↑n + 1 then 1 else 0.657 - if (↑n, (pos W γ).2) ∈ past W γ then if X γ = ↑n then 0.3 else if X γ + 1 = ↑n then 9e-2 else 0 else 0) ∧ (if X γ = ↑n + 1 then 1 else 0.657 - if (↑n, (pos W γ).2) ∈ past W γ then if X γ = ↑n then 0.3 else if X γ + 1 = ↑n then 9e-2 else 0 else 0) ≤ 1 -/ split_ifs <;> norm_num
  have k := Bdd.tot_le (W := W) (n := n + 1) (f := fun γ => cross T (n + 1) γ - cross (In 0 n) n γ * 0.657)
    (fun γ => by simp only [cross]; split_ifs <;> norm_num) (fun γ => if ¬In 0 n γ ∧ T γ then U γ else 0) 1
    (fun γ => by split_ifs <;> simp [abs_of_nonneg, u]) (fun γ a b => ?_) (fun γ _ => ite_nonneg (u γ).1 le_rfl)
    fun γ a b => by simp [cross, U, a, show ¬In 0 n γ from fun h => by have := h.wall_le; /-> γ : Path;  a : X γ = ↑(n + 1);  b : wall γ = ↑(n + 1);  h : In 0 (↑n) γ;  this : -1 ≤ X γ ∧ wall γ ≤ ↑n  ⊢ False -/ omega]
  --> k : (tot W (n + 1) fun γ => cross T (n + 1) γ - cross (In 0 ↑n) n γ * 0.657) ≤ if ¬In 0 ↑n [] ∧ T [] then U [] else 0
  · refine sub_nonpos.1 ((((Bdd.cross T _).hasSum W _).sub (((Bdd.cross _ n).hasSum W n).mul_right _)).congr_fun
      (fun γ => ?_) |>.tsum_eq.ge.trans (k.trans (by simp [In])))
    --> γ : Path
    --> ⊢ sw W (n + 1) γ * (fun γ => cross T (n + 1) γ - cross (In 0 ↑n) n γ * 0.657) γ = sw W (n + 1) γ * cross T (n + 1) γ - sw W n γ * cross (fun x => True) n γ * 0.657
    by_cases c : In 0 n γ <;> simp only [mul_sub, mul_assoc, sub_right_inj] <;> simp [sw, cross, c]
    --> c : In 0 (↑n) γ
    --> ⊢ (if X γ = ↑n then if In 0 (↑n + 1) γ ∧ 0 ≤ X γ then wt W γ * 0.657 else 0 else 0) = if X γ = ↑n then if 0 ≤ X γ then wt W γ * 0.657 else 0 else 0
    simp [show In 0 (n + 1) γ from ((in_iff_wall n.le_succ).1 c).1]
  --> γ : Path;  a : 0 ≤ X γ;  b : X γ < ↑(n + 1)
  --> ⊢ cross T (n + 1) γ - cross (In 0 ↑n) n γ * 0.657 + next W (fun γ => if ¬In 0 (↑n) γ ∧ T γ then U γ else 0) γ ≤ if ¬In 0 (↑n) γ ∧ T γ then U γ else 0
  grw [next, sum_mono _ _ (g := fun i => if ¬In 0 n (0 :: γ) ∧ T γ ∧ (X γ = n → i ≠ 2 ∧ i ≠ 3) then U (i :: γ) else 0) fun i => by
    --> i : Fin 4
    --> ⊢ (if ¬In 0 (↑n) (i :: γ) ∧ T (i :: γ) then U (i :: γ) else 0) ≤ if ¬In 0 (↑n) (0 :: γ) ∧ T γ ∧ (X γ = ↑n → i ≠ 2 ∧ i ≠ 3) then U (i :: γ) else 0
    have := u (i :: γ); have := @t i γ; clear t u; clear_value U T; simp only [In]; /-> this✝ : 0 ≤ U (i :: γ) ∧ U (i :: γ) ≤ 1;  this : T (i :: γ) → T γ ∧ (X γ = ↑n → i ≠ 2 ∧ i ≠ 3)  ⊢ (if ¬((0 ≤ X γ ∧ X γ < ↑n) ∧ In 0 (↑n) γ) ∧ T (i :: γ) then U (i :: γ) else 0) ≤ if ¬((0 ≤ X γ ∧ X γ < ↑n) ∧ In 0 (↑n) γ) ∧ T γ ∧ (X γ = ↑n → i ≠ 2 ∧ i ≠ 3) then U (i :: γ) else 0 -/ grind only]
  --> ⊢ (… + ∑ i, prob (past W γ) (pos W γ) i * if ¬In 0 (↑n) (0 :: γ) ∧ T γ ∧ (X γ = ↑n → i ≠ 2 ∧ i ≠ 3) then U (i :: γ) else 0) ≤ …
  have v : ∑ i, prob (past W γ) (pos W γ) i * (if X γ = n → i ≠ 2 ∧ i ≠ 3 then U (i :: γ) else 0) ≤ U γ := by
    obtain ⟨y, e⟩ : ∃ y, pos W γ = (X γ, y) := ⟨_, Prod.ext pos_fst rfl⟩
    clear * - e b
    by_cases c : pos W γ ∈ past W γ <;> [rw [sum_old c]; rw [sum_new c]] <;> simp [U, past, e, dir] at c ⊢ <;> grind (splits := 40) only
  have : X γ = n → U γ ≤ 0.657 := fun e => by simp [U, e]; /-> e : X γ = ↑n  ⊢ 0 ≤ if (↑n, (pos W γ).2) ∈ past W γ then 0.3 else 0 -/ positivity
  trans -cross (In 0 n) n γ * 0.657 + if ¬In 0 n (0 :: γ) ∧ T γ then U γ else 0
  --> ⊢ … ≤ -cross (In 0 ↑n) n γ * 0.657 + if ¬In 0 (↑n) (0 :: γ) ∧ T γ then U γ else 0
  · refine add_le_add (by rw [cross, if_neg (by omega)]; simp) ?_
    --> ⊢ (∑ i, prob (past W γ) (pos W γ) i * if ¬In 0 (↑n) (0 :: γ) ∧ T γ ∧ (X γ = ↑n → i ≠ 2 ∧ i ≠ 3) then U (i :: γ) else 0) ≤ if ¬In 0 (↑n) (0 :: γ) ∧ T γ then U γ else 0
    by_cases c : ¬In 0 n (0 :: γ) ∧ T γ <;> simp only [← and_assoc, c] <;> [simpa only [not_false_eq_true, true_and, if_true] using v; simp]
  --> ⊢ (-cross (In 0 ↑n) n γ * 0.657 + if ¬In 0 (↑n) (0 :: γ) ∧ T γ then U γ else 0) ≤ …
  replace u := u γ; clear t v; clear_value U T; simp only [cross, In]; /-> u : 0 ≤ U γ ∧ U γ ≤ 1  ⊢ ((-if X γ = ↑n ∧ In 0 (↑n) γ then 1 else 0) * 0.657 + if ¬((0 ≤ X γ ∧ X γ < ↑n) ∧ In 0 (↑n) γ) ∧ T γ then U γ else 0) ≤ … -/ split_ifs <;> grind only

theorem Mult.thin (m : Mult P) : ∃ l, |l| ≤ 0.657 ∧ HasSum (fun n => irr W (Ends W P (n + 1)) (n + 1)) l := by
  have p (n) := irr_mem W (Ends W P (n + 1)) (n + 1) (Ends W (fun _ => True) (n + 1)) fun _ h => ⟨trivial, h.2⟩
  --> p : ∀ (n : ℕ), irr W (Ends W P (n + 1)) (n + 1) ∈ Set.Icc 0 (irr W (Ends W (fun x => True) (n + 1)) (n + 1))
  suffices k : ∀ N, ∑ n ∈ range N, irr W (Ends W P (n + 1)) (n + 1) ≤ 0.657 from
    (summable_of_sum_range_le (p · |>.1) k).imp fun l h => ⟨(abs_of_nonneg (h.nonneg (p · |>.1))).trans_le (le_of_tendsto' h.tendsto_sum_nat k), h⟩
  have e {a C H} (h : Renews a C H) (N) : ∑ n ∈ range (N + 1), C n = ∑ p ∈ antidiagonal N, (1 - ∑ l ∈ range (p.1 + 1), a l) * H p.2 := by
    clear * - h
    induction N with
    --> ⊢ ∑ n ∈ range (0 + 1), C n = ∑ p ∈ HasAntidiagonal.antidiagonal 0, (1 - ∑ l ∈ range (p.1 + 1), a l) * H p.2
    | zero => have := h 0; simp at this ⊢; /-> this : H 0 = C 0 + a 0 * H 0  ⊢ C 0 = (1 - a 0) * H 0 -/ linarith
    | succ N ih =>
      --> ih : ∑ n ∈ range (N + 1), C n = ∑ p ∈ HasAntidiagonal.antidiagonal N, (1 - ∑ l ∈ range (p.1 + 1), a l) * H p.2
      --> ⊢ ∑ n ∈ range (N + 1 + 1), C n = ∑ p ∈ HasAntidiagonal.antidiagonal (N + 1), …
      have := h (N + 1)
      --> this : H (N + 1) = C (N + 1) + ∑ p ∈ HasAntidiagonal.antidiagonal (N + 1), a p.1 * H p.2
      rw [sum_range_succ, ih]; simp [Nat.sum_antidiagonal_succ, sum_range_succ _ (_ + 1), sub_mul, add_mul, sum_add_distrib] at this ⊢; linarith
  rintro (_ | N)
  --> ⊢ ∑ n ∈ range 0, irr W (Ends W P (n + 1)) (n + 1) ≤ 0.657
  · norm_num
  --> N : ℕ  ⊢ ∑ n ∈ range (N + 1), irr W (Ends W P (n + 1)) (n + 1) ≤ 0.657
  grw [sum_le_sum fun n _ => (p n).2, e Mult.all.renews_thin, sum_le_sum fun _ _ => mul_le_mul_of_nonneg_left thin_le (sub_nonneg.2 (sum_irr _))]
  --> ⊢ ∑ i ∈ HasAntidiagonal.antidiagonal N, (1 - ∑ l ∈ range (i.1 + 1), irr W (fun x => True) l) * (tot W i.2 (cross (fun x => True) i.2) * 0.657) ≤ 0.657
  simp [← mul_assoc, ← sum_mul, ← e Mult.all.renews]

theorem Mult.irr (m : Mult P) (r : Seldom W (¬P ·) d) (d0 : 0 < d) : ∃ η, |η| ≤ 18 * d ∧ HasSum (irr W P) (1 + η) := by
  have p := (irr_mem W P · |>.1)
  --> p : ∀ (x : ℕ), 0 ≤ Walk.irr W P x
  obtain ⟨A, hA⟩ := summable_of_sum_range_le p sum_irr
  --> A : ℝ;  hA : HasSum (Walk.irr W P) A
  have A1 := le_of_tendsto' hA.tendsto_sum_nat sum_irr
  --> A1 : A ≤ 1
  refine ⟨A - 1, abs_le.2 ⟨?_, by linarith⟩, by simpa⟩
  --> ⊢ -(18 * d) ≤ A - 1
  obtain ⟨n, a, b⟩ : ∃ n : ℕ, n ≤ 1 / (6 * d) ∧ 1 / (6 * d) < n + 1 := ⟨_, Nat.floor_le (by positivity), Nat.lt_floor_add_one _⟩
  field_simp at a b
  --> a : ↑n * 6 * d ≤ 1;  b : 1 < 6 * d * (↑n + 1)
  have k : ∑ k ∈ range (n + 1), (1 - A) * (1 / 3) ≤ 1 := by
    refine (sum_le_sum fun k hk => ?_).trans ((m.renews (W := W)).eq (H := fun _ => 1) (C := fun n => 1 - ∑ l ∈ range (n + 1), Walk.irr W P l)
      (by simp [Renews, Nat.sum_antidiagonal_eq_sum_range_succ_mk]) n).ge
    --> k : ℕ;  hk : k ∈ range (n + 1)
    --> ⊢ (1 - A) * (1 / 3) ≤ (1 - ∑ l ∈ range (k + 1), Walk.irr W P l) * tot W (n - k) (cross P (n - k))
    have := sum_le_hasSum (range (k + 1)) (fun _ _ => p _) hA
    --> this : ∑ i ∈ range (k + 1), Walk.irr W P i ≤ A
    refine mul_le_mul (by linarith) ?_ (by simp) (by linarith)
    --> ⊢ 1 / 3 ≤ tot W (n - k) (cross P (n - k))
    grw [← (m.rare r d0.le _).1, Nat.sub_le]; /-> ⊢ 1 / 3 ≤ 2 / 3 - 2 * d * ↑n -/ linarith
  simp at k; /-> k : (↑n + 1) * ((1 - A) * 3⁻¹) ≤ 1 -/ nlinarith

theorem Bdd.grow (b : Bdd f) (h : ∀ (l k : ℕ) β δ, Bridge l β → In 0 k δ → 0 ≤ X δ → f δ ≤ f (δ ++ β)) {x y : ℝ}
    (x0 : 0 ≤ x) (y0 : 0 ≤ y) (hx : ∀ n, -x ≤ tot W n (Walk.early f)) (hy : y = tot W L (Walk.early f) - 600 / 1.3 ^ L) (n : ℕ) :
    L * -x + (n + 1) * (2 / 3 * y) ≤ tot W (L + n) f := by
  have k (n) := renew_le (W := W) (n := n) (P := fun _ => True) (fun _ => b) b fun _ _ _ _ a b c _ _ => by simpa using h _ _ _ _ a b c
  --> k : ∀ (n : ℕ), tot W n (Walk.early f) + ∑ p ∈ HasAntidiagonal.antidiagonal n, irr W (fun x => True) p.1 * tot W p.2 f ≤ tot W n f
  obtain ⟨C, le, e⟩ : ∃ C : ℕ → ℝ, (∀ n, tot W n (Walk.early f) ≤ C n) ∧ Renews (irr W fun _ => True) C (tot W · f) :=
    ⟨_, fun n => le_sub_iff_add_le.2 (k n), fun n => (sub_add_cancel ..).symm⟩
  --> C : ℕ → ℝ;  le : ∀ (n : ℕ), tot W n (Walk.early f) ≤ C n
  --> e : Renews (irr W fun x => True) C fun x => tot W x f
  rw [Mult.all.renews.eq e, add_assoc, sum_range_add]
  --> ⊢ ↑L * -x + (↑n + 1) * (2 / 3 * y) ≤ ∑ x ∈ range L, C x * tot W (L + n - x) (Walk.cross (fun x => True) (L + n - x)) + ∑ x ∈ range (n + 1), C (L + x) * tot W (L + n - (L + x)) (Walk.cross (fun x => True) (L + n - (L + x)))
  convert! add_le_add (card_nsmul_le_sum (range L) _ (-x) fun k _ => ?_) (card_nsmul_le_sum (range (n + 1)) _ (2 / 3 * y) fun k _ => ?_) using 1
  --> ⊢ ↑L * -x + (↑n + 1) * (2 / 3 * y) = #(range L) • -x + #(range (n + 1)) • (2 / 3 * y)
  · simp
  --> k : ℕ;  x✝ : k ∈ range L  ⊢ -x ≤ C k * tot W (L + n - k) (Walk.cross (fun x => True) (L + n - k))
  · obtain ⟨u, v⟩ := cross_mem W (L + n - k)
    --> u : 2 / 3 ≤ tot W (L + n - k) (Walk.cross (fun x => True) (L + n - k))
    --> v : tot W (L + n - k) (Walk.cross (fun x => True) (L + n - k)) ≤ 1
    nlinarith [(hx k).trans (le k)]
  --> k : ℕ;  x✝ : k ∈ range (n + 1)
  --> ⊢ 2 / 3 * y ≤ C (L + k) * tot W (L + n - (L + k)) (Walk.cross (fun x => True) (L + n - (L + k)))
  · nlinarith [(cross_mem W (L + n - (L + k))).1, le (L + k), (abs_le.1 (b.tail (W := W) (L.le_add_right k))).1]

def height (W : ℕ) [NeZero W] : Cyl W →+ ℝ := (Int.castAddHom ℝ).comp (.fst _ _)

theorem Bridge.headI (b : Bridge n β) (δ : Path) : (δ ++ β).headI = δ.headI := by
  rcases δ with _ | _ <;> rcases β with _ | ⟨i, β⟩ <;> try rfl
  --> i : Fin 4;  β : List (Fin 4);  b : Bridge n (i :: β)  ⊢ List.headI ([] ++ i :: β) = [].headI
  obtain ⟨⟨a, -⟩, b⟩ := b
  --> b : X (i :: β) = ↑n;  a : 0 ≤ X β ∧ X β < ↑n
  fin_cases i <;> simp at b ⊢ <;> omega

theorem abs_rew (hv : 0.4 ≤ v0 ∧ v0 ≤ 0.5) (i) : |rew v0 i| ≤ 1 := by
  fin_cases i <;> simp [rew, abs_le]; /-> ⊢ 5 * v0 ≤ 3 + 1 ∧ 3 ≤ 1 + 5 * v0 -/ constructor <;> linarith

theorem centred (c : Corrector dir (height W) ρ h) (hv : 0.4 ≤ v0 ∧ v0 ≤ 0.5) (hs : (1 / 5 + 3 / 10 * ρ) * (1 - s) = v0)
    (he : |e| = 1) (hf : ∀ γ, f γ = e * (rew v0 γ.headI - if X γ = wall γ then s else 0)) (L) :
    Bdd f ∧ tot W L (early f) ≤ 600 / 1.3 ^ L := by
  have s1 : |s| ≤ 1.5 := by rw [abs_le]; /-> ⊢ -1.5 ≤ s ∧ s ≤ 1.5 -/ constructor <;> nlinarith [c.nonneg, c.le_one]
  have b : Bdd f := fun γ => by grw [hf, abs_mul, he, abs_sub, abs_rew hv]; split_ifs <;> norm_num; /-> γ : Path;  h✝ : X γ = wall γ  ⊢ 1 + |s| ≤ 3 -/ linarith
  let V (γ) := e * (rew v0 γ.headI + s * (wall γ - X γ) + 3 / 10 * (1 - s) * h (past W γ) (pos W γ))
  have a (γ) : |V γ| ≤ 22 + 6 * (wall γ - X γ) := by
    have D : (0 : ℝ) ≤ wall γ - X γ := sub_nonneg.2 (mod_cast (wall_spec γ).2.1)
    grw [abs_mul, he, abs_add_three, abs_mul, abs_mul, abs_mul, abs_sub 1, s1, abs_rew hv, abs_of_nonneg D, c.abs_le D]
    --> ⊢ 1 * (1 + 1.5 * (↑(wall γ) - ↑(X γ)) + |3 / 10| * (|1| + 1.5) * (27 + 16 / 3 * (↑(wall γ) - ↑(X γ)))) ≤ 22 + 6 * (↑(wall γ) - ↑(X γ))
    · norm_num; /-> ⊢ 1 + 3 / 2 * (↑(wall γ) - ↑(X γ)) + 3 / 4 * … ≤ 22 + 6 * (↑(wall γ) - ↑(X γ)) -/ linarith
    --> ⊢ ∀ a ∈ past W γ, (height W) a ≤ (height W) (pos W γ) + (↑(wall γ) - ↑(X γ))
    suffices ∀ z ∈ past W γ, z.1 ≤ wall γ by simpa [height]
    clear * -; induction γ <;> simp +contextual [past, wall, -Prod.forall, *]
  have k (n) := b.tot_le (W := W) (n := n) (fun γ => V γ + (25 + 2 * pot γ))
    (fun x w c => 22 + 6 * (w - x) + |(25 : ℝ) + 2 * (1.3 ^ max w (x + 1) * 2 ^ min 0 (c - 1 - x) * (195 + 5 * ↑(max w (x + 1) - x)))|)
    (fun γ => by grw [abs_add_le, a]; rfl) (fun γ _ _ => by
      --> n : ℕ;  γ : Path;  x✝¹ : 0 ≤ X γ;  x✝ : X γ < ↑n
      --> ⊢ f γ + next W (fun γ => V γ + (25 + 2 * pot γ)) γ ≤ V γ + (25 + 2 * pot γ)
      have p := next_pot W γ
      --> p : early (fun γ => 1.3 ^ wall (0 :: γ)) γ + next W pot γ ≤ pot γ
      have q : 0 ≤ early (fun γ => 1.3 ^ wall (0 :: γ)) γ := by unfold early; /-> ⊢ 0 ≤ if X γ < cut γ then (fun γ => 1.3 ^ wall (0 :: γ)) γ else 0 -/ positivity
      have w (i) : wall (i :: γ) = wall γ + if X γ = wall γ then 1 else 0 := by have := (wall_spec γ).2.1; rw [wall]; /-> this : X γ ≤ wall γ  ⊢ max (wall γ) (X γ + 1) = wall γ + if X γ = wall γ then 1 else 0 -/ omega
      have r : h (past W γ) (pos W γ) = fresh (past W γ) (pos W γ) - ρ + next W (fun γ => h (past W γ) (pos W γ)) γ := by
        simpa [next, mean, past] using c.eq (past W γ) (pos W γ)
      simp only [next_eq, V, hf, w, r] at p ⊢
      --> p : … + (3 * pot (0 :: γ) + pot (1 :: γ) + 2 * pot (2 :: γ) + 4 * pot (3 :: γ) + 3 * fresh (past W γ) (pos W γ) * (pot (0 :: γ) - pot (3 :: γ))) / 10 ≤ pot γ
      --> ⊢ (long)
      rcases fresh_cases W γ with k | k <;> split_ifs <;> simp [k, rew, ← hs] at p ⊢ <;> linarith)
    (fun γ x => by
      --> n : ℕ;  γ : Path;  x : X γ = -1  ⊢ 0 ≤ V γ + (25 + 2 * pot γ)
      have w := wall_spec γ
      --> w : 0 ≤ wall γ ∧ X γ ≤ wall γ ∧ 0 < cut γ ∧ (X γ < cut γ → wall γ ≤ cut γ) ∧ (cut γ ≤ wall γ ∨ List.length γ = 0 ∧ cut γ = 1 ∧ X γ = 0)
      grw [← (abs_le.1 (a γ)).1, pot, wall, max_eq_left (by omega), min_eq_left (by omega), x]
      --> ⊢ 0 ≤ -(22 + 6 * (↑(wall γ) - ↑(-1))) + (25 + 2 * (1.3 ^ wall γ * 2 ^ 0 * (195 + 5 * ↑(wall γ - -1))))
      have w := w.1
      --> w : 0 ≤ wall γ
      grw [sub_neg_eq_add, ← one_le_zpow₀ (a := (1.3 : ℝ)) (by norm_num) w]
      --> ⊢ 0 ≤ -(22 + 6 * (↑(wall γ) - ↑(-1))) + (25 + 2 * (1 * 2 ^ 0 * (195 + 5 * ↑(wall γ + 1))))
      rify at w; simp; /-> w : 0 ≤ ↑(wall γ)  ⊢ 0 ≤ -(6 * (↑(wall γ) + 1)) + -22 + (25 + 2 * (195 + 5 * (↑(wall γ) + 1))) -/ linarith)
    fun γ x w => by grw [← (abs_le.1 (a γ)).1, x, w]; /-> n : ℕ;  γ : Path;  x : X γ = ↑n;  w : wall γ = ↑n  ⊢ f γ ≤ -(22 + 6 * (↑↑n - ↑↑n)) + (25 + 2 * pot γ) -/ linarith [pot_nonneg γ, le_of_abs_le (b γ)]
  --> k : ∀ (n : ℕ), tot W n f ≤ V [] + (25 + 2 * pot [])
  refine ⟨b, sub_nonpos.1 (not_lt.1 fun y => ?_)⟩
  --> y : 0 < tot W L (early f) - 600 / 1.3 ^ L  ⊢ False
  have g (n) := (b.grow (x := |tot W 0 (early f)| + 600) (fun l k β δ b _ _ => by simp [hf, b.headI, wall_append b]) (by positivity) y.le
    (fun n => by linarith [abs_le.1 (b.tail (W := W) n.zero_le), neg_abs_le (tot W 0 (early f))]) rfl n).trans (k _)
  --> g : ∀ (n : ℕ), ↑L * -(|tot W 0 (early f)| + 600) + (↑n + 1) * (2 / 3 * (tot W L (early f) - 600 / 1.3 ^ L)) ≤ V [] + (25 + 2 * pot [])
  simp only [← le_sub_iff_add_le', ← le_div_iff₀ (mul_pos (show (0 : ℝ) < 2 / 3 by simp) y)] at g
  --> g : ∀ (n : ℕ), 1 ≤ (V [] + (25 + 2 * pot []) - ↑L * -(|tot W 0 (early f)| + 600)) / … - ↑n
  exact (exists_nat_gt _).elim fun n hn => (g n).not_gt (sub_lt_iff_lt_add'.2 (hn.trans (lt_add_one _)))

theorem exists_pole (c : Corrector dir (height W) ρ h) (m : Mult P) (r : Seldom W (¬P ·) d) (hv : 0.4 ≤ v0 ∧ v0 ≤ 0.5)
    (hs : (1 / 5 + 3 / 10 * ρ) * (1 - s) = v0) (hL : (1.3 ^ L)⁻¹ ≤ d) : ∃ η c l, |η| ≤ 18 * d ∧ |l| ≤ 0.657 ∧ |c - s| ≤ (60 * L + 1800) * d ∧
      Renewal (fun n => tot W (n + 1) (cross (Ends W P (n + 1)) (n + 1))) (tot W · (reward P v0)) η c l := by
  have d0 : 0 < d := hL.trans_lt' (by positivity)
  replace hL : 600 / 1.3 ^ L ≤ 600 * d := by grw [← hL]; /-> ⊢ 600 / 1.3 ^ L ≤ 600 * (1.3 ^ L)⁻¹ -/ rfl
  have b : Bdd (reward P v0) := Bdd.ite (fun γ => by linarith [abs_rew hv γ.headI]) _
  have b' : Bdd (bad P) := fun γ => by rcases m.bad_cases γ with k | k <;> simp [k]
  obtain ⟨η, hη, ha⟩ := m.irr r d0
  --> η : ℝ;  hη : |η| ≤ 18 * d;  ha : HasSum (irr W P) (1 + η)
  obtain ⟨x, hx⟩ := ((summable_geometric_of_lt_one (r := 1.3⁻¹) (by norm_num) (by norm_num)).mul_left 600).of_norm_bounded
    fun n => (Real.norm_eq_abs _).trans_le ((b.tail (W := W) n.le_succ).trans (by rw [inv_pow]; /-> n : ℕ  ⊢ 600 / 1.3 ^ n ≤ 600 * (1.3 ^ n)⁻¹ -/ rfl))
  --> x : ℝ;  hx : HasSum (fun n => tot W n.succ (early (reward P v0)) - tot W n (early (reward P v0))) x
  obtain ⟨l, hl, hD⟩ := m.thin (W := W)
  --> l : ℝ;  hl : |l| ≤ 0.657;  hD : HasSum (fun n => irr W (Ends W P (n + 1)) (n + 1)) l
  refine ⟨η, x + tot W 0 (early (reward P v0)), l, hη, hl, ?_, _, _, _, ha, by simpa using hx, hD, m.renews_thin,
    renews (fun _ => b) fun l k β δ a b c => ?_⟩
  swap
  --> hl : |l✝| ≤ 0.657;  hD : HasSum (fun n => irr W (Ends W P (n + 1)) (n + 1)) l✝;  l k : ℕ;  β δ : Path
  --> a : Bridge l β;  b : In 0 (↑k) δ;  c : 0 ≤ X δ
  --> ⊢ reward P v0 (δ ++ β) = if P β then reward P v0 δ else 0
  · unfold reward; rw [a.headI]
    --> ⊢ (if P (List.tail (δ ++ β)) ∧ P (δ ++ β) then rew v0 (List.headI δ) else 0) = if P β then if P (List.tail δ) ∧ P δ then rew v0 (List.headI δ) else 0 else 0
    rcases δ with _ | ⟨i, δ⟩
    --> b : In 0 ↑k [];  c : 0 ≤ X []
    --> ⊢ (if P (List.tail ([] ++ β)) ∧ P ([] ++ β) then rew v0 [].headI else 0) = if P β then if P [].tail ∧ P [] then rew v0 [].headI else 0 else 0
    · simp [rew]
    --> i : Fin 4;  δ : List (Fin 4);  b : In 0 (↑k) (i :: δ);  c : 0 ≤ X (i :: δ)
    --> ⊢ (if P (List.tail (i :: δ ++ β)) ∧ P (i :: δ ++ β) then rew v0 (i :: δ).headI else 0) = if P β then if P (i :: δ).tail ∧ P (i :: δ) then rew v0 (i :: δ).headI else 0 else 0
    · by_cases p : P β <;> simp [↓m.mul a b c, m.mul a b.2 b.1.1, p]; /-> p : P β  ⊢ (if P δ ∧ P (i :: δ) then rew v0 i else 0) = if P δ ∧ P (i :: δ) then rew v0 i else 0 -/ congr
  --> ⊢ |x + tot W 0 (early (reward P v0)) - s| ≤ (60 * ↑L + 1800) * d
  have t := abs_le.1 <| le_of_tendsto ((hx.tendsto_sum_nat.add_const (tot W 0 (early (reward P v0)))).sub_const _).abs <|
    Filter.eventually_atTop.2 ⟨L, fun n hn => by rw [sum_range_sub (tot W · _), sub_add_cancel]; /-> n : ℕ;  hn : L ≤ n  ⊢ |tot W n (early (reward P v0)) - ?m.537| ≤ ?m.510 -/ exact b.tail hn⟩
  --> t : -(600 / 1.3 ^ L) ≤ x + tot W 0 (early (reward P v0)) - tot W L (early (reward P v0)) ∧ x + tot W 0 (early (reward P v0)) - tot W L (early (reward P v0)) ≤ 600 / 1.3 ^ L
  have D : tot W L (early (bad P)) - 600 / 1.3 ^ L ≤ 60 * L * d := le_of_not_gt fun y => by
    --> y : 60 * ↑L * d < tot W L (early (bad P)) - 600 / 1.3 ^ L  ⊢ False
    have z : 0 ≤ 60 * L * d := by positivity
    have k := (b'.grow (fun l k β δ a b c => ?_) le_rfl (z.trans y.le) (fun n => neg_zero.trans_le <| tsum_nonneg fun γ =>
      mul_nonneg sw_nonneg (ite_nonneg (m.bad_mem γ).1 le_rfl)) rfl L).trans (m.rare r d0.le _).2
    --> k : ↑L * -0 + (↑L + 1) * (2 / 3 * (tot W L (early (bad P)) - 600 / 1.3 ^ L)) ≤ (5 * ↑(L + L) + 6) * (2 * d * ↑(L + L))
    · push_cast at k; /-> k : … ≤ (5 * (↑L + ↑L) + 6) * (2 * d * (↑L + ↑L)) -/ nlinarith [L.cast_nonneg (α := ℝ)]
    --> hl : |l✝| ≤ 0.657;  hD : HasSum (fun n => irr W (Ends W P (n + 1)) (n + 1)) l✝;  l k : ℕ;  β δ : Path
    --> a : Bridge l β;  b : In 0 (↑k) δ;  c : 0 ≤ X δ  ⊢ bad P δ ≤ bad P (δ ++ β)
    induction δ with
    --> b : In 0 ↑k [];  c : 0 ≤ X []  ⊢ bad P [] ≤ bad P ([] ++ β)
    | nil => exact (m.bad_mem _).1
    | cons i δ ih =>
      --> i : Fin 4;  δ : List (Fin 4);  ih : In 0 (↑k) δ → 0 ≤ X δ → bad P δ ≤ bad P (δ ++ β)
      --> b : In 0 (↑k) (i :: δ);  c : 0 ≤ X (i :: δ)  ⊢ bad P (i :: δ) ≤ bad P (i :: δ ++ β)
      by_cases p : P β <;> by_cases q : P (i :: δ) <;> simp [bad, show P (i :: (δ ++ β)) ↔ _ from m.mul a b c, p, q, ih b.2 b.1.1, m.bad_mem]
  have k (e) (he : |e| = 1) : e * (tot W L (early (reward P v0)) - s) ≤ 600 / 1.3 ^ L + tot W L (early (bad P)) := by
    obtain ⟨u, v⟩ := centred c hv hs he (fun _ => rfl) L
    --> u : Bdd fun x => e * (rew v0 (List.headI x) - if X x = wall x then s else 0)
    --> v : tot W L (early fun x => e * (rew v0 (List.headI x) - if X x = wall x then s else 0)) ≤ 600 / 1.3 ^ L
    have w : Bdd fun γ => if X γ = wall γ then s else 0 :=
      Bdd.ite (fun _ => by rw [abs_le]; constructor <;> nlinarith only [c.nonneg, c.le_one, hs, hv]) _
    replace w := w.early.hasSum W L
    --> w : HasSum (fun γ => sw W L γ * early (fun γ => if X γ = wall γ then s else 0) γ) (tot W L (early …))
    rw [tot_early fun _ _ k => if_neg k.ne, if_pos (by rfl)] at w
    --> w : HasSum (fun γ => sw W L γ * early (fun γ => if X γ = wall γ then s else 0) γ) s
    refine (hasSum_le (fun γ => ?_) (((b.early.hasSum W L).sub w).mul_left e) ((u.early.hasSum W L).add (b'.early.hasSum W L))).trans (by gcongr)
    --> γ : Path
    --> ⊢ e * (sw W L γ * early (reward P v0) γ - sw W L γ * early (fun γ => if X γ = wall γ then s else 0) γ) ≤ sw W L γ * early (fun x => e * (rew v0 (List.headI x) - if X x = wall x then s else 0)) γ + sw W L γ * early (bad P) γ
    rw [← mul_sub, mul_left_comm, ← mul_add]
    --> ⊢ sw W L γ * (e * (early (reward P v0) γ - …)) ≤ sw W L γ * (… + early (bad P) γ)
    refine mul_le_mul_of_nonneg_left ?_ sw_nonneg
    --> ⊢ e * … ≤ … + early (bad P) γ
    have := abs_le.1 (show |e * rew v0 γ.headI| ≤ 1 by simp [he, abs_rew hv])
    --> this : -1 ≤ e * rew v0 (List.headI γ) ∧ e * rew v0 (List.headI γ) ≤ 1
    by_cases c : X γ < cut γ <;> simp [early, c]
    --> c : X γ < cut γ
    --> ⊢ e * (reward P v0 γ - if X γ = wall γ then s else 0) ≤ e * (rew v0 (List.headI γ) - if X γ = wall γ then s else 0) + bad P γ
    rcases m.bad_cases γ with k | k <;> simp [reward, k]
    --> k : bad P γ = 1
    --> ⊢ e * ((if P (List.tail γ) ∧ P γ then rew v0 (List.headI γ) else 0) - if X γ = wall γ then s else 0) ≤ … + 1
    split_ifs <;> linarith only [this]
  rw [abs_le]; /-> ⊢ -((60 * ↑L + 1800) * d) ≤ … ∧ x + tot W 0 (early (reward P v0)) - s ≤ (60 * ↑L + 1800) * d -/ constructor <;> linarith [k 1 (by simp), k (-1) (by simp)]

end
end Walk
end

section -- Walk.Cap
/-! A lane is seldom used many times, or many more times than the opposite lane. -/

namespace Walk
open Finset Wrap Problem
noncomputable section

variable {G : Type} [DecidableEq G] [AddCommGroup G] {W b c T : ℕ} [NeZero W] {i : Fin 4} {θ C d e : ℝ}
  {P Q : Path → Prop}

def gain (d : Fin 4 → G) (i : Fin 4) (b : ℕ) (u : G) (j : Fin 4) : ℤ :=
  (if u = 0 ∧ i = j then 1 else 0) - b * if u = d i ∧ opp i = j then 1 else 0

/-- The origin is old, and each site of `s` pays a factor 2 for being treated as old. -/
structure Super (d : Fin 4 → G) (i : Fin 4) (b : ℕ) (θ C : ℝ) (s : Finset G) (f : G → ℝ) : Prop where
  one : 1 ≤ θ
  pos : ∀ u, 0 < f u
  old : ∀ u, ∑ j, laterVisit j * (θ ^ gain d i b u j * f (u + d j)) ≤ f u
  new : ∀ u ∉ insert 0 s, ∑ j, firstVisit j * (θ ^ gain d i b u j * f (u + d j)) ≤ f u
  start : 2 ^ #s * ∑ j, firstVisit j * (θ ^ gain d i b 0 j * f (d j)) ≤ C * f (d i)

theorem Seldom.or : Seldom W P d → Seldom W Q e → Seldom W (fun γ => P γ ∨ Q γ) (d + e)
  | ⟨f, a, b, c, h⟩, ⟨g, a', b', c', k⟩ => ⟨fun γ => f γ + g γ, fun γ => add_nonneg (a γ) (a' γ),
    fun γ i n => Or.rec (fun p => le_add_of_le_of_nonneg (b γ i (n ∘ .inl) p) (a' _))
      fun p => le_add_of_nonneg_of_le (a _) (b' γ i (n ∘ .inr) p), by simp [c, c'],
    fun γ => by simp only [next, mul_add, sum_add_distrib] at *; /-> h : ∀ (γ : Path), ∑ i, prob (past W γ) (pos W γ) i * f (i :: γ) ≤ f γ + d * fresh (past W γ) (pos W γ);  k : ∀ (γ : Path), ∑ i, prob (past W γ) (pos W γ) i * g (i :: γ) ≤ g γ + e * fresh (past W γ) (pos W γ)  ⊢ ∑ x, prob (past W γ) (pos W γ) x * f (x :: γ) + ∑ x, prob (past W γ) (pos W γ) x * g (x :: γ) ≤ f γ + g γ + (d + e) * fresh (past W γ) (pos W γ) -/ linarith [h γ, k γ]⟩

theorem seldom_of_entry (Ψ : Path → ℝ) (h0 : ∀ γ, 0 ≤ Ψ γ) (nil : Ψ [] = 0) (e0 : 0 < e)
    (h1 : ∀ γ i, ¬P γ → P (i :: γ) → e ≤ Ψ (i :: γ)) (h : ∀ γ, next W Ψ γ ≤ Ψ γ + d * e * fresh (past W γ) (pos W γ)) :
    Seldom W P d := by
  refine ⟨(Ψ · / e), fun γ => by positivity [h0 γ], by simpa [one_le_div e0], by simp [nil], fun γ => ?_⟩
  --> γ : Path  ⊢ next W (fun x => Ψ x / e) γ ≤ (fun x => Ψ x / e) γ + d * fresh (past W γ) (pos W γ)
  simp only [next, ← mul_div_assoc, ← sum_div]
  --> ⊢ (∑ i, prob (past W γ) (pos W γ) i * Ψ (i :: γ)) / e ≤ Ψ γ / e + d * fresh (past W γ) (pos W γ)
  exact (div_le_div_of_nonneg_right (h γ) e0.le).trans_eq (by field)

theorem first_le (j : Fin 4) : 0 ≤ firstVisit j ∧ firstVisit j ≤ 2 * laterVisit j := by
  fin_cases j <;> norm_num [firstVisit, laterVisit]

theorem Super.nonneg {d : Fin 4 → G} {s f} (h : Super d i b θ C s f) :
    0 ≤ ∑ j, firstVisit j * (θ ^ gain d i b 0 j * f (d j)) :=
  sum_nonneg fun j _ => by have := h.one; have := h.pos (d j); have := (first_le j).1; /-> this✝¹ : 1 ≤ θ;  this✝ : 0 < f (d j);  this : 0 ≤ firstVisit j  ⊢ 0 ≤ firstVisit j * (θ ^ gain d i b 0 j * f (d j)) -/ positivity

theorem Super.seldom {s : Finset (Cyl W)} {f} (h : Super dir i b θ C s f) (K : ℕ) :
    Seldom W (fun γ => ∃ z, K + b * cnt W γ (z + dir i) (opp i) < cnt W γ z i) (C / θ ^ (K + 1)) := by
  have θ1 := h.one; have n0 := h.nonneg; have f1 := h.pos (dir i)
  --> θ1 : 1 ≤ θ;  n0 : 0 ≤ ∑ j, firstVisit j * (θ ^ gain dir i b 0 j * f (dir j));  f1 : 0 < f (dir i)
  have θ0 : θ ≠ 0 := by positivity
  let l (γ z) : ℤ := cnt W γ z i - b * cnt W γ (z + dir i) (opp i)
  let n (A : Finset (Cyl W)) (z) := #{u ∈ s | z + u ∉ A}
  have ls (j γ z) : l (j :: γ) z = l γ z + gain dir i b (Walk.pos W γ - z) j := by
    simp only [l, cnt, lane, gain, sub_eq_iff_eq_add', add_zero, eq_comm (a := Walk.pos W γ), Pi.add_apply]
    --> ⊢ ↑(cnt W γ z i + if z = Walk.pos W γ ∧ i = j then 1 else 0) = ↑b * ↑(cnt W γ (z + dir i) (opp i) + if z + dir i = Walk.pos W γ ∧ opp i = j then 1 else 0) + (↑(cnt W γ z i) - ↑b * ↑(cnt W γ (z + dir i) (opp i)) + ((if z = Walk.pos W γ ∧ i = j then 1 else 0) - ↑b * if z + dir i = Walk.pos W γ ∧ opp i = j then 1 else 0))
    push_cast; /-> ⊢ (↑(cnt W γ z i) + …) = ↑b * (↑(cnt W γ (z + dir i) (opp i)) + …) + … -/ ring
  have p (a : ℤ) (m : ℕ) (u) : 0 ≤ θ ^ a * 2 ^ m * f u := by have := h.pos u; /-> this : 0 < f u -/ positivity
  refine seldom_of_entry (fun γ => ∑ z ∈ past W γ, θ ^ l γ z * 2 ^ n (past W γ) z * f (Walk.pos W γ - z))
    (fun γ => sum_nonneg fun _ _ => p ..) rfl
    (show 0 < θ ^ (K + 1) * f (dir i) by positivity) (fun γ j a ⟨z, k⟩ => ?_) fun γ => ?_
  --> γ : Path;  j : Fin 4;  a : ¬∃ z, K + b * cnt W γ (z + dir i) (opp i) < cnt W γ z i
  --> x✝ : ∃ z, K + b * cnt W (j :: γ) (z + dir i) (opp i) < cnt W (j :: γ) z i;  z : Cyl W
  --> k : K + b * cnt W (j :: γ) (z + dir i) (opp i) < cnt W (j :: γ) z i
  --> ⊢ θ ^ (K + 1) * f (dir i) ≤ ∑ z ∈ past W (j :: γ), θ ^ l (j :: γ) z * 2 ^ n (past W (j :: γ)) z * f (Walk.pos W (j :: γ) - z)
  · obtain ⟨rfl, rfl⟩ : z = Walk.pos W γ ∧ i = j := by_contra fun c => a ⟨z, by
      --> c : ¬(z = Walk.pos W γ ∧ i = j)  ⊢ K + b * cnt W γ (z + dir i) (opp i) < cnt W γ z i
      simp [cnt, lane, c, mul_add] at k; /-> k : K + (b * cnt W γ (z + dir i) (opp i) + if z + dir i = Walk.pos W γ ∧ opp i = j then b else 0) < cnt W γ z i -/ omega⟩
    --> ⊢ θ ^ (K + 1) * f (dir i) ≤ ∑ z ∈ past W (i :: γ), θ ^ l (i :: γ) z * 2 ^ n (past W (i :: γ)) z * f (Walk.pos W (i :: γ) - z)
    refine le_trans ?_ (single_le_sum (fun _ _ => p ..) (mem_insert_self ..))
    --> ⊢ θ ^ (K + 1) * f (dir i) ≤ θ ^ l (i :: γ) (Walk.pos W γ) * 2 ^ n (past W (i :: γ)) (Walk.pos W γ) * f (Walk.pos W (i :: γ) - Walk.pos W γ)
    grw [pos_cons, add_sub_cancel_left, ← show (K + 1 : ℕ) ≤ l (i :: γ) (Walk.pos W γ) by simp only [l]; /-> ⊢ ↑(K + 1) ≤ ↑(cnt W (i :: γ) (Walk.pos W γ) i) - ↑b * ↑(cnt W (i :: γ) (Walk.pos W γ + dir i) (opp i)) -/ omega,
      ← one_le_pow₀ one_le_two, zpow_natCast, mul_one]
  --> γ : Path
  --> ⊢ next W (fun γ => ∑ z ∈ past W γ, θ ^ l γ z * 2 ^ n (past W γ) z * f (Walk.pos W γ - z)) γ ≤ ∑ z ∈ past W γ, θ ^ l γ z * 2 ^ n (past W γ) z * f (Walk.pos W γ - z) + C / θ ^ (K + 1) * (θ ^ (K + 1) * f (dir i)) * fresh (past W γ) (Walk.pos W γ)
  have e (z) (m : ℕ) (w : Fin 4 → ℝ) : ∑ j, w j * (θ ^ l (j :: γ) z * 2 ^ m * f (Walk.pos W (j :: γ) - z)) =
      θ ^ l γ z * (2 ^ m * ∑ j, w j * (θ ^ gain dir i b (Walk.pos W γ - z) j * f (Walk.pos W γ - z + dir j))) := by
    simp only [mul_sum, ls, zpow_add₀ θ0, pos_cons, add_sub_right_comm]; congr! 1; /-> a✝ : x✝ ∈ univ  ⊢ w x✝ * (θ ^ l γ z * θ ^ gain dir i b (Walk.pos W γ - z) x✝ * 2 ^ m * f (Walk.pos W γ - z + dir x✝)) = θ ^ l γ z * (2 ^ m * (w x✝ * (θ ^ gain dir i b (Walk.pos W γ - z) x✝ * f (Walk.pos W γ - z + dir x✝)))) -/ ring
  simp only [next, past, mul_sum]
  --> ⊢ ∑ i, ∑ i_1 ∈ insert (Walk.pos W γ) (past W γ), prob (past W γ) (Walk.pos W γ) i * (θ ^ l (i :: γ) i_1 * 2 ^ n (insert (Walk.pos W γ) (past W γ)) i_1 * f (Walk.pos W (i :: γ) - i_1)) ≤ …
  rw [sum_comm]
  --> ⊢ ∑ y ∈ insert (Walk.pos W γ) (past W γ), ∑ x, prob (past W γ) (Walk.pos W γ) x * (θ ^ l (x :: γ) y * 2 ^ n (insert (Walk.pos W γ) (past W γ)) y * f (Walk.pos W (x :: γ) - y)) ≤ …
  simp only [e, prob, fresh]
  --> ⊢ ∑ y ∈ insert (Walk.pos W γ) (past W γ), θ ^ l γ y * (… * ∑ j, (if Walk.pos W γ ∈ past W γ then laterVisit j else firstVisit j) * (θ ^ gain dir i b (Walk.pos W γ - y) j * f (Walk.pos W γ - y + dir j))) ≤ … + … * if Walk.pos W γ ∈ past W γ then 0 else 1
  generalize Walk.pos W γ = x
  --> x : Cyl W
  --> ⊢ ∑ y ∈ insert x (past W γ), θ ^ l γ y * (2 ^ n (insert x (past W γ)) y * ∑ j, (if x ∈ past W γ then laterVisit j else firstVisit j) * (θ ^ gain dir i b (x - y) j * f (x - y + dir j))) ≤ ∑ z ∈ past W γ, θ ^ l γ z * 2 ^ n (past W γ) z * f (x - z) + … * if x ∈ past W γ then 0 else 1
  split_ifs with c
  --> c : x ∈ past W γ
  --> ⊢ ∑ x_1 ∈ insert x (past W γ), θ ^ l γ x_1 * (2 ^ n (insert x (past W γ)) x_1 * ∑ x_2, laterVisit x_2 * (θ ^ gain dir i b (x - x_1) x_2 * f (x - x_1 + dir x_2))) ≤ … + … * 0
  · rw [insert_eq_of_mem c, mul_zero, add_zero]
    --> ⊢ ∑ x_1 ∈ past W γ, θ ^ l γ x_1 * (2 ^ n (past W γ) x_1 * …) ≤ …
    exact sum_le_sum fun z _ => by grw [h.old, mul_assoc]
  --> c : x ∉ past W γ
  --> ⊢ ∑ x_1 ∈ insert x (past W γ), θ ^ l γ x_1 * (2 ^ n (insert x (past W γ)) x_1 * ∑ x_2, firstVisit x_2 * (θ ^ gain dir i b (x - x_1) x_2 * f (x - x_1 + dir x_2))) ≤ … + … * 1
  rw [sum_insert c, add_comm]
  --> ⊢ ∑ x_1 ∈ past W γ, … + θ ^ l γ x * (2 ^ n (insert x (past W γ)) x * ∑ x_1, firstVisit x_1 * (θ ^ gain dir i b (x - x) x_1 * f (x - x + dir x_1))) ≤ …
  refine add_le_add (sum_le_sum fun z hz => ?_) ?_
  --> z : Cyl W;  hz : z ∈ past W γ
  --> ⊢ θ ^ l γ z * (2 ^ n (insert x (past W γ)) z * ∑ x_1, firstVisit x_1 * (θ ^ gain dir i b (x - z) x_1 * f (x - z + dir x_1))) ≤ …
  · have sub : {u ∈ s | z + u ∉ insert x (past W γ)} ⊆ {u ∈ s | z + u ∉ past W γ} := by gcongr; /-> u : Cyl W;  a✝ : u ∈ s  ⊢ past W γ ⊆ insert x (past W γ) -/ simp
    by_cases k : x - z ∈ s
    --> k : x - z ∈ s
    · have : n (insert x (past W γ)) z + 1 ≤ n (past W γ) z :=
        card_lt_card ((ssubset_iff_of_subset sub).2 ⟨x - z, by simp [k, c]⟩)
      have f0 := h.pos (x - z)
      --> f0 : 0 < f (x - z)
      grw [← pow_le_pow_right₀ one_le_two this, ← h.old (x - z), mul_assoc, pow_succ, mul_assoc, mul_sum _ _ 2]
      --> ⊢ … ≤ θ ^ l γ z * (2 ^ n (insert x (past W γ)) z * ∑ i_1, 2 * (laterVisit i_1 * (θ ^ gain dir i b (x - z) i_1 * f (x - z + dir i_1))))
      gcongr _ * (_ * ∑ j, ?_) with j
      --> j : Fin 4;  a✝ : j ∈ univ
      --> ⊢ firstVisit j * (θ ^ gain dir i b (x - z) j * f (x - z + dir j)) ≤ 2 * (laterVisit j * (θ ^ gain dir i b (x - z) j * f (x - z + dir j)))
      have := h.pos (x - z + dir j)
      --> this : 0 < f (x - z + dir j)
      grw [(first_le j).2, mul_assoc]
    --> k : x - z ∉ s
    · grw [h.new _ (by simp [k, sub_eq_zero, (ne_of_mem_of_not_mem hz c).symm]), mul_assoc]
      --> ⊢ θ ^ l γ z * (2 ^ n (insert x (past W γ)) z * f (x - z)) ≤ θ ^ l γ z * (2 ^ n (past W γ) z * f (x - z))
      have := h.pos (x - z)
      --> this : 0 < f (x - z)
      gcongr _ * (?_ * _); /-> ⊢ 2 ^ n (insert x (past W γ)) z ≤ 2 ^ n (past W γ) z -/ exact pow_le_pow_right₀ one_le_two (card_le_card sub)
  --> ⊢ θ ^ l γ x * (2 ^ n (insert x (past W γ)) x * ∑ x_1, firstVisit x_1 * (θ ^ gain dir i b (x - x) x_1 * f (x - x + dir x_1))) ≤ C / θ ^ (K + 1) * (θ ^ (K + 1) * f (dir i)) * 1
  · have : cnt W γ x i = 0 := by_contra fun k => c (mem_past k).1
    rw [sub_self]; simp only [zero_add]
    --> ⊢ θ ^ l γ x * (2 ^ n (insert x (past W γ)) x * ∑ x, firstVisit x * (θ ^ gain dir i b 0 x * f (dir x))) ≤ …
    grw [zpow_le_one_of_nonpos₀ (n := l γ x) θ1 (by simp [l, this]; /-> ⊢ 0 ≤ ↑b * ↑(cnt W γ (x + dir i) (opp i)) -/ positivity),
      pow_le_pow_right₀ one_le_two (show n _ x ≤ _ from card_filter_le ..), h.start]
    --> ⊢ 1 * (C * f (dir i)) ≤ C / θ ^ (K + 1) * (θ ^ (K + 1) * f (dir i)) * 1
    exact le_of_eq (by field)

open Fin.CommRing in
def toCyl (W : ℕ) [NeZero W] : Site →+ Cyl W := .prodMap (.id _) (Int.castAddHom _)

theorem toCyl_step (i : Fin 4) : toCyl W (step i) = dir i := by fin_cases i <;> simp [toCyl, step, dir]

def lift (y : Fin W) : ℤ := if y + 8 < W then y else y - W

theorem Super.cyl {s f} (h : Super step i b θ C s f) (hW : 29 ≤ W) (g : ℤ → ℝ)
    (flat : ∀ x y, y ≤ -8 ∨ 20 ≤ y → f (x, y) = g x) : ∃ s f, Super (G := Cyl W) dir i b θ C s f := by
  let L (u : Cyl W) : Site := (u.1, lift u.2)
  have inv (u) : toCyl W (L u) = u := by open Fin.CommRing in simp [toCyl, L, lift]
  have up (y : Fin W) : lift (y + 1) = lift y + 1 ∨ 20 ≤ lift y ∧ lift (y + 1) ≤ -8 := by
    rcases Hopf.succ_cases y with k | k <;> simp only [lift, k, Fin.val_zero] <;> omega
  have l0 : lift (0 : Fin W) = 0 := if_pos (by simp; /-> ⊢ 8 < W -/ omega)
  have L0 : L 0 = 0 := by simp [L, l0]
  have L1 (j) : L (dir j) = step j := by
    have a := up 0; have b := up (-1)
    --> h : Super step i b✝ θ C s f;  a : lift (0 + 1) = lift 0 + 1 ∨ 20 ≤ lift 0 ∧ lift (0 + 1) ≤ -8
    --> b : lift (-1 + 1) = lift (-1) + 1 ∨ 20 ≤ lift (-1) ∧ lift (-1 + 1) ≤ -8
    simp [l0] at a b
    --> a : lift 1 = 1;  b : 0 = lift (-1) + 1
    fin_cases j <;> simp [L, dir, step, l0] <;> omega
  have nb (u j) : f (L (u + dir j)) = f (L u + step j) := by
    fin_cases j <;> simp [L, dir, step]
    --> ⊢ f (u.1, lift (u.2 + 1)) = f (u.1, lift u.2 + 1)
    · rcases up u.2 with k | k <;> [rw [k]; (rw [flat, flat] <;> omega)]
    --> ⊢ f (u.1, lift (u.2 + -1)) = f (u.1, lift u.2 + -1)
    · rcases sub_add_cancel u.2 1 ▸ up (u.2 - 1) with k | k <;> [simp [k, sub_eq_add_neg]; (rw [← sub_eq_add_neg, flat, flat] <;> omega)]
  have inj := Function.LeftInverse.injective inv
  --> inj : Function.Injective L
  have ga (u j) : gain dir i b u j = gain step i b (L u) j := by simp only [gain, ← L0, ← L1, inj.eq_iff]
  refine ⟨s.image (toCyl W), fun u => f (L u), h.one, fun _ => h.pos _, fun u => ?_, fun u k => ?_, ?_⟩ <;>
    simp only [nb, ga, L0, L1]
  --> u : Cyl W  ⊢ ∑ x, laterVisit x * (θ ^ gain step i b (L u) x * f (L u + step x)) ≤ f (L u)
  · exact h.old _
  --> u : Cyl W;  k : u ∉ insert 0 (image (⇑(toCyl W)) s)
  --> ⊢ ∑ x, firstVisit x * (θ ^ gain step i b (L u) x * f (L u + step x)) ≤ f (L u)
  · exact h.new _ fun c => k (by simpa only [inv, image_insert, map_zero] using mem_image_of_mem (toCyl W) c)
  --> ⊢ 2 ^ #(image (⇑(toCyl W)) s) * ∑ x, firstVisit x * (θ ^ gain step i b 0 x * f (step x)) ≤ C * f (step i)
  · exact h.start.trans' (mul_le_mul_of_nonneg_right (pow_le_pow_right₀ one_le_two card_image_le) h.nonneg)

def allLt (n : ℕ) (f : ℕ → Bool) : Bool := n.rec true fun k r => (f k).rec false r

theorem allLt_iff {n : ℕ} {f : ℕ → Bool} : allLt n f ↔ ∀ k < n, f k := by
  induction n with
  | zero => simp [allLt]
  | succ n ih => rw [Nat.forall_lt_succ_right, ← ih]; simp only [allLt]; cases f n <;> simp

def entry (T x y : ℕ) : ℕ :=
  (Nat.beq 0 ((x.mul (Nat.sub 22 x)).mul (y.mul (Nat.sub 28 y)))).rec
    ((T.shiftRight (((x.mul 28).add y).mul 20)).land 1048575) 0

theorem entry_eq {x y : ℕ} (h : x = 0 ∨ 22 ≤ x ∨ y = 0 ∨ 28 ≤ y) : entry T x y = 0 := by
  rcases h with h | h | h | h <;> simp [entry, h]

def fast (c T x y : ℕ) : Bool :=
  ((((((entry T x.succ y).mul 6).add (entry T (x.sub 1) y)).add ((entry T x y.succ).mul 2)).add (entry T x (y.sub 1))).add
    (((entry T x (y.sub 1)).sub (entry T x.succ y)).mul 3)).ble
      (((entry T x y).mul 10).add (((c.mul 8).mul (Nat.pow 3 x)).div (Nat.pow 5 x)))

def table (c T : ℕ) (u : Site) : ℚ := entry T (u.1 + 16).toNat (u.2 + 8).toNat + 15 * c * (3 / 5) ^ (u.1 + 16)

def tilted (w : Fin 4 → ℚ) (i : Fin 4) (b : ℕ) (θ : ℚ) (c T : ℕ) (u : Site) : ℚ :=
  ∑ j, w j / 10 * (θ ^ gain step i b u j * table c T (u + step j))

def slow (i : Fin 4) (b : ℕ) (θ : ℚ) (s : Finset Site) (c T : ℕ) (u : Site) : Bool :=
  tilted ![3, 1, 2, 4] i b θ c T u ≤ table c T u ∧ (u ∉ insert 0 s → tilted ![6, 1, 2, 1] i b θ c T u ≤ table c T u)

def Cert (i : Fin 4) (b : ℕ) (θ C : ℚ) (s : Finset Site) (c T : ℕ) : Bool :=
  1 ≤ θ ∧ 0 < c ∧ 2 ^ #s * tilted ![6, 1, 2, 1] i b θ c T 0 ≤ C * table c T (step i) ∧ slow i b θ s c T 0 ∧
    slow i b θ s c T (step i) ∧ allLt 23 fun x => allLt 29 fun y => fast c T x y || slow i b θ s c T (x - 16, y - 8)

theorem Cert.seldom {θ C s} (h : Cert i b θ C s c T) (hW : 29 ≤ W) (K : ℕ) :
    Seldom W (fun γ => ∃ z, K + b * cnt W γ (z + dir i) (opp i) < cnt W γ z i) (C / θ ^ (K + 1)) := by
  obtain ⟨θ1, c0, st, s0, s1, all⟩ := of_decide_eq_true h
  --> θ1 : 1 ≤ θ;  c0 : 0 < c;  st : 2 ^ #s * tilted ![6, 1, 2, 1] i b θ c T 0 ≤ C * table c T (step i)
  --> s0 : slow i b θ s c T 0 = true;  s1 : slow i b θ s c T (step i) = true
  --> all : (allLt 23 fun x => allLt 29 fun y => fast c T x y || slow i b θ s c T (↑x - 16, ↑y - 8)) = true
  have k (u) : slow i b θ s c T u := by
    by_cases e : u = 0 ∨ u = step i
    --> e : u = 0 ∨ u = step i
    · rcases e with rfl | rfl <;> assumption
    --> e : ¬(u = 0 ∨ u = step i)
    simp only [allLt_iff, Bool.or_eq_true, not_or] at all e
    --> all : ∀ k < 23, ∀ k_1 < 29, fast c T k k_1 = true ∨ slow i b θ s c T (↑k - 16, ↑k_1 - 8) = true
    --> e : ¬u = 0 ∧ ¬u = step i
    obtain ⟨x, y, rfl⟩ : ∃ x y, u = (x - 16, y - 8) := ⟨u.1 + 16, u.2 + 8, by simp⟩
    --> ⊢ slow i b θ s c T (x - 16, y - 8) = true
    by_contra no
    --> no : ¬slow i b θ s c T (x - 16, y - 8) = true  ⊢ False
    let E (x y : ℤ) : ℚ := entry T x.toNat y.toNat
    suffices k : 3 * max (E (x + 1) y) (E x (y - 1)) + 3 * E (x + 1) y + E (x - 1) y + 2 * E x (y + 1) + E x (y - 1) ≤
        10 * E x y + c * 8 * (3 / 5) ^ x by
      --> k : 3 * max (E (x + 1) y) (E x (y - 1)) + 3 * E (x + 1) y + E (x - 1) y + 2 * E x (y + 1) + E x (y - 1) ≤ 10 * E x y + ↑c * 8 * (3 / 5) ^ x
      have t (x y) : table c T (x - 16, y - 8) = E x y + 15 * c * (3 / 5) ^ x := by simp [table, E]
      refine no (decide_eq_true ⟨?_, fun _ => ?_⟩) <;>
      · simp only [tilted, gain, e, false_and, if_false]
        simp [Fin.sum_univ_four, step, sub_add_eq_add_sub, t, zpow_add₀]
        simp only [← sub_eq_add_neg]
        linarith [le_max_left (E (x + 1) y) (E x (y - 1)), le_max_right (E (x + 1) y) (E x (y - 1)),
          show (0 : ℚ) ≤ c * (3 / 5) ^ x by positivity]
    by_cases box : 0 ≤ x ∧ x < 23 ∧ 0 ≤ y ∧ y < 29
    swap; /-> box : ¬(0 ≤ x ∧ x < 23 ∧ 0 ≤ y ∧ y < 29) -/ · simp (disch := omega) only [E, entry_eq]; simp; /-> ⊢ 0 ≤ ↑c * 8 * (3 / 5) ^ x -/ positivity
    --> box : 0 ≤ x ∧ x < 23 ∧ 0 ≤ y ∧ y < 29
    lift x to ℕ using box.1; lift y to ℕ using box.2.2.1
    --> x y : ℕ;  e : ¬(↑x - 16, ↑y - 8) = 0 ∧ ¬(↑x - 16, ↑y - 8) = step i
    --> no : ¬slow i b θ s c T (↑x - 16, ↑y - 8) = true;  box : 0 ≤ ↑x ∧ ↑x < 23 ∧ 0 ≤ ↑y ∧ ↑y < 29
    --> ⊢ 3 * max (E (↑x + 1) ↑y) (E (↑x) (↑y - 1)) + 3 * E (↑x + 1) ↑y + E (↑x - 1) ↑y + 2 * E (↑x) (↑y + 1) + E (↑x) (↑y - 1) ≤ 10 * E ↑x ↑y + ↑c * 8 * (3 / 5) ^ ↑x
    have k := (all x (by omega) y (by omega)).resolve_right no
    --> k : fast c T x y = true
    have a := Nat.cast_div_le (α := ℚ) (m := c * 8 * 3 ^ x) (n := 5 ^ x)
    --> a : ↑(c * 8 * 3 ^ x / 5 ^ x) ≤ ↑(c * 8 * 3 ^ x) / ↑(5 ^ x)
    push_cast at a
    --> a : ↑(c * 8 * 3 ^ x / 5 ^ x) ≤ ↑c * 8 * 3 ^ x / 5 ^ x
    grw [zpow_natCast, div_pow, ← mul_div_assoc, ← a]
    --> ⊢ … ≤ 10 * E ↑x ↑y + ↑(c * 8 * 3 ^ x / 5 ^ x)
    simp [fast, show ∀ a b : ℕ, a.div b = a / b from fun _ _ => rfl] at k
    --> k : entry T (x + 1) y * 6 + entry T (x - 1) y + entry T x (y + 1) * 2 + entry T x (y - 1) + (entry T x (y - 1) - entry T (x + 1) y) * 3 ≤ entry T x y * 10 + c * 8 * 3 ^ x / 5 ^ x
    simp [E]; norm_cast; /-> ⊢ 3 * max (entry T (x + 1) y) (entry T x (y - 1)) + 3 * entry T (x + 1) y + entry T (x - 1) y + 2 * entry T x (y + 1) + entry T x (y - 1) ≤ 10 * entry T x y + c * 8 * 3 ^ x / 5 ^ x -/ omega
  have cast (u) : ∑ j, laterVisit j * ((θ : ℝ) ^ gain step i b u j * table c T (u + step j)) =
      tilted ![3, 1, 2, 4] i b θ c T u ∧ ∑ j, firstVisit j * ((θ : ℝ) ^ gain step i b u j * table c T (u + step j)) =
      tilted ![6, 1, 2, 1] i b θ c T u := by simp [tilted, Fin.sum_univ_four, laterVisit, firstVisit]
  replace k (u) := of_decide_eq_true (k u)
  --> k : ∀ (u : Site), tilted ![3, 1, 2, 4] i b θ c T u ≤ table c T u ∧ (u ∉ insert 0 s → tilted ![6, 1, 2, 1] i b θ c T u ≤ table c T u)
  have : Super step i b θ C s (table c T ·) := by
    refine ⟨mod_cast θ1, fun u => by unfold table; positivity, fun u => (cast u).1.trans_le (mod_cast (k u).1),
      fun u h => (cast u).2.trans_le (mod_cast (k u).2 h), ?_⟩
    --> ⊢ 2 ^ #s * ∑ j, firstVisit j * (↑θ ^ gain step i b 0 j * ↑(table c T (step j))) ≤ ↑C * ↑(table c T (step i))
    have := (cast 0).2
    --> this : ∑ j, firstVisit j * (↑θ ^ gain step i b 0 j * ↑(table c T (0 + step j))) = ↑(tilted ![6, 1, 2, 1] i b θ c T 0)
    simp only [zero_add] at this
    --> this : ∑ x, firstVisit x * (↑θ ^ gain step i b 0 x * ↑(table c T (step x))) = ↑(tilted ![6, 1, 2, 1] i b θ c T 0)
    rw [this]; /-> ⊢ 2 ^ #s * ↑(tilted ![6, 1, 2, 1] i b θ c T 0) ≤ ↑C * ↑(table c T (step i)) -/ exact_mod_cast st
  obtain ⟨s, f, k⟩ := this.cyl hW (fun x => 15 * c * (3 / 5) ^ (x + 16)) fun x y h => by
    --> x y : ℤ;  h : y ≤ -8 ∨ 20 ≤ y  ⊢ ↑(table c T (x, y)) = 15 * ↑c * (3 / 5) ^ (x + 16)
    rw [table, entry_eq (by omega)]; /-> ⊢ ↑(↑0 + 15 * ↑c * (3 / 5) ^ ((x, y).1 + 16)) = 15 * ↑c * (3 / 5) ^ (x + 16) -/ simp
  --> h : Cert i b θ C s✝ c T = true
  --> st : 2 ^ #s✝ * tilted ![6, 1, 2, 1] i b θ c T 0 ≤ C * table c T (step i)
  --> s0 : slow i b θ s✝ c T 0 = true;  s1 : slow i b θ s✝ c T (step i) = true
  --> all : (allLt 23 fun x => allLt 29 fun y => fast c T x y || slow i b θ s✝ c T (↑x - 16, ↑y - 8)) = true
  --> k✝ : ∀ (u : Site), tilted ![3, 1, 2, 4] i b θ c T u ≤ table c T u ∧ (u ∉ insert 0 s✝ → tilted ![6, 1, 2, 1] i b θ c T u ≤ table c T u)
  --> this : Super step i b (↑θ) (↑C) s✝ fun x => ↑(table c T x);  s : Finset (Cyl W);  f : Cyl W → ℝ
  --> k : Super dir i b (↑θ) (↑C) s f
  exact k.seldom K

end
end Walk
end

section -- Walk.Flow
/-! For each flow, the weights of its lane configurations add up to the probability of its paths. -/

namespace Walk
open Finset Function Wrap Net Problem
noncomputable section

def par (o : Fin 4 → ℕ) (i : Fin 4) : ℕ := o i % 2

def mono (o : Fin 4 → ℕ) : ℝ := ∏ d, laterVisit d ^ ((o d + 1) / 2) / (o d / 2).factorial

/-- `exits`, for a site that is fresh (`f = 1`) or not (`f = 0`). -/
def leave (f : ℝ) (o : Fin 4 → ℕ) : ℝ :=
  ((∑ d, o d) / 2).factorial * mono o * (1 + f * (share (o 0) (∑ d, o d) - 3 / 4 * share (o 3) (∑ d, o d)))

theorem mono_change {o p : Fin 4 → ℕ} (i : Fin 4) (k : ℕ) (h : ∀ j ≠ i, p j = o j) (a : o i / 2 = p i / 2 + 1)
    (b : (o i + 1) / 2 = (p i + 1) / 2 + k) : laterVisit i ^ k * mono p = (o i / 2 : ℕ) * mono o := by
  simp only [mono, ← mul_prod_erase _ _ (mem_univ i), ← mul_assoc, a, b, Nat.factorial_succ]
  --> ⊢ laterVisit i ^ k * (laterVisit i ^ ((p i + 1) / 2) / ↑(p i / 2).factorial) * ∏ d ∈ univ.erase i, laterVisit d ^ ((p d + 1) / 2) / ↑(p d / 2).factorial = ↑(p i / 2 + 1) * (laterVisit i ^ ((p i + 1) / 2 + k) / ↑((p i / 2 + 1) * (p i / 2).factorial)) * ∏ d ∈ univ.erase i, laterVisit d ^ ((o d + 1) / 2) / ↑(o d / 2).factorial
  congr 1
  --> ⊢ laterVisit i ^ k * (laterVisit i ^ ((p i + 1) / 2) / ↑(p i / 2).factorial) = ↑(p i / 2 + 1) * (laterVisit i ^ ((p i + 1) / 2 + k) / ↑((p i / 2 + 1) * (p i / 2).factorial))
  · push_cast; field_simp; /-> ⊢ laterVisit i ^ k * laterVisit i ^ ((p i + 1) / 2) = laterVisit i ^ ((p i + 1) / 2 + k) -/ ring
  --> ⊢ ∏ d ∈ univ.erase i, laterVisit d ^ ((p d + 1) / 2) / ↑(p d / 2).factorial = ∏ d ∈ univ.erase i, laterVisit d ^ ((o d + 1) / 2) / ↑(o d / 2).factorial
  · exact prod_congr rfl fun j hj => by rw [h j (ne_of_mem_erase hj)]

theorem leave_first {G : Type*} [DecidableEq G] (A : Finset G) (x : G) {o : Fin 4 → ℕ} (h : 2 ≤ ∑ d, o d)
    (hp : ∑ d, par o d ≤ 1) : leave (fresh A x) o =
      ∑ i, prob A x i * if 2 ≤ o i then leave 0 fun j => o j - if j = i then 2 else 0 else 0 := by
  obtain ⟨n, hn⟩ : ∃ n, (∑ d, o d) / 2 = n + 1 := Nat.exists_eq_succ_of_ne_zero (by omega)
  have e (i) : (if 2 ≤ o i then leave 0 fun j => o j - if j = i then 2 else 0 else 0) =
      n.factorial * ((o i / 2 : ℕ) * mono o) / laterVisit i := by
    split_ifs with c
    swap; /-> c : ¬2 ≤ o i  ⊢ 0 = ↑n.factorial * (↑(o i / 2) * mono o) / laterVisit i -/ · simp [show o i / 2 = 0 by omega]
    --> c : 2 ≤ o i
    --> ⊢ (leave 0 fun j => o j - if j = i then 2 else 0) = ↑n.factorial * (↑(o i / 2) * mono o) / laterVisit i
    have : laterVisit i ≠ 0 := by fin_cases i <;> simp [laterVisit]
    rw [← mono_change (p := fun j => o j - if j = i then 2 else 0) i 1 (by grind) (by grind) (by grind), leave,
      show (∑ j, (o j - if j = i then 2 else 0)) / 2 = n by simp only [Fin.sum_univ_four] at hn ⊢; /-> hn : (o 0 + o 1 + o 2 + o 3) / 2 = n + 1  ⊢ ((o 0 - if 0 = i then 2 else 0) + (o 1 - if 1 = i then 2 else 0) + (o 2 - if 2 = i then 2 else 0) + (o 3 - if 3 = i then 2 else 0)) / 2 = n -/ fin_cases i <;> grind]
    --> ⊢ (↑n.factorial * mono …) * (1 + 0 * (share (o 0 - if 0 = i then 2 else 0) (∑ d, (o d - if d = i then 2 else 0)) - 3 / 4 * share (o 3 - if 3 = i then 2 else 0) (∑ d, (o d - if d = i then 2 else 0)))) = ↑n.factorial * (laterVisit i ^ 1 * mono fun j => o j - if j = i then 2 else 0) / laterVisit i
    field_simp; /-> ⊢ (mono …) * (4 + 0 * (share (o 0 - if 0 = i then 2 else 0) (∑ j, (o j - if j = i then 2 else 0)) * 4 - 3 * share (o 3 - if 3 = i then 2 else 0) (∑ j, (o j - if j = i then 2 else 0)))) = (mono …) * 4 -/ ring
  have s : o 0 / 2 + o 1 / 2 + o 2 / 2 + o 3 / 2 = n + 1 := by simp only [Fin.sum_univ_four, par] at hn hp; /-> hn : (o 0 + o 1 + o 2 + o 3) / 2 = n + 1;  hp : o 0 % 2 + o 1 % 2 + o 2 % 2 + o 3 % 2 ≤ 1 -/ omega
  replace s := congrArg (Nat.cast (R := ℝ)) s
  --> s : ↑(o 0 / 2 + o 1 / 2 + o 2 / 2 + o 3 / 2) = ↑(n + 1)
  simp only [e]
  --> ⊢ leave (fresh A x) o = ∑ x_1, prob A x x_1 * (↑n.factorial * (↑(o x_1 / 2) * mono o) / laterVisit x_1)
  simp only [leave, share, hn, if_neg h.not_gt, Nat.factorial_succ, fresh]
  --> ⊢ ↑((n + 1) * n.factorial) * mono o * (1 + (if x ∈ A then 0 else 1) * (↑(o 0 / 2) / ↑(n + 1) - 3 / 4 * (↑(o 3 / 2) / ↑(n + 1)))) = …
  push_cast at s ⊢
  --> s : ↑(o 0 / 2) + ↑(o 1 / 2) + ↑(o 2 / 2) + ↑(o 3 / 2) = ↑n + 1
  --> ⊢ (↑n + 1) * ↑n.factorial * mono o * (1 + (if x ∈ A then 0 else 1) * (↑(o 0 / 2) / (↑n + 1) - 3 / 4 * (↑(o 3 / 2) / (↑n + 1)))) = …
  split_ifs with c <;> [rw [sum_old c]; rw [sum_new c]] <;> simp [laterVisit] <;> field_simp <;> rw [← s] <;> ring

theorem leave_last (f : ℝ) {c : Fin 4 → ℕ} (h : ∑ i, c i ≠ 0) :
    ∑ k with ∀ i, ind k i ≤ c i, (-1) ^ (∑ i, ind k i) * leave f (fun j => 2 * c j - ind k j) = 0 := by
  obtain ⟨n, hn⟩ := Nat.exists_eq_add_one_of_ne_zero h
  --> n : ℕ;  hn : ∑ i, c i = n + 1
  have e (i) : (if ∀ j, ind (some i) j ≤ c j then -leave f fun j => 2 * c j - ind (some i) j else 0) =
      -(n.factorial * (c i * mono (2 * c ·)) * (1 + f * (share (2 * c 0 - ind (some i) 0) (2 * n + 1) -
        3 / 4 * share (2 * c 3 - ind (some i) 3) (2 * n + 1)))) := by
    split_ifs with k
    swap; /-> k : ¬∀ (j : Fin 4), ind (some i) j ≤ c j  ⊢ 0 = -(↑n.factorial * (↑(c i) * mono fun x => 2 * c x) * (1 + f * (share (2 * c 0 - ind (some i) 0) (2 * n + 1) - 3 / 4 * share (2 * c 3 - ind (some i) 3) (2 * n + 1)))) -/ · simp [show c i = 0 by grind [ind]]
    --> k : ∀ (j : Fin 4), ind (some i) j ≤ c j
    --> ⊢ (-leave f fun j => 2 * c j - ind (some i) j) = -(↑n.factorial * (↑(c i) * mono fun x => 2 * c x) * (1 + f * (share (2 * c 0 - ind (some i) 0) (2 * n + 1) - 3 / 4 * share (2 * c 3 - ind (some i) 3) (2 * n + 1))))
    replace k : 1 ≤ c i := by simpa [ind] using k i
    have := mono_change (o := (2 * c ·)) (p := fun j => 2 * c j - ind (some i) j) i 0 (by grind [ind])
      (by grind [ind]) (by grind [ind])
    --> this : (laterVisit i ^ 0 * mono fun j => 2 * c j - ind (some i) j) = ↑(2 * c i / 2) * mono fun x => 2 * c x
    rw [leave, show ∑ j, (2 * c j - ind (some i) j) = 2 * n + 1 by
      simp only [Fin.sum_univ_four] at hn ⊢; /-> hn : c 0 + c 1 + c 2 + c 3 = n + 1  ⊢ 2 * c 0 - ind (some i) 0 + (2 * c 1 - ind (some i) 1) + (2 * c 2 - ind (some i) 2) + (2 * c 3 - ind (some i) 3) = 2 * n + 1 -/ fin_cases i <;> simp [ind] at k ⊢ <;> omega]
    --> ⊢ -((↑((2 * n + 1) / 2).factorial * mono fun j => 2 * c j - ind (some i) j) * …) = -(↑n.factorial * (↑(c i) * mono fun x => 2 * c x) * (1 + f * (share (2 * c 0 - ind (some i) 0) (2 * n + 1) - 3 / 4 * share (2 * c 3 - ind (some i) 3) (2 * n + 1))))
    simp at this; /-> this : (mono fun j => 2 * c j - ind (some i) j) = ↑(c i) * mono fun x => 2 * c x -/ simp [this, Nat.mul_add_div]
  have s (j) : ∑ i, c i * share (2 * c j - ind (some i) j) (2 * n + 1) = c j := by
    rw [← add_sum_erase _ _ (mem_univ j)] at hn ⊢
    --> hn : c j + ∑ x ∈ univ.erase j, c x = n + 1
    --> ⊢ ↑(c j) * share (2 * c j - ind (some j) j) (2 * n + 1) + ∑ x ∈ univ.erase j, ↑(c x) * share (2 * c j - ind (some x) j) (2 * n + 1) = ↑(c j)
    rw [sum_congr rfl fun i hi => by rw [ind, if_neg (by simpa using hi)], ← sum_mul, ← Nat.cast_sum]
    --> ⊢ … + ↑(∑ x ∈ univ.erase j, c x) * share (2 * c j - 0) (2 * n + 1) = ↑(c j)
    generalize ∑ i ∈ univ.erase j, c i = b, c j = a at hn ⊢
    --> b a : ℕ;  hn : a + b = n + 1
    --> ⊢ ↑a * share (2 * a - ind (some j) j) (2 * n + 1) + ↑b * share (2 * a - 0) (2 * n + 1) = ↑a
    rcases a with _ | a
    --> hn : 0 + b = n + 1
    --> ⊢ ↑0 * share (2 * 0 - ind (some j) j) (2 * n + 1) + ↑b * share (2 * 0 - 0) (2 * n + 1) = ↑0
    · simp [share]
    --> hn : a + 1 + b = n + 1
    --> ⊢ ↑(a + 1) * share (2 * (a + 1) - ind (some j) j) (2 * n + 1) + ↑b * share (2 * (a + 1) - 0) (2 * n + 1) = ↑(a + 1)
    obtain rfl : n = a + b := by omega
    --> ⊢ ↑(a + 1) * share (2 * (a + 1) - ind (some j) j) (2 * (a + b) + 1) + ↑b * share (2 * (a + 1) - 0) (2 * (a + b) + 1) = ↑(a + 1)
    by_cases z : a + b = 0
    --> z : a + b = 0
    · simp [share, ind, Nat.add_eq_zero_iff.1 z]
    --> z : ¬a + b = 0
    simp only [share, ind, if_true, if_neg (show ¬2 * (a + b) + 1 < 2 by omega), show (2 * (a + 1) - 1) / 2 = a by omega]
    --> ⊢ ↑(a + 1) * (↑a / ↑((2 * (a + b) + 1) / 2)) + ↑b * (↑((2 * (a + 1) - 0) / 2) / ↑((2 * (a + b) + 1) / 2)) = ↑(a + 1)
    rify at z; simp [Nat.mul_add_div]; /-> z : ¬↑a + ↑b = 0  ⊢ (↑a + 1) * (↑a / (↑a + ↑b)) + ↑b * ((↑a + 1) / (↑a + ↑b)) = ↑a + 1 -/ field_simp
  have s0 := s 0; have s3 := s 3
  --> s0 : ∑ i, ↑(c i) * share (2 * c 0 - ind (some i) 0) (2 * n + 1) = ↑(c 0)
  --> s3 : ∑ i, ↑(c i) * share (2 * c 3 - ind (some i) 3) (2 * n + 1) = ↑(c 3)
  simp only [sum_filter, Fintype.sum_option, sum_ind, reduceCtorEq, if_false, pow_one, neg_one_mul, e]
  --> ⊢ (if ∀ (i : Fin 4), ind none i ≤ c i then ((-1) ^ if True then 0 else 1) * leave f fun j => 2 * c j - ind none j else 0) + ∑ x, -(↑n.factorial * (↑(c x) * mono fun x => 2 * c x) * (1 + f * (share (2 * c 0 - ind (some x) 0) (2 * n + 1) - 3 / 4 * share (2 * c 3 - ind (some x) 3) (2 * n + 1)))) = 0
  simp [show ind none = 0 from rfl, leave, ← mul_sum, hn, share.eq_1 _ (2 * (n + 1)), Nat.factorial_succ,
    show ¬2 * (n + 1) ≤ 1 by omega]
  --> ⊢ ((↑n + 1) * ↑n.factorial * mono fun j => 2 * c j) * (1 + f * (↑(c 0) / (↑n + 1) - 3 / 4 * (↑(c 3) / (↑n + 1)))) + -∑ x, ↑n.factorial * (↑(c x) * mono fun j => 2 * c j) * … = 0
  simp only [Fin.sum_univ_four] at hn s0 s3 ⊢
  --> hn : c 0 + c 1 + c 2 + c 3 = n + 1
  --> s0 : ↑(c 0) * share (2 * c 0 - ind (some 0) 0) (2 * n + 1) + ↑(c 1) * share (2 * c 0 - ind (some 1) 0) (2 * n + 1) + ↑(c 2) * share (2 * c 0 - ind (some 2) 0) (2 * n + 1) + ↑(c 3) * share (2 * c 0 - ind (some 3) 0) (2 * n + 1) = ↑(c 0)
  --> s3 : ↑(c 0) * share (2 * c 3 - ind (some 0) 3) (2 * n + 1) + ↑(c 1) * share (2 * c 3 - ind (some 1) 3) (2 * n + 1) + ↑(c 2) * share (2 * c 3 - ind (some 2) 3) (2 * n + 1) + ↑(c 3) * share (2 * c 3 - ind (some 3) 3) (2 * n + 1) = ↑(c 3)
  --> ⊢ (long)
  rify at hn
  --> hn : ↑(c 0) + ↑(c 1) + ↑(c 2) + ↑(c 3) = ↑n + 1  ⊢ (long)
  linear_combination (norm := (field_simp; ring)) -(n.factorial * mono (2 * c ·)) * (hn + f * (s0 - 3 / 4 * s3))

variable {W : ℕ} [NeZero W] {B : Finset (Cyl W)} {c : Cyl W → Fin 4 → ℕ} {b : Cyl W}

def half (m : Cyl W → Fin 4 → ℕ) (z : Cyl W) (i : Fin 4) : ℕ := (m z i + 1) / 2

abbrev Balanced (a b : Cyl W) (m : Cyl W → Fin 4 → ℕ) (z : Cyl W) : Prop :=
  ∑ i, arrive m z i + (if z = a then 2 else 0) = ∑ i, m z i + if z = b then 2 else 0

open Classical in
def weight (B A : Finset (Cyl W)) (a b : Cyl W) (m : Cyl W → Fin 4 → ℕ) : ℝ :=
  (if ∀ z, Balanced a b m z then ∏ z ∈ B, loc (par (arrive m z)) (par (m z)) else 0) * ∏ z ∈ B, leave (fresh A z) (m z)

open Classical in
theorem weight_closed {A : Finset (Cyl W)} {m} (hB : ∀ z ∉ B, half m z = 0) (h : weight B A b b m ≠ 0) (z : Cyl W) :
    ∑ i, arrive (half m) z i = ∑ i, half m z i ∧ ∃ k, ∀ i, ind k i = m z i % 2 := by
  obtain ⟨bal, h⟩ := ite_ne_right_iff.1 (left_ne_zero_of_mul h)
  --> bal : ∀ (z : Cyl W), Balanced b b m z;  h : ∏ z ∈ B, loc (par (arrive m z)) (par (m z)) ≠ 0
  replace bal := add_right_cancel (bal z)
  --> bal : ∑ i, arrive m z i = ∑ i, m z i
  have : ∑ j, par (arrive m z) j ≤ 1 ∧ ∑ j, par (m z) j ≤ 1 := by
    by_cases hz : z ∈ B
    --> hz : z ∈ B
    · exact (ite_ne_right_iff.1 (prod_ne_zero_iff.1 h z hz)).1
    --> hz : z ∉ B
    have e (i) : m z i = 0 := by have : (m z i + 1) / 2 = 0 := congrFun (hB z hz) i; omega
    simp [e] at bal; /-> bal : ∀ (i : Fin 4), arrive m z i = 0 -/ simp [par, e, bal]
  refine ⟨?_, (by decide +kernel : ∀ o : Fin 4 → Fin 2, ∑ j, (o j).val ≤ 1 → ∃ k, ∀ i, ind k i = o i)
    (fun i => .ofNat 2 (m z i)) this.2⟩
  --> ⊢ ∑ i, arrive (half m) z i = ∑ i, half m z i
  have e (m) : 2 * ∑ i, half m z i = ∑ i, m z i + ∑ i, par (m z) i := by
    rw [mul_sum, ← sum_add_distrib]; congr! 1; simp only [half, par]; /-> x✝ : Fin 4;  a✝ : x✝ ∈ univ  ⊢ 2 * ((m z x✝ + 1) / 2) = m z x✝ + m z x✝ % 2 -/ omega
  have a := e m
  --> a : 2 * ∑ i, half m z i = ∑ i, m z i + ∑ i, par (m z) i
  have b : 2 * ∑ i, arrive (half m) z i = _ := e (arrive m)
  --> h✝ : weight B A b✝ b✝ m ≠ 0
  --> b : 2 * ∑ i, arrive (half m) z i = ∑ i, arrive m z i + ∑ i, par (arrive m z) i
  omega

open Classical in
/-- The sum is the determinant of the Laplacian of last exits. -/
theorem hasSum_closed (hW : Odd W) (A : Finset (Cyl W)) (hB : ∀ z ∉ B, c z = 0) (hc : c ≠ 0) :
    HasSum (fun m => if half m = c then weight B A b b m else 0) 0 := by
  by_cases cl : Closed c
  swap
  --> cl : ¬Closed c
  · convert! hasSum_zero with m
    --> m : Cyl W → Fin 4 → ℕ  ⊢ (if half m = c then weight B A b b m else 0) = 0
    exact ite_eq_right_iff.2 fun e => by_contra fun k => cl (e ▸ fun z => (weight_closed (e ▸ hB) k z).1)
  --> cl : Closed c
  obtain ⟨N, p, mo, rfl⟩ : ∃ N, ∃ p : Fin N → Cyl W, StrictMono (fun x => toLex (p x)) ∧ univ.image p = B :=
    ⟨_, _, (orderEmbOfFin (α := ℤ ×ₗ Fin W) B rfl).strictMono, by
      --> ⊢ image (fun x => ↑((B.orderIsoOfFin ⋯).toOrderEmbedding.toEmbedding x)) univ = B
      convert! image_orderEmbOfFin_univ (α := ℤ ×ₗ Fin W) B rfl⟩
  --> ⊢ HasSum (fun m => if half m = c then weight (image p univ) A b b m else 0) 0
  have inj : Injective p := mo.injective
  have mem (z) (h : ∑ i, c z i ≠ 0) : ∃ x, p x = z := by_contra fun k => h (by simp [hB z (by simpa using k)])
  have tg (x k) : ∃ y, (∀ i, ind k i ≤ c (p x) i) → p y = p x + mv k ∧ (∑ i, c (p y) i = 0 ↔ ∑ i, c (p x) i = 0) := by
    rcases k with _ | i
    --> ⊢ ∃ y, (∀ (i : Fin 4), ind none i ≤ c (p x) i) → p y = p x + mv none ∧ (∑ i, c (p y) i = 0 ↔ ∑ i, c (p x) i = 0)
    · exact ⟨x, by simp [mv]⟩
    --> i : Fin 4  ⊢ ∃ y, (∀ (i_1 : Fin 4), ind (some i) i_1 ≤ c (p x) i_1) → p y = p x + mv (some i) ∧ …
    by_cases h : c (p x) i = 0
    --> h : c (p x) i = 0
    · exact ⟨x, fun k => by simpa [ind, h] using k i⟩
    --> h : ¬c (p x) i = 0
    have k : ∑ j, c (p x + dir i) j ≠ 0 := by rw [← cl]; /-> ⊢ ∑ i_1, arrive c (p x + dir i) i_1 ≠ 0 -/ simpa using ⟨i, by simpa [arrive]⟩
    exact (mem _ k).imp fun y e _ => ⟨e, iff_of_false (e ▸ k) (by simpa using ⟨i, h⟩)⟩
  choose π hπ using tg
  --> π : Fin N → Move → Fin N
  --> hπ : ∀ (x : Fin N) (k : Move), (∀ (i : Fin 4), ind k i ≤ c (p x) i) → p (π x k) = p x + mv k ∧ (∑ i, c (p (π x k)) i = 0 ↔ ∑ i, c (p x) i = 0)
  let opts (x) : Finset Move := {k | ∀ i, ind k i ≤ c (p x) i}
  let g (x k) : Fin N → ℝ := ((-1) ^ (∑ i, ind k i) * leave (fresh A (p x)) fun j => 2 * c (p x) j - ind k j) •
    (1 : Matrix _ _ ℝ) (π x k)
  have det : Matrix.det (fun x => ∑ k ∈ opts x, g x k) = 0 := by
    refine Matrix.exists_mulVec_eq_zero_iff.1 ⟨fun x => if ∑ i, c (p x) i = 0 then 0 else 1, fun e => hc ?_, ?_⟩
    --> e : (fun x => if ∑ i, c (p x) i = 0 then 0 else 1) = 0  ⊢ c = 0
    · ext z i; by_contra k
      --> z : Cyl W;  i : Fin 4;  k : ¬c z i = 0 z i  ⊢ False
      obtain ⟨x, rfl⟩ := mem z (by simpa using ⟨i, k⟩)
      --> x : Fin N;  k : ¬c (p x) i = 0 (p x) i
      have := congrFun e x
      --> this : (if ∑ i, c (p x) i = 0 then 0 else 1) = 0 x
      simp at this; /-> this : ∀ (i : Fin 4), c (p x) i = 0 -/ exact k (this i)
    --> ⊢ (Matrix.mulVec (fun x => ∑ k ∈ opts x, g x k) fun x => if ∑ i, c (p x) i = 0 then 0 else 1) = 0
    ext x
    --> x : Fin N
    --> ⊢ Matrix.mulVec (fun x => ∑ k ∈ opts x, g x k) (fun x => if ∑ i, c (p x) i = 0 then 0 else 1) x = 0 x
    change (∑ k ∈ opts x, g x k) ⬝ᵥ _ = _
    --> ⊢ ((∑ k ∈ opts x, g x k) ⬝ᵥ fun x => if ∑ i, c (p x) i = 0 then 0 else 1) = 0 x
    simp only [sum_dotProduct, g, smul_dotProduct,
      show ∀ y v, (1 : Matrix (Fin N) _ ℝ) y ⬝ᵥ v = v y from fun y v => congrFun (Matrix.one_mulVec v) y]
    --> ⊢ (∑ x_1 ∈ opts x, (((-1) ^ ∑ i, ind x_1 i) * leave (fresh A (p x)) fun j => 2 * c (p x) j - ind x_1 j) • if ∑ i, c (p (π x x_1)) i = 0 then 0 else 1) = 0 x
    rw [sum_congr rfl fun k hk => by rw [if_congr (hπ x k (mem_filter.1 hk).2).2 rfl rfl], ← sum_smul]
    --> ⊢ ((∑ i ∈ opts x, ((-1) ^ ∑ i_1, ind i i_1) * leave (fresh A (p x)) fun j => 2 * c (p x) j - ind i j) • if ∑ i, c (p x) i = 0 then 0 else 1) = 0 x
    split_ifs with h
    --> h : ∑ i, c (p x) i = 0
    --> ⊢ (∑ i ∈ opts x, ((-1) ^ ∑ i_1, ind i i_1) * leave (fresh A (p x)) fun j => 2 * c (p x) j - ind i j) • 0 = 0 x
    · simp
    --> h : ¬∑ i, c (p x) i = 0
    --> ⊢ (∑ i ∈ opts x, ((-1) ^ ∑ i_1, ind i i_1) * leave (fresh A (p x)) fun j => 2 * c (p x) j - ind i j) • 1 = 0 x
    · rw [leave_last _ h]; /-> ⊢ 0 • 1 = 0 x -/ simp
  replace det := (Matrix.detRowAlternating.toMultilinearMap.map_sum_finset g opts).symm.trans det
  --> det : (∑ r ∈ Fintype.piFinset opts, ↑Matrix.detRowAlternating fun i => g i (r i)) = 0
  let K (κ : Fin N → Move) := extend p κ fun _ => none
  have Kp (κ x) : K κ (p x) = κ x := inj.extend_apply ..
  have K0 (κ z i) (h : K κ z = some i) : ∃ x, p x = z := by_contra fun k => by simp [K, extend_apply' _ _ _ k] at h
  have le {κ} (h : κ ∈ Fintype.piFinset opts) (z i) : ind (K κ z) i ≤ c z i ∧ ind (K κ z) i ≤ 1 := by
    by_cases k : K κ z = some i
    swap; /-> k : ¬K κ z = some i -/ · simp [ind, k]
    --> k : K κ z = some i
    obtain ⟨x, rfl⟩ := K0 _ _ _ k
    --> x : Fin N;  k : K κ (p x) = some i  ⊢ ind (K κ (p x)) i ≤ c (p x) i ∧ ind (K κ (p x)) i ≤ 1
    exact ⟨Kp .. ▸ (mem_filter.1 (Fintype.mem_piFinset.1 h x)).2 i, by simp [ind, k]⟩
  let M (κ z i) := 2 * c z i - ind (K κ z) i
  refine (by rintro f e h; exact e ▸ hasSum_sum_of_ne_finset_zero h : ∀ f, 0 = ∑ m ∈ (Fintype.piFinset opts).image M, f m →
    (∀ m ∉ (Fintype.piFinset opts).image M, f m = (0 : ℝ)) → HasSum f 0) _ ?_ ?_
  --> ⊢ 0 = ∑ m ∈ image M (Fintype.piFinset opts), if half m = c then weight (image p univ) A b b m else 0
  · rw [sum_image fun κ h κ' h' e => funext fun x => (by decide : ∀ k l, (∀ i, ind k i = ind l i) → k = l) _ _ fun i => by
      --> κ : Fin N → Move;  h : κ ∈ ↑(Fintype.piFinset opts);  κ' : Fin N → Move
      --> h' : κ' ∈ ↑(Fintype.piFinset opts);  e : M κ = M κ';  x : Fin N;  i : Fin 4
      --> ⊢ ind (κ x) i = ind (κ' x) i
      have a := le h (p x) i; have b := le h' (p x) i; have e := congrFun₂ e (p x) i
      --> a : ind (K κ (p x)) i ≤ c (p x) i ∧ ind (K κ (p x)) i ≤ 1
      --> b : ind (K κ' (p x)) i ≤ c (p x) i ∧ ind (K κ' (p x)) i ≤ 1;  e : M κ (p x) i = M κ' (p x) i
      simp only [M, Kp] at a b e; /-> a : ind (κ x) i ≤ c (p x) i ∧ ind (κ x) i ≤ 1;  b : ind (κ' x) i ≤ c (p x) i ∧ ind (κ' x) i ≤ 1;  e : 2 * c (p x) i - ind (κ x) i = 2 * c (p x) i - ind (κ' x) i -/ omega]
    --> ⊢ 0 = ∑ x ∈ Fintype.piFinset opts, if half (M x) = c then weight (image p univ) A b b (M x) else 0
    refine det.symm.trans (sum_congr rfl fun κ h => ?_)
    --> κ : Fin N → Move;  h : κ ∈ Fintype.piFinset opts
    --> ⊢ (↑Matrix.detRowAlternating fun i => g i (κ i)) = if half (M κ) = c then weight (image p univ) A b b (M κ) else 0
    have d := det_moves hW mo (K κ) (K0 κ) (fun x => π x (κ x)) fun x => by
      --> x : Fin N  ⊢ p (π x (κ x)) = p x + mv (K κ (p x))
      rw [Kp, (hπ _ _ (mem_filter.1 (Fintype.mem_piFinset.1 h x)).2).1]
    --> d : (∏ x, (-1) ^ ∑ i, ind (K κ (p x)) i) * (Matrix.submatrix 1 (fun x => π x (κ x)) id).det = if Closed (ind ∘ K κ) then ∏ x, loc (arrive (ind ∘ K κ) (p x)) (ind (K κ (p x))) else 0
    have e (z i) : M κ z i % 2 = ind (K κ z) i ∧ half (M κ) z i = c z i ∧ M κ z i + ind (K κ z) i = 2 * c z i := by
      have := le h z i; simp only [M, half]; /-> this : ind (K κ z) i ≤ c z i ∧ ind (K κ z) i ≤ 1  ⊢ (2 * c z i - ind (K κ z) i) % 2 = ind (K κ z) i ∧ (2 * c z i - ind (K κ z) i + 1) / 2 = c z i ∧ 2 * c z i - ind (K κ z) i + ind (K κ z) i = 2 * c z i -/ omega
    rw [if_pos (funext₂ fun z i => (e z i).2.1), MultilinearMap.map_smul_univ, prod_mul_distrib, smul_eq_mul, mul_right_comm]
    --> ⊢ (((∏ x, (-1) ^ ∑ i, ind (κ x) i) * ↑Matrix.detRowAlternating fun i => 1 (π i (κ i))) * ∏ x, leave (fresh A (p x)) fun j => 2 * c (p x) j - ind (κ x) j) = weight (image p univ) A b b (M κ)
    conv_lhs at d => simp only [Kp]
    --> d : (∏ x, (-1) ^ ∑ x_1, ind (κ x) x_1) * … = …
    refine congrArg₂ _ (d.trans (if_congr (forall_congr' fun z => ?_) ?_ rfl)) (by simp only [prod_image inj.injOn, M, Kp])
    --> z : Cyl W  ⊢ ∑ i, arrive (ind ∘ K κ) z i = ∑ i, (ind ∘ K κ) z i ↔ Balanced b b (M κ) z
    · have := congrArg (2 * ·) (cl z)
      --> this : 2 * ∑ i, arrive c z i = 2 * ∑ i, c z i
      simp only [mul_sum, arrive, ← (e _ _).2.2, sum_add_distrib, Balanced, comp_apply] at this ⊢; /-> this : ∑ x, M κ (z - dir x) x + ∑ x, ind (K κ (z - dir x)) x = ∑ x, M κ z x + ∑ x, ind (K κ z) x  ⊢ ∑ i, ind (K κ (z - dir i)) i = ∑ x, ind (K κ z) x ↔ (∑ i, M κ (z - dir i) i + if z = b then 2 else 0) = ∑ i, M κ z i + if z = b then 2 else 0 -/ omega
    --> ⊢ ∏ x, loc (arrive (ind ∘ K κ) (p x)) (ind (K κ (p x))) = ∏ z ∈ image p univ, loc (par (arrive (M κ) z)) (par (M κ z))
    · rw [prod_image inj.injOn]; /-> ⊢ ∏ x, loc (arrive (ind ∘ K κ) (p x)) (ind (K κ (p x))) = ∏ x, loc (par (arrive (M κ) (p x))) (par (M κ (p x))) -/ congr! 2 <;> exact funext fun i => (e _ i).1.symm
  --> ⊢ ∀ m ∉ image M (Fintype.piFinset opts), (if half m = c then weight (image p univ) A b b m else 0) = 0
  refine fun m => not_imp_comm.1 fun ne => ?_
  --> m : Cyl W → Fin 4 → ℕ;  ne : ¬(if half m = c then weight (image p univ) A b b m else 0) = 0
  --> ⊢ m ∈ image M (Fintype.piFinset opts)
  obtain ⟨rfl, h⟩ := ite_ne_right_iff.1 ne
  --> h : weight (image p univ) A b b m ≠ 0;  hc : half m ≠ 0;  cl : Closed (half m)
  --> hB : ∀ z ∉ image p univ, half m z = 0;  mem : ∀ (z : Cyl W), ∑ i, half m z i ≠ 0 → ∃ x, p x = z
  --> hπ : ∀ (x : Fin N) (k : Move), (∀ (i : Fin 4), ind k i ≤ half m (p x) i) → p (π x k) = p x + mv k ∧ (∑ i, half m (p (π x k)) i = 0 ↔ ∑ i, half m (p x) i = 0)
  --> le : ∀ {κ : Fin N → Move}, κ ∈ Fintype.piFinset opts → ∀ (z : Cyl W) (i : Fin 4), ind (K κ z) i ≤ half m z i ∧ ind (K κ z) i ≤ 1
  --> ne : ¬(if half m = half m then weight (image p univ) A b b m else 0) = 0
  choose κ hκ using fun z => (weight_closed hB h z).2
  --> κ : Cyl W → Move;  hκ : ∀ (z : Cyl W) (i : Fin 4), ind (κ z) i = m z i % 2
  refine mem_image.2 ⟨κ ∘ p, Fintype.mem_piFinset.2 fun x => mem_filter.2 ⟨mem_univ _, fun i => by
    --> x : Fin N;  i : Fin 4  ⊢ ind ((κ ∘ p) x) i ≤ half m (p x) i
    simp [hκ, half]; omega⟩, funext₂ fun z i => ?_⟩
  --> z : Cyl W;  i : Fin 4  ⊢ M (κ ∘ p) z i = m z i
  by_cases k : ∃ x, p x = z
  --> k : ∃ x, p x = z
  · obtain ⟨x, rfl⟩ := k
    --> x : Fin N  ⊢ M (κ ∘ p) (p x) i = m (p x) i
    simp only [M, Kp, comp_apply, hκ, half]; /-> ⊢ 2 * ((m (p x) i + 1) / 2) - m (p x) i % 2 = m (p x) i -/ omega
  --> k : ¬∃ x, p x = z
  · have : (m z i + 1) / 2 = 0 := congrFun (hB z (by simpa using k)) i
    simp only [M, half]; /-> ⊢ 2 * ((m z i + 1) / 2) - ind (K (κ ∘ p) z) i = m z i -/ omega

open Classical in
theorem weight_first {a : Cyl W} {m i} (ha : a ∉ B → m a = 0) (hb : 2 ≤ arrive m b i) (A : Finset (Cyl W)) : weight B A a b m =
    ∑ i, prob A a i * if 2 ≤ m a i then weight B (insert a A) (a + dir i) b (m - 2 * lane a i) else 0 := by
  have two (bal : ∀ z, Balanced a b m z) : 2 ≤ ∑ j, m a j := by
    have := hb.trans (single_le_sum_of_canonicallyOrdered (mem_univ i))
    --> this : 2 ≤ ∑ j, arrive m b j
    have := bal a
    --> this : Balanced a b m a
    unfold Balanced at this; /-> this : (∑ i, arrive m a i + if a = a then 2 else 0) = ∑ i, m a i + if a = b then 2 else 0 -/ grind only
  obtain c | ha := em' (a ∈ B)
  --> c : a ∉ B
  · simp [ha c, -not_forall] at two; simp only [weight, if_neg (Prod.forall.not.2 two)]; /-> two : ¬∀ (a_1 : ℤ) (b_1 : Fin W), Balanced a b m (a_1, b_1)  ⊢ 0 * ∏ z ∈ B, leave (fresh A z) (m z) = ∑ i, prob A a i * if 2 ≤ m a i then (if ∀ (z : Cyl W), Balanced (a + dir i) b (m - 2 * lane a i) z then ∏ z ∈ B, loc (par (arrive (m - 2 * lane a i) z)) (par ((m - 2 * lane a i) z)) else 0) * ∏ z ∈ B, leave (fresh (insert a A) z) ((m - 2 * lane a i) z) else 0 -/ simp [ha c]
  --> ha : a ∈ B
  set s := if ∀ z, Balanced a b m z then ∏ z ∈ B, loc (par (arrive m z)) (par (m z)) else 0
  have e (i) : (if 2 ≤ m a i then weight B (insert a A) (a + dir i) b (m - 2 * lane a i) else 0) =
      (if 2 ≤ m a i then leave 0 fun j => m a j - if j = i then 2 else 0 else 0) *
        (s * ∏ z ∈ B.erase a, leave (fresh A z) (m z)) := by
    split_ifs with h
    swap; /-> h : ¬2 ≤ m a i  ⊢ 0 = 0 * (s * ∏ z ∈ B.erase a, leave (fresh A z) (m z)) -/ · simp
    --> h : 2 ≤ m a i  ⊢ … = (leave 0 …) * …
    rw [weight, ← mul_prod_erase B (fun z => leave _ _) ha, mul_left_comm]
    --> ⊢ leave (fresh (insert a A) a) ((m - 2 * lane a i) a) * ((if ∀ (z : Cyl W), Balanced (a + dir i) b (m - 2 * lane a i) z then ∏ z ∈ B, loc (par (arrive (m - 2 * lane a i) z)) (par ((m - 2 * lane a i) z)) else 0) * ∏ x ∈ B.erase a, leave (fresh (insert a A) x) ((m - 2 * lane a i) x)) = …
    refine congrArg₂ _ (by congr <;> simp [fresh, funext_iff, lane]) (congrArg₂ _ ?_ (prod_congr rfl fun z hz => ?_))
    swap; /-> z : Cyl W;  hz : z ∈ B.erase a  ⊢ leave (fresh (insert a A) z) ((m - 2 * lane a i) z) = leave (fresh A z) (m z) -/ · congr 1 <;> simp [fresh, funext_iff, lane, ne_of_mem_erase hz]
    --> ⊢ (if ∀ (z : Cyl W), Balanced (a + dir i) b (m - 2 * lane a i) z then ∏ z ∈ B, loc (par (arrive (m - 2 * lane a i) z)) (par ((m - 2 * lane a i) z)) else 0) = s
    have k (z j) : m z j = (m - 2 * lane a i) z j + 2 * lane a i z j := by simp [lane]; /-> ⊢ m z j = (m z j - if z = a ∧ j = i then 2 else 0) + if z = a ∧ j = i then 2 else 0 -/ grind
    generalize m - 2 * lane a i = n at k
    --> n : Cyl W → Fin 4 → ℕ;  k : ∀ (z : Cyl W) (j : Fin 4), m z j = n z j + 2 * lane a i z j
    --> ⊢ (if ∀ (z : Cyl W), Balanced (a + dir i) b n z then ∏ z ∈ B, loc (par (arrive n z)) (par (n z)) else 0) = s
    refine if_congr (forall_congr' fun z => ?_) (by congr! 2 <;> simp [funext_iff, par, arrive, k]) rfl
    --> z : Cyl W  ⊢ Balanced (a + dir i) b n z ↔ Balanced a b m z
    have u : ∑ j, lane a i z j = if z = a then 1 else 0 := by simp only [lane, ite_and]; /-> ⊢ (∑ j, if z = a then if j = i then 1 else 0 else 0) = if z = a then 1 else 0 -/ simp
    have v : ∑ j, lane a i (z - dir j) j = if z = a + dir i then 1 else 0 := by
      rw [sum_eq_single i] <;> simp +contextual [lane, sub_eq_iff_eq_add]
    simp only [Balanced, arrive, k, sum_add_distrib, ← mul_sum, u, v]; /-> ⊢ ((∑ i, n (z - dir i) i + if z = a + dir i then 2 else 0) = ∑ i, n z i + if z = b then 2 else 0) ↔ ((∑ i, n (z - dir i) i + 2 * if z = a + dir i then 1 else 0) + if z = a then 2 else 0) = (∑ i, n z i + 2 * if z = a then 1 else 0) + if z = b then 2 else 0 -/ split_ifs <;> omega
  rw [weight, ← mul_prod_erase B (fun z => leave _ _) ha, mul_left_comm]
  --> ⊢ leave (fresh A a) (m a) * ((if ∀ (z : Cyl W), Balanced a b m z then ∏ z ∈ B, loc (par (arrive m z)) (par (m z)) else 0) * ∏ x ∈ B.erase a, leave (fresh A x) (m x)) = …
  simp only [e, ← mul_assoc (prob ..), ← sum_mul]
  --> ⊢ … = (∑ i, prob A a i * if 2 ≤ m a i then leave 0 fun j => m a j - if j = i then 2 else 0 else 0) * (s * ∏ x ∈ B.erase a, leave (fresh A x) (m x))
  refine mul_eq_mul_right_iff.2 (or_iff_not_imp_right.2 fun h => ?_)
  --> h : ¬(if ∀ (z : Cyl W), Balanced a b m z then ∏ z ∈ B, loc (par (arrive m z)) (par (m z)) else 0) * ∏ x ∈ B.erase a, leave (fresh A x) (m x) = 0
  --> ⊢ leave (fresh A a) (m a) = ∑ i, …
  obtain ⟨bal, h⟩ := ite_ne_right_iff.1 (left_ne_zero_of_mul h)
  --> bal : ∀ (z : Cyl W), Balanced a b m z;  h : ∏ z ∈ B, loc (par (arrive m z)) (par (m z)) ≠ 0
  exact leave_first A a (two bal) (ite_ne_right_iff.1 (prod_ne_zero_iff.1 h a ha)).1.2

omit [NeZero W] in
theorem finite_lanes (B : Finset (Cyl W)) (c : Cyl W → Fin 4 → ℕ) : {m | m ≤ c ∧ ∀ z ∉ B, m z = 0}.Finite :=
  .of_injOn (f := fun (m : Cyl W → _) (z : B) => m z) (t := .Iic fun z : B => c z) (fun m h z => h.1 z)
    (fun m h n k e => funext fun z => if hz : z ∈ B then congrFun e ⟨z, hz⟩ else (h.2 z hz).trans (k.2 z hz).symm)
    (Set.finite_Iic _)

variable {Φ : (Cyl W → Fin 4 → ℕ) → ℝ}

omit [NeZero W] in
theorem half_add (m k : Cyl W → Fin 4 → ℕ) : half (m + 2 * k) = half m + k := by ext; simp [half]; /-> x✝¹ : Cyl W;  x✝ : Fin 4  ⊢ (m x✝¹ x✝ + 2 * k x✝¹ x✝ + 1) / 2 = (m x✝¹ x✝ + 1) / 2 + k x✝¹ x✝ -/ omega

omit [NeZero W] in
theorem hasSum_lane (a i) (h : ∀ m, Φ m ≠ 0 → 2 ≤ m a i) {r} (k : HasSum (fun m => Φ (m + 2 * lane a i)) r) : HasSum Φ r :=
  ((add_left_injective (2 * lane a i)).hasSum_iff fun m => not_imp_comm.1 fun k =>
    ⟨m - 2 * lane a i, by have := h m k; clear * - this; ext; simp [lane]; grind⟩).1 k

theorem cnt_eq_zero {γ : Path} {z : Cyl W} : cnt W γ z = 0 ↔ z ∉ past W γ := by
  induction γ <;> simp [cnt, past, *]; /-> head✝ : Fin 4;  tail✝ : List (Fin 4);  tail_ih✝ : cnt W tail✝ z = 0 ↔ z ∉ past W tail✝  ⊢ z ∉ past W tail✝ ∧ lane (pos W tail✝) head✝ z = 0 ↔ ¬z = pos W tail✝ ∧ z ∉ past W tail✝ -/ simp [funext_iff, lane, and_comm]

theorem hasSum_vacuum (hW : Odd W) (A : Finset (Cyl W)) (h : ∀ d, Φ d ≠ 0 → d ≤ c ∧ ∀ z ∉ B, d z = 0) :
    HasSum (fun m => weight B A b b m * Φ (half m)) (Φ 0) := by
  classical
  obtain ⟨s, hs⟩ := ((finite_lanes B c).subset (t := support Φ) h).exists_finset
  --> s : Finset (Cyl W → Fin 4 → ℕ);  hs : ∀ (a : Cyl W → Fin 4 → ℕ), a ∈ s ↔ a ∈ support Φ
  have k (d) (hd : d ∈ s) : HasSum (fun m => if half m = d then weight B A b b m else 0) (if 0 = d then 1 else 0) := by
    split_ifs with e
    swap; /-> e : ¬0 = d  ⊢ HasSum (fun m => if half m = d then weight B A b b m else 0) 0 -/ · exact hasSum_closed hW A (h d ((hs d).1 hd)).2 (Ne.symm e)
    --> e : 0 = d  ⊢ HasSum (fun m => if half m = d then weight B A b b m else 0) 1
    refine (hasSum_ite_eq 0 1).congr_fun fun m => ite_congr (by simp [← e, funext_iff, half]) (fun k => ?_) fun _ => rfl
    --> m : Cyl W → Fin 4 → ℕ;  k : m = 0  ⊢ weight B A b b m = 1
    simp [k, weight, arrive, loc, par, turn, leave, mono, share, Balanced]
  have e (x : ℝ) (c) : ∑ d ∈ s, (if c = d then x else 0) * Φ d = x * Φ c := by simp +contextual [hs]
  simpa only [e, one_mul] using hasSum_sum fun d hd => (k d hd).mul_right (Φ d)

seal weight in
/-- The paths whose last step is on the lane `i` from `z`. -/
theorem flow_eq (hW : Odd W) (h : ∀ d, Φ d ≠ 0 → d ≤ c ∧ ∀ z ∉ B, d z = 0) (z : Cyl W) (i : Fin 4) :
    ∃ r, HasSum (fun m => if m z i % 2 = 0 ∧ 2 ≤ m z i then weight B ∅ 0 (z + dir i) m * Φ (half m) else 0) r ∧
      HasSum (fun γ => wt W γ * if γ.head? = some i ∧ pos W γ.tail = z then Φ (cnt W γ) else 0) r := by
  have out {e d} (k : Φ (e + d) ≠ 0) : e ≤ c ∧ ∀ z ∉ B, e z = 0 :=
    (h _ k).imp le_self_add.trans fun k z hz => (add_eq_zero.1 (k z hz)).1
  have out' {m d} (k : Φ (half m + d) ≠ 0) : m ≤ 2 * c ∧ ∀ z ∉ B, m z = 0 :=
    (out k).imp (fun k z i => by have : (m z i + 1) / 2 ≤ c z i := k z i; simp; omega) (by simp [funext_iff, half])
  have sm (A a d) : Summable fun m => if m z i % 2 = 0 ∧ 2 ≤ m z i then weight B A a (z + dir i) m * Φ (half m + d) else 0 :=
    summable_of_hasFiniteSupport <| (finite_lanes B (2 * c)).subset fun m h =>
      out' (right_ne_zero_of_mul (ite_ne_right_iff.1 h).2)
  choose Z hZ using sm
  --> Z : Finset (Cyl W) → Cyl W → (Cyl W → Fin 4 → ℕ) → ℝ
  --> hZ : ∀ (A : Finset (Cyl W)) (a : Cyl W) (d : Cyl W → Fin 4 → ℕ), HasSum (fun m => if m z i % 2 = 0 ∧ 2 ≤ m z i then weight B A a (z + dir i) m * Φ (half m + d) else 0) (Z A a d)
  have step (A a d) : Z A a d = ∑ j, prob A a j *
      (Z (insert a A) (a + dir j) (d + lane a j) + if j = i ∧ a = z then Φ (d + lane a j) else 0) := by
    refine (hZ ..).unique <| .congr_fun (hasSum_sum fun j _ => .mul_left (prob A a j) (f := fun m =>
      if 2 ≤ m a j ∧ m z i % 2 = 0 ∧ 2 ≤ m z i then
        weight B (insert a A) (a + dir j) (z + dir i) (m - 2 * lane a j) * Φ (half m + d) else 0) ?_) fun m => ?_
    swap
    --> m : Cyl W → Fin 4 → ℕ
    --> ⊢ (if m z i % 2 = 0 ∧ 2 ≤ m z i then weight B A a (z + dir i) m * Φ (half m + d) else 0) = ∑ i_1, prob A a i_1 * if 2 ≤ m a i_1 ∧ m z i % 2 = 0 ∧ 2 ≤ m z i then weight B (insert a A) (a + dir i_1) (z + dir i) (m - 2 * lane a i_1) * Φ (half m + d) else 0
    · by_cases k : Φ (half m + d) = 0
      --> k : Φ (half m + d) = 0
      · simp [k]
      --> k : ¬Φ (half m + d) = 0
      split_ifs with e
      --> e : m z i % 2 = 0 ∧ 2 ≤ m z i
      --> ⊢ weight B A a (z + dir i) m * Φ (half m + d) = ∑ i_1, prob A a i_1 * if 2 ≤ m a i_1 ∧ m z i % 2 = 0 ∧ 2 ≤ m z i then weight B (insert a A) (a + dir i_1) (z + dir i) (m - 2 * lane a i_1) * Φ (half m + d) else 0
      · rw [weight_first (i := i) ((out' k).2 a) (by simp [arrive, e])]; /-> ⊢ (∑ i_1, prob A a i_1 * if 2 ≤ m a i_1 then … else 0) * Φ (half m + d) = ∑ i_1, prob A a i_1 * if 2 ≤ m a i_1 ∧ m z i % 2 = 0 ∧ 2 ≤ m z i then weight B (insert a A) (a + dir i_1) (z + dir i) (m - 2 * lane a i_1) * Φ (half m + d) else 0 -/ simp [e, sum_mul, mul_assoc]
      --> e : ¬(m z i % 2 = 0 ∧ 2 ≤ m z i)
      --> ⊢ 0 = ∑ i_1, prob A a i_1 * if 2 ≤ m a i_1 ∧ m z i % 2 = 0 ∧ 2 ≤ m z i then weight B (insert a A) (a + dir i_1) (z + dir i) (m - 2 * lane a i_1) * Φ (half m + d) else 0
      · simp [e]
    --> j : Fin 4;  x✝ : j ∈ univ
    --> ⊢ HasSum (fun m => if 2 ≤ m a j ∧ m z i % 2 = 0 ∧ 2 ≤ m z i then weight B (insert a A) (a + dir j) (z + dir i) (m - 2 * lane a j) * Φ (half m + d) else 0) …
    refine hasSum_lane a j (by simp +contextual) ?_
    --> ⊢ HasSum (fun m => if 2 ≤ (m + 2 * lane a j) a j ∧ (m + 2 * lane a j) z i % 2 = 0 ∧ 2 ≤ (m + 2 * lane a j) z i then weight B (insert a A) (a + dir j) (z + dir i) (m + 2 * lane a j - 2 * lane a j) * Φ (half (m + 2 * lane a j) + d) else 0) …
    simp only [add_tsub_cancel_right, half_add, add_right_comm _ _ d, add_assoc _ d]
    --> ⊢ HasSum (fun m => if … then weight B (insert a A) (a + dir j) (z + dir i) m * Φ (half m + (d + lane a j)) else 0) …
    split_ifs with e
    swap; /-> e : ¬(j = i ∧ a = z)  ⊢ HasSum … (… + 0) -/ · simpa [lane, show ¬(z = a ∧ i = j) by tauto] using hZ (insert a A) (a + dir j) (d + lane a j)
    --> e : j = i ∧ a = z  ⊢ HasSum … (… + Φ (d + lane a j))
    obtain ⟨rfl, rfl⟩ := e
    --> hZ : ∀ (A : Finset (Cyl W)) (a_1 : Cyl W) (d : Cyl W → Fin 4 → ℕ), HasSum (fun m => if m a j % 2 = 0 ∧ 2 ≤ m a j then weight B A a_1 (a + dir j) m * Φ (half m + d) else 0) (Z A a_1 d)
    --> ⊢ HasSum (fun m => if 2 ≤ (m + 2 * lane a j) a j ∧ (m + 2 * lane a j) a j % 2 = 0 ∧ 2 ≤ (m + 2 * lane a j) a j then weight B (insert a A) (a + dir j) (a + dir j) m * Φ (half m + (d + lane a j)) else 0) …
    convert! (hZ (insert a A) (a + dir j) (d + lane a j)).add (hasSum_vacuum (b := a + dir j) hW (insert a A)
      (Φ := fun e => if e a j = 0 then Φ (e + (d + lane a j)) else 0) fun _ k => out (ite_ne_right_iff.1 k).2) using 2 with m
    --> m : Cyl W → Fin 4 → ℕ
    --> ⊢ (if … then … else 0) = (if m a j % 2 = 0 ∧ 2 ≤ m a j then weight B (insert a A) (a + dir j) (a + dir j) m * Φ (half m + (d + lane a j)) else 0) + weight B (insert a A) (a + dir j) (a + dir j) m * if half m a j = 0 then Φ (half m + (d + lane a j)) else 0
    · rcases e : m a j with _ | _ | _ <;> simp [lane, half, e]
    --> ⊢ Φ (d + lane a j) = if 0 a j = 0 then Φ (0 + (d + lane a j)) else 0
    · simp
  have len (γ) (h : ∀ z ∉ B, cnt W γ z = 0) : γ.length = ∑ z ∈ B, ∑ i, cnt W γ z i := by
    simp only [cnt_eq_zero, not_imp_not] at h
    --> h : ∀ z ∈ past W γ, z ∈ B
    induction γ with
    --> h : ∀ z ∈ past W [], z ∈ B  ⊢ [].length = ∑ z ∈ B, ∑ i, cnt W [] z i
    | nil => simp [cnt]
    | cons i γ ih =>
      --> hZ : ∀ (A : Finset (Cyl W)) (a : Cyl W) (d : Cyl W → Fin 4 → ℕ), HasSum (fun m => if m z i✝ % 2 = 0 ∧ 2 ≤ m z i✝ then weight B A a (z + dir i✝) m * Φ (half m + d) else 0) (Z A a d)
      --> step : ∀ (A : Finset (Cyl W)) (a : Cyl W) (d : Cyl W → Fin 4 → ℕ), Z A a d = ∑ j, prob A a j * (… + if j = i✝ ∧ a = z then Φ (d + lane a j) else 0)
      --> γ : List (Fin 4);  ih : (∀ z ∈ past W γ, z ∈ B) → γ.length = ∑ z ∈ B, ∑ i, cnt W γ z i
      --> h : ∀ z ∈ past W (i :: γ), z ∈ B  ⊢ (i :: γ).length = ∑ z ∈ B, ∑ i_1, cnt W (i :: γ) z i_1
      obtain ⟨a, b⟩ := (forall_mem_insert ..).1 h
      --> a : pos W γ ∈ B;  b : ∀ x ∈ past W γ, x ∈ B
      simp [cnt, sum_add_distrib, ← ih b, lane, ite_and, a]
  have k := hasSum_next (W := W) (V := fun γ => Z (past W γ) (pos W γ) (cnt W γ) +
    if γ.head? = some i ∧ pos W γ.tail = z then Φ (cnt W γ) else 0) <|
    summable_short (∑ z ∈ B, ∑ i, c z i) fun γ => not_imp_comm.1 fun h => by
      --> γ : Path;  h : ¬List.length γ ≤ ∑ z ∈ B, ∑ i, c z i  ⊢ (Z (past W γ) (pos W γ) (cnt W γ) + …) = 0
      have k (e) : Φ (cnt W γ + e) = 0 := by_contra fun k => h (by rw [len γ (out k).2]; gcongr; apply (out k).1)
      rw [show Φ (cnt W γ) = 0 from k 0, ite_self, add_zero]
      --> ⊢ Z (past W γ) (pos W γ) (cnt W γ) = 0
      exact (hZ ..).unique (by simp [add_comm (half _), k])
  --> k : HasSum (fun γ => wt W γ * ((Z (past W γ) (pos W γ) (cnt W γ) + if List.head? γ = some i ∧ pos W (List.tail γ) = z then Φ (cnt W γ) else 0) - next W (fun γ => Z (past W γ) (pos W γ) (cnt W γ) + if List.head? γ = some i ∧ pos W (List.tail γ) = z then Φ (cnt W γ) else 0) γ)) (Z (past W []) (pos W []) (cnt W []) + if [].head? = some i ∧ pos W [].tail = z then Φ (cnt W []) else 0)
  exact ⟨Z ∅ 0 0, by simpa using hZ ∅ 0 0, by simpa [next, past, cnt, ← step] using k⟩

end
end Walk
end

section -- Walk.Network
/-! A product of columns, some of them thin, between words with at most one boson, is a sum over the paths in a strip. -/

namespace Walk
open Finset Function Wrap Net
noncomputable section

variable {W n Kh Nh Kv Nv : ℕ} {m M : Cyl W → Fin 4 → ℕ} {a b : Cyl W} {v0 : ℝ}

def strip (W n : ℕ) : Finset (Cyl W) := univ.image fun z : Fin n × Fin W => (z.1, z.2)

theorem mem_strip {z : Cyl W} : z ∈ strip W n ↔ 0 ≤ z.1 ∧ z.1 < n := by
  simp [strip, Prod.ext_iff]
  --> ⊢ (∃ a, ↑↑a = z.1) ↔ 0 ≤ z.1 ∧ z.1 < ↑n
  exact ⟨fun ⟨x, h⟩ => by omega, fun h => ⟨⟨z.1.toNat, by omega⟩, by simp [h]⟩⟩

theorem prod_strip (f : Cyl W → 𝔻) : ∏ z ∈ strip W n, f z = ∏ x : Fin n, ∏ y, f (x, y) := by
  rw [strip, prod_image (by simp [Set.InjOn, Fin.val_inj]), Fintype.prod_prod_type]

theorem prod_entry {ι : Type} [Fintype ι] [DecidableEq ι] (M : Fin n → Matrix ι ι 𝔻) (a b : ι) : (List.ofFn M).prod a b =
    ∑ H : Fin (n + 1) → ι, if H 0 = a ∧ H (.last n) = b then ∏ x : Fin n, M x (H x.castSucc) (H x.succ) else 0 := by
  induction n generalizing a <;> rw [← (Fin.consEquiv _).sum_comp, Fintype.sum_prod_type_right]
  --> M : Fin 0 → Matrix ι ι 𝔻
  --> ⊢ (List.ofFn M).prod a b = ∑ y, ∑ x, if (Fin.consEquiv fun i => ι) (x, y) 0 = a ∧ (Fin.consEquiv fun i => ι) (x, y) (Fin.last 0) = b then ∏ x_1, M x_1 ((Fin.consEquiv fun i => ι) (x, y) x_1.castSucc) ((Fin.consEquiv fun i => ι) (x, y) x_1.succ) else 0
  · simp [ite_and, Matrix.one_apply]
  --> a✝ : ∀ (M : Fin n✝ → Matrix ι ι 𝔻) (a : ι), (List.ofFn M).prod a b = ∑ H, if H 0 = a ∧ H (Fin.last n✝) = b then ∏ x, M x (H x.castSucc) (H x.succ) else 0
  --> M : Fin (n✝ + 1) → Matrix ι ι 𝔻
  --> ⊢ (List.ofFn M).prod a b = ∑ y, ∑ x, if (Fin.consEquiv fun i => ι) (x, y) 0 = a ∧ (Fin.consEquiv fun i => ι) (x, y) (Fin.last (n✝ + 1)) = b then ∏ x_1, M x_1 ((Fin.consEquiv fun i => ι) (x, y) x_1.castSucc) ((Fin.consEquiv fun i => ι) (x, y) x_1.succ) else 0
  · simp only [List.ofFn_succ, List.prod_cons, Matrix.mul_apply, *, mul_sum]
    --> ⊢ (∑ x, ∑ i, M 0 a x * if i 0 = x ∧ i (Fin.last n✝) = b then ∏ x, M x.succ (i x.castSucc) (i x.succ) else 0) = …
    rw [sum_comm]; /-> ⊢ (∑ y, ∑ x, M 0 a x * if y 0 = x ∧ y (Fin.last n✝) = b then ∏ x, M x.succ (y x.castSucc) (y x.succ) else 0) = … -/ simp [ite_and, Fin.prod_univ_succ]

abbrev Fits (K N a b : ℕ) : Prop := a ≤ K ∧ b ≤ K ∧ a ≤ b + N ∧ b ≤ a + N

def node (i o : Fin 4 → ℕ) : ℝ := site (i 0, o 1) (o 0, i 1) (i 2, o 3) (o 2, i 3)

theorem node_eq (i o : Fin 4 → ℕ) : node i o = (if ∑ j, i j = ∑ j, o j then loc (par i) (par o) else 0) * leave 1 o := by
  rw [loc, ← ite_and, ite_zero_mul]
  --> ⊢ node i o = if ∑ j, i j = ∑ j, o j ∧ ∑ j, par i j ≤ 1 ∧ ∑ j, par o j ≤ 1 then (-1) ^ turn (par i) (par o) * leave 1 o else 0
  refine if_congr (by simp only [Fin.sum_univ_four, par]; ac_nf) (congrArg₂ _ (neg_one_pow_congr ?_) ?_) rfl
  --> ⊢ Even ((i 0, o 1).1 * (i 2, o 3).2 + (o 0, i 1).2 * (o 0, i 1).1 + (o 2, i 3).2 * (o 2, i 3).1 + (o 2, i 3).2 * (o 0, i 1).1 + (o 2, i 3).2 + (o 2, i 3).1) ↔ Even (turn (par i) (par o))
  · simp [← ZMod.natCast_eq_zero_iff_even, turn, par]
  --> ⊢ exits ![(o 0, i 1).1, (i 0, o 1).2, (o 2, i 3).1, (i 2, o 3).2] = leave 1 o
  · rw [show ![o 0, o 1, o 2, o 3] = o from FinVec.etaExpand_eq o, exits, leave, mono]; /-> ⊢ (↑((∑ d, o d) / 2).factorial * ∏ d, Problem.laterVisit d ^ ((o d + 1) / 2) / ↑(o d / 2).factorial) * (1 + share (o 0) (∑ d, o d) - 3 / 4 * share (o 3) (∑ d, o d)) = (↑((∑ d, o d) / 2).factorial * ∏ d, Problem.laterVisit d ^ ((o d + 1) / 2) / ↑(o d / 2).factorial) * (1 + 1 * (share (o 0) (∑ d, o d) - 3 / 4 * share (o 3) (∑ d, o d))) -/ ring

abbrev Room (K N a b : ℕ) : Prop := a % 2 = 0 ∧ a < 2 * K ∧ a / 2 < (b + 1) / 2 + N

def sunkNode (Kv Nv : ℕ) (v0 : ℝ) (i o : Fin 4 → ℕ) : 𝔻 := dual (node i o) <|
  ∑ j, rew v0 j * if Room Kv Nv (o j) (i (opp j)) then node i fun k => o k + if k = j then 2 else 0 else 0

theorem sunk_eq {EH : Finset Edge} {i o : Fin 4 → ℕ} {w e : EH} {s n : cap Kv Nv}
    (h : w = (i 0, o 1) ∧ e = (o 0, i 1) ∧ s = (i 2, o 3) ∧ n = (o 2, i 3)) :
    sunk (-Net.restrict _ south) ((3 - 5 * v0) • Net.restrict _ north) (fun w e : EH => Net.restrict _ (site w e)) w e s n =
      sunkNode Kv Nv v0 i o := by
  have a : Room Kv Nv (o 3) (i 2) ↔ o 3 % 2 = 0 ∧ (i 2, o 3 + 2) ∈ cap Kv Nv :=
    and_congr_right (by have := h.2.2.1 ▸ s.2; simp only [mem_cap] at this ⊢; /-> this : i 2 ≤ 2 * Kv ∧ o 3 ≤ 2 * Kv ∧ (i 2 + 1) / 2 ≤ (o 3 + 1) / 2 + Nv ∧ (o 3 + 1) / 2 ≤ (i 2 + 1) / 2 + Nv  ⊢ o 3 % 2 = 0 → (o 3 < 2 * Kv ∧ o 3 / 2 < (i 2 + 1) / 2 + Nv ↔ i 2 ≤ 2 * Kv ∧ o 3 + 2 ≤ 2 * Kv ∧ (i 2 + 1) / 2 ≤ (o 3 + 2 + 1) / 2 + Nv ∧ (o 3 + 2 + 1) / 2 ≤ (i 2 + 1) / 2 + Nv) -/ omega)
  have b : Room Kv Nv (o 2) (i 3) ↔ o 2 % 2 = 0 ∧ (o 2 + 2, i 3) ∈ cap Kv Nv :=
    and_congr_right (by have := h.2.2.2 ▸ n.2; simp only [mem_cap] at this ⊢; /-> this : o 2 ≤ 2 * Kv ∧ i 3 ≤ 2 * Kv ∧ (o 2 + 1) / 2 ≤ (i 3 + 1) / 2 + Nv ∧ (i 3 + 1) / 2 ≤ (o 2 + 1) / 2 + Nv  ⊢ o 2 % 2 = 0 → (o 2 < 2 * Kv ∧ o 2 / 2 < (i 3 + 1) / 2 + Nv ↔ o 2 + 2 ≤ 2 * Kv ∧ i 3 ≤ 2 * Kv ∧ (o 2 + 2 + 1) / 2 ≤ (i 3 + 1) / 2 + Nv ∧ (i 3 + 1) / 2 ≤ (o 2 + 2 + 1) / 2 + Nv) -/ omega)
  have k (f : Edge → ℝ) (p) := sum_attach (cap Kv Nv) fun x => if x = p then f x else 0
  --> k : ∀ (f : Edge → ℝ) (p : Edge), (∑ x ∈ (cap Kv Nv).attach, if ↑x = p then f ↑x else 0) = ∑ x ∈ cap Kv Nv, if x = p then f x else 0
  simp [sunk, sunkNode, Net.restrict, Matrix.mul_apply, h, Fin.sum_univ_four, rew, opp, node, a, b, ite_and, north, south,
    k (site (i 0, o 1) (o 0, i 1) (i 2, o 3) · * (3 - 5 * v0)), k (site (i 0, o 1) (o 0, i 1) · (o 2, i 3))]
  rw [add_comm, mul_comm]; simp [neg_ite]

def word (b : Cyl W) (x : ℤ) (y : Fin W) : Edge := (if (x, y) = b then 2 else 0, 0)

variable [NeZero W]

def Good (Kh Nh Kv Nv : ℕ) (c : Cyl W → Fin 4 → ℕ) : Prop :=
  ∀ z, Fits Kh Nh (arrive c z 0) (c z 1) ∧ Fits Kv Nv (arrive c z 2) (c z 3)

theorem good_lanes : Good Kh Nh Kv Nv m ↔
    ∀ i z, m z i ≤ ![Kh, Kh, Kv, Kv] i ∧ m z i ≤ m (z + dir i) (opp i) + ![Nh, Nh, Nv, Nv] i := by
  simp [-Prod.forall, Good, Fin.forall_fin_succ, opp, arrive, show (dir 1 : Cyl W) = -dir 0 by simp [dir],
    show (dir 3 : Cyl W) = -dir 2 by simp [dir], ← sub_eq_add_neg, Fits]
  refine ⟨fun h => ⟨fun z => ?_, by simp [h], fun z => ?_, by simp [h]⟩, fun h z => ?_⟩
  --> h : ∀ (z : Cyl W), (m (z - dir 0) 0 ≤ Kh ∧ m z 1 ≤ Kh ∧ m (z - dir 0) 0 ≤ m z 1 + Nh ∧ m z 1 ≤ m (z - dir 0) 0 + Nh) ∧ m (z - dir 2) 2 ≤ Kv ∧ m z 3 ≤ Kv ∧ m (z - dir 2) 2 ≤ m z 3 + Nv ∧ m z 3 ≤ m (z - dir 2) 2 + Nv
  --> z : Cyl W  ⊢ m z 0 ≤ Kh ∧ m z 0 ≤ m (z + dir 0) 1 + Nh
  · have := h (z + dir 0); simp at this; /-> this : (m z 0 ≤ Kh ∧ m (z + dir 0) 1 ≤ Kh ∧ m z 0 ≤ m (z + dir 0) 1 + Nh ∧ m (z + dir 0) 1 ≤ m z 0 + Nh) ∧ m (z + dir 0 - dir 2) 2 ≤ Kv ∧ m (z + dir 0) 3 ≤ Kv ∧ m (z + dir 0 - dir 2) 2 ≤ m (z + dir 0) 3 + Nv ∧ m (z + dir 0) 3 ≤ m (z + dir 0 - dir 2) 2 + Nv -/ simp [this]
  --> h : ∀ (z : Cyl W), (m (z - dir 0) 0 ≤ Kh ∧ m z 1 ≤ Kh ∧ m (z - dir 0) 0 ≤ m z 1 + Nh ∧ m z 1 ≤ m (z - dir 0) 0 + Nh) ∧ m (z - dir 2) 2 ≤ Kv ∧ m z 3 ≤ Kv ∧ m (z - dir 2) 2 ≤ m z 3 + Nv ∧ m z 3 ≤ m (z - dir 2) 2 + Nv
  --> z : Cyl W  ⊢ m z 2 ≤ Kv ∧ m z 2 ≤ m (z + dir 2) 3 + Nv
  · have := h (z + dir 2); simp at this; /-> this : (m (z + dir 2 - dir 0) 0 ≤ Kh ∧ m (z + dir 2) 1 ≤ Kh ∧ m (z + dir 2 - dir 0) 0 ≤ m (z + dir 2) 1 + Nh ∧ m (z + dir 2) 1 ≤ m (z + dir 2 - dir 0) 0 + Nh) ∧ m z 2 ≤ Kv ∧ m (z + dir 2) 3 ≤ Kv ∧ m z 2 ≤ m (z + dir 2) 3 + Nv ∧ m (z + dir 2) 3 ≤ m z 2 + Nv -/ simp [this]
  --> h : (∀ (z : Cyl W), m z 0 ≤ Kh ∧ m z 0 ≤ m (z + dir 0) 1 + Nh) ∧ (∀ (z : Cyl W), m z 1 ≤ Kh ∧ m z 1 ≤ m (z - dir 0) 0 + Nh) ∧ (∀ (z : Cyl W), m z 2 ≤ Kv ∧ m z 2 ≤ m (z + dir 2) 3 + Nv) ∧ ∀ (z : Cyl W), m z 3 ≤ Kv ∧ m z 3 ≤ m (z - dir 2) 2 + Nv
  --> z : Cyl W
  --> ⊢ (m (z - dir 0) 0 ≤ Kh ∧ m z 1 ≤ Kh ∧ m (z - dir 0) 0 ≤ m z 1 + Nh ∧ m z 1 ≤ m (z - dir 0) 0 + Nh) ∧ m (z - dir 2) 2 ≤ Kv ∧ m z 3 ≤ Kv ∧ m (z - dir 2) 2 ≤ m z 3 + Nv ∧ m z 3 ≤ m (z - dir 2) 2 + Nv
  · have a := h.1 (z - dir 0); have b := h.2.2.1 (z - dir 2); simp at a b; /-> a : m (z - dir 0) 0 ≤ Kh ∧ m (z - dir 0) 0 ≤ m z 1 + Nh;  b : m (z - dir 2) 2 ≤ Kv ∧ m (z - dir 2) 2 ≤ m z 3 + Nv -/ simp [a, b, h]

theorem Good.add (g : Good Kh Nh Kv Nv m) {i} (hi : i = 2 ∨ i = 3) :
    Good Kh Nh Kv Nv (m + lane a i) ↔ m a i < Kv ∧ m a i < m (a + dir i) (opp i) + Nv := by
  have e : ![Kh, Kh, Kv, Kv] i = Kv ∧ ![Nh, Nh, Nv, Nv] i = Nv ∧ opp i ≠ i := by rcases hi with rfl | rfl <;> simp [opp]
  rw [good_lanes] at g ⊢
  --> g : ∀ (i : Fin 4) (z : Cyl W), m z i ≤ ![Kh, Kh, Kv, Kv] i ∧ m z i ≤ m (z + dir i) (opp i) + ![Nh, Nh, Nv, Nv] i
  --> ⊢ (∀ (i_1 : Fin 4) (z : Cyl W), (m + lane a i) z i_1 ≤ ![Kh, Kh, Kv, Kv] i_1 ∧ (m + lane a i) z i_1 ≤ (m + lane a i) (z + dir i_1) (opp i_1) + ![Nh, Nh, Nv, Nv] i_1) ↔ …
  refine ⟨fun h => by simpa [lane, e] using h i a, fun h j z => ?_⟩
  --> h : m a i < Kv ∧ m a i < m (a + dir i) (opp i) + Nv;  j : Fin 4;  z : Cyl W
  --> ⊢ (m + lane a i) z j ≤ ![Kh, Kh, Kv, Kv] j ∧ (m + lane a i) z j ≤ (m + lane a i) (z + dir j) (opp j) + ![Nh, Nh, Nv, Nv] j
  by_cases c : z = a ∧ j = i <;> simp [lane, c, e, h]
  --> c : ¬(z = a ∧ j = i)
  --> ⊢ m z j ≤ ![Kh, Kh, Kv, Kv] j ∧ m z j ≤ (m (z + dir j) (opp j) + if z + dir j = a ∧ opp j = i then 1 else 0) + ![Nh, Nh, Nv, Nv] j
  have := g j z; /-> this : m z j ≤ ![Kh, Kh, Kv, Kv] j ∧ m z j ≤ m (z + dir j) (opp j) + ![Nh, Nh, Nv, Nv] j -/ omega

def west (a : Cyl W) (m : Cyl W → Fin 4 → ℕ) (x : ℤ) (y : Fin W) : Edge :=
  (m (x - 1, y) 0 + if (x, y) = a then 2 else 0, m (x, y) 1)

def below (m : Cyl W → Fin 4 → ℕ) (x : ℤ) (y : Fin W) : Edge := (m (x, y - 1) 2, m (x, y) 3)

theorem ends_iff (h : ∀ z ∉ strip W n, m z = 0) (ab : a = b ∨ a.1 = 0 ∧ 0 ≤ b.1 ∧ b.1 ≤ n) :
    (∀ z ∉ strip W n, Balanced a b m z) ↔ (∀ y, west a m 0 y = word a 0 y) ∧ ∀ y, west a m n y = word b n y := by
  have k (x : ℤ) (y) (c : x < 0 ∨ n ≤ x) : m (x, y) = 0 := h _ (by rw [mem_strip]; /-> x : ℤ;  y : Fin W;  c : x < 0 ∨ ↑n ≤ x  ⊢ ¬(0 ≤ (x, y).1 ∧ (x, y).1 < ↑n) -/ omega)
  trans ∀ x : ℤ, x < 0 ∨ n ≤ x → ∀ y, (west a m x y).1 + m (x + 1, y) 1 = if (x, y) = b then 2 else 0
  --> ⊢ (∀ z ∉ strip W n, Balanced a b m z) ↔ ∀ (x : ℤ), x < 0 ∨ ↑n ≤ x → ∀ (y : Fin W), (west a m x y).1 + m (x + 1, y) 1 = if (x, y) = b then 2 else 0
  · simp +contextual [mem_strip, -not_and, not_and_or, Balanced, Fin.sum_univ_four, arrive, dir, k, west, add_right_comm,
      forall_comm (α := Fin W)]
  --> ⊢ (∀ (x : ℤ), x < 0 ∨ ↑n ≤ x → ∀ (y : Fin W), (west a m x y).1 + m (x + 1, y) 1 = if (x, y) = b then 2 else 0) ↔ …
  simp only [west, word, Prod.mk.injEq, k n _ (.inr le_rfl), ← forall_and]
  --> ⊢ (∀ (x : ℤ), x < 0 ∨ ↑n ≤ x → ∀ (y : Fin W), (m (x - 1, y) 0 + if (x, y) = a then 2 else 0) + m (x + 1, y) 1 = if (x, y) = b then 2 else 0) ↔ ∀ (x : Fin W), (((m (0 - 1, x) 0 + if (0, x) = a then 2 else 0) = if (0, x) = a then 2 else 0) ∧ m (0, x) 1 = 0) ∧ ((m (↑n - 1, x) 0 + if (↑n, x) = a then 2 else 0) = if (↑n, x) = b then 2 else 0) ∧ 0 1 = 0
  refine ⟨fun a y => ?_, fun a x c y => ?_⟩
  --> ab : a✝ = b ∨ a✝.1 = 0 ∧ 0 ≤ b.1 ∧ b.1 ≤ ↑n
  --> a : ∀ (x : ℤ), x < 0 ∨ ↑n ≤ x → ∀ (y : Fin W), (m (x - 1, y) 0 + if (x, y) = a✝ then 2 else 0) + m (x + 1, y) 1 = if (x, y) = b then 2 else 0
  --> y : Fin W
  --> ⊢ (((m (0 - 1, y) 0 + if (0, y) = a✝ then 2 else 0) = if (0, y) = a✝ then 2 else 0) ∧ m (0, y) 1 = 0) ∧ ((m (↑n - 1, y) 0 + if (↑n, y) = a✝ then 2 else 0) = if (↑n, y) = b then 2 else 0) ∧ 0 1 = 0
  · exact ⟨by have := a (-1) (by simp) y; simp [k] at this ⊢; clear * - this ab; grind, by simpa [k] using a n (by simp) y⟩
  --> ab : a✝ = b ∨ a✝.1 = 0 ∧ 0 ≤ b.1 ∧ b.1 ≤ ↑n
  --> a : ∀ (x : Fin W), (((m (0 - 1, x) 0 + if (0, x) = a✝ then 2 else 0) = if (0, x) = a✝ then 2 else 0) ∧ m (0, x) 1 = 0) ∧ ((m (↑n - 1, x) 0 + if (↑n, x) = a✝ then 2 else 0) = if (↑n, x) = b then 2 else 0) ∧ 0 1 = 0
  --> x : ℤ;  c : x < 0 ∨ ↑n ≤ x;  y : Fin W
  --> ⊢ (m (x - 1, y) 0 + if (x, y) = a✝ then 2 else 0) + m (x + 1, y) 1 = if (x, y) = b then 2 else 0
  · have := a y; have := k (x - 1) y; have := k (x + 1) y
    --> this✝¹ : (((m (0 - 1, y) 0 + if (0, y) = a✝ then 2 else 0) = if (0, y) = a✝ then 2 else 0) ∧ m (0, y) 1 = 0) ∧ ((m (↑n - 1, y) 0 + if (↑n, y) = a✝ then 2 else 0) = if (↑n, y) = b then 2 else 0) ∧ 0 1 = 0
    --> this✝ : x - 1 < 0 ∨ ↑n ≤ x - 1 → m (x - 1, y) = 0;  this : x + 1 < 0 ∨ ↑n ≤ x + 1 → m (x + 1, y) = 0
    clear a k h; simp only [funext_iff, Pi.zero_apply] at *; grind

theorem good_iff (h : west a m a.1 a.2 = (2, 0)) (k : (2, 0) ∈ cap Kh Nh) :
    Good Kh Nh Kv Nv (half m) ↔ ∀ x y, west a m x y ∈ cap Kh Nh ∧ below m x y ∈ cap Kv Nv := by
  refine Prod.forall.trans (forall₂_congr fun x y => and_congr ?_ ?_)
  --> x : ℤ;  y : Fin W
  --> ⊢ Fits Kh Nh (arrive (half m) (x, y) 0) (half m (x, y) 1) ↔ west a m x y ∈ cap Kh Nh
  · obtain rfl | c := eq_or_ne (x, y) a
    --> h : west (x, y) m (x, y).1 (x, y).2 = (2, 0)
    --> ⊢ Fits Kh Nh (arrive (half m) (x, y) 0) (half m (x, y) 1) ↔ west (x, y) m x y ∈ cap Kh Nh
    · simp [h, k]; simp [west] at h; /-> h : m (x - 1, y) 0 = 0 ∧ m (x, y) 1 = 0  ⊢ Fits Kh Nh (arrive (half m) (x, y) 0) (half m (x, y) 1) -/ simp [arrive, half, dir, h, Fits]
    --> c : (x, y) ≠ a
    · simp [mem_cap, west, c, arrive, half, dir]; /-> ⊢ Fits Kh Nh ((m (x - 1, y) 0 + 1) / 2) ((m (x, y) 1 + 1) / 2) ↔ m (x - 1, y) 0 ≤ 2 * Kh ∧ m (x, y) 1 ≤ 2 * Kh ∧ (m (x - 1, y) 0 + 1) / 2 ≤ (m (x, y) 1 + 1) / 2 + Nh ∧ (m (x, y) 1 + 1) / 2 ≤ (m (x - 1, y) 0 + 1) / 2 + Nh -/ omega
  --> x : ℤ;  y : Fin W
  --> ⊢ Fits Kv Nv (arrive (half m) (x, y) 2) (half m (x, y) 3) ↔ below m x y ∈ cap Kv Nv
  · simp [mem_cap, below, arrive, half, dir]; /-> ⊢ Fits Kv Nv ((m (x, y - 1) 2 + 1) / 2) ((m (x, y) 3 + 1) / 2) ↔ m (x, y - 1) 2 ≤ 2 * Kv ∧ m (x, y) 3 ≤ 2 * Kv ∧ (m (x, y - 1) 2 + 1) / 2 ≤ (m (x, y) 3 + 1) / 2 + Nv ∧ (m (x, y) 3 + 1) / 2 ≤ (m (x, y - 1) 2 + 1) / 2 + Nv -/ omega

def Allowed (Kh Nh Kv Nv n : ℕ) (c : Cyl W → Fin 4 → ℕ) : Prop := (∀ z ∉ strip W n, c z = 0) ∧ Good Kh Nh Kv Nv c

def Valid (Kh Nh Kv Nv n : ℕ) (a : Cyl W) (τ : Fin W → Edge) (m : Cyl W → Fin 4 → ℕ) : Prop :=
  (∀ z ∉ strip W n, m z = 0) ∧ Good Kh Nh Kv Nv (half m) ∧ (∀ y, west a m 0 y = word a 0 y) ∧ ∀ y, west a m n y = τ y

def enter (a : Cyl W) (m : Cyl W → Fin 4 → ℕ) (z : Cyl W) (j : Fin 4) : ℕ := arrive m z j + 2 * lane a 0 z j

open Classical in
/-- `M` is empty, or it holds the last step, if that ends inside the strip. -/
theorem weight_eq (ab : a = b ∨ a.1 = 0 ∧ 0 ≤ b.1 ∧ b.1 ≤ n) (out : ∀ z ∉ strip W n, M z = 0)
    (h : ∀ z, ∑ j, arrive M z j = if z ∈ strip W n ∧ z = b then 1 else 0) :
    (if Valid Kh Nh Kv Nv n a (word b n) m then ∏ z ∈ strip W n, node (enter a m z) ((m + 2 * M) z) else 0) =
      weight (strip W n) ∅ a b (m + 2 * M) * if Allowed Kh Nh Kv Nv n (half m) then 1 else 0 := by
  have e (z) : ∑ j, arrive (m + 2 * M) z j = ∑ j, arrive m z j + 2 * ∑ j, arrive M z j := by
    simp [arrive, sum_add_distrib, mul_sum]
  have k (z) : half m z = 0 ↔ m z = 0 := by simp [funext_iff, half]
  simp only [node_eq, prod_mul_distrib, prod_ite_zero, weight]
  rw [mul_boole, ite_zero_mul, ite_zero_mul, ← ite_and, ← ite_and]
  refine if_congr ?_ (by simp +unfoldPartialApp [par, enter, arrive, fresh]) rfl
  --> ⊢ (Valid Kh Nh Kv Nv n a (word b ↑n) m ∧ ∀ i ∈ strip W n, ∑ j, enter a m i j = ∑ j, (m + 2 * M) i j) ↔ Allowed Kh Nh Kv Nv n (half m) ∧ ∀ (z : Cyl W), Balanced a b (m + 2 * M) z
  simp only [Valid, Allowed, k, and_assoc (b := Good ..), and_assoc (a := Good ..), and_assoc (b := _ ∧ _)]
  --> ⊢ ((∀ z ∉ strip W n, m z = 0) ∧ Good Kh Nh Kv Nv (half m) ∧ ((∀ (y : Fin W), west a m 0 y = word a 0 y) ∧ ∀ (y : Fin W), west a m (↑n) y = word b (↑n) y) ∧ …) ↔ (∀ z ∉ strip W n, m z = 0) ∧ Good Kh Nh Kv Nv (half m) ∧ …
  refine and_congr_right fun s => and_congr_right' ?_
  --> s : ∀ z ∉ strip W n, m z = 0
  --> ⊢ (((∀ (y : Fin W), west a m 0 y = word a 0 y) ∧ ∀ (y : Fin W), west a m (↑n) y = word b (↑n) y) ∧ ∀ i ∈ strip W n, ∑ j, enter a m i j = ∑ j, (m + 2 * M) i j) ↔ ∀ (z : Cyl W), Balanced a b (m + 2 * M) z
  rw [← ends_iff s ab, ← forall_and]
  --> ⊢ (∀ (x : Cyl W), (x ∉ strip W n → Balanced a b m x) ∧ (x ∈ strip W n → ∑ j, enter a m x j = ∑ j, (m + 2 * M) x j)) ↔ …
  refine forall_congr' fun z => ?_
  --> z : Cyl W
  --> ⊢ (z ∉ strip W n → Balanced a b m z) ∧ (z ∈ strip W n → ∑ j, enter a m z j = ∑ j, (m + 2 * M) z j) ↔ Balanced a b (m + 2 * M) z
  by_cases c : z ∈ strip W n <;> simp [Balanced, e, h, c, out, enter, sum_add_distrib, lane, ite_and]
  --> c : z ∈ strip W n
  --> ⊢ (∑ i, arrive m z i + if z = a then 2 else 0) = ∑ i, m z i + ∑ x, 2 * M z x ↔ ((∑ i, arrive m z i + if z = b then 2 else 0) + if z = a then 2 else 0) = ∑ i, m z i + ∑ x, 2 * M z x + if z = b then 2 else 0
  rw [add_right_comm, add_left_inj]

theorem hasSum_rel {α β : Type} {f : α → 𝔻} {g : β → 𝔻} {r : 𝔻} (h : HasSum f r) (R : α → β → Prop)
    (e : ∀ a b, R a b → f a = g b) (u : ∀ a b a' b', R a b → R a' b' → (a = a' ↔ b = b'))
    (hf : ∀ a, f a ≠ 0 → ∃ b, R a b) (hg : ∀ b, g b ≠ 0 → ∃ a, R a b) : HasSum g r := by
  choose i hi using fun b : support g => hg b b.2
  --> i : ↑(support g) → α;  hi : ∀ (b : ↑(support g)), R (i b) ↑b
  refine (hasSum_iff_hasSum_of_ne_zero_bij i (fun a b k => Subtype.ext ((u _ _ _ _ (hi a) (hi b)).1 k))
    (fun a k => ?_) fun b => e _ _ (hi b)).1 h
  --> a : α;  k : a ∈ support f  ⊢ a ∈ Set.range i
  obtain ⟨b, c⟩ := hf a k
  --> b : β;  c : R a b
  exact ⟨⟨b, (e a b c).symm.trans_ne k⟩, (u _ _ _ _ (hi _) c).2 rfl⟩

variable {σ τ : Fin W → cap Kh Nh} {EH EV : Finset Edge}

open Classical in
def col (W : ℕ) [NeZero W] (EH EV : Finset Edge) (v0 : ℝ) (p : Prop) := mpo W fun w e : EH => .of fun s n : EV =>
  if p → e.1.1 ≤ 2 ∧ w.1.2 ≤ 2 ∧ n.1.1 = 0 ∧ s.1.2 = 0 then
    sunk (-Net.restrict _ south) ((3 - 5 * v0) • Net.restrict _ north) (fun w e : EH => Net.restrict _ (site w e)) w e s n else 0

theorem col_false : col W EH EV v0 False = raw W EH EV v0 := by simp [col]; /-> ⊢ (mpo W fun w e => Matrix.of fun s n => sunk (-Net.restrict EV south) ((3 - 5 * v0) • Net.restrict EV north) (fun w e => Net.restrict EV (site ↑w ↑e)) w e s n) = raw W EH EV v0 -/ rfl

theorem col_true (σ τ) : (col W EH (cap Kv Nv) v0 True σ τ).fst = ∏ y, thin (σ y) (τ y) := by
  refine (congrArg _ (Fintype.sum_eq_single (fun _ => ⟨0, by simp [mem_cap]⟩) fun ξ => not_imp_comm.1 fun h => ?_)).trans ?_
  --> ξ : Fin W → ↥(cap Kv Nv)
  --> h : ¬∏ y, (fun y => (fun w e => Matrix.of fun s n => if True → (↑e).1 ≤ 2 ∧ (↑w).2 ≤ 2 ∧ (↑n).1 = 0 ∧ (↑s).2 = 0 then sunk (-Net.restrict (cap Kv Nv) south) ((3 - 5 * v0) • Net.restrict (cap Kv Nv) north) (fun w e => Net.restrict (cap Kv Nv) (site ↑w ↑e)) w e s n else 0) (σ y) (τ y)) y (ξ y) (ξ (y + 1)) = 0
  --> ⊢ ξ = fun x => ⟨0, ⋯⟩
  · have k (y) : (ξ (y + 1)).1.1 = 0 ∧ (ξ y).1.2 = 0 := by_contra fun k => h (prod_eq_zero (mem_univ y) (if_neg fun e => k (e trivial).2.2))
    ext y; /-> y : Fin W  ⊢ (↑(ξ y)).1 = (↑⟨0, ⋯⟩).1 -/ exacts [by simpa using (k (y - 1)).1, (k y).2]
  --> ⊢ TrivSqZeroExt.fst (∏ y, (fun y => (fun w e => Matrix.of fun s n => if True → (↑e).1 ≤ 2 ∧ (↑w).2 ≤ 2 ∧ (↑n).1 = 0 ∧ (↑s).2 = 0 then sunk (-Net.restrict (cap Kv Nv) south) ((3 - 5 * v0) • Net.restrict (cap Kv Nv) north) (fun w e => Net.restrict (cap Kv Nv) (site ↑w ↑e)) w e s n else 0) (σ y) (τ y)) y ((fun x => ⟨0, ⋯⟩) y) ((fun x => ⟨0, ⋯⟩) (y + 1))) = ∏ y, thin ↑(σ y) ↑(τ y)
  · simp [Net.fst_prod, apply_ite TrivSqZeroExt.fst, thin, sunk, Net.restrict]

open Classical in
theorem hasSum_lanes (p : ℤ → Prop) (ha : a.1 ≤ 0) (two : (2, 0) ∈ cap Kh Nh) (hσ : ∀ y, σ y = word a 0 y) (hτ : ∀ y, τ y = word b n y) :
    HasSum (fun m => if Valid Kh Nh Kv Nv n a (word b n) m then ∏ z ∈ strip W n,
      if p z.1 → m z 0 ≤ 2 ∧ m z 1 ≤ 2 ∧ m z 2 = 0 ∧ m z 3 = 0 then sunkNode Kv Nv v0 (enter a m z) (m z) else 0 else 0)
      ((List.ofFn fun x : Fin n => col W (cap Kh Nh) (cap Kv Nv) v0 (p x)).prod σ τ) := by
  have good {m} (s : ∀ z ∉ strip W n, m z = 0) (h : ∀ y, west a m 0 y = word a 0 y) :=
    good_iff (Kv := Kv) (Nv := Nv) (m := m) (a := a) (ha.eq_or_lt.elim (fun k => by rw [k, h]; /-> m : Cyl W → Fin 4 → ℕ;  s : ∀ z ∉ strip W n, m z = 0;  h : ∀ (y : Fin W), west a m 0 y = word a 0 y;  k : a.1 = 0  ⊢ word a 0 a.2 = (2, 0) -/ simp [word, ← k])
      fun k => by rw [west, s, s] <;> simp [mem_strip] <;> omega) two
  --> good : ∀ {m : Cyl W → Fin 4 → ℕ}, (∀ z ∉ strip W n, m z = 0) → (∀ (y : Fin W), west a m 0 y = word a 0 y) → (Good Kh Nh Kv Nv (half m) ↔ ∀ (x : ℤ) (y : Fin W), west a m x y ∈ cap Kh Nh ∧ below m x y ∈ cap Kv Nv)
  simp only [prod_entry, col, mpo, Matrix.of_apply, cyc, Fintype.prod_sum, ite_sum_zero, ← Fintype.sum_prod_type']
  --> ⊢ HasSum … (∑ x, if x.1 0 = σ ∧ x.1 (Fin.last n) = τ then ∏ i, ∏ y, if p ↑↑i → (↑(x.1 i.succ y)).1 ≤ 2 ∧ (↑(x.1 i.castSucc y)).2 ≤ 2 ∧ (↑(x.2 i (y + 1))).1 = 0 ∧ (↑(x.2 i y)).2 = 0 then sunk (-Net.restrict (cap Kv Nv) south) ((3 - 5 * v0) • Net.restrict (cap Kv Nv) north) (fun w e => Net.restrict (cap Kv Nv) (site ↑w ↑e)) (x.1 i.castSucc y) (x.1 i.succ y) (x.2 i y) (x.2 i (y + 1)) else 0 else 0)
  refine hasSum_rel (hasSum_fintype _) (fun p m => (∀ z ∉ strip W n, m z = 0) ∧
    ((∀ y, west a m 0 y = word a 0 y) ∧ ∀ y, west a m n y = word b n y) ∧
    (∀ x y, (p.1 x y).1 = west a m x y) ∧ ∀ x y, (p.2 x y).1 = below m x y) ?_ ?_ ?_ ?_
  · rintro p m ⟨s, e, h, v⟩
    --> p : (Fin (n + 1) → Fin W → ↥(cap Kh Nh)) × (Fin n → Fin W → ↥(cap Kv Nv));  m : Cyl W → Fin 4 → ℕ
    --> s : ∀ z ∉ strip W n, m z = 0
    --> e : (∀ (y : Fin W), west a m 0 y = word a 0 y) ∧ ∀ (y : Fin W), west a m (↑n) y = word b (↑n) y
    --> h : ∀ (x : Fin (n + 1)) (y : Fin W), ↑(p.1 x y) = west a m (↑↑x) y
    --> v : ∀ (x : Fin n) (y : Fin W), ↑(p.2 x y) = below m (↑↑x) y  ⊢ (long)
    suffices g : Good Kh Nh Kv Nv (half m) by
      --> g : Good Kh Nh Kv Nv (half m)  ⊢ (long)
      rw [if_pos (by simp [funext_iff, Subtype.ext_iff, h, e, hσ, hτ]), if_pos ⟨s, g, e⟩, prod_strip]
      --> ⊢ (∏ i, ∏ y, if p✝ ↑↑i → (↑(p.1 i.succ y)).1 ≤ 2 ∧ (↑(p.1 i.castSucc y)).2 ≤ 2 ∧ (↑(p.2 i (y + 1))).1 = 0 ∧ (↑(p.2 i y)).2 = 0 then sunk (-Net.restrict (cap Kv Nv) south) … … (p.1 i.castSucc y) (p.1 i.succ y) (p.2 i y) (p.2 i (y + 1)) else 0) = ∏ x, ∏ y, if p✝ (↑↑x, y).1 → m (↑↑x, y) 0 ≤ 2 ∧ m (↑↑x, y) 1 ≤ 2 ∧ m (↑↑x, y) 2 = 0 ∧ m (↑↑x, y) 3 = 0 then sunkNode Kv Nv v0 (enter a m (↑↑x, y)) (m (↑↑x, y)) else 0
      refine prod_congr rfl fun x _ => prod_congr rfl fun y _ => if_congr ?_ (sunk_eq ?_) rfl <;>
      simp [h, v, west, below, enter, arrive, dir, lane, show ((x + 1 : ℤ), y) ≠ a by rintro rfl; omega]
    have k (x : ℤ) (y) (c : x < 0 ∨ n ≤ x) : m (x, y) = 0 := s _ (by rw [mem_strip]; omega)
    refine (good s e.1).2 fun x y => ⟨if c : 0 ≤ x ∧ x ≤ n then ?_ else ?_, if c : 0 ≤ x ∧ x < n then ?_ else ?_⟩
    --> x : ℤ;  y : Fin W;  c : 0 ≤ x ∧ x ≤ ↑n  ⊢ west a m x y ∈ cap Kh Nh
    · simpa [h, c] using (p.1 ⟨x.toNat, by omega⟩ y).2
    --> x : ℤ;  y : Fin W;  c : ¬(0 ≤ x ∧ x ≤ ↑n)  ⊢ west a m x y ∈ cap Kh Nh
    · simp (disch := omega) [west, k]; split_ifs; /-> h✝ : (x, y) = a  ⊢ (2, 0) ∈ cap Kh Nh -/ exacts [two, by simp [mem_cap]]
    --> x : ℤ;  y : Fin W;  c : 0 ≤ x ∧ x < ↑n  ⊢ below m x y ∈ cap Kv Nv
    · simpa [v, c] using (p.2 ⟨x.toNat, by omega⟩ y).2
    --> x : ℤ;  y : Fin W;  c : ¬(0 ≤ x ∧ x < ↑n)  ⊢ below m x y ∈ cap Kv Nv
    · simp (disch := omega) [below, k, mem_cap]
  · rintro p m q l ⟨s, -, h, v⟩ ⟨s', -, h', v'⟩
    --> p : (Fin (n + 1) → Fin W → ↥(cap Kh Nh)) × (Fin n → Fin W → ↥(cap Kv Nv));  m : Cyl W → Fin 4 → ℕ
    --> q : (Fin (n + 1) → Fin W → ↥(cap Kh Nh)) × (Fin n → Fin W → ↥(cap Kv Nv));  l : Cyl W → Fin 4 → ℕ
    --> s : ∀ z ∉ strip W n, m z = 0;  h : ∀ (x : Fin (n + 1)) (y : Fin W), ↑(p.1 x y) = west a m (↑↑x) y
    --> v : ∀ (x : Fin n) (y : Fin W), ↑(p.2 x y) = below m (↑↑x) y;  s' : ∀ z ∉ strip W n, l z = 0
    --> h' : ∀ (x : Fin (n + 1)) (y : Fin W), ↑(q.1 x y) = west a l (↑↑x) y
    --> v' : ∀ (x : Fin n) (y : Fin W), ↑(q.2 x y) = below l (↑↑x) y  ⊢ p = q ↔ m = l
    constructor <;> rintro rfl
    swap; /-> s' : ∀ z ∉ strip W n, m z = 0;  h' : ∀ (x : Fin (n + 1)) (y : Fin W), ↑(q.1 x y) = west a m (↑↑x) y;  v' : ∀ (x : Fin n) (y : Fin W), ↑(q.2 x y) = below m (↑↑x) y  ⊢ p = q -/ · simp [Prod.ext_iff, funext_iff, Subtype.ext_iff, h, v, h', v']
    --> h' : ∀ (x : Fin (n + 1)) (y : Fin W), ↑(p.1 x y) = west a l (↑↑x) y
    --> v' : ∀ (x : Fin n) (y : Fin W), ↑(p.2 x y) = below l (↑↑x) y  ⊢ m = l
    refine funext fun z => if c : z ∈ strip W n then ?_ else (s z c).trans (s' z c).symm
    --> z : Cyl W;  c : z ∈ strip W n  ⊢ m z = l z
    obtain ⟨⟨x, y⟩, -, rfl⟩ := mem_image.1 c
    --> x : Fin n;  y : Fin W;  c : (↑↑(x, y).1, (x, y).2) ∈ strip W n
    --> ⊢ m (↑↑(x, y).1, (x, y).2) = l (↑↑(x, y).1, (x, y).2)
    have := And.intro (h' x.succ y) <| And.intro (h' x.castSucc y) <| And.intro (v' x (y + 1)) (v' x y)
    --> this : ↑(p.1 x.succ y) = west a l (↑↑x.succ) y ∧ ↑(p.1 x.castSucc y) = west a l (↑↑x.castSucc) y ∧ ↑(p.2 x (y + 1)) = below l (↑↑x) (y + 1) ∧ ↑(p.2 x y) = below l (↑↑x) y
    simp [h, v, west, below] at this
    --> this : (m (↑↑x, y) 0 = l (↑↑x, y) 0 ∧ m (↑↑x + 1, y) 1 = l (↑↑x + 1, y) 1) ∧ (m (↑↑x - 1, y) 0 = l (↑↑x - 1, y) 0 ∧ m (↑↑x, y) 1 = l (↑↑x, y) 1) ∧ (m (↑↑x, y) 2 = l (↑↑x, y) 2 ∧ m (↑↑x, y + 1) 3 = l (↑↑x, y + 1) 3) ∧ m (↑↑x, y - 1) 2 = l (↑↑x, y - 1) 2 ∧ m (↑↑x, y) 3 = l (↑↑x, y) 3
    ext i; /-> i : Fin 4  ⊢ m (↑↑(x, y).1, (x, y).2) i = l (↑↑(x, y).1, (x, y).2) i -/ fin_cases i <;> simp [this]
  · rintro ⟨H, V⟩ k
    --> H : Fin (n + 1) → Fin W → ↥(cap Kh Nh);  V : Fin n → Fin W → ↥(cap Kv Nv)
    --> ⊢ ∃ b_1, (∀ z ∉ strip W n, b_1 z = 0) ∧ ((∀ (y : Fin W), west a b_1 0 y = word a 0 y) ∧ ∀ (y : Fin W), west a b_1 (↑n) y = word b (↑n) y) ∧ (∀ (x : Fin (n + 1)) (y : Fin W), ↑((H, V).1 x y) = west a b_1 (↑↑x) y) ∧ ∀ (x : Fin n) (y : Fin W), ↑((H, V).2 x y) = below b_1 (↑↑x) y
    obtain ⟨rfl, rfl⟩ := (ite_ne_right_iff.1 k).1
    --> hσ : ∀ (y : Fin W), ↑((H, V).1 0 y) = word a 0 y
    --> hτ : ∀ (y : Fin W), ↑((H, V).1 (Fin.last n) y) = word b (↑n) y
    have ex (f : Fin n → Fin W → Fin 4 → ℕ) : ∃ m : Cyl W → _, (∀ z ∉ strip W n, m z = 0) ∧ ∀ (x : Fin n) y, m (x, y) = f x y :=
      have i : Injective fun z : Fin n × Fin W => ((z.1 : ℤ), z.2) := by simp [Injective, Fin.val_inj]
      ⟨extend (fun z => (z.1, z.2)) (uncurry f) 0, fun z c => extend_apply' (uncurry f) (0 : Cyl W → _) z (by simpa [strip] using c),
        fun x y => i.extend_apply (uncurry f) 0 (x, y)⟩
    --> ex : ∀ (f : Fin n → Fin W → Fin 4 → ℕ), ∃ m, (∀ z ∉ strip W n, m z = 0) ∧ ∀ (x : Fin n) (y : Fin W), m (↑↑x, y) = f x y
    obtain ⟨m, s, e⟩ := ex fun x y => ![(H x.succ y).1.1, (H x.castSucc y).1.2, (V x (y + 1)).1.1, (V x y).1.2]
    --> m : Cyl W → Fin 4 → ℕ;  s : ∀ z ∉ strip W n, m z = 0
    --> e : ∀ (x : Fin n) (y : Fin W), m (↑↑x, y) = ![(↑(H x.succ y)).1, (↑(H x.castSucc y)).2, (↑(V x (y + 1))).1, (↑(V x y)).2]
    dsimp only at hσ hτ
    --> hσ : ∀ (y : Fin W), ↑(H 0 y) = word a 0 y;  hτ : ∀ (y : Fin W), ↑(H (Fin.last n) y) = word b (↑n) y
    have h (x y) : (H x y).1 = west a m x y := by
      ext
      --> ⊢ (↑(H x y)).1 = (west a m (↑↑x) y).1
      · cases x using Fin.cases <;> simp [west, e, s (-1, y), mem_strip, hσ, word]; rintro rfl; /-> i✝ : Fin n;  ha : (↑↑i✝ + 1, y).1 ≤ 0;  good : ∀ {m : Cyl W → Fin 4 → ℕ}, (∀ z ∉ strip W n, m z = 0) → (∀ (y_1 : Fin W), west (↑↑i✝ + 1, y) m 0 y_1 = word (↑↑i✝ + 1, y) 0 y_1) → (Good Kh Nh Kv Nv (half m) ↔ ∀ (x : ℤ) (y_1 : Fin W), west (↑↑i✝ + 1, y) m x y_1 ∈ cap Kh Nh ∧ below m x y_1 ∈ cap Kv Nv);  hσ : ∀ (y_1 : Fin W), ↑(H 0 y_1) = word (↑↑i✝ + 1, y) 0 y_1  ⊢ False -/ omega
      --> ⊢ (↑(H x y)).2 = (west a m (↑↑x) y).2
      · cases x using Fin.lastCases <;> simp [west, e, s (n, y), mem_strip, hτ, word]
    exact ⟨m, s, by simp [← hσ, ← hτ, h], h, by simp [below, e]⟩
  · intro m k
    --> m : Cyl W → Fin 4 → ℕ
    --> k : (if Valid Kh Nh Kv Nv n a (word b ↑n) m then ∏ z ∈ strip W n, if p z.1 → m z 0 ≤ 2 ∧ m z 1 ≤ 2 ∧ m z 2 = 0 ∧ m z 3 = 0 then sunkNode Kv Nv v0 (enter a m z) (m z) else 0 else 0) ≠ 0
    --> ⊢ ∃ a_1, (∀ z ∉ strip W n, m z = 0) ∧ ((∀ (y : Fin W), west a m 0 y = word a 0 y) ∧ ∀ (y : Fin W), west a m (↑n) y = word b (↑n) y) ∧ (∀ (x : Fin (n + 1)) (y : Fin W), ↑(a_1.1 x y) = west a m (↑↑x) y) ∧ ∀ (x : Fin n) (y : Fin W), ↑(a_1.2 x y) = below m (↑↑x) y
    obtain ⟨s, g, e⟩ := (ite_ne_right_iff.1 k).1
    --> s : ∀ z ∉ strip W n, m z = 0;  g : Good Kh Nh Kv Nv (half m)
    --> e : (∀ (y : Fin W), west a m 0 y = word a 0 y) ∧ ∀ (y : Fin W), west a m (↑n) y = word b (↑n) y
    rw [good s e.1] at g
    --> g : ∀ (x : ℤ) (y : Fin W), west a m x y ∈ cap Kh Nh ∧ below m x y ∈ cap Kv Nv
    exact ⟨(fun x y => ⟨_, (g x y).1⟩, fun x y => ⟨_, (g x y).2⟩), s, e, by simp⟩

theorem Allowed.small (h : Allowed Kh Nh Kv Nv n m) : m ≤ (fun _ => ![Kh, Kh, Kv, Kv]) ∧ ∀ z ∉ strip W n, m z = 0 :=
  ⟨fun z i => (good_lanes.1 h.2 i z).1, h.1⟩

theorem allowed_cnt {γ} : Allowed Kh Nh Kv Nv n (cnt W γ) ↔ In 0 n γ ∧ Good Kh Nh Kv Nv (cnt W γ) := by
  simp only [Allowed, cnt_eq_zero, not_imp_not, mem_strip, in_iff W]

seal weight

open Classical in
theorem hasSum_fst (p : ℤ → Prop) (ha : a.1 ≤ 0) (ab : a = b ∨ a.1 = 0 ∧ 0 ≤ b.1 ∧ b.1 ≤ n) (two : (2, 0) ∈ cap Kh Nh)
    (hσ : ∀ y, σ y = word a 0 y) (hτ : ∀ y, τ y = word b n y) :
    HasSum (fun m => weight (strip W n) ∅ a b m * if Thin p (half m) ∧ Allowed Kh Nh Kv Nv n (half m) then 1 else 0)
      ((List.ofFn fun x : Fin n => col W (cap Kh Nh) (cap Kv Nv) v0 (p x)).prod σ τ).fst ∨ b ∈ strip W n := or_iff_not_imp_right.2 fun hb =>
  (TrivSqZeroExt.hasSum_fst _ (hasSum_lanes p ha two hσ hτ)).congr_fun fun m => by
    --> ⊢ (weight (strip W n) ∅ a b m * if Thin p (half m) ∧ Allowed Kh Nh Kv Nv n (half m) then 1 else 0) = TrivSqZeroExt.fst (if Valid Kh Nh Kv Nv n a (word b ↑n) m then ∏ z ∈ strip W n, if p z.1 → m z 0 ≤ 2 ∧ m z 1 ≤ 2 ∧ m z 2 = 0 ∧ m z 3 = 0 then sunkNode Kv Nv v0 (enter a m z) (m z) else 0 else 0)
    rw [ite_and, mul_ite_zero, show weight _ _ _ _ m = weight (strip W n) ∅ a b (m + 2 * 0) from rfl, ← weight_eq ab (by simp) fun z => (if_neg (by grind)).symm]
    --> ⊢ (if Thin p (half m) then if Valid Kh Nh Kv Nv n a (word b ↑n) m then ∏ z ∈ strip W n, node (enter a m z) ((m + 2 * 0) z) else 0 else 0) = …
    simp only [mul_zero, add_zero, prod_ite_zero, ← ite_and, apply_ite TrivSqZeroExt.fst, Net.fst_prod]
    --> ⊢ (if Thin p (half m) ∧ Valid Kh Nh Kv Nv n a (word b ↑n) m then ∏ x ∈ strip W n, node (enter a m x) (m x) else 0) = if Valid Kh Nh Kv Nv n a (word b ↑n) m ∧ ∀ i ∈ strip W n, p i.1 → m i 0 ≤ 2 ∧ m i 1 ≤ 2 ∧ m i 2 = 0 ∧ m i 3 = 0 then ∏ i ∈ strip W n, TrivSqZeroExt.fst (sunkNode Kv Nv v0 (enter a m i) (m i)) else TrivSqZeroExt.fst 0
    refine if_congr (and_comm.trans (and_congr_right fun h => forall_congr' fun z => ?_)) rfl rfl
    --> h : Valid Kh Nh Kv Nv n a (word b ↑n) m;  z : Cyl W
    --> ⊢ p z.1 → half m z 0 ≤ 1 ∧ half m z 1 ≤ 1 ∧ half m z 2 = 0 ∧ half m z 3 = 0 ↔ z ∈ strip W n → p z.1 → m z 0 ≤ 2 ∧ m z 1 ≤ 2 ∧ m z 2 = 0 ∧ m z 3 = 0
    by_cases c : z ∈ strip W n <;> simp [half, c, h.1, Nat.div_le_iff_le_mul, Nat.lt_succ_iff]

variable (hW : Odd W) (two : (2, 0) ∈ cap Kh Nh)
include hW two

open Classical in
theorem raw_vacuum (hσ : ∀ y, (σ y).1 = (0, 0)) :
    ∑ τ, ket (flip thin ·.1) 0 τ * ((raw W (cap Kh Nh) (cap Kv Nv) v0 ^ n) τ σ).fst = 1 := by
  simpa [Matrix.mul_apply, TrivSqZeroExt.fst_sum, col_true, col_false, Nat.cast_add_one_ne_zero, Allowed, Thin, good_lanes, hσ] using!
    ((hasSum_fst (· = 0) (n := n + 1) (v0 := v0) (a := (-1, 0)) (σ := σ) (τ := σ) (by simp) (.inl rfl) two (by simp [hσ, word]) (by simp [hσ, word]; omega)).resolve_right
    (by simp [mem_strip])).unique (hasSum_vacuum (Φ := fun c => if Thin (· = 0) c ∧ Allowed Kh Nh Kv Nv (n + 1) c then 1 else 0) hW ∅
      fun _ k => (ite_ne_right_iff.1 k).1.2.small)

open Classical in
theorem raw_cross {e : Fin W → Fin W → cap Kh Nh} (he : ∀ b y, (e b y).1 = (if y = b then 2 else 0, 0)) (k : ℕ) :
    ∑ σ, ∑ b, ((raw W (cap Kh Nh) (cap Kv Nv) v0 ^ k) (e 0) σ).fst * ket (thin ·.1) (Net.one b) σ =
      tot W (k + 1) (cross (Ends W (Good Kh Nh Kv Nv ∘ cnt W) (k + 1)) (k + 1)) := by
  trans ∑ b, ((List.ofFn fun x : Fin (k + 1) => col W (cap Kh Nh) (cap Kv Nv) v0 ((x : ℤ) + 1 = ↑(k + 1))).prod (e 0) (e b)).fst
  --> ⊢ … = ∑ b, TrivSqZeroExt.fst ((List.ofFn fun x => col W (cap Kh Nh) (cap Kv Nv) v0 (↑↑x + 1 = ↑(k + 1))).prod (e 0) (e b))
  · rw [List.ofFn_succ', sum_comm]; simp [Matrix.mul_apply, TrivSqZeroExt.fst_sum, col_true, col_false, Nat.ne_of_lt, he]; /-> ⊢ ∑ y, ∑ x, TrivSqZeroExt.fst (… (e 0) x) * ket (fun x => thin ↑x) (one y) x = ∑ x, ∑ i, TrivSqZeroExt.fst ((raw W (cap Kh Nh) (cap Kv Nv) v0 ^ k) (e 0) i) * ∏ x_1, thin ↑(i x_1) (if x_1 = x then 2 else 0, 0) -/ rfl
  --> ⊢ ∑ b, TrivSqZeroExt.fst ((List.ofFn fun x => col W (cap Kh Nh) (cap Kv Nv) v0 (↑↑x + 1 = ↑(k + 1))).prod (e 0) (e b)) = …
  have hn : k + 1 ≠ 0 := nofun
  generalize k + 1 = n at hn ⊢
  --> n : ℕ;  hn : n ≠ 0
  --> ⊢ ∑ b, TrivSqZeroExt.fst ((List.ofFn fun x => col W (cap Kh Nh) (cap Kv Nv) v0 (↑↑x + 1 = ↑n)).prod (e 0) (e b)) = tot W n (cross (Ends W (Good Kh Nh Kv Nv ∘ cnt W) n) n)
  refine (HasSum.tsum_eq <| .congr_fun (hasSum_sum (f := fun b γ => wt W γ * if γ.head? = some 0 ∧ pos W γ.tail = ((n - 1 : ℤ), b)
    then if Thin (· + 1 = n) (cnt W γ) ∧ Allowed Kh Nh Kv Nv n (cnt W γ) then 1 else 0 else 0) fun b _ => ?_) ?_).symm
  --> b : Fin W;  x✝ : b ∈ univ
  --> ⊢ HasSum (fun γ => wt W γ * if List.head? γ = some 0 ∧ pos W (List.tail γ) = (↑n - 1, b) then if Thin (fun x => x + 1 = ↑n) (cnt W γ) ∧ Allowed Kh Nh Kv Nv n (cnt W γ) then 1 else 0 else 0) (TrivSqZeroExt.fst …)
  · obtain ⟨r, u, v⟩ := flow_eq (Φ := fun c => if Thin (· + 1 = n) c ∧ Allowed Kh Nh Kv Nv n c then 1 else 0) hW
      (fun _ k => (ite_ne_right_iff.1 k).1.2.small) (n - 1, b) 0
    --> r : ℝ
    --> u : HasSum (fun m => if m (↑n - 1, b) 0 % 2 = 0 ∧ 2 ≤ m (↑n - 1, b) 0 then weight (strip W n) ∅ 0 ((↑n - 1, b) + dir 0) m * if Thin (fun x => x + 1 = ↑n) (half m) ∧ Allowed Kh Nh Kv Nv n (half m) then 1 else 0 else 0) r
    --> v : HasSum (fun γ => wt W γ * if List.head? γ = some 0 ∧ pos W (List.tail γ) = (↑n - 1, b) then if Thin (fun x => x + 1 = ↑n) (cnt W γ) ∧ Allowed Kh Nh Kv Nv n (cnt W γ) then 1 else 0 else 0) r
    rwa [((hasSum_fst (· + 1 = n) (a := 0) (b := (n, b)) le_rfl (by simp) two (by simp [he, word]) (by simp [he, word])).resolve_right
      (by simp [mem_strip])).unique (u.congr_fun fun m => ?_)]
    --> m : Cyl W → Fin 4 → ℕ
    --> ⊢ (weight (strip W n) ∅ 0 (↑n, b) m * if Thin (fun x => x + 1 = ↑n) (half m) ∧ Allowed Kh Nh Kv Nv n (half m) then 1 else 0) = if m (↑n - 1, b) 0 % 2 = 0 ∧ 2 ≤ m (↑n - 1, b) 0 then weight (strip W n) ∅ 0 ((↑n - 1, b) + dir 0) m * if Thin (fun x => x + 1 = ↑n) (half m) ∧ Allowed Kh Nh Kv Nv n (half m) then 1 else 0 else 0
    have k := weight_eq (Kh := Kh) (Nh := Nh) (Kv := Kv) (Nv := Nv) (n := n) (m := m) (M := 0) (a := 0) (b := (n, b))
      (by simp) (by simp) (by simp [arrive, mem_strip]; /-> ⊢ ∀ (a : ℤ) (b_1 : Fin W), 0 ≤ a → a < ↑n → a = ↑n → ¬b_1 = b -/ omega)
    --> k : (if Valid Kh Nh Kv Nv n 0 (word (↑n, b) ↑n) m then ∏ z ∈ strip W n, node (enter 0 m z) ((m + 2 * 0) z) else 0) = weight (strip W n) ∅ 0 (↑n, b) (m + 2 * 0) * if Allowed Kh Nh Kv Nv n (half m) then 1 else 0
    rw [mul_zero, add_zero] at k
    --> k : (if … then ∏ z ∈ strip W n, node (enter 0 m z) (m z) else 0) = weight (strip W n) ∅ 0 (↑n, b) m * …
    rw [show ((n - 1 : ℤ), b) + dir 0 = ((n : ℤ), b) by simp [dir], ite_and (Thin ..), mul_ite_zero, ← k, ← ite_and, ← ite_and]
    --> ⊢ (if Thin (fun x => x + 1 = ↑n) (half m) ∧ Valid Kh Nh Kv Nv n 0 (word (↑n, b) ↑n) m then ∏ z ∈ strip W n, node (enter 0 m z) (m z) else 0) = if (m (↑n - 1, b) 0 % 2 = 0 ∧ 2 ≤ m (↑n - 1, b) 0) ∧ Thin (fun x => x + 1 = ↑n) (half m) ∧ Valid Kh Nh Kv Nv n 0 (word (↑n, b) ↑n) m then ∏ z ∈ strip W n, node (enter 0 m z) (m z) else 0
    exact if_congr (iff_and_self.2 fun h => by have := h.2.2.2.2 b; simp [west, word, hn] at this; omega) rfl rfl
  --> ⊢ ∀ (x : Path), sw W n x * cross … n x = ∑ i, wt W x * if List.head? x = some 0 ∧ pos W (List.tail x) = (↑n - 1, i) then if Thin (fun x => x + 1 = ↑n) (cnt W x) ∧ Allowed Kh Nh Kv Nv n (cnt W x) then 1 else 0 else 0
  rintro (_ | ⟨i, γ⟩)
  --> ⊢ sw W n [] * cross … n [] = ∑ i, wt W [] * if [].head? = some 0 ∧ pos W [].tail = (↑n - 1, i) then if Thin (fun x => x + 1 = ↑n) (cnt W []) ∧ Allowed Kh Nh Kv Nv n (cnt W []) then 1 else 0 else 0
  · simp [cross, eq_comm (a := (0 : ℤ)), hn]
  --> i : Fin 4;  γ : List (Fin 4)
  --> ⊢ sw W n (i :: γ) * cross … n (i :: γ) = ∑ i_1, wt W (i :: γ) * if (i :: γ).head? = some 0 ∧ pos W (i :: γ).tail = (↑n - 1, i_1) then if Thin (fun x => x + 1 = ↑n) (cnt W (i :: γ)) ∧ Allowed Kh Nh Kv Nv n (cnt W (i :: γ)) then 1 else 0 else 0
  by_cases c : In 0 n (i :: γ) <;> simp [sw, cross, Ends, allowed_cnt, c, Prod.ext_iff, ite_and]
  --> c : In 0 (↑n) (i :: γ)
  --> ⊢ (if X γ + ![1, -1, 0, 0] i = ↑n then if Good Kh Nh Kv Nv (cnt W (i :: γ)) then if … then if 0 ≤ X γ + ![1, -1, 0, 0] i then wt W (i :: γ) else 0 else 0 else 0 else 0) = if i = 0 then if X γ = ↑n - 1 then if Thin (fun x => x + 1 = ↑n) (cnt W (i :: γ)) then if Good Kh Nh Kv Nv (cnt W (i :: γ)) then wt W (i :: γ) else 0 else 0 else 0 else 0
  simp only [← ite_and]
  --> ⊢ (if X γ + ![1, -1, 0, 0] i = ↑n ∧ Good Kh Nh Kv Nv (cnt W (i :: γ)) ∧ … ∧ 0 ≤ X γ + ![1, -1, 0, 0] i then wt W (i :: γ) else 0) = if i = 0 ∧ X γ = ↑n - 1 ∧ … ∧ Good Kh Nh Kv Nv (cnt W (i :: γ)) then wt W (i :: γ) else 0
  exact if_congr (by have := c.1; clear * - this; fin_cases i <;> simp <;> grind) rfl rfl

open Classical in
theorem raw_reward (hσ : ∀ y, (σ y).1 = (if y = 0 then 2 else 0, 0)) (hτ : ∀ y, (τ y).1 = (0, 0)) :
    ((raw W (cap Kh Nh) (cap Kv Nv) v0 ^ n) σ τ).snd = tot W n (reward (Good Kh Nh Kv Nv ∘ cnt W) v0) := by
  have ri (i) : rew v0 i = 0 ∨ i = 2 ∨ i = 3 := by fin_cases i <;> simp [rew]
  choose r u v using fun z i => flow_eq (Φ := fun c => if Allowed Kh Nh Kv Nv n c ∧ Good Kh Nh Kv Nv (c - lane z i)
    then rew v0 i else 0) hW (fun _ k => (ite_ne_right_iff.1 k).1.1.small) z i
  --> r : Cyl W → Fin 4 → ℝ
  --> u : ∀ (z : Cyl W) (i : Fin 4), HasSum (fun m => if m z i % 2 = 0 ∧ 2 ≤ m z i then weight (strip W n) ∅ 0 (z + dir i) m * if Allowed Kh Nh Kv Nv n (half m) ∧ Good Kh Nh Kv Nv (half m - lane z i) then rew v0 i else 0 else 0) (r z i)
  --> v : ∀ (z : Cyl W) (i : Fin 4), HasSum (fun γ => wt W γ * if List.head? γ = some i ∧ pos W (List.tail γ) = z then if Allowed Kh Nh Kv Nv n (cnt W γ) ∧ Good Kh Nh Kv Nv (cnt W γ - lane z i) then rew v0 i else 0 else 0) (r z i)
  rw [← col_false, ← List.prod_replicate, ← List.ofFn_const]
  --> ⊢ TrivSqZeroExt.snd ((List.ofFn fun x => col W (cap Kh Nh) (cap Kv Nv) v0 False).prod σ τ) = …
  refine ((TrivSqZeroExt.hasSum_snd _ (hasSum_lanes (fun _ => False) (a := 0) (b := (-1, 0)) le_rfl two (by simp [hσ, word])
    (by simp [hτ, word]))).unique ?_).trans
    ((hasSum_sum (s := strip W n) fun z _ => hasSum_sum (s := univ) fun i _ => v z i).congr_fun ?_).tsum_eq.symm
  swap
  --> ⊢ ∀ (x : Path), sw W n x * reward (Good Kh Nh Kv Nv ∘ cnt W) v0 x = ∑ i ∈ strip W n, ∑ i_1, wt W x * if List.head? x = some i_1 ∧ pos W (List.tail x) = i then if Allowed Kh Nh Kv Nv n (cnt W x) ∧ Good Kh Nh Kv Nv (cnt W x - lane i i_1) then rew v0 i_1 else 0 else 0
  · rintro (_ | ⟨i, γ⟩)
    --> ⊢ sw W n [] * reward (Good Kh Nh Kv Nv ∘ cnt W) v0 [] = ∑ i ∈ strip W n, ∑ i_1, wt W [] * if [].head? = some i_1 ∧ pos W [].tail = i then if Allowed Kh Nh Kv Nv n (cnt W []) ∧ Good Kh Nh Kv Nv (cnt W [] - lane i i_1) then rew v0 i_1 else 0 else 0
    · simp [reward, rew]
    --> i : Fin 4;  γ : List (Fin 4)
    --> ⊢ sw W n (i :: γ) * reward (Good Kh Nh Kv Nv ∘ cnt W) v0 (i :: γ) = ∑ i_1 ∈ strip W n, ∑ i_2, wt W (i :: γ) * if (i :: γ).head? = some i_2 ∧ pos W (i :: γ).tail = i_1 then if Allowed Kh Nh Kv Nv n (cnt W (i :: γ)) ∧ Good Kh Nh Kv Nv (cnt W (i :: γ) - lane i_1 i_2) then rew v0 i_2 else 0 else 0
    simp only [allowed_cnt]
    --> ⊢ … = ∑ x ∈ strip W n, ∑ x_1, wt W (i :: γ) * if (i :: γ).head? = some x_1 ∧ pos W (i :: γ).tail = x then if (In 0 (↑n) (i :: γ) ∧ Good Kh Nh Kv Nv (cnt W (i :: γ))) ∧ Good Kh Nh Kv Nv (cnt W (i :: γ) - lane x x_1) then rew v0 x_1 else 0 else 0
    by_cases c : In 0 n (i :: γ) <;> simp [sw, reward, c, ite_and]
    --> c : In 0 (↑n) (i :: γ)
    --> ⊢ (if 0 ≤ X γ + ![1, -1, 0, 0] i then wt W (i :: γ) * if Good Kh Nh Kv Nv (cnt W γ) ∧ Good Kh Nh Kv Nv (cnt W (i :: γ)) then rew v0 i else 0 else 0) = if pos W γ ∈ strip W n then if Good Kh Nh Kv Nv (cnt W (i :: γ)) then if Good Kh Nh Kv Nv (cnt W (i :: γ) - lane (pos W γ) i) then wt W (i :: γ) * rew v0 i else 0 else 0 else 0
    rcases ri i with h | h | h <;> simp [h, mem_strip, c.1, cnt] <;> clear * - <;> grind only
  --> ⊢ HasSum (fun x => TrivSqZeroExt.snd (if Valid Kh Nh Kv Nv n 0 (word (-1, 0) ↑n) x then ∏ z ∈ strip W n, if False → x z 0 ≤ 2 ∧ x z 1 ≤ 2 ∧ x z 2 = 0 ∧ x z 3 = 0 then sunkNode Kv Nv v0 (enter 0 x z) (x z) else 0 else 0)) (∑ i ∈ strip W n, ∑ i_1, r i i_1)
  simp only [false_imp_iff, if_true, apply_ite TrivSqZeroExt.snd, Net.snd_prod, prod_ite, TrivSqZeroExt.snd_zero, ite_sum_zero]
  --> ⊢ HasSum (fun x => ∑ x_1 ∈ strip W n, if … then (∏ x_2 ∈ strip W n with x_2 = x_1, TrivSqZeroExt.snd (sunkNode Kv Nv v0 (enter 0 x x_2) (x x_2))) * ∏ x_2 ∈ strip W n with ¬x_2 = x_1, TrivSqZeroExt.fst (sunkNode Kv Nv v0 (enter 0 x x_2) (x x_2)) else 0) (∑ i ∈ strip W n, ∑ i_1, r i i_1)
  refine hasSum_sum fun z hz => ?_
  --> z : Cyl W;  hz : z ∈ strip W n
  --> ⊢ HasSum (fun x => if … then (∏ x_1 ∈ strip W n with x_1 = z, TrivSqZeroExt.snd (sunkNode Kv Nv v0 (enter 0 x x_1) (x x_1))) * ∏ x_1 ∈ strip W n with ¬x_1 = z, TrivSqZeroExt.fst (sunkNode Kv Nv v0 (enter 0 x x_1) (x x_1)) else 0) (∑ i, r z i)
  simp only [filter_eq', hz, if_true, prod_singleton, filter_ne', sunkNode, fst_dual, snd_dual, sum_mul, ite_sum_zero]
  --> ⊢ HasSum (fun x => ∑ x_1, if … then (rew v0 x_1 * if Room Kv Nv (x z x_1) (enter 0 x z (opp x_1)) then node (enter 0 x z) fun k => x z k + if k = x_1 then 2 else 0 else 0) * ∏ x_2 ∈ (strip W n).erase z, node (enter 0 x x_2) (x x_2) else 0) (∑ i, r z i)
  refine hasSum_sum fun i _ => (((add_left_injective (2 * lane z i)).hasSum_iff fun m h => if_neg fun k =>
    h ⟨m - 2 * lane z i, by clear * - k; ext; simp [lane]; grind⟩).2 (u z i)).congr_fun fun m => ?_
  --> i : Fin 4;  x✝ : i ∈ univ;  m : Cyl W → Fin 4 → ℕ  ⊢ (long)
  clear u v
  obtain c | hi := ri i
  --> c : rew v0 i = 0  ⊢ (long)
  · simp [c]
  --> hi : i = 2 ∨ i = 3  ⊢ (long)
  have x := mem_strip.1 hz
  --> x : 0 ≤ z.1 ∧ z.1 < ↑n  ⊢ (long)
  have y : (z + dir i).1 = z.1 := by rcases hi with rfl | rfl <;> simp
  have out (w) (h : w ∉ strip W n) : lane z i w = 0 := funext fun _ => if_neg fun k : w = z ∧ _ => h (k.1 ▸ hz)
  have k := weight_eq (Kh := Kh) (Nh := Nh) (Kv := Kv) (Nv := Nv) (m := m) (a := 0) (b := z + dir i) (.inr ⟨rfl, by omega⟩) out fun w => by
    --> w : Cyl W  ⊢ ∑ j, arrive (lane z i) w j = if w ∈ strip W n ∧ w = z + dir i then 1 else 0
    rw [sum_eq_single i (by simp +contextual [arrive, lane]) (by simp)]
    --> ⊢ arrive (lane z i) w i = if w ∈ strip W n ∧ w = z + dir i then 1 else 0
    exact if_congr (by simp +contextual only [sub_eq_iff_eq_add, and_true, iff_and_self, mem_strip, y, x, implies_true]) rfl rfl
  --> k : (if Valid Kh Nh Kv Nv n 0 (word (z + dir i) ↑n) m then ∏ z_1 ∈ strip W n, node (enter 0 m z_1) ((m + 2 * lane z i) z_1) else 0) = weight (strip W n) ∅ 0 (z + dir i) (m + 2 * lane z i) * if Allowed Kh Nh Kv Nv n (half m) then 1 else 0
  --> ⊢ (long)
  rw [← mul_prod_erase _ _ hz, prod_congr rfl (g := fun w => node (enter 0 m w) (m w))
    (by simp +contextual [Pi.add_def, lane, -Prod.forall]), show word (z + dir i) n = word (-1, 0) n by
    funext; simp only [word, Prod.ext_iff, y]; simp [x.2.ne']] at k
  --> k : (if Valid Kh Nh Kv Nv n 0 (word (-1, 0) ↑n) m then node (enter 0 m z) ((m + 2 * lane z i) z) * ∏ w ∈ (strip W n).erase z, node (enter 0 m w) (m w) else 0) = …
  --> ⊢ (long)
  refine Eq.trans ?_ ((congrArg ((if Room Kv Nv (m z i) (enter 0 m z (opp i)) then rew v0 i else 0) * ·) k).trans ?_)
  · split_ifs <;> simp [mul_assoc, Pi.add_def, lane]
  --> ⊢ (if Room Kv Nv (m z i) (enter 0 m z (opp i)) then rew v0 i else 0) * (weight (strip W n) ∅ 0 (z + dir i) (m + 2 * lane z i) * if Allowed Kh Nh Kv Nv n (half m) then 1 else 0) = ((fun m => if m z i % 2 = 0 ∧ 2 ≤ m z i then weight (strip W n) ∅ 0 (z + dir i) m * if Allowed Kh Nh Kv Nv n (half m) ∧ Good Kh Nh Kv Nv (half m - lane z i) then rew v0 i else 0 else 0) ∘ fun x => x + 2 * lane z i) m
  simp only [Function.comp_apply, half_add, add_tsub_cancel_right, mul_ite, ite_mul, mul_one, mul_zero, zero_mul, ← ite_and]
  --> ⊢ (if Allowed Kh Nh Kv Nv n (half m) ∧ … then rew v0 i * … else 0) = if ((m + 2 * lane z i) z i % 2 = 0 ∧ 2 ≤ (m + 2 * lane z i) z i) ∧ Allowed Kh Nh Kv Nv n (half m + lane z i) ∧ Good Kh Nh Kv Nv (half m) then weight (strip W n) ∅ 0 (z + dir i) (m + 2 * lane z i) * rew v0 i else 0
  refine if_congr ?_ (mul_comm ..) rfl
  --> ⊢ Allowed Kh Nh Kv Nv n (half m) ∧ Room Kv Nv (m z i) (enter 0 m z (opp i)) ↔ ((m + 2 * lane z i) z i % 2 = 0 ∧ 2 ≤ (m + 2 * lane z i) z i) ∧ Allowed Kh Nh Kv Nv n (half m + lane z i) ∧ Good Kh Nh Kv Nv (half m)
  by_cases g : Good Kh Nh Kv Nv (half m) <;> simp +contextual [Allowed, g, out, -Prod.forall]
  --> g : Good Kh Nh Kv Nv (half m)
  --> ⊢ (∀ z ∉ strip W n, half m z = 0) ∧ … ↔ (m z i % 2 = 0 ∧ 2 ≤ m z i + 2 * lane z i z i) ∧ (∀ z ∉ strip W n, half m z = 0) ∧ Good Kh Nh Kv Nv (half m + lane z i)
  rw [and_left_comm (a := _ ∧ _), g.add hi, show enter 0 m z (opp i) = m (z + dir i) (opp i) by
    rcases hi with rfl | rfl <;> simp [enter, arrive, lane, opp, dir, sub_eq_add_neg]]
  --> ⊢ (∀ z ∉ strip W n, half m z = 0) ∧ Room Kv Nv (m z i) (m (z + dir i) (opp i)) ↔ (∀ z ∉ strip W n, half m z = 0) ∧ … ∧ half m z i < Kv ∧ half m z i < half m (z + dir i) (opp i) + Nv
  exact and_congr_right' (by simp [lane, half]; /-> ⊢ m z i % 2 = 0 → (m z i < 2 * Kv ∧ m z i / 2 < (m (z + dir i) (opp i) + 1) / 2 + Nv ↔ (m z i + 1) / 2 < Kv ∧ (m z i + 1) / 2 < (m (z + dir i) (opp i) + 1) / 2 + Nv) -/ omega)

end
end Walk
end

section -- Wrap.Table
/-! A Kalikow potential for the cylinder of circumference `W`: tables in a box, exponentials outside. -/

namespace Wrap
open Problem

def Collides (W : ℕ) (δ : ℝ) : Prop :=
  ∀ (G : Type) [DecidableEq G] [AddCommGroup G] (p : Site →+ G), (∀ z, p z = 0 → z.1 = 0 ∧ W ∣ z.2.natAbs) →
    Rate (collision p) δ

namespace Table
noncomputable section

variable {A : Type} [Add A] [OfNat A 1] [OfNat A 2] (W X Y : ℕ) (c : ℕ → ℕ → ℝ) (L T : ℕ → ℕ → ℕ → ℝ) (δ : ℝ) (k : ℕ)

def around (f : A → A → ℝ) (a b : ℝ) (i j : A) : ℝ :=
  a * f (i + 2) (j + 1) + 1 / 10 * f i (j + 1) + 2 / 10 * f (i + 1) (j + 2) + b * f (i + 1) j

def new (f : A → A → ℝ) := around f (6 / 10) (1 / 10)

def old (f : A → A → ℝ) := around f (3 / 10) (4 / 10)

def excess (f : A → A → ℝ) (i j : A) : ℝ := max 0 (old f i j - f (i + 1) (j + 1))

def far [Pow ℝ A] (x y : A) : ℝ := (3 / 5) ^ x * (|c k 0| * (6 / 5) ^ y + |c k 1| / (6 / 5) ^ y) + |c k 2| * (2 / 5) ^ x

def ratio (i j : ℕ) : ℝ := if 1 < i ∧ i ≤ 2 * X ∧ 1 < j ∧ j ≤ 2 * Y then Real.exp (L k i j) else 1

/-- What final/wrap.py asserts. The origin is the entry `(X + 1, Y + 1)`. -/
def Check : Prop := T 0 (X + 1) (Y + 1) ≤ δ ∧ 10 ≤ (3 / 5) ^ (X + 1) * min (|c 0 0| * (6 / 5) ^ (2 * Y)) |c 0 1| ∧
  ∀ i < 2 * X + 1, ∀ j < 2 * Y + 1, new (T 1) i j ≤ T 1 (i + 1) (j + 1) ∧
    (if i = X ∧ j = Y then 1 else 0) + old (T 1) i j ≤ T 1 (i + 1) (j + 1) ∧
    (if i = X ∧ j ≠ Y ∧ Y % W = j % W then 1 else 0) + new (T 0) i j + excess (T 0) i j * new (T 1) X Y +
      excess (T 0) (2 * X - i) (2 * Y - j) * new (T 1) i j ≤ T 0 (i + 1) (j + 1)

def full (x y : ℤ) : ℝ := far c k x y * ratio X Y L k x.toNat y.toNat

variable {W X Y c L T δ} {x y : ℤ}

theorem full_nonneg : 0 ≤ full X Y c L k x y := by unfold full far ratio; /-> ⊢ 0 ≤ ((3 / 5) ^ x * (|c k 0| * (6 / 5) ^ y + |c k 1| / (6 / 5) ^ y) + |c k 2| * (2 / 5) ^ x) * if 1 < x.toNat ∧ x.toNat ≤ 2 * X ∧ 1 < y.toNat ∧ y.toNat ≤ 2 * Y then Real.exp (L k x.toNat y.toNat) else 1 -/ positivity

theorem full_far (h : x ≤ 1 ∨ 2 * X < x ∨ y ≤ 1 ∨ 2 * Y < y) : full X Y c L k x y = far c k x y := by
  rw [full, ratio, if_neg (by omega), mul_one]

theorem outside (h : x < 0 ∨ 2 * X < x ∨ y < 0 ∨ 2 * Y < y) :
    new (full X Y c L k) x y ≤ 9 / 10 * full X Y c L k (x + 1) (y + 1) ∧ excess (full X Y c L k) x y = 0 := by
  simp (disch := omega) only [excess, new, old, around, full_far, max_eq_left_iff]
  --> ⊢ 6 / 10 * far c k (x + 2) (y + 1) + 1 / 10 * far c k x (y + 1) + 2 / 10 * far c k (x + 1) (y + 2) + 1 / 10 * far c k (x + 1) y ≤ 9 / 10 * far c k (x + 1) (y + 1) ∧ 3 / 10 * far c k (x + 2) (y + 1) + 1 / 10 * far c k x (y + 1) + 2 / 10 * far c k (x + 1) (y + 2) + 4 / 10 * far c k (x + 1) y - far c k (x + 1) (y + 1) ≤ 0
  have u : 0 ≤ (3 / 5) ^ x * |c k 0| * (6 / 5) ^ y := by positivity
  have v : 0 ≤ (3 / 5) ^ x * |c k 1| / (6 / 5) ^ y := by positivity
  have w : 0 ≤ |c k 2| * (2 / 5) ^ x := by positivity
  simp (disch := norm_num1) only [far, zpow_add₀, div_mul_eq_div_div]
  exact ⟨by linear_combination 0.036 * u + 13 / 300 * v + 0.044 * w, by linear_combination 0.0576 * u + v / 300 + 0.012 * w⟩

theorem avg_eq (w) (f : ℤ → ℤ → ℝ) (z : Site) (h : w 1 = 1 / 10 ∧ w 2 = 2 / 10) :
    avg w (fun z => f (z.1 + X + 1) (z.2 + Y + 1)) z = around f (w 0) (w 3) (z.1 + X) (z.2 + Y) := by
  simp only [avg, Fin.sum_univ_four, step, around, h, Prod.fst_add, Prod.snd_add, Matrix.cons_val]; /-> ⊢ w 0 * f (z.1 + 1 + ↑X + 1) (z.2 + 0 + ↑Y + 1) + 1 / 10 * f (z.1 + -1 + ↑X + 1) (z.2 + 0 + ↑Y + 1) + 2 / 10 * f (z.1 + 0 + ↑X + 1) (z.2 + 1 + ↑Y + 1) + w 3 * f (z.1 + 0 + ↑X + 1) (z.2 + -1 + ↑Y + 1) = w 0 * f (z.1 + ↑X + 2) (z.2 + ↑Y + 1) + 1 / 10 * f (z.1 + ↑X) (z.2 + ↑Y + 1) + 2 / 10 * f (z.1 + ↑X + 1) (z.2 + ↑Y + 2) + w 3 * f (z.1 + ↑X + 1) (z.2 + ↑Y) -/ ring_nf

theorem collides (hT : T = fun k i j => far c k i j * ratio X Y L k i j) (h : Check W X Y c T δ) : Collides W δ := by
  intro _ _ _ p ker
  --> G✝ : Type;  p : Site →+ G✝;  ker : ∀ (z : Site), p z = 0 → z.1 = 0 ∧ W ∣ z.2.natAbs
  --> ⊢ Rate (collision p) δ
  let F := full X Y c L
  obtain rfl : T = fun k i j : ℕ => F k i j := hT
  have k (z : Site) (x y) (hx : z.1 + X = x) (hy : z.2 + Y = y) : new (F 1) x y ≤ F 1 (x + 1) (y + 1) ∧
      (if z = 0 then 1 else 0) + old (F 1) x y ≤ F 1 (x + 1) (y + 1) ∧ (if p z = 0 ∧ z ≠ 0 then 1 else 0) + new (F 0) x y +
      excess (F 0) x y * new (F 1) (0 + X) (0 + Y) + excess (F 0) (-z.1 + X) (-z.2 + Y) * new (F 1) x y ≤ F 0 (x + 1) (y + 1) := by
    have z0 : z = 0 ↔ z.1 = 0 ∧ z.2 = 0 := Prod.ext_iff
    by_cases b : x < 0 ∨ 2 * X < x ∨ y < 0 ∨ 2 * Y < y
    --> b : x < 0 ∨ 2 * ↑X < x ∨ y < 0 ∨ 2 * ↑Y < y
    · have o (k) := outside (c := c) (L := L) k b
      --> o : ∀ (k : ℕ), new (full X Y c L k) x y ≤ 9 / 10 * full X Y c L k (x + 1) (y + 1) ∧ excess (full X Y c L k) x y = 0
      have n (k) : 0 ≤ full X Y c L k (x + 1) (y + 1) := full_nonneg k
      unfold F
      --> ⊢ new (full X Y c L 1) x y ≤ full X Y c L 1 (x + 1) (y + 1) ∧ (if z = 0 then 1 else 0) + old (full X Y c L 1) x y ≤ full X Y c L 1 (x + 1) (y + 1) ∧ (if p z = 0 ∧ z ≠ 0 then 1 else 0) + new (full X Y c L 0) x y + excess (full X Y c L 0) x y * new (full X Y c L 1) (0 + ↑X) (0 + ↑Y) + excess (full X Y c L 0) (-z.1 + ↑X) (-z.2 + ↑Y) * new (full X Y c L 1) x y ≤ full X Y c L 0 (x + 1) (y + 1)
      rw [if_neg (z0.not.2 (by omega)), (o 0).2, (outside 0 (by omega)).2]
      --> ⊢ … ∧ 0 + old (full X Y c L 1) x y ≤ full X Y c L 1 (x + 1) (y + 1) ∧ … + 0 * … + 0 * new (full X Y c L 1) x y ≤ full X Y c L 0 (x + 1) (y + 1)
      refine ⟨by linarith only [(o 1).1, n 1], by linarith only [max_eq_left_iff.1 (o 1).2], ?_⟩
      --> ⊢ (if p z = 0 ∧ z ≠ 0 then 1 else 0) + new (full X Y c L 0) x y + 0 * new (full X Y c L 1) (0 + ↑X) (0 + ↑Y) + 0 * new (full X Y c L 1) x y ≤ full X Y c L 0 (x + 1) (y + 1)
      split_ifs with t
      swap; /-> t : ¬(p z = 0 ∧ z ≠ 0)  ⊢ 0 + new (full X Y c L 0) x y + … + 0 * new (full X Y c L 1) x y ≤ full X Y c L 0 (x + 1) (y + 1) -/ · linarith only [(o 0).1, n 0]
      --> t : p z = 0 ∧ z ≠ 0
      --> ⊢ 1 + new (full X Y c L 0) x y + … + 0 * new (full X Y c L 1) x y ≤ full X Y c L 0 (x + 1) (y + 1)
      suffices 10 ≤ full X Y c L 0 (x + 1) (y + 1) by linarith only [(o 0).1, this]
      obtain rfl : x = X := by have := (ker z t.1).1; /-> this : z.1 = 0 -/ omega
      --> ⊢ 10 ≤ full X Y c L 0 (↑X + 1) (y + 1)
      rw [full_far _ (by omega)]
      --> ⊢ 10 ≤ far c 0 (↑X + 1) (y + 1)
      refine le_add_of_le_of_nonneg (h.2.1.trans (mul_le_mul_of_nonneg_left ?_ (by positivity))) (by positivity)
      --> ⊢ min (|c 0 0| * (6 / 5) ^ (2 * Y)) |c 0 1| ≤ |c 0 0| * (6 / 5) ^ (y + 1) + |c 0 1| / (6 / 5) ^ (y + 1)
      have e : (1 : ℝ) ≤ 6 / 5 := by norm_num1
      by_cases l : y < 0
      --> l : y < 0
      · exact min_le_of_right_le (le_add_of_nonneg_of_le (by positivity) (le_div_self (abs_nonneg _) (by positivity) (zpow_le_one_of_nonpos₀ e l)))
      --> l : ¬y < 0
      · exact min_le_of_left_le (le_add_of_le_of_nonneg (mul_le_mul_of_nonneg_left
          (zpow_le_zpow_right₀ (m := (2 * Y : ℕ)) e (by omega)) (abs_nonneg _)) (by positivity))
    --> b : ¬(x < 0 ∨ 2 * ↑X < x ∨ y < 0 ∨ 2 * ↑Y < y)
    lift x to ℕ using by omega
    --> x : ℕ;  hx : z.1 + ↑X = ↑x;  b : ¬(↑x < 0 ∨ 2 * ↑X < ↑x ∨ y < 0 ∨ 2 * ↑Y < y)
    --> ⊢ new (F 1) (↑x) y ≤ F 1 (↑x + 1) (y + 1) ∧ (if z = 0 then 1 else 0) + old (F 1) (↑x) y ≤ F 1 (↑x + 1) (y + 1) ∧ (if p z = 0 ∧ z ≠ 0 then 1 else 0) + new (F 0) (↑x) y + excess (F 0) (↑x) y * new (F 1) (0 + ↑X) (0 + ↑Y) + … * new (F 1) (↑x) y ≤ F 0 (↑x + 1) (y + 1)
    lift y to ℕ using by omega
    --> y : ℕ;  hy : z.2 + ↑Y = ↑y;  b : ¬(↑x < 0 ∨ 2 * ↑X < ↑x ∨ ↑y < 0 ∨ 2 * ↑Y < ↑y)
    --> ⊢ new (F 1) ↑x ↑y ≤ F 1 (↑x + 1) (↑y + 1) ∧ (if z = 0 then 1 else 0) + old (F 1) ↑x ↑y ≤ F 1 (↑x + 1) (↑y + 1) ∧ (if p z = 0 ∧ z ≠ 0 then 1 else 0) + new (F 0) ↑x ↑y + excess (F 0) ↑x ↑y * new (F 1) (0 + ↑X) (0 + ↑Y) + … * new (F 1) ↑x ↑y ≤ F 0 (↑x + 1) (↑y + 1)
    obtain ⟨u, v, w⟩ := h.2.2 x (by omega) y (by omega)
    --> u : new ((fun k i j => F k ↑i ↑j) 1) x y ≤ (fun k i j => F k ↑i ↑j) 1 (x + 1) (y + 1)
    --> v : (if x = X ∧ y = Y then 1 else 0) + old ((fun k i j => F k ↑i ↑j) 1) x y ≤ (fun k i j => F k ↑i ↑j) 1 (x + 1) (y + 1)
    --> w : (if x = X ∧ y ≠ Y ∧ Y % W = y % W then 1 else 0) + new ((fun k i j => F k ↑i ↑j) 0) x y + excess ((fun k i j => F k ↑i ↑j) 0) x y * new ((fun k i j => F k ↑i ↑j) 1) X Y + excess ((fun k i j => F k ↑i ↑j) 0) (2 * X - x) (2 * Y - y) * new ((fun k i j => F k ↑i ↑j) 1) x y ≤ (fun k i j => F k ↑i ↑j) 0 (x + 1) (y + 1)
    rw [zero_add, zero_add, show -z.1 + X = (2 * X - x : ℕ) by omega, show -z.2 + Y = (2 * Y - y : ℕ) by omega]
    --> ⊢ … ∧ … ∧ … + excess (F 0) ↑x ↑y * new (F 1) ↑X ↑Y + excess (F 0) ↑(2 * X - x) ↑(2 * Y - y) * new (F 1) ↑x ↑y ≤ F 0 (↑x + 1) (↑y + 1)
    have m {p q} [Decidable p] [Decidable q] (h : p → q) {r : ℝ} : ite p 1 0 + r ≤ ite q 1 0 + r := by clear * - h; grind
    refine ⟨u, v.trans' (m (by rw [z0]; omega)), w.trans' (add_le_add_three (m fun t => ?_) le_rfl le_rfl)⟩
    --> t : p z = 0 ∧ z ≠ 0  ⊢ x = X ∧ y ≠ Y ∧ Y % W = y % W
    obtain ⟨a, d⟩ := ker z t.1
    --> a : z.1 = 0;  d : W ∣ z.2.natAbs
    exact ⟨by omega, by have := z0.not.1 t.2; omega, Nat.modEq_of_dvd (by rwa [← hy, add_sub_cancel_right, Int.natCast_dvd])⟩
  replace k (z) := k z _ _ rfl rfl
  --> k : ∀ (z : Site), new (F 1) (z.1 + ↑X) (z.2 + ↑Y) ≤ F 1 (z.1 + ↑X + 1) (z.2 + ↑Y + 1) ∧ (if z = 0 then 1 else 0) + old (F 1) (z.1 + ↑X) (z.2 + ↑Y) ≤ F 1 (z.1 + ↑X + 1) (z.2 + ↑Y + 1) ∧ (if p z = 0 ∧ z ≠ 0 then 1 else 0) + new (F 0) (z.1 + ↑X) (z.2 + ↑Y) + excess (F 0) (z.1 + ↑X) (z.2 + ↑Y) * new (F 1) (0 + ↑X) (0 + ↑Y) + … * new (F 1) (z.1 + ↑X) (z.2 + ↑Y) ≤ F 0 (z.1 + ↑X + 1) (z.2 + ↑Y + 1)
  refine Kalikow.rate (φ := fun z => F 0 (z.1 + X + 1) (z.2 + Y + 1)) (g := fun z => F 1 (z.1 + X + 1) (z.2 + Y + 1))
    (γ := fun z => excess (F 0) (z.1 + X) (z.2 + Y)) ⟨fun z => ⟨full_nonneg _, le_max_left .., full_nonneg _⟩, ?_, ?_, ?_, ?_⟩
    (h.1.trans' (by rw [Prod.fst_zero, Prod.snd_zero, zero_add, zero_add]; rfl)) <;> intro z <;>
    simp only [avg_eq firstVisit _ _ ⟨rfl, rfl⟩, avg_eq laterVisit _ _ ⟨rfl, rfl⟩]
  --> z : Site
  --> ⊢ around (F 1) (firstVisit 0) (firstVisit 3) (z.1 + ↑X) (z.2 + ↑Y) ≤ F 1 (z.1 + ↑X + 1) (z.2 + ↑Y + 1)
  exacts [(k z).1, (k z).2.1, sub_le_iff_le_add'.1 (le_max_right ..), (k z).2.2]
end
end Table
end Wrap
end

section -- Walk.Main
/-! The capped column operator obeys renewal equations, whose source term gives `value`. -/

namespace Walk
open Finset Matrix Wrap Net
noncomputable section

variable {W Kh Nh Kv Nv : ℕ} [NeZero W] {γ δ : Path}

theorem good_mult : Mult (Good Kh Nh Kv Nv ∘ cnt W) := by
  refine ⟨by simp [good_lanes, cnt], @fun l _ γ δ ⟨b, e⟩ a x => ?_⟩
  --> l : ℕ;  γ δ : Path;  x✝ : Bridge l γ;  a : In 0 (↑x✝¹) δ;  x : 0 ≤ X δ;  b : In 0 (↑l) γ
  --> e : X γ = ↑l
  --> ⊢ (Good Kh Nh Kv Nv ∘ cnt W) (δ ++ γ) ↔ (Good Kh Nh Kv Nv ∘ cnt W) γ ∧ (Good Kh Nh Kv Nv ∘ cnt W) δ
  rw [← e] at b
  --> b : In 0 (X γ) γ
  have y : 0 ≤ X γ := by omega
  simp only [Function.comp_apply]
  --> ⊢ Good Kh Nh Kv Nv (cnt W (δ ++ γ)) ↔ Good Kh Nh Kv Nv (cnt W γ) ∧ Good Kh Nh Kv Nv (cnt W δ)
  conv_rhs => rhs; rw [Good, (Equiv.subRight (pos W γ)).surjective.forall]
  --> ⊢ Good Kh Nh Kv Nv (cnt W (δ ++ γ)) ↔ Good Kh Nh Kv Nv (cnt W γ) ∧ ∀ (x : Cyl W), Fits Kh Nh (arrive (cnt W δ) ((Equiv.subRight (pos W γ)) x) 0) (cnt W δ ((Equiv.subRight (pos W γ)) x) 1) ∧ Fits Kv Nv (arrive (cnt W δ) ((Equiv.subRight (pos W γ)) x) 2) (cnt W δ ((Equiv.subRight (pos W γ)) x) 3)
  simp only [Good, ← forall_and, arrive, cnt_append, Equiv.subRight_apply, sub_right_comm _ (pos W γ)]
  refine forall_congr' fun z => ?_
  --> z : Cyl W  ⊢ (long)
  have k (K N i j) (h : i = 0 ∧ j = 1 ∨ i = 2) : Fits K N (cnt W γ (z - dir i) i + cnt W δ (z - dir i - pos W γ) i)
      (cnt W γ z j + cnt W δ (z - pos W γ) j) ↔ Fits K N (cnt W γ (z - dir i) i) (cnt W γ z j) ∧
      Fits K N (cnt W δ (z - dir i - pos W γ) i) (cnt W δ (z - pos W γ) j) := by
    by_cases c : X γ ≤ (z - dir i).1
    --> c : X γ ≤ (z - dir i).1
    · rw [b.cnt_eq y (.inr (.inl c)), b.cnt_eq y (by rcases h with h | h <;> simp [h] at c <;> omega)]; /-> ⊢ Fits K N (0 + cnt W δ (z - dir i - pos W γ) i) (0 + cnt W δ (z - pos W γ) j) ↔ Fits K N 0 0 ∧ … -/ simp [Fits]
    --> c : ¬X γ ≤ (z - dir i).1
    · rw [a.cnt_eq x (by simp at c; simp [c]), a.cnt_eq x (by rcases h with h | h <;> simp [h] at c ⊢ <;> omega)]; /-> ⊢ Fits K N (cnt W γ (z - dir i) i + 0) (cnt W γ z j + 0) ↔ … ∧ Fits K N 0 0 -/ simp [Fits]
  exact (and_congr (k _ _ _ _ (by simp)) (k _ _ _ _ (by simp))).trans and_and_and_comm

theorem good_rare (hW : 29 ≤ W) : Seldom W (fun γ => ¬Good Kh Nh Kv Nv (cnt W γ)) (capRate Kh Nh Kv Nv) := by
  have k := (Cert.seldom cert00 hW Kh).or (Cert.seldom cert10 hW Kh) |>.or (Cert.seldom cert20 hW Kv)
    |>.or (Cert.seldom cert30 hW Kv) |>.or (Cert.seldom cert01 hW Nh) |>.or (Cert.seldom cert11 hW Nh)
    |>.or (Cert.seldom cert21 hW Nv) |>.or (Cert.seldom cert31 hW Nv)
  rw [capRate]; push_cast at k ⊢
  --> ⊢ Seldom W … (17.41 / 12.6 ^ (Kh + 1) + 6.54 / 11.99 ^ (Kh + 1) + 3.29 / 6.48 ^ (Kv + 1) + 6.36 / 6.39 ^ (Kv + 1) + 65.45 / 47.79 ^ (Nh + 1) + 22.83 / 42.53 ^ (Nh + 1) + 87.43 / 44.45 ^ (Nv + 1) + 35.2 / 37.28 ^ (Nv + 1))
  refine (funext fun γ => ?_ : (fun γ => ¬Good Kh Nh Kv Nv (cnt W γ)) = _) ▸ k
  --> γ : Path  ⊢ (long)
  simp [-Prod.forall, -Prod.exists, -not_and, not_and_or, good_lanes, forall_and, Fin.forall_fin_succ, or_assoc, add_comm]

/-- `d` bounds the rate of broken caps, and `δ` that of false collisions. -/
theorem pole {δ : ℝ} (c : Collides W δ) (d : ℝ) (K L : ℕ) {v0 : ℝ} (hv : 0.4 ≤ v0 ∧ v0 ≤ 0.43)
    (h : Odd W ∧ 29 ≤ W ∧ 1 ≤ Kh ∧ 1 ≤ Nh ∧ capRate Kh Nh Kv Nv ≤ d ∧ (1.3 ^ K)⁻¹ ≤ d ∧ (K + 30) * d ≤ 1e-4 ∧ 0.368 ^ L ≤ δ) :
    Pole W (cap Kh Nh) (cap Kv Nv) v0 (18 * d) ((5 + L / 2) * δ + 27 * ((K + 30) * d)) := by
  obtain ⟨odd, hW, hK, hN, hd, d0, d1, hL⟩ := h
  --> odd : Odd W;  hW : 29 ≤ W;  hK : 1 ≤ Kh;  hN : 1 ≤ Nh;  hd : ↑(capRate Kh Nh Kv Nv) ≤ d
  --> d0 : (1.3 ^ K)⁻¹ ≤ d;  d1 : (↑K + 30) * d ≤ 1e-4;  hL : 0.368 ^ L ≤ δ
  have ht (i) : height W (dir i) = rise 0 i := by fin_cases i <;> simp [height, rise]
  obtain ⟨ρ, h, k⟩ := exists_corrector (by simp) ht
  --> ρ : ℝ;  h : Finset (Cyl W) → Cyl W → ℝ;  k : Corrector dir (height W) ρ h
  have v := k.value_near (by simp) ht toCyl_step (c _ _ fun z e => ⟨congrArg (·.1) e, Int.natCast_dvd.1 <|
    open Fin.CommRing in (CharP.intCast_eq_zero_iff (Fin W) W _).1 (congrArg (·.2) e)⟩) L.cast_nonneg <| hL.trans' <| by
      --> ⊢ Real.exp (-↑L) ≤ 0.368 ^ L
      rw [← mul_neg_one, Real.exp_nat_mul]; gcongr; /-> ⊢ Real.exp (-1) ≤ 0.368 -/ linarith [Real.exp_neg_one_lt_d9]
  --> v : |value - (1 / 5 + 3 / 10 * ρ)| ≤ (5 + ↑L / 2) * δ
  obtain ⟨Ψ, p, q, r⟩ := good_rare (Kh := Kh) (Nh := Nh) (Kv := Kv) (Nv := Nv) hW
  --> Ψ : Path → ℝ;  p : ∀ (γ : Path), 0 ≤ Ψ γ
  --> q : ∀ (γ : Path) (i : Fin 4), ¬(fun γ => ¬Good Kh Nh Kv Nv (cnt W γ)) γ → (fun γ => ¬Good Kh Nh Kv Nv (cnt W γ)) (i :: γ) → 1 ≤ Ψ (i :: γ)
  --> r : Ψ [] = 0 ∧ ∀ (γ : Path), next W Ψ γ ≤ Ψ γ + ↑(capRate Kh Nh Kv Nv) * fresh (past W γ) (pos W γ)
  have ρ0 := k.nonneg
  --> ρ0 : 0 ≤ ρ
  obtain ⟨s, hs⟩ : ∃ s, (1 / 5 + 3 / 10 * ρ) * (1 - s) = v0 := ⟨1 - v0 / (1 / 5 + 3 / 10 * ρ), by field⟩
  obtain ⟨η, c, l, hη, hl, hc, r⟩ := exists_pole k good_mult ⟨Ψ, p, q, r.1, fun γ => by grw [r.2, hd]; /-> γ : Path  ⊢ 0 ≤ fresh (past W γ) (pos W γ) -/ exact fresh_nonneg ..⟩
    ⟨hv.1, by linarith only [hv]⟩ hs d0
  --> η c l : ℝ;  hη : |η| ≤ 18 * d;  hl : |l| ≤ 0.657;  hc : |c - s| ≤ (60 * ↑K + 1800) * d
  --> r : Renewal (fun n => tot W (n + 1) (cross (Ends W (Good Kh Nh Kv Nv ∘ cnt W) (n + 1)) (n + 1))) (fun x => tot W x (reward (Good Kh Nh Kv Nv ∘ cnt W) v0)) η c l
  have two : (2, 0) ∈ cap Kh Nh := by simp [mem_cap, hK, hN]
  have nil : 0 ∈ cap Kh Nh := by simp [mem_cap]
  let e (b y : Fin W) : cap Kh Nh := ⟨one b y, by unfold Net.one; /-> b y : Fin W  ⊢ (if y = b then 2 else 0, 0) ∈ cap Kh Nh -/ split_ifs <;> assumption⟩
  refine ⟨fun _ => ⟨0, nil⟩, e 0, η, c, l, fun _ => rfl, rfl, hη, hl, ?_,
    fun _ => raw_vacuum odd two fun _ => rfl, ?_⟩
  swap
  --> ⊢ Renewal (fun n => ∑ σ, ∑ b, TrivSqZeroExt.fst ((raw W (cap Kh Nh) (cap Kv Nv) v0 ^ n) (e 0) σ) * ket (fun x => thin ↑x) (Net.one b) σ) (fun n => TrivSqZeroExt.snd ((raw W (cap Kh Nh) (cap Kv Nv) v0 ^ n) (e 0) fun x => ⟨0, nil⟩)) η c l
  · convert r using 2
    --> ⊢ ∑ σ, ∑ b, TrivSqZeroExt.fst ((raw W (cap Kh Nh) (cap Kv Nv) v0 ^ x✝) (e 0) σ) * … = tot W (x✝ + 1) (cross (Ends W (Good Kh Nh Kv Nv ∘ cnt W) (x✝ + 1)) (x✝ + 1))
    exacts [raw_cross odd two (e := e) (fun _ _ => rfl) _, raw_reward odd two (fun _ => rfl) fun _ => rfl]
  --> ⊢ |value - v0 * (1 + c)| ≤ (5 + ↑L / 2) * δ + 27 * ((↑K + 30) * d) + (|c| + …) ^ 2
  replace hL : (0 : ℝ) ≤ (5 + L / 2) * δ := by positivity [hL.trans' (c := 0) (by positivity)]
  replace hc : |c - s| ≤ 60 * ((K + 30) * d) := by linarith only [hc]
  have ρ1 : |1 / 5 + 3 / 10 * ρ| ≤ 1 / 2 := by rw [abs_le]; /-> ⊢ -(1 / 2) ≤ 1 / 5 + 3 / 10 * ρ ∧ 1 / 5 + 3 / 10 * ρ ≤ 1 / 2 -/ constructor <;> linarith only [ρ0, k.le_one]
  clear * - hs hc hL v d1 ρ1 hv
  generalize ((K + 30) * d : ℝ) = x, ((5 + L / 2) * δ : ℝ) = y, 1 / 5 + 3 / 10 * ρ = u at *
  --> x y u : ℝ;  d1 : x ≤ 1e-4;  v : |value - u| ≤ y;  hs : u * (1 - s) = v0;  hL : 0 ≤ y
  --> hc : |c - s| ≤ 60 * x;  ρ1 : |u| ≤ 1 / 2
  --> ⊢ |value - v0 * (1 + c)| ≤ y + 27 * x + (|c| + (y + 27 * x)) ^ 2
  have x0 : 0 ≤ x := by linarith [abs_nonneg (c - s)]
  grw [show value - v0 * (1 + c) = value - u + u * (c - (c - s)) ^ 2 - v0 * (c - s) by rw [← hs]; ring, abs_sub, abs_add_le, v,
    abs_mul, abs_mul, abs_pow, abs_sub c (c - s), hc, ρ1, abs_of_nonneg (a := v0) (by linarith), hv.2]
  --> ⊢ y + 1 / 2 * (|c| + 60 * x) ^ 2 + 0.43 * (60 * x) ≤ y + 27 * x + (|c| + (y + 27 * x)) ^ 2
  linarith [mul_le_mul_of_nonneg_left d1 x0, sq_nonneg (|c| - 60 * x), show 0 ≤ (2 * |c| + y + 27 * x) * (y + 27 * x) by positivity]

end
end Walk
end
```
